# Spontaneous magnetisation of a spin-1 ferromagnet in three dimensions: bounds proved in Lean

## Problem

In this Blume–Capel model, each site of the cubic lattice carries a spin σ that is −1, 0 or 1. A configuration has weight exp((2/3) Σ σ(x) σ(y) − Σ σ(x)²), where the first sum is over the bonds and the second over the sites. Let m(n) be the mean spin at the origin when all spins outside the cube [−n, n]³ are 1. The number is the spontaneous magnetisation: the limit of m(n), which is also its infimum.

## Result

The exact value is between 0.931595329696704040302995949696127762914426 and 0.931595329696704040302996463595887752092828. The gap is 5.5e-25 of its size. This result is probabilistic: some of the numerical facts use random numbers, and the proof shows that the chance of a false bound passing is at most 10⁻⁹.

## The claim in Lean 4

```lean
import Mathlib

namespace Problem

noncomputable section

abbrev Site := Fin 3 → ℤ

def box (n : ℕ) : Finset Site := Fintype.piFinset fun _ => Finset.Icc (-(n : ℤ)) n

def spin {n : ℕ} (σ : box n → Fin 3) (x : Site) : ℝ :=
  if h : x ∈ box n then ((σ ⟨x, h⟩).val : ℝ) - 1 else 1

/-- The first sum includes every bond that touches `box n`. -/
def weight (n : ℕ) (σ : box n → Fin 3) : ℝ :=
  Real.exp (2 / 3 * (∑ x ∈ box (n + 1), ∑ i : Fin 3, spin σ x * spin σ (x + Pi.single i 1))
    - ∑ x ∈ box n, spin σ x ^ 2)

def magnetisation (n : ℕ) : ℝ :=
  (∑ σ : box n → Fin 3, spin σ 0 * weight n σ) / ∑ σ : box n → Fin 3, weight n σ

end

end Problem

noncomputable def value : ℝ :=
  ⨅ n : ℕ, Problem.magnetisation n

def Lower (b : ℝ) : Prop := b ≤ value

def Upper (b : ℝ) : Prop := value ≤ b
```

## Numerical facts

The proof assumes some finite numerical facts, as the proposition `Facts`, with their definitions in the namespace `Numerics`. They were checked in ball arithmetic by a generated program, which isn't shown.

Some assertions are random. `Passes d` says that those hold for a draw `d` of independent uniform numbers, whose law is `Chance.law`. Of them, `Facts` says only that they hold with probability above 10⁻⁹.

## Proof

These are the proof's source modules, each compiled separately. Generated modules, and some other modules and declarations, are left out, often including the final theorem. Some of these lemmas weren't needed in the end, and some belong to baselines or tests with numerical facts of their own. Only the facts behind the result above were checked. Comments that start with `-->` or `/->` are Lean's own output: what is new in the first goal and its hypotheses before the next tactic, apart from very long entries. In them, … is a subterm that hasn't changed since that goal or hypothesis was last shown.

```lean
section -- BC.Defs
/-! Shared definitions. See ./docs/DESIGN.md. Only the lead edits this file. -/

namespace BC

noncomputable section

variable {α β : Type*}

/-- The weight of a closed ring of `n` spins, with site weights `w` and bond weights `B`. -/
def ringW (w : α → ℝ) (B : α → α → ℝ) (n : ℕ) (σ : Fin n → α) : ℝ :=
  ∏ i, w (σ i) * B (σ i) (σ (finRotate n i))

/-- The coupling between two parallel rings. -/
def ringV (B : α → β → ℝ) (n : ℕ) (σ : Fin n → α) (τ : Fin n → β) : ℝ :=
  ∏ i, B (σ i) (τ i)

/-- The weight of a configuration of the `a × b` torus: a ring of rings. -/
def layerW (w : α → ℝ) (B : α → α → ℝ) (a b : ℕ) : (Fin a → Fin b → α) → ℝ :=
  ringW (ringW w B b) (ringV B b) a

/-- The coupling between two parallel `a × b` layers. -/
def layerV (B : α → β → ℝ) (a b : ℕ) : (Fin a → Fin b → α) → (Fin a → Fin b → β) → ℝ :=
  ringV (ringV B b) a

/-- The partition function of a ring. -/
def Z1 [Fintype α] (w : α → ℝ) (B : α → α → ℝ) (a : ℕ) : ℝ := ∑ σ, ringW w B a σ

/-- The partition function of the `a × b` torus. By `rfl` it is `Z1 (ringW w B b) (ringV B b) a`. -/
def Z2 [Fintype α] (w : α → ℝ) (B : α → α → ℝ) (a b : ℕ) : ℝ := ∑ σ, layerW w B a b σ

/-- The symmetric transfer matrix: `Z1 w B a` is the trace of its `a`-th power, if `0 ≤ w` and `0 < a`. -/
def transfer (w : α → ℝ) (B : α → α → ℝ) : Matrix α α ℝ :=
  Matrix.of fun s t => √(w s) * B s t * √(w t)

/-- The spin of a state. The state is η = 1 - σ, so state 0 is PLUS (`Problem.spin` has it the other way). -/
def sp (s : Fin 3) : ℝ := 1 - (s.val : ℝ)

def w0 (s : Fin 3) : ℝ := Real.exp (-sp s ^ 2)

def B0 (s t : Fin 3) : ℝ := Real.exp (2 / 3 * (sp s * sp t))

abbrev Layer (a b : ℕ) := Fin a → Fin b → Fin 3

/-- The partition function of the Blume–Capel model on the `a × b × c` torus. -/
def Z3 (a b c : ℕ) : ℝ := Z1 (layerW w0 B0 b c) (layerV B0 b c) a

/-- The layer-to-layer transfer matrix of the Blume–Capel model. -/
def T3 (a b : ℕ) : Matrix (Layer a b) (Layer a b) ℝ := transfer (layerW w0 B0 a b) (layerV B0 a b)

def layerMag {a b : ℕ} (σ : Layer a b) : ℝ := ∑ i, ∑ j, sp (σ i j)

def layerFlip {a b : ℕ} (σ : Layer a b) : Layer a b := fun i j => (σ i j).rev

open Matrix in
/-- `T3 a b` has an even and an odd leading eigenvector, nearly degenerate, and then a gap. -/
structure TwoState (a b : ℕ) (gap split : ℝ) where
  Λ₀ : ℝ
  Λ₁ : ℝ
  Ω₀ : Layer a b → ℝ
  Ω₁ : Layer a b → ℝ
  pos : 0 < Λ₀
  le : Λ₁ ≤ Λ₀
  near : (1 - split) * Λ₀ ≤ Λ₁
  eig₀ : T3 a b *ᵥ Ω₀ = Λ₀ • Ω₀
  eig₁ : T3 a b *ᵥ Ω₁ = Λ₁ • Ω₁
  unit₀ : Ω₀ ⬝ᵥ Ω₀ = 1
  unit₁ : Ω₁ ⬝ᵥ Ω₁ = 1
  even : ∀ σ, Ω₀ (layerFlip σ) = Ω₀ σ
  odd : ∀ σ, Ω₁ (layerFlip σ) = -Ω₁ σ
  rest : ∀ v, v ⬝ᵥ Ω₀ = 0 → v ⬝ᵥ Ω₁ = 0 → v ⬝ᵥ T3 a b *ᵥ v ≤ gap * Λ₀ * (v ⬝ᵥ v)
  sign : 0 ≤ ∑ σ, Ω₀ σ * layerMag σ * Ω₁ σ

/-- The magnetisation per site of the state `(Ω₀ + Ω₁) / √2`. -/
def TwoState.m {a b : ℕ} {gap split : ℝ} (S : TwoState a b gap split) : ℝ :=
  (∑ σ, S.Ω₀ σ * layerMag σ * S.Ω₁ σ) / (a * b)

/-- What the three-dimensional theory (parts A and B of the design) delivers to part C. -/
def Bulk (L : ℕ) (gap split pHi err : ℝ) : Prop :=
  ∃ S : TwoState L L gap split, S.Λ₀ ≤ Real.exp (L ^ 2 * pHi) ∧ (0.9 ≤ S.m → |S.m - value| ≤ err)

end

end BC
end

section -- BC.Basic
/-! General facts about rings, tori, transfer matrices, eigenbases and power sums. Owner: helper6. -/

namespace BC

noncomputable section

open Matrix Filter Topology

variable {α β γ ι : Type*} {w w' : α → ℝ} {B B' : α → α → ℝ} {a b c a' b' n : ℕ}

/-- Without this, instance search goes through étale algebras, which take minutes to replay. -/
instance (priority := high) realTorsionFree {M : Type*} [AddCommMonoid M] [Module ℝ M] : Module.IsTorsionFree ℝ M :=
  DivisionSemiring.to_moduleIsTorsionFree

/-! ### Formulas for the weights -/

theorem layerW_eq (w : α → ℝ) (B : α → α → ℝ) (σ : Fin a → Fin b → α) : layerW w B a b σ =
    ∏ i, ∏ j, w (σ i j) * B (σ i j) (σ i (finRotate b j)) * B (σ i j) (σ (finRotate a i) j) := by
  simp only [layerW, ringW, ringV, ← Finset.prod_mul_distrib]

theorem layerV_eq (U : α → β → ℝ) (σ : Fin a → Fin b → α) (τ : Fin a → Fin b → β) :
    layerV U a b σ τ = ∏ i, ∏ j, U (σ i j) (τ i j) := rfl

theorem layerW_swap (w : α → ℝ) (B : α → α → ℝ) (σ : Fin a → Fin b → α) :
    layerW w B b a (fun j i => σ i j) = layerW w B a b σ := by
  rw [layerW_eq, layerW_eq, Finset.prod_comm]
  --> ⊢ ∏ y, ∏ x, w (σ y x) * B (σ y x) (σ ((finRotate a) y) x) * B (σ y x) (σ y ((finRotate b) x)) = ∏ i, ∏ j, w (σ i j) * B (σ i j) (σ i ((finRotate b) j)) * B (σ i j) (σ ((finRotate a) i) j)
  exact Finset.prod_congr rfl fun i _ => Finset.prod_congr rfl fun j _ => mul_right_comm _ _ _

theorem layerV_swap (U : α → β → ℝ) (σ : Fin a → Fin b → α) (τ : Fin a → Fin b → β) :
    layerV U b a (fun j i => σ i j) (fun j i => τ i j) = layerV U a b σ τ := by
  rw [layerV_eq, layerV_eq, Finset.prod_comm]

theorem layerW_mul (w : α → ℝ) (B : α → α → ℝ) (w' : α → ℝ) (B' : α → α → ℝ) (σ : Fin a → Fin b → α) :
    layerW (fun s => w s * w' s) (fun s t => B s t * B' s t) a b σ = layerW w B a b σ * layerW w' B' a b σ := by
  simp only [layerW_eq, ← Finset.prod_mul_distrib]
  --> ⊢ ∏ i, ∏ j, w (σ i j) * w' (σ i j) * (B (σ i j) (σ i ((finRotate b) j)) * B' (σ i j) (σ i ((finRotate b) j))) * (B (σ i j) (σ ((finRotate a) i) j) * B' (σ i j) (σ ((finRotate a) i) j)) = ∏ x, ∏ x_1, w (σ x x_1) * B (σ x x_1) (σ x ((finRotate b) x_1)) * B (σ x x_1) (σ ((finRotate a) x) x_1) * (w' (σ x x_1) * B' (σ x x_1) (σ x ((finRotate b) x_1)) * B' (σ x x_1) (σ ((finRotate a) x) x_1))
  exact Finset.prod_congr rfl fun i _ => Finset.prod_congr rfl fun j _ => by ring

theorem ringW_gauge (w : α → ℝ) (B : α → α → ℝ) (g h : α → ℝ) (σ : Fin n → α) :
    ringW w (fun s t => g s * B s t * h t) n σ = ringW (fun s => w s * (g s * h s)) B n σ := by
  simp only [ringW, Finset.prod_mul_distrib, Equiv.prod_comp (finRotate n) fun i => h (σ i)]
  --> ⊢ (∏ x, w (σ x)) * (((∏ x, g (σ x)) * ∏ x, B (σ x) (σ ((finRotate n) x))) * ∏ i, h (σ i)) = (∏ x, w (σ x)) * ((∏ x, g (σ x)) * ∏ i, h (σ i)) * ∏ x, B (σ x) (σ ((finRotate n) x))
  ring

theorem layerW_gauge (w : α → ℝ) (B : α → α → ℝ) (g : α → ℝ) (σ : Fin a → Fin b → α) :
    layerW w (fun s t => g s * B s t * g t) a b σ = layerW (fun s => w s * g s ^ 4) B a b σ := by
  simp only [layerW_eq, Finset.prod_mul_distrib, Finset.prod_pow, fun i => Equiv.prod_comp (finRotate b) fun j => g (σ i j),
    Equiv.prod_comp (finRotate a) fun i => ∏ j, g (σ i j)]
  --> ⊢ (∏ x, ∏ x_1, w (σ x x_1)) * (((∏ x, ∏ x_1, g (σ x x_1)) * ∏ x, ∏ x_1, B (σ x x_1) (σ x ((finRotate b) x_1))) * ∏ x, ∏ x_1, g (σ x x_1)) * (((∏ x, ∏ x_1, g (σ x x_1)) * ∏ x, ∏ x_1, B (σ x x_1) (σ ((finRotate a) x) x_1)) * ∏ x, ∏ x_1, g (σ x x_1)) = ((∏ x, ∏ x_1, w (σ x x_1)) * (∏ x, ∏ x_1, g (σ x x_1)) ^ 4 * ∏ x, ∏ x_1, B (σ x x_1) (σ x ((finRotate b) x_1))) * ∏ x, ∏ x_1, B (σ x x_1) (σ ((finRotate a) x) x_1)
  ring

/-- Kronecker powers are multiplicative. -/
theorem ringV_comp [Fintype β] (U : α → β → ℝ) (V : β → γ → ℝ) (σ : Fin n → α) (ρ : Fin n → γ) :
    ∑ τ, ringV U n σ τ * ringV V n τ ρ = ringV (fun s u => ∑ t, U s t * V t u) n σ ρ := by
  simp only [ringV, ← Finset.prod_mul_distrib, Fintype.prod_sum]

theorem layerV_comp [Fintype β] (U : α → β → ℝ) (V : β → γ → ℝ) (σ : Fin a → Fin b → α) (ρ : Fin a → Fin b → γ) :
    ∑ τ, layerV U a b σ τ * layerV V a b τ ρ = layerV (fun s u => ∑ t, U s t * V t u) a b σ ρ := by
  simp only [layerV, ringV_comp]

theorem ringV_delta [DecidableEq α] (σ τ : Fin n → α) :
    ringV (fun s t => if s = t then 1 else 0) n σ τ = if σ = τ then 1 else 0 := by
  simp only [ringV, Fintype.prod_boole, ← funext_iff]

theorem layerV_delta [DecidableEq α] (σ τ : Fin a → Fin b → α) :
    layerV (fun s t => if s = t then 1 else 0) a b σ τ = if σ = τ then 1 else 0 := by
  rw [← ringV_delta, layerV]
  --> ⊢ ringV (ringV (fun s t => if s = t then 1 else 0) b) a σ τ = ringV (fun s t => if s = t then 1 else 0) a σ τ
  congr 1
  --> ⊢ ringV (fun s t => if s = t then 1 else 0) b = fun s t => if s = t then 1 else 0
  ext σ τ
  --> σ τ : Fin b → α  ⊢ ringV (fun s t => if s = t then 1 else 0) b σ τ = if σ = τ then 1 else 0
  exact ringV_delta σ τ

theorem ringW_pos (hw : ∀ s, 0 < w s) (hB : ∀ s t, 0 < B s t) (σ : Fin n → α) : 0 < ringW w B n σ :=
  Finset.prod_pos fun _ _ => mul_pos (hw _) (hB _ _)

theorem ringV_pos {U : α → β → ℝ} (hU : ∀ s t, 0 < U s t) (σ : Fin n → α) (τ : Fin n → β) : 0 < ringV U n σ τ :=
  Finset.prod_pos fun _ _ => hU _ _

theorem layerW_pos (hw : ∀ s, 0 < w s) (hB : ∀ s t, 0 < B s t) (σ : Fin a → Fin b → α) : 0 < layerW w B a b σ :=
  ringW_pos (ringW_pos hw hB) (ringV_pos hB) σ

theorem layerV_pos {U : α → β → ℝ} (hU : ∀ s t, 0 < U s t) (σ : Fin a → Fin b → α) (τ : Fin a → Fin b → β) :
    0 < layerV U a b σ τ := ringV_pos (ringV_pos hU) σ τ

/-! ### Symmetry, relabelling, gauge and monotonicity -/

section Finite

variable [Fintype α] [Fintype β] [Fintype ι]

theorem Z1_pos [Nonempty α] (hw : ∀ s, 0 < w s) (hB : ∀ s t, 0 < B s t) (a : ℕ) : 0 < Z1 w B a :=
  Finset.sum_pos (fun σ _ => ringW_pos hw hB σ) Finset.univ_nonempty

theorem Z2_pos [Nonempty α] (hw : ∀ s, 0 < w s) (hB : ∀ s t, 0 < B s t) (a b : ℕ) : 0 < Z2 w B a b :=
  Finset.sum_pos (fun σ _ => layerW_pos hw hB σ) Finset.univ_nonempty

theorem Z1_equiv {v : β → ℝ} {C : β → β → ℝ} (e : α ≃ β) (hw : ∀ s, w s = v (e s)) (hB : ∀ s t, B s t = C (e s) (e t)) (a : ℕ) :
    Z1 w B a = Z1 v C a :=
  Fintype.sum_equiv (.piCongrRight fun _ => e) _ _ fun σ => Finset.prod_congr rfl fun i _ => by rw [hw, hB]; /-> ⊢ v (e (σ i)) * C (e (σ i)) (e (σ ((finRotate a) i))) = v ((Equiv.piCongrRight fun x => e) σ i) * C ((Equiv.piCongrRight fun x => e) σ i) ((Equiv.piCongrRight fun x => e) σ ((finRotate a) i)) -/ rfl

theorem Z2_equiv {v : β → ℝ} {C : β → β → ℝ} (e : α ≃ β) (hw : ∀ s, w s = v (e s)) (hB : ∀ s t, B s t = C (e s) (e t)) (a b : ℕ) :
    Z2 w B a b = Z2 v C a b :=
  Z1_equiv (.piCongrRight fun _ => e) (fun σ => Finset.prod_congr rfl fun i _ => by rw [hw, hB]; /-> ⊢ v (e (σ i)) * C (e (σ i)) (e (σ ((finRotate b) i))) = v ((Equiv.piCongrRight fun x => e) σ i) * C ((Equiv.piCongrRight fun x => e) σ i) ((Equiv.piCongrRight fun x => e) σ ((finRotate b) i)) -/ rfl)
    (fun σ τ => Finset.prod_congr rfl fun i _ => hB _ _) a

theorem Z2_comm (w : α → ℝ) (B : α → α → ℝ) (a b : ℕ) : Z2 w B a b = Z2 w B b a :=
  Fintype.sum_equiv (.piComm _) _ _ fun σ => (layerW_swap w B σ).symm

theorem Z3_comm12 (a b c : ℕ) : Z3 a b c = Z3 b a c := Z2_comm (ringW w0 B0 c) (ringV B0 c) a b

theorem Z3_comm23 (a b c : ℕ) : Z3 a b c = Z3 a c b :=
  Z1_equiv (.piComm _) (fun σ => (layerW_swap _ _ σ).symm) (fun σ τ => (layerV_swap _ σ τ).symm) a

theorem Z2_gauge (w : α → ℝ) (B : α → α → ℝ) (g : α → ℝ) (a b : ℕ) :
    Z2 w (fun s t => g s * B s t * g t) a b = Z2 (fun s => w s * g s ^ 4) B a b :=
  Finset.sum_congr rfl fun σ _ => layerW_gauge w B g σ

theorem Z2_scale (w : α → ℝ) (B : α → α → ℝ) (x y : ℝ) (a b : ℕ) :
    Z2 (fun s => x * w s) (fun s t => y * B s t) a b = (x * y ^ 2) ^ (a * b) * Z2 w B a b := by
  simp only [Z2, Finset.mul_sum, layerW_mul (fun _ => x) (fun _ _ => y)]
  --> ⊢ ∑ x_1, layerW (fun x_2 => x) (fun x x_2 => y) a b x_1 * layerW w B a b x_1 = ∑ i, (x * y ^ 2) ^ (a * b) * layerW w B a b i
  refine Finset.sum_congr rfl fun σ _ => congrArg (· * _) ?_
  --> σ : Fin a → Fin b → α;  x✝ : σ ∈ Finset.univ
  --> ⊢ layerW (fun x_1 => x) (fun x x_1 => y) a b σ = (x * y ^ 2) ^ (a * b)
  simp only [layerW_eq, Finset.prod_const, Finset.card_univ, Fintype.card_fin]
  --> ⊢ ((x * y * y) ^ b) ^ a = (x * y ^ 2) ^ (a * b)
  ring

theorem Z2_mono (hw : ∀ s, 0 ≤ w s) (hB : ∀ s t, 0 ≤ B s t) (hww : ∀ s, w s ≤ w' s) (hBB : ∀ s t, B s t ≤ B' s t) (a b : ℕ) :
    Z2 w B a b ≤ Z2 w' B' a b := by
  have h0 s t u : 0 ≤ w s * B s t * B s u := mul_nonneg (mul_nonneg (hw _) (hB _ _)) (hB _ _)
  simp only [Z2, layerW_eq]
  --> ⊢ ∑ x, ∏ i, ∏ j, w (x i j) * B (x i j) (x i ((finRotate b) j)) * B (x i j) (x ((finRotate a) i) j) ≤ ∑ x, ∏ i, ∏ j, w' (x i j) * B' (x i j) (x i ((finRotate b) j)) * B' (x i j) (x ((finRotate a) i) j)
  refine Finset.sum_le_sum fun σ _ => Finset.prod_le_prod (fun i _ => Finset.prod_nonneg fun j _ => h0 _ _ _) fun i _ =>
    Finset.prod_le_prod (fun j _ => h0 _ _ _) fun j _ => ?_
  --> σ : Fin a → Fin b → α;  x✝² : σ ∈ Finset.univ;  i : Fin a;  x✝¹ : i ∈ Finset.univ;  j : Fin b
  --> x✝ : j ∈ Finset.univ
  --> ⊢ w (σ i j) * B (σ i j) (σ i ((finRotate b) j)) * B (σ i j) (σ ((finRotate a) i) j) ≤ w' (σ i j) * B' (σ i j) (σ i ((finRotate b) j)) * B' (σ i j) (σ ((finRotate a) i) j)
  exact mul_le_mul (mul_le_mul (hww _) (hBB _ _) (hB _ _) ((hw _).trans (hww _))) (hBB _ _) (hB _ _)
    (mul_nonneg ((hw _).trans (hww _)) ((hB _ _).trans (hBB _ _)))

/-- Monotonicity, gauge and scaling together. -/
theorem Z2_compare (g : α → ℝ) {x y : ℝ} (hw : ∀ s, 0 ≤ w s) (hB : ∀ s t, 0 ≤ B s t) (hB' : ∀ s t, 0 ≤ y * B' s t)
    (hww : ∀ s, w s * g s ^ 4 ≤ x * w' s) (hBB : ∀ s t, B s t ≤ g s * (y * B' s t) * g t) (a b : ℕ) :
    Z2 w B a b ≤ (x * y ^ 2) ^ (a * b) * Z2 w' B' a b := by
  refine (Z2_mono hw hB (fun _ => le_rfl) hBB a b).trans ?_
  --> ⊢ Z2 w (fun s t => g s * (y * B' s t) * g t) a b ≤ (x * y ^ 2) ^ (a * b) * Z2 w' B' a b
  rw [Z2_gauge, ← Z2_scale]
  --> ⊢ Z2 (fun s => w s * g s ^ 4) (fun s t => y * B' s t) a b ≤ Z2 (fun s => x * w' s) (fun s t => y * B' s t) a b
  exact Z2_mono (fun s => mul_nonneg (hw s) (by positivity)) hB' hww (fun _ _ => le_rfl) a b

/-! ### Traces -/

theorem sum_fin_cons {R : Type*} [AddCommMonoid R] (F : (Fin (n + 1) → α) → R) :
    ∑ σ, F σ = ∑ s, ∑ σ : Fin n → α, F (Fin.cons s σ) := by
  rw [← (Fin.consEquiv _).sum_comp, Fintype.sum_prod_type]
  --> ⊢ ∑ x, ∑ y, F ((Fin.consEquiv fun i => α) (x, y)) = ∑ s, ∑ σ, F (Fin.cons s σ)
  rfl

theorem ofFn_prod_apply {R : Type*} [CommSemiring R] [DecidableEq α] (M : Fin (n + 1) → Matrix α α R) (s t : α) :
    (List.ofFn M).prod s t =
      ∑ σ : Fin n → α, ∏ i, M i ((Fin.cons s σ : Fin (n + 1) → α) i) ((Fin.snoc σ t : Fin (n + 1) → α) i) := by
  induction n generalizing s with
  --> M : Fin (0 + 1) → Matrix α α R
  | zero => simp [Fin.snoc]
  | succ n ih =>
    --> ih : ∀ (M : Fin (n + 1) → Matrix α α R) (s : α), (List.ofFn M).prod s t = ∑ σ, ∏ i, M i (Fin.cons s σ i) (Fin.snoc σ t i)
    --> M : Fin (n + 1 + 1) → Matrix α α R
    rw [List.ofFn_succ, List.prod_cons, mul_apply, sum_fin_cons]
    --> ⊢ ∑ j, M 0 s j * (List.ofFn fun i => M i.succ).prod j t = ∑ s_1, ∑ σ, ∏ i, M i (Fin.cons s (Fin.cons s_1 σ) i) (Fin.snoc (Fin.cons s_1 σ) t i)
    simp only [ih, Finset.mul_sum, Fin.prod_univ_succ (n := n + 1), ← Fin.cons_snoc_eq_snoc_cons, Fin.cons_zero, Fin.cons_succ]

/-- The trace of a product of different matrices is a sum over closed paths. -/
theorem trace_ofFn_prod {R : Type*} [CommSemiring R] [DecidableEq α] (M : Fin n → Matrix α α R) (hn : 0 < n) :
    (List.ofFn M).prod.trace = ∑ σ : Fin n → α, ∏ i, M i (σ i) (σ (finRotate n i)) := by
  obtain ⟨n, rfl⟩ := Nat.exists_eq_add_one.2 hn
  --> M : Fin (n + 1) → Matrix α α R;  hn : 0 < n + 1
  --> ⊢ (List.ofFn M).prod.trace = ∑ σ, ∏ i, M i (σ i) (σ ((finRotate (n + 1)) i))
  simp only [trace, diag, ofFn_prod_apply, sum_fin_cons, Fin.snoc_eq_cons_rotate]

theorem trace_pow_eq_sum {R : Type*} [CommSemiring R] [DecidableEq α] (M : Matrix α α R) (hn : 0 < n) :
    (M ^ n).trace = ∑ σ : Fin n → α, ∏ i, M (σ i) (σ (finRotate n i)) := by
  rw [← trace_ofFn_prod (fun _ => M) hn, List.ofFn_const, List.prod_replicate]

theorem Z1_eq_trace [DecidableEq α] (hw : ∀ s, 0 ≤ w s) (B : α → α → ℝ) (ha : 0 < a) :
    Z1 w B a = (transfer w B ^ a).trace := by
  rw [trace_pow_eq_sum _ ha]
  --> ⊢ Z1 w B a = ∑ σ, ∏ i, transfer w B (σ i) (σ ((finRotate a) i))
  refine Finset.sum_congr rfl fun σ _ => ?_
  --> σ : Fin a → α;  x✝ : σ ∈ Finset.univ  ⊢ ringW w B a σ = ∏ i, transfer w B (σ i) (σ ((finRotate a) i))
  simpa only [ringW, one_mul, Real.mul_self_sqrt (hw _), transfer, of_apply] using
    (ringW_gauge (fun _ => 1) B (fun s => √(w s)) (fun s => √(w s)) σ).symm

/-! ### The spectral theorem. Mathlib's proof would take minutes to replay. -/

/-- An orthonormal basis of eigenvectors. -/
structure Eigen [DecidableEq α] (T : Matrix α α ℝ) where
  lam : α → ℝ
  vec : α → α → ℝ
  orth : ∀ i j, vec i ⬝ᵥ vec j = if i = j then 1 else 0
  complete (s t : α) : ∑ i, vec i s * vec i t = if s = t then 1 else 0
  eig : ∀ i, T *ᵥ vec i = lam i • vec i

theorem exists_eigenvector {T : Matrix α α ℝ} (h : T.IsSymm) (v : γ → α → ℝ) (hv : ∀ i, ∃ l : ℝ, T *ᵥ v i = l • v i)
    {u : α → ℝ} (hu : ∀ i, v i ⬝ᵥ u = 0) (h0 : u ≠ 0) : ∃ x, (x ⬝ᵥ x = 1 ∧ ∀ i, v i ⬝ᵥ x = 0) ∧ ∃ l : ℝ, T *ᵥ x = l • x := by
  have sym (x y : α → ℝ) : x ⬝ᵥ T *ᵥ y = T *ᵥ x ⬝ᵥ y := by rw [dotProduct_mulVec, ← mulVec_transpose, h]
  have pos (x : α → ℝ) : 0 ≤ x ⬝ᵥ x := Finset.sum_nonneg fun _ _ => mul_self_nonneg _
  let K := {x : α → ℝ | x ⬝ᵥ x = 1 ∧ ∀ i, v i ⬝ᵥ x = 0}
  have scale {u : α → ℝ} (hu : ∀ i, v i ⬝ᵥ u = 0) (h0 : u ≠ 0) : ∃ x ∈ K, ∃ r : ℝ, r • x = u := by
    have := mt dotProduct_self_eq_zero.1 h0
    --> this : ¬u ⬝ᵥ u = 0
    refine ⟨_, ⟨?_, fun i => ?_⟩, _, smul_inv_smul₀ ((Real.sqrt_ne_zero (pos u)).2 this) u⟩
    --> ⊢ (√(u ⬝ᵥ u))⁻¹ • u ⬝ᵥ (√(u ⬝ᵥ u))⁻¹ • u = 1
    · rw [smul_dotProduct, dotProduct_smul, smul_smul, ← mul_inv, Real.mul_self_sqrt (pos u), smul_eq_mul, inv_mul_cancel₀ this]
    --> i : γ  ⊢ v i ⬝ᵥ (√(u ⬝ᵥ u))⁻¹ • u = 0
    · rw [dotProduct_smul, hu, smul_zero]
  have hK : IsCompact K := by
    refine (isCompact_Icc (a := -1) (b := 1)).of_isClosed_subset (.inter (isClosed_eq (continuous_id.dotProduct continuous_id) continuous_const)
      (Set.ofPred_forall _ ▸ isClosed_iInter fun i => isClosed_eq (continuous_const.dotProduct continuous_id) continuous_const :
        IsClosed {x | ∀ i, v i ⬝ᵥ x = 0})) fun x hx => forall_and.1 fun s => abs_le.1 (abs_le_one_iff_mul_self_le_one.2 ?_)
    --> x : α → ℝ;  hx : x ∈ K;  s : α  ⊢ x s * x s ≤ 1
    exact (Finset.single_le_sum (fun s _ => mul_self_nonneg (x s)) (Finset.mem_univ s)).trans_eq hx.1
  obtain ⟨x, hx, hmax⟩ := hK.exists_isMaxOn (f := fun x => x ⬝ᵥ T *ᵥ x) ((scale hu h0).imp fun _ => And.left)
    (continuous_id.dotProduct (continuous_const.matrix_mulVec continuous_id)).continuousOn
  --> x : α → ℝ;  hx : x ∈ K;  hmax : IsMaxOn (fun x => x ⬝ᵥ T *ᵥ x) K x
  have le (u : α → ℝ) (hu : ∀ i, v i ⬝ᵥ u = 0) : u ⬝ᵥ T *ᵥ u ≤ x ⬝ᵥ T *ᵥ x * (u ⬝ᵥ u) := by
    rcases eq_or_ne u 0 with rfl | h0
    --> h0 : u ≠ 0;  hu : ∀ (i : γ), v i ⬝ᵥ 0 = 0  ⊢ 0 ⬝ᵥ T *ᵥ 0 ≤ x ⬝ᵥ T *ᵥ x * 0 ⬝ᵥ 0
    · simp
    --> h0 : u ≠ 0
    obtain ⟨y, hy, r, rfl⟩ := scale hu h0
    --> y : α → ℝ;  hy : y ∈ K;  r : ℝ;  hu : ∀ (i : γ), v i ⬝ᵥ r • y = 0;  h0 : r • y ≠ 0
    --> ⊢ r • y ⬝ᵥ T *ᵥ r • y ≤ x ⬝ᵥ T *ᵥ x * r • y ⬝ᵥ r • y
    simp only [mulVec_smul, smul_dotProduct, dotProduct_smul, smul_eq_mul, hy.1]
    --> ⊢ r * (r * y ⬝ᵥ T *ᵥ y) ≤ x ⬝ᵥ T *ᵥ x * (r * (r * 1))
    linarith [mul_le_mul_of_nonneg_left (isMaxOn_iff.1 hmax y hy) (mul_self_nonneg r)]
  obtain ⟨l, hl⟩ : ∃ l, x ⬝ᵥ T *ᵥ x = l := ⟨_, rfl⟩
  obtain ⟨r, hr⟩ : ∃ r, T *ᵥ x = l • x + r := ⟨_, (add_sub_cancel _ _).symm⟩
  have := discrim_le_zero (a := l * (r ⬝ᵥ r) - r ⬝ᵥ T *ᵥ r) (b := -2 * (r ⬝ᵥ r)) (c := 0) fun t => by
    --> t : ℝ  ⊢ 0 ≤ (l * r ⬝ᵥ r - r ⬝ᵥ T *ᵥ r) * (t * t) + -2 * r ⬝ᵥ r * t + 0
    have := le (x + t • r) fun i => by
      --> i : γ  ⊢ v i ⬝ᵥ (x + t • r) = 0
      obtain ⟨k, hk⟩ := hv i
      --> k : ℝ;  hk : T *ᵥ v i = k • v i
      have : v i ⬝ᵥ r = 0 := by simpa [hr, hk, hx.2 i] using sym (v i) x
      simp [hx.2 i, this]
    --> this : (x + t • r) ⬝ᵥ T *ᵥ (x + t • r) ≤ x ⬝ᵥ T *ᵥ x * (x + t • r) ⬝ᵥ (x + t • r)
    simp only [mulVec_add, mulVec_smul, add_dotProduct, dotProduct_add, smul_dotProduct, dotProduct_smul, hl, sym x r] at this
    --> this : l + t • (r ⬝ᵥ T *ᵥ x) + t • (T *ᵥ x ⬝ᵥ r + t • (r ⬝ᵥ T *ᵥ r)) ≤ l * (x ⬝ᵥ x + t • (r ⬝ᵥ x) + t • (x ⬝ᵥ r + t • (r ⬝ᵥ r)))
    simp only [hr, add_dotProduct, dotProduct_add, smul_dotProduct, dotProduct_smul, smul_eq_mul, hx.1] at this
    --> this : l + t * (l * r ⬝ᵥ x + r ⬝ᵥ r) + t * (l * x ⬝ᵥ r + r ⬝ᵥ r + t * r ⬝ᵥ T *ᵥ r) ≤ l * (1 + t * r ⬝ᵥ x + t * (x ⬝ᵥ r + t * r ⬝ᵥ r))
    linarith
  --> this : discrim (l * r ⬝ᵥ r - r ⬝ᵥ T *ᵥ r) (-2 * r ⬝ᵥ r) 0 ≤ 0
  exact ⟨x, hx, l, by simpa [discrim, hr] using this⟩

theorem exists_eigen [DecidableEq α] {T : Matrix α α ℝ} (h : T.IsSymm) : Nonempty (Eigen T) := by
  let Q {k : ℕ} (v : Fin k → α → ℝ) (s : α) : α → ℝ := Pi.single s 1 - ∑ i, v i s • v i
  have proj {k : ℕ} {v : Fin k → α → ℝ} (hv : ∀ i j, v i ⬝ᵥ v j = if i = j then 1 else 0) :
      (∀ s i, v i ⬝ᵥ Q v s = 0) ∧ ∑ s, Q v s ⬝ᵥ Q v s = Fintype.card α - k := by
    have h1 s i : v i ⬝ᵥ Q v s = 0 := by simp [Q, dotProduct_sum, hv]
    have h2 s : Q v s ⬝ᵥ Q v s = Q v s s := (sub_dotProduct ..).trans (by simp [sum_dotProduct, h1])
    have h3 : ∑ s, ∑ i, v i s * v i s = ∑ i, v i ⬝ᵥ v i := Finset.sum_comm
    exact ⟨h1, by simp only [h2]; /-> ⊢ ∑ x, Q v x x = ↑(Fintype.card α) - ↑k -/ simp [Q, h3, hv]⟩
  have key (k : ℕ) (hk : k ≤ Fintype.card α) : ∃ v : Fin k → α → ℝ,
      (∀ i j, v i ⬝ᵥ v j = if i = j then 1 else 0) ∧ ∀ i, ∃ l : ℝ, T *ᵥ v i = l • v i := by
    induction k with
    --> hk : 0 ≤ Fintype.card α
    --> ⊢ ∃ v, (∀ (i j : Fin 0), v i ⬝ᵥ v j = if i = j then 1 else 0) ∧ ∀ (i : Fin 0), ∃ l, T *ᵥ v i = l • v i
    | zero => exact ⟨0, finZeroElim, finZeroElim⟩
    | succ k ih =>
      --> ih : k ≤ Fintype.card α → ∃ v, (∀ (i j : Fin k), v i ⬝ᵥ v j = if i = j then 1 else 0) ∧ ∀ (i : Fin k), ∃ l, T *ᵥ v i = l • v i
      --> hk : k + 1 ≤ Fintype.card α
      --> ⊢ ∃ v, (∀ (i j : Fin (k + 1)), v i ⬝ᵥ v j = if i = j then 1 else 0) ∧ ∀ (i : Fin (k + 1)), ∃ l, T *ᵥ v i = l • v i
      obtain ⟨v, hv, he⟩ := ih (by omega)
      --> v : Fin k → α → ℝ;  hv : ∀ (i j : Fin k), v i ⬝ᵥ v j = if i = j then 1 else 0
      --> he : ∀ (i : Fin k), ∃ l, T *ᵥ v i = l • v i
      obtain ⟨s, -, hs⟩ := Finset.exists_ne_zero_of_sum_ne_zero ((proj hv).2.trans_ne (sub_pos.2 (Nat.cast_lt.2 hk)).ne')
      --> s : α;  hs : Q v s ⬝ᵥ Q v s ≠ 0
      obtain ⟨x, ⟨h1, h2⟩, h3⟩ := exists_eigenvector h v he ((proj hv).1 s) (mt dotProduct_self_eq_zero.2 hs)
      --> x : α → ℝ;  h3 : ∃ l, T *ᵥ x = l • x;  h1 : x ⬝ᵥ x = 1;  h2 : ∀ (i : Fin k), v i ⬝ᵥ x = 0
      refine ⟨Fin.cons x v, ?_, Fin.cases h3 he⟩
      --> ⊢ ∀ (i j : Fin (k + 1)), Fin.cons x v i ⬝ᵥ Fin.cons x v j = if i = j then 1 else 0
      simp [Fin.forall_fin_succ, h1, h2, hv, dotProduct_comm x, (Fin.succ_ne_zero _).symm]
  obtain ⟨v, hv, he⟩ := key _ le_rfl
  --> v : Fin (Fintype.card α) → α → ℝ
  --> hv : ∀ (i j : Fin (Fintype.card α)), v i ⬝ᵥ v j = if i = j then 1 else 0
  --> he : ∀ (i : Fin (Fintype.card α)), ∃ l, T *ᵥ v i = l • v i
  choose l hl using he
  --> l : Fin (Fintype.card α) → ℝ;  hl : ∀ (i : Fin (Fintype.card α)), T *ᵥ v i = l i • v i
  let e := Fintype.equivFin α
  refine ⟨l ∘ e, v ∘ e, by simp [hv], fun s t => (e.sum_comp fun i => v i s * v i t).trans ?_, fun i => hl _⟩
  --> s t : α  ⊢ ∑ i, v i s * v i t = if s = t then 1 else 0
  have := (Finset.sum_eq_zero_iff_of_nonneg fun _ _ => Finset.sum_nonneg fun _ _ => mul_self_nonneg _).1
    ((proj hv).2.trans (sub_self _)) s (Finset.mem_univ s)
  --> this : ∑ i, Q v s i * Q v s i = 0
  simpa [Pi.single_apply, eq_comm] using congrFun (sub_eq_zero.1 (dotProduct_self_eq_zero.1 this)) t

/-! ### Positive semidefinite kernels and reflection positive models -/

theorem psd_of_gram (U : ι → α → ℝ) (h : ∀ s t, B s t = ∑ k, U k s * U k t) : (Matrix.of B).PosSemidef := by
  rw [show Matrix.of B = (Matrix.of U)ᴴ * Matrix.of U from Matrix.ext h]
  --> ⊢ ((of U)ᴴ * of U).PosSemidef
  exact posSemidef_conjTranspose_mul_self _

theorem gram_of_psd (h : (Matrix.of B).PosSemidef) : ∃ U : α → α → ℝ, ∀ s t, B s t = ∑ k, U k s * U k t := by
  classical
  obtain ⟨E⟩ := exists_eigen (isHermitian_iff_isSymm.1 h.1)
  --> E : Eigen (of B)
  have h0 i : 0 ≤ E.lam i := by simpa [E.eig, E.orth] using h.dotProduct_mulVec_nonneg (E.vec i)
  have h1 i s : E.lam i * E.vec i s = ∑ u, B s u * E.vec i u := congrFun (E.eig i).symm s
  refine ⟨fun i s => √(E.lam i) * E.vec i s, fun s t => ?_⟩
  --> s t : α
  --> ⊢ B s t = ∑ k, (fun i s => √(E.lam i) * E.vec i s) k s * (fun i s => √(E.lam i) * E.vec i s) k t
  simp only [mul_mul_mul_comm _ (E.vec _ s), Real.mul_self_sqrt (h0 _), ← mul_assoc (E.lam _), h1, Finset.sum_mul]
  --> ⊢ B s t = ∑ x, ∑ i, B s i * E.vec x i * E.vec x t
  rw [Finset.sum_comm]
  --> ⊢ B s t = ∑ y, ∑ x, B s y * E.vec x y * E.vec x t
  simp [mul_assoc, ← Finset.mul_sum, E.complete]

theorem psd_symm (h : (Matrix.of B).PosSemidef) (s t : α) : B s t = B t s := h.1.apply t s

theorem psd_comp (h : (Matrix.of B).PosSemidef) (e : β → α) : (Matrix.of fun s t => B (e s) (e t)).PosSemidef :=
  h.submatrix e

/-- Schur's product theorem. With `psd_comp` it gives Kronecker products. -/
theorem psd_mul (h : (Matrix.of B).PosSemidef) (h' : (Matrix.of B').PosSemidef) :
    (Matrix.of fun s t => B s t * B' s t).PosSemidef := by
  obtain ⟨U, hU⟩ := gram_of_psd h
  --> U : α → α → ℝ;  hU : ∀ (s t : α), B s t = ∑ k, U k s * U k t
  obtain ⟨V, hV⟩ := gram_of_psd h'
  --> V : α → α → ℝ;  hV : ∀ (s t : α), B' s t = ∑ k, V k s * V k t
  refine psd_of_gram (fun (k : α × α) s => U k.1 s * V k.2 s) fun s t => ?_
  --> s t : α  ⊢ B s t * B' s t = ∑ k, U k.1 s * V k.2 s * (U k.1 t * V k.2 t)
  simp only [hU, hV, Fintype.sum_prod_type, Finset.sum_mul_sum, mul_mul_mul_comm _ (V _ s)]

theorem psd_prod {C : γ → α → α → ℝ} (S : Finset γ) (h : ∀ i, (Matrix.of (C i)).PosSemidef) :
    (Matrix.of fun s t => ∏ i ∈ S, C i s t).PosSemidef := by
  classical
  induction S using Finset.induction with
  --> ⊢ (of fun s t => ∏ i ∈ ∅, C i s t).PosSemidef
  | empty => exact psd_of_gram (fun (_ : Unit) _ => 1) (by simp)
  --> i : γ;  hi : i ∉ S;  ih : (of fun s t => ∏ i ∈ S, C i s t).PosSemidef
  --> ⊢ (of fun s t => ∏ i ∈ insert i S, C i s t).PosSemidef
  | insert i S hi ih => simpa only [Finset.prod_insert hi] using psd_mul (h i) ih

theorem ringV_psd (h : (Matrix.of B).PosSemidef) (n : ℕ) : (Matrix.of (ringV B n)).PosSemidef :=
  psd_prod _ fun i => psd_comp h fun σ : Fin n → α => σ i

theorem transfer_psd (w : α → ℝ) (h : (Matrix.of B).PosSemidef) : (transfer w B).PosSemidef := by
  obtain ⟨U, hU⟩ := gram_of_psd h
  --> U : α → α → ℝ;  hU : ∀ (s t : α), B s t = ∑ k, U k s * U k t
  refine psd_of_gram (fun k s => √(w s) * U k s) fun s t => ?_
  --> s t : α  ⊢ √(w s) * B s t * √(w t) = ∑ k, √(w s) * U k s * (√(w t) * U k t)
  rw [hU, Finset.mul_sum, Finset.sum_mul]
  --> ⊢ ∑ i, √(w s) * (U i s * U i t) * √(w t) = ∑ k, √(w s) * U k s * (√(w t) * U k t)
  exact Finset.sum_congr rfl fun k _ => by ring

/-- A reflection positive model with positive weights. -/
structure RP (w : α → ℝ) (B : α → α → ℝ) : Prop where
  w_pos : ∀ s, 0 < w s
  B_pos : ∀ s t, 0 < B s t
  psd : (Matrix.of B).PosSemidef

theorem RP.ring (h : RP w B) (n : ℕ) : RP (ringW w B n) (ringV B n) :=
  ⟨ringW_pos h.w_pos h.B_pos, ringV_pos h.B_pos, ringV_psd h.psd n⟩

theorem RP.layer (h : RP w B) (a b : ℕ) : RP (layerW w B a b) (layerV B a b) := (h.ring b).ring a

theorem rp0 : RP w0 B0 := by
  refine ⟨fun _ => Real.exp_pos _, fun _ _ => Real.exp_pos _, ?_⟩
  --> ⊢ (of B0).PosSemidef
  have h1 := Real.mul_self_sqrt (show 0 ≤ Real.sinh (2 / 3) by
    linarith [Real.sinh_eq (2 / 3), Real.exp_le_exp.2 (by norm_num : -(2 / 3 : ℝ) ≤ 2 / 3)])
  --> h1 : √(Real.sinh (2 / 3)) * √(Real.sinh (2 / 3)) = Real.sinh (2 / 3)
  have h2 := Real.mul_self_sqrt (show 0 ≤ Real.cosh (2 / 3) - 1 by
    linarith [Real.cosh_eq (2 / 3), Real.add_one_le_exp (2 / 3), Real.add_one_le_exp (-(2 / 3))])
  --> h2 : √(Real.cosh (2 / 3) - 1) * √(Real.cosh (2 / 3) - 1) = Real.cosh (2 / 3) - 1
  have h3 := Real.cosh_add_sinh (2 / 3)
  --> h3 : Real.cosh (2 / 3) + Real.sinh (2 / 3) = Real.exp (2 / 3)
  have h4 := Real.cosh_sub_sinh (2 / 3)
  --> h4 : Real.cosh (2 / 3) - Real.sinh (2 / 3) = Real.exp (-(2 / 3))
  refine psd_of_gram ![fun _ => 1, fun s => √(Real.sinh (2 / 3)) * sp s, fun s => √(Real.cosh (2 / 3) - 1) * sp s ^ 2] fun s t => ?_
  --> s t : Fin 3
  --> ⊢ B0 s t = ∑ k, ![fun x => 1, fun s => √(Real.sinh (2 / 3)) * sp s, fun s => √(Real.cosh (2 / 3) - 1) * sp s ^ 2] k s * ![fun x => 1, fun s => √(Real.sinh (2 / 3)) * sp s, fun s => √(Real.cosh (2 / 3) - 1) * sp s ^ 2] k t
  have h s : sp s = 1 ∨ sp s = 0 ∨ sp s = -1 := by fin_cases s <;> norm_num [sp]
  simp only [B0, Fin.sum_univ_three, cons_val]
  --> ⊢ Real.exp (2 / 3 * (sp s * sp t)) = 1 * 1 + √(Real.sinh (2 / 3)) * sp s * (√(Real.sinh (2 / 3)) * sp t) + √(Real.cosh (2 / 3) - 1) * sp s ^ 2 * (√(Real.cosh (2 / 3) - 1) * sp t ^ 2)
  rcases h s with hs | hs | hs <;> rcases h t with ht | ht | ht <;> rw [hs, ht] <;>
    simp only [mul_one, mul_zero, mul_neg, neg_neg, neg_zero, Real.exp_zero] <;> linarith

theorem T3_psd (a b : ℕ) : (T3 a b).PosSemidef := transfer_psd _ (rp0.layer a b).psd

theorem T3_isSymm (a b : ℕ) : (T3 a b).IsSymm := isHermitian_iff_isSymm.1 (T3_psd a b).1

theorem T3_pos (σ τ : Layer a b) : 0 < T3 a b σ τ :=
  have h := rp0.layer a b
  mul_pos (mul_pos (Real.sqrt_pos.2 (h.w_pos σ)) (h.B_pos σ τ)) (Real.sqrt_pos.2 (h.w_pos τ))

theorem Z3_pos (a b c : ℕ) : 0 < Z3 a b c := Z1_pos (rp0.layer b c).w_pos (rp0.layer b c).B_pos a

theorem Z3_eq_trace (ha : 0 < a) (b c : ℕ) : Z3 a b c = (T3 b c ^ a).trace :=
  Z1_eq_trace (fun σ => ((rp0.layer b c).w_pos σ).le) _ ha

/-! ### Orthonormal eigenbases -/

section Eigen

variable [DecidableEq α] {T : Matrix α α ℝ}

theorem exists_eigen_of_psd (h : T.PosSemidef) : Nonempty (Eigen T) := exists_eigen (isHermitian_iff_isSymm.1 h.1)

theorem Eigen.expand (E : Eigen T) (v : α → ℝ) : ∑ i, (E.vec i ⬝ᵥ v) • E.vec i = v := by
  ext t
  --> t : α  ⊢ (∑ i, (E.vec i ⬝ᵥ v) • E.vec i) t = v t
  simp only [Finset.sum_apply, Pi.smul_apply, smul_eq_mul, dotProduct, Finset.sum_mul]
  --> ⊢ ∑ x, ∑ i, E.vec x i * v i * E.vec x t = v t
  rw [Finset.sum_comm]
  --> ⊢ ∑ y, ∑ x, E.vec x y * v y * E.vec x t = v t
  simp only [mul_right_comm _ (v _), ← Finset.sum_mul, E.complete]
  --> ⊢ ∑ x, (if x = t then 1 else 0) * v x = v t
  simp

theorem Eigen.parseval (E : Eigen T) (u v : α → ℝ) : u ⬝ᵥ v = ∑ i, (E.vec i ⬝ᵥ u) * (E.vec i ⬝ᵥ v) := by
  conv_lhs => rw [← E.expand u]
  --> ⊢ (∑ i, (E.vec i ⬝ᵥ u) • E.vec i) ⬝ᵥ v = ∑ i, E.vec i ⬝ᵥ u * E.vec i ⬝ᵥ v
  simp only [sum_dotProduct, smul_dotProduct, smul_eq_mul]

theorem Eigen.eig_pow (E : Eigen T) (k : ℕ) (i : α) : T ^ k *ᵥ E.vec i = E.lam i ^ k • E.vec i := by
  induction k with
  --> ⊢ T ^ 0 *ᵥ E.vec i = E.lam i ^ 0 • E.vec i
  | zero => simp
  --> ih : T ^ k *ᵥ E.vec i = E.lam i ^ k • E.vec i  ⊢ T ^ (k + 1) *ᵥ E.vec i = E.lam i ^ (k + 1) • E.vec i
  | succ k ih => rw [pow_succ', ← mulVec_mulVec, ih, mulVec_smul, E.eig, smul_smul, pow_succ]

theorem Eigen.coeff_pow (E : Eigen T) (k : ℕ) (i : α) (v : α → ℝ) : E.vec i ⬝ᵥ T ^ k *ᵥ v = E.lam i ^ k * (E.vec i ⬝ᵥ v) := by
  conv_lhs => rw [← E.expand v]
  --> ⊢ E.vec i ⬝ᵥ T ^ k *ᵥ ∑ i, (E.vec i ⬝ᵥ v) • E.vec i = E.lam i ^ k * E.vec i ⬝ᵥ v
  simp [mulVec_sum, dotProduct_sum, mulVec_smul, E.eig_pow, E.orth, mul_comm]

theorem Eigen.coeff (E : Eigen T) (i : α) (v : α → ℝ) : E.vec i ⬝ᵥ T *ᵥ v = E.lam i * (E.vec i ⬝ᵥ v) := by
  simpa only [pow_one] using E.coeff_pow 1 i v

theorem Eigen.form_pow (E : Eigen T) (k : ℕ) (u v : α → ℝ) :
    u ⬝ᵥ T ^ k *ᵥ v = ∑ i, E.lam i ^ k * ((E.vec i ⬝ᵥ u) * (E.vec i ⬝ᵥ v)) := by
  rw [E.parseval]
  --> ⊢ ∑ i, E.vec i ⬝ᵥ u * E.vec i ⬝ᵥ T ^ k *ᵥ v = ∑ i, E.lam i ^ k * (E.vec i ⬝ᵥ u * E.vec i ⬝ᵥ v)
  exact Finset.sum_congr rfl fun i _ => by rw [E.coeff_pow]; /-> i : α;  x✝ : i ∈ Finset.univ  ⊢ E.vec i ⬝ᵥ u * (E.lam i ^ k * E.vec i ⬝ᵥ v) = E.lam i ^ k * (E.vec i ⬝ᵥ u * E.vec i ⬝ᵥ v) -/ ring

theorem Eigen.form (E : Eigen T) (u v : α → ℝ) : u ⬝ᵥ T *ᵥ v = ∑ i, E.lam i * ((E.vec i ⬝ᵥ u) * (E.vec i ⬝ᵥ v)) := by
  simpa only [pow_one] using E.form_pow 1 u v

theorem Eigen.unit (E : Eigen T) (i : α) : E.vec i ⬝ᵥ E.vec i = 1 := (E.orth i i).trans (if_pos rfl)

theorem Eigen.lam_eq (E : Eigen T) (i : α) : E.lam i = E.vec i ⬝ᵥ T *ᵥ E.vec i := by
  rw [E.coeff, E.unit, mul_one]

theorem Eigen.trace_eq (E : Eigen T) (X : Matrix α α ℝ) : X.trace = ∑ i, E.vec i ⬝ᵥ X *ᵥ E.vec i := by
  have h : (Matrix.of E.vec)ᵀ * Matrix.of E.vec = 1 := Matrix.ext E.complete
  conv_lhs => rw [← X.mul_one, ← h, ← Matrix.mul_assoc, trace_mul_comm]
  --> ⊢ (of E.vec * (X * (of E.vec)ᵀ)).trace = ∑ i, E.vec i ⬝ᵥ X *ᵥ E.vec i
  rfl

theorem Eigen.trace_pow_mul (E : Eigen T) (k : ℕ) (X : Matrix α α ℝ) :
    (T ^ k * X).trace = ∑ i, E.lam i ^ k * (E.vec i ⬝ᵥ X *ᵥ E.vec i) := by
  simp only [E.trace_eq, ← mulVec_mulVec, E.coeff_pow]

theorem Eigen.trace_pow (E : Eigen T) (k : ℕ) : (T ^ k).trace = ∑ i, E.lam i ^ k := by
  simp only [E.trace_eq, E.coeff_pow, E.unit, mul_one]

theorem Eigen.trace_two (E : Eigen T) (k l : ℕ) (X Y : Matrix α α ℝ) : (T ^ k * X * T ^ l * Y).trace =
    ∑ i, ∑ j, E.lam i ^ k * E.lam j ^ l * ((E.vec i ⬝ᵥ X *ᵥ E.vec j) * (E.vec j ⬝ᵥ Y *ᵥ E.vec i)) := by
  simp only [Matrix.mul_assoc, E.trace_pow_mul, ← mulVec_mulVec]
  --> ⊢ ∑ x, E.lam x ^ k * E.vec x ⬝ᵥ X *ᵥ T ^ l *ᵥ Y *ᵥ E.vec x = …
  refine Finset.sum_congr rfl fun i _ => ?_
  --> i : α;  x✝ : i ∈ Finset.univ  ⊢ E.lam i ^ k * E.vec i ⬝ᵥ X *ᵥ T ^ l *ᵥ Y *ᵥ E.vec i = …
  rw [dotProduct_mulVec, E.form_pow, Finset.mul_sum]
  --> ⊢ ∑ i_1, E.lam i ^ k * (E.lam i_1 ^ l * (E.vec i_1 ⬝ᵥ E.vec i ᵥ* X * E.vec i_1 ⬝ᵥ Y *ᵥ E.vec i)) = …
  exact Finset.sum_congr rfl fun j _ => by rw [dotProduct_mulVec _ X, dotProduct_comm (_ ᵥ* X), mul_assoc]

theorem Eigen.lam_nonneg (E : Eigen T) (h : T.PosSemidef) (i : α) : 0 ≤ E.lam i :=
  E.lam_eq i ▸ h.dotProduct_mulVec_nonneg (E.vec i)

theorem psd_sqrt (h : T.PosSemidef) : ∃ S : Matrix α α ℝ, S.PosSemidef ∧ S * S = T := by
  obtain ⟨E⟩ := exists_eigen_of_psd h
  --> E : Eigen T
  have e i : (∑ j, √(E.lam j) • vecMulVec (E.vec j) (E.vec j)) *ᵥ E.vec i = √(E.lam i) • E.vec i := by
    simp [sum_mulVec, smul_mulVec, vecMulVec_mulVec, E.orth]
  refine ⟨∑ j, √(E.lam j) • vecMulVec (E.vec j) (E.vec j),
    posSemidef_sum _ fun j _ => (posSemidef_vecMulVec_self_star _).smul (Real.sqrt_nonneg _), ext_iff_mulVec.2 fun v => ?_⟩
  --> v : α → ℝ
  --> ⊢ ((∑ j, √(E.lam j) • vecMulVec (E.vec j) (E.vec j)) * ∑ j, √(E.lam j) • vecMulVec (E.vec j) (E.vec j)) *ᵥ v = T *ᵥ v
  rw [← E.expand v]
  --> ⊢ … *ᵥ ∑ i, (E.vec i ⬝ᵥ v) • E.vec i = T *ᵥ ∑ i, (E.vec i ⬝ᵥ v) • E.vec i
  simp only [mulVec_sum, mulVec_smul, ← mulVec_mulVec, e, E.eig, smul_smul √_, Real.mul_self_sqrt (E.lam_nonneg h _)]

/-- Rayleigh. -/
theorem Eigen.form_le (E : Eigen T) {Λ : ℝ} (h : ∀ i, E.lam i ≤ Λ) (v : α → ℝ) : v ⬝ᵥ T *ᵥ v ≤ Λ * (v ⬝ᵥ v) := by
  rw [E.form, E.parseval v v, Finset.mul_sum]
  --> ⊢ ∑ i, E.lam i * (E.vec i ⬝ᵥ v * E.vec i ⬝ᵥ v) ≤ ∑ i, Λ * (E.vec i ⬝ᵥ v * E.vec i ⬝ᵥ v)
  exact Finset.sum_le_sum fun i _ => mul_le_mul_of_nonneg_right (h i) (mul_self_nonneg _)

/-- Temple: no eigenvalue lies strictly between `θ` and `Λ`. -/
theorem Eigen.temple (E : Eigen T) {θ Λ : ℝ} (h : ∀ i, 0 ≤ (E.lam i - θ) * (E.lam i - Λ)) (v : α → ℝ) :
    (θ + Λ) * (v ⬝ᵥ T *ᵥ v) ≤ v ⬝ᵥ T ^ 2 *ᵥ v + θ * Λ * (v ⬝ᵥ v) := by
  rw [E.form, E.form_pow, E.parseval v v, Finset.mul_sum, Finset.mul_sum, ← Finset.sum_add_distrib]
  --> ⊢ ∑ i, (θ + Λ) * (E.lam i * (E.vec i ⬝ᵥ v * E.vec i ⬝ᵥ v)) ≤ ∑ x, (E.lam x ^ 2 * (E.vec x ⬝ᵥ v * E.vec x ⬝ᵥ v) + θ * Λ * (E.vec x ⬝ᵥ v * E.vec x ⬝ᵥ v))
  exact Finset.sum_le_sum fun i _ => by linarith [mul_nonneg (h i) (mul_self_nonneg (E.vec i ⬝ᵥ v))]

end Eigen

/-! ### Power sums -/

/-- For `0 < a`, `f a` is the sum of the `a`-th powers of finitely many nonnegative numbers. -/
def IsPowerSum (f : ℕ → ℝ) : Prop :=
  ∃ (k : ℕ) (lam : Fin k → ℝ), (∀ i, 0 ≤ lam i) ∧ ∀ a, 0 < a → f a = ∑ i, lam i ^ a

variable {f g : ℕ → ℝ}

theorem IsPowerSum.of_sum (lam : ι → ℝ) (h0 : ∀ i, 0 ≤ lam i) (h : ∀ a, 0 < a → f a = ∑ i, lam i ^ a) : IsPowerSum f :=
  ⟨_, fun i => lam ((Fintype.equivFin ι).symm i), fun _ => h0 _, fun a ha =>
    (h a ha).trans ((Fintype.equivFin ι).symm.sum_comp _).symm⟩

theorem IsPowerSum.of_trace [DecidableEq α] {T : Matrix α α ℝ} (hT : T.PosSemidef) (h : ∀ a, 0 < a → f a = (T ^ a).trace) :
    IsPowerSum f := by
  obtain ⟨E⟩ := exists_eigen_of_psd hT
  --> E : Eigen T
  exact .of_sum E.lam (E.lam_nonneg hT) fun a ha => (h a ha).trans (E.trace_pow a)

theorem IsPowerSum.congr (hf : IsPowerSum f) (h : ∀ a, 0 < a → g a = f a) : IsPowerSum g := by
  obtain ⟨k, lam, h0, hf⟩ := hf
  --> k : ℕ;  lam : Fin k → ℝ;  h0 : ∀ (i : Fin k), 0 ≤ lam i;  hf : ∀ (a : ℕ), 0 < a → f a = ∑ i, lam i ^ a
  exact ⟨k, lam, h0, fun a ha => (h a ha).trans (hf a ha)⟩

theorem IsPowerSum.add (hf : IsPowerSum f) (hg : IsPowerSum g) : IsPowerSum fun a => f a + g a := by
  obtain ⟨k, lam, h0, hf⟩ := hf
  --> k : ℕ;  lam : Fin k → ℝ;  h0 : ∀ (i : Fin k), 0 ≤ lam i;  hf : ∀ (a : ℕ), 0 < a → f a = ∑ i, lam i ^ a
  obtain ⟨l, mu, h1, hg⟩ := hg
  --> l : ℕ;  mu : Fin l → ℝ;  h1 : ∀ (i : Fin l), 0 ≤ mu i;  hg : ∀ (a : ℕ), 0 < a → g a = ∑ i, mu i ^ a
  exact .of_sum (Sum.elim lam mu) (Sum.rec h0 h1) fun a ha => by simp [hf a ha, hg a ha]

theorem IsPowerSum.sum {F : γ → ℕ → ℝ} (S : Finset γ) (h : ∀ i, IsPowerSum (F i)) : IsPowerSum fun a => ∑ i ∈ S, F i a := by
  classical
  induction S using Finset.induction with
  --> ⊢ IsPowerSum fun a => ∑ i ∈ ∅, F i a
  | empty => exact ⟨0, 0, by simp⟩
  --> i : γ;  hi : i ∉ S;  ih : IsPowerSum fun a => ∑ i ∈ S, F i a
  --> ⊢ IsPowerSum fun a => ∑ i ∈ insert i S, F i a
  | insert i S hi ih => simpa only [Finset.sum_insert hi] using (h i).add ih

theorem IsPowerSum.nonneg (hf : IsPowerSum f) (ha : 0 < a) : 0 ≤ f a := by
  obtain ⟨k, lam, h0, hf⟩ := hf
  --> k : ℕ;  lam : Fin k → ℝ;  h0 : ∀ (i : Fin k), 0 ≤ lam i;  hf : ∀ (a : ℕ), 0 < a → f a = ∑ i, lam i ^ a
  exact hf a ha ▸ Finset.sum_nonneg fun i _ => pow_nonneg (h0 i) a

theorem pow_le_powerSum {lam : ι → ℝ} (h0 : ∀ i, 0 ≤ lam i) (i : ι) (a : ℕ) : lam i ^ a ≤ ∑ i, lam i ^ a :=
  Finset.single_le_sum (fun i _ => pow_nonneg (h0 i) a) (Finset.mem_univ i)

theorem powerSum_le {lam : ι → ℝ} {θ : ℝ} (h0 : ∀ i, 0 ≤ lam i) (h : ∀ i, lam i ≤ θ) (a d : ℕ) :
    ∑ i, lam i ^ (a + d) ≤ (∑ i, lam i ^ a) * θ ^ d := by
  simp only [Finset.sum_mul, pow_add]
  --> ⊢ ∑ x, lam x ^ a * lam x ^ d ≤ ∑ i, lam i ^ a * θ ^ d
  exact Finset.sum_le_sum fun i _ => mul_le_mul_of_nonneg_left (pow_le_pow_left₀ (h0 i) (h i) d) (pow_nonneg (h0 i) a)

theorem exists_base_pos {lam : ι → ℝ} (h : ∀ a, 0 < a → f a = ∑ i, lam i ^ a) (h1 : 0 < f 1) : ∃ i, 0 < lam i := by
  by_contra! hn
  --> hn : ∀ (i : ι), lam i ≤ 0  ⊢ False
  exact h1.not_ge (h 1 one_pos ▸ Finset.sum_nonpos fun i _ => by simpa using hn i)

theorem IsPowerSum.pos (hf : IsPowerSum f) (h1 : 0 < f 1) (ha : 0 < a) : 0 < f a := by
  obtain ⟨k, lam, h0, hf⟩ := hf
  --> k : ℕ;  lam : Fin k → ℝ;  h0 : ∀ (i : Fin k), 0 ≤ lam i;  hf : ∀ (a : ℕ), 0 < a → f a = ∑ i, lam i ^ a
  obtain ⟨i, hi⟩ := exists_base_pos hf h1
  --> i : Fin k;  hi : 0 < lam i
  exact hf a ha ▸ (pow_pos hi a).trans_le (pow_le_powerSum h0 i a)

/-- The `ℓᵃ` norm decreases with `a`. -/
theorem IsPowerSum.le_pow (hf : IsPowerSum f) {θ : ℝ} (hθ : 0 ≤ θ) (ha : 0 < a) (hab : a ≤ b) (h : f a ≤ θ ^ a) : f b ≤ θ ^ b := by
  obtain ⟨k, lam, h0, hf⟩ := hf
  --> k : ℕ;  lam : Fin k → ℝ;  h0 : ∀ (i : Fin k), 0 ≤ lam i;  hf : ∀ (a : ℕ), 0 < a → f a = ∑ i, lam i ^ a
  obtain ⟨d, rfl⟩ := Nat.exists_eq_add_of_le hab
  --> d : ℕ;  hab : a ≤ a + d  ⊢ f (a + d) ≤ θ ^ (a + d)
  rw [hf a ha] at h
  --> h : ∑ i, lam i ^ a ≤ θ ^ a
  rw [hf _ (ha.trans_le hab), pow_add]
  --> ⊢ ∑ i, lam i ^ (a + d) ≤ θ ^ a * θ ^ d
  exact (powerSum_le h0 (fun i => le_of_pow_le_pow_left₀ ha.ne' hθ ((pow_le_powerSum h0 i a).trans h)) a d).trans
    (mul_le_mul_of_nonneg_right h (pow_nonneg hθ d))

theorem IsPowerSum.le_exp (hf : IsPowerSum f) {p : ℝ} (ha : 0 < a) (hab : a ≤ b) (h : f a ≤ Real.exp (a * p)) :
    f b ≤ Real.exp (b * p) := by
  rw [Real.exp_nat_mul] at h ⊢
  --> h : f a ≤ Real.exp p ^ a  ⊢ f b ≤ Real.exp p ^ b
  exact hf.le_pow (Real.exp_pos p).le ha hab h

theorem IsPowerSum.log_div_le (hf : IsPowerSum f) (h1 : 0 < f 1) (ha : 0 < a) (hab : a ≤ b) :
    Real.log (f b) / b ≤ Real.log (f a) / a := by
  rw [div_le_iff₀' (Nat.cast_pos.2 (ha.trans_le hab)), Real.log_le_iff_le_exp (hf.pos h1 (ha.trans_le hab))]
  --> ⊢ f b ≤ Real.exp (↑b * (Real.log (f a) / ↑a))
  refine hf.le_exp ha hab ?_
  --> ⊢ f a ≤ Real.exp (↑a * (Real.log (f a) / ↑a))
  rw [mul_div_cancel₀ _ (Nat.cast_pos.2 ha).ne', Real.exp_log (hf.pos h1 ha)]

/-- For a power sum, the logarithm of its largest base. -/
def rate (f : ℕ → ℝ) : ℝ := limUnder atTop fun a : ℕ => Real.log (f a) / a

theorem tendsto_log_powerSum (lam : ι → ℝ) (h0 : ∀ i, 0 ≤ lam i) (h : ∀ a, 0 < a → f a = ∑ i, lam i ^ a) (i₀ : ι)
    (hpos : 0 < lam i₀) (hmax : ∀ i, lam i ≤ lam i₀) : Tendsto (fun a : ℕ => Real.log (f a) / a) atTop (𝓝 (Real.log (lam i₀))) := by
  have := (tendsto_const_div_atTop_nhds_zero_nat (Real.log (∑ i, lam i ^ 0))).add_const (Real.log (lam i₀))
  --> this : Tendsto (fun x => Real.log (∑ i, lam i ^ 0) / ↑x + Real.log (lam i₀)) atTop (𝓝 (0 + Real.log (lam i₀)))
  rw [zero_add] at this
  --> this : Tendsto (fun x => Real.log (∑ i, lam i ^ 0) / ↑x + Real.log (lam i₀)) atTop (𝓝 (Real.log (lam i₀)))
  have hp a := (pow_pos hpos a).trans_le (pow_le_powerSum h0 i₀ a)
  --> hp : ∀ (a : ℕ), 0 < ∑ i, lam i ^ a
  refine tendsto_of_tendsto_of_tendsto_of_le_of_le' tendsto_const_nhds this ?_ ?_ <;>
    filter_upwards [eventually_gt_atTop 0] with a ha <;> have ha' : (0 : ℝ) < a := Nat.cast_pos.2 ha
  --> a : ℕ;  ha : 0 < a;  ha' : 0 < ↑a  ⊢ Real.log (lam i₀) ≤ Real.log (f a) / ↑a
  · rw [le_div_iff₀' ha', ← Real.log_pow, h a ha]
    --> ⊢ Real.log (lam i₀ ^ a) ≤ Real.log (∑ i, lam i ^ a)
    exact Real.log_le_log (pow_pos hpos a) (pow_le_powerSum h0 i₀ a)
  --> a : ℕ;  ha : 0 < a;  ha' : 0 < ↑a
  --> ⊢ Real.log (f a) / ↑a ≤ Real.log (∑ i, lam i ^ 0) / ↑a + Real.log (lam i₀)
  · rw [div_le_iff₀' ha', mul_add, mul_div_cancel₀ _ ha'.ne', ← Real.log_pow, h a ha, ← Real.log_mul (hp 0).ne' (pow_pos hpos a).ne']
    --> ⊢ Real.log (∑ i, lam i ^ a) ≤ Real.log ((∑ i, lam i ^ 0) * lam i₀ ^ a)
    exact Real.log_le_log (hp a) (by simpa only [zero_add] using powerSum_le h0 hmax 0 a)

/-- The largest base is `exp (rate f)`. -/
theorem exists_top (lam : ι → ℝ) (h0 : ∀ i, 0 ≤ lam i) (h : ∀ a, 0 < a → f a = ∑ i, lam i ^ a) (h1 : 0 < f 1) :
    ∃ i₀, lam i₀ = Real.exp (rate f) ∧ ∀ i, lam i ≤ lam i₀ := by
  obtain ⟨i, hi⟩ := exists_base_pos h h1
  --> i : ι;  hi : 0 < lam i
  have : Nonempty ι := ⟨i⟩
  obtain ⟨i₀, hmax⟩ := Finite.exists_max lam
  --> i₀ : ι;  hmax : ∀ (x : ι), lam x ≤ lam i₀
  have hpos := hi.trans_le (hmax i)
  --> hpos : 0 < lam i₀
  exact ⟨i₀, by rw [rate, (tendsto_log_powerSum lam h0 h i₀ hpos hmax).limUnder_eq, Real.exp_log hpos], hmax⟩

theorem IsPowerSum.tendsto (hf : IsPowerSum f) (h1 : 0 < f 1) : Tendsto (fun a : ℕ => Real.log (f a) / a) atTop (𝓝 (rate f)) := by
  obtain ⟨k, lam, h0, hf⟩ := hf
  --> k : ℕ;  lam : Fin k → ℝ;  h0 : ∀ (i : Fin k), 0 ≤ lam i;  hf : ∀ (a : ℕ), 0 < a → f a = ∑ i, lam i ^ a
  obtain ⟨i₀, he, hmax⟩ := exists_top lam h0 hf h1
  --> i₀ : Fin k;  he : lam i₀ = Real.exp (rate f);  hmax : ∀ (i : Fin k), lam i ≤ lam i₀
  simpa only [he, Real.log_exp] using tendsto_log_powerSum lam h0 hf i₀ (he ▸ Real.exp_pos _) hmax

/-- The weight of the excited states, `∑ i ≠ i₀, (lam i / lam i₀) ^ a`. -/
def excess (f : ℕ → ℝ) (a : ℕ) : ℝ := f a / Real.exp (a * rate f) - 1

theorem IsPowerSum.excess (hf : IsPowerSum f) (h1 : 0 < f 1) : IsPowerSum (excess f) := by
  obtain ⟨k, lam, h0, hf⟩ := hf
  --> k : ℕ;  lam : Fin k → ℝ;  h0 : ∀ (i : Fin k), 0 ≤ lam i;  hf : ∀ (a : ℕ), 0 < a → f a = ∑ i, lam i ^ a
  obtain ⟨i₀, he, hmax⟩ := exists_top lam h0 hf h1
  --> i₀ : Fin k;  he : lam i₀ = Real.exp (rate f);  hmax : ∀ (i : Fin k), lam i ≤ lam i₀
  refine .of_sum (fun i : {i // i ≠ i₀} => lam i / lam i₀) (fun i => div_nonneg (h0 _) (h0 _)) fun a ha => ?_
  --> a : ℕ;  ha : 0 < a  ⊢ BC.excess f a = ∑ i, (lam ↑i / lam i₀) ^ a
  rw [BC.excess, Real.exp_nat_mul, ← he, hf a ha, Finset.sum_div, Fintype.sum_eq_add_sum_subtype_ne _ i₀,
    div_self (pow_ne_zero _ (he ▸ Real.exp_ne_zero _)), add_sub_cancel_left]
  --> ⊢ ∑ i, lam ↑i ^ a / lam i₀ ^ a = ∑ i, (lam ↑i / lam i₀) ^ a
  simp only [div_pow]

theorem IsPowerSum.exp_rate_le (hf : IsPowerSum f) (h1 : 0 < f 1) (ha : 0 < a) : Real.exp (a * rate f) ≤ f a :=
  (one_le_div (Real.exp_pos _)).1 (sub_nonneg.1 ((hf.excess h1).nonneg ha))

theorem RP.isPowerSum (h : RP w B) : IsPowerSum (Z1 w B) := by
  classical
  exact .of_trace (transfer_psd w h.psd) fun a ha => Z1_eq_trace (fun s => (h.w_pos s).le) B ha

theorem RP.isPowerSum_left (h : RP w B) (b : ℕ) : IsPowerSum fun a => Z2 w B a b := (h.ring b).isPowerSum

theorem RP.isPowerSum_right (h : RP w B) (a : ℕ) : IsPowerSum fun b => Z2 w B a b :=
  (h.isPowerSum_left a).congr fun b _ => Z2_comm w B a b

/-- The free energy per site decreases with the size of the torus. -/
theorem RP.Z2_le_exp (h : RP w B) {p : ℝ} (ha : 0 < a) (hb : 0 < b) (haa : a ≤ a') (hbb : b ≤ b')
    (hZ : Z2 w B a b ≤ Real.exp (a * b * p)) : Z2 w B a' b' ≤ Real.exp (a' * b' * p) := by
  rw [mul_assoc] at hZ ⊢
  --> hZ : Z2 w B a b ≤ Real.exp (↑a * (↑b * p))  ⊢ Z2 w B a' b' ≤ Real.exp (↑a' * (↑b' * p))
  refine (h.isPowerSum_left b').le_exp ha haa ?_
  --> ⊢ Z2 w B a b' ≤ Real.exp (↑a * (↑b' * p))
  rw [mul_left_comm] at hZ ⊢
  --> hZ : Z2 w B a b ≤ Real.exp (↑b * (↑a * p))  ⊢ Z2 w B a b' ≤ Real.exp (↑b' * (↑a * p))
  exact (h.isPowerSum_right a).le_exp hb hbb hZ

theorem Z3_isPowerSum (b c : ℕ) : IsPowerSum fun a => Z3 a b c := (rp0.layer b c).isPowerSum

theorem Z3_le_exp {c' : ℕ} {p : ℝ} (ha : 0 < a) (hb : 0 < b) (hc : 0 < c) (haa : a ≤ a') (hbb : b ≤ b') (hcc : c ≤ c')
    (hZ : Z3 a b c ≤ Real.exp (a * b * c * p)) : Z3 a' b' c' ≤ Real.exp (a' * b' * c' * p) := by
  rw [mul_assoc]
  --> ⊢ Z3 a' b' c' ≤ Real.exp (↑a' * ↑b' * (↑c' * p))
  refine (rp0.ring c').Z2_le_exp ha hb haa hbb (?_ : Z3 a b c' ≤ _)
  --> ⊢ Z3 a b c' ≤ Real.exp (↑a * ↑b * (↑c' * p))
  rw [mul_assoc] at hZ
  --> hZ : Z3 a b c ≤ Real.exp (↑a * ↑b * (↑c * p))
  rw [Z3_comm23, Z3_comm12, mul_left_comm] at hZ ⊢
  --> hZ : Z3 c a b ≤ Real.exp (↑c * (↑a * ↑b * p))  ⊢ Z3 c' a b ≤ Real.exp (↑c' * (↑a * ↑b * p))
  exact (Z3_isPowerSum a b).le_exp hc hcc hZ

end Finite

end

end BC
end

section -- BC.Value.Iface
/-! The interface between parts A and B: two scalar inequalities at each scale. -/

namespace BC.Value

/-- The trace of `T3 b c ^ a` on the flip-even (`ε = 1`) or flip-odd (`ε = -1`) vectors. -/
noncomputable def Zsec (ε : ℝ) (a b c : ℕ) : ℝ :=
  ((T3 b c ^ a).trace + ε * ∑ σ, (T3 b c ^ a) σ (layerFlip σ)) / 2

/-- At scale `n`, each sector is dominated by one state, of free energy `P` per site. -/
def Pure (P : ℝ) (n : ℕ) (u τ : ℝ) : Prop :=
  ∀ b c : ℕ, (b = n ∨ b = 2 * n) → (c = n ∨ c = 2 * n) →
    Zsec 1 n b c ≤ (1 + b * c / n ^ 2 * u) * Real.exp (n * b * c * P) ∧
    (1 - b * c / n ^ 2 * τ) * Real.exp (2 * n * b * c * P) ≤ Zsec (-1) (2 * n) b c

/-- What part B delivers to part A. -/
def Ladder (L : ℕ) (u τ pUp : ℝ) : Prop :=
  ∃ P ≤ pUp, ∀ k : ℕ, Pure P (2 ^ k * L) (u / 32 ^ k) (τ / 32 ^ k)

end BC.Value
end

section -- BC.Value.Nuclear
/-! A positive matrix with two nearly equal traces is close to a rank-one projection in the trace norm. -/

namespace BC.Value

open Matrix

variable {α : Type*} [Fintype α] {A B X T Q : Matrix α α ℝ} {c c' η η' δ τ Λ : ℝ} {o u v : α → ℝ} {n : ℕ}

def Op (X : Matrix α α ℝ) (c : ℝ) : Prop := ∀ v, |v ⬝ᵥ X *ᵥ v| ≤ c * (v ⬝ᵥ v)

/-- The trace norm is at most `η`. -/
def Nuc (A : Matrix α α ℝ) (η : ℝ) : Prop := ∀ X c, 0 ≤ c → Op X c → |(A * X).trace| ≤ η * c

theorem dot_nonneg (v : α → ℝ) : 0 ≤ v ⬝ᵥ v := Finset.sum_nonneg fun _ _ => mul_self_nonneg _

theorem trace_outer_mul (v : α → ℝ) (X : Matrix α α ℝ) : (vecMulVec v v * X).trace = v ⬝ᵥ X *ᵥ v := by
  rw [trace_mul_comm, mul_vecMulVec, trace_vecMulVec, dotProduct_comm]

theorem form_outer (u v : α → ℝ) : u ⬝ᵥ vecMulVec v v *ᵥ u = (u ⬝ᵥ v) ^ 2 := by
  simp [vecMulVec_mulVec, sq, dotProduct_comm v u]

theorem Nuc.op (h : Nuc A η) : Op A η := fun v => by
  --> ⊢ |v ⬝ᵥ A *ᵥ v| ≤ η * v ⬝ᵥ v
  rw [← trace_outer_mul, trace_mul_comm]
  --> ⊢ |(A * vecMulVec v v).trace| ≤ η * v ⬝ᵥ v
  refine h _ _ (dot_nonneg v) fun u => ?_
  --> u : α → ℝ  ⊢ |u ⬝ᵥ vecMulVec v v *ᵥ u| ≤ v ⬝ᵥ v * u ⬝ᵥ u
  rw [form_outer, abs_sq, mul_comm]
  --> ⊢ (u ⬝ᵥ v) ^ 2 ≤ u ⬝ᵥ u * v ⬝ᵥ v
  simpa only [dotProduct, sq] using Finset.sum_mul_sq_le_sq_mul_sq Finset.univ u v

theorem Nuc.add (h : Nuc A η) (h' : Nuc B η) (e : X = A + B) : Nuc X (2 * η) := fun Y c hc hY => by
  --> ⊢ |(X * Y).trace| ≤ 2 * η * c
  rw [e, add_mul, trace_add]
  --> ⊢ |(A * Y).trace + (B * Y).trace| ≤ 2 * η * c
  linarith [abs_add_le (A * Y).trace (B * Y).trace, h Y c hc hY, h' Y c hc hY]

theorem Op.add (h : Op B c) (h' : Op (A - B) η) : Op A (c + η) := fun v => by
  --> ⊢ |v ⬝ᵥ A *ᵥ v| ≤ (c + η) * v ⬝ᵥ v
  have := h' v
  --> this : |v ⬝ᵥ (A - B) *ᵥ v| ≤ η * v ⬝ᵥ v
  rw [sub_mulVec, dotProduct_sub] at this
  --> this : |v ⬝ᵥ A *ᵥ v - v ⬝ᵥ B *ᵥ v| ≤ η * v ⬝ᵥ v
  linarith [h v, abs_sub_abs_le_abs_sub (v ⬝ᵥ A *ᵥ v) (v ⬝ᵥ B *ᵥ v)]

theorem Op.sub_comm (h : Op (A - B) η) : Op (B - A) η := fun v => by
  --> ⊢ |v ⬝ᵥ (B - A) *ᵥ v| ≤ η * v ⬝ᵥ v
  simpa only [sub_mulVec, dotProduct_sub, abs_sub_comm] using h v

theorem Op.mono (h : Op A c) (hc : c ≤ c') : Op A c' := fun v => (h v).trans (mul_le_mul_of_nonneg_right hc (dot_nonneg v))

theorem op_outer (hu : u ⬝ᵥ u = 1) (hv : v ⬝ᵥ v = 1) (huv : u ⬝ᵥ v = 0) : Op (vecMulVec u u + vecMulVec v v) 1 := fun w => by
  --> ⊢ |w ⬝ᵥ (vecMulVec u u + vecMulVec v v) *ᵥ w| ≤ 1 * w ⬝ᵥ w
  rw [add_mulVec, dotProduct_add, form_outer, form_outer, abs_of_nonneg (by positivity)]
  --> ⊢ (w ⬝ᵥ u) ^ 2 + (w ⬝ᵥ v) ^ 2 ≤ 1 * w ⬝ᵥ w
  have := dot_nonneg (w - (w ⬝ᵥ u) • u - (w ⬝ᵥ v) • v)
  --> this : 0 ≤ (w - (w ⬝ᵥ u) • u - (w ⬝ᵥ v) • v) ⬝ᵥ (w - (w ⬝ᵥ u) • u - (w ⬝ᵥ v) • v)
  simp only [sub_dotProduct, dotProduct_sub, smul_dotProduct, dotProduct_smul, smul_eq_mul, hu, hv, huv,
    dotProduct_comm v u, dotProduct_comm u w, dotProduct_comm v w] at this
  --> this : 0 ≤ w ⬝ᵥ w - w ⬝ᵥ u * w ⬝ᵥ u - w ⬝ᵥ v * w ⬝ᵥ v - w ⬝ᵥ u * (w ⬝ᵥ u - w ⬝ᵥ u * 1 - w ⬝ᵥ v * 0) - w ⬝ᵥ v * (w ⬝ᵥ v - w ⬝ᵥ u * 0 - w ⬝ᵥ v * 1)
  linarith

theorem top_close {a R q : ℝ} (ha : 0 ≤ a) (hR : 0 ≤ R) (q1 : q ≤ a * R) (q2 : q ≤ R ^ 2) (h1 : a + R ≤ 1 + δ)
    (h2 : 1 - τ ≤ a ^ 2 + q) (hδ : 0 ≤ δ) (hτ : 0 ≤ τ) (hη : 1.01 * (δ + τ) ≤ η) (small : η ≤ 0.001) :
    |a - 1| + R ≤ η ∧ |a - a ^ 2| + R ≤ η ∧ R ≤ η * a := by
  have d1 : |a - 1| ≤ δ + τ := by
    rcases le_total a 1 with h | h
    --> h : a ≤ 1
    · exact abs_le.2 ⟨by linarith [mul_le_mul_of_nonneg_left h1 ha, mul_le_mul_of_nonneg_left h hδ], by linarith⟩
    --> h : 1 ≤ a
    · exact abs_le.2 ⟨by linarith, by linarith⟩
  obtain ⟨d2, d3⟩ := abs_le.1 d1
  --> d2 : -(δ + τ) ≤ a - 1;  d3 : a - 1 ≤ δ + τ
  have s1 := mul_le_mul d1 (show |a - 1| ≤ 0.001 by linarith) (abs_nonneg _) (by linarith)
  --> s1 : |a - 1| * |a - 1| ≤ (δ + τ) * 1e-3
  have s2 := mul_le_mul (show R ≤ 2 * (δ + τ) by linarith) (show R ≤ 0.002 by linarith) hR (by linarith)
  --> s2 : R * R ≤ 2 * (δ + τ) * 2e-3
  rw [abs_mul_abs_self] at s1
  --> s1 : (a - 1) * (a - 1) ≤ (δ + τ) * 1e-3
  refine ⟨?_, ?_, ?_⟩
  --> ⊢ |a - 1| + R ≤ η
  · rcases abs_choice (a - 1) with h | h <;> linarith
  --> ⊢ |a - a ^ 2| + R ≤ η
  · rcases abs_choice (a - a ^ 2) with h | h <;> linarith
  --> ⊢ R ≤ η * a
  · linarith [mul_le_mul_of_nonneg_left (show 0.999 ≤ a by linarith) (show 0 ≤ η by linarith)]

variable [DecidableEq α]

theorem form_diagonal (o u v : α → ℝ) : u ⬝ᵥ diagonal o *ᵥ v = ∑ s, u s * o s * v s := by
  simp only [dotProduct, mulVec_diagonal, mul_assoc]

theorem op_diagonal (ho : ∀ s, |o s| ≤ 1) : Op (diagonal o) 1 := fun v => by
  --> ⊢ |v ⬝ᵥ diagonal o *ᵥ v| ≤ 1 * v ⬝ᵥ v
  rw [form_diagonal, one_mul]
  --> ⊢ |∑ s, v s * o s * v s| ≤ v ⬝ᵥ v
  refine (Finset.abs_sum_le_sum_abs _ _).trans (Finset.sum_le_sum fun s _ => ?_)
  --> s : α;  x✝ : s ∈ Finset.univ  ⊢ |v s * o s * v s| ≤ v s * v s
  rw [mul_right_comm, abs_mul, abs_mul_self]
  --> ⊢ v s * v s * |o s| ≤ v s * v s
  exact mul_le_of_le_one_right (mul_self_nonneg _) (ho s)

theorem form_conj (o v : α → ℝ) (X : Matrix α α ℝ) : v ⬝ᵥ (diagonal o * X * diagonal o) *ᵥ v = (v * o) ⬝ᵥ X *ᵥ (v * o) := by
  rw [← mulVec_mulVec, ← mulVec_mulVec, form_diagonal, show diagonal o *ᵥ v = v * o by ext; /-> x✝ : α  ⊢ (diagonal o *ᵥ v) x✝ = (v * o) x✝ -/ simp [mulVec_diagonal, mul_comm]]
  --> ⊢ ∑ s, v s * o s * (X *ᵥ (v * o)) s = (v * o) ⬝ᵥ X *ᵥ (v * o)
  rfl

theorem Op.conj (h : Op X c) (hc : 0 ≤ c) (ho : ∀ s, |o s| ≤ 1) : Op (diagonal o * X * diagonal o) c := fun v => by
  --> ⊢ |v ⬝ᵥ (diagonal o * X * diagonal o) *ᵥ v| ≤ c * v ⬝ᵥ v
  rw [form_conj]
  --> ⊢ |(v * o) ⬝ᵥ X *ᵥ (v * o)| ≤ c * v ⬝ᵥ v
  refine (h _).trans (mul_le_mul_of_nonneg_left (Finset.sum_le_sum fun s _ => ?_) hc)
  --> s : α;  x✝ : s ∈ Finset.univ  ⊢ (v * o) s * (v * o) s ≤ v s * v s
  rw [Pi.mul_apply, mul_mul_mul_comm]
  --> ⊢ v s * v s * (o s * o s) ≤ v s * v s
  exact mul_le_of_le_one_right (mul_self_nonneg _) (abs_le_one_iff_mul_self_le_one.1 (ho s))

def twoPoint (o : α → ℝ) (A : Matrix α α ℝ) : ℝ := (A * (diagonal o * A * diagonal o)).trace

theorem Nuc.twoPoint (h : Nuc (A - B) η) (hA : Op A c) (hB : Op B c) (hc : 0 ≤ c) (ho : ∀ s, |o s| ≤ 1) :
    |twoPoint o A - twoPoint o B| ≤ η * c + η * c := by
  refine le_trans (le_of_eq ?_) ((abs_add_le _ _).trans (add_le_add (h _ c hc (hA.conj hc ho)) (h _ c hc (hB.conj hc ho))))
  --> ⊢ … = |((A - B) * (diagonal o * A * diagonal o)).trace + ((A - B) * (diagonal o * B * diagonal o)).trace|
  have := trace_mul_comm (A * diagonal o) (B * diagonal o)
  --> this : (A * diagonal o * (B * diagonal o)).trace = (B * diagonal o * (A * diagonal o)).trace
  simp only [mul_assoc] at this
  --> this : (A * (diagonal o * (B * diagonal o))).trace = (B * (diagonal o * (A * diagonal o))).trace
  simp only [Value.twoPoint, sub_mul, trace_sub, mul_assoc, this, sub_add_sub_cancel]

theorem twoPoint_outer (o u v : α → ℝ) : twoPoint o (vecMulVec u u + vecMulVec v v) =
    (∑ s, u s * o s * u s) ^ 2 + (∑ s, v s * o s * v s) ^ 2 + 2 * (∑ s, u s * o s * v s) ^ 2 := by
  rw [twoPoint, add_mul, trace_add]
  --> ⊢ (vecMulVec u u * (diagonal o * (vecMulVec u u + vecMulVec v v) * diagonal o)).trace + (vecMulVec v v * (diagonal o * (vecMulVec u u + vecMulVec v v) * diagonal o)).trace = …
  simp only [trace_outer_mul, form_conj, add_mulVec, dotProduct_add, form_outer]
  --> ⊢ ((u * o) ⬝ᵥ u) ^ 2 + ((u * o) ⬝ᵥ v) ^ 2 + (((v * o) ⬝ᵥ u) ^ 2 + ((v * o) ⬝ᵥ v) ^ 2) = …
  simp only [dotProduct, Pi.mul_apply, show ∀ s, v s * o s * u s = u s * o s * v s from fun _ => by ring]
  --> ⊢ (∑ x, u x * o x * u x) ^ 2 + (∑ x, u x * o x * v x) ^ 2 + ((∑ x, u x * o x * v x) ^ 2 + (∑ x, v x * o x * v x) ^ 2) = (∑ x, u x * o x * u x) ^ 2 + (∑ x, v x * o x * v x) ^ 2 + 2 * (∑ x, u x * o x * v x) ^ 2
  ring

omit [DecidableEq α] in
theorem nuc_of_sum (V : α → α → ℝ) (hV : ∀ i, V i ⬝ᵥ V i = 1) (d : α → ℝ) (hd : ∑ i, |d i| ≤ η)
    (h : ∀ X, (A * X).trace = ∑ i, d i * (V i ⬝ᵥ X *ᵥ V i)) : Nuc A η := fun X c hc hX => by
  --> ⊢ |(A * X).trace| ≤ η * c
  refine le_trans ?_ (mul_le_mul_of_nonneg_right hd hc)
  --> ⊢ |(A * X).trace| ≤ (∑ i, |d i|) * c
  rw [h, Finset.sum_mul]
  --> ⊢ |∑ i, d i * V i ⬝ᵥ X *ᵥ V i| ≤ ∑ i, |d i| * c
  refine (Finset.abs_sum_le_sum_abs _ _).trans (Finset.sum_le_sum fun i _ => ?_)
  --> i : α;  x✝ : i ∈ Finset.univ  ⊢ |d i * V i ⬝ᵥ X *ᵥ V i| ≤ |d i| * c
  rw [abs_mul]
  --> ⊢ |d i| * |V i ⬝ᵥ X *ᵥ V i| ≤ |d i| * c
  exact mul_le_mul_of_nonneg_left (by simpa [hV] using hX (V i)) (abs_nonneg _)

theorem one_state (hT : T.PosSemidef) (hn : n ≠ 0) (h1 : (T ^ n).trace ≤ 1 + δ) (h2 : 1 - τ ≤ (T ^ (2 * n)).trace)
    (hδ : 0 ≤ δ) (hτ : 0 ≤ τ) (hη : 1.01 * (δ + τ) ≤ η) (small : η ≤ 0.001) :
    ∃ (Λ : ℝ) (Ω : α → ℝ), 0 ≤ Λ ∧ |Λ ^ n - 1| ≤ η ∧ T *ᵥ Ω = Λ • Ω ∧ Ω ⬝ᵥ Ω = 1 ∧ Nuc (T ^ n - vecMulVec Ω Ω) η ∧
      Nuc (T ^ n - T ^ (2 * n)) η ∧ ∀ θ, 0 ≤ θ → η ≤ θ ^ n → ∀ v, v ⬝ᵥ Ω = 0 → v ⬝ᵥ T *ᵥ v ≤ θ * Λ * (v ⬝ᵥ v) := by
  obtain ⟨E⟩ := exists_eigen_of_psd hT
  --> E : Eigen T
  have l0 := E.lam_nonneg hT
  --> l0 : ∀ (i : α), 0 ≤ E.lam i
  have a0 (i) : 0 ≤ E.lam i ^ n := pow_nonneg (l0 i) n
  have unit (i) : E.vec i ⬝ᵥ E.vec i = 1 := by simp [E.orth]
  rw [E.trace_pow] at h1 h2
  --> h2 : 1 - τ ≤ ∑ i, E.lam i ^ (2 * n);  h1 : ∑ i, E.lam i ^ n ≤ 1 + δ
  simp only [pow_mul'] at h2
  --> h2 : 1 - τ ≤ ∑ x, (E.lam x ^ n) ^ 2
  obtain ⟨j, -, hj⟩ := Finset.exists_max_image Finset.univ (fun i => E.lam i ^ n)
    (Finset.nonempty_of_sum_ne_zero (lt_of_lt_of_le (by linarith) h2).ne')
  --> j : α;  hj : ∀ x' ∈ Finset.univ, E.lam x' ^ n ≤ E.lam j ^ n
  rw [Fintype.sum_eq_add_sum_compl j] at h1 h2
  --> h2 : 1 - τ ≤ (E.lam j ^ n) ^ 2 + ∑ i ∈ {j}ᶜ, (E.lam i ^ n) ^ 2
  --> h1 : E.lam j ^ n + ∑ i ∈ {j}ᶜ, E.lam i ^ n ≤ 1 + δ
  have R0 : 0 ≤ ∑ i ∈ {j}ᶜ, E.lam i ^ n := Finset.sum_nonneg fun i _ => a0 i
  have R1 {i} (hi : i ∈ ({j}ᶜ : Finset α)) := Finset.single_le_sum (fun i _ => a0 i) hi
  --> R1 : ∀ {i : α}, i ∈ {j}ᶜ → E.lam i ^ n ≤ ∑ x ∈ {j}ᶜ, E.lam x ^ n
  obtain ⟨c1, c2, c3⟩ := top_close (a0 j) R0
    (by rw [Finset.mul_sum]; /-> ⊢ ∑ i ∈ {j}ᶜ, (E.lam i ^ n) ^ 2 ≤ ∑ i ∈ {j}ᶜ, E.lam j ^ n * E.lam i ^ n -/ exact Finset.sum_le_sum fun i _ => sq (E.lam i ^ n) ▸ mul_le_mul_of_nonneg_right (hj i (by simp)) (a0 i))
    (Finset.sum_sq_le_sq_sum_of_nonneg fun i _ => a0 i) h1 h2 hδ hτ hη small
  --> c1 : |E.lam j ^ n - 1| + ∑ i ∈ {j}ᶜ, E.lam i ^ n ≤ η
  --> c2 : |E.lam j ^ n - (E.lam j ^ n) ^ 2| + ∑ i ∈ {j}ᶜ, E.lam i ^ n ≤ η
  --> c3 : ∑ i ∈ {j}ᶜ, E.lam i ^ n ≤ η * E.lam j ^ n
  refine ⟨E.lam j, E.vec j, l0 j, by linarith, E.eig j, unit j, ?_, ?_, fun θ hθ hθn v hv => ?_⟩
  --> ⊢ Nuc (T ^ n - vecMulVec (E.vec j) (E.vec j)) η
  · refine nuc_of_sum E.vec unit (fun i => E.lam i ^ n - if i = j then 1 else 0) (le_trans ?_ c1) fun X => ?_
    --> ⊢ ∑ i, |E.lam i ^ n - if i = j then 1 else 0| ≤ |E.lam j ^ n - 1| + ∑ i ∈ {j}ᶜ, E.lam i ^ n
    · rw [Fintype.sum_eq_add_sum_compl j, if_pos rfl]
      --> ⊢ |E.lam j ^ n - 1| + ∑ i ∈ {j}ᶜ, … ≤ …
      refine add_le_add le_rfl (Finset.sum_le_sum fun i hi => ?_)
      --> i : α;  hi : i ∈ {j}ᶜ  ⊢ |E.lam i ^ n - if i = j then 1 else 0| ≤ E.lam i ^ n
      rw [if_neg (by simpa using hi), sub_zero, abs_of_nonneg (a0 i)]
    --> X : Matrix α α ℝ
    --> ⊢ (… * X).trace = ∑ i, (E.lam i ^ n - if i = j then 1 else 0) * E.vec i ⬝ᵥ X *ᵥ E.vec i
    · simp [sub_mul, E.trace_pow_mul, trace_outer_mul]
  --> ⊢ Nuc (T ^ n - T ^ (2 * n)) η
  · refine nuc_of_sum E.vec unit (fun i => E.lam i ^ n - E.lam i ^ (2 * n)) (le_trans ?_ c2) fun X => ?_
    --> ⊢ ∑ i, |E.lam i ^ n - E.lam i ^ (2 * n)| ≤ |E.lam j ^ n - (E.lam j ^ n) ^ 2| + ∑ i ∈ {j}ᶜ, E.lam i ^ n
    · rw [Fintype.sum_eq_add_sum_compl j, pow_mul']
      --> ⊢ |E.lam j ^ n - (E.lam j ^ n) ^ 2| + ∑ i ∈ {j}ᶜ, |E.lam i ^ n - E.lam i ^ (2 * n)| ≤ …
      refine add_le_add le_rfl (Finset.sum_le_sum fun i hi => ?_)
      --> i : α;  hi : i ∈ {j}ᶜ  ⊢ |E.lam i ^ n - E.lam i ^ (2 * n)| ≤ E.lam i ^ n
      rw [pow_mul', abs_of_nonneg (sub_nonneg.2 (pow_le_of_le_one (a0 i) (by linarith [R1 hi, abs_nonneg (E.lam j ^ n - 1)]) two_ne_zero))]
      --> ⊢ E.lam i ^ n - (E.lam i ^ n) ^ 2 ≤ E.lam i ^ n
      exact sub_le_self _ (sq_nonneg _)
    --> X : Matrix α α ℝ
    --> ⊢ ((T ^ n - T ^ (2 * n)) * X).trace = ∑ i, (E.lam i ^ n - E.lam i ^ (2 * n)) * E.vec i ⬝ᵥ X *ᵥ E.vec i
    · simp [sub_mul, E.trace_pow_mul]
  --> θ : ℝ;  hθ : 0 ≤ θ;  hθn : η ≤ θ ^ n;  v : α → ℝ;  hv : v ⬝ᵥ E.vec j = 0
  --> ⊢ v ⬝ᵥ T *ᵥ v ≤ θ * E.lam j * v ⬝ᵥ v
  · rw [E.parseval, E.parseval v v, Finset.mul_sum]
    --> ⊢ ∑ i, E.vec i ⬝ᵥ v * E.vec i ⬝ᵥ T *ᵥ v ≤ ∑ i, θ * E.lam j * (E.vec i ⬝ᵥ v * E.vec i ⬝ᵥ v)
    refine Finset.sum_le_sum fun i _ => ?_
    --> i : α;  x✝ : i ∈ Finset.univ
    --> ⊢ E.vec i ⬝ᵥ v * E.vec i ⬝ᵥ T *ᵥ v ≤ θ * E.lam j * (E.vec i ⬝ᵥ v * E.vec i ⬝ᵥ v)
    by_cases hi : i = j
    --> hi : i = j
    · simp [hi, dotProduct_comm _ v, hv]
    --> hi : ¬i = j
    rw [E.coeff, mul_left_comm]
    --> ⊢ E.lam i * (E.vec i ⬝ᵥ v * E.vec i ⬝ᵥ v) ≤ θ * E.lam j * (E.vec i ⬝ᵥ v * E.vec i ⬝ᵥ v)
    refine mul_le_mul_of_nonneg_right (le_of_pow_le_pow_left₀ hn (mul_nonneg hθ (l0 j)) ?_) (mul_self_nonneg _)
    --> ⊢ E.lam i ^ n ≤ (θ * E.lam j) ^ n
    rw [mul_pow]
    --> ⊢ E.lam i ^ n ≤ θ ^ n * E.lam j ^ n
    exact (R1 (by simpa using hi)).trans (c3.trans (mul_le_mul_of_nonneg_right hθn (a0 j)))

/-- The leading eigenvector of `T` in the range of the projection `Q`. -/
structure Sector (T Q : Matrix α α ℝ) (n : ℕ) (η Λ : ℝ) (Ω : α → ℝ) : Prop where
  pos : 0 < Λ
  near : |Λ ^ n - 1| ≤ η
  eig : T *ᵥ Ω = Λ • Ω
  mem : Q *ᵥ Ω = Ω
  unit : Ω ⬝ᵥ Ω = 1
  nuc₁ : Nuc (T ^ n * Q - vecMulVec Ω Ω) η
  nuc₂ : Nuc (T ^ n * Q - T ^ (2 * n) * Q) η
  rest : ∀ θ, 0 ≤ θ → η ≤ θ ^ n → ∀ v, v ⬝ᵥ Ω = 0 → v ⬝ᵥ T *ᵥ Q *ᵥ v ≤ θ * Λ * (v ⬝ᵥ Q *ᵥ v)

theorem exists_sector (hT : T.PosSemidef) (hQ : Q * Q = Q) (hQt : Qᵀ = Q) (hc : Commute T Q) (hn : n ≠ 0)
    (h1 : (T ^ n * Q).trace ≤ 1 + δ) (h2 : 1 - τ ≤ (T ^ (2 * n) * Q).trace)
    (hδ : 0 ≤ δ) (hτ : 0 ≤ τ) (hη : 1.01 * (δ + τ) ≤ η) (small : η ≤ 0.001) : ∃ Λ Ω, Sector T Q n η Λ Ω := by
  have hp {k : ℕ} (hk : k ≠ 0) : (T * Q) ^ k = T ^ k * Q := by rw [hc.mul_pow, IsIdempotentElem.pow_eq hQ hk]
  have hn2 : 2 * n ≠ 0 := by omega
  have e : Q * (T * Q) = T * Q := by rw [hc.eq, ← mul_assoc, hQ]
  have sym (u v : α → ℝ) : Q *ᵥ u ⬝ᵥ v = u ⬝ᵥ Q *ᵥ v := by rw [dotProduct_mulVec, ← mulVec_transpose, hQt]
  obtain ⟨Λ, Ω, l0, l1, eig, unit, n1, n2, rest⟩ := one_state (T := T * Q)
    (by simpa [hQt, mul_assoc, e] using hT.conjTranspose_mul_mul_same Q) hn (hp hn ▸ h1) (hp hn2 ▸ h2) hδ hτ hη small
  --> Λ : ℝ;  Ω : α → ℝ;  l0 : 0 ≤ Λ;  l1 : |Λ ^ n - 1| ≤ η;  eig : (T * Q) *ᵥ Ω = Λ • Ω;  unit : Ω ⬝ᵥ Ω = 1
  --> n1 : Nuc ((T * Q) ^ n - vecMulVec Ω Ω) η;  n2 : Nuc ((T * Q) ^ n - (T * Q) ^ (2 * n)) η
  --> rest : ∀ (θ : ℝ), 0 ≤ θ → η ≤ θ ^ n → ∀ (v : α → ℝ), v ⬝ᵥ Ω = 0 → v ⬝ᵥ (T * Q) *ᵥ v ≤ θ * Λ * v ⬝ᵥ v
  have pos : 0 < Λ := l0.lt_of_ne' fun h => by norm_num [h, hn] at l1; /-> h : Λ = 0;  l1 : 1 ≤ η  ⊢ False -/ linarith
  have mem : Q *ᵥ Ω = Ω := smul_right_injective _ pos.ne' (by simp only [← mulVec_smul, ← eig, mulVec_mulVec, e])
  rw [hp hn] at n1 n2
  --> n1 : Nuc (T ^ n * Q - vecMulVec Ω Ω) η;  n2 : Nuc (T ^ n * Q - (T * Q) ^ (2 * n)) η
  refine ⟨Λ, Ω, pos, l1, by rw [← eig, ← mulVec_mulVec, mem], mem, unit, n1, hp hn2 ▸ n2, fun θ hθ hθn v hv => ?_⟩
  --> θ : ℝ;  hθ : 0 ≤ θ;  hθn : η ≤ θ ^ n;  v : α → ℝ;  hv : v ⬝ᵥ Ω = 0
  --> ⊢ v ⬝ᵥ T *ᵥ Q *ᵥ v ≤ θ * Λ * v ⬝ᵥ Q *ᵥ v
  simpa only [sym, mulVec_mulVec, mul_assoc T, hQ, e] using rest θ hθ hθn (Q *ᵥ v) (by rw [sym, mem, hv])

end BC.Value
end

section -- BC.Value.Holley
/-! Holley's comparison, by the heat-bath dynamics, for any two functionals that obey the DLR equations. -/

namespace BC.Value

noncomputable section

open Function

theorem sp_zero : sp 0 = 1 := by simp [sp]

theorem sp_one : sp 1 = 0 := by simp [sp]

theorem sp_two : sp 2 = -1 := by norm_num [sp]

theorem sp_rev (s : Fin 3) : sp s.rev = -sp s := by fin_cases s <;> norm_num [sp]

theorem abs_sp_le (s : Fin 3) : |sp s| ≤ 1 := by fin_cases s <;> norm_num [sp]

theorem sp_anti : Antitone sp := fun _ _ h => sub_le_sub_left (Nat.cast_le.2 h) 1

/-- The weight of a spin whose neighbours add up to `F`. -/
def siteW (F : ℝ) (s : Fin 3) : ℝ := Real.exp (2 / 3 * (sp s * F) - sp s ^ 2)

def siteP (F : ℝ) (s : Fin 3) : ℝ := siteW F s / ∑ t, siteW F t

theorem sum_siteW_pos (F : ℝ) : 0 < ∑ t, siteW F t := Finset.sum_pos (fun _ _ => Real.exp_pos _) Finset.univ_nonempty

theorem siteP_pos (F : ℝ) (s : Fin 3) : 0 < siteP F s := div_pos (Real.exp_pos _) (sum_siteW_pos F)

theorem sum_siteP (F : ℝ) : ∑ s, siteP F s = 1 := by
  simp only [siteP, ← Finset.sum_div, div_self (sum_siteW_pos F).ne']

theorem siteP_mono {F F' : ℝ} (h : F ≤ F') {g : Fin 3 → ℝ} (hg : Antitone g) :
    ∑ s, siteP F s * g s ≤ ∑ s, siteP F' s * g s := by
  have key (s t : Fin 3) (hst : s ≤ t) : 0 ≤ (siteW F' s * siteW F t - siteW F s * siteW F' t) * (g s - g t) := by
    refine mul_nonneg (sub_nonneg.2 ?_) (sub_nonneg.2 (hg hst))
    --> ⊢ siteW F s * siteW F' t ≤ siteW F' s * siteW F t
    simp only [siteW, ← Real.exp_add, Real.exp_le_exp]
    --> ⊢ 2 / 3 * (sp s * F) - sp s ^ 2 + (2 / 3 * (sp t * F') - sp t ^ 2) ≤ 2 / 3 * (sp s * F') - sp s ^ 2 + (2 / 3 * (sp t * F) - sp t ^ 2)
    linarith [mul_nonneg (sub_nonneg.2 (sp_anti hst)) (sub_nonneg.2 h)]
  simp only [siteP, div_mul_eq_mul_div, ← Finset.sum_div]
  --> ⊢ (∑ i, siteW F i * g i) / ∑ t, siteW F t ≤ (∑ i, siteW F' i * g i) / ∑ t, siteW F' t
  rw [div_le_div_iff₀ (sum_siteW_pos F) (sum_siteW_pos F')]
  --> ⊢ (∑ i, siteW F i * g i) * ∑ t, siteW F' t ≤ (∑ i, siteW F' i * g i) * ∑ t, siteW F t
  simp only [Fin.sum_univ_three]
  --> ⊢ (siteW F 0 * g 0 + siteW F 1 * g 1 + siteW F 2 * g 2) * (siteW F' 0 + siteW F' 1 + siteW F' 2) ≤ (siteW F' 0 * g 0 + siteW F' 1 * g 1 + siteW F' 2 * g 2) * (siteW F 0 + siteW F 1 + siteW F 2)
  linarith [key 0 1 (by decide), key 0 2 (by decide), key 1 2 (by decide)]

/-- The least conditional probability of a plus. -/
def pMin : ℝ := siteP (-6) 0

theorem pMin_pos : 0 < pMin := siteP_pos _ _

theorem pMin_le_one : pMin ≤ 1 :=
  sum_siteP (-6) ▸ Finset.single_le_sum (fun s _ => (siteP_pos _ s).le) (Finset.mem_univ 0)

section Group

variable {G : Type*} [AddCommGroup G] [DecidableEq G] {e : Fin 3 → G} {x : G} {f g : (G → Fin 3) → ℝ}

def field (e : Fin 3 → G) (x : G) (σ : G → Fin 3) : ℝ := ∑ i, (sp (σ (x + e i)) + sp (σ (x - e i)))

/-- The heat-bath operator at `x`. -/
def bath (e : Fin 3 → G) (x : G) (f : (G → Fin 3) → ℝ) (σ : G → Fin 3) : ℝ :=
  ∑ s, siteP (field e x σ) s * f (update σ x s)

theorem field_update (he : ∀ i, e i ≠ 0) (σ : G → Fin 3) (s : Fin 3) : field e x (update σ x s) = field e x σ := by
  simp [field, he]

theorem bath_anti (hf : Antitone f) : Antitone (bath e x f) := fun σ τ h =>
  (siteP_mono (Finset.sum_le_sum fun i _ => add_le_add (sp_anti (h _)) (sp_anti (h _)))
    (hf.comp_monotone update_mono)).trans
    (Finset.sum_le_sum fun s _ => mul_le_mul_of_nonneg_left
      (hf (update_le_update_iff.2 ⟨le_rfl, fun y _ => h y⟩)) (siteP_pos _ _).le)

theorem bath_sub (c : ℝ) (σ : G → Fin 3) : bath e x f σ - c = bath e x (fun τ => f τ - c) σ := by
  simp only [bath, mul_sub, Finset.sum_sub_distrib, ← Finset.sum_mul, sum_siteP, one_mul]

theorem bath_le {c : ℝ} (h : ∀ σ, f σ ≤ c) (σ : G → Fin 3) : bath e x f σ ≤ c := by
  rw [← sub_nonpos, bath_sub]
  --> ⊢ bath e x (fun τ => f τ - c) σ ≤ 0
  exact Finset.sum_nonpos fun s _ => mul_nonpos_of_nonneg_of_nonpos (siteP_pos _ _).le (sub_nonpos.2 (h _))

theorem le_bath {σ : G → Fin 3} (h : ∀ s, 0 ≤ f (update σ x s)) : pMin * f (update σ x 0) ≤ bath e x f σ := by
  refine le_trans (mul_le_mul_of_nonneg_right ?_ (h 0))
    (Finset.single_le_sum (fun s _ => mul_nonneg (siteP_pos _ s).le (h s)) (Finset.mem_univ 0))
  --> ⊢ pMin ≤ siteP (field e x σ) 0
  have h6 : -6 ≤ field e x σ := le_trans (by norm_num)
    (Finset.sum_le_sum fun i _ => add_le_add (neg_le_of_abs_le (abs_sp_le _)) (neg_le_of_abs_le (abs_sp_le _)))
  simpa [Fin.sum_univ_three, pMin] using siteP_mono h6 (g := ![1, 0, 0]) (by simp)

/-- Doeblin's argument: one sweep reduces the oscillation. -/
theorem sweep {Λ : Finset G} {C : ((G → Fin 3) → ℝ) → Prop} (hC : ∀ x ∈ Λ, ∀ f, C f → C (bath e x f))
    (hf : C f) {lo hi : ℝ} (hhi : ∀ σ, f σ ≤ hi) (hlo : ∀ σ, (∀ y ∉ Λ, σ y = 0) → lo ≤ f σ) (S : Finset G) (hS : S ⊆ Λ) :
    ∃ g, C g ∧ (∀ σ, g σ ≤ hi) ∧ ∀ σ, (∀ y ∉ Λ, σ y = 0) →
      pMin ^ S.card * (f (fun y => if y ∈ S then 0 else σ y) - lo) ≤ g σ - lo := by
  induction S using Finset.induction_on with
  --> hS : ∅ ⊆ Λ
  --> ⊢ ∃ g, C g ∧ (∀ (σ : G → Fin 3), g σ ≤ hi) ∧ ∀ (σ : G → Fin 3), (∀ y ∉ Λ, σ y = 0) → pMin ^ ∅.card * ((f fun y => if y ∈ ∅ then 0 else σ y) - lo) ≤ g σ - lo
  | empty => exact ⟨f, hf, hhi, by simp⟩
  | insert x S hx ih =>
    --> x : G;  hx : x ∉ S
    --> ih : S ⊆ Λ → ∃ g, C g ∧ (∀ (σ : G → Fin 3), g σ ≤ hi) ∧ ∀ (σ : G → Fin 3), (∀ y ∉ Λ, σ y = 0) → pMin ^ S.card * ((f fun y => if y ∈ S then 0 else σ y) - lo) ≤ g σ - lo
    --> hS : insert x S ⊆ Λ
    --> ⊢ ∃ g, C g ∧ (∀ (σ : G → Fin 3), g σ ≤ hi) ∧ ∀ (σ : G → Fin 3), (∀ y ∉ Λ, σ y = 0) → pMin ^ (insert x S).card * ((f fun y => if y ∈ insert x S then 0 else σ y) - lo) ≤ g σ - lo
    obtain ⟨hxΛ, hS⟩ := Finset.insert_subset_iff.1 hS
    --> hxΛ : x ∈ Λ;  hS : S ⊆ Λ
    obtain ⟨g, hg, h1, h2⟩ := ih hS
    --> g : (G → Fin 3) → ℝ;  hg : C g;  h1 : ∀ (σ : G → Fin 3), g σ ≤ hi
    --> h2 : ∀ (σ : G → Fin 3), (∀ y ∉ Λ, σ y = 0) → pMin ^ S.card * ((f fun y => if y ∈ S then 0 else σ y) - lo) ≤ g σ - lo
    refine ⟨bath e x g, hC x hxΛ g hg, bath_le h1, fun σ hσ => ?_⟩
    --> σ : G → Fin 3;  hσ : ∀ y ∉ Λ, σ y = 0
    --> ⊢ pMin ^ (insert x S).card * ((f fun y => if y ∈ insert x S then 0 else σ y) - lo) ≤ bath e x g σ - lo
    have hu (s : Fin 3) : ∀ y ∉ Λ, update σ x s y = 0 := by grind
    rw [bath_sub, Finset.card_insert_of_notMem hx, pow_succ', mul_assoc]
    --> ⊢ pMin * (pMin ^ S.card * …) ≤ bath e x (fun τ => g τ - lo) σ
    refine le_trans (mul_le_mul_of_nonneg_left ?_ pMin_pos.le) (le_bath fun s => le_trans ?_ (h2 _ (hu s)))
    --> ⊢ pMin ^ S.card * ((f fun y => if y ∈ insert x S then 0 else σ y) - lo) ≤ g (update σ x 0) - lo
    · refine le_trans (le_of_eq ?_) (h2 _ (hu 0))
      --> ⊢ … = pMin ^ S.card * ((f fun y => if y ∈ S then 0 else update σ x 0 y) - lo)
      congr 3 with y
      --> y : G  ⊢ ↑(if y ∈ insert x S then 0 else σ y) = ↑(if y ∈ S then 0 else update σ x 0 y)
      by_cases hy : y = x <;> simp [hy]
    --> s : Fin 3  ⊢ 0 ≤ pMin ^ S.card * ((f fun y => if y ∈ S then 0 else update σ x s y) - lo)
    · exact mul_nonneg (pow_pos pMin_pos _).le (sub_nonneg.2 (hlo _ (by grind)))

theorem holley_bath {Λ : Finset G} (E E' : ((G → Fin 3) → ℝ) →ₗ[ℝ] ℝ) (hE : ∀ f, (∀ σ, 0 ≤ f σ) → 0 ≤ E f)
    (hE' : ∀ f, (∀ σ, (∀ y ∉ Λ, σ y = 0) → 0 ≤ f σ) → 0 ≤ E' f) (dlr : ∀ x ∈ Λ, ∀ f, E (bath e x f) = E f)
    (dlr' : ∀ x ∈ Λ, ∀ f, E' (bath e x f) = E' f) (hf : Antitone f) : E f * E' 1 ≤ E' f * E 1 := by
  set c := pMin ^ Λ.card
  have c0 : 0 < c := pow_pos pMin_pos _
  have c1 : 0 ≤ 1 - c := sub_nonneg.2 (pow_le_one₀ pMin_pos.le pMin_le_one)
  have top {g : (G → Fin 3) → ℝ} (hg : Antitone g) (σ) : g σ ≤ g 0 := hg fun _ => Fin.zero_le _
  have key (k : ℕ) : ∃ g, (Antitone g ∧ E g = E f ∧ E' g = E' f) ∧
      ∀ σ, (∀ y ∉ Λ, σ y = 0) → g 0 - (1 - c) ^ k * (f 0 - f ⊤) ≤ g σ := by
    induction k with
    --> ⊢ ∃ g, … ∧ ∀ (σ : G → Fin 3), (∀ y ∉ Λ, σ y = 0) → g 0 - (1 - c) ^ 0 * (f 0 - f ⊤) ≤ g σ
    | zero => exact ⟨f, ⟨hf, rfl, rfl⟩, fun σ _ => by simpa using hf le_top⟩
    | succ k ih =>
      --> ih : ∃ g, (Antitone g ∧ E g = E f ∧ E' g = E' f) ∧ ∀ (σ : G → Fin 3), (∀ y ∉ Λ, σ y = 0) → g 0 - (1 - c) ^ k * (f 0 - f ⊤) ≤ g σ
      --> ⊢ ∃ g, … ∧ ∀ (σ : G → Fin 3), (∀ y ∉ Λ, σ y = 0) → g 0 - (1 - c) ^ (k + 1) * (f 0 - f ⊤) ≤ g σ
      obtain ⟨g, hg, h⟩ := ih
      --> g : (G → Fin 3) → ℝ;  hg : Antitone g ∧ E g = E f ∧ E' g = E' f
      --> h : ∀ (σ : G → Fin 3), (∀ y ∉ Λ, σ y = 0) → g 0 - (1 - c) ^ k * (f 0 - f ⊤) ≤ g σ
      obtain ⟨g', hg', h1, h2⟩ := sweep (e := e) (C := fun g => Antitone g ∧ E g = E f ∧ E' g = E' f)
        (fun x hx g hg => ⟨bath_anti hg.1, (dlr x hx g).trans hg.2.1, (dlr' x hx g).trans hg.2.2⟩) hg (top hg.1) h Λ le_rfl
      --> g' : (G → Fin 3) → ℝ;  hg' : Antitone g' ∧ E g' = E f ∧ E' g' = E' f
      --> h1 : ∀ (σ : G → Fin 3), g' σ ≤ g 0
      --> h2 : ∀ (σ : G → Fin 3), (∀ y ∉ Λ, σ y = 0) → pMin ^ Λ.card * ((g fun y => if y ∈ Λ then 0 else σ y) - (g 0 - (1 - c) ^ k * (f 0 - f ⊤))) ≤ g' σ - (g 0 - (1 - c) ^ k * (f 0 - f ⊤))
      refine ⟨g', hg', fun σ hσ => ?_⟩
      --> σ : G → Fin 3;  hσ : ∀ y ∉ Λ, σ y = 0  ⊢ g' 0 - (1 - c) ^ (k + 1) * (f 0 - f ⊤) ≤ g' σ
      have := h2 σ hσ
      --> this : pMin ^ Λ.card * ((g fun y => if y ∈ Λ then 0 else σ y) - (g 0 - (1 - c) ^ k * (f 0 - f ⊤))) ≤ g' σ - (g 0 - (1 - c) ^ k * (f 0 - f ⊤))
      rw [show (fun y => if y ∈ Λ then 0 else σ y) = 0 by ext1 y; simpa using hσ y] at this
      --> this : pMin ^ Λ.card * (g 0 - (g 0 - (1 - c) ^ k * (f 0 - f ⊤))) ≤ g' σ - (g 0 - (1 - c) ^ k * (f 0 - f ⊤))
      rw [pow_succ]
      --> ⊢ g' 0 - (1 - c) ^ k * (1 - c) * (f 0 - f ⊤) ≤ g' σ
      linarith [h1 0]
  have lim := (((tendsto_pow_atTop_nhds_zero_of_lt_one c1 (by linarith)).mul_const
    ((f 0 - f ⊤) * E 1 * E' 1)).const_add (E' f * E 1))
  --> lim : Filter.Tendsto (fun x => E' f * E 1 + (1 - c) ^ x * ((f 0 - f ⊤) * E 1 * E' 1)) Filter.atTop (nhds (E' f * E 1 + 0 * ((f 0 - f ⊤) * E 1 * E' 1)))
  rw [zero_mul, add_zero] at lim
  --> lim : Filter.Tendsto … Filter.atTop (nhds (E' f * E 1))
  refine ge_of_tendsto' lim fun k => ?_
  --> k : ℕ  ⊢ E f * E' 1 ≤ E' f * E 1 + (1 - c) ^ k * ((f 0 - f ⊤) * E 1 * E' 1)
  obtain ⟨g, ⟨hg, e1, e2⟩, h⟩ := key k
  --> g : (G → Fin 3) → ℝ
  --> h : ∀ (σ : G → Fin 3), (∀ y ∉ Λ, σ y = 0) → g 0 - (1 - c) ^ k * (f 0 - f ⊤) ≤ g σ;  hg : Antitone g
  --> e1 : E g = E f;  e2 : E' g = E' f
  have h1 := mul_nonneg (hE (g 0 • 1 - g) fun σ => by simpa using top hg σ) (hE' 1 fun _ _ => zero_le_one)
  --> h1 : 0 ≤ E (g 0 • 1 - g) * E' 1
  have h2 := mul_nonneg (hE' (g - (g 0 - (1 - c) ^ k * (f 0 - f ⊤)) • 1) fun σ hσ => by simpa using h σ hσ)
    (hE 1 fun _ => zero_le_one)
  --> h2 : 0 ≤ E' (g - (g 0 - (1 - c) ^ k * (f 0 - f ⊤)) • 1) * E 1
  simp only [map_sub, map_smul, smul_eq_mul, e1, e2] at h1 h2
  --> h1 : 0 ≤ (g 0 * E 1 - E f) * E' 1;  h2 : 0 ≤ (E' f - (g 0 - (1 - c) ^ k * (f 0 - f ⊤)) * E' 1) * E 1
  linarith

/-- The change in the bond energy when one spin changes. -/
theorem bonds_update (he : ∀ i, e i ≠ 0) {S : Finset G} (hx : x ∈ S) (hS : ∀ i, x - e i ∈ S) (σ : G → Fin 3) (s : Fin 3) :
    ∑ y ∈ S, ∑ i, sp (update σ x s y) * sp (update σ x s (y + e i)) =
      ∑ y ∈ S, ∑ i, sp (σ y) * sp (σ (y + e i)) + (sp s - sp (σ x)) * field e x σ := by
  rw [Finset.sum_comm, Finset.sum_comm (s := S), field, Finset.mul_sum, ← Finset.sum_add_distrib]
  --> ⊢ ∑ y, ∑ x_1 ∈ S, sp (update σ x s x_1) * sp (update σ x s (x_1 + e y)) = ∑ x_1, (∑ x ∈ S, sp (σ x) * sp (σ (x + e x_1)) + (sp s - sp (σ x)) * (sp (σ (x + e x_1)) + sp (σ (x - e x_1))))
  refine Finset.sum_congr rfl fun i _ => ?_
  --> i : Fin 3;  x✝ : i ∈ Finset.univ
  --> ⊢ ∑ x_1 ∈ S, sp (update σ x s x_1) * sp (update σ x s (x_1 + e i)) = ∑ x ∈ S, sp (σ x) * sp (σ (x + e i)) + (sp s - sp (σ x)) * (sp (σ (x + e i)) + sp (σ (x - e i)))
  have h (y : G) : sp (update σ x s y) * sp (update σ x s (y + e i)) = sp (σ y) * sp (σ (y + e i)) +
      (if y = x then (sp s - sp (σ x)) * sp (σ (x + e i)) else 0) +
      (if y = x - e i then (sp s - sp (σ x)) * sp (σ y) else 0) := by
    have : ¬(y = x ∧ y + e i = x) := fun h => he i (by simpa [h.1] using h.2)
    simp only [update_apply, eq_sub_iff_add_eq]
    --> ⊢ sp (if y = x then s else σ y) * sp (if y + e i = x then s else σ (y + e i)) = … + if y + e i = x then (sp s - sp (σ x)) * sp (σ y) else 0
    grind
  simp only [h, Finset.sum_add_distrib, Finset.sum_ite_eq', hx, hS, if_true]
  --> ⊢ … + (sp s - sp (σ x)) * sp (σ (x + e i)) + (sp s - sp (σ x)) * sp (σ (x - e i)) = ∑ x ∈ S, sp (σ x) * sp (σ (x + e i)) + …
  ring

def gibbsW (e : Fin 3 → G) (S S' : Finset G) (σ : G → Fin 3) : ℝ :=
  Real.exp (2 / 3 * (∑ y ∈ S, ∑ i, sp (σ y) * sp (σ (y + e i))) - ∑ y ∈ S', sp (σ y) ^ 2)

theorem gibbsW_update (he : ∀ i, e i ≠ 0) {S S' : Finset G} (hx : x ∈ S) (hS : ∀ i, x - e i ∈ S) (hx' : x ∈ S')
    (σ : G → Fin 3) (s : Fin 3) :
    gibbsW e S S' (update σ x s) * siteP (field e x (update σ x s)) (σ x) = gibbsW e S S' σ * siteP (field e x σ) s := by
  have h (y : G) : sp (update σ x s y) ^ 2 = sp (σ y) ^ 2 + if y = x then sp s ^ 2 - sp (σ x) ^ 2 else 0 := by grind
  simp only [gibbsW, siteP, ← mul_div_assoc, field_update he, bonds_update he hx hS, h, Finset.sum_add_distrib,
    Finset.sum_ite_eq', hx', if_true, siteW, ← Real.exp_add]
  congr 2
  --> ⊢ 2 / 3 * (∑ y ∈ S, ∑ i, sp (σ y) * sp (σ (y + e i)) + (sp s - sp (σ x)) * field e x σ) - (∑ x ∈ S', sp (σ x) ^ 2 + (sp s ^ 2 - sp (σ x) ^ 2)) + (2 / 3 * (sp (σ x) * field e x σ) - sp (σ x) ^ 2) = 2 / 3 * ∑ y ∈ S, ∑ i, sp (σ y) * sp (σ (y + e i)) - ∑ x ∈ S', sp (σ x) ^ 2 + (2 / 3 * (sp s * field e x σ) - sp s ^ 2)
  ring

end Group

theorem detailed_balance {V : Type*} [Fintype V] [DecidableEq V] (x : V) (W f : (V → Fin 3) → ℝ)
    (p : (V → Fin 3) → Fin 3 → ℝ) (h : ∀ σ s, W (update σ x s) * p (update σ x s) (σ x) = W σ * p σ s) :
    ∑ σ, W σ * ∑ s, p σ s * f (update σ x s) = ∑ σ, W σ * ((∑ s, p σ s) * f σ) := by
  simp only [Finset.sum_mul, Finset.mul_sum, ← mul_assoc, ← Fintype.sum_prod_type']
  --> ⊢ ∑ x_1, W x_1.1 * p x_1.1 x_1.2 * f (update x_1.1 x x_1.2) = ∑ x, W x.1 * p x.1 x.2 * f x.1
  exact Fintype.sum_bijective (fun q => (update q.1 x q.2, q.1 x)) (Involutive.bijective fun q => by simp) _ _
    fun q => by simp only [h]

/-- The sum of `f ∘ φ` with weights `W`. -/
def wsum {Ω X : Type*} [Fintype Ω] (W : Ω → ℝ) (φ : Ω → X) : (X → ℝ) →ₗ[ℝ] ℝ where
  toFun f := ∑ σ, W σ * f (φ σ)
  map_add' f g := by simp [mul_add, Finset.sum_add_distrib]
  map_smul' c f := by simp [Finset.mul_sum, mul_left_comm]

theorem wsum_apply {Ω X : Type*} [Fintype Ω] (W : Ω → ℝ) (φ : Ω → X) (f : X → ℝ) : wsum W φ f = ∑ σ, W σ * f (φ σ) := rfl

/-! ### The box of the problem -/

open Problem

def axis (R : Type*) [Zero R] [One R] (i : Fin 3) : Fin 3 → R := Pi.single i 1

theorem axis_ne {R : Type*} [Zero R] [One R] (h : (1 : R) ≠ 0) (i : Fin 3) : axis R i ≠ 0 := by simpa [axis] using h

theorem mem_box {n : ℕ} {x : Site} : x ∈ box n ↔ ∀ i, -(n : ℤ) ≤ x i ∧ x i ≤ n := by simp [box]

def extendPlus (n : ℕ) (σ : box n → Fin 3) (x : Site) : Fin 3 := if h : x ∈ box n then σ ⟨x, h⟩ else 0

def boxE (n : ℕ) : ((Site → Fin 3) → ℝ) →ₗ[ℝ] ℝ :=
  wsum (fun σ => gibbsW (axis ℤ) (box (n + 1)) (box n) (extendPlus n σ)) (extendPlus n)

theorem boxE_one (n : ℕ) : 0 < boxE n 1 := by
  rw [boxE, wsum_apply]
  --> ⊢ 0 < ∑ σ, gibbsW (axis ℤ) (box (n + 1)) (box n) (extendPlus n σ) * 1 (extendPlus n σ)
  exact Finset.sum_pos (fun _ _ => mul_pos (Real.exp_pos _) one_pos) Finset.univ_nonempty

theorem boxE_nonneg (n : ℕ) (f : (Site → Fin 3) → ℝ) (h : ∀ σ, (∀ y ∉ box n, σ y = 0) → 0 ≤ f σ) : 0 ≤ boxE n f := by
  rw [boxE, wsum_apply]
  --> ⊢ 0 ≤ ∑ σ, gibbsW (axis ℤ) (box (n + 1)) (box n) (extendPlus n σ) * f (extendPlus n σ)
  exact Finset.sum_nonneg fun _ _ => mul_nonneg (Real.exp_pos _).le (h _ fun _ hy => dif_neg hy)

theorem boxE_spin (n : ℕ) : boxE n (fun σ => sp (σ 0)) = magnetisation n * boxE n 1 := by
  have h (σ : box n → Fin 3) (x : Site) : spin (fun y => (σ y).rev) x = sp (extendPlus n σ x) := by
    unfold spin extendPlus
    --> ⊢ (if h : x ∈ box n then ↑↑((fun y => (σ y).rev) ⟨x, h⟩) - 1 else 1) = sp (if h : x ∈ box n then σ ⟨x, h⟩ else 0)
    split_ifs with hx
    --> hx : x ∈ box n  ⊢ ↑↑((fun y => (σ y).rev) ⟨x, hx⟩) - 1 = sp (σ ⟨x, hx⟩)
    · have := sp_rev (σ ⟨x, hx⟩)
      --> this : sp (σ ⟨x, hx⟩).rev = -sp (σ ⟨x, hx⟩)
      rw [sp] at this
      --> this : 1 - ↑↑(σ ⟨x, hx⟩).rev = -sp (σ ⟨x, hx⟩)
      linarith
    --> hx : x ∉ box n  ⊢ 1 = sp 0
    · exact sp_zero.symm
  have hb : Bijective fun (σ : box n → Fin 3) y => (σ y).rev := Involutive.bijective fun σ => by simp
  rw [← div_eq_iff (boxE_one n).ne', magnetisation, ← hb.sum_comp, ← hb.sum_comp (weight n)]
  --> ⊢ ((boxE n) fun σ => sp (σ 0)) / (boxE n) 1 = (∑ i, spin (fun y => (i y).rev) 0 * weight n fun y => (i y).rev) / ∑ i, weight n fun y => (i y).rev
  simp only [boxE, wsum_apply, weight, h, gibbsW, axis, Pi.one_apply, mul_comm (Real.exp _), one_mul]

theorem boxE_dlr (n : ℕ) (x : Site) (hx : x ∈ box n) (f : (Site → Fin 3) → ℝ) : boxE n (bath (axis ℤ) x f) = boxE n f := by
  have h (σ : box n → Fin 3) (s : Fin 3) : extendPlus n (update σ ⟨x, hx⟩ s) = update (extendPlus n σ) x s := by
    ext1 y
    --> y : Site  ⊢ extendPlus n (update σ ⟨x, hx⟩ s) y = update (extendPlus n σ) x s y
    by_cases hy : y = x <;> simp [extendPlus, hy, hx]
  have hm := mem_box.1 hx
  --> hm : ∀ (i : Fin 3), -↑n ≤ x i ∧ x i ≤ ↑n
  have := detailed_balance ⟨x, hx⟩ (fun σ => gibbsW (axis ℤ) (box (n + 1)) (box n) (extendPlus n σ))
    (fun σ => f (extendPlus n σ)) (fun σ => siteP (field (axis ℤ) x (extendPlus n σ))) fun σ s => by
      --> σ : ↥(box n) → Fin 3;  s : Fin 3
      --> ⊢ gibbsW (axis ℤ) (box (n + 1)) (box n) (extendPlus n (update σ ⟨x, hx⟩ s)) * siteP (field (axis ℤ) x (extendPlus n (update σ ⟨x, hx⟩ s))) (σ ⟨x, hx⟩) = gibbsW (axis ℤ) (box (n + 1)) (box n) (extendPlus n σ) * siteP (field (axis ℤ) x (extendPlus n σ)) s
      rw [h, show σ ⟨x, hx⟩ = extendPlus n σ x by simp [extendPlus, hx]]
      --> ⊢ gibbsW (axis ℤ) (box (n + 1)) (box n) (update (extendPlus n σ) x s) * siteP (field (axis ℤ) x (update (extendPlus n σ) x s)) (extendPlus n σ x) = …
      refine gibbsW_update (axis_ne one_ne_zero) (mem_box.2 fun j => ?_) (fun i => mem_box.2 fun j => ?_) hx _ s
      --> j : Fin 3  ⊢ -↑(n + 1) ≤ x j ∧ x j ≤ ↑(n + 1)
      · have := hm j; /-> this : -↑n ≤ x j ∧ x j ≤ ↑n -/ omega
      --> i j : Fin 3  ⊢ -↑(n + 1) ≤ (x - axis ℤ i) j ∧ (x - axis ℤ i) j ≤ ↑(n + 1)
      · have := hm j
        --> this : -↑n ≤ x j ∧ x j ≤ ↑n
        simp only [Pi.sub_apply, axis, Pi.single_apply]
        --> ⊢ (-↑(n + 1) ≤ x j - if j = i then 1 else 0) ∧ (x j - if j = i then 1 else 0) ≤ ↑(n + 1)
        omega
  --> this : ∑ σ, gibbsW (axis ℤ) (box (n + 1)) (box n) (extendPlus n σ) * ∑ s, siteP (field (axis ℤ) x (extendPlus n σ)) s * f (extendPlus n (update σ ⟨x, hx⟩ s)) = ∑ σ, gibbsW (axis ℤ) (box (n + 1)) (box n) (extendPlus n σ) * ((∑ s, siteP (field (axis ℤ) x (extendPlus n σ)) s) * f (extendPlus n σ))
  simpa only [h, sum_siteP, one_mul, boxE, wsum_apply, bath] using this

theorem value_le (n : ℕ) : value ≤ magnetisation n := by
  refine ciInf_le ⟨-1, Set.forall_mem_range.2 fun k => le_of_mul_le_mul_right ?_ (boxE_one k)⟩ n
  --> k : ℕ  ⊢ -1 * (boxE k) 1 ≤ magnetisation k * (boxE k) 1
  have := boxE_nonneg k ((fun σ => sp (σ 0)) + 1) fun σ _ => neg_le_iff_add_nonneg.1 (neg_le_of_abs_le (abs_sp_le _))
  --> this : 0 ≤ (boxE k) ((fun σ => sp (σ 0)) + 1)
  rw [map_add, boxE_spin] at this
  --> this : 0 ≤ magnetisation k * (boxE k) 1 + (boxE k) 1
  linarith

theorem le_magnetisation (n : ℕ) (E : ((Site → Fin 3) → ℝ) →ₗ[ℝ] ℝ) (hE : ∀ f, (∀ σ, 0 ≤ f σ) → 0 ≤ E f)
    (dlr : ∀ x ∈ box n, ∀ f, E (bath (axis ℤ) x f) = E f) : E (fun σ => sp (σ 0)) ≤ magnetisation n * E 1 := by
  have := holley_bath (f := fun σ => sp (σ 0)) E (boxE n) hE (boxE_nonneg n) dlr (boxE_dlr n) fun _ _ h => sp_anti (h 0)
  --> this : (E fun σ => sp (σ 0)) * (boxE n) 1 ≤ ((boxE n) fun σ => sp (σ 0)) * E 1
  rw [boxE_spin, mul_right_comm] at this
  --> this : (E fun σ => sp (σ 0)) * (boxE n) 1 ≤ magnetisation n * E 1 * (boxE n) 1
  exact le_of_mul_le_mul_right this (boxE_one n)

theorem value_le_of_plus {n : ℕ} {Λ : Finset Site} (hΛ : Λ ⊆ box n) (E : ((Site → Fin 3) → ℝ) →ₗ[ℝ] ℝ)
    (hE : ∀ f, (∀ σ, (∀ y ∉ Λ, σ y = 0) → 0 ≤ f σ) → 0 ≤ E f) (dlr : ∀ x ∈ Λ, ∀ f, E (bath (axis ℤ) x f) = E f) :
    value * E 1 ≤ E fun σ => sp (σ 0) := by
  have := holley_bath (f := fun σ => sp (σ 0)) (boxE n) E (fun f h => boxE_nonneg n f fun σ _ => h σ) hE
    (fun x hx => boxE_dlr n x (hΛ hx)) dlr fun _ _ h => sp_anti (h 0)
  --> this : ((boxE n) fun σ => sp (σ 0)) * E 1 ≤ (E fun σ => sp (σ 0)) * (boxE n) 1
  rw [boxE_spin, mul_right_comm] at this
  --> this : magnetisation n * E 1 * (boxE n) 1 ≤ (E fun σ => sp (σ 0)) * (boxE n) 1
  exact (mul_le_mul_of_nonneg_right (value_le n) (hE 1 fun _ _ => zero_le_one)).trans
    (le_of_mul_le_mul_right this (boxE_one n))

end

end BC.Value
end

section -- BC.Value.Spec
/-! The two leading eigenvectors of the layer-to-layer transfer matrix. -/

namespace BC.Value

noncomputable section

open Matrix

variable {α : Type*} {w : α → ℝ} {B : α → α → ℝ} {φ : α → α} {b c n : ℕ} {P δ τ η ε gap split : ℝ}

/-! ### Symmetries -/

def Symm (w : α → ℝ) (B : α → α → ℝ) (φ : α → α) : Prop := (∀ s, w (φ s) = w s) ∧ ∀ s t, B (φ s) (φ t) = B s t

theorem Symm.ring (h : Symm w B φ) (e : Fin n ≃ Fin n) (he : ∀ i, e (finRotate n i) = finRotate n (e i)) :
    Symm (ringW w B n) (ringV B n) fun σ i => φ (σ (e i)) :=
  ⟨fun _ => Fintype.prod_equiv e _ _ fun i => by simp only [h.1, h.2, he], fun _ _ => Fintype.prod_equiv e _ _ fun _ => h.2 _ _⟩

theorem Symm.shift [NeZero n] (h : Symm w B φ) (k : Fin n) : Symm (ringW w B n) (ringV B n) fun σ i => φ (σ (k + i)) :=
  h.ring (Equiv.addLeft k) fun i => by simp [add_assoc]

theorem Symm.transfer (h : Symm w B φ) (s t : α) : transfer w B (φ s) (φ t) = transfer w B s t := by
  simp only [BC.transfer, of_apply, h.1, h.2]

theorem symm_flip (b c : ℕ) : Symm (layerW w0 B0 b c) (layerV B0 b c) layerFlip :=
  (Symm.ring (φ := Fin.rev) ⟨by simp [w0, sp_rev], by simp [B0, sp_rev]⟩ (.refl _) fun _ => rfl).ring (.refl _) fun _ => rfl

theorem flip_flip : Function.Involutive (@layerFlip b c) := fun σ => by ext i j : 2; /-> i : Fin b;  j : Fin c  ⊢ layerFlip (layerFlip σ) i j = σ i j -/ simp [layerFlip]

theorem sum_odd {g : Layer b c → ℝ} (h : ∀ σ, g (layerFlip σ) = -g σ) : ∑ σ, g σ = 0 := by
  have := flip_flip.bijective.sum_comp g
  --> this : ∑ i, g (layerFlip i) = ∑ i, g i
  simp only [h, Finset.sum_neg_distrib] at this
  --> this : -∑ x, g x = ∑ x, g x
  linarith

def flipM (b c : ℕ) : Matrix (Layer b c) (Layer b c) ℝ := of fun σ τ => if layerFlip σ = τ then 1 else 0

theorem mul_flipM (M : Matrix (Layer b c) (Layer b c) ℝ) (σ τ) : (M * flipM b c) σ τ = M σ (layerFlip τ) := by
  simp [mul_apply, flipM, flip_flip.eq_iff]

def projM (ε : ℝ) (b c : ℕ) : Matrix (Layer b c) (Layer b c) ℝ := (1 / 2 : ℝ) • (1 + ε • flipM b c)

theorem projM_add : projM 1 b c + projM (-1) b c = 1 := by unfold projM; /-> ⊢ (1 / 2) • (1 + 1 • flipM b c) + (1 / 2) • (1 + -1 • flipM b c) = 1 -/ module

theorem flip_of_projM {v : Layer b c → ℝ} (hε : ε * ε = 1) (h : projM ε b c *ᵥ v = v) (σ) : v (layerFlip σ) = ε * v σ := by
  have e : (flipM b c *ᵥ v) σ = v (layerFlip σ) := by simp [mulVec, dotProduct, flipM]
  have := congrFun h σ
  --> this : (projM ε b c *ᵥ v) σ = v σ
  simp only [projM, smul_mulVec, add_mulVec, one_mulVec, Pi.smul_apply, Pi.add_apply, e, smul_eq_mul] at this
  --> this : 1 / 2 * (v σ + ε * v (layerFlip σ)) = v σ
  linear_combination 2 * ε * this - v (layerFlip σ) * hε

/-! ### Existence -/

/-- What is used about `T3 b c`. -/
structure Like (T : Matrix (Layer b c) (Layer b c) ℝ) : Prop where
  psd : T.PosSemidef
  pos : ∀ σ τ, 0 < T σ τ
  flip : ∀ σ τ, T (layerFlip σ) (layerFlip τ) = T σ τ
  shift [NeZero b] [NeZero c] (i j) (σ τ : Layer b c) : T (fun x y => σ (i + x) (j + y)) (fun x y => τ (i + x) (j + y)) = T σ τ

theorem like_T3 : Like (T3 b c) :=
  ⟨T3_psd b c, T3_pos, (symm_flip b c).transfer, fun i j => ((Symm.shift (φ := id) ⟨fun _ => rfl, fun _ _ => rfl⟩ j).shift i).transfer⟩

/-- `TwoState`, for any matrix. -/
structure Two (T : Matrix (Layer b c) (Layer b c) ℝ) (gap split : ℝ) where
  (Λ₀ Λ₁ : ℝ)
  (Ω₀ Ω₁ : Layer b c → ℝ)
  pos : 0 < Λ₀
  le : Λ₁ ≤ Λ₀
  near : (1 - split) * Λ₀ ≤ Λ₁
  eig₀ : T *ᵥ Ω₀ = Λ₀ • Ω₀
  eig₁ : T *ᵥ Ω₁ = Λ₁ • Ω₁
  unit₀ : Ω₀ ⬝ᵥ Ω₀ = 1
  unit₁ : Ω₁ ⬝ᵥ Ω₁ = 1
  even : ∀ σ, Ω₀ (layerFlip σ) = Ω₀ σ
  odd : ∀ σ, Ω₁ (layerFlip σ) = -Ω₁ σ
  rest : ∀ v, v ⬝ᵥ Ω₀ = 0 → v ⬝ᵥ Ω₁ = 0 → v ⬝ᵥ T *ᵥ v ≤ gap * Λ₀ * (v ⬝ᵥ v)
  sign : 0 ≤ ∑ σ, Ω₀ σ * layerMag σ * Ω₁ σ

variable {T : Matrix (Layer b c) (Layer b c) ℝ}

def Two.m (S : Two T gap split) : ℝ := (∑ σ, S.Ω₀ σ * layerMag σ * S.Ω₁ σ) / (b * c)

theorem Like.symm (h : Like T) : T.IsSymm := isHermitian_iff_isSymm.1 h.psd.1

/-- A transfer matrix, normalised by the free energy `P`. -/
def nm (P : ℝ) (T : Matrix (Layer b c) (Layer b c) ℝ) := (Real.exp (b * c * P))⁻¹ • T

abbrev Tn (P : ℝ) (b c : ℕ) := nm P (T3 b c)

theorem nm_pow (P : ℝ) (a : ℕ) : nm P T ^ a = (Real.exp (a * b * c * P))⁻¹ • T ^ a := by
  simp only [nm, smul_pow, inv_pow, ← Real.exp_nat_mul, mul_assoc]

theorem trace_projM (a : ℕ) : (T ^ a * projM ε b c).trace = ((T ^ a).trace + ε * ∑ σ, (T ^ a) σ (layerFlip σ)) / 2 := by
  have : (T ^ a * flipM b c).trace = ∑ σ, (T ^ a) σ (layerFlip σ) := Finset.sum_congr rfl fun _ _ => mul_flipM ..
  simp only [projM, mul_smul_comm, mul_add, mul_one, trace_smul, trace_add, this, smul_eq_mul]
  --> ⊢ 1 / 2 * (T ^ a).trace + 1 / 2 * (ε * ∑ σ, (T ^ a) σ (layerFlip σ)) = …
  ring

theorem Like.mono (hT : Like T) {ε' : ℝ} (h : ε ≤ ε') (a : ℕ) : (T ^ a * projM ε b c).trace ≤ (T ^ a * projM ε' b c).trace := by
  have : 0 ≤ ∑ σ, (T ^ a) σ (layerFlip σ) := Finset.sum_nonneg fun _ _ => pow_apply_nonneg (fun _ _ => (hT.pos _ _).le) ..
  simp only [trace_projM]
  --> ⊢ ((T ^ a).trace + ε * ∑ σ, (T ^ a) σ (layerFlip σ)) / 2 ≤ ((T ^ a).trace + ε' * ∑ σ, (T ^ a) σ (layerFlip σ)) / 2
  gcongr

theorem sector_nm (hT : Like T) (hε : ε * ε = 1) (hn : n ≠ 0) (h1 : (T ^ n * projM 1 b c).trace ≤ (1 + δ) * Real.exp (n * b * c * P))
    (h2 : (1 - τ) * Real.exp (2 * n * b * c * P) ≤ (T ^ (2 * n) * projM (-1) b c).trace)
    (hδ : 0 ≤ δ) (hτ : 0 ≤ τ) (hη : 1.01 * (δ + τ) ≤ η) (small : η ≤ 0.001) : ∃ Λ Ω, Sector (nm P T) (projM ε b c) n η Λ Ω := by
  obtain ⟨e1, e2⟩ := abs_le.1 (abs_le_one_iff_mul_self_le_one.2 hε.le)
  --> e1 : -1 ≤ ε;  e2 : ε ≤ 1
  have ff : flipM b c * flipM b c = 1 := by ext σ τ; rw [mul_flipM]; /-> h2 : (1 - τ✝) * Real.exp (2 * ↑n * ↑b * ↑c * P) ≤ (T ^ (2 * n) * projM (-1) b c).trace;  hτ : 0 ≤ τ✝;  hη : 1.01 * (δ + τ✝) ≤ η;  σ τ : Layer b c  ⊢ flipM b c σ (layerFlip τ) = 1 σ τ -/ simp [flipM, flip_flip.injective.eq_iff, one_apply]
  have ft : (flipM b c)ᵀ = flipM b c := by ext σ τ; /-> h2 : (1 - τ✝) * Real.exp (2 * ↑n * ↑b * ↑c * P) ≤ (T ^ (2 * n) * projM (-1) b c).trace;  hτ : 0 ≤ τ✝;  hη : 1.01 * (δ + τ✝) ≤ η;  σ τ : Layer b c  ⊢ (flipM b c)ᵀ σ τ = flipM b c σ τ -/ exact if_congr (flip_flip.eq_iff.trans eq_comm) rfl rfl
  have fc : Commute (T) (flipM b c) := by
    ext σ τ
    --> h2 : (1 - τ✝) * Real.exp (2 * ↑n * ↑b * ↑c * P) ≤ (T ^ (2 * n) * projM (-1) b c).trace;  hτ : 0 ≤ τ✝
    --> hη : 1.01 * (δ + τ✝) ≤ η;  σ τ : Layer b c  ⊢ (T * flipM b c) σ τ = (flipM b c * T) σ τ
    rw [mul_flipM]
    --> ⊢ T σ (layerFlip τ) = (flipM b c * T) σ τ
    simpa [mul_apply, flipM, flip_flip σ] using hT.flip (layerFlip σ) τ
  refine exists_sector (hT.psd.smul (by positivity)) ?_ (by simp [projM, ft])
    ((((Commute.one_right _).add_right (fc.smul_right _)).smul_right _).smul_left _) hn ?_ ?_ hδ hτ hη small
  --> ⊢ projM ε b c * projM ε b c = projM ε b c
  · simp only [projM, smul_mul_assoc, mul_smul_comm, mul_add, add_mul, mul_one, one_mul, ff]
    --> ⊢ (1 / 2) • ((1 / 2) • (1 + ε • flipM b c) + ε • (1 / 2) • (flipM b c + ε • 1)) = (1 / 2) • (1 + ε • flipM b c)
    match_scalars <;> linarith
  --> ⊢ (nm P T ^ n * projM ε b c).trace ≤ 1 + δ
  · rw [nm_pow, smul_mul, trace_smul, smul_eq_mul, inv_mul_le_iff₀' (Real.exp_pos _)]
    --> ⊢ (T ^ n * projM ε b c).trace ≤ (1 + δ) * Real.exp (↑n * ↑b * ↑c * P)
    exact (hT.mono e2 ..).trans h1
  --> ⊢ 1 - τ ≤ (nm P T ^ (2 * n) * projM ε b c).trace
  · rw [nm_pow, smul_mul, trace_smul, smul_eq_mul, le_inv_mul_iff₀' (Real.exp_pos _)]
    --> ⊢ (1 - τ) * Real.exp (↑(2 * n) * ↑b * ↑c * P) ≤ (T ^ (2 * n) * projM ε b c).trace
    push_cast
    --> ⊢ (1 - τ) * Real.exp (2 * ↑n * ↑b * ↑c * P) ≤ (T ^ (2 * n) * projM ε b c).trace
    exact h2.trans (hT.mono e1 ..)

structure Near (P : ℝ) (n : ℕ) (η : ℝ) (S : Two T gap split) : Prop where
  small : η ≤ 0.001
  top : S.Λ₀ ≤ Real.exp (b * c * P + η / n)
  nuc₁ : Nuc (nm P T ^ n - (vecMulVec S.Ω₀ S.Ω₀ + vecMulVec S.Ω₁ S.Ω₁)) (2 * η)
  nuc₂ : Nuc (nm P T ^ n - nm P T ^ (2 * n)) (2 * η)

/-- Perron: the odd sector lies below the even one. -/
theorem odd_le_even (hT : Like T) {Λ₀ Λ₁ : ℝ} {Ω₀ Ω₁} (s0 : Sector (nm P T) (projM 1 b c) n η Λ₀ Ω₀)
    (s1 : Sector (nm P T) (projM (-1) b c) n η Λ₁ Ω₁) (hη : η ≤ 1) : Λ₁ ≤ Λ₀ := by
  set v : Layer b c → ℝ := fun σ => |Ω₁ σ|
  have mem : projM 1 b c *ᵥ v = v := by
    have : flipM b c *ᵥ v = v := by ext σ; /-> σ : Layer b c  ⊢ (flipM b c *ᵥ v) σ = v σ -/ simp [mulVec, dotProduct, flipM, v, flip_of_projM (by norm_num) s1.mem]
    simp only [projM, smul_mulVec, add_mulVec, one_mulVec, this]
    --> ⊢ (1 / 2) • (v + 1 • v) = v
    module
  have unit : v ⬝ᵥ v = 1 := by simpa [dotProduct, v] using s1.unit
  have h1 : Ω₁ ⬝ᵥ nm P T *ᵥ Ω₁ ≤ v ⬝ᵥ nm P T *ᵥ v := by
    simp only [dotProduct, mulVec, Finset.mul_sum]
    --> ⊢ ∑ x, ∑ i, Ω₁ x * (nm P T x i * Ω₁ i) ≤ ∑ x, ∑ i, v x * (nm P T x i * v i)
    refine Finset.sum_le_sum fun σ _ => Finset.sum_le_sum fun τ _ => (le_abs_self _).trans_eq ?_
    --> σ : Layer b c;  x✝¹ : σ ∈ Finset.univ;  τ : Layer b c;  x✝ : τ ∈ Finset.univ
    --> ⊢ |Ω₁ σ * (nm P T σ τ * Ω₁ τ)| = v σ * (nm P T σ τ * v τ)
    simp [v, nm, abs_of_pos (hT.pos σ τ)]
  have sym : Ω₀ ⬝ᵥ nm P T *ᵥ v = Λ₀ * (v ⬝ᵥ Ω₀) := by
    rw [dotProduct_mulVec, ← mulVec_transpose, show (nm P T)ᵀ = nm P T from hT.symm.smul _, s0.eig,
      smul_dotProduct, dotProduct_comm, smul_eq_mul]
  have h2 := s0.rest 1 zero_le_one (by simpa) (v - (v ⬝ᵥ Ω₀) • Ω₀) (by simp [s0.unit])
  --> h2 : (v - (v ⬝ᵥ Ω₀) • Ω₀) ⬝ᵥ nm P T *ᵥ projM 1 b c *ᵥ (v - (v ⬝ᵥ Ω₀) • Ω₀) ≤ 1 * Λ₀ * (v - (v ⬝ᵥ Ω₀) • Ω₀) ⬝ᵥ projM 1 b c *ᵥ (v - (v ⬝ᵥ Ω₀) • Ω₀)
  simp only [mulVec_sub, mulVec_smul, mem, s0.mem, s0.eig, s1.eig, sub_dotProduct, dotProduct_sub, smul_dotProduct,
    dotProduct_smul, smul_eq_mul, unit, s0.unit, s1.unit, sym, dotProduct_comm Ω₀ v] at h1 h2
  --> h1 : Λ₁ * 1 ≤ v ⬝ᵥ nm P T *ᵥ v
  --> h2 : v ⬝ᵥ nm P T *ᵥ v - v ⬝ᵥ Ω₀ * (Λ₀ * v ⬝ᵥ Ω₀) - v ⬝ᵥ Ω₀ * (Λ₀ * (v ⬝ᵥ Ω₀ - v ⬝ᵥ Ω₀ * 1)) ≤ 1 * Λ₀ * (1 - v ⬝ᵥ Ω₀ * v ⬝ᵥ Ω₀ - v ⬝ᵥ Ω₀ * (v ⬝ᵥ Ω₀ - v ⬝ᵥ Ω₀ * 1))
  linarith

theorem exists_near (hT : Like T) (hn : n ≠ 0) (h1 : (T ^ n * projM 1 b c).trace ≤ (1 + δ) * Real.exp (n * b * c * P))
    (h2 : (1 - τ) * Real.exp (2 * n * b * c * P) ≤ (T ^ (2 * n) * projM (-1) b c).trace)
    (hδ : 0 ≤ δ) (hτ : 0 ≤ τ) (hη : 1.01 * (δ + τ) ≤ η) (small : η ≤ 0.001)
    (g0 : 0 ≤ gap) (hg : η ≤ gap ^ n) (hs : 2.1 * η ≤ n * split) : ∃ S : Two T gap split, Near P n η S := by
  obtain ⟨Λ₀, Ω₀, s0⟩ := sector_nm hT (mul_one 1) hn h1 h2 hδ hτ hη small
  --> Λ₀ : ℝ;  Ω₀ : Layer b c → ℝ;  s0 : Sector (nm P T) (projM 1 b c) n η Λ₀ Ω₀
  obtain ⟨Λ₁, Ω₁, s1, sign⟩ : ∃ Λ Ω, Sector (nm P T) (projM (-1) b c) n η Λ Ω ∧ 0 ≤ ∑ σ, Ω₀ σ * layerMag σ * Ω σ := by
    obtain ⟨Λ, Ω, s⟩ := sector_nm hT (ε := -1) (by norm_num) hn h1 h2 hδ hτ hη small
    --> Λ : ℝ;  Ω : Layer b c → ℝ;  s : Sector (nm P T) (projM (-1) b c) n η Λ Ω
    rcases le_total 0 (∑ σ, Ω₀ σ * layerMag σ * Ω σ) with h | h
    --> h : 0 ≤ ∑ σ, Ω₀ σ * layerMag σ * Ω σ
    · exact ⟨Λ, Ω, s, h⟩
    --> h : ∑ σ, Ω₀ σ * layerMag σ * Ω σ ≤ 0
    · exact ⟨Λ, -Ω, ⟨s.pos, s.near, by rw [mulVec_neg, s.eig, smul_neg], by rw [mulVec_neg, s.mem], by simpa using s.unit,
        by simpa using s.nuc₁, s.nuc₂, by simpa using s.rest⟩, by simpa using h⟩
  have le := odd_le_even hT s0 s1 (by linarith)
  --> le : Λ₁ ≤ Λ₀
  have e0 := Real.exp_pos (b * c * P)
  --> e0 : 0 < Real.exp (↑b * ↑c * P)
  have η0 : 0 ≤ η := by linarith
  have eT : T = Real.exp (b * c * P) • nm P T := (smul_inv_smul₀ e0.ne' _).symm
  have up : Λ₀ ^ n ≤ η + 1 := sub_le_iff_le_add.1 (le_of_abs_le s0.near)
  refine ⟨⟨Real.exp (b * c * P) * Λ₀, Real.exp (b * c * P) * Λ₁, Ω₀, Ω₁, mul_pos e0 s0.pos, by gcongr, ?_,
    by rw [eT, smul_mulVec, s0.eig, mul_smul], by rw [eT, smul_mulVec, s1.eig, mul_smul], s0.unit, s1.unit,
    by simpa using flip_of_projM (by norm_num) s0.mem, by simpa using flip_of_projM (by norm_num) s1.mem,
    fun v v0 v1 => ?_, sign⟩, small, ?_, s0.nuc₁.add s1.nuc₁ ?_, s0.nuc₂.add s1.nuc₂ ?_⟩
  --> ⊢ (1 - split) * (Real.exp (↑b * ↑c * P) * Λ₀) ≤ Real.exp (↑b * ↑c * P) * Λ₁
  · rw [mul_left_comm]
    --> ⊢ Real.exp (↑b * ↑c * P) * ((1 - split) * Λ₀) ≤ Real.exp (↑b * ↑c * P) * Λ₁
    refine mul_le_mul_of_nonneg_left ((mul_le_mul_of_nonneg_right (Real.one_sub_le_exp_neg _) s0.pos.le).trans
      (le_of_pow_le_pow_left₀ hn s1.pos.le ?_)) e0.le
    --> ⊢ (Real.exp (-split) * Λ₀) ^ n ≤ Λ₁ ^ n
    rw [mul_pow, ← Real.exp_nat_mul, mul_neg, Real.exp_neg, inv_mul_le_iff₀ (Real.exp_pos _)]
    --> ⊢ Λ₀ ^ n ≤ Real.exp (↑n * split) * Λ₁ ^ n
    have := mul_le_mul (show 2.1 * η + 1 ≤ Real.exp (n * split) by linarith [Real.add_one_le_exp (n * split)])
      (show 1 - η ≤ Λ₁ ^ n by linarith [neg_le_of_abs_le s1.near]) (by linarith) (Real.exp_pos _).le
    --> this : (2.1 * η + 1) * (1 - η) ≤ Real.exp (↑n * split) * Λ₁ ^ n
    linarith [mul_le_mul_of_nonneg_left small η0]
  --> v : Layer b c → ℝ;  v0 : v ⬝ᵥ Ω₀ = 0;  v1 : v ⬝ᵥ Ω₁ = 0
  --> ⊢ v ⬝ᵥ T *ᵥ v ≤ gap * (Real.exp (↑b * ↑c * P) * Λ₀) * v ⬝ᵥ v
  · have a0 := s0.rest gap g0 hg v v0
    --> a0 : v ⬝ᵥ nm P T *ᵥ projM 1 b c *ᵥ v ≤ gap * Λ₀ * v ⬝ᵥ projM 1 b c *ᵥ v
    have a1 := s1.rest (gap * (Λ₀ / Λ₁)) (by have := s0.pos; have := s1.pos; /-> this✝ : 0 < Λ₀;  this : 0 < Λ₁  ⊢ 0 ≤ gap * (Λ₀ / Λ₁) -/ positivity)
      (hg.trans (pow_le_pow_left₀ g0 (le_mul_of_one_le_right g0 ((one_le_div s1.pos).2 le)) n)) v v1
    --> a1 : v ⬝ᵥ nm P T *ᵥ projM (-1) b c *ᵥ v ≤ gap * (Λ₀ / Λ₁) * Λ₁ * v ⬝ᵥ projM (-1) b c *ᵥ v
    rw [mul_assoc gap, div_mul_cancel₀ _ s1.pos.ne'] at a1
    --> a1 : v ⬝ᵥ nm P T *ᵥ projM (-1) b c *ᵥ v ≤ gap * Λ₀ * v ⬝ᵥ projM (-1) b c *ᵥ v
    have := mul_le_mul_of_nonneg_left (add_le_add a0 a1) e0.le
    --> this : Real.exp (↑b * ↑c * P) * (v ⬝ᵥ nm P T *ᵥ projM 1 b c *ᵥ v + v ⬝ᵥ nm P T *ᵥ projM (-1) b c *ᵥ v) ≤ Real.exp (↑b * ↑c * P) * (gap * Λ₀ * v ⬝ᵥ projM 1 b c *ᵥ v + gap * Λ₀ * v ⬝ᵥ projM (-1) b c *ᵥ v)
    simp only [← mul_add, ← dotProduct_add, ← mulVec_add, ← add_mulVec, projM_add, one_mulVec] at this
    --> this : Real.exp (↑b * ↑c * P) * v ⬝ᵥ nm P T *ᵥ v ≤ Real.exp (↑b * ↑c * P) * (gap * Λ₀ * v ⬝ᵥ v)
    rw [eT, smul_mulVec, dotProduct_smul, smul_eq_mul]
    --> ⊢ Real.exp (↑b * ↑c * P) * v ⬝ᵥ nm P T *ᵥ v ≤ gap * (Real.exp (↑b * ↑c * P) * Λ₀) * v ⬝ᵥ v
    linarith
  --> ⊢ { Λ₀ := Real.exp (↑b * ↑c * P) * Λ₀, Λ₁ := Real.exp (↑b * ↑c * P) * Λ₁, Ω₀ := Ω₀, Ω₁ := Ω₁, pos := ⋯, le := ⋯, near := ⋯, eig₀ := ⋯, eig₁ := ⋯, unit₀ := ⋯, unit₁ := ⋯, even := ⋯, odd := ⋯, rest := ⋯, sign := sign }.Λ₀ ≤ Real.exp (↑b * ↑c * P + η / ↑n)
  · rw [Real.exp_add]
    --> ⊢ … ≤ Real.exp (↑b * ↑c * P) * Real.exp (η / ↑n)
    refine mul_le_mul_of_nonneg_left (le_of_pow_le_pow_left₀ hn (Real.exp_pos _).le ?_) e0.le
    --> ⊢ Λ₀ ^ n ≤ Real.exp (η / ↑n) ^ n
    rw [← Real.exp_nat_mul, mul_div_cancel₀ _ (Nat.cast_ne_zero.2 hn)]
    --> ⊢ Λ₀ ^ n ≤ Real.exp η
    exact up.trans (Real.add_one_le_exp _)
  all_goals simp only [sub_add_sub_comm, ← mul_add, projM_add, mul_one]

/-! ### Consequences -/

variable (S : Two T gap split)

theorem orth01 : S.Ω₀ ⬝ᵥ S.Ω₁ = 0 := sum_odd fun σ => by rw [S.even, S.odd, mul_neg]

theorem decompose (hT : Like T) (u : Layer b c → ℝ) : ∃ r, u = (u ⬝ᵥ S.Ω₀) • S.Ω₀ + (u ⬝ᵥ S.Ω₁) • S.Ω₁ + r ∧
    u ⬝ᵥ u = (u ⬝ᵥ S.Ω₀) ^ 2 + (u ⬝ᵥ S.Ω₁) ^ 2 + r ⬝ᵥ r ∧
    u ⬝ᵥ T *ᵥ u ≤ S.Λ₀ * (u ⬝ᵥ S.Ω₀) ^ 2 + S.Λ₁ * (u ⬝ᵥ S.Ω₁) ^ 2 + gap * S.Λ₀ * (r ⬝ᵥ r) := by
  have o1 := orth01 S
  --> o1 : S.Ω₀ ⬝ᵥ S.Ω₁ = 0
  have o2 := (dotProduct_comm _ _).trans o1
  --> o2 : S.Ω₁ ⬝ᵥ S.Ω₀ = 0
  have sym (v) : v ⬝ᵥ T *ᵥ u = u ⬝ᵥ T *ᵥ v := by
    rw [dotProduct_mulVec, ← mulVec_transpose, hT.symm, dotProduct_comm]
  have := S.rest (u - (u ⬝ᵥ S.Ω₀) • S.Ω₀ - (u ⬝ᵥ S.Ω₁) • S.Ω₁) (by simp [S.unit₀, o2]) (by simp [S.unit₁, o1])
  --> this : (u - (u ⬝ᵥ S.Ω₀) • S.Ω₀ - (u ⬝ᵥ S.Ω₁) • S.Ω₁) ⬝ᵥ T *ᵥ (u - (u ⬝ᵥ S.Ω₀) • S.Ω₀ - (u ⬝ᵥ S.Ω₁) • S.Ω₁) ≤ gap * S.Λ₀ * (u - (u ⬝ᵥ S.Ω₀) • S.Ω₀ - (u ⬝ᵥ S.Ω₁) • S.Ω₁) ⬝ᵥ (u - (u ⬝ᵥ S.Ω₀) • S.Ω₀ - (u ⬝ᵥ S.Ω₁) • S.Ω₁)
  refine ⟨u - (u ⬝ᵥ S.Ω₀) • S.Ω₀ - (u ⬝ᵥ S.Ω₁) • S.Ω₁, by abel, ?_⟩
  --> ⊢ u ⬝ᵥ u = (u ⬝ᵥ S.Ω₀) ^ 2 + (u ⬝ᵥ S.Ω₁) ^ 2 + (u - (u ⬝ᵥ S.Ω₀) • S.Ω₀ - (u ⬝ᵥ S.Ω₁) • S.Ω₁) ⬝ᵥ (u - (u ⬝ᵥ S.Ω₀) • S.Ω₀ - (u ⬝ᵥ S.Ω₁) • S.Ω₁) ∧ u ⬝ᵥ T *ᵥ u ≤ … + gap * S.Λ₀ * (u - (u ⬝ᵥ S.Ω₀) • S.Ω₀ - (u ⬝ᵥ S.Ω₁) • S.Ω₁) ⬝ᵥ (u - (u ⬝ᵥ S.Ω₀) • S.Ω₀ - (u ⬝ᵥ S.Ω₁) • S.Ω₁)
  simp only [mulVec_sub, mulVec_smul, S.eig₀, S.eig₁, sub_dotProduct, dotProduct_sub, smul_dotProduct, dotProduct_smul,
    smul_eq_mul, S.unit₀, S.unit₁, o1, o2, sym S.Ω₀, sym S.Ω₁, dotProduct_comm S.Ω₀ u, dotProduct_comm S.Ω₁ u] at this ⊢
  --> this : u ⬝ᵥ T *ᵥ u - u ⬝ᵥ S.Ω₀ * (S.Λ₀ * u ⬝ᵥ S.Ω₀) - u ⬝ᵥ S.Ω₁ * (S.Λ₁ * u ⬝ᵥ S.Ω₁) - u ⬝ᵥ S.Ω₀ * (S.Λ₀ * (u ⬝ᵥ S.Ω₀ - u ⬝ᵥ S.Ω₀ * 1 - u ⬝ᵥ S.Ω₁ * 0)) - u ⬝ᵥ S.Ω₁ * (S.Λ₁ * (u ⬝ᵥ S.Ω₁ - u ⬝ᵥ S.Ω₀ * 0 - u ⬝ᵥ S.Ω₁ * 1)) ≤ gap * S.Λ₀ * (u ⬝ᵥ u - u ⬝ᵥ S.Ω₀ * u ⬝ᵥ S.Ω₀ - u ⬝ᵥ S.Ω₁ * u ⬝ᵥ S.Ω₁ - u ⬝ᵥ S.Ω₀ * (u ⬝ᵥ S.Ω₀ - u ⬝ᵥ S.Ω₀ * 1 - u ⬝ᵥ S.Ω₁ * 0) - u ⬝ᵥ S.Ω₁ * (u ⬝ᵥ S.Ω₁ - u ⬝ᵥ S.Ω₀ * 0 - u ⬝ᵥ S.Ω₁ * 1))
  --> ⊢ (long)
  exact ⟨by ring, by linarith⟩

/-- A symmetry maps each of the two eigenvectors to a multiple of itself. -/
theorem symm_eigen (hT : Like T) (hgs : gap + split < 1) {t : Layer b c → Layer b c} (ht : t.Bijective)
    (hs : ∀ σ τ, T (t σ) (t τ) = T σ τ) (hf : ∀ σ, t (layerFlip σ) = layerFlip (t σ)) :
    ∃ k : ℝ, ∀ o : Layer b c → ℝ, ∑ σ, S.Ω₀ σ * o σ * S.Ω₁ σ = k * ∑ σ, S.Ω₀ σ * o (t σ) * S.Ω₁ σ := by
  have dot (u v : Layer b c → ℝ) : u ∘ t ⬝ᵥ v ∘ t = u ⬝ᵥ v := ht.sum_comp (u * v)
  have mv (u : Layer b c → ℝ) : T *ᵥ u ∘ t = (T *ᵥ u) ∘ t :=
    funext fun σ => Fintype.sum_bijective t ht _ _ fun τ => congrArg (· * _) (hs σ τ).symm
  have lt : gap * S.Λ₀ < S.Λ₁ := by linarith [S.near, mul_lt_mul_of_pos_right hgs S.pos]
  have zero {Λ x : ℝ} {r : Layer b c → ℝ} (h : gap * S.Λ₀ < Λ) (h1 : 1 = x + r ⬝ᵥ r) (h2 : Λ ≤ Λ * x + gap * S.Λ₀ * (r ⬝ᵥ r)) : r = 0 :=
    dotProduct_self_eq_zero.1 ((dot_nonneg r).antisymm' (nonpos_of_mul_nonpos_right (by linear_combination h2 - Λ * h1) (sub_pos.2 h)))
  have z0 : S.Ω₀ ∘ t ⬝ᵥ S.Ω₁ = 0 := sum_odd fun σ => by simp [hf, S.even, S.odd]
  have z1 : S.Ω₁ ∘ t ⬝ᵥ S.Ω₀ = 0 := sum_odd fun σ => by simp [hf, S.even, S.odd]
  obtain ⟨r0, e0, n0, f0⟩ := decompose S hT (S.Ω₀ ∘ t)
  --> r0 : Layer b c → ℝ;  e0 : S.Ω₀ ∘ t = (S.Ω₀ ∘ t ⬝ᵥ S.Ω₀) • S.Ω₀ + (S.Ω₀ ∘ t ⬝ᵥ S.Ω₁) • S.Ω₁ + r0
  --> n0 : S.Ω₀ ∘ t ⬝ᵥ S.Ω₀ ∘ t = (S.Ω₀ ∘ t ⬝ᵥ S.Ω₀) ^ 2 + (S.Ω₀ ∘ t ⬝ᵥ S.Ω₁) ^ 2 + r0 ⬝ᵥ r0
  --> f0 : S.Ω₀ ∘ t ⬝ᵥ T *ᵥ S.Ω₀ ∘ t ≤ S.Λ₀ * (S.Ω₀ ∘ t ⬝ᵥ S.Ω₀) ^ 2 + S.Λ₁ * (S.Ω₀ ∘ t ⬝ᵥ S.Ω₁) ^ 2 + gap * S.Λ₀ * r0 ⬝ᵥ r0
  obtain ⟨r1, e1, n1, f1⟩ := decompose S hT (S.Ω₁ ∘ t)
  --> r1 : Layer b c → ℝ;  e1 : S.Ω₁ ∘ t = (S.Ω₁ ∘ t ⬝ᵥ S.Ω₀) • S.Ω₀ + (S.Ω₁ ∘ t ⬝ᵥ S.Ω₁) • S.Ω₁ + r1
  --> n1 : S.Ω₁ ∘ t ⬝ᵥ S.Ω₁ ∘ t = (S.Ω₁ ∘ t ⬝ᵥ S.Ω₀) ^ 2 + (S.Ω₁ ∘ t ⬝ᵥ S.Ω₁) ^ 2 + r1 ⬝ᵥ r1
  --> f1 : S.Ω₁ ∘ t ⬝ᵥ T *ᵥ S.Ω₁ ∘ t ≤ S.Λ₀ * (S.Ω₁ ∘ t ⬝ᵥ S.Ω₀) ^ 2 + S.Λ₁ * (S.Ω₁ ∘ t ⬝ᵥ S.Ω₁) ^ 2 + gap * S.Λ₀ * r1 ⬝ᵥ r1
  simp only [mv, dot, z0, z1, S.eig₀, S.eig₁, dotProduct_smul, S.unit₀, S.unit₁, smul_eq_mul, mul_one, zero_pow two_ne_zero,
    mul_zero, add_zero, zero_add, zero_smul] at e0 e1 n0 n1 f0 f1
  --> e0 : S.Ω₀ ∘ t = (S.Ω₀ ∘ t ⬝ᵥ S.Ω₀) • S.Ω₀ + r0;  e1 : S.Ω₁ ∘ t = (S.Ω₁ ∘ t ⬝ᵥ S.Ω₁) • S.Ω₁ + r1
  --> n0 : 1 = (S.Ω₀ ∘ t ⬝ᵥ S.Ω₀) ^ 2 + r0 ⬝ᵥ r0;  n1 : 1 = (S.Ω₁ ∘ t ⬝ᵥ S.Ω₁) ^ 2 + r1 ⬝ᵥ r1
  --> f0 : S.Λ₀ ≤ S.Λ₀ * (S.Ω₀ ∘ t ⬝ᵥ S.Ω₀) ^ 2 + gap * S.Λ₀ * r0 ⬝ᵥ r0
  --> f1 : S.Λ₁ ≤ S.Λ₁ * (S.Ω₁ ∘ t ⬝ᵥ S.Ω₁) ^ 2 + gap * S.Λ₀ * r1 ⬝ᵥ r1
  rw [zero (lt.trans_le S.le) n0 f0, add_zero] at e0
  --> e0 : S.Ω₀ ∘ t = (S.Ω₀ ∘ t ⬝ᵥ S.Ω₀) • S.Ω₀
  rw [zero lt n1 f1, add_zero] at e1
  --> e1 : S.Ω₁ ∘ t = (S.Ω₁ ∘ t ⬝ᵥ S.Ω₁) • S.Ω₁
  refine ⟨(S.Ω₀ ∘ t ⬝ᵥ S.Ω₀) * (S.Ω₁ ∘ t ⬝ᵥ S.Ω₁), fun o => ?_⟩
  --> o : Layer b c → ℝ
  --> ⊢ ∑ σ, S.Ω₀ σ * o σ * S.Ω₁ σ = S.Ω₀ ∘ t ⬝ᵥ S.Ω₀ * S.Ω₁ ∘ t ⬝ᵥ S.Ω₁ * ∑ σ, S.Ω₀ σ * o (t σ) * S.Ω₁ σ
  rw [← ht.sum_comp, Finset.mul_sum]
  --> ⊢ ∑ i, S.Ω₀ (t i) * o (t i) * S.Ω₁ (t i) = ∑ i, S.Ω₀ ∘ t ⬝ᵥ S.Ω₀ * S.Ω₁ ∘ t ⬝ᵥ S.Ω₁ * (S.Ω₀ i * o (t i) * S.Ω₁ i)
  refine Finset.sum_congr rfl fun σ _ => ?_
  --> σ : Layer b c;  x✝ : σ ∈ Finset.univ
  --> ⊢ S.Ω₀ (t σ) * o (t σ) * S.Ω₁ (t σ) = S.Ω₀ ∘ t ⬝ᵥ S.Ω₀ * S.Ω₁ ∘ t ⬝ᵥ S.Ω₁ * (S.Ω₀ σ * o (t σ) * S.Ω₁ σ)
  rw [show S.Ω₀ (t σ) = _ * S.Ω₀ σ from congrFun e0 σ, show S.Ω₁ (t σ) = _ * S.Ω₁ σ from congrFun e1 σ]
  --> ⊢ S.Ω₀ ∘ t ⬝ᵥ S.Ω₀ * S.Ω₀ σ * o (t σ) * (S.Ω₁ ∘ t ⬝ᵥ S.Ω₁ * S.Ω₁ σ) = …
  ring

def spin0 [NeZero b] [NeZero c] (σ : Layer b c) : ℝ := sp (σ 0 0)

/-- The magnetisation at one site. -/
def m0 [NeZero b] [NeZero c] : ℝ := ∑ σ, S.Ω₀ σ * spin0 σ * S.Ω₁ σ

theorem m_eq [NeZero b] [NeZero c] (hT : Like T) (hgs : gap + split < 1) (h : S.m ≠ 0) : S.m = m0 S := by
  have key (i j) : ∑ σ, S.Ω₀ σ * sp (σ i j) * S.Ω₁ σ = m0 S := by
    obtain ⟨k, hk⟩ := symm_eigen S hT hgs (t := fun σ x y => σ (i + x) (j + y))
      (Finite.surjective_iff_bijective.1 fun σ => ⟨fun x y => σ (x - i) (y - j), by simp⟩)
      (hT.shift i j) fun _ => rfl
    --> k : ℝ
    --> hk : ∀ (o : Layer b c → ℝ), ∑ σ, S.Ω₀ σ * o σ * S.Ω₁ σ = k * ∑ σ, (S.Ω₀ σ * o fun x y => σ (i + x) (j + y)) * S.Ω₁ σ
    have e (σ : Layer b c) : layerMag (fun x y => σ (i + x) (j + y)) = layerMag σ :=
      Fintype.sum_equiv (Equiv.addLeft i) _ _ fun _ => Fintype.sum_equiv (Equiv.addLeft j) _ _ fun _ => rfl
    have := (hk layerMag).symm
    --> this : k * ∑ σ, (S.Ω₀ σ * layerMag fun x y => σ (i + x) (j + y)) * S.Ω₁ σ = ∑ σ, S.Ω₀ σ * layerMag σ * S.Ω₁ σ
    simp only [e, mul_eq_right₀ (div_ne_zero_iff.1 h).1] at this
    --> this : k = 1
    simpa [this, spin0, m0] using (hk spin0).symm
  rw [Two.m, div_eq_iff (div_ne_zero_iff.1 h).2]
  --> ⊢ ∑ σ, S.Ω₀ σ * layerMag σ * S.Ω₁ σ = m0 S * (↑b * ↑c)
  simp only [layerMag, ← Fintype.sum_prod_type']
  --> ⊢ ∑ x, (S.Ω₀ x * ∑ x_1, sp (x x_1.1 x_1.2)) * S.Ω₁ x = m0 S * (↑b * ↑c)
  simp only [Finset.mul_sum, Finset.sum_mul]
  --> ⊢ ∑ x, ∑ i, S.Ω₀ x * sp (x i.1 i.2) * S.Ω₁ x = m0 S * (↑b * ↑c)
  rw [Finset.sum_comm]
  --> ⊢ ∑ y, ∑ x, S.Ω₀ x * sp (x y.1 y.2) * S.Ω₁ x = m0 S * (↑b * ↑c)
  simp only [key]
  --> ⊢ ∑ x, m0 S = m0 S * (↑b * ↑c)
  simp [mul_comm]

theorem abs_elem_le {o : Layer b c → ℝ} (ho : ∀ σ, |o σ| ≤ 1) : |∑ σ, S.Ω₀ σ * o σ * S.Ω₁ σ| ≤ 1 := by
  refine (Finset.abs_sum_le_sum_abs _ _).trans (le_trans (b := (S.Ω₀ ⬝ᵥ S.Ω₀ + S.Ω₁ ⬝ᵥ S.Ω₁) / 2) ?_ (by simp [S.unit₀, S.unit₁]))
  --> ⊢ ∑ i, |S.Ω₀ i * o i * S.Ω₁ i| ≤ (S.Ω₀ ⬝ᵥ S.Ω₀ + S.Ω₁ ⬝ᵥ S.Ω₁) / 2
  simp only [dotProduct, ← Finset.sum_add_distrib, Finset.sum_div, abs_mul]
  --> ⊢ ∑ x, |S.Ω₀ x| * |o x| * |S.Ω₁ x| ≤ ∑ i, (S.Ω₀ i * S.Ω₀ i + S.Ω₁ i * S.Ω₁ i) / 2
  refine Finset.sum_le_sum fun σ _ => ?_
  --> σ : Layer b c;  x✝ : σ ∈ Finset.univ
  --> ⊢ |S.Ω₀ σ| * |o σ| * |S.Ω₁ σ| ≤ (S.Ω₀ σ * S.Ω₀ σ + S.Ω₁ σ * S.Ω₁ σ) / 2
  linarith [sq_nonneg (|S.Ω₀ σ| - |S.Ω₁ σ|), sq_abs (S.Ω₀ σ), sq_abs (S.Ω₁ σ),
    mul_le_mul_of_nonneg_left (ho σ) (mul_nonneg (abs_nonneg (S.Ω₀ σ)) (abs_nonneg (S.Ω₁ σ)))]

/-- First-order perturbation theory for an odd field `t * o`. -/
theorem field_bound (hT : Like T) {o : Layer b c → ℝ} (ho : ∀ σ, |o σ| ≤ 1) (hodd : ∀ σ, o (layerFlip σ) = -o σ) {κ t : ℝ}
    (g0 : 0 ≤ gap) (g1 : gap ≤ 1) (κ0 : 0 ≤ κ) (κ1 : κ ≤ 1) (ht : t = (1 - gap) / 4 * κ) (u : Layer b c → ℝ) :
    u ⬝ᵥ T *ᵥ u ≤ S.Λ₀ * Real.exp (t * (|∑ σ, S.Ω₀ σ * o σ * S.Ω₁ σ| + 3 * κ)) * ∑ σ, u σ ^ 2 * Real.exp (-(t * o σ)) := by
  obtain ⟨r, e, hn, hf⟩ := decompose S hT u
  --> r : Layer b c → ℝ;  e : u = (u ⬝ᵥ S.Ω₀) • S.Ω₀ + (u ⬝ᵥ S.Ω₁) • S.Ω₁ + r
  --> hn : u ⬝ᵥ u = (u ⬝ᵥ S.Ω₀) ^ 2 + (u ⬝ᵥ S.Ω₁) ^ 2 + r ⬝ᵥ r
  --> hf : u ⬝ᵥ T *ᵥ u ≤ S.Λ₀ * (u ⬝ᵥ S.Ω₀) ^ 2 + S.Λ₁ * (u ⬝ᵥ S.Ω₁) ^ 2 + gap * S.Λ₀ * r ⬝ᵥ r
  generalize u ⬝ᵥ S.Ω₀ = x at e hn hf
  --> x : ℝ;  e : u = x • S.Ω₀ + (u ⬝ᵥ S.Ω₁) • S.Ω₁ + r;  hn : u ⬝ᵥ u = x ^ 2 + (u ⬝ᵥ S.Ω₁) ^ 2 + r ⬝ᵥ r
  --> hf : u ⬝ᵥ T *ᵥ u ≤ S.Λ₀ * x ^ 2 + S.Λ₁ * (u ⬝ᵥ S.Ω₁) ^ 2 + gap * S.Λ₀ * r ⬝ᵥ r
  generalize u ⬝ᵥ S.Ω₁ = y at e hn hf
  --> y : ℝ;  e : u = x • S.Ω₀ + y • S.Ω₁ + r;  hn : u ⬝ᵥ u = x ^ 2 + y ^ 2 + r ⬝ᵥ r
  --> hf : u ⬝ᵥ T *ᵥ u ≤ S.Λ₀ * x ^ 2 + S.Λ₁ * y ^ 2 + gap * S.Λ₀ * r ⬝ᵥ r
  have pt (p q z : ℝ) (hz : |z| ≤ 1) : κ * ((p + q) ^ 2 * z) ≤ κ * (p ^ 2 * (z + κ)) + 2 * q ^ 2 := by
    obtain ⟨z1, z2⟩ := abs_le.1 hz
    --> z1 : -1 ≤ z;  z2 : z ≤ 1
    linarith [mul_le_mul_of_nonneg_left z1 (sq_nonneg (κ * p - q)), mul_le_mul_of_nonneg_left z2 (sq_nonneg (κ * p + q)),
      mul_le_mul_of_nonneg_left ((mul_le_of_le_one_right κ0 z2).trans κ1) (sq_nonneg q)]
  have h1 : κ * ∑ σ, u σ ^ 2 * o σ ≤ κ * (x ^ 2 * ∑ σ, S.Ω₀ σ ^ 2 * o σ + y ^ 2 * ∑ σ, S.Ω₁ σ ^ 2 * o σ +
      2 * x * y * ∑ σ, S.Ω₀ σ * o σ * S.Ω₁ σ +
      κ * (x ^ 2 * (S.Ω₀ ⬝ᵥ S.Ω₀) + y ^ 2 * (S.Ω₁ ⬝ᵥ S.Ω₁) + 2 * x * y * (S.Ω₀ ⬝ᵥ S.Ω₁))) + 2 * (r ⬝ᵥ r) := by
    simp only [dotProduct, Finset.mul_sum, ← Finset.sum_add_distrib, e, Pi.add_apply, Pi.smul_apply, smul_eq_mul]
    --> ⊢ ∑ i, κ * ((x * S.Ω₀ i + y * S.Ω₁ i + r i) ^ 2 * o i) ≤ ∑ x_1, (κ * (x ^ 2 * (S.Ω₀ x_1 ^ 2 * o x_1) + y ^ 2 * (S.Ω₁ x_1 ^ 2 * o x_1) + 2 * x * y * (S.Ω₀ x_1 * o x_1 * S.Ω₁ x_1) + κ * (x ^ 2 * (S.Ω₀ x_1 * S.Ω₀ x_1) + y ^ 2 * (S.Ω₁ x_1 * S.Ω₁ x_1) + 2 * x * y * (S.Ω₀ x_1 * S.Ω₁ x_1))) + 2 * (r x_1 * r x_1))
    exact Finset.sum_le_sum fun σ _ => (pt _ _ _ (ho σ)).trans_eq (by ring)
  rw [sum_odd (g := fun σ => S.Ω₀ σ ^ 2 * o σ) (by simp [S.even, hodd]),
    sum_odd (g := fun σ => S.Ω₁ σ ^ 2 * o σ) (by simp [S.odd, hodd]), S.unit₀, S.unit₁, orth01] at h1
  --> h1 : κ * ∑ σ, u σ ^ 2 * o σ ≤ κ * (x ^ 2 * 0 + y ^ 2 * 0 + … + κ * (x ^ 2 * 1 + y ^ 2 * 1 + 2 * x * y * 0)) + 2 * r ⬝ᵥ r
  have h2 : u ⬝ᵥ u - t * ∑ σ, u σ ^ 2 * o σ ≤ ∑ σ, u σ ^ 2 * Real.exp (-(t * o σ)) := by
    simp only [dotProduct, Finset.mul_sum, ← Finset.sum_sub_distrib]
    --> ⊢ ∑ x, (u x * u x - t * (u x ^ 2 * o x)) ≤ ∑ σ, u σ ^ 2 * Real.exp (-(t * o σ))
    exact Finset.sum_le_sum fun σ _ => le_trans (by ring_nf; rfl) (mul_le_mul_of_nonneg_left (Real.one_sub_le_exp_neg _) (sq_nonneg _))
  have V0 : 0 ≤ ∑ σ, u σ ^ 2 * Real.exp (-(t * o σ)) := by positivity
  have m1 := abs_elem_le S ho
  --> m1 : |∑ σ, S.Ω₀ σ * o σ * S.Ω₁ σ| ≤ 1
  have R0 := dot_nonneg r
  --> R0 : 0 ≤ r ⬝ᵥ r
  rw [hn] at h2
  --> h2 : x ^ 2 + y ^ 2 + r ⬝ᵥ r - t * ∑ σ, u σ ^ 2 * o σ ≤ ∑ σ, u σ ^ 2 * Real.exp (-(t * o σ))
  generalize ∑ σ, u σ ^ 2 * Real.exp (-(t * o σ)) = V at *
  --> V : ℝ;  h2 : x ^ 2 + y ^ 2 + r ⬝ᵥ r - t * ∑ σ, u σ ^ 2 * o σ ≤ V;  V0 : 0 ≤ V
  --> ⊢ u ⬝ᵥ T *ᵥ u ≤ S.Λ₀ * Real.exp (t * (|∑ σ, S.Ω₀ σ * o σ * S.Ω₁ σ| + 3 * κ)) * V
  generalize ∑ σ, S.Ω₀ σ * o σ * S.Ω₁ σ = m at *
  --> m : ℝ;  h1 : κ * ∑ σ, u σ ^ 2 * o σ ≤ κ * (x ^ 2 * 0 + y ^ 2 * 0 + 2 * x * y * m + …) + 2 * r ⬝ᵥ r
  --> m1 : |m| ≤ 1  ⊢ u ⬝ᵥ T *ᵥ u ≤ S.Λ₀ * Real.exp (t * (|m| + 3 * κ)) * V
  generalize r ⬝ᵥ r = R at *
  --> R : ℝ;  hn : u ⬝ᵥ u = x ^ 2 + y ^ 2 + R
  --> hf : u ⬝ᵥ T *ᵥ u ≤ S.Λ₀ * x ^ 2 + S.Λ₁ * y ^ 2 + gap * S.Λ₀ * R;  R0 : 0 ≤ R
  --> h2 : x ^ 2 + y ^ 2 + R - t * ∑ σ, u σ ^ 2 * o σ ≤ V;  h1 : κ * ∑ σ, u σ ^ 2 * o σ ≤ … + 2 * R
  have g2 : 0 ≤ (1 - gap) / 4 := by linarith only [g1]
  have t0 : 0 ≤ t := ht ▸ mul_nonneg g2 κ0
  have t1 : t ≤ κ / 4 := by linarith only [ht, mul_nonneg g0 κ0]
  have h3 : 2 * x * y * m ≤ |m| * (x ^ 2 + y ^ 2) := by
    linarith only [mul_le_mul_of_nonneg_left (le_abs_self m) (sq_nonneg (x + y)), mul_le_mul_of_nonneg_left (neg_abs_le m) (sq_nonneg (x - y))]
  have h4 : (1 - t * (|m| + κ)) * (x ^ 2 + y ^ 2 + gap * R) ≤ V := by
    have : 0 ≤ t * (|m| + κ) * (gap * R) := by positivity
    subst ht
    --> h2 : x ^ 2 + y ^ 2 + R - (1 - gap) / 4 * κ * ∑ σ, u σ ^ 2 * o σ ≤ V;  t0 : 0 ≤ (1 - gap) / 4 * κ
    --> t1 : (1 - gap) / 4 * κ ≤ κ / 4;  this : 0 ≤ (1 - gap) / 4 * κ * (|m| + κ) * (gap * R)
    --> ⊢ (1 - (1 - gap) / 4 * κ * (|m| + κ)) * (x ^ 2 + y ^ 2 + gap * R) ≤ V
    linarith only [this, h2, mul_le_mul_of_nonneg_left h1 g2, mul_le_mul_of_nonneg_left h3 t0, mul_nonneg g2 R0]
  have h5 : t * (t * (|m| + κ) * (|m| + 3 * κ)) ≤ t * (κ / 4 * (1 + 1) * (1 + 3 * 1)) := by gcongr
  have h6 : x ^ 2 + y ^ 2 + gap * R ≤ Real.exp (t * (|m| + 3 * κ)) * V := by
    linarith only [mul_le_mul_of_nonneg_left (Real.add_one_le_exp (t * (|m| + 3 * κ))) V0,
      mul_le_mul_of_nonneg_left h4 (show 0 ≤ t * (|m| + 3 * κ) + 1 by positivity),
      mul_le_mul_of_nonneg_left h5 (show 0 ≤ x ^ 2 + y ^ 2 + gap * R by positivity)]
  linarith only [hf, mul_le_mul_of_nonneg_left h6 S.pos.le, mul_le_mul_of_nonneg_left S.le (sq_nonneg y)]

variable {S}

theorem Near.op (h : Near P n η S) : Op (nm P T ^ n) (1 + 2 * η) := (op_outer S.unit₀ S.unit₁ (orth01 S)).add h.nuc₁.op

theorem Near.m0_sq [NeZero b] [NeZero c] (h : Near P n η S) : |twoPoint spin0 (nm P T ^ n) - 2 * m0 S ^ 2| ≤ 4.04 * η := by
  have := h.nuc₁.twoPoint (o := spin0) (c := 1.01) (h.op.mono (by linarith [h.small]))
    ((op_outer S.unit₀ S.unit₁ (orth01 S)).mono (by norm_num)) (by norm_num) fun _ => abs_sp_le _
  --> this : |twoPoint spin0 (nm P T ^ n) - twoPoint spin0 (vecMulVec S.Ω₀ S.Ω₀ + vecMulVec S.Ω₁ S.Ω₁)| ≤ 2 * η * 1.01 + 2 * η * 1.01
  rw [twoPoint_outer, ← m0, sum_odd (by simp [S.even, spin0, layerFlip, sp_rev]),
    sum_odd (by simp [S.odd, spin0, layerFlip, sp_rev])] at this
  --> this : |twoPoint spin0 (nm P T ^ n) - (0 ^ 2 + 0 ^ 2 + 2 * m0 S ^ 2)| ≤ 2 * η * 1.01 + 2 * η * 1.01
  simpa using this.trans_eq (show _ = 4.04 * η by ring)

theorem Near.double [NeZero b] [NeZero c] (h : Near P n η S) :
    |twoPoint spin0 (nm P T ^ n) - twoPoint spin0 (nm P T ^ (2 * n))| ≤ 4.04 * η :=
  (h.nuc₂.twoPoint (o := spin0) (c := 1.01) (h.op.mono (by linarith [h.small]))
    ((h.op.add h.nuc₂.op.sub_comm).mono (by linarith [h.small])) (by norm_num) fun _ => abs_sp_le _).trans_eq (by ring)

end

end BC.Value
end

section -- BC.Boot.Line
/-! What one direction gives: the decay of the excited weight, and the bounds of Rayleigh and Temple. -/

namespace BC.Boot

open Real Matrix Numerics Filter

variable {f g : ℕ → ℝ} {a e n l : ℕ} {p x s m0 m1 m2 : ℝ}

theorem exp_sub_one_le (x : ℝ) : exp x - 1 ≤ x * exp x := by
  have := mul_le_mul_of_nonneg_right (one_sub_le_exp_neg x) (exp_pos x).le
  rw [← exp_add, neg_add_cancel, exp_zero] at this
  linarith

theorem le_rate (hf : IsPowerSum f) (h1 : 0 < f 1) (h : ∀ n : ℕ, 0 < n → exp (n * p - x) ≤ f n) : p ≤ rate f := by
  refine (ge_of_tendsto ((hf.tendsto h1).add (tendsto_const_div_atTop_nhds_zero_nat x)) ?_).trans_eq (add_zero _)
  --> ⊢ ∀ᶠ (c : ℕ) in atTop, p ≤ log (f c) / ↑c + x / ↑c
  filter_upwards [eventually_gt_atTop 0] with a ha
  --> a : ℕ;  ha : 0 < a  ⊢ p ≤ log (f a) / ↑a + x / ↑a
  rw [← add_div, le_div_iff₀' (Nat.cast_pos.2 ha), ← sub_le_iff_le_add, le_log_iff_exp_le (hf.pos h1 ha)]
  --> ⊢ rexp (↑a * p - x) ≤ f a
  exact h a ha

theorem le_decay (hf : IsPowerSum f) (h1 : 0 < f 1) (he : 0 < e) (hea : e ≤ a) (h : f e ≤ exp (x + e * rate f)) :
    f a ≤ exp (bt_decay e x a + a * rate f) := by
  have : excess f a ≤ bt_decay e x a := (hf.excess h1).le_pow (exp_pos _).le he hea (by
    --> ⊢ excess f e ≤ rexp ((log x + x) / ↑e) ^ e
    rw [← exp_nat_mul, mul_div_cancel₀ _ (by positivity), exp_add]
    --> ⊢ excess f e ≤ rexp (log x) * rexp x
    grw [← le_exp_log, ← exp_sub_one_le, excess, h, ← exp_sub, add_sub_cancel_right])
  rw [exp_add, ← div_le_iff₀ (exp_pos _)]
  --> ⊢ f a / rexp (↑a * rate f) ≤ rexp (bt_decay e x a)
  exact (sub_le_iff_le_add.1 this).trans (add_one_le_exp _)

theorem double_le (hf : IsPowerSum f) (h1 : 0 < f 1) (ha : 0 < a) : f (2 * a) ≤ f a * exp (a * rate f) := by
  obtain ⟨k, lam, h0, hf⟩ := hf
  --> k : ℕ;  lam : Fin k → ℝ;  h0 : ∀ (i : Fin k), 0 ≤ lam i;  hf : ∀ (a : ℕ), 0 < a → f a = ∑ i, lam i ^ a
  obtain ⟨i₀, he, hmax⟩ := exists_top lam h0 hf h1
  --> i₀ : Fin k;  he : lam i₀ = rexp (rate f);  hmax : ∀ (i : Fin k), lam i ≤ lam i₀
  rw [hf a ha, hf _ (by omega), exp_nat_mul, ← he, two_mul]
  --> ⊢ ∑ i, lam i ^ (a + a) ≤ (∑ i, lam i ^ a) * lam i₀ ^ a
  exact powerSum_le h0 hmax a a

/-- The traces `f` of the powers of a positive semidefinite matrix, and its moments `g` in a vector. -/
def Spectral (f g : ℕ → ℝ) : Prop :=
  ∃ (ι : Type) (_ : Fintype ι) (lam c : ι → ℝ), (∀ i, 0 ≤ lam i) ∧ (∀ i, 0 ≤ c i) ∧
    (∀ a, 0 < a → f a = ∑ i, lam i ^ a) ∧ (∀ l, g l = ∑ i, lam i ^ l * c i) ∧ ∃ i₀, ∀ i, lam i ≤ lam i₀

theorem Spectral.of_matrix {α : Type} [Fintype α] [DecidableEq α] [Nonempty α] {T : Matrix α α ℝ} (hT : T.PosSemidef)
    (ψ : α → ℝ) (hx : 0 ≤ x) (hf : ∀ a, 0 < a → f a = (T ^ a).trace) (hg : ∀ l, g l = ψ ⬝ᵥ T ^ l *ᵥ ψ * x) : Spectral f g := by
  obtain ⟨E⟩ := exists_eigen_of_psd hT
  --> E : Eigen T
  refine ⟨α, inferInstance, E.lam, fun i => (E.vec i ⬝ᵥ ψ) ^ 2 * x, E.lam_nonneg hT, fun _ => by positivity,
    fun a ha => (hf a ha).trans (E.trace_pow a), fun l => ?_, Finite.exists_max _⟩
  --> l : ℕ  ⊢ g l = ∑ i, E.lam i ^ l * (fun i => (E.vec i ⬝ᵥ ψ) ^ 2 * x) i
  simp only [hg, E.form_pow, Finset.sum_mul, sq, mul_assoc]

theorem le_top {ι : Type} [Fintype ι] {lam c : ι → ℝ} {i₀ : ι} (hl : ∀ i, 0 ≤ lam i) (hc : ∀ i, 0 ≤ c i) (hmax : ∀ i, lam i ≤ lam i₀)
    (h0 : ∑ i, lam i ^ l * c i ≤ exp m0) (h1 : exp m1 ≤ ∑ i, lam i ^ (l + 1) * c i) : exp (m1 - m0) ≤ lam i₀ := by
  have := hl i₀
  --> this : 0 ≤ lam i₀
  grw [exp_sub, div_le_iff₀ (exp_pos _), ← h0, h1, Finset.mul_sum]
  --> ⊢ ∑ i, lam i ^ (l + 1) * c i ≤ ∑ i, lam i₀ * (lam i ^ l * c i)
  refine Finset.sum_le_sum fun i _ => ?_
  --> i : ι;  x✝ : i ∈ Finset.univ  ⊢ lam i ^ (l + 1) * c i ≤ lam i₀ * (lam i ^ l * c i)
  rw [pow_succ', mul_assoc]
  --> ⊢ lam i * (lam i ^ l * c i) ≤ lam i₀ * (lam i ^ l * c i)
  exact mul_le_mul_of_nonneg_right (hmax i) (mul_nonneg (pow_nonneg (hl i) l) (hc i))

theorem Spectral.rayleigh (h : Spectral f g) (h0 : g l ≤ exp m0) (h1 : exp m1 ≤ g (l + 1)) (ha : 0 < a) :
    exp (a * (m1 - m0)) ≤ f a := by
  obtain ⟨ι, _, lam, c, hl, hc, hf, hg, i₀, hmax⟩ := h
  --> ι : Type;  w✝ : Fintype ι;  lam c : ι → ℝ;  hl : ∀ (i : ι), 0 ≤ lam i;  hc : ∀ (i : ι), 0 ≤ c i
  --> hf : ∀ (a : ℕ), 0 < a → f a = ∑ i, lam i ^ a;  hg : ∀ (l : ℕ), g l = ∑ i, lam i ^ l * c i;  i₀ : ι
  --> hmax : ∀ (i : ι), lam i ≤ lam i₀
  grw [hf a ha, exp_nat_mul, le_top hl hc hmax (hg _ ▸ h0) (hg _ ▸ h1), pow_le_powerSum hl]

theorem Spectral.temple (h : Spectral f g) (hs : f 2 ≤ exp s) (h0 : g l ≤ exp m0) (h1 : exp m1 ≤ g (l + 1))
    (h2 : g (l + 2) ≤ exp m2) (ha : 2 ≤ a) : f a ≤ exp (a * bt_temple s m0 m1 m2 a) := by
  classical
  obtain ⟨ι, _, lam, c, hl, hc, hf, hg, i₀, hmax⟩ := h
  --> ι : Type;  w✝ : Fintype ι;  lam c : ι → ℝ;  hl : ∀ (i : ι), 0 ≤ lam i;  hc : ∀ (i : ι), 0 ≤ c i
  --> hf : ∀ (a : ℕ), 0 < a → f a = ∑ i, lam i ^ a;  hg : ∀ (l : ℕ), g l = ∑ i, lam i ^ l * c i;  i₀ : ι
  --> hmax : ∀ (i : ι), lam i ≤ lam i₀
  have top := le_top hl hc hmax (hg _ ▸ h0) (hg _ ▸ h1)
  --> top : rexp (m1 - m0) ≤ lam i₀
  unfold bt_temple
  --> ⊢ f a ≤ rexp (↑a * have g := √(rexp (s - 2 * (m1 - m0)) - 1); if g < 1 then m1 - m0 + (rexp (m2 - 2 * m1 + m0) - 1) / (1 - g) + g ^ a / ↑a else s / 2)
  extract_lets θ
  --> θ : ℝ
  --> ⊢ f a ≤ rexp (↑a * if θ < 1 then m1 - m0 + (rexp (m2 - 2 * m1 + m0) - 1) / (1 - θ) + θ ^ a / ↑a else s / 2)
  split_ifs with hθ
  swap
  --> hθ : ¬θ < 1  ⊢ f a ≤ rexp (↑a * (s / 2))
  · exact (IsPowerSum.of_sum lam hl hf).le_exp two_pos ha (hs.trans_eq (congrArg exp (by push_cast; /-> ⊢ s = 2 * (s / 2) -/ ring)))
  --> hθ : θ < 1  ⊢ f a ≤ rexp (↑a * (m1 - m0 + (rexp (m2 - 2 * m1 + m0) - 1) / (1 - θ) + θ ^ a / ↑a))
  have θ0 : 0 ≤ θ := sqrt_nonneg _
  set ρ := exp (m1 - m0) with hρ
  have ρ0 : 0 < ρ := exp_pos _
  have split a (ha : 0 < a) := (hf a ha).trans (Fintype.sum_eq_add_sum_subtype_ne _ i₀)
  --> split : ∀ (a : ℕ), 0 < a → f a = lam i₀ ^ a + ∑ i, lam ↑i ^ a
  have rest : ∑ i : {i // i ≠ i₀}, lam i ^ 2 ≤ (θ * ρ) ^ 2 := by
    have : exp (s - 2 * (m1 - m0)) - 1 ≤ θ ^ 2 := sq_sqrt'.symm ▸ le_max_left _ _
    have e : exp (s - 2 * (m1 - m0)) * ρ ^ 2 = exp s := by rw [← exp_nat_mul, ← exp_add]; /-> ⊢ rexp (s - 2 * (m1 - m0) + ↑2 * (m1 - m0)) = rexp s -/ simp
    grw [mul_pow, ← this]
    --> ⊢ ∑ i, lam ↑i ^ 2 ≤ (rexp (s - 2 * (m1 - m0)) - 1) * ρ ^ 2
    linarith [split 2 two_pos, pow_le_pow_left₀ ρ0.le top 2]
  have hT : (θ * ρ + lam i₀) * exp m1 ≤ exp m2 + θ * ρ * lam i₀ * exp m0 := by
    have := hl i₀
    --> this : 0 ≤ lam i₀
    grw [h1, ← h0, ← h2, hg, hg, hg, Finset.mul_sum, Finset.mul_sum, ← Finset.sum_add_distrib]
    --> ⊢ ∑ i, (θ * ρ + lam i₀) * (lam i ^ (l + 1) * c i) ≤ ∑ x, (lam x ^ (l + 2) * c x + θ * ρ * lam i₀ * (lam x ^ l * c x))
    refine Finset.sum_le_sum fun i _ => ?_
    --> i : ι;  x✝ : i ∈ Finset.univ
    --> ⊢ (θ * ρ + lam i₀) * (lam i ^ (l + 1) * c i) ≤ lam i ^ (l + 2) * c i + θ * ρ * lam i₀ * (lam i ^ l * c i)
    rcases eq_or_ne i i₀ with rfl | hi
    --> hmax : ∀ (i_1 : ι), lam i_1 ≤ lam i;  top : ρ ≤ lam i
    --> split : ∀ (a : ℕ), 0 < a → f a = lam i ^ a + ∑ i_1, lam ↑i_1 ^ a
    --> rest : ∑ i_1, lam ↑i_1 ^ 2 ≤ (θ * ρ) ^ 2;  this : 0 ≤ lam i
    --> ⊢ (θ * ρ + lam i) * (lam i ^ (l + 1) * c i) ≤ lam i ^ (l + 2) * c i + θ * ρ * lam i * (lam i ^ l * c i)
    · exact le_of_eq (by ring)
    --> hi : i ≠ i₀
    have := le_of_pow_le_pow_left₀ two_ne_zero (by positivity) ((pow_le_powerSum (fun i => hl _) (⟨i, hi⟩ : {i // i ≠ i₀}) 2).trans rest)
    --> this : lam ↑⟨i, hi⟩ ≤ θ * ρ
    linear_combination mul_nonneg (mul_nonneg (sub_nonneg.2 this) (sub_nonneg.2 (hmax i))) (mul_nonneg (pow_nonneg (hl i) l) (hc i))
  have up : lam i₀ ≤ ρ * exp ((exp (m2 - 2 * m1 + m0) - 1) / (1 - θ)) := by
    have := sub_pos.2 hθ
    --> this : 0 < 1 - θ
    grw [← add_one_le_exp, div_add_one this.ne', ← mul_div_assoc, le_div_iff₀ this]
    --> ⊢ lam i₀ * (1 - θ) ≤ ρ * (rexp (m2 - 2 * m1 + m0) - 1 + (1 - θ))
    rw [show exp m2 = exp (m2 - 2 * m1 + m0) * ρ * ρ * exp m0 by simp only [hρ, ← exp_add]; congr 1; /-> ⊢ m2 = m2 - 2 * m1 + m0 + (m1 - m0) + (m1 - m0) + m0 -/ ring,
      show exp m1 = ρ * exp m0 by rw [← exp_add, sub_add_cancel]] at hT
    --> hT : (θ * ρ + lam i₀) * (ρ * rexp m0) ≤ rexp (m2 - 2 * m1 + m0) * ρ * ρ * rexp m0 + θ * ρ * lam i₀ * rexp m0
    exact le_of_mul_le_mul_left (by linarith) (mul_pos ρ0 (exp_pos m0))
  have := hl i₀
  --> this : 0 ≤ lam i₀
  grw [split a (by omega), (IsPowerSum.of_sum (fun i : {i // i ≠ i₀} => lam i) (fun _ => hl _) fun _ _ => rfl).le_pow
    (by positivity) two_pos ha rest, mul_add, mul_div_cancel₀ _ (by positivity), exp_add, exp_nat_mul, exp_add, ← hρ, ← up,
    ← add_one_le_exp, top]
  --> ⊢ lam i₀ ^ a + (θ * lam i₀) ^ a ≤ lam i₀ ^ a * (θ ^ a + 1)
  exact le_of_eq (by ring)

end BC.Boot
end

section -- BC.Boot.Defect
/-! Boxes in which each direction is periodic, twisted or open. -/

namespace BC.Boot

noncomputable section

open Real Matrix Numerics Finset Value

variable {k k2 k3 a b c a' b' c' : ℕ} {ε p : ℝ}

def bond (k : ℕ) (s t : Fin 3) : ℝ := bt_C k s t

def Wd (k2 b k3 c : ℕ) (σ : Layer b c) : ℝ := ∏ i, ∏ j,
  w0 (σ i j) * bond (bt_at k3 j) (σ i j) (σ i (finRotate c j)) * bond (bt_at k2 i) (σ i j) (σ (finRotate b i) j)

def Td (k k2 b k3 c : ℕ) : Matrix (Layer b c) (Layer b c) ℝ := transfer (Wd k2 b k3 c) (layerV (bond k) b c)

/-- The partition function of the `a × b × c` box whose directions have the kinds `k`, `k2` and `k3`. -/
def Zd (k a k2 b k3 c : ℕ) : ℝ :=
  ∑ σ : Fin a → Layer b c, ∏ i, Wd k2 b k3 c (σ i) * layerV (bond (bt_at k i)) b c (σ i) (σ (finRotate a i))

theorem left_pos (k s : ℕ) : 0 < bt_left k s := by unfold bt_left bt_msg; /-> ⊢ 0 < if k < 2 then 1 else if k = 2 then if s = 0 then 1.4 else if s = 1 then 0.763091 else 0.4374902 else if 2 - s = 0 then 1.4 else if 2 - s = 1 then 0.763091 else 0.4374902 -/ positivity

theorem bond_pos (s t : Fin 3) : 0 < bond k s t := by
  have := left_pos k s
  --> this : 0 < bt_left k ↑s
  have := left_pos 2 t
  --> this : 0 < bt_left 2 ↑t
  unfold bond bt_C bt_B
  --> ⊢ 0 < if k = 0 then rexp (2 / 3 * ((1 - ↑↑s) * (1 - ↑↑t))) else if k = 1 then rexp (2 / 3 * ((1 - ↑↑s) * (1 - ↑(2 - ↑t)))) else bt_left k ↑s * bt_left 2 ↑t
  positivity

theorem Wd_pos (σ : Layer b c) : 0 < Wd k2 b k3 c σ :=
  prod_pos fun _ _ => prod_pos fun _ _ => mul_pos (mul_pos (exp_pos _) (bond_pos ..)) (bond_pos ..)

theorem Zd_pos : 0 < Zd k a k2 b k3 c :=
  sum_pos (fun _ _ => prod_pos fun _ _ => mul_pos (Wd_pos _) (layerV_pos bond_pos ..)) univ_nonempty

theorem Zd_comm12 : Zd k a k2 b k3 c = Zd k2 b k a k3 c := by
  refine Fintype.sum_equiv (.piComm _) _ _ fun σ => ?_
  --> σ : Fin a → Fin b → Fin c → Fin 3
  --> ⊢ ∏ i, Wd k2 b k3 c (σ i) * layerV (bond (bt_at k ↑i)) b c (σ i) (σ ((finRotate a) i)) = ∏ i, Wd k a k3 c ((Equiv.piComm fun a b => Fin c → Fin 3) σ i) * layerV (bond (bt_at k2 ↑i)) a c ((Equiv.piComm fun a b => Fin c → Fin 3) σ i) ((Equiv.piComm fun a b => Fin c → Fin 3) σ ((finRotate b) i))
  simp only [Wd, layerV_eq, ← prod_mul_distrib]
  rw [prod_comm]
  exact prod_congr rfl fun _ _ => prod_congr rfl fun _ _ => prod_congr rfl fun _ _ => mul_right_comm ..

theorem Zd_comm23 : Zd k a k2 b k3 c = Zd k a k3 c k2 b :=
  Fintype.sum_equiv (.piCongrRight fun _ => .piComm _) _ _ fun _ => prod_congr rfl fun _ _ => congrArg₂ _
    (prod_comm.trans (prod_congr rfl fun _ _ => prod_congr rfl fun _ _ => mul_right_comm ..)) (layerV_swap ..).symm

theorem Zd_rot : Zd k a k2 b k3 c = Zd k2 b k3 c k a := Zd_comm12.trans Zd_comm23

theorem Zd_comm13 : Zd k a k2 b k3 c = Zd k3 c k2 b k a := Zd_rot.trans Zd_comm12

theorem Zd_succ : Zd k (a + 1) k2 b k3 c = (Td 0 k2 b k3 c ^ a * Td k k2 b k3 c).trace := by
  refine Eq.trans ?_ ((trace_ofFn_prod (fun i => Td (bt_at k i) k2 b k3 c) a.succ_pos).symm.trans ?_)
  --> ⊢ Zd k (a + 1) k2 b k3 c = ∑ σ, ∏ i, Td (bt_at k ↑i) k2 b k3 c (σ i) (σ ((finRotate a.succ) i))
  · refine sum_congr rfl fun σ _ => ?_
    --> σ : Fin (a + 1) → Layer b c;  x✝ : σ ∈ univ
    --> ⊢ ∏ i, Wd k2 b k3 c (σ i) * layerV (bond (bt_at k ↑i)) b c (σ i) (σ ((finRotate (a + 1)) i)) = …
    simp only [Td, transfer, of_apply, prod_mul_distrib, Equiv.prod_comp (finRotate _) fun i => √(Wd k2 b k3 c (σ i))]
    --> ⊢ (∏ x, Wd k2 b k3 c (σ x)) * ∏ x, layerV (bond (bt_at k ↑x)) b c (σ x) (σ ((finRotate (a + 1)) x)) = ((∏ x, √(Wd k2 b k3 c (σ x))) * ∏ x, layerV (bond (bt_at k ↑x)) b c (σ x) (σ ((finRotate a.succ) x))) * ∏ i, √(Wd k2 b k3 c (σ i))
    rw [mul_right_comm]
    --> ⊢ … = ((∏ x, √(Wd k2 b k3 c (σ x))) * ∏ i, √(Wd k2 b k3 c (σ i))) * …
    simp only [← prod_mul_distrib, mul_self_sqrt (Wd_pos _).le]
  --> ⊢ (List.ofFn fun i => Td (bt_at k ↑i) k2 b k3 c).prod.trace = (Td 0 k2 b k3 c ^ a * Td k k2 b k3 c).trace
  · rw [trace_mul_comm]
    --> ⊢ (List.ofFn fun i => Td (bt_at k ↑i) k2 b k3 c).prod.trace = (Td k k2 b k3 c * Td 0 k2 b k3 c ^ a).trace
    simp [bt_at]

theorem Zd_zero (ha : 0 < a) : Zd 0 a k2 b k3 c = (Td 0 k2 b k3 c ^ a).trace := by
  obtain ⟨a, rfl⟩ := Nat.exists_eq_add_one.2 ha
  --> ha : 0 < a + 1  ⊢ Zd 0 (a + 1) k2 b k3 c = (Td 0 k2 b k3 c ^ (a + 1)).trace
  rw [Zd_succ, pow_succ]

theorem Td_psd : (Td 0 k2 b k3 c).PosSemidef := transfer_psd _ (rp0.layer b c).psd

theorem Td_zero : Td 0 0 b 0 c = T3 b c := by
  refine congrArg (transfer · _) (funext fun σ => ?_)
  --> σ : Layer b c  ⊢ Wd 0 b 0 c σ = layerW w0 B0 b c σ
  simp only [Wd, bt_at, ite_self, layerW_eq]
  --> ⊢ ∏ x, ∏ x_1, w0 (σ x x_1) * bond 0 (σ x x_1) (σ x ((finRotate c) x_1)) * bond 0 (σ x x_1) (σ ((finRotate b) x) x_1) = ∏ i, ∏ j, w0 (σ i j) * B0 (σ i j) (σ i ((finRotate c) j)) * B0 (σ i j) (σ ((finRotate b) i) j)
  rfl

theorem Zd_sum : IsPowerSum fun a => Zd 0 a k2 b k3 c := .of_trace Td_psd fun _ => Zd_zero

theorem Zd_le_exp (ha : 0 < a) (hb : 0 < b) (haa : a ≤ a') (hbb : b ≤ b') (h : Zd 0 a 0 b k c ≤ exp (a * (b * p))) :
    Zd 0 a' 0 b' k c ≤ exp (a' * (b' * p)) := by
  refine Zd_sum.le_exp ha haa ?_
  --> ⊢ Zd 0 a 0 b' k c ≤ rexp (↑a * (↑b' * p))
  rw [Zd_comm12, mul_left_comm] at h ⊢
  --> h : Zd 0 b 0 a k c ≤ rexp (↑b * (↑a * p))  ⊢ Zd 0 b' 0 a k c ≤ rexp (↑b' * (↑a * p))
  exact Zd_sum.le_exp hb hbb h

/-! ### Open directions -/

def ends (k : ℕ) (σ : Layer b c) : ℝ := ∏ i, ∏ j, bt_left k (σ i j)

def endVec (k k2 b k3 c : ℕ) (σ : Layer b c) : ℝ := √(Wd k2 b k3 c σ) * ends k σ

theorem Zd_open (hk : 2 ≤ k) : Zd k (a + 1) k2 b k3 c = endVec 2 k2 b k3 c ⬝ᵥ Td 0 k2 b k3 c ^ a *ᵥ endVec k k2 b k3 c := by
  have : Td k k2 b k3 c = vecMulVec (endVec k k2 b k3 c) (endVec 2 k2 b k3 c) := by
    ext σ τ
    --> σ τ : Layer b c  ⊢ Td k k2 b k3 c σ τ = vecMulVec (endVec k k2 b k3 c) (endVec 2 k2 b k3 c) σ τ
    simp only [Td, transfer, of_apply, layerV_eq, bond, bt_C, if_neg (by omega : k ≠ 0), if_neg (by omega : k ≠ 1),
      prod_mul_distrib, vecMulVec_apply, endVec, ends]
    --> ⊢ √(Wd k2 b k3 c σ) * ((∏ x, ∏ x_1, bt_left k ↑(σ x x_1)) * ∏ x, ∏ x_1, bt_left 2 ↑(τ x x_1)) * √(Wd k2 b k3 c τ) = (√(Wd k2 b k3 c σ) * ∏ x, ∏ x_1, bt_left k ↑(σ x x_1)) * (√(Wd k2 b k3 c τ) * ∏ x, ∏ x_1, bt_left 2 ↑(τ x x_1))
    ring
  rw [Zd_succ, this, mul_vecMulVec, trace_vecMulVec, dotProduct_comm]

theorem spectral_open (k2 b k3 c : ℕ) : Spectral (fun a => Zd 0 a k2 b k3 c) fun l => Zd 2 (l + 1) k2 b k3 c :=
  .of_matrix Td_psd _ zero_le_one (fun _ => Zd_zero) fun _ => (Zd_open le_rfl).trans (mul_one _).symm

/-! ### Twisted directions -/

theorem val_rev (s : Fin 3) : s.rev.val = 2 - s := by simp

theorem bond_one (s t : Fin 3) : bond 1 s t = B0 s t.rev := congrArg (bt_B s) (val_rev t).symm

theorem bond_rev (hk : k < 2) (s t : Fin 3) : bond k s.rev t.rev = bond k s t := by
  have (s t : Fin 3) : B0 s.rev t.rev = B0 s t := by simp [B0, sp_rev]
  interval_cases k
  --> hk : 0 < 2  ⊢ bond 0 s.rev t.rev = bond 0 s t
  · exact this s t
  --> hk : 1 < 2  ⊢ bond 1 s.rev t.rev = bond 1 s t
  · simp only [bond_one, this]

theorem Wd_flip (h2 : k2 < 2) (h3 : k3 < 2) (σ : Layer b c) : Wd k2 b k3 c (layerFlip σ) = Wd k2 b k3 c σ := by
  have (s : Fin 3) : w0 s.rev = w0 s := by simp [w0, sp_rev]
  have h {k i : ℕ} (h : k < 2) := @bond_rev (bt_at k i) (by unfold bt_at; /-> k i : ℕ;  h : k < 2  ⊢ (if i = 0 then k else 0) < 2 -/ split_ifs <;> omega)
  --> h : ∀ {k i : ℕ}, k < 2 → ∀ (s t : Fin 3), bond (bt_at k i) s.rev t.rev = bond (bt_at k i) s t
  simp only [Wd, layerFlip, h h2, h h3, this]

theorem commute_projM (h2 : k2 < 2) (h3 : k3 < 2) : Commute (Td 0 k2 b k3 c) (projM ε b c) := by
  refine ((Commute.one_right _).add_right (.smul_right ?_ _)).smul_right _
  --> ⊢ Commute (Td 0 k2 b k3 c) (flipM b c)
  ext σ τ
  --> σ τ : Layer b c  ⊢ (Td 0 k2 b k3 c * flipM b c) σ τ = (flipM b c * Td 0 k2 b k3 c) σ τ
  have : layerV (bond 0) b c σ (layerFlip τ) = layerV (bond 0) b c (layerFlip σ) τ := by
    simp only [layerV_eq, layerFlip, ← bond_rev two_pos (σ _ _), Fin.rev_rev]
  rw [mul_flipM]
  --> ⊢ Td 0 k2 b k3 c σ (layerFlip τ) = (flipM b c * Td 0 k2 b k3 c) σ τ
  simp [Matrix.mul_apply, flipM, Td, transfer, Wd_flip h2 h3, this]

theorem projM_idem (hε : ε * ε = 1) : IsIdempotentElem (projM ε b c) := by
  have ff : flipM b c * flipM b c = 1 := by ext σ τ; rw [mul_flipM]; /-> σ τ : Layer b c  ⊢ flipM b c σ (layerFlip τ) = 1 σ τ -/ simp [flipM, flip_flip.injective.eq_iff, Matrix.one_apply]
  simp only [IsIdempotentElem, projM, smul_mul_assoc, mul_smul_comm, mul_add, add_mul, mul_one, one_mul, ff]
  --> ⊢ (1 / 2) • ((1 / 2) • (1 + ε • flipM b c) + ε • (1 / 2) • (flipM b c + ε • 1)) = (1 / 2) • (1 + ε • flipM b c)
  match_scalars <;> linarith

theorem projM_symm : (projM ε b c)ᵀ = projM ε b c := by
  have ft : (flipM b c)ᵀ = flipM b c := by ext σ τ; /-> σ τ : Layer b c  ⊢ (flipM b c)ᵀ σ τ = flipM b c σ τ -/ exact if_congr (flip_flip.eq_iff.trans eq_comm) rfl rfl
  simp [projM, ft]

/-- The trace over the even (`ε = 1`) or odd (`ε = -1`) states. -/
def Ze (ε : ℝ) (a k2 b k3 c : ℕ) : ℝ := (Zd 0 a k2 b k3 c + ε * Zd 1 a k2 b k3 c) / 2

theorem Zd_one (h2 : k2 < 2) (h3 : k3 < 2) (ha : 0 < a) : Zd 1 a k2 b k3 c = (Td 0 k2 b k3 c ^ a * flipM b c).trace := by
  obtain ⟨a, rfl⟩ := Nat.exists_eq_add_one.2 ha
  --> ha : 0 < a + 1  ⊢ Zd 1 (a + 1) k2 b k3 c = (Td 0 k2 b k3 c ^ (a + 1) * flipM b c).trace
  rw [Zd_succ, pow_succ, mul_assoc]
  --> ⊢ (Td 0 k2 b k3 c ^ a * Td 1 k2 b k3 c).trace = (Td 0 k2 b k3 c ^ a * (Td 0 k2 b k3 c * flipM b c)).trace
  congr 2
  --> ⊢ Td 1 k2 b k3 c = Td 0 k2 b k3 c * flipM b c
  ext σ τ
  --> σ τ : Layer b c  ⊢ Td 1 k2 b k3 c σ τ = (Td 0 k2 b k3 c * flipM b c) σ τ
  simp only [mul_flipM, Td, transfer, of_apply, Wd_flip h2 h3, layerV_eq, bond_one]
  --> ⊢ (√(Wd k2 b k3 c σ) * ∏ x, ∏ x_1, B0 (σ x x_1) (τ x x_1).rev) * √(Wd k2 b k3 c τ) = (√(Wd k2 b k3 c σ) * ∏ i, ∏ j, bond 0 (σ i j) (layerFlip τ i j)) * √(Wd k2 b k3 c τ)
  rfl

theorem Zsec_eq (ha : 0 < a) : Zsec ε a b c = Ze ε a 0 b 0 c := by
  simp only [Ze, Zsec, Zd_zero ha, Zd_one two_pos two_pos ha, Td_zero, trace, diag_apply, mul_flipM]

theorem Ze_eq (hε : ε * ε = 1) (h2 : k2 < 2) (h3 : k3 < 2) (a : ℕ) (ha : 0 < a) :
    Ze ε a k2 b k3 c = ((Td 0 k2 b k3 c * projM ε b c) ^ a).trace := by
  rw [(commute_projM h2 h3).mul_pow, (projM_idem hε).pow_eq ha.ne', Ze, Zd_zero ha, Zd_one h2 h3 ha]
  --> ⊢ ((Td 0 k2 b k3 c ^ a).trace + ε * (Td 0 k2 b k3 c ^ a * flipM b c).trace) / 2 = (Td 0 k2 b k3 c ^ a * projM ε b c).trace
  simp only [projM, mul_smul_comm, mul_add, mul_one, trace_smul, trace_add, smul_eq_mul]
  --> ⊢ … = 1 / 2 * (Td 0 k2 b k3 c ^ a).trace + 1 / 2 * (ε * (Td 0 k2 b k3 c ^ a * flipM b c).trace)
  ring

theorem sector_psd (hε : ε * ε = 1) (h2 : k2 < 2) (h3 : k3 < 2) : (Td 0 k2 b k3 c * projM ε b c).PosSemidef := by
  have := (@Td_psd k2 k3 b c).conjTranspose_mul_mul_same (projM ε b c)
  --> this : ((projM ε b c)ᴴ * Td 0 k2 b k3 c * projM ε b c).PosSemidef
  rwa [conjTranspose_eq_transpose_of_trivial, projM_symm, ← (commute_projM h2 h3).eq, mul_assoc, (projM_idem hε).eq] at this

theorem Ze_sum (hε : ε * ε = 1) (h2 : k2 < 2) (h3 : k3 < 2) : IsPowerSum fun a => Ze ε a k2 b k3 c :=
  .of_trace (sector_psd hε h2 h3) (Ze_eq hε h2 h3)

theorem spectral_even (v : Layer b c → ℝ) :
    Spectral (fun a => Ze 1 a 0 b 0 c) fun l => v ⬝ᵥ T3 b c ^ l *ᵥ v + v ⬝ᵥ T3 b c ^ l *ᵥ (v ∘ layerFlip) := by
  refine .of_matrix (sector_psd (mul_one 1) two_pos two_pos) (projM 1 b c *ᵥ v) zero_le_two (Ze_eq (mul_one 1) two_pos two_pos) fun l => ?_
  --> l : ℕ  ⊢ … = projM 1 b c *ᵥ v ⬝ᵥ (Td 0 0 b 0 c * projM 1 b c) ^ l *ᵥ projM 1 b c *ᵥ v * 2
  have hc := @commute_projM 0 0 b c 1 two_pos two_pos
  --> hc : Commute (Td 0 0 b 0 c) (projM 1 b c)
  have hi := @projM_idem b c 1 (mul_one 1)
  --> hi : IsIdempotentElem (projM 1 b c)
  have e : flipM b c *ᵥ v = v ∘ layerFlip := by ext σ; /-> σ : Layer b c  ⊢ (flipM b c *ᵥ v) σ = (v ∘ layerFlip) σ -/ simp [mulVec, dotProduct, flipM]
  rw [mulVec_mulVec, hc.mul_pow, mul_assoc, ← pow_succ, hi.pow_succ_eq, ← vecMul_transpose (projM 1 b c), projM_symm, ← dotProduct_mulVec,
    mulVec_mulVec, ← (hc.pow_left l).left_comm, hi.eq, ← mulVec_mulVec, Td_zero]
  --> ⊢ v ⬝ᵥ T3 b c ^ l *ᵥ v + v ⬝ᵥ T3 b c ^ l *ᵥ v ∘ layerFlip = v ⬝ᵥ T3 b c ^ l *ᵥ projM 1 b c *ᵥ v * 2
  simp only [projM, smul_mulVec, add_mulVec, one_mulVec, one_smul, e, mulVec_smul, mulVec_add, dotProduct_smul, dotProduct_add, smul_eq_mul]
  --> ⊢ … = 1 / 2 * (v ⬝ᵥ T3 b c ^ l *ᵥ v + v ⬝ᵥ T3 b c ^ l *ᵥ v ∘ layerFlip) * 2
  ring

theorem spectral_slab (b c : ℕ) : Spectral (fun a => Ze 1 a 0 b 0 c) fun l => Zd 2 (l + 1) 0 b 0 c + Zd 3 (l + 1) 0 b 0 c := by
  have : endVec 3 0 b 0 c = endVec 2 0 b 0 c ∘ layerFlip := by
    ext σ
    --> σ : Layer b c  ⊢ endVec 3 0 b 0 c σ = (endVec 2 0 b 0 c ∘ layerFlip) σ
    simp only [endVec, Function.comp, Wd_flip two_pos two_pos, ends, layerFlip, val_rev]
    --> ⊢ √(Wd 0 b 0 c σ) * ∏ i, ∏ j, bt_left 3 ↑(σ i j) = √(Wd 0 b 0 c σ) * ∏ x, ∏ x_1, bt_left 2 (2 - ↑(σ x x_1))
    rfl
  simpa only [Zd_open le_rfl, Zd_open (Nat.le_succ 2), this, Td_zero] using spectral_even (endVec 2 0 b 0 c)

theorem Zd_untwist (h1 : k < 2) (h2 : k2 < 2) (h3 : k3 < 2) (ha : 0 < a) : Zd k a k2 b k3 c ≤ Zd k2 b k3 c 0 a := by
  rw [← @Zd_rot 0]
  --> ⊢ Zd k a k2 b k3 c ≤ Zd 0 a k2 b k3 c
  interval_cases k
  --> h1 : 0 < 2  ⊢ Zd 0 a k2 b k3 c ≤ Zd 0 a k2 b k3 c
  · rfl
  --> h1 : 1 < 2  ⊢ Zd 1 a k2 b k3 c ≤ Zd 0 a k2 b k3 c
  · have := (@Ze_sum k2 k3 b c (-1) (by norm_num) h2 h3).nonneg ha
    --> this : 0 ≤ Ze (-1) a k2 b k3 c
    unfold Ze at this
    --> this : 0 ≤ (Zd 0 a k2 b k3 c + -1 * Zd 1 a k2 b k3 c) / 2
    linarith

/-! ### The orbifold -/

def Y (a b c : ℕ) : ℝ := (∑ k3 ∈ range 2, ∑ k2 ∈ range 2, ∑ k ∈ range 2, Zd k a k2 b k3 c) / 2

theorem Y_pos : 0 < Y a b c :=
  have h : (range 2).Nonempty := nonempty_range_add_one
  half_pos (sum_pos (fun _ _ => sum_pos (fun _ _ => sum_pos (fun _ _ => Zd_pos) h) h) h)

theorem Y_comm12 : Y a b c = Y b a c :=
  congrArg (· / 2) (sum_congr rfl fun _ _ => sum_comm.trans (sum_congr rfl fun _ _ => sum_congr rfl fun _ _ => Zd_comm12))

theorem Y_comm23 : Y a b c = Y a c b :=
  congrArg (· / 2) (sum_comm.trans (sum_congr rfl fun _ _ => sum_congr rfl fun _ _ => sum_congr rfl fun _ _ => Zd_comm23))

theorem Y_sum : IsPowerSum fun a => Y a b c :=
  (IsPowerSum.sum univ fun k3 : Fin 2 => .sum univ fun k2 : Fin 2 => @Ze_sum _ _ b c _ (mul_one 1) k2.2 k3.2).congr fun a _ => by
    --> ⊢ Y a b c = ∑ i, ∑ i_1, Ze 1 a (↑i_1) b (↑i) c
    simp [Y, Ze, sum_range, add_div]

theorem Y_le (ha : 0 < a) (hb : 0 < b) (hc : 0 < c) : Y a b c ≤ 8 * Ze 1 a 0 b 0 c := by
  have : Y a b c ≤ (∑ k3 ∈ range 2, ∑ k2 ∈ range 2, ∑ k ∈ range 2, Zd 0 a 0 b 0 c) / 2 := by
    unfold Y
    --> ⊢ (∑ k3 ∈ range 2, ∑ k2 ∈ range 2, ∑ k ∈ range 2, Zd k a k2 b k3 c) / 2 ≤ …
    gcongr with k3 h3 k2 h2 k h1
    --> k3 : ℕ;  h3 : k3 ∈ range 2;  k2 : ℕ;  h2 : k2 ∈ range 2;  k : ℕ;  h1 : k ∈ range 2
    --> ⊢ Zd k a k2 b k3 c ≤ Zd 0 a 0 b 0 c
    rw [mem_range] at h1 h2 h3
    --> h3 : k3 < 2;  h2 : k2 < 2;  h1 : k < 2
    exact (Zd_untwist h1 h2 h3 ha).trans ((Zd_untwist h2 h3 two_pos hb).trans (Zd_untwist h3 two_pos two_pos hc))
  simp only [sum_range_succ, sum_range_zero] at this
  --> this : Y a b c ≤ (0 + (0 + (0 + Zd 0 a 0 b 0 c + Zd 0 a 0 b 0 c) + (0 + Zd 0 a 0 b 0 c + Zd 0 a 0 b 0 c)) + (0 + (0 + Zd 0 a 0 b 0 c + Zd 0 a 0 b 0 c) + (0 + Zd 0 a 0 b 0 c + Zd 0 a 0 b 0 c))) / 2
  unfold Ze
  --> ⊢ Y a b c ≤ 8 * ((Zd 0 a 0 b 0 c + 1 * Zd 1 a 0 b 0 c) / 2)
  linarith [@Zd_pos 1 0 0 a b c]

theorem le_Y : Ze 1 a 0 b 0 c + Zd 0 a 0 b 1 c / 2 ≤ Y a b c := by
  have h k k2 k3 := @Zd_pos k k2 k3 a b c
  --> h : ∀ (k k2 k3 : ℕ), 0 < Zd k a k2 b k3 c
  simp only [Y, Ze, sum_range_succ, sum_range_zero]
  --> ⊢ (Zd 0 a 0 b 0 c + 1 * Zd 1 a 0 b 0 c) / 2 + Zd 0 a 0 b 1 c / 2 ≤ (0 + (0 + (0 + Zd 0 a 0 b 0 c + Zd 1 a 0 b 0 c) + (0 + Zd 0 a 1 b 0 c + Zd 1 a 1 b 0 c)) + (0 + (0 + Zd 0 a 0 b 1 c + Zd 1 a 0 b 1 c) + (0 + Zd 0 a 1 b 1 c + Zd 1 a 1 b 1 c))) / 2
  linarith [h 0 1 0, h 1 1 0, h 1 0 1, h 0 1 1, h 1 1 1]

theorem Ze_le_Y : Ze 1 a 0 b 0 c ≤ Y a b c := le_of_add_le_of_nonneg_left le_Y (half_pos Zd_pos).le

end

end BC.Boot
end

section -- BC.Boot.Fixed
/-! Sums of products of nonnegative numbers in fixed point, with directed rounding. -/

namespace BC.Boot

open Numerics Finset

variable {u m n b c : ℕ} {x y κ : ℝ}

def Fix (u n : ℕ) (x : ℝ) : Prop := 0 ≤ x ∧ (u = 0 → n ≤ x * 288230376151711744) ∧ (u = 1 → x * 288230376151711744 ≤ n)

theorem floor_spec (h0 : 0 ≤ x) (h : x < 2 ^ n) : fx_floor n x ≤ x ∧ x < fx_floor n x + 1 := by
  induction n generalizing x with
  --> h : x < 2 ^ 0  ⊢ ↑(fx_floor 0 x) ≤ x ∧ x < ↑(fx_floor 0 x) + 1
  | zero => rw [fx_floor, if_pos rfl, Nat.cast_zero, zero_add]; /-> ⊢ 0 ≤ x ∧ x < 1 -/ exact ⟨h0, h⟩
  | succ n ih =>
    --> ih : ∀ {x : ℝ}, 0 ≤ x → x < 2 ^ n → ↑(fx_floor n x) ≤ x ∧ x < ↑(fx_floor n x) + 1
    --> h : x < 2 ^ (n + 1)  ⊢ ↑(fx_floor (n + 1) x) ≤ x ∧ x < ↑(fx_floor (n + 1) x) + 1
    obtain ⟨h1, h2⟩ := ih (x := x * 0.5) (by positivity) (by linear_combination h / 2)
    --> h1 : ↑(fx_floor n (x * 0.5)) ≤ x * 0.5;  h2 : x * 0.5 < ↑(fx_floor n (x * 0.5)) + 1
    rw [fx_floor, if_neg n.succ_ne_zero, Nat.add_sub_cancel, fx_bit]
    --> ⊢ ↑(if x < ↑(2 * fx_floor n (x * 0.5) + 1) then 2 * fx_floor n (x * 0.5) else 2 * fx_floor n (x * 0.5) + 1) ≤ x ∧ x < ↑(if x < ↑(2 * fx_floor n (x * 0.5) + 1) then 2 * fx_floor n (x * 0.5) else 2 * fx_floor n (x * 0.5) + 1) + 1
    split_ifs with c <;> push_cast at c ⊢
    --> c : x < 2 * ↑(fx_floor n (x * 0.5)) + 1
    --> ⊢ 2 * ↑(fx_floor n (x * 0.5)) ≤ x ∧ x < 2 * ↑(fx_floor n (x * 0.5)) + 1
    exacts [⟨by linear_combination 2 * h1, c⟩, ⟨not_lt.1 c, by linear_combination 2 * h2⟩]

theorem mul_spec (m n : ℕ) : fx_mul 0 m n * 288230376151711744 ≤ m * n ∧ m * n ≤ fx_mul 1 m n * 288230376151711744 := by
  have h := Nat.mul_le_mul (m.mod_lt (y := 536870912) (by decide)).le (n.mod_lt (y := 536870912) (by decide)).le
  --> h : m % 536870912 * (n % 536870912) ≤ 536870912 * 536870912
  have e (a b c d : ℕ) : (536870912 * a + b) * (536870912 * c + d) = 288230376151711744 * (a * c) + 536870912 * (a * d + b * c) + b * d := by ring
  rw [← congrArg₂ (· * ·) (m.div_add_mod 536870912) (n.div_add_mod 536870912), e, fx_mul, fx_mul]
  omega

def flat : Layer b c ≃ (Fin (b * c) → Fin 3) := (Equiv.curry ..).symm.trans (finProdFinEquiv.arrowCongr (.refl _))

theorem flat_apply (σ : Layer b c) (i j) : flat σ (finProdFinEquiv (i, j)) = σ i j := by simp [flat]

def code (σ : Layer b c) : ℕ := finFunctionFinEquiv (flat σ)

theorem digit_code (σ : Layer b c) (i : Fin b) (j : Fin c) : code σ / 3 ^ (j + c * i) % 3 = σ i j := by
  rw [← flat_apply σ, ← finFunctionFinEquiv.symm_apply_apply (flat σ)]
  --> ⊢ code σ / 3 ^ (↑j + c * ↑i) % 3 = ↑(finFunctionFinEquiv.symm (finFunctionFinEquiv (flat σ)) (finProdFinEquiv (i, j)))
  rfl

theorem sum_code {α : Type} [AddCommMonoid α] (f : ℕ → α) : ∑ x ∈ range (3 ^ (b * c)), f x = ∑ σ : Layer b c, f (code σ) :=
  (sum_range _).trans ((flat.trans finFunctionFinEquiv).sum_comp _).symm

namespace Fix

theorem of (h : 0 ≤ x ∧ x ≤ 64) : Fix u (fx_of u x) x := by
  obtain ⟨h1, h2⟩ := floor_spec (x := x * 288230376151711744 + 0.5) (n := 65) (by linarith only [h.1]) (by linarith only [h.2])
  --> h1 : ↑(fx_floor 65 (x * 288230376151711744 + 0.5)) ≤ x * 288230376151711744 + 0.5
  --> h2 : x * 288230376151711744 + 0.5 < ↑(fx_floor 65 (x * 288230376151711744 + 0.5)) + 1
  rw [fx_of]
  --> ⊢ Fix u (fx_floor 65 (x * 288230376151711744 + 0.5) + 2 * u - 1) x
  generalize fx_floor _ _ = m at h1 h2
  --> m : ℕ;  h1 : ↑m ≤ x * 288230376151711744 + 0.5;  h2 : x * 288230376151711744 + 0.5 < ↑m + 1
  --> ⊢ Fix u (m + 2 * u - 1) x
  refine ⟨h.1, ?_, ?_⟩ <;> rintro rfl
  --> ⊢ ↑(m + 2 * 0 - 1) ≤ x * 288230376151711744
  · cases m <;> push_cast at h1 ⊢ <;> linarith only [h.1, h1]
  --> ⊢ x * 288230376151711744 ≤ ↑(m + 2 * 1 - 1)
  · push_cast; /-> ⊢ x * 288230376151711744 ≤ ↑m + 1 -/ linarith only [h2]

theorem congr (h : Fix u n x) (e : x = y) : Fix u n y := e ▸ h

theorem down (h : Fix 0 n (κ * x)) (hκ : 0 < κ) : n / (κ * 288230376151711744) ≤ x :=
  (div_le_iff₀ (by positivity)).2 ((h.2.1 rfl).trans_eq (by ring))

theorem up (h : Fix 1 n (κ * x)) (hκ : 0 < κ) : x ≤ n / (κ * 288230376151711744) :=
  (le_div_iff₀ (by positivity)).2 ((h.2.2 rfl).trans_eq' (by ring))

theorem add (hx : Fix u m x) (hy : Fix u n y) : Fix u (m + n) (x + y) := by
  rw [Fix, Nat.cast_add, add_mul]
  --> ⊢ 0 ≤ x + y ∧ (u = 0 → ↑m + ↑n ≤ x * 288230376151711744 + y * 288230376151711744) ∧ (u = 1 → x * 288230376151711744 + y * 288230376151711744 ≤ ↑m + ↑n)
  exact ⟨add_nonneg hx.1 hy.1, fun h => add_le_add (hx.2.1 h) (hy.2.1 h), fun h => add_le_add (hx.2.2 h) (hy.2.2 h)⟩

theorem mul (hx : Fix u m x) (hy : Fix u n y) : Fix u (fx_mul u m n) (x * y) := by
  have h := mul_spec m n
  --> h : fx_mul 0 m n * 288230376151711744 ≤ m * n ∧ m * n ≤ fx_mul 1 m n * 288230376151711744
  simp only [← Nat.cast_le (α := ℝ), Nat.cast_mul, Nat.cast_ofNat] at h
  --> h : ↑(fx_mul 0 m n) * 288230376151711744 ≤ ↑m * ↑n ∧ ↑m * ↑n ≤ ↑(fx_mul 1 m n) * 288230376151711744
  refine ⟨mul_nonneg hx.1 hy.1, ?_, ?_⟩ <;> rintro rfl
  --> hx : Fix 0 m x;  hy : Fix 0 n y  ⊢ ↑(fx_mul 0 m n) ≤ x * y * 288230376151711744
  · linear_combination (h.1 + mul_le_mul (hx.2.1 rfl) (hy.2.1 rfl) n.cast_nonneg (mul_nonneg hx.1 (Nat.ofNat_nonneg _))) / 288230376151711744
  --> hx : Fix 1 m x;  hy : Fix 1 n y  ⊢ x * y * 288230376151711744 ≤ ↑(fx_mul 1 m n)
  · linear_combination (h.2 + mul_le_mul (hx.2.2 rfl) (hy.2.2 rfl) (mul_nonneg hy.1 (Nat.ofNat_nonneg _)) m.cast_nonneg) / 288230376151711744

theorem sum {ι : Type} {S : Finset ι} {n : ι → ℕ} {x : ι → ℝ} (h : ∀ i ∈ S, Fix u (n i) (x i)) : Fix u (∑ i ∈ S, n i) (∑ i ∈ S, x i) := by
  induction S using Finset.cons_induction with
  --> h : ∀ i ∈ ∅, Fix u (n i) (x i)  ⊢ Fix u (∑ i ∈ ∅, n i) (∑ i ∈ ∅, x i)
  | empty => simp only [Fix, sum_empty, Nat.cast_zero, zero_mul, le_refl, implies_true, and_self]
  | cons i S hi ih =>
    --> i : ι;  hi : i ∉ S;  ih : (∀ i ∈ S, Fix u (n i) (x i)) → Fix u (∑ i ∈ S, n i) (∑ i ∈ S, x i)
    --> h : ∀ i_1 ∈ cons i S hi, Fix u (n i_1) (x i_1)
    --> ⊢ Fix u (∑ i ∈ cons i S hi, n i) (∑ i ∈ cons i S hi, x i)
    rw [sum_cons, sum_cons]
    --> ⊢ Fix u (n i + ∑ x ∈ S, n x) (x i + ∑ x_1 ∈ S, x x_1)
    exact (h i (mem_cons_self ..)).add (ih fun j hj => h j (mem_cons_of_mem hj))

theorem sites {W F : ℕ → ℕ} {f : Fin b → Fin c → ℝ} (h0 : W 0 = 288230376151711744) (hW : ∀ n, W (n + 1) = fx_mul u (W n) (F n))
    (hF : ∀ (i : Fin b) (j : Fin c), Fix u (F (j + c * i)) (κ * f i j)) : Fix u (W (b * c)) (κ ^ (b * c) * ∏ i, ∏ j, f i j) := by
  have (n : ℕ) (g : Fin n → ℝ) (h : ∀ p : Fin n, Fix u (F p) (g p)) : Fix u (W n) (∏ p, g p) := by
    induction n with
    --> g : Fin 0 → ℝ;  h : ∀ (p : Fin 0), Fix u (F ↑p) (g p)  ⊢ Fix u (W 0) (∏ p, g p)
    | zero => simp only [Fix, h0, Fin.prod_univ_zero, zero_le_one, Nat.cast_ofNat, one_mul, le_refl, implies_true, and_self]
    --> ih : ∀ (g : Fin n → ℝ), (∀ (p : Fin n), Fix u (F ↑p) (g p)) → Fix u (W n) (∏ p, g p)
    --> g : Fin (n + 1) → ℝ;  h : ∀ (p : Fin (n + 1)), Fix u (F ↑p) (g p)  ⊢ Fix u (W (n + 1)) (∏ p, g p)
    | succ n ih => rw [hW, Fin.prod_univ_castSucc]; /-> ⊢ Fix u (fx_mul u (W n) (F n)) ((∏ i, g i.castSucc) * g (Fin.last n)) -/ exact (ih _ fun p => h p.castSucc).mul (h (.last n))
  refine (this _ (fun p => κ * f.uncurry (finProdFinEquiv.symm p)) (finProdFinEquiv.surjective.forall.2 fun p => ?_)).congr ?_
  --> p : Fin b × Fin c
  --> ⊢ Fix u (F ↑(finProdFinEquiv p)) (κ * Function.uncurry f (finProdFinEquiv.symm (finProdFinEquiv p)))
  · rw [Equiv.symm_apply_apply]; /-> ⊢ Fix u (F ↑(finProdFinEquiv p)) (κ * Function.uncurry f p) -/ exact hF _ _
  --> ⊢ ∏ p, κ * Function.uncurry f (finProdFinEquiv.symm p) = κ ^ (b * c) * ∏ i, ∏ j, f i j
  · rw [prod_mul_distrib, Fin.prod_const, Equiv.prod_comp, Fintype.prod_prod_type]; /-> ⊢ κ ^ (b * c) * ∏ x, ∏ y, Function.uncurry f (x, y) = κ ^ (b * c) * ∏ i, ∏ j, f i j -/ rfl

/-- Each pass applies `M` to the leading digit, and moves it to the end. -/
theorem passes {M v : ℕ → ℕ → ℕ} {B : Fin 3 → Fin 3 → ℝ} {f : Layer b c → ℝ} (hM : ∀ s t : Fin 3, Fix u (M s t) (κ * B s t))
    (hv : ∀ i < b * c, ∀ x, v (i + 1) x = ∑ t : Fin 3, fx_mul u (M (x % 3) t) (v i (x / 3 + t * 3 ^ (b * c - 1))))
    (h0 : ∀ σ, Fix u (v 0 (code σ)) (f σ)) (σ : Layer b c) : Fix u (v (b * c) (code σ)) (κ ^ (b * c) * ∑ τ, layerV B b c σ τ * f τ) := by
  have e {i} (σ : Fin (i + 1) → Fin 3) : (finFunctionFinEquiv σ : ℕ) = σ 0 + 3 * finFunctionFinEquiv (Fin.tail σ) := by
    simp [Fin.sum_univ_succ, mul_sum, Fin.tail, pow_succ', mul_left_comm]
  have (i m h : ℕ) (hi : i + m = b * c) (σ) (g : (Fin i → Fin 3) → ℝ) (hg : ∀ τ, Fix u (v 0 (h + finFunctionFinEquiv τ * 3 ^ m)) (g τ)) :
      Fix u (v i (finFunctionFinEquiv σ + 3 ^ i * h)) (∑ τ, ringV (fun s t => κ * B s t) i σ τ * g τ) := by
    induction i generalizing m h with
    --> hi : 0 + m = b * c;  σ : Fin 0 → Fin 3;  g : (Fin 0 → Fin 3) → ℝ
    --> hg : ∀ (τ : Fin 0 → Fin 3), Fix u (v 0 (h + ↑(finFunctionFinEquiv τ) * 3 ^ m)) (g τ)
    --> ⊢ Fix u (v 0 (↑(finFunctionFinEquiv σ) + 3 ^ 0 * h)) (∑ τ, ringV (fun s t => κ * B s t) 0 σ τ * g τ)
    | zero => simpa [ringV] using hg _
    | succ i ih =>
      --> ih : ∀ (m h : ℕ), i + m = b * c → ∀ (σ : Fin i → Fin 3) (g : (Fin i → Fin 3) → ℝ), (∀ (τ : Fin i → Fin 3), Fix u (v 0 (h + ↑(finFunctionFinEquiv τ) * 3 ^ m)) (g τ)) → Fix u (v i (↑(finFunctionFinEquiv σ) + 3 ^ i * h)) (∑ τ, ringV (fun s t => κ * B s t) i σ τ * g τ)
      --> hi : i + 1 + m = b * c;  σ : Fin (i + 1) → Fin 3;  g : (Fin (i + 1) → Fin 3) → ℝ
      --> hg : ∀ (τ : Fin (i + 1) → Fin 3), Fix u (v 0 (h + ↑(finFunctionFinEquiv τ) * 3 ^ m)) (g τ)
      --> ⊢ Fix u (v (i + 1) (↑(finFunctionFinEquiv σ) + 3 ^ (i + 1) * h)) (∑ τ, ringV (fun s t => κ * B s t) (i + 1) σ τ * g τ)
      have (x t : ℕ) : x + 3 ^ i * h + t * 3 ^ (b * c - 1) = x + 3 ^ i * (h + t * 3 ^ m) := by rw [show b * c - 1 = i + m by omega]; /-> ⊢ x + 3 ^ i * h + t * 3 ^ (i + m) = x + 3 ^ i * (h + t * 3 ^ m) -/ ring
      rw [hv i (by omega), e, pow_succ', mul_assoc, add_assoc (σ 0 : ℕ), ← mul_add, Nat.add_mul_mod_self_left,
        Nat.add_mul_div_left _ _ three_pos, Nat.mod_eq_of_lt (σ 0).2, Nat.div_eq_of_lt (σ 0).2, sum_fin_cons]
      --> ⊢ Fix u (∑ t, fx_mul u (M ↑(σ 0) ↑t) (v i (0 + (↑(finFunctionFinEquiv (Fin.tail σ)) + 3 ^ i * h) + ↑t * 3 ^ (b * c - 1)))) (∑ s, ∑ σ_1, ringV (fun s t => κ * B s t) (i + 1) σ (Fin.cons s σ_1) * g (Fin.cons s σ_1))
      refine sum fun t _ => ?_
      --> t : Fin 3;  x✝ : t ∈ univ
      --> ⊢ Fix u (fx_mul u (M ↑(σ 0) ↑t) …) (∑ σ_1, ringV (fun s t => κ * B s t) (i + 1) σ (Fin.cons t σ_1) * g (Fin.cons t σ_1))
      rw [zero_add, this]
      --> ⊢ Fix u (fx_mul u (M ↑(σ 0) ↑t) (v i (↑(finFunctionFinEquiv (Fin.tail σ)) + 3 ^ i * (h + ↑t * 3 ^ m)))) …
      refine ((hM _ t).mul (ih (m + 1) _ (by omega) _ (fun τ => g (Fin.cons t τ)) fun τ => ?_)).congr ?_
      --> τ : Fin i → Fin 3
      --> ⊢ Fix u (v 0 (h + ↑t * 3 ^ m + ↑(finFunctionFinEquiv τ) * 3 ^ (m + 1))) (g (Fin.cons t τ))
      · simpa only [e, Fin.cons_zero, Fin.tail_cons, add_mul, add_assoc, pow_succ' 3 m, mul_assoc, mul_left_comm 3] using hg (Fin.cons t τ)
      --> ⊢ κ * B (σ 0) t * ∑ τ, ringV (fun s t => κ * B s t) i (Fin.tail σ) τ * g (Fin.cons t τ) = ∑ σ_1, …
      · simp only [ringV, Fin.prod_univ_succ, Fin.cons_zero, Fin.cons_succ, mul_sum, mul_assoc, Fin.tail]
  have := this (b * c) 0 0 rfl (flat σ) (f ∘ flat.symm) fun τ => by
    --> τ : Fin (b * c) → Fin 3  ⊢ Fix u (v 0 (0 + ↑(finFunctionFinEquiv τ) * 3 ^ 0)) ((f ∘ ⇑flat.symm) τ)
    simpa only [code, Equiv.apply_symm_apply, zero_add, pow_zero, mul_one, Function.comp] using h0 (flat.symm τ)
  --> this : Fix u (v (b * c) (↑(finFunctionFinEquiv (flat σ)) + 3 ^ (b * c) * 0)) (∑ τ, ringV (fun s t => κ * B s t) (b * c) (flat σ) τ * (f ∘ ⇑flat.symm) τ)
  refine this.congr ((flat.sum_comp _).symm.trans ?_)
  --> ⊢ ∑ i, ringV (fun s t => κ * B s t) (b * c) (flat σ) (flat i) * (f ∘ ⇑flat.symm) (flat i) = κ ^ (b * c) * ∑ τ, layerV B b c σ τ * f τ
  simp only [ringV, prod_mul_distrib, Fin.prod_const, mul_sum, mul_assoc, Function.comp, Equiv.symm_apply_apply, layerV]
  --> ⊢ ∑ x, κ ^ (b * c) * ((∏ x_1, B (flat σ x_1) (flat x x_1)) * f x) = ∑ i, κ ^ (b * c) * ((∏ i_1, ∏ i_2, B (σ i_1 i_2) (i i_1 i_2)) * f i)
  refine sum_congr rfl fun τ _ => ?_
  --> τ : Layer b c;  x✝ : τ ∈ univ
  --> ⊢ κ ^ (b * c) * ((∏ x, B (flat σ x) (flat τ x)) * f τ) = κ ^ (b * c) * ((∏ i, ∏ i_1, B (σ i i_1) (τ i i_1)) * f τ)
  rw [← finProdFinEquiv.prod_comp]
  --> ⊢ κ ^ (b * c) * ((∏ i, B (flat σ (finProdFinEquiv i)) (flat τ (finProdFinEquiv i))) * f τ) = …
  simp only [Fintype.prod_prod_type, flat_apply]

end Fix

end BC.Boot
end

section -- BC.Boot.Eval
/-! `bt_Z` bounds the partition function of a box. -/

namespace BC.Boot

noncomputable section

open Real Matrix Numerics Finset

variable {u k k2 k3 a b c : ℕ} {x y X Y : ℝ}

theorem within_mul (hx : 0 ≤ x ∧ x ≤ X) (hy : 0 ≤ y ∧ y ≤ Y) (Z : ℝ) (h : X * Y ≤ Z := by norm_num1) : 0 ≤ x * y ∧ x * y ≤ Z :=
  ⟨mul_nonneg hx.1 hy.1, (mul_le_mul hx.2 hy.2 hy.1 (hx.1.trans hx.2)).trans h⟩

theorem exp_within (h : x ≤ 2 / 3) : 0 ≤ exp x ∧ exp x ≤ 4 :=
  ⟨exp_nonneg _, (exp_le_exp.2 h).trans ((exp_bound_div_one_sub_of_interval (by norm_num1) (by norm_num1)).trans (by norm_num1))⟩

theorem left_within (k s : ℕ) : 0 ≤ bt_left k s ∧ bt_left k s ≤ 2 := ⟨(left_pos k s).le, by unfold bt_left bt_msg; /-> ⊢ (if k < 2 then 1 else if k = 2 then if s = 0 then 1.4 else if s = 1 then 0.763091 else 0.4374902 else if 2 - s = 0 then 1.4 else if 2 - s = 1 then 0.763091 else 0.4374902) ≤ 2 -/ split_ifs <;> norm_num1⟩

theorem B_within {s t : ℕ} (hs : s < 3) (ht : t < 3) : 0 ≤ bt_B s t ∧ bt_B s t ≤ 4 :=
  exp_within (by interval_cases s <;> interval_cases t <;> norm_num1)

theorem C_within (k : ℕ) (s t : Fin 3) : 0 ≤ bt_C k s t ∧ bt_C k s t ≤ 4 := by
  unfold bt_C
  --> ⊢ (0 ≤ if k = 0 then bt_B ↑s ↑t else if k = 1 then bt_B (↑s) (2 - ↑t) else bt_left k ↑s * bt_left 2 ↑t) ∧ (if k = 0 then bt_B ↑s ↑t else if k = 1 then bt_B (↑s) (2 - ↑t) else bt_left k ↑s * bt_left 2 ↑t) ≤ 4
  split_ifs
  --> h✝ : k = 0  ⊢ 0 ≤ bt_B ↑s ↑t ∧ bt_B ↑s ↑t ≤ 4
  exacts [B_within s.2 t.2, B_within s.2 (by omega), within_mul (left_within ..) (left_within ..) 4]

theorem M_within (k : ℕ) (s t : Fin 3) : 0 ≤ bt_m k * bt_M k s t ∧ bt_m k * bt_M k s t ≤ 64 := by
  unfold bt_m bt_M
  --> ⊢ (0 ≤ (if k < 2 then 0.4 else 0.5) * if k < 2 then bt_C k ↑s ↑t * bt_B ↑t ↑s else bt_B ↑s ↑t) ∧ ((if k < 2 then 0.4 else 0.5) * if k < 2 then bt_C k ↑s ↑t * bt_B ↑t ↑s else bt_B ↑s ↑t) ≤ 64
  split_ifs
  --> h✝ : k < 2  ⊢ 0 ≤ 0.4 * (bt_C k ↑s ↑t * bt_B ↑t ↑s) ∧ 0.4 * (bt_C k ↑s ↑t * bt_B ↑t ↑s) ≤ 64
  exacts [within_mul ⟨by norm_num1, le_rfl⟩ (within_mul (C_within ..) (B_within t.2 s.2) 16) 64, within_mul ⟨by norm_num1, le_rfl⟩ (B_within s.2 t.2) 64]

theorem W_code (σ : Layer b c) : Fix u (bt_W (b * c) u k2 b k3 c (code σ)) (0.7 ^ (b * c) * Wd k2 b k3 c σ) := by
  refine Fix.sites (W := (bt_W · u k2 b k3 c (code σ))) ((bt_W.eq_1 ..).trans (if_pos rfl)) (fun n => (bt_W.eq_1 ..).trans (if_neg n.succ_ne_zero)) fun i j => ?_
  --> i : Fin b;  j : Fin c
  --> ⊢ Fix u (bt_site u k2 b k3 c (code σ) ((↑j + c * ↑i + 1 - 1) / c) ((↑j + c * ↑i + 1 - 1) % c)) (0.7 * (w0 (σ i j) * bond (bt_at k3 ↑j) (σ i j) (σ i ((finRotate c) j)) * bond (bt_at k2 ↑i) (σ i j) (σ ((finRotate b) i) j)))
  have {n} (i : Fin n) : (i + 1) % n = finRotate n i := by simp [Fin.val_add]
  simp only [Nat.add_sub_cancel, Nat.add_mul_div_left _ _ j.pos, Nat.add_mul_mod_self_left, Nat.mod_eq_of_lt j.2, Nat.div_eq_of_lt j.2, zero_add,
    bt_site, this, bt_digit, bt_pow, digit_code]
  --> ⊢ Fix u (bt_fixW u (bt_at k2 ↑i) (bt_at k3 ↑j) ↑(σ i j) ↑(σ ((finRotate b) i) j) ↑(σ i ((finRotate c) j))) …
  exact .of (within_mul ⟨by norm_num1, le_rfl⟩ (within_mul (within_mul (exp_within ((neg_nonpos.2 (sq_nonneg _)).trans (by norm_num1)))
    (C_within ..) 16) (C_within ..) 64) 64)

theorem end_code (σ : Layer b c) : Fix u (bt_end (b * c) u k (code σ)) (0.7 ^ (b * c) * ends k σ) := by
  refine Fix.sites (W := (bt_end · u k (code σ))) ((bt_end.eq_1 ..).trans (if_pos rfl)) (fun n => (bt_end.eq_1 ..).trans (if_neg n.succ_ne_zero)) fun i j => ?_
  --> i : Fin b;  j : Fin c
  --> ⊢ Fix u (bt_fixE u k (bt_digit (code σ) (↑j + c * ↑i + 1 - 1))) (0.7 * bt_left k ↑(σ i j))
  simp only [Nat.add_sub_cancel, bt_digit, bt_pow, digit_code]
  --> ⊢ Fix u (bt_fixE u k ↑(σ i j)) (0.7 * bt_left k ↑(σ i j))
  exact .of (within_mul ⟨by norm_num1, le_rfl⟩ (left_within ..) 64)

def boxVec (k a k2 b k3 c : ℕ) : Layer b c → ℝ :=
  transfer (Wd k2 b k3 c) (layerV (fun s t : Fin 3 => bt_M k s t) b c) ^ a *ᵥ endVec (min k 2) k2 b k3 c

theorem v_code (a : ℕ) (σ : Layer b c) : Fix u (bt_Z.v u k b c (bt_W (b * c) u k2 b k3 c) (bt_pow (b * c - 1)) (a * (b * c + 1)) (code σ))
    ((0.7 ^ 2 * (0.7 * bt_m k) ^ a) ^ (b * c) * (√(Wd k2 b k3 c σ) * boxVec k a k2 b k3 c σ)) := by
  induction a generalizing σ with
  | zero =>
    --> ⊢ Fix u (bt_Z.v u k b c (bt_W (b * c) u k2 b k3 c) (bt_pow (b * c - 1)) (0 * (b * c + 1)) (code σ)) ((0.7 ^ 2 * (0.7 * bt_m k) ^ 0) ^ (b * c) * (√(Wd k2 b k3 c σ) * boxVec k 0 k2 b k3 c σ))
    rw [zero_mul, bt_Z.v, if_pos rfl]
    --> ⊢ Fix u (fx_mul u (bt_W (b * c) u k2 b k3 c (code σ)) (bt_end (b * c) u (min k 2) (code σ))) …
    refine ((W_code σ).mul (end_code σ)).congr ?_
    --> ⊢ 0.7 ^ (b * c) * Wd k2 b k3 c σ * (0.7 ^ (b * c) * ends (min k 2) σ) = … * …
    rw [boxVec, pow_zero, pow_zero, one_mulVec, endVec, ← mul_assoc (√_), mul_self_sqrt (Wd_pos _).le, mul_one, sq, mul_pow, mul_mul_mul_comm]
  | succ a ih =>
    --> ih : ∀ (σ : Layer b c), Fix u (bt_Z.v u k b c (bt_W (b * c) u k2 b k3 c) (bt_pow (b * c - 1)) (a * (b * c + 1)) (code σ)) ((0.7 ^ 2 * (0.7 * bt_m k) ^ a) ^ (b * c) * (√(Wd k2 b k3 c σ) * boxVec k a k2 b k3 c σ))
    --> ⊢ Fix u (bt_Z.v u k b c (bt_W (b * c) u k2 b k3 c) (bt_pow (b * c - 1)) ((a + 1) * (b * c + 1)) (code σ)) ((0.7 ^ 2 * (0.7 * bt_m k) ^ (a + 1)) ^ (b * c) * (√(Wd k2 b k3 c σ) * boxVec k (a + 1) k2 b k3 c σ))
    rw [bt_Z.v, if_neg (by positivity), if_pos (Nat.mul_mod_left ..), add_one_mul, ← add_assoc, Nat.add_sub_cancel]
    --> ⊢ Fix u (fx_mul u (bt_W (b * c) u k2 b k3 c (code σ)) (bt_Z.v u k b c (bt_W (b * c) u k2 b k3 c) (bt_pow (b * c - 1)) (a * (b * c + 1) + b * c) (code σ))) …
    refine ((W_code σ).mul (Fix.passes (M := bt_fixM u k) (v := fun i => bt_Z.v u k b c _ _ (a * (b * c + 1) + i))
      (fun s t => .of (M_within k s t)) (fun i hi x => ?_) ih σ)).congr ?_
    --> i : ℕ;  hi : i < b * c;  x : ℕ
    --> ⊢ bt_Z.v u k b c (bt_W (b * c) u k2 b k3 c) (bt_pow (b * c - 1)) (a * (b * c + 1) + (i + 1)) x = ∑ t, fx_mul u (bt_fixM u k (x % 3) ↑t) (bt_Z.v u k b c (bt_W (b * c) u k2 b k3 c) (bt_pow (b * c - 1)) (a * (b * c + 1) + i) (x / 3 + ↑t * 3 ^ (b * c - 1)))
    · rw [bt_Z.v, if_neg (by omega), Nat.mul_add_mod_of_lt (by omega), if_neg i.succ_ne_zero, Fin.sum_univ_three]
      rfl
    --> ⊢ 0.7 ^ (b * c) * Wd k2 b k3 c σ * (bt_m k ^ (b * c) * ∑ τ, layerV (fun s t => bt_M k ↑s ↑t) b c σ τ * ((0.7 ^ 2 * (0.7 * bt_m k) ^ a) ^ (b * c) * (√(Wd k2 b k3 c τ) * boxVec k a k2 b k3 c τ))) = … * …
    rw [boxVec.eq_1 k (a + 1), pow_succ' (transfer _ _), ← mulVec_mulVec, ← boxVec, mulVec, dotProduct, pow_succ _ a]
    --> ⊢ … = (0.7 ^ 2 * ((0.7 * bt_m k) ^ a * (0.7 * bt_m k))) ^ (b * c) * (√(Wd k2 b k3 c σ) * ∑ i, transfer (Wd k2 b k3 c) (layerV (fun s t => bt_M k ↑s ↑t) b c) σ i * boxVec k a k2 b k3 c i)
    nth_rw 1 [← mul_self_sqrt (Wd_pos σ).le]
    --> ⊢ 0.7 ^ (b * c) * (√(Wd k2 b k3 c σ) * √(Wd k2 b k3 c σ)) * … = …
    simp only [mul_sum, mul_pow, transfer, of_apply]
    generalize (0.7 : ℝ) = κ
    --> κ : ℝ  ⊢ (long)
    exact sum_congr rfl fun τ _ => by ring

theorem Z_bounds (h : endVec k k2 b k3 c ⬝ᵥ boxVec k a k2 b k3 c = x) : (0 ≤ bt_Z 0 k a k2 b k3 c ∧ bt_Z 0 k a k2 b k3 c ≤ x) ∧ x ≤ bt_Z 1 k a k2 b k3 c := by
  have p : 0 < (0.7 ^ 3 * (0.7 * bt_m k) ^ a) ^ (b * c) := by unfold bt_m; /-> ⊢ 0 < (0.7 ^ 3 * (0.7 * if k < 2 then 0.4 else 0.5) ^ a) ^ (b * c) -/ positivity
  have f u := (Fix.sum (S := univ) fun σ _ => (@end_code u k b c σ).mul (@v_code u k k2 k3 b c a σ)).congr
    (y := (0.7 ^ 3 * (0.7 * bt_m k) ^ a) ^ (b * c) * x) (by
      --> u : ℕ
      --> ⊢ ∑ i, 0.7 ^ (b * c) * ends k i * ((0.7 ^ 2 * (0.7 * bt_m k) ^ a) ^ (b * c) * (√(Wd k2 b k3 c i) * boxVec k a k2 b k3 c i)) = (0.7 ^ 3 * (0.7 * bt_m k) ^ a) ^ (b * c) * x
      generalize (0.7 : ℝ) = κ
      --> κ : ℝ
      --> ⊢ ∑ i, κ ^ (b * c) * ends k i * ((κ ^ 2 * (κ * bt_m k) ^ a) ^ (b * c) * …) = (κ ^ 3 * (κ * bt_m k) ^ a) ^ (b * c) * x
      rw [← h, dotProduct, mul_sum]
      --> ⊢ … = ∑ i, … * (endVec k k2 b k3 c i * boxVec k a k2 b k3 c i)
      exact sum_congr rfl fun σ _ => by rw [endVec]; /-> σ : Layer b c;  x✝ : σ ∈ univ  ⊢ κ ^ (b * c) * ends k σ * (… * (√(Wd k2 b k3 c σ) * boxVec k a k2 b k3 c σ)) = … * (√(Wd k2 b k3 c σ) * ends k σ * boxVec k a k2 b k3 c σ) -/ ring)
  --> f : ∀ (u : ℕ), Fix u (∑ i, fx_mul u (bt_end (b * c) u k (code i)) (bt_Z.v u k b c (bt_W (b * c) u k2 b k3 c) (bt_pow (b * c - 1)) (a * (b * c + 1)) (code i))) ((0.7 ^ 3 * (0.7 * bt_m k) ^ a) ^ (b * c) * x)
  simp only [bt_Z, bt_pow.eq_1 (b * c), sum_code]
  exact ⟨⟨by positivity, (f 0).down p⟩, (f 1).up p⟩

theorem Z_open : endVec 2 k2 b k3 c ⬝ᵥ boxVec 2 a k2 b k3 c = Zd 2 (a + 1) k2 b k3 c := (Zd_open le_rfl).symm

theorem Z_two (hk : k < 2) : Zd k 2 k2 b k3 c ≤ bt_Z 1 k 1 k2 b k3 c := by
  refine (Z_bounds ?_).2
  --> ⊢ endVec k k2 b k3 c ⬝ᵥ boxVec k 1 k2 b k3 c = Zd k 2 k2 b k3 c
  rw [boxVec, Zd_succ, trace_mul_comm, min_eq_left hk.le, pow_one, pow_one]
  --> ⊢ endVec k k2 b k3 c ⬝ᵥ transfer (Wd k2 b k3 c) (layerV (fun s t => bt_M k ↑s ↑t) b c) *ᵥ endVec k k2 b k3 c = (Td k k2 b k3 c * Td 0 k2 b k3 c).trace
  refine sum_congr rfl fun σ _ => (mul_sum ..).trans (sum_congr rfl fun τ _ => ?_)
  --> σ : Layer b c;  x✝¹ : σ ∈ univ;  τ : Layer b c;  x✝ : τ ∈ univ
  --> ⊢ endVec k k2 b k3 c σ * ((fun j => transfer (Wd k2 b k3 c) … σ j) τ * endVec k k2 b k3 c τ) = (fun j => Td k k2 b k3 c σ j) τ * (fun j => Td 0 k2 b k3 c j σ) τ
  simp only [endVec, ends, bt_left, bt_M, if_pos hk, prod_const_one, Td, transfer, of_apply, layerV_eq, prod_mul_distrib, bond,
    show bt_C 0 = bt_B from rfl]
  --> ⊢ √(Wd k2 b k3 c σ) * 1 * (√(Wd k2 b k3 c σ) * ((∏ x, ∏ x_1, bt_C k ↑(σ x x_1) ↑(τ x x_1)) * ∏ x, ∏ x_1, bt_B ↑(τ x x_1) ↑(σ x x_1)) * √(Wd k2 b k3 c τ) * (√(Wd k2 b k3 c τ) * 1)) = (√(Wd k2 b k3 c σ) * ∏ x, ∏ x_1, bt_C k ↑(σ x x_1) ↑(τ x x_1)) * √(Wd k2 b k3 c τ) * ((√(Wd k2 b k3 c τ) * ∏ x, ∏ x_1, bt_B ↑(τ x x_1) ↑(σ x x_1)) * √(Wd k2 b k3 c σ))
  ring

theorem one_le_Zd (h : k2 = 0 ∨ k2 = 2) : 1 ≤ Zd 2 a k2 b 2 c := by
  have hb {k} (h : k = 0 ∨ k = 2) (i) : exp (1 / 3) ≤ bond (bt_at k i) 0 0 := by
    obtain e | e : bt_at k i = 0 ∨ bt_at k i = 2 := by unfold bt_at; /-> ⊢ (if i = 0 then k else 0) = 0 ∨ (if i = 0 then k else 0) = 2 -/ split_ifs <;> omega
    · rw [e]; /-> ⊢ rexp (1 / 3) ≤ bond 0 0 0 -/ exact exp_le_exp.2 (by norm_num)
    · rw [e]; /-> ⊢ rexp (1 / 3) ≤ bond 2 0 0 -/ exact (exp_bound_div_one_sub_of_interval (by norm_num1) (by norm_num1)).trans (show _ ≤ (1.4 * 1.4 : ℝ) by norm_num1)
  refine le_trans (one_le_prod fun i _ => ?_) (single_le_sum (fun _ _ => prod_nonneg fun _ _ => (mul_pos (Wd_pos _) (layerV_pos bond_pos ..)).le)
    (mem_univ fun _ _ _ => 0))
  --> i : Fin a;  x✝ : i ∈ univ
  --> ⊢ 1 ≤ (Wd k2 b 2 c fun x x_1 => 0) * layerV (bond (bt_at 2 ↑i)) b c (fun x x_1 => 0) fun x x_1 => 0
  simp only [Wd, layerV_eq, ← prod_mul_distrib]
  --> ⊢ 1 ≤ ∏ x, ∏ x_1, w0 0 * bond (bt_at 2 ↑x_1) 0 0 * bond (bt_at k2 ↑x) 0 0 * bond (bt_at 2 ↑i) 0 0
  refine one_le_prod fun j _ => one_le_prod fun l _ => le_trans ?_ (within_mul (within_mul (within_mul ⟨exp_nonneg _, le_rfl⟩
    ⟨exp_nonneg _, hb (.inr rfl) _⟩ _ le_rfl) ⟨exp_nonneg _, hb h _⟩ _ le_rfl) ⟨exp_nonneg _, hb (.inr rfl) _⟩ _ le_rfl).2
  --> j : Fin b;  x✝¹ : j ∈ univ;  l : Fin c;  x✝ : l ∈ univ
  --> ⊢ 1 ≤ rexp (-sp 0 ^ 2) * rexp (1 / 3) * rexp (1 / 3) * rexp (1 / 3)
  norm_num [← exp_add, sp]

end

end BC.Boot
end

section -- BC.Boot.Seed
/-! From small boxes to tubes, slabs and the bulk, by Rayleigh and Temple in one direction after another. -/

namespace BC.Boot

open Real Numerics Finset

variable {a b c : ℕ}

theorem z_hi (i j : ℕ) (h : (j < 4 ∨ i % 4 = 1) ∧ j % 4 ≠ 1 ∧ j ≠ 3 := by omega) : Zd 2 (1 + j % 3 + 1) (bt_k i) (bt_b i) 2 (bt_c i) ≤ exp (bt_z i j) := by
  rw [bt_z, if_pos h.1, if_neg h.2.1, if_neg h.2.2]
  --> ⊢ … ≤ rexp (log (bt_Z 1 2 (1 + j % 3) (bt_k i) (bt_b i) 2 (bt_c i)))
  exact (Z_bounds Z_open).2.trans (le_exp_log _)

theorem z_lo (i j : ℕ) (h : (j < 4 ∨ i % 4 = 1) ∧ j % 4 = 1 := by omega) : exp (bt_z i j) ≤ Zd 2 (1 + j % 3 + 1) (bt_k i) (bt_b i) 2 (bt_c i) := by
  rw [bt_z, if_pos h.1, if_pos h.2, if_neg (by omega)]
  --> ⊢ rexp (log (bt_Z 0 2 (1 + j % 3) (bt_k i) (bt_b i) 2 (bt_c i))) ≤ …
  have {x y : ℝ} (h : 0 ≤ x ∧ x ≤ y) (h1 : 1 ≤ y) : exp (log x) ≤ y :=
    h.1.eq_or_lt.elim (fun e => by rwa [← e, log_zero, exp_zero]) fun p => (exp_log p).trans_le h.2
  exact this (Z_bounds Z_open).1 (one_le_Zd (ite_eq_or_eq ..))

theorem tube_lo (i : ℕ) (ha : 0 < a) (hi : i % 4 = 1 := by rfl) : exp (a * bt_lo i) ≤ Zd (bt_k i) (bt_b i) 0 a 2 (bt_c i) :=
  ((spectral_open ..).rayleigh (z_hi i 4) (z_lo i 5) ha).trans_eq Zd_comm12

theorem tube_hi (i : ℕ) (ha : 2 ≤ a) : Zd (bt_k i) (bt_b i) 0 a 2 (bt_c i) ≤ exp (a * bt_hi i a) :=
  Zd_comm12.trans_le <| (spectral_open ..).temple ((Z_two two_pos).trans (le_exp_log _)) (z_hi i 0) (z_lo i 1) (z_hi i 2) ha

theorem tube_long (i : ℕ) (ha : bt_N ≤ a) : Zd (bt_k i) (bt_b i) 0 a 2 (bt_c i) ≤ exp (a * bt_hi i bt_N) :=
  (Zd_sum.congr fun _ _ => Zd_comm12).le_exp (by decide) ha (tube_hi i (by decide))

theorem cube_lo (ha : bt_N ≤ a) : exp (a * (a * a) * bt_pLo) ≤ 2 * Y a a a := by
  have a0 : 0 < a := le_trans (by decide) ha
  have h3 := (spectral_open 0 a 2 3).rayleigh (l := 1) (tube_long 4 ha) (tube_lo 5 a0) a0
  --> h3 : rexp (↑a * (↑a * bt_lo 5 - ↑a * bt_hi 4 bt_N)) ≤ Zd 0 a 0 a 2 3
  have h2 : Zd 0 a 0 a 2 2 ≤ exp (a * (a * bt_hi 3 bt_N / bt_b 3)) := Zd_sum.le_exp (a := bt_b 3) (by decide) (le_trans (by decide) ha) (by
    --> ⊢ Zd 0 (bt_b 3) 0 a 2 2 ≤ rexp (↑(bt_b 3) * (↑a * bt_hi 3 bt_N / ↑(bt_b 3)))
    rw [mul_div_cancel₀ _ (Nat.cast_ne_zero.2 (by decide))]
    --> ⊢ Zd 0 (bt_b 3) 0 a 2 2 ≤ rexp (↑a * bt_hi 3 bt_N)
    exact tube_long 3 ha)
  have := (spectral_open 0 a 0 a).rayleigh (l := 1) (Zd_rot.trans_le h2) (h3.trans Zd_rot.ge) a0
  --> this : rexp (↑a * (↑a * (↑a * bt_lo 5 - ↑a * bt_hi 4 bt_N) - ↑a * (↑a * bt_hi 3 bt_N / ↑(bt_b 3)))) ≤ Zd 0 a 0 a 0 a
  refine le_trans (exp_le_exp.2 (le_of_eq (by unfold bt_pLo; ring))) (this.trans ?_)
  --> ⊢ Zd 0 a 0 a 0 a ≤ 2 * Y a a a
  grw [← Ze_le_Y, Ze, ← @Zd_pos 1]
  --> ⊢ Zd 0 a 0 a 0 a ≤ 2 * ((Zd 0 a 0 a 0 a + 1 * 0) / 2)
  linarith

theorem Y_two : Y 2 3 3 ≤ exp (18 * bt_y) := by
  rw [bt_y, mul_div_cancel₀ _ (by norm_num)]
  --> ⊢ Y 2 3 3 ≤ rexp (log ((∑ k ∈ range 8, bt_Z 1 (k % 2) 1 (k / 2 % 2) 3 (k / 4 % 2) 3) / 2))
  refine le_trans (div_le_div_of_nonneg_right (le_of_eq_of_le ?_ (sum_le_sum fun k _ => Z_two (k.mod_lt two_pos))) zero_le_two) (le_exp_log _)
  --> ⊢ ∑ k3 ∈ range 2, ∑ k2 ∈ range 2, ∑ k ∈ range 2, Zd k 2 k2 3 k3 3 = ∑ i ∈ range 8, Zd (i % 2) 2 (i / 2 % 2) 3 (i / 4 % 2) 3
  simp only [sum_range_succ, sum_range_zero, Nat.reduceDiv, Nat.reduceMod, zero_add, add_assoc]

theorem slab_hi (i : ℕ) (hi : i < 3) (hc : 3 ≤ c) : Zd 2 (i + 1) 0 4 0 c + Zd 3 (i + 1) 0 4 0 c ≤ exp (bt_even i c) := by
  grw [bt_even, ← le_exp_log, ← tube_hi i (by omega), @Zd_rot 2, @Zd_rot 3, mul_assoc]
  --> ⊢ Zd 0 4 0 c 2 (i + 1) + Zd 0 4 0 c 3 (i + 1) ≤ Zd (bt_k i) (bt_b i) 0 c 2 (bt_c i) + rexp (4 * (↑c * bt_wall i))
  refine add_le_add ?_ (Zd_le_exp (a' := 4) two_pos three_pos (by decide) hc ?_)
  --> ⊢ Zd 0 4 0 c 2 (i + 1) ≤ Zd (bt_k i) (bt_b i) 0 c 2 (bt_c i)
  · rw [bt_k, bt_b, bt_c, if_pos (by omega), if_pos hi, if_pos hi]
  --> ⊢ Zd 0 2 0 3 3 (i + 1) ≤ rexp (↑2 * (↑3 * bt_wall i))
  · exact ((Z_two two_pos).trans (le_exp_log _)).trans_eq (congrArg exp (by rw [bt_wall]; push_cast; /-> ⊢ log (bt_Z 1 0 1 0 3 3 (i + 1)) = 2 * (3 * (log (bt_Z 1 0 1 0 3 3 (i + 1)) / 6)) -/ ring))

theorem Y_seed (hc : 3 ≤ c) (h : Y 2 4 c ≤ exp (8 * c * bt_y)) : Y bt_N 4 c ≤ exp (bt_N * (4 * c) * bt_seed c) := by
  have := (spectral_slab 4 c).temple (a := bt_N) (Ze_le_Y.trans h) (slab_hi 0 three_pos hc)
    (le_add_of_le_of_nonneg ((tube_lo 1 (by omega)).trans Zd_rot.ge) Zd_pos.le) (slab_hi 2 (by decide) hc) (by decide)
  --> this : Ze 1 bt_N 0 4 0 c ≤ rexp (↑bt_N * bt_temple (8 * ↑c * bt_y) (bt_even 0 c) (↑c * bt_lo 1) (bt_even 2 c) bt_N)
  grw [Y_le (by decide) four_pos (by omega), this, bt_seed, mul_assoc (bt_N : ℝ), mul_div_cancel₀ _ (by positivity), mul_add,
    mul_div_cancel₀ _ (Nat.cast_ne_zero.2 (by decide)), exp_add, ← le_exp_log, mul_comm]

end BC.Boot
end

section -- BC.Boot.Rules
/-! The pressure of the orbifold, its limit `P`, and the rules of the bootstrap. -/

namespace BC.Boot

noncomputable section

open Real Numerics Value

variable {a b c a' b' c' e n : ℕ} {x U u τ : ℝ}

def press (a b c : ℕ) : ℝ := log (Y a b c) / a / (b * c)

theorem Y_eq (ha : 0 < a) (hb : 0 < b) (hc : 0 < c) : Y a b c = exp (a * (b * c * press a b c)) := by
  rw [press, mul_div_cancel₀ _ (by positivity), mul_div_cancel₀ _ (by positivity), exp_log Y_pos]

theorem press_comm12 (a b c : ℕ) : press a b c = press b a c := by rw [press, press, Y_comm12]; /-> ⊢ log (Y b a c) / ↑a / (↑b * ↑c) = log (Y b a c) / ↑b / (↑a * ↑c) -/ ring

theorem press_comm23 (a b c : ℕ) : press a b c = press a c b := by rw [press, press, Y_comm23]; /-> ⊢ log (Y a c b) / ↑a / (↑b * ↑c) = log (Y a c b) / ↑a / (↑c * ↑b) -/ ring

theorem press_rot (a b c : ℕ) : press a b c = press b c a := (press_comm12 ..).trans (press_comm23 ..)

theorem press_anti (a b c : ℕ) (h : 0 < a ∧ 0 < b ∧ 0 < c ∧ a ≤ a' ∧ b ≤ b' ∧ c ≤ c') : press a' b' c' ≤ press a b c := by
  have {a a' b c} (ha : 0 < a) (h : a ≤ a') : press a' b c ≤ press b c a :=
    (div_le_div_of_nonneg_right (Y_sum.log_div_le Y_pos ha h) (by positivity)).trans_eq (press_rot ..)
  obtain ⟨ha, hb, hc, h1, h2, h3⟩ := h
  --> ha : 0 < a;  hb : 0 < b;  hc : 0 < c;  h1 : a ≤ a';  h2 : b ≤ b';  h3 : c ≤ c'
  exact (this ha h1).trans ((this hb h2).trans (this hc h3))

theorem press_two (ha : 2 ≤ a) (hb : 3 ≤ b) (hc : 3 ≤ c) : press a b c ≤ bt_y :=
  (press_anti 2 3 3 (by omega)).trans (by rw [press]; push_cast; /-> ⊢ log (Y 2 3 3) / 2 / (3 * 3) ≤ bt_y -/ linear_combination (log_le_iff_le_exp Y_pos).2 Y_two / 18)

theorem press_seed (hc : 3 ≤ c) : press bt_N 4 c ≤ bt_seed c := by
  have : 0 < bt_N := by decide
  rw [press, div_div, div_le_iff₀' (by positivity), log_le_iff_le_exp Y_pos]
  --> ⊢ Y bt_N 4 c ≤ rexp (↑bt_N * (↑4 * ↑c) * bt_seed c)
  refine Y_seed hc ?_
  --> ⊢ Y 2 4 c ≤ rexp (8 * ↑c * bt_y)
  grw [Y_eq two_pos four_pos (by omega), press_two le_rfl (by decide) hc]
  --> ⊢ rexp (↑2 * (↑4 * ↑c * bt_y)) ≤ rexp (8 * ↑c * bt_y)
  exact exp_le_exp.2 (by push_cast; /-> ⊢ 2 * (4 * ↑c * bt_y) ≤ 8 * ↑c * bt_y -/ linarith)

theorem le_press (h : ∀ n, bt_N ≤ n → exp (n * (n * n) * x) ≤ 2 * Y n n n) (ha : 0 < a) (hb : 0 < b) (hc : 0 < c) :
    x ≤ press a b c := by
  by_contra! hx
  --> hx : press a b c < x  ⊢ False
  obtain ⟨m, hm⟩ := exists_nat_gt (log 2 / (x - press a b c))
  --> m : ℕ;  hm : log 2 / (x - press a b c) < ↑m
  obtain ⟨n, hn⟩ : ∃ n, m + a + b + c + bt_N ≤ n := ⟨_, le_rfl⟩
  have n0 : 0 < n := by omega
  have h1 := h n (by omega)
  --> h1 : rexp (↑n * (↑n * ↑n) * x) ≤ 2 * Y n n n
  have := sub_pos.2 hx
  --> this : 0 < x - press a b c
  grw [Y_eq n0 n0 n0, press_anti a b c (by omega), le_exp_log 2, ← exp_add, exp_le_exp] at h1
  --> h1 : ↑n * (↑n * ↑n) * x ≤ log 2 + ↑n * (↑n * ↑n * press a b c)
  grw [div_lt_iff₀ this, show m ≤ n * (n * n) from le_mul_of_le_of_one_le (by omega) (Nat.mul_pos n0 n0)] at hm
  --> hm : log 2 < ↑(n * (n * n)) * (x - press a b c)
  push_cast at hm
  --> hm : log 2 < ↑n * (↑n * ↑n) * (x - press a b c)
  linarith

/-- The pressure in infinite volume. -/
def P : ℝ := ⨅ n : ℕ+, press n n n

theorem P_le (ha : 0 < a) (hb : 0 < b) (hc : 0 < c) : P ≤ press a b c :=
  ciInf_le_of_le ⟨_, Set.forall_mem_range.2 fun n => le_press (fun _ => cube_lo) n.2 n.2 n.2⟩ ⟨a + b + c, by omega⟩
    (press_anti a b c (by simp only [PNat.mk_coe]; /-> ⊢ 0 < a ∧ 0 < b ∧ 0 < c ∧ a ≤ a + b + c ∧ b ≤ a + b + c ∧ c ≤ a + b + c -/ omega))

theorem le_P (a : ℕ) (h : ∀ n, a < n → x ≤ press n n n) : x ≤ P :=
  le_ciInf fun n => have := n.pos; (h (a + n) (by omega)).trans (press_anti _ _ _ (by omega))

theorem pLo_le : bt_pLo ≤ P := le_P 0 fun _ h => le_press (fun _ => cube_lo) h h h

theorem exp_le_Y (ha : 0 < a) (hb : 0 < b) (hc : 0 < c) : exp (a * (b * c * P)) ≤ Y a b c := by
  grw [Y_eq ha hb hc, P_le ha hb hc]

theorem rate_le (hn : 0 < n) (hb : 0 < b) (hc : 0 < c) : rate (Y · b c) ≤ b * c * press n b c :=
  le_of_mul_le_mul_left (exp_le_exp.1 ((Y_sum.exp_rate_le Y_pos hn).trans_eq (Y_eq hn hb hc))) (Nat.cast_pos.2 hn)

/-- Lengthening one direction lowers the pressure by at most the excited weight. -/
theorem press_step (he : 0 < e) (hea : e ≤ a) (hn : 0 < n) (hb : 0 < b) (hc : 0 < c) (h : press e b c ≤ P + U)
    (hx : e * (b * c * U) ≤ x) : press a b c ≤ press n b c + bt_decay e x a / (a * (b * c)) := by
  have ha := he.trans_le hea
  --> ha : 0 < a
  have := le_decay (x := x) (@Y_sum b c) Y_pos he hea (by
    --> ⊢ Y e b c ≤ rexp (x + ↑e * rate fun a => Y a b c)
    grw [Y_eq he hb hc, h, ← hx, ← le_rate (x := 0) (p := b * c * P) Y_sum Y_pos fun n hn => by simpa using exp_le_Y hn hb hc]
    --> ⊢ rexp (↑e * (↑b * ↑c * (P + U))) ≤ rexp (↑e * (↑b * ↑c * U) + ↑e * (↑b * ↑c * P))
    exact exp_le_exp.2 (by linarith))
  --> this : Y a b c ≤ rexp (bt_decay e x a + ↑a * rate fun a => Y a b c)
  grw [Y_eq ha hb hc, rate_le hn hb hc, exp_le_exp] at this
  --> this : ↑a * (↑b * ↑c * press a b c) ≤ bt_decay e x a + ↑a * (↑b * ↑c * press n b c)
  rw [← sub_le_iff_le_add', le_div_iff₀ (by positivity)]
  --> ⊢ (press a b c - press n b c) * (↑a * (↑b * ↑c)) ≤ bt_decay e x a
  linarith

theorem press_double (ha : 0 < a) (hn : 0 < n) (hb : 0 < b) (hc : 0 < c) : 2 * press (2 * a) b c ≤ press a b c + press n b c := by
  have := double_le (@Y_sum b c) Y_pos ha
  --> this : Y (2 * a) b c ≤ Y a b c * rexp (↑a * rate fun a => Y a b c)
  grw [Y_eq ha hb hc, Y_eq (by omega) hb hc, rate_le hn hb hc, ← exp_add, exp_le_exp] at this
  --> this : ↑(2 * a) * (↑b * ↑c * press (2 * a) b c) ≤ ↑a * (↑b * ↑c * press a b c) + ↑a * (↑b * ↑c * press n b c)
  push_cast at this
  --> this : 2 * ↑a * (↑b * ↑c * press (2 * a) b c) ≤ ↑a * (↑b * ↑c * press a b c) + ↑a * (↑b * ↑c * press n b c)
  exact le_of_mul_le_mul_left (a := (a * b * c : ℝ)) (by linarith) (by positivity)

/-- A bound that needs no larger torus, since doubling a length gains at least half of what can be gained. -/
theorem press_cube (he : 0 < e) (hea : e ≤ a) (h : press e a a ≤ P + U) :
    press a a a ≤ P + 12 * bt_decay e (e * (4 * a ^ 2 * U)) a / a ^ 3 := by
  have ha := he.trans_le hea
  --> ha : 0 < a
  have a2 : 0 < 2 * a := by omega
  have hU : 0 ≤ U := by linarith [P_le he ha ha]
  refine sub_le_iff_le_add.1 (le_P a fun n hn => ?_)
  --> n : ℕ;  hn : a < n  ⊢ press a a a - 12 * bt_decay e (↑e * (4 * ↑a ^ 2 * U)) a / ↑a ^ 3 ≤ press n n n
  have n0 := ha.trans hn
  --> n0 : 0 < n
  have step (n b c : ℕ) (hs : 0 < n ∧ a ≤ b ∧ a ≤ c ∧ b ≤ 2 * a ∧ c ≤ 2 * a) :
      press a b c ≤ press b c n + bt_decay e (e * (4 * a ^ 2 * U)) a / a ^ 3 := by
    obtain ⟨hn, b1, c1, b2, c2⟩ := hs
    --> hn : 0 < n;  b1 : a ≤ b;  c1 : a ≤ c;  b2 : b ≤ 2 * a;  c2 : c ≤ 2 * a
    grw [press_step (x := e * (4 * a ^ 2 * U)) he hea hn (by omega) (by omega) ((press_anti e a a (by omega)).trans h)
      (by grw [b2, c2]; push_cast; linarith), press_rot n, pow_three, bt_decay]
    --> ⊢ press b c n + rexp ((log (↑e * (4 * ↑a ^ 2 * U)) + ↑e * (4 * ↑a ^ 2 * U)) / ↑e) ^ a / (↑a * (↑b * ↑c)) ≤ press b c n + rexp ((log (↑e * (4 * ↑a ^ 2 * U)) + ↑e * (4 * ↑a ^ 2 * U)) / ↑e) ^ a / (↑a * (↑a * ↑a))
    gcongr
  rw [mul_div_assoc]
  --> ⊢ press a a a - 12 * (bt_decay e (↑e * (4 * ↑a ^ 2 * U)) a / ↑a ^ 3) ≤ press n n n
  linarith [step (2 * a) a a (by omega), step n a (2 * a) (by omega), step (2 * a) a (2 * a) (by omega), step n (2 * a) (2 * a) (by omega),
    press_double ha n0 a2 n0, press_double ha n0 n0 n0, press_comm12 n (2 * a) n,
    @press_anti a (2 * a) n a a a (by omega), @press_anti a n n a a a (by omega)]

theorem exp_le_near (h0 : 0 ≤ x) (h1 : x ≤ 1e-6) : exp x ≤ 1 + 1.00001 * x := by
  linarith [le_of_abs_le (abs_exp_sub_one_sub_id_le (x := x) (by rw [abs_of_nonneg h0]; linarith)), mul_le_mul_of_nonneg_left h1 h0]

theorem press_tail (hn : 0 < n) (h0 : 0 ≤ u) (h1 : u ≤ 1e-8) (h : press n n n ≤ P + u / n ^ 3) :
    press (2 * n) (2 * n) (2 * n) ≤ P + u / 25600 / (2 * n : ℕ) ^ 3 := by
  rcases h0.eq_or_lt with rfl | h0
  --> h0 : 0 ≤ 0;  h1 : 0 ≤ 1e-8;  h : press n n n ≤ P + 0 / ↑n ^ 3
  --> ⊢ press (2 * n) (2 * n) (2 * n) ≤ P + 0 / 25600 / ↑(2 * n) ^ 3
  · exact (press_anti n n n (by omega)).trans (by simpa using h)
  --> h0 : 0 < u
  grw [press_cube hn (by omega) ((press_anti n n n (by omega)).trans h), bt_decay, pow_mul', ← exp_nat_mul,
    mul_div_cancel₀ _ (by positivity), show (n * (4 * (2 * n : ℕ) ^ 2 * (u / n ^ 3)) : ℝ) = 16 * u by push_cast; /-> ⊢ ↑n * (4 * (2 * ↑n) ^ 2 * (u / ↑n ^ 3)) = 16 * u -/ field,
    exp_add, exp_log (by positivity), show exp (16 * u) ≤ 1.01 from (exp_le_near (by positivity) (by linarith)).trans (by linarith)]
  --> ⊢ P + 12 * (16 * u * 1.01) ^ 2 / ↑(2 * n) ^ 3 ≤ P + u / 25600 / ↑(2 * n) ^ 3
  gcongr
  --> ⊢ 12 * (16 * u * 1.01) ^ 2 ≤ u / 25600
  linarith [mul_le_mul_of_nonneg_left h1 h0.le]

theorem press_ladder (hn : 0 < n) (h0 : 0 ≤ u) (h1 : u ≤ 1e-8) (h : press n n n ≤ P + u / n ^ 3) (k : ℕ) :
    press (2 ^ k * n) (2 ^ k * n) (2 ^ k * n) ≤ P + u / 25600 ^ k / (2 ^ k * n : ℕ) ^ 3 := by
  induction k with
  --> ⊢ press (2 ^ 0 * n) (2 ^ 0 * n) (2 ^ 0 * n) ≤ P + u / 25600 ^ 0 / ↑(2 ^ 0 * n) ^ 3
  | zero => simpa using h
  | succ k ih =>
    --> ih : press (2 ^ k * n) (2 ^ k * n) (2 ^ k * n) ≤ P + u / 25600 ^ k / ↑(2 ^ k * n) ^ 3
    --> ⊢ press (2 ^ (k + 1) * n) (2 ^ (k + 1) * n) (2 ^ (k + 1) * n) ≤ P + u / 25600 ^ (k + 1) / ↑(2 ^ (k + 1) * n) ^ 3
    rw [pow_succ' 2, mul_assoc, pow_succ _ k, ← div_div]
    --> ⊢ press (2 * (2 ^ k * n)) (2 * (2 ^ k * n)) (2 * (2 ^ k * n)) ≤ P + u / 25600 ^ k / 25600 / ↑(2 * (2 ^ k * n)) ^ 3
    exact press_tail (by positivity) (by positivity) ((div_le_self h0 (one_le_pow₀ (by norm_num))).trans h1) ih

/-! ### The two sectors -/

theorem exp_le_even (ha : 0 < a) (hb : 0 < b) (hc : 0 < c) : exp (a * (b * c * P)) ≤ Ze 1 a 0 b 0 c := by
  have hs := @Ze_sum 0 0 b c 1 (mul_one 1) two_pos two_pos
  --> hs : IsPowerSum fun a => Ze 1 a 0 b 0 c
  have h1 : 0 < Ze 1 1 0 b 0 c := by linarith [Y_pos.trans_le (Y_le one_pos hb hc)]
  grw [← hs.exp_rate_le h1 ha, ← le_rate (x := log 8) (p := b * c * P) hs h1 fun n hn => by
    --> n : ℕ;  hn : 0 < n  ⊢ rexp (↑n * (↑b * ↑c * P) - log 8) ≤ Ze 1 n 0 b 0 c
    grw [exp_sub, exp_log (by norm_num), exp_le_Y hn hb hc, Y_le hn hb hc]; /-> ⊢ 8 * Ze 1 n 0 b 0 c / 8 ≤ Ze 1 n 0 b 0 c -/ linarith]

/-- A twist is an excited state in a transverse direction, and its weight decays with the area. -/
theorem twist_le (he : 0 < e) (ha : e ≤ a) (hb : e ≤ b) (hc : e ≤ c) (h : press e e e ≤ P + U)
    (hx : 2 * (exp (e ^ 2 * a * U) - 1) ≤ exp (e ^ 2 * x)) : Zd 1 a 0 b 0 c ≤ exp (b * c * x) * exp (a * (b * c * P)) := by
  have a0 := he.trans_le ha
  --> a0 : 0 < a
  have e1 (b c : ℝ) : exp (b * c * x) * exp (a * (b * c * P)) = exp (b * (c * (x + a * P))) := by rw [← exp_add]; congr 1; /-> ⊢ b * c * x + ↑a * (b * c * P) = b * (c * (x + ↑a * P)) -/ ring
  rw [Zd_rot, e1]
  --> ⊢ Zd 0 b 0 c 1 a ≤ rexp (↑b * (↑c * (x + ↑a * P)))
  refine Zd_le_exp he he hb hc ?_
  --> ⊢ Zd 0 e 0 e 1 a ≤ rexp (↑e * (↑e * (x + ↑a * P)))
  have := @le_Y e e a
  --> this : Ze 1 e 0 e 0 a + Zd 0 e 0 e 1 a / 2 ≤ Y e e a
  grw [← exp_le_even he he a0, Y_eq he he a0, press_anti e e e (by omega), h, mul_add, mul_add, exp_add] at this
  --> this : rexp (↑e * (↑e * ↑a * P)) + Zd 0 e 0 e 1 a / 2 ≤ rexp (↑e * (↑e * ↑a * P)) * rexp (↑e * (↑e * ↑a * U))
  grw [← e1, ← sq, ← hx]
  --> ⊢ Zd 0 e 0 e 1 a ≤ 2 * (rexp (↑e ^ 2 * ↑a * U) - 1) * rexp (↑a * (↑e ^ 2 * P))
  ring_nf at this ⊢
  --> this : rexp (↑e ^ 2 * ↑a * P) + Zd 0 e 0 e 1 a * (1 / 2) ≤ rexp (↑e ^ 2 * ↑a * P) * rexp (↑e ^ 2 * ↑a * U)
  --> ⊢ Zd 0 e 0 e 1 a ≤ -(rexp (↑e ^ 2 * ↑a * P) * 2) + rexp (↑e ^ 2 * ↑a * P) * rexp (↑e ^ 2 * ↑a * U) * 2
  linarith

theorem pure_of (he : 0 < e) (hen : e ≤ n) (h0 : 0 ≤ x) (h1 : x ≤ 1e-8) (hn : press n n n ≤ P + x / n ^ 3) (hu : 1.00001 * x ≤ u)
    (h : press e e e ≤ P + U) (τ0 : 0 < τ) (τ1 : τ ≤ 1)
    (hτ : 2 * (exp (e ^ 2 * (2 * n : ℕ) * U) - 1) ≤ exp (e ^ 2 * (log τ / n ^ 2))) : Pure P n u τ := by
  intro b c hb hc
  --> b c : ℕ;  hb : b = n ∨ b = 2 * n;  hc : c = n ∨ c = 2 * n
  --> ⊢ Zsec 1 n b c ≤ (1 + ↑b * ↑c / ↑n ^ 2 * u) * rexp (↑n * ↑b * ↑c * P) ∧ (1 - ↑b * ↑c / ↑n ^ 2 * τ) * rexp (2 * ↑n * ↑b * ↑c * P) ≤ Zsec (-1) (2 * n) b c
  obtain ⟨n0, b0, c0, b1, c1, b2, c2⟩ : 0 < n ∧ 0 < b ∧ 0 < c ∧ n ≤ b ∧ n ≤ c ∧ b ≤ 2 * n ∧ c ≤ 2 * n := by omega
  have r1 : (1 : ℝ) ≤ b * c / n ^ 2 := by grw [one_le_div (by positivity), ← b1, ← c1, sq]
  have r4 : (b * c / n ^ 2 : ℝ) ≤ 4 := by grw [div_le_iff₀ (by positivity), b2, c2]; push_cast; /-> ⊢ 2 * ↑n * (2 * ↑n) ≤ 4 * ↑n ^ 2 -/ linarith
  constructor
  --> ⊢ Zsec 1 n b c ≤ (1 + ↑b * ↑c / ↑n ^ 2 * u) * rexp (↑n * ↑b * ↑c * P)
  · grw [Zsec_eq n0, Ze_le_Y, Y_eq n0 b0 c0, press_anti n n n (by omega), hn, ← hu, mul_left_comm _ 1.00001,
      ← exp_le_near (by positivity) (by grw [r4]; linarith), ← exp_add]
    --> ⊢ rexp (↑n * (↑b * ↑c * (P + x / ↑n ^ 3))) ≤ rexp (↑b * ↑c / ↑n ^ 2 * x + ↑n * ↑b * ↑c * P)
    exact exp_le_exp.2 (le_of_eq (by field))
  --> ⊢ (1 - ↑b * ↑c / ↑n ^ 2 * τ) * rexp (2 * ↑n * ↑b * ↑c * P) ≤ Zsec (-1) (2 * n) b c
  · have h1 := exp_le_even (a := 2 * n) (by omega) b0 c0
    --> h1 : rexp (↑(2 * n) * (↑b * ↑c * P)) ≤ Ze 1 (2 * n) 0 b 0 c
    have h2 := twist_le (a := 2 * n) he (by omega) (hen.trans b1) (hen.trans c1) h hτ
    --> h2 : Zd 1 (2 * n) 0 b 0 c ≤ rexp (↑b * ↑c * (log τ / ↑n ^ 2)) * rexp (↑(2 * n) * (↑b * ↑c * P))
    have : exp (b * c * (log τ / n ^ 2)) ≤ b * c / n ^ 2 * τ := by
      grw [← mul_comm_div, mul_le_of_one_le_left (log_nonpos τ0.le τ1) r1, exp_log τ0, ← r1, one_mul]
    grw [this] at h2
    --> h2 : Zd 1 (2 * n) 0 b 0 c ≤ ↑b * ↑c / ↑n ^ 2 * τ * rexp (↑(2 * n) * (↑b * ↑c * P))
    rw [Zsec_eq (by omega), show 2 * n * b * c * P = (2 * n : ℕ) * (b * c * P) by push_cast; /-> ⊢ 2 * ↑n * ↑b * ↑c * P = 2 * ↑n * (↑b * ↑c * P) -/ ring]
    --> ⊢ (1 - ↑b * ↑c / ↑n ^ 2 * τ) * rexp (↑(2 * n) * (↑b * ↑c * P)) ≤ Ze (-1) (2 * n) 0 b 0 c
    unfold Ze at h1 ⊢
    --> h1 : rexp (↑(2 * n) * (↑b * ↑c * P)) ≤ (Zd 0 (2 * n) 0 b 0 c + 1 * Zd 1 (2 * n) 0 b 0 c) / 2
    --> ⊢ … ≤ (Zd 0 (2 * n) 0 b 0 c + -1 * Zd 1 (2 * n) 0 b 0 c) / 2
    linarith

theorem ladder_of (he : 0 < e) (hen : e ≤ n) (h0 : 0 < x) (h1 : x ≤ 1e-8) (hn : press n n n ≤ P + 0.97 * x / n ^ 3)
    (h : press e e e ≤ P + U) (hτ : 2 * (exp (e ^ 2 * (2 * n : ℕ) * U) - 1) ≤ exp (e ^ 2 * (log (0.02 * x) / n ^ 2))) (k : ℕ) :
    Pure P (2 ^ k * n) (0.97001 * x / 32 ^ k) (0.02 * x / 32 ^ k) := by
  rcases k with _ | k
  --> ⊢ Value.Pure P (2 ^ 0 * n) (0.97001 * x / 32 ^ 0) (2e-2 * x / 32 ^ 0)
  · simpa using pure_of (u := 0.97001 * x) he hen (by positivity) (by linarith) hn (by linarith) h (by positivity) (by linarith) hτ
  --> ⊢ Value.Pure P (2 ^ (k + 1) * n) (0.97001 * x / 32 ^ (k + 1)) (2e-2 * x / 32 ^ (k + 1))
  have n0 := he.trans_le hen
  --> n0 : 0 < n
  have hk := press_ladder n0 (by positivity) (by linarith) hn (k + 1)
  --> hk : press (2 ^ (k + 1) * n) (2 ^ (k + 1) * n) (2 ^ (k + 1) * n) ≤ P + 0.97 * x / 25600 ^ (k + 1) / ↑(2 ^ (k + 1) * n) ^ 3
  have m0 : 0 < 2 ^ (k + 1) * n := by positivity
  generalize 2 ^ (k + 1) * n = m at *
  --> m : ℕ;  hk : press m m m ≤ P + 0.97 * x / 25600 ^ (k + 1) / ↑m ^ 3;  m0 : 0 < m
  --> ⊢ Value.Pure P m (0.97001 * x / 32 ^ (k + 1)) (2e-2 * x / 32 ^ (k + 1))
  have y0 : 0 < x / 32 ^ k := by positivity
  have y1 : x / 32 ^ k ≤ x := div_le_self h0.le (one_le_pow₀ (by norm_num))
  simp only [pow_succ _ k, ← div_div, mul_div_assoc _ x] at hk ⊢
  --> hk : press m m m ≤ P + 0.97 * (x / 25600 ^ k / 25600) / ↑m ^ 3
  --> ⊢ Value.Pure P m (0.97001 * (x / 32 ^ k / 32)) (2e-2 * (x / 32 ^ k / 32))
  grw [show x / 25600 ^ k ≤ x / 32 ^ k by gcongr; norm_num] at hk
  --> hk : press m m m ≤ P + 0.97 * (x / 32 ^ k / 25600) / ↑m ^ 3
  generalize x / 32 ^ k = y at *
  --> y : ℝ;  y0 : 0 < y;  y1 : y ≤ x;  hk : press m m m ≤ P + 0.97 * (y / 25600) / ↑m ^ 3
  --> ⊢ Value.Pure P m (0.97001 * (y / 32)) (2e-2 * (y / 32))
  refine pure_of m0 le_rfl (by positivity) (by linarith) hk (by linarith) hk (by positivity) (by linarith) ?_
  --> ⊢ 2 * (rexp (↑m ^ 2 * ↑(2 * m) * (0.97 * (y / 25600) / ↑m ^ 3)) - 1) ≤ rexp (↑m ^ 2 * (log (2e-2 * (y / 32)) / ↑m ^ 2))
  grw [mul_div_cancel₀ _ (by positivity), exp_log (by positivity),
    show (m ^ 2 * (2 * m : ℕ) * (0.97 * (y / 25600) / m ^ 3) : ℝ) = 0.97 * y / 12800 by push_cast; /-> ⊢ ↑m ^ 2 * (2 * ↑m) * (0.97 * (y / 25600) / ↑m ^ 3) = 0.97 * y / 12800 -/ field,
    exp_le_near (by positivity) (by linarith)]
  --> ⊢ 2 * (1 + 1.00001 * (0.97 * y / 12800) - 1) ≤ 2e-2 * (y / 32)
  linarith

end

end BC.Boot
end

section -- BC.Value.Cube
/-! The cubic torus against the plus box: a bound on the two-point function, and one on the pressure. -/

namespace BC.Value

noncomputable section

open Function Problem

abbrev Tor (a : ℕ) := Fin 3 → ZMod a

variable {a d k : ℕ} {lo y : Site} {g : (Tor a → Fin 3) → ℝ}

def wrap (z : Tor a) (y : Site) : Tor a := fun i => z i + y i

/-- A cube of the torus, seen from `z` and surrounded by plus spins. -/
def pull (z : Tor a) (lo : Site) (d : ℕ) (σ : Tor a → Fin 3) (y : Site) : Fin 3 :=
  if ∀ i, lo i ≤ y i ∧ y i ≤ lo i + d then σ (wrap z y) else 0

theorem eq_of_cast_eq {x y : ℤ} (h : (x : ZMod a) = y) (h' : -a < y - x ∧ y - x < a) : x = y :=
  (sub_eq_zero.1 (Int.eq_zero_of_abs_lt_dvd ((ZMod.intCast_eq_intCast_iff_dvd_sub ..).1 h) (abs_lt.2 h'))).symm

theorem pull_zero (z : Tor a) (h : ∀ i, lo i ≤ 0 ∧ 0 ≤ lo i + d) (σ : Tor a → Fin 3) : pull z lo d σ 0 = σ z :=
  (if_pos h).trans (congrArg σ (funext fun i => by simp [wrap]))

theorem bath_pull (z : Tor a) (hd : d ≤ a) (hy : ∀ i, lo i < y i ∧ y i < lo i + d) (f : (Site → Fin 3) → ℝ) (σ : Tor a → Fin 3) :
    bath (axis ℤ) y f (pull z lo d σ) = bath (axis (ZMod a)) (wrap z y) (f ∘ pull z lo d) σ := by
  have h1 : field (axis ℤ) y (pull z lo d σ) = field (axis (ZMod a)) (wrap z y) σ := by
    refine Finset.sum_congr rfl fun i _ => ?_
    --> i : Fin 3;  x✝ : i ∈ Finset.univ
    --> ⊢ sp (pull z lo d σ (y + axis ℤ i)) + sp (pull z lo d σ (y - axis ℤ i)) = sp (σ (wrap z y + axis (ZMod a) i)) + sp (σ (wrap z y - axis (ZMod a) i))
    congr 2
    --> ⊢ pull z lo d σ (y + axis ℤ i) = σ (wrap z y + axis (ZMod a) i)
    all_goals
      refine (if_pos fun j => ?_).trans (congrArg σ (funext fun j => ?_))
      · have := hy j
        simp only [Pi.add_apply, Pi.sub_apply, axis, Pi.single_apply]
        omega
      · simp [wrap, axis, Pi.single_apply, add_assoc, add_sub_assoc]
  refine Finset.sum_congr rfl fun s _ => h1 ▸ congrArg (_ * f ·) (funext fun x => ?_)
  --> s : Fin 3;  x✝ : s ∈ Finset.univ;  x : Fin 3 → ℤ
  --> ⊢ update (pull z lo d σ) y s x = pull z lo d (update σ (wrap z y) s) x
  by_cases hx : x = y
  --> hx : x = y
  · rw [hx, update_self, pull, if_pos fun i => ⟨(hy i).1.le, (hy i).2.le⟩, update_self]
  --> hx : ¬x = y
  rw [update_of_ne hx]
  --> ⊢ pull z lo d σ x = pull z lo d (update σ (wrap z y) s) x
  refine ite_congr rfl (fun h => (update_of_ne (fun e => hx (funext fun i => ?_)) ..).symm) fun _ => rfl
  --> h : ∀ (i : Fin 3), lo i ≤ x i ∧ x i ≤ lo i + ↑d;  e : wrap z x = wrap z y;  i : Fin 3  ⊢ x i = y i
  exact eq_of_cast_eq (add_left_cancel (congrFun e i)) (by have := h i; have := hy i; /-> this✝ : lo i ≤ x i ∧ x i ≤ lo i + ↑d;  this : lo i < y i ∧ y i < lo i + ↑d  ⊢ -↑a < y i - x i ∧ y i - x i < ↑a -/ omega)

variable [NeZero a]

def torW (a : ℕ) [NeZero a] : (Tor a → Fin 3) → ℝ := gibbsW (axis (ZMod a)) .univ .univ

theorem torW_pos (σ : Tor a → Fin 3) : 0 < torW a σ := Real.exp_pos _

theorem tor_dlr (ha : 1 < a) {x : Tor a} (hg : ∀ σ s, g (update σ x s) = g σ) (f : (Tor a → Fin 3) → ℝ) :
    ∑ σ, torW a σ * g σ * bath (axis (ZMod a)) x f σ = ∑ σ, torW a σ * g σ * f σ := by
  have := Fact.mk ha
  --> this : Fact (1 < a)
  refine (detailed_balance x _ f _ fun σ s => ?_).trans (by simp only [sum_siteP, one_mul])
  --> σ : Tor a → Fin 3;  s : Fin 3
  --> ⊢ torW a (update σ x s) * g (update σ x s) * siteP (field (axis (ZMod a)) x (update σ x s)) (σ x) = torW a σ * g σ * siteP (field (axis (ZMod a)) x σ) s
  rw [hg, mul_right_comm, torW, gibbsW_update (axis_ne one_ne_zero) (by simp) (by simp) (by simp), mul_right_comm]

theorem pull_dlr (z : Tor a) (hd : d ≤ a) (hy : ∀ i, lo i < y i ∧ y i < lo i + d)
    (hg : ∀ σ s, g (update σ (wrap z y) s) = g σ) (f : (Site → Fin 3) → ℝ) :
    wsum (torW a * g) (pull z lo d) (bath (axis ℤ) y f) = wsum (torW a * g) (pull z lo d) f := by
  simp only [wsum_apply, bath_pull z hd hy]
  --> ⊢ ∑ x, (torW a * g) x * bath (axis (ZMod a)) (wrap z y) (f ∘ pull z lo d) x = ∑ σ, (torW a * g) σ * f (pull z lo d σ)
  exact tor_dlr (by have := hy 0; omega) hg _

theorem tor_flip (f : (Tor a → Fin 3) → ℝ) : ∑ σ, torW a σ * f σ = ∑ σ, torW a σ * f fun x => (σ x).rev :=
  (Fintype.sum_bijective (fun σ x => (σ x).rev) (Involutive.bijective fun σ => by simp) _ _
    fun σ => by simp [torW, gibbsW, sp_rev]).symm

theorem tor_spin (z : Tor a) : ∑ σ, torW a σ * sp (σ z) = 0 := by
  simpa [sp_rev, self_eq_neg] using tor_flip fun σ => sp (σ z)

theorem tor_le (z : Tor a) (hk : 2 * k + 2 ≤ a) (hg : ∀ y ∈ box k, ∀ σ s, g (update σ (wrap z y) s) = g σ)
    (pos : ∀ f : (Site → Fin 3) → ℝ, (∀ σ, 0 ≤ f σ) → 0 ≤ ∑ σ, torW a σ * g σ * f (pull z (fun _ => -k - 1) (2 * k + 2) σ)) :
    0 ≤ ∑ σ, torW a σ * g σ * (magnetisation k - sp (σ z)) := by
  have := le_magnetisation k (wsum (torW a * g) (pull z (fun _ => -k - 1) (2 * k + 2))) pos
    fun y hy => pull_dlr z hk (fun i => by have := mem_box.1 hy i; omega) (hg y hy)
  --> this : ((wsum (torW a * g) (pull z (fun x => -↑k - 1) (2 * k + 2))) fun σ => sp (σ 0)) ≤ magnetisation k * (wsum (torW a * g) (pull z (fun x => -↑k - 1) (2 * k + 2))) 1
  simp only [wsum_apply, pull_zero z (lo := fun _ => -k - 1) (d := 2 * k + 2) fun _ => by omega] at this
  --> this : ∑ x, (torW a * g) x * sp (x z) ≤ magnetisation k * ∑ σ, (torW a * g) σ * 1 (pull z (fun x => -↑k - 1) (2 * k + 2) σ)
  simpa [mul_sub, ← Finset.sum_mul, mul_comm (magnetisation k)] using this

theorem tor_le_of_nonneg (z : Tor a) (hk : 2 * k + 2 ≤ a) (hg : ∀ y ∈ box k, ∀ σ s, g (update σ (wrap z y) s) = g σ)
    (pos : ∀ σ, 0 ≤ g σ) : 0 ≤ ∑ σ, torW a σ * g σ * (magnetisation k - sp (σ z)) :=
  tor_le z hk hg fun _ hf => Finset.sum_nonneg fun σ _ => mul_nonneg (mul_nonneg (torW_pos σ).le (pos σ)) (hf _)

theorem magnetisation_nonneg (k : ℕ) : 0 ≤ magnetisation k := by
  have := tor_le_of_nonneg (a := 2 * k + 2) (g := fun _ => 1) 0 le_rfl (by simp) (by simp)
  --> this : 0 ≤ ∑ σ, torW (2 * k + 2) σ * 1 * (magnetisation k - sp (σ 0))
  simp only [mul_one, mul_sub, Finset.sum_sub_distrib, tor_spin, sub_zero, ← Finset.sum_mul] at this
  --> this : 0 ≤ (∑ i, torW (2 * k + 2) i) * magnetisation k
  exact nonneg_of_mul_nonneg_right this (Finset.sum_pos (fun σ _ => torW_pos σ) Finset.univ_nonempty)

theorem value_nonneg : 0 ≤ value := le_ciInf magnetisation_nonneg

theorem tor_corr_le {n : ℕ} (z : Tor a) (hz : z 0 = n) (hk : 2 * k + 2 ≤ n) (hn : 2 * n ≤ a) :
    ∑ σ, torW a σ * (sp (σ 0) * sp (σ z)) ≤ magnetisation k ^ 2 * ∑ σ, torW a σ := by
  have far {x y : Site} (h : -n < x 0 - y 0 ∧ x 0 - y 0 < n) : wrap 0 x ≠ wrap z y := fun e => by
    --> x y : Site;  h : -↑n < x 0 - y 0 ∧ x 0 - y 0 < ↑n;  e : wrap 0 x = wrap z y  ⊢ False
    have := eq_of_cast_eq (a := a) (x := x 0) (y := n + y 0) (by simpa [wrap, hz] using congrFun e 0) (by omega)
    --> this : x 0 = ↑n + y 0
    omega
  have := tor_le (k := k) (g := fun σ => magnetisation k + sp (σ z)) 0 (by omega) (fun y hy σ s => ?_) fun f hf => ?_
  --> this : 0 ≤ ∑ σ, torW a σ * (magnetisation k + sp (σ z)) * (magnetisation k - sp (σ 0))
  · have e (w m x y : ℝ) : w * (m + y) * (m - x) = m ^ 2 * w + m * (w * y) - m * (w * x) - w * (x * y) := by ring
    simpa [e, Finset.sum_add_distrib, ← Finset.mul_sum, tor_spin] using this
  --> y : Site;  hy : y ∈ box k;  σ : Tor a → Fin 3;  s : Fin 3
  --> ⊢ magnetisation k + sp (update σ (wrap 0 y) s z) = magnetisation k + sp (σ z)
  · rw [update_of_ne fun e => far (x := y) (y := 0) (by have := mem_box.1 hy 0; simp only [Pi.zero_apply]; /-> e : z = wrap 0 y;  this : -↑k ≤ y 0 ∧ y 0 ≤ ↑k  ⊢ -↑n < y 0 - 0 ∧ y 0 - 0 < ↑n -/ omega)
      (e.symm.trans (funext fun i => by simp [wrap]))]
  --> f : (Site → Fin 3) → ℝ;  hf : ∀ (σ : Site → Fin 3), 0 ≤ f σ
  --> ⊢ 0 ≤ ∑ σ, torW a σ * (magnetisation k + sp (σ z)) * f (pull 0 (fun x => -↑k - 1) (2 * k + 2) σ)
  · simp only [mul_assoc]
    --> ⊢ 0 ≤ ∑ x, torW a x * ((magnetisation k + sp (x z)) * f (pull 0 (fun x => -↑k - 1) (2 * k + 2) x))
    rw [tor_flip]
    --> ⊢ 0 ≤ ∑ σ, torW a σ * ((magnetisation k + sp ((fun x => (σ x).rev) z)) * f (pull 0 (fun x => -↑k - 1) (2 * k + 2) fun x => (σ x).rev))
    refine (tor_le_of_nonneg (k := k) (g := fun σ => f (pull 0 (fun _ => -k - 1) (2 * k + 2) fun x => (σ x).rev)) z (by omega)
      (fun y hy σ s => congrArg f (funext fun x => ite_congr rfl (fun h => ?_) fun _ => rfl)) fun _ => hf _).trans_eq
      (Finset.sum_congr rfl fun σ _ => by rw [sp_rev]; /-> σ : Tor a → Fin 3;  x✝ : σ ∈ Finset.univ  ⊢ torW a σ * … * (magnetisation k - sp (σ z)) = torW a σ * ((magnetisation k + -sp (σ z)) * f (pull 0 (fun x => -↑k - 1) (2 * k + 2) fun x => (σ x).rev)) -/ ring)
    --> y : Site;  hy : y ∈ box k;  σ : Tor a → Fin 3;  s : Fin 3;  x : Site
    --> h : ∀ (i : Fin 3), (fun x => -↑k - 1) i ≤ x i ∧ x i ≤ (fun x => -↑k - 1) i + ↑(2 * k + 2)
    --> ⊢ (fun x => (update σ (wrap z y) s x).rev) (wrap 0 x) = (fun x => (σ x).rev) (wrap 0 x)
    exact congrArg Fin.rev (update_of_ne (far (by have := mem_box.1 hy 0; have := h 0; dsimp only at this; omega)) ..)

def pinned (S : Finset (Tor a)) (σ : Tor a → Fin 3) : ℝ := ∏ x ∈ S, if σ x = 0 then 1 else 0

theorem pinned_nonneg (S : Finset (Tor a)) (σ : Tor a → Fin 3) : 0 ≤ torW a σ * pinned S σ :=
  mul_nonneg (torW_pos σ).le (Finset.prod_nonneg fun _ _ => by positivity)

omit [NeZero a] in
theorem pinned_update {S : Finset (Tor a)} {x : Tor a} (hx : x ∉ S) (σ s) : pinned S (update σ x s) = pinned S σ :=
  Finset.prod_congr rfl fun y hy => by rw [update_of_ne (ne_of_mem_of_not_mem hy hx)]

theorem finite_energy (ha : 1 < a) (S : Finset (Tor a)) : pMin ^ S.card * ∑ σ, torW a σ ≤ ∑ σ, torW a σ * pinned S σ := by
  induction S using Finset.induction_on with
  --> ⊢ pMin ^ ∅.card * ∑ σ, torW a σ ≤ ∑ σ, torW a σ * pinned ∅ σ
  | empty => simp [pinned]
  | insert x S hx ih =>
    --> x : Tor a;  hx : x ∉ S;  ih : pMin ^ S.card * ∑ σ, torW a σ ≤ ∑ σ, torW a σ * pinned S σ
    --> ⊢ pMin ^ (insert x S).card * ∑ σ, torW a σ ≤ ∑ σ, torW a σ * pinned (insert x S) σ
    rw [Finset.card_insert_of_notMem hx, pow_succ', mul_assoc]
    --> ⊢ pMin * (pMin ^ S.card * ∑ σ, torW a σ) ≤ ∑ σ, torW a σ * pinned (insert x S) σ
    refine (mul_le_mul_of_nonneg_left ih pMin_pos.le).trans ?_
    --> ⊢ pMin * ∑ σ, torW a σ * pinned S σ ≤ ∑ σ, torW a σ * pinned (insert x S) σ
    have e (σ) : pinned (insert x S) σ = pinned S σ * if σ x = 0 then 1 else 0 := (Finset.prod_insert hx).trans (mul_comm ..)
    simp only [e, ← mul_assoc]
    --> ⊢ pMin * ∑ σ, torW a σ * pinned S σ ≤ ∑ x_1, torW a x_1 * pinned S x_1 * if x_1 x = 0 then 1 else 0
    rw [← tor_dlr ha (pinned_update hx), mul_comm, Finset.sum_mul]
    --> ⊢ ∑ i, torW a i * pinned S i * pMin ≤ ∑ σ, torW a σ * pinned S σ * bath (axis (ZMod a)) x (fun x_1 => if x_1 x = 0 then 1 else 0) σ
    exact Finset.sum_le_sum fun σ _ => mul_le_mul_of_nonneg_left (le_trans (by simp) (le_bath fun _ => by positivity)) (pinned_nonneg S σ)

theorem pinned_spin {S : Finset (Tor a)} (hS : ∀ x, x ∈ S ↔ ∃ i, x i = 0) (z : Tor a) :
    0 ≤ ∑ σ, torW a σ * pinned S σ * (sp (σ z) - value) := by
  have hz (i) := (z i).val_lt
  --> hz : ∀ (i : Fin 3), (z i).val < a
  have := value_le_of_plus (n := a) (Λ := Fintype.piFinset fun i => .Ioo (-(z i).val) (-(z i).val + a)) (fun y hy => ?_)
    (wsum (torW a * pinned S) (pull z (fun i => -(z i).val) a)) (fun f hf => Finset.sum_nonneg fun σ _ => ?_) fun y hy => ?_
  --> this : value * (wsum (torW a * pinned S) (pull z (fun i => -↑(z i).val) a)) 1 ≤ (wsum (torW a * pinned S) (pull z (fun i => -↑(z i).val) a)) fun σ => sp (σ 0)
  · simp only [wsum_apply, pull_zero z (lo := fun i => -(z i).val) (d := a) fun i => by have := hz i; omega] at this
    --> this : value * ∑ σ, (torW a * pinned S) σ * 1 (pull z (fun i => -↑(z i).val) a σ) ≤ ∑ x, (torW a * pinned S) x * sp (x z)
    simpa [mul_sub, ← Finset.sum_mul, mul_comm value] using this
  --> y : Site;  hy : y ∈ Fintype.piFinset fun i => Finset.Ioo (-↑(z i).val) (-↑(z i).val + ↑a)
  --> ⊢ y ∈ box a
  · exact mem_box.2 fun i => by have := Finset.mem_Ioo.1 (Fintype.mem_piFinset.1 hy i); have := hz i; /-> i : Fin 3;  this✝ : -↑(z i).val < y i ∧ y i < -↑(z i).val + ↑a;  this : (z i).val < a  ⊢ -↑a ≤ y i ∧ y i ≤ ↑a -/ omega
  --> f : (Site → Fin 3) → ℝ
  --> hf : ∀ (σ : Site → Fin 3), (∀ y ∉ Fintype.piFinset fun i => Finset.Ioo (-↑(z i).val) (-↑(z i).val + ↑a), σ y = 0) → 0 ≤ f σ
  --> σ : Tor a → Fin 3;  x✝ : σ ∈ Finset.univ
  --> ⊢ 0 ≤ (torW a * pinned S) σ * f (pull z (fun i => -↑(z i).val) a σ)
  · by_cases hσ : ∀ x ∈ S, σ x = 0
    swap
    --> hσ : ¬∀ x ∈ S, σ x = 0
    · simp only [Pi.mul_apply, pinned, Finset.prod_boole, if_neg hσ, mul_zero, zero_mul, le_rfl]
    --> hσ : ∀ x ∈ S, σ x = 0
    refine mul_nonneg (pinned_nonneg S σ) (hf _ fun y hy => ite_eq_right_iff.2 fun h => hσ _ ((hS _).2 ?_))
    --> y : Site;  hy : y ∉ Fintype.piFinset fun i => Finset.Ioo (-↑(z i).val) (-↑(z i).val + ↑a)
    --> h : ∀ (i : Fin 3), (fun i => -↑(z i).val) i ≤ y i ∧ y i ≤ (fun i => -↑(z i).val) i + ↑a
    --> ⊢ ∃ i, wrap z y i = 0
    simp only [Fintype.mem_piFinset, Finset.mem_Ioo, not_forall] at hy h
    --> h : ∀ (i : Fin 3), -↑(z i).val ≤ y i ∧ y i ≤ -↑(z i).val + ↑a
    --> hy : ∃ x, ¬(-↑(z x).val < y x ∧ y x < -↑(z x).val + ↑a)
    refine hy.imp fun i hi => ?_
    --> i : Fin 3;  hi : ¬(-↑(z i).val < y i ∧ y i < -↑(z i).val + ↑a)
    obtain e | e : y i = -(z i).val ∨ y i = -(z i).val + a := by have := h i; /-> this : -↑(z i).val ≤ y i ∧ y i ≤ -↑(z i).val + ↑a -/ omega
    all_goals simp [wrap, e]
  --> y : Site;  hy : y ∈ Fintype.piFinset fun i => Finset.Ioo (-↑(z i).val) (-↑(z i).val + ↑a)
  --> ⊢ ∀ (f : (Site → Fin 3) → ℝ), (wsum (torW a * pinned S) (pull z (fun i => -↑(z i).val) a)) (bath (axis ℤ) y f) = (wsum (torW a * pinned S) (pull z (fun i => -↑(z i).val) a)) f
  · simp only [Fintype.mem_piFinset, Finset.mem_Ioo] at hy
    --> hy : ∀ (a_1 : Fin 3), -↑(z a_1).val < y a_1 ∧ y a_1 < -↑(z a_1).val + ↑a
    refine pull_dlr z le_rfl hy (pinned_update fun h => ?_)
    --> h : wrap z y ∈ S  ⊢ False
    obtain ⟨i, hi⟩ := (hS _).1 h
    --> i : Fin 3;  hi : wrap z y i = 0
    have := hy i
    --> this : -↑(z i).val < y i ∧ y i < -↑(z i).val + ↑a
    have := eq_of_cast_eq (a := a) (x := (z i).val + y i) (y := 0) (by simpa [wrap] using hi) (by omega)
    --> this : ↑(z i).val + y i = 0
    omega

theorem tor_pressure (ha : 1 < a) {h : ℝ} (h0 : 0 ≤ h) :
    pMin ^ (3 * a ^ 2) * (∑ σ, torW a σ) * Real.exp (a ^ 3 * (h * value)) ≤ ∑ σ, torW a σ * Real.exp (h * ∑ x, sp (σ x)) := by
  obtain ⟨S, hS, hc⟩ : ∃ S : Finset (Tor a), (∀ x, x ∈ S ↔ ∃ i, x i = 0) ∧ S.card ≤ 3 * a ^ 2 :=
    ⟨.image (fun q : Fin 3 × (Fin 2 → ZMod a) => Fin.insertNth q.1 0 q.2) .univ,
      fun x => by simp [Fin.insertNth_eq_iff, eq_comm (a := (0 : ZMod a))], Finset.card_image_le.trans (by simp)⟩
  have h1 := (mul_le_mul_of_nonneg_right (pow_le_pow_of_le_one pMin_pos.le pMin_le_one hc)
    (Finset.sum_nonneg fun σ _ => (torW_pos σ).le)).trans (finite_energy ha S)
  --> h1 : pMin ^ (3 * a ^ 2) * ∑ i, torW a i ≤ ∑ σ, torW a σ * pinned S σ
  have h2 := mul_nonneg h0 (Finset.sum_nonneg (s := .univ) fun z _ => pinned_spin hS z)
  --> h2 : 0 ≤ h * ∑ i, ∑ σ, torW a σ * pinned S σ * (sp (σ i) - value)
  rw [← le_div_iff₀ (Real.exp_pos _)]
  --> ⊢ pMin ^ (3 * a ^ 2) * ∑ σ, torW a σ ≤ (∑ σ, …) / Real.exp (↑a ^ 3 * (h * value))
  refine (le_add_of_le_of_nonneg h1 h2).trans ?_
  --> ⊢ ∑ σ, torW a σ * pinned S σ + h * ∑ i, ∑ σ, torW a σ * pinned S σ * (sp (σ i) - value) ≤ …
  rw [Finset.sum_comm, Finset.mul_sum, ← Finset.sum_add_distrib, Finset.sum_div]
  --> ⊢ ∑ x, (torW a x * pinned S x + h * ∑ x_1, torW a x * pinned S x * (sp (x x_1) - value)) ≤ ∑ i, torW a i * Real.exp (h * ∑ x, sp (i x)) / Real.exp (↑a ^ 3 * (h * value))
  refine Finset.sum_le_sum fun σ _ => ?_
  --> σ : Tor a → Fin 3;  x✝ : σ ∈ Finset.univ
  --> ⊢ torW a σ * pinned S σ + h * ∑ x, torW a σ * pinned S σ * (sp (σ x) - value) ≤ torW a σ * Real.exp (h * ∑ x, sp (σ x)) / Real.exp (↑a ^ 3 * (h * value))
  have p1 : pinned S σ ≤ 1 := by rw [pinned, Finset.prod_boole]; /-> ⊢ (if ∀ i ∈ S, σ i = 0 then 1 else 0) ≤ 1 -/ split_ifs <;> simp
  rw [mul_div_assoc, ← Real.exp_sub, ← Finset.mul_sum]
  --> ⊢ torW a σ * pinned S σ + h * (torW a σ * pinned S σ * ∑ i, (sp (σ i) - value)) ≤ torW a σ * Real.exp (h * ∑ x, sp (σ x) - ↑a ^ 3 * (h * value))
  exact le_trans (le_of_eq (by simp; ring)) (mul_le_mul_of_nonneg (mul_le_of_le_one_right (torW_pos σ).le p1)
    (Real.add_one_le_exp _) (pinned_nonneg S σ) (Real.exp_pos _).le)

end

end BC.Value
end

section -- BC.Value.Torus
/-! The two-point function of a torus, read in each of its three directions, and the torus in a field. -/

namespace BC.Value

noncomputable section

open Matrix

variable {a b c n k : ℕ} {P h η gap split : ℝ}

section Traces

variable {α : Type*} [Fintype α] [DecidableEq α] {w : α → ℝ}

theorem sum_ringW_prod (hw : ∀ s, 0 < w s) (B : α → α → ℝ) (ha : 0 < a) (o : ℕ → α → ℝ) :
    (List.ofFn fun i : Fin a => diagonal (o i) * transfer w B).prod.trace = ∑ σ, ringW w B a σ * ∏ i : Fin a, o i (σ i) := by
  rw [trace_ofFn_prod _ ha]
  --> ⊢ ∑ σ, ∏ i, (diagonal (o ↑i) * transfer w B) (σ i) (σ ((finRotate a) i)) = …
  refine Finset.sum_congr rfl fun σ _ => ?_
  --> σ : Fin a → α;  x✝ : σ ∈ Finset.univ
  --> ⊢ ∏ i, (diagonal (o ↑i) * transfer w B) (σ i) (σ ((finRotate a) i)) = ringW w B a σ * ∏ i, o (↑i) (σ i)
  have : ∏ i, w (σ i) = (∏ i, √(w (σ i))) ^ 2 := by simp only [← Finset.prod_pow, Real.sq_sqrt (hw _).le]
  simp only [ringW, diagonal_mul, transfer, of_apply, Finset.prod_mul_distrib, Equiv.prod_comp (finRotate a) fun i => √(w (σ i)), this]
  --> ⊢ (∏ x, o (↑x) (σ x)) * (((∏ x, √(w (σ x))) * ∏ x, B (σ x) (σ ((finRotate a) x))) * ∏ x, √(w (σ x))) = ((∏ x, √(w (σ x))) ^ 2 * ∏ x, B (σ x) (σ ((finRotate a) x))) * ∏ x, o (↑x) (σ x)
  ring

theorem prod_first (hn : n ≠ 0) (o : α → ℝ) (T : Matrix α α ℝ) {g : Fin n → α → ℝ} (h : ∀ i, g i = if i.val = 0 then o else 1) :
    (List.ofFn fun i => diagonal (g i) * T).prod = diagonal o * T ^ n := by
  obtain ⟨n, rfl⟩ := Nat.exists_eq_succ_of_ne_zero hn
  --> hn : n.succ ≠ 0;  g : Fin n.succ → α → ℝ;  h : ∀ (i : Fin n.succ), g i = if ↑i = 0 then o else 1
  --> ⊢ (List.ofFn fun i => diagonal (g i) * T).prod = diagonal o * T ^ n.succ
  simp [h, pow_succ', mul_assoc]

theorem sum_ringW_one [NeZero a] (hw : ∀ s, 0 < w s) (B : α → α → ℝ) (o : α → ℝ) :
    ∑ σ, ringW w B a σ * o (σ 0) = (transfer w B ^ a * diagonal o).trace := by
  rw [trace_mul_comm, ← prod_first (NeZero.ne a) o _ fun _ => rfl, sum_ringW_prod hw B a.pos_of_neZero fun i => if i = 0 then o else 1]
  --> ⊢ ∑ σ, ringW w B a σ * o (σ 0) = ∑ σ, ringW w B a σ * ∏ i, (if ↑i = 0 then o else 1) (σ i)
  simp [ite_apply]

def half (n : ℕ) [NeZero n] : Fin (2 * n) := ⟨n, by have := NeZero.ne n; /-> this : n ≠ 0  ⊢ n < 2 * n -/ omega⟩

theorem sum_ringW_two [NeZero n] (hw : ∀ s, 0 < w s) (B : α → α → ℝ) (o : α → ℝ) :
    ∑ σ, ringW w B (2 * n) σ * (o (σ 0) * o (σ (half n))) = twoPoint o (transfer w B ^ n) := by
  have hn := NeZero.ne n
  --> hn : n ≠ 0
  refine Eq.trans ?_ ((sum_ringW_prod hw B (2 * n).pos_of_neZero fun i => (if i = 0 then o else 1) * if i = n then o else 1).symm.trans ?_)
  --> ⊢ … = ∑ σ, ringW w B (2 * n) σ * ∏ i, ((if ↑i = 0 then o else 1) * if ↑i = n then o else 1) (σ i)
  · have (i : Fin (2 * n)) : i.val = n ↔ i = half n := (Fin.ext_iff (b := half n)).symm
    simp only [Pi.mul_apply, Finset.prod_mul_distrib]
    --> ⊢ … = ∑ x, ringW w B (2 * n) x * ((∏ x_1, (if ↑x_1 = 0 then o else 1) (x x_1)) * ∏ x_1, (if ↑x_1 = n then o else 1) (x x_1))
    simp [ite_apply, this]
  --> ⊢ (List.ofFn fun i => diagonal ((if ↑i = 0 then o else 1) * if ↑i = n then o else 1) * transfer w B).prod.trace = twoPoint o (transfer w B ^ n)
  · rw [List.ofFn_congr (two_mul n), List.ofFn_add, List.prod_append, prod_first hn o _ fun i => by simp [i.2.ne],
      prod_first hn o _ fun i => by simp [hn], ← mul_assoc, trace_mul_comm, twoPoint]

end Traces

/-! ### The two-point function -/

variable [NeZero n] [NeZero b] [NeZero c]

/-- The unnormalised two-point function at distance `n` on the `2n × b × c` torus. -/
def corr (n b c : ℕ) [NeZero n] [NeZero b] [NeZero c] : ℝ :=
  ∑ σ, ringW (layerW w0 B0 b c) (layerV B0 b c) (2 * n) σ * (spin0 (σ 0) * spin0 (σ (half n)))

theorem corr_comm : corr n b c = corr n c b := by
  refine Fintype.sum_equiv (Equiv.piCongrRight fun _ => Equiv.piComm _) _ _ fun σ => congrArg (· * _) ?_
  --> σ : Fin (2 * n) → Fin b → Fin c → Fin 3
  --> ⊢ ringW (layerW w0 B0 b c) (layerV B0 b c) (2 * n) σ = ringW (layerW w0 B0 c b) (layerV B0 c b) (2 * n) ((Equiv.piCongrRight fun x => Equiv.piComm fun a b => Fin 3) σ)
  exact Finset.prod_congr rfl fun i _ => congrArg₂ _ (layerW_swap ..).symm (layerV_swap ..).symm

theorem twoPoint_eq_corr : twoPoint spin0 (Tn P b c ^ n) = corr n b c / Real.exp (2 * n * b * c * P) := by
  rw [corr, sum_ringW_two (rp0.layer b c).w_pos, show 2 * n * b * c * P = n * b * c * P + n * b * c * P by ring, Real.exp_add]
  --> ⊢ twoPoint spin0 (Tn P b c ^ n) = twoPoint spin0 (transfer (layerW w0 B0 b c) (layerV B0 b c) ^ n) / (Real.exp (↑n * ↑b * ↑c * P) * Real.exp (↑n * ↑b * ↑c * P))
  simp only [twoPoint, nm_pow, smul_mul_assoc, mul_smul_comm, trace_smul, smul_eq_mul, T3]
  --> ⊢ (Real.exp (↑n * ↑b * ↑c * P))⁻¹ * ((Real.exp (↑n * ↑b * ↑c * P))⁻¹ * (… ^ n * (diagonal spin0 * transfer (layerW w0 B0 b c) (layerV B0 b c) ^ n * diagonal spin0)).trace) = (transfer (layerW w0 B0 b c) (layerV B0 b c) ^ n * (diagonal spin0 * transfer (layerW w0 B0 b c) (layerV B0 b c) ^ n * diagonal spin0)).trace / …
  ring

theorem twoPoint_comm : twoPoint spin0 (Tn P b c ^ n) = twoPoint spin0 (Tn P c b ^ n) := by
  rw [twoPoint_eq_corr, twoPoint_eq_corr, corr_comm, mul_right_comm _ (b : ℝ)]

theorem twoPoint_rotate : twoPoint spin0 (Tn P b c ^ n) =
    (Tn P (2 * n) c ^ b * diagonal fun σ : Layer (2 * n) c => sp (σ 0 0) * sp (σ (half n) 0)).trace := by
  rw [twoPoint_eq_corr, nm_pow, smul_mul_assoc, trace_smul, T3, ← sum_ringW_one (rp0.layer _ c).w_pos, div_eq_inv_mul, smul_eq_mul]
  --> ⊢ (Real.exp (2 * ↑n * ↑b * ↑c * P))⁻¹ * corr n b c = (Real.exp (↑b * ↑(2 * n) * ↑c * P))⁻¹ * ∑ σ, ringW (layerW w0 B0 (2 * n) c) (layerV B0 (2 * n) c) b σ * (sp (σ 0 0 0) * sp (σ 0 (half n) 0))
  refine congrArg₂ (fun x y => (Real.exp x)⁻¹ * y) (by push_cast; ring) ?_
  --> ⊢ corr n b c = …
  exact Fintype.sum_equiv (Equiv.piComm _) _ _ fun σ => congrArg (· * _) (layerW_swap (ringW w0 B0 c) (ringV B0 c) σ).symm

theorem Near.widen {S : Two (T3 (2 * n) c) gap split} (h : Near P b η S) :
    |twoPoint spin0 (Tn P b c ^ n) - twoPoint spin0 (Tn P c (2 * b) ^ n)| ≤ 2 * η := by
  rw [twoPoint_comm (b := c), twoPoint_rotate, twoPoint_rotate, ← trace_sub, ← sub_mul, ← mul_one (2 * η)]
  --> ⊢ |((Tn P (2 * n) c ^ b - Tn P (2 * n) c ^ (2 * b)) * diagonal fun σ => sp (σ 0 0) * sp (σ (half n) 0)).trace| ≤ 2 * η * 1
  exact h.nuc₂ _ 1 zero_le_one (op_diagonal fun σ => (abs_mul ..).trans_le (mul_le_one₀ (abs_sp_le _) (abs_nonneg _) (abs_sp_le _)))

/-! ### The cubic torus -/

def wField (h : ℝ) (s : Fin 3) : ℝ := w0 s * Real.exp (h * sp s)

def Zh (h : ℝ) (a b c : ℕ) : ℝ := Z1 (layerW (wField h) B0 b c) (layerV B0 b c) a

theorem sum_tor [NeZero a] (h : ℝ) (F : (Fin a → Layer a a) → ℝ) :
    ∑ σ, ringW (layerW (wField h) B0 a a) (layerV B0 a a) a σ * F σ =
      ∑ σ, torW a σ * Real.exp (h * ∑ x, sp (σ x)) * F fun i j k => σ ![i.val, j.val, k.val] := by
  let v (x : ZMod a) : Fin a := ⟨x.val, x.val_lt⟩
  let e : (Fin a × Fin a) × Fin a ≃ Tor a := ⟨fun q => ![q.1.1.val, q.1.2.val, q.2.val], fun x => ((v (x 0), v (x 1)), v (x 2)),
    fun q => by simp [v, Nat.mod_eq_of_lt], fun x => by ext i; /-> x : Tor a;  i : Fin (Nat.succ 2)  ⊢ (fun q => ![↑↑q.1.1, ↑↑q.1.2, ↑↑q.2]) ((fun x => ((v (x 0), v (x 1)), v (x 2))) x) i = x i -/ fin_cases i <;> simp [v]⟩
  have rot (i : Fin a) : ((finRotate a i).val : ZMod a) = i.val + 1 := by simp [Fin.val_add]
  refine (Fintype.sum_equiv ((e.symm.arrowCongr (.refl _)).trans ((Equiv.curry ..).trans (Equiv.curry ..))) _ _
    fun σ => congrArg (· * _) ?_).symm
  --> σ : Tor a → Fin 3
  --> ⊢ … = ringW (layerW (wField h) B0 a a) (layerV B0 a a) a (((e.symm.arrowCongr (Equiv.refl (Fin 3))).trans ((Equiv.curry (Fin a × Fin a) (Fin a) (Fin 3)).trans (Equiv.curry (Fin a) (Fin a) (Fin a → Fin 3)))) σ)
  change _ = ringW _ _ a fun i j k : Fin a => σ ![i.val, j.val, k.val]
  --> ⊢ … = ringW (layerW (wField h) B0 a a) (layerV B0 a a) a fun i j k => σ ![↑↑i, ↑↑j, ↑↑k]
  simp only [torW, gibbsW, ringW, layerW, layerV, ringV, wField, w0, B0, ← Real.exp_add, ← Real.exp_sum, rot, Real.exp_eq_exp,
    Finset.mul_sum, ← Finset.sum_add_distrib, ← Finset.sum_sub_distrib]
  --> ⊢ ∑ x, (∑ i, 2 / 3 * (sp (σ x) * sp (σ (x + axis (ZMod a) i))) - sp (σ x) ^ 2 + h * sp (σ x)) = ∑ x, ∑ x_1, ∑ x_2, (-sp (σ ![↑↑x, ↑↑x_1, ↑↑x_2]) ^ 2 + h * sp (σ ![↑↑x, ↑↑x_1, ↑↑x_2]) + 2 / 3 * (sp (σ ![↑↑x, ↑↑x_1, ↑↑x_2]) * sp (σ ![↑↑x, ↑↑x_1, ↑↑x_2 + 1])) + 2 / 3 * (sp (σ ![↑↑x, ↑↑x_1, ↑↑x_2]) * sp (σ ![↑↑x, ↑↑x_1 + 1, ↑↑x_2])) + 2 / 3 * (sp (σ ![↑↑x, ↑↑x_1, ↑↑x_2]) * sp (σ ![↑↑x + 1, ↑↑x_1, ↑↑x_2])))
  rw [← e.sum_comp, Fintype.sum_prod_type, Fintype.sum_prod_type]
  --> ⊢ ∑ x, ∑ y, ∑ y_1, (∑ i, 2 / 3 * (sp (σ (e ((x, y), y_1))) * sp (σ (e ((x, y), y_1) + axis (ZMod a) i))) - sp (σ (e ((x, y), y_1))) ^ 2 + h * sp (σ (e ((x, y), y_1)))) = …
  refine Finset.sum_congr rfl fun i _ => Finset.sum_congr rfl fun j _ => Finset.sum_congr rfl fun k _ => ?_
  --> i : Fin a;  x✝² : i ∈ Finset.univ;  j : Fin a;  x✝¹ : j ∈ Finset.univ;  k : Fin a
  --> x✝ : k ∈ Finset.univ
  --> ⊢ ∑ i_1, 2 / 3 * (sp (σ (e ((i, j), k))) * sp (σ (e ((i, j), k) + axis (ZMod a) i_1))) - sp (σ (e ((i, j), k))) ^ 2 + h * sp (σ (e ((i, j), k))) = -sp (σ ![↑↑i, ↑↑j, ↑↑k]) ^ 2 + h * sp (σ ![↑↑i, ↑↑j, ↑↑k]) + 2 / 3 * (sp (σ ![↑↑i, ↑↑j, ↑↑k]) * sp (σ ![↑↑i, ↑↑j, ↑↑k + 1])) + 2 / 3 * (sp (σ ![↑↑i, ↑↑j, ↑↑k]) * sp (σ ![↑↑i, ↑↑j + 1, ↑↑k])) + 2 / 3 * (sp (σ ![↑↑i, ↑↑j, ↑↑k]) * sp (σ ![↑↑i + 1, ↑↑j, ↑↑k]))
  simp [Fin.sum_univ_three, e, axis, vecHead, vecTail]
  ring

theorem wField_zero : wField 0 = w0 := by ext s; /-> s : Fin 3  ⊢ wField 0 s = w0 s -/ simp [wField]

theorem Z3_eq_tor (a : ℕ) [NeZero a] : Z3 a a a = ∑ σ, torW a σ := by
  simpa [wField_zero, Z3, Z1] using sum_tor (a := a) 0 1

theorem twoPoint_le (hk : 2 * k + 2 ≤ n) :
    twoPoint spin0 (Tn P (2 * n) (2 * n) ^ n) ≤ Problem.magnetisation k ^ 2 * (Tn P (2 * n) (2 * n) ^ (2 * n)).trace := by
  rw [twoPoint_eq_corr, nm_pow, trace_smul, ← Z3_eq_trace (Nat.pos_of_neZero _), Z3_eq_tor, div_eq_inv_mul, smul_eq_mul,
    mul_left_comm, Nat.cast_mul, Nat.cast_ofNat, corr, ← wField_zero, sum_tor]
  --> ⊢ (Real.exp (2 * ↑n * (2 * ↑n) * (2 * ↑n) * P))⁻¹ * ∑ σ, torW (2 * n) σ * Real.exp (0 * ∑ x, sp (σ x)) * (spin0 ((fun i j k => σ ![↑↑i, ↑↑j, ↑↑k]) 0) * spin0 ((fun i j k => σ ![↑↑i, ↑↑j, ↑↑k]) (half n))) ≤ (Real.exp (2 * ↑n * (2 * ↑n) * (2 * ↑n) * P))⁻¹ * (Problem.magnetisation k ^ 2 * ∑ σ, torW (2 * n) σ)
  refine mul_le_mul_of_nonneg_left (le_trans (le_of_eq ?_) (tor_corr_le ![n, 0, 0] rfl hk le_rfl)) (by positivity)
  --> ⊢ … = ∑ σ, torW (2 * n) σ * (sp (σ 0) * sp (σ ![↑n, 0, 0]))
  simp [spin0, half, show (![0, 0, 0] : Tor (2 * n)) = 0 by simp]

theorem le_Zh (ha : 1 < a) (h0 : 0 ≤ h) (hZ : Real.exp (a * a * a * P) ≤ Z3 a a a) :
    Real.exp (a ^ 2 * (3 * Real.log pMin + a * (P + h * value))) ≤ Zh h a a a := by
  have : NeZero a := ⟨by omega⟩
  have p0 := pMin_pos
  --> p0 : 0 < pMin
  calc _ = pMin ^ (3 * a ^ 2) * Real.exp (a * a * a * P) * Real.exp (a ^ 3 * (h * value)) := by
        rw [← Real.exp_log (pow_pos p0 _), ← Real.exp_add, ← Real.exp_add, Real.log_pow, Real.exp_eq_exp]
        --> ⊢ ↑a ^ 2 * … = ↑(3 * a ^ 2) * Real.log pMin + ↑a * ↑a * ↑a * P + ↑a ^ 3 * (h * value)
        push_cast
        --> ⊢ … = 3 * ↑a ^ 2 * Real.log pMin + ↑a * ↑a * ↑a * P + ↑a ^ 3 * (h * value)
        ring
    _ ≤ _ := le_trans (by rw [← Z3_eq_tor]; gcongr) (tor_pressure ha h0)
    _ = _ := by simpa [Zh, Z1] using (sum_tor (a := a) h 1).symm

/-! ### An upper bound on the pressure in a field -/

theorem rp_field (h : ℝ) : RP (wField h) B0 := ⟨fun s => mul_pos (rp0.w_pos s) (Real.exp_pos _), rp0.B_pos, rp0.psd⟩

theorem Zh_widen {p : ℝ} (c : ℕ) (hb : b ≤ a) (hZ : Zh h a b c ≤ Real.exp (a * b * (c * p))) : Zh h a c a ≤ Real.exp (a * c * (a * p)) := by
  rw [show Zh h a c a = Zh h a a c from Z1_equiv (Equiv.piComm _) (fun _ => (layerW_swap ..).symm) (fun _ _ => (layerV_swap ..).symm) a,
    mul_mul_mul_comm]
  --> ⊢ Zh h a a c ≤ Real.exp (↑a * ↑a * (↑c * p))
  exact ((rp_field h).ring c).Z2_le_exp (b.pos_of_neZero.trans_le hb) b.pos_of_neZero le_rfl hb hZ

theorem Zh_le (S : Two (T3 b c) gap split) {κ : ℝ} (g0 : 0 ≤ gap) (g1 : gap ≤ 1) (κ0 : 0 ≤ κ) (κ1 : κ ≤ 1)
    (hh : b * c * h = (1 - gap) / 4 * κ) (ha : 0 < a) :
    Zh h a b c ≤ 3 ^ (c * b) * (S.Λ₀ * Real.exp (b * c * h * (|S.m| + 3 * κ))) ^ a := by
  have bc : (0 : ℝ) < b * c := mod_cast (b * c).pos_of_neZero
  have rp := (rp_field h).layer b c
  --> rp : RP (layerW (wField h) B0 b c) (layerV B0 b c)
  have psd := transfer_psd (layerW (wField h) B0 b c) rp.psd
  --> psd : (transfer (layerW (wField h) B0 b c) (layerV B0 b c)).PosSemidef
  obtain ⟨E⟩ := exists_eigen_of_psd psd
  --> E : Eigen (transfer (layerW (wField h) B0 b c) (layerV B0 b c))
  rw [Zh, Z1_eq_trace (fun _ => (rp.w_pos _).le) _ ha, E.trace_pow]
  --> ⊢ ∑ i, E.lam i ^ a ≤ 3 ^ (c * b) * (S.Λ₀ * Real.exp (↑b * ↑c * h * (|S.m| + 3 * κ))) ^ a
  suffices ∀ i, E.lam i ≤ S.Λ₀ * Real.exp (b * c * h * (|S.m| + 3 * κ)) from
    (Finset.sum_le_sum fun i _ => pow_le_pow_left₀ (E.lam_nonneg psd i) (this i) a).trans_eq (by simp [pow_mul])
  --> ⊢ ∀ (i : Fin b → Fin c → Fin 3), E.lam i ≤ S.Λ₀ * Real.exp (↑b * ↑c * h * (|S.m| + 3 * κ))
  intro i
  --> i : Fin b → Fin c → Fin 3
  have hw (σ) : layerW (wField h) B0 b c σ = layerW w0 B0 b c σ * Real.exp (h * layerMag σ) := by
    simp only [layerW_eq, wField, layerMag, Finset.mul_sum, Real.exp_sum, Finset.prod_mul_distrib]
    --> ⊢ (((∏ x, ∏ x_1, w0 (σ x x_1)) * ∏ x, ∏ x_1, Real.exp (h * sp (σ x x_1))) * ∏ x, ∏ x_1, B0 (σ x x_1) (σ x ((finRotate c) x_1))) * ∏ x, ∏ x_1, B0 (σ x x_1) (σ ((finRotate b) x) x_1) = (((∏ x, ∏ x_1, w0 (σ x x_1)) * ∏ x, ∏ x_1, B0 (σ x x_1) (σ x ((finRotate c) x_1))) * ∏ x, ∏ x_1, B0 (σ x x_1) (σ ((finRotate b) x) x_1)) * ∏ x, ∏ x_1, Real.exp (h * sp (σ x x_1))
    ring
  set d : Layer b c → ℝ := fun σ => √(Real.exp (h * layerMag σ))
  have hT : diagonal d * T3 b c * diagonal d = transfer (layerW (wField h) B0 b c) (layerV B0 b c) := by
    ext σ τ
    --> σ τ : Layer b c
    --> ⊢ (diagonal d * T3 b c * diagonal d) σ τ = transfer (layerW (wField h) B0 b c) (layerV B0 b c) σ τ
    simp only [mul_diagonal, diagonal_mul, T3, transfer, of_apply, hw, Real.sqrt_mul' _ (Real.exp_pos _).le, d]
    --> ⊢ √(Real.exp (h * layerMag σ)) * (√(layerW w0 B0 b c σ) * layerV B0 b c σ τ * √(layerW w0 B0 b c τ)) * √(Real.exp (h * layerMag τ)) = √(layerW w0 B0 b c σ) * √(Real.exp (h * layerMag σ)) * layerV B0 b c σ τ * (√(layerW w0 B0 b c τ) * √(Real.exp (h * layerMag τ)))
    ring
  have := field_bound S like_T3 (o := fun σ => layerMag σ / (b * c)) (fun σ => ?_) (by simp [layerMag, layerFlip, sp_rev, neg_div])
    g0 g1 κ0 κ1 hh (E.vec i * d)
  --> this : (E.vec i * d) ⬝ᵥ T3 b c *ᵥ (E.vec i * d) ≤ S.Λ₀ * Real.exp (↑b * ↑c * h * (|∑ σ, S.Ω₀ σ * (layerMag σ / (↑b * ↑c)) * S.Ω₁ σ| + 3 * κ)) * ∑ σ, (E.vec i * d) σ ^ 2 * Real.exp (-(↑b * ↑c * h * (layerMag σ / (↑b * ↑c))))
  · have e (σ) : (E.vec i * d) σ ^ 2 * Real.exp (-(b * c * h * (layerMag σ / (b * c)))) = E.vec i σ * E.vec i σ := by
      rw [Pi.mul_apply, mul_pow, Real.sq_sqrt (Real.exp_pos _).le, mul_comm _ h, mul_assoc h, mul_div_cancel₀ _ bc.ne']
      --> ⊢ E.vec i σ ^ 2 * Real.exp (h * layerMag σ) * Real.exp (-(h * layerMag σ)) = E.vec i σ * E.vec i σ
      simp [Real.exp_neg, sq]
    simp only [e] at this
    --> this : … ≤ … * ∑ x, E.vec i x * E.vec i x
    rw [← form_conj, hT, E.eig, dotProduct_smul, ← dotProduct.eq_1 (E.vec i), E.orth] at this
    --> this : (E.lam i • if i = i then 1 else 0) ≤ … * if i = i then 1 else 0
    simpa only [if_true, smul_eq_mul, mul_one, ← mul_div_assoc, div_mul_eq_mul_div, ← Finset.sum_div, Two.m] using this
  --> σ : Layer b c  ⊢ |layerMag σ / (↑b * ↑c)| ≤ 1
  · rw [abs_div, abs_of_pos bc, div_le_one bc, layerMag, ← Fintype.sum_prod_type']
    --> ⊢ |∑ x, sp (σ x.1 x.2)| ≤ ↑b * ↑c
    exact (Finset.abs_sum_le_sum_abs _ _).trans ((Finset.sum_le_sum fun _ _ => abs_sp_le _).trans (by simp))

theorem value_le_of_near {S : Two (T3 n n) gap split} (hS : Near P n η S) {κ : ℝ} (g0 : 0 ≤ gap) (g1 : gap ≤ 1) (κ0 : 0 ≤ κ) (κ1 : κ ≤ 1)
    (hP : ∀ N, ∃ a > N, Real.exp ((a : ℕ) * a * a * P) ≤ Z3 a a a) : n * (1 - gap) / 4 * κ * (value - |S.m| - 3 * κ) ≤ η := by
  have n0 : (0 : ℝ) < n := mod_cast n.pos_of_neZero
  obtain ⟨h, h0, hh⟩ : ∃ h, 0 ≤ h ∧ n * n * h = (1 - gap) / 4 * κ :=
    ⟨_ / (n * n), by have := sub_nonneg.2 g1; positivity, mul_div_cancel₀ _ (by positivity)⟩
  obtain ⟨e, rfl⟩ : ∃ e, η = n * (n * n * e) := ⟨η / n ^ 3, by field_simp⟩
  --> ⊢ ↑n * (1 - gap) / 4 * κ * (value - |S.m| - 3 * κ) ≤ ↑n * (↑n * ↑n * e)
  suffices h * (value - |S.m| - 3 * κ) ≤ e by
    --> this : h * (value - |S.m| - 3 * κ) ≤ e
    linear_combination (n : ℝ) ^ 3 * this - n * (value - |S.m| - 3 * κ) * hh
  by_contra! hlt
  --> hlt : e < h * (value - |S.m| - 3 * κ)  ⊢ False
  obtain ⟨N, hN⟩ := exists_nat_gt ((Real.log 3 - 3 * Real.log pMin) / (h * (value - |S.m| - 3 * κ) - e))
  --> N : ℕ;  hN : (Real.log 3 - 3 * Real.log pMin) / (h * (value - |S.m| - 3 * κ) - e) < ↑N
  obtain ⟨a, ha, hZ⟩ := hP (N + n + 1)
  --> a : ℕ;  ha : a > N + n + 1;  hZ : Real.exp (↑a * ↑a * ↑a * P) ≤ Z3 a a a
  have a0 : (0 : ℝ) < a := Nat.cast_pos.2 (by omega)
  have h1 : Zh h a n n ≤ Real.exp (a * n * (n * (Real.log 3 / a + P + e + h * (|S.m| + 3 * κ)))) := by
    have := S.pos
    --> this : 0 < S.Λ₀
    refine (Zh_le S g0 g1 κ0 κ1 hh (by omega)).trans ?_
    --> ⊢ 3 ^ (n * n) * (S.Λ₀ * Real.exp (↑n * ↑n * h * (|S.m| + 3 * κ))) ^ a ≤ …
    grw [hS.top]
    --> ⊢ 3 ^ (n * n) * (Real.exp (↑n * ↑n * P + ↑n * (↑n * ↑n * e) / ↑n) * …) ^ a ≤ …
    rw [← Real.exp_log (pow_pos three_pos _), ← Real.exp_add, ← Real.exp_nat_mul, ← Real.exp_add, Real.log_pow, Real.exp_le_exp]
    --> ⊢ ↑(n * n) * Real.log 3 + ↑a * (↑n * ↑n * P + ↑n * (↑n * ↑n * e) / ↑n + ↑n * ↑n * h * (|S.m| + 3 * κ)) ≤ ↑a * ↑n * …
    exact le_of_eq (by push_cast; /-> ⊢ ↑n * ↑n * Real.log 3 + … = … -/ field)
  have h2 := Real.exp_le_exp.1 ((le_Zh (by omega) h0 hZ).trans (Zh_widen a (by omega) (Zh_widen n (by omega) h1)))
  --> h2 : ↑a ^ 2 * (3 * Real.log pMin + ↑a * (P + h * value)) ≤ ↑a * ↑a * (↑a * (Real.log 3 / ↑a + P + e + h * (|S.m| + 3 * κ)))
  have h3 := (div_lt_iff₀ (sub_pos.2 hlt)).1 (hN.trans_le (Nat.cast_le.2 (show N ≤ a by omega)))
  --> h3 : Real.log 3 - 3 * Real.log pMin < ↑a * (h * (value - |S.m| - 3 * κ) - e)
  have h4 := mul_div_cancel₀ (Real.log 3) a0.ne'
  --> h4 : ↑a * (Real.log 3 / ↑a) = Real.log 3
  exact lt_irrefl (0 : ℝ) (by linear_combination h2 + (a : ℝ) ^ 2 * h3 + a ^ 2 * h4)

end

end BC.Value
end

section -- BC.Value.Main
/-! Part A: from part B's ladder of trace bounds to `Bulk`. -/

namespace BC.Value

noncomputable section

open Matrix Filter Topology

variable {n k : ℕ} {P η gap split : ℝ}

/-- `Pure`, with its two tolerances merged. -/
def Good (P : ℝ) (n : ℕ) (η : ℝ) : Prop := ∃ u τ, Pure P n u τ ∧ 0 ≤ u ∧ 0 ≤ τ ∧ 1.01 * (u + τ) ≤ η ∧ η ≤ 0.0002

theorem Good.bounds (h : Good P n η) : 0 ≤ η ∧ η ≤ 0.0002 := by
  obtain ⟨u, τ, -, hu, hτ, h1, h2⟩ := h
  --> u τ : ℝ;  hu : 0 ≤ u;  hτ : 0 ≤ τ;  h1 : 1.01 * (u + τ) ≤ η;  h2 : η ≤ 2e-4
  exact ⟨by linarith, h2⟩

variable [NeZero n]

theorem Good.near (h : Good P n η) {b c : ℕ} (hb : b = n ∨ b = 2 * n) (hc : c = n ∨ c = 2 * n) (r : ℕ) (r4 : r ≤ 4)
    (hr : b * c = r * n ^ 2) (g0 : 0 ≤ gap) (hg : r * η ≤ gap ^ n) (hs : 2.1 * (r * η) ≤ n * split) :
    ∃ S : Two (T3 b c) gap split, Near P n (r * η) S := by
  have η0 := h.bounds.1
  --> η0 : 0 ≤ η
  obtain ⟨u, τ, h, hu, hτ, h1, h2⟩ := h
  --> u τ : ℝ;  h : Pure P n u τ;  hu : 0 ≤ u;  hτ : 0 ≤ τ;  h1 : 1.01 * (u + τ) ≤ η;  h2 : η ≤ 2e-4
  have := h b c hb hc
  --> this : Zsec 1 n b c ≤ (1 + ↑b * ↑c / ↑n ^ 2 * u) * Real.exp (↑n * ↑b * ↑c * P) ∧ (1 - ↑b * ↑c / ↑n ^ 2 * τ) * Real.exp (2 * ↑n * ↑b * ↑c * P) ≤ Zsec (-1) (2 * n) b c
  rw [show (b * c / n ^ 2 : ℝ) = r from div_eq_of_eq_mul (by simp [NeZero.ne n]) (mod_cast hr), Zsec, Zsec, ← trace_projM, ← trace_projM] at this
  --> this : (T3 b c ^ n * projM 1 b c).trace ≤ (1 + ↑r * u) * Real.exp (↑n * ↑b * ↑c * P) ∧ (1 - ↑r * τ) * Real.exp (2 * ↑n * ↑b * ↑c * P) ≤ (T3 b c ^ (2 * n) * projM (-1) b c).trace
  refine exists_near like_T3 (NeZero.ne n) this.1 this.2 (by positivity) (by positivity) (by linear_combination (r : ℝ) * h1) ?_ g0 hg hs
  --> ⊢ ↑r * η ≤ 1e-3
  linarith only [h2, mul_le_mul_of_nonneg_right (show (r : ℝ) ≤ 4 from mod_cast r4) η0]

/-- A gap that serves at every scale. -/
def weakGap (n : ℕ) : ℝ := 1 - 0.5 / n

theorem weakGap_spec (n : ℕ) [NeZero n] :
    0 ≤ weakGap n ∧ weakGap n ≤ 1 ∧ weakGap n + 0.1 / n < 1 ∧ n * (1 - weakGap n) = 0.5 := by
  have n1 : (1 : ℝ) ≤ n := mod_cast n.pos_of_neZero
  have h0 : (0 : ℝ) < (n : ℝ)⁻¹ := by positivity
  have h1 := inv_le_one_of_one_le₀ n1
  --> h1 : (↑n)⁻¹ ≤ 1
  simp only [weakGap, div_eq_mul_inv]
  --> ⊢ 0 ≤ 1 - 0.5 * (↑n)⁻¹ ∧ 1 - 0.5 * (↑n)⁻¹ ≤ 1 ∧ 1 - 0.5 * (↑n)⁻¹ + 0.1 * (↑n)⁻¹ < 1 ∧ ↑n * (1 - (1 - 0.5 * (↑n)⁻¹)) = 0.5
  exact ⟨by linarith, by linarith, by linarith, by field⟩

theorem Good.weak (h : Good P n η) {b c : ℕ} (hb : b = n ∨ b = 2 * n) (hc : c = n ∨ c = 2 * n) (r : ℕ) (r4 : r ≤ 4 := by omega)
    (hr : b * c = r * n ^ 2 := by ring) : ∃ S : Two (T3 b c) (weakGap n) (0.1 / n), Near P n (r * η) S := by
  obtain ⟨g0, -, -, g1⟩ := weakGap_spec n
  --> g0 : 0 ≤ weakGap n;  g1 : ↑n * (1 - weakGap n) = 0.5
  have := mul_le_mul (show (r : ℝ) ≤ 4 from mod_cast r4) h.bounds.2 h.bounds.1 (by norm_num)
  --> this : ↑r * η ≤ 4 * 2e-4
  refine h.near hb hc r r4 hr g0 (le_trans (by linarith) (one_add_mul_sub_le_pow (by linarith) n)) ?_
  --> ⊢ 2.1 * (↑r * η) ≤ ↑n * (0.1 / ↑n)
  rw [mul_div_cancel₀ _ (NeZero.ne _)]
  --> ⊢ 2.1 * (↑r * η) ≤ 0.1
  linarith

/-- Nearly twice the square of the magnetisation. -/
def order (P : ℝ) (n : ℕ) [NeZero n] : ℝ := twoPoint spin0 (Tn P n n ^ n)

theorem Good.widen (h : Good P n η) : |order P n - twoPoint spin0 (Tn P (2 * n) (2 * n) ^ n)| ≤ 12 * η := by
  obtain ⟨_, h2⟩ := h.weak (.inr rfl) (.inl rfl) 2
  --> w✝ : Two (T3 (2 * n) n) (weakGap n) (0.1 / ↑n);  h2 : Near P n (↑2 * η) w✝
  obtain ⟨_, h4⟩ := h.weak (.inr rfl) (.inr rfl) 4
  --> h2 : Near P n (↑2 * η) w✝¹;  w✝ : Two (T3 (2 * n) (2 * n)) (weakGap n) (0.1 / ↑n)
  --> h4 : Near P n (↑4 * η) w✝
  exact (abs_sub_le _ _ _).trans ((add_le_add h2.widen h4.widen).trans_eq (by ring))

theorem Good.step (h : Good P n η) : |order P n - order P (2 * n)| ≤ 28.16 * η := by
  obtain ⟨_, h4⟩ := h.weak (.inr rfl) (.inr rfl) 4
  --> w✝ : Two (T3 (2 * n) (2 * n)) (weakGap n) (0.1 / ↑n);  h4 : Near P n (↑4 * η) w✝
  exact (abs_sub_le _ _ _).trans ((add_le_add h.widen h4.double).trans_eq (by ring))

theorem Good.trace (h : Good P n η) : |(Tn P (2 * n) (2 * n) ^ (2 * n)).trace - 2| ≤ 16 * η := by
  obtain ⟨S, h4⟩ := h.weak (.inr rfl) (.inr rfl) 4
  --> S : Two (T3 (2 * n) (2 * n)) (weakGap n) (0.1 / ↑n);  h4 : Near P n (↑4 * η) S
  have h1 := abs_le.1 (h4.nuc₁ 1 1 zero_le_one (op_diagonal (by simp)))
  --> h1 : -(2 * (↑4 * η) * 1) ≤ ((nm P (T3 (2 * n) (2 * n)) ^ n - (vecMulVec S.Ω₀ S.Ω₀ + vecMulVec S.Ω₁ S.Ω₁)) * 1).trace ∧ ((nm P (T3 (2 * n) (2 * n)) ^ n - (vecMulVec S.Ω₀ S.Ω₀ + vecMulVec S.Ω₁ S.Ω₁)) * 1).trace ≤ 2 * (↑4 * η) * 1
  have h2 := abs_le.1 (h4.nuc₂ 1 1 zero_le_one (op_diagonal (by simp)))
  --> h2 : -(2 * (↑4 * η) * 1) ≤ ((nm P (T3 (2 * n) (2 * n)) ^ n - nm P (T3 (2 * n) (2 * n)) ^ (2 * n)) * 1).trace ∧ ((nm P (T3 (2 * n) (2 * n)) ^ n - nm P (T3 (2 * n) (2 * n)) ^ (2 * n)) * 1).trace ≤ 2 * (↑4 * η) * 1
  simp only [mul_one, trace_sub, trace_add, trace_vecMulVec, S.unit₀, S.unit₁, Nat.cast_ofNat] at h1 h2
  --> h1 : -(2 * (4 * η)) ≤ (nm P (T3 (2 * n) (2 * n)) ^ n).trace - (1 + 1) ∧ (nm P (T3 (2 * n) (2 * n)) ^ n).trace - (1 + 1) ≤ 2 * (4 * η)
  --> h2 : -(2 * (4 * η)) ≤ (nm P (T3 (2 * n) (2 * n)) ^ n).trace - (nm P (T3 (2 * n) (2 * n)) ^ (2 * n)).trace ∧ (nm P (T3 (2 * n) (2 * n)) ^ n).trace - (nm P (T3 (2 * n) (2 * n)) ^ (2 * n)).trace ≤ 2 * (4 * η)
  exact abs_le.2 ⟨by linarith only [h1.1, h2.2], by linarith only [h1.2, h2.1]⟩

theorem Good.le_Z3 (h : Good P n η) : ∃ a > n, Real.exp (a * a * a * P) ≤ Z3 a a a := by
  have := neg_le_of_abs_le h.trace
  --> this : -(16 * η) ≤ (Tn P (2 * n) (2 * n) ^ (2 * n)).trace - 2
  rw [nm_pow, trace_smul, ← Z3_eq_trace (Nat.pos_of_neZero _), smul_eq_mul] at this
  --> this : -(16 * η) ≤ (Real.exp (↑(2 * n) * ↑(2 * n) * ↑(2 * n) * P))⁻¹ * Z3 (2 * n) (2 * n) (2 * n) - 2
  exact ⟨2 * n, (half n).2, (one_le_inv_mul₀ (Real.exp_pos _)).1 (by linarith only [this, h.bounds.2])⟩

theorem Good.order_le (h : Good P n η) (hk : 2 * k + 2 ≤ n) :
    order P n ≤ 2 * Problem.magnetisation k ^ 2 + (16 * Problem.magnetisation k ^ 2 + 12) * η := by
  linear_combination le_of_abs_le h.widen + twoPoint_le (P := P) hk + Problem.magnetisation k ^ 2 * le_of_abs_le h.trace

theorem Good.le_order (h : Good P n η) (hP : ∀ N, ∃ a > N, Real.exp ((a : ℕ) * a * a * P) ≤ Z3 a a a) {κ : ℝ}
    (κ0 : 0 < κ) (κ1 : κ ≤ 1) (hη : η ≤ κ ^ 2) : value - 11 * κ ≤ √(order P n / 2 + 2.02 * η) := by
  obtain ⟨S, h1⟩ := h.weak (.inl rfl) (.inl rfl) 1
  --> S : Two (T3 n n) (weakGap n) (0.1 / ↑n);  h1 : Near P n (↑1 * η) S
  rw [Nat.cast_one, one_mul] at h1
  --> h1 : Near P n η S
  obtain ⟨g0, g1, g2, g3⟩ := weakGap_spec n
  --> g0 : 0 ≤ weakGap n;  g1 : weakGap n ≤ 1;  g2 : weakGap n + 0.1 / ↑n < 1
  --> g3 : ↑n * (1 - weakGap n) = 0.5
  have h2 := value_le_of_near h1 g0 g1 κ0.le κ1 hP
  --> h2 : ↑n * (1 - weakGap n) / 4 * κ * (value - |S.m| - 3 * κ) ≤ η
  rw [g3] at h2
  --> h2 : 0.5 / 4 * κ * (value - |S.m| - 3 * κ) ≤ η
  have h3 : S.m ^ 2 ≤ m0 S ^ 2 := by
    by_cases e : S.m = 0
    --> e : S.m = 0
    · simp [e, sq_nonneg]
    --> e : ¬S.m = 0
    · rw [m_eq S like_T3 g2 e]
  refine le_trans (le_of_mul_le_mul_left ?_ κ0) (Real.abs_le_sqrt (x := S.m) ?_)
  --> ⊢ κ * (value - 11 * κ) ≤ κ * |S.m|
  · linarith only [h2, hη]
  --> ⊢ S.m ^ 2 ≤ order P n / 2 + 2.02 * η
  · unfold order
    --> ⊢ S.m ^ 2 ≤ twoPoint spin0 (Tn P n n ^ n) / 2 + 2.02 * η
    linarith only [h3, neg_le_of_abs_le h1.m0_sq]

theorem order_near_value (h : ∀ j : ℕ, Good P (2 ^ j * n) (η * 32⁻¹ ^ j)) : |order P n - 2 * value ^ 2| ≤ 29.07 * η := by
  have step (j : ℕ) : dist (order P (2 ^ j * n)) (order P (2 ^ (j + 1) * n)) ≤ 28.16 * η * 32⁻¹ ^ j := by
    simpa only [pow_succ', mul_assoc, Real.dist_eq] using (h j).step
  obtain ⟨ℓ, lim⟩ := cauchySeq_tendsto_of_complete (cauchySeq_of_le_geometric (f := fun j => order P (2 ^ j * n)) _ _ (by norm_num) step)
  --> ℓ : ℝ;  lim : Tendsto (fun j => order P (2 ^ j * n)) atTop (𝓝 ℓ)
  have small (C : ℝ) : Tendsto (fun j => C * (η * 32⁻¹ ^ j)) atTop (𝓝 0) := by
    simpa only [mul_zero] using ((tendsto_pow_atTop_nhds_zero_of_lt_one (r := (32 : ℝ)⁻¹) (by norm_num) (by norm_num)).const_mul η).const_mul C
  have big (j : ℕ) : j < 2 ^ j * n := j.lt_two_pow_self.trans_le (Nat.le_mul_of_pos_right _ n.pos_of_neZero)
  have ℓ0 : 0 ≤ ℓ + 0 := ge_of_tendsto' (lim.add (small 4.04)) fun j => by
    --> j : ℕ  ⊢ 0 ≤ order P (2 ^ j * n) + 4.04 * (η * 32⁻¹ ^ j)
    obtain ⟨S, h1⟩ := (h j).weak (.inl rfl) (.inl rfl) 1
    --> S : Two (T3 (2 ^ j * n) (2 ^ j * n)) (weakGap (2 ^ j * n)) (0.1 / ↑(2 ^ j * n))
    --> h1 : Near P (2 ^ j * n) (↑1 * (η * 32⁻¹ ^ j)) S
    rw [Nat.cast_one, one_mul] at h1
    --> h1 : Near P (2 ^ j * n) (η * 32⁻¹ ^ j) S
    unfold order
    --> ⊢ 0 ≤ twoPoint spin0 (Tn P (2 ^ j * n) (2 ^ j * n) ^ (2 ^ j * n)) + 4.04 * (η * 32⁻¹ ^ j)
    linarith only [sq_nonneg (m0 S), neg_le_of_abs_le h1.m0_sq]
  have h1 : √(ℓ / 2) ≤ value := le_ciInf fun k => Real.sqrt_le_iff.2 ⟨magnetisation_nonneg k, by
    --> k : ℕ  ⊢ ℓ / 2 ≤ Problem.magnetisation k ^ 2
    have := le_of_tendsto_of_tendsto lim ((small _).const_add _)
      ((eventually_ge_atTop (2 * k + 2)).mono fun j hj => (h j).order_le (hj.trans (big j).le))
    --> this : ℓ ≤ 2 * Problem.magnetisation k ^ 2 + 0
    linarith only [this]⟩
  have h2 : value ≤ √(ℓ / 2 + 0) := le_of_forall_pos_le_add fun ε hε => by
    --> ε : ℝ;  hε : 0 < ε  ⊢ value ≤ √(ℓ / 2 + 0) + ε
    have κ0 : 0 < min (ε / 11) 1 := by positivity
    have := ge_of_tendsto ((lim.div_const 2).add (small 2.02)).sqrt (((small 1).eventually_le_const (pow_pos κ0 2)).mono
      fun j hj => (h j).le_order (fun N => (h N).le_Z3.imp fun a ha => ⟨(big N).trans ha.1, ha.2⟩) κ0 (min_le_right _ _) (by rwa [one_mul] at hj))
    --> this : value - 11 * min (ε / 11) 1 ≤ √(ℓ / 2 + 0)
    linarith only [this, min_le_left (ε / 11) 1]
  rw [add_zero] at h2
  --> h2 : value ≤ √(ℓ / 2)
  have := dist_le_of_le_geometric_of_tendsto₀ (f := fun j => order P (2 ^ j * n)) _ _ (by norm_num) step lim
  --> this : dist (order P (2 ^ 0 * n)) ℓ ≤ 28.16 * η / (1 - 32⁻¹)
  simp only [pow_zero, one_mul] at this
  --> this : dist (order P n) ℓ ≤ 28.16 * η / (1 - 32⁻¹)
  rw [h2.antisymm h1, Real.sq_sqrt (by linarith only [ℓ0]), mul_div_cancel₀ _ two_ne_zero]
  --> ⊢ |order P n - ℓ| ≤ 29.07 * η
  exact this.trans (by norm_num; /-> ⊢ 704 / 25 * η / (31 / 32) ≤ 2907 / 100 * η -/ linarith only [(h 0).bounds.1])

theorem good_of_pure {L : ℕ} {u τ : ℝ} (h : ∀ k : ℕ, Pure P (2 ^ k * L) (u / 32 ^ k) (τ / 32 ^ k)) (hu : 0 ≤ u) (hτ : 0 ≤ τ)
    (hη : 1.01 * (u + τ) ≤ η) (small : η ≤ 0.0002) (j : ℕ) : Good P (2 ^ j * L) (η * 32⁻¹ ^ j) :=
  ⟨_, _, h j, by positivity, by positivity, by grw [← hη, inv_pow]; /-> ⊢ 1.01 * (u / 32 ^ j + τ / 32 ^ j) ≤ 1.01 * (u + τ) * (32 ^ j)⁻¹ -/ exact le_of_eq (by ring),
    (mul_le_of_le_one_right (by linarith) (pow_le_one₀ (by norm_num) (by norm_num))).trans small⟩

theorem bulk_of_ladder {L : ℕ} {u τ pUp pHi err : ℝ} (h : Ladder L u τ pUp) (hL : 0 < L) (hu : 0 ≤ u) (hτ : 0 ≤ τ)
    (small : u + τ ≤ 0.0001) (g0 : 0 ≤ gap) (hg : 1.01 * (u + τ) ≤ gap ^ L) (hs : 2.13 * (u + τ) ≤ L * split)
    (hgs : gap + split < 1) (hp : pUp + 1.01 * (u + τ) / L ^ 3 ≤ pHi) (he : 9.3 * (u + τ) ≤ err) : Bulk L gap split pHi err := by
  have : NeZero L := ⟨hL.ne'⟩
  obtain ⟨P, hP, h⟩ := h
  --> P : ℝ;  hP : P ≤ pUp;  h : ∀ (k : ℕ), Pure P (2 ^ k * L) (u / 32 ^ k) (τ / 32 ^ k)
  have good := good_of_pure h hu hτ le_rfl (by linarith only [small])
  --> good : ∀ (j : ℕ), Good P (2 ^ j * L) (1.01 * (u + τ) * 32⁻¹ ^ j)
  have h0 := good 0
  --> h0 : Good P (2 ^ 0 * L) (1.01 * (u + τ) * 32⁻¹ ^ 0)
  rw [pow_zero, pow_zero, one_mul, mul_one] at h0
  --> h0 : Good P L (1.01 * (u + τ))
  obtain ⟨S, h1⟩ := h0.near (split := split) (.inl rfl) (.inl rfl) 1 (by omega) (by ring) g0 (by simpa using hg)
    (by push_cast; /-> ⊢ 2.1 * (1 * (1.01 * (u + τ))) ≤ ↑L * split -/ linarith only [hs, hu, hτ])
  --> S : Two (T3 L L) gap split;  h1 : Near P L (↑1 * (1.01 * (u + τ))) S
  rw [Nat.cast_one, one_mul] at h1
  --> h1 : Near P L (1.01 * (u + τ)) S
  refine ⟨{ S with }, h1.top.trans (Real.exp_le_exp.2 ?_), fun hm : _ ≤ S.m => show |S.m - _| ≤ _ from ?_⟩
  --> ⊢ ↑L * ↑L * P + 1.01 * (u + τ) / ↑L ≤ ↑L ^ 2 * pHi
  · grw [← hp, hP]
    --> ⊢ ↑L * ↑L * pUp + 1.01 * (u + τ) / ↑L ≤ ↑L ^ 2 * (pUp + 1.01 * (u + τ) / ↑L ^ 3)
    exact le_of_eq (by field)
  --> hm : 0.9 ≤ S.m  ⊢ |S.m - value| ≤ err
  have h2 := abs_le.1 h1.m0_sq
  --> h2 : -(4.04 * (1.01 * (u + τ))) ≤ twoPoint spin0 (nm P (T3 L L) ^ L) - 2 * m0 S ^ 2 ∧ twoPoint spin0 (nm P (T3 L L) ^ L) - 2 * m0 S ^ 2 ≤ 4.04 * (1.01 * (u + τ))
  rw [← m_eq S like_T3 hgs (by linarith only [hm]), ← order] at h2
  --> h2 : -(4.04 * (1.01 * (u + τ))) ≤ order P L - 2 * S.m ^ 2 ∧ order P L - 2 * S.m ^ 2 ≤ 4.04 * (1.01 * (u + τ))
  have h3 := abs_le.1 (order_near_value good)
  --> h3 : -(29.07 * (1.01 * (u + τ))) ≤ order P L - 2 * value ^ 2 ∧ order P L - 2 * value ^ 2 ≤ 29.07 * (1.01 * (u + τ))
  have s0 := add_nonneg hu hτ
  --> s0 : 0 ≤ u + τ
  have s1 := mul_le_mul_of_nonneg_left hm s0
  --> s1 : (u + τ) * 0.9 ≤ (u + τ) * S.m
  have s2 := mul_le_mul_of_nonneg_left small s0
  --> s2 : (u + τ) * (u + τ) ≤ (u + τ) * 1e-4
  have a1 : value ≤ S.m + 9.3 * (u + τ) := le_of_sq_le_sq (by linarith only [h2.2, h3.1, s0, s1, sq_nonneg (u + τ)]) (by linarith only [hm, s0])
  have a2 : S.m - 9.3 * (u + τ) ≤ value := le_of_sq_le_sq (by linarith only [h2.1, h3.2, s0, s1, s2]) value_nonneg
  exact abs_le.2 ⟨by linarith only [a1, he], by linarith only [a2, he]⟩

end

end BC.Value
end

section -- BC.Boot.Main
/-! The certificate of the bootstrap is sound, and gives `Bulk`. -/

namespace BC.Boot

open Real Numerics

variable {i a b c L : ℕ}

def Claim (i : ℕ) : Prop := ∀ a b c, bt_claim i 0 ≤ a → bt_claim i 1 ≤ b → bt_claim i 2 ≤ c → press a b c ≤ P + bt_U i

theorem Claim.fit (h : Claim i) (hf : bt_fit i a b c = 1) : press a b c ≤ P + bt_U i := by
  obtain ⟨ha, hb | hb⟩ := (Ne.ite_eq_left_iff one_ne_zero).1 hf
  --> ha : bt_claim i 0 ≤ a;  hb : bt_claim i 1 ≤ b ∧ bt_claim i 2 ≤ c
  · exact h _ _ _ ha hb.1 hb.2
  --> ha : bt_claim i 0 ≤ a;  hb : bt_claim i 1 ≤ c ∧ bt_claim i 2 ≤ b
  · exact (press_comm23 ..).trans_le (h _ _ _ ha hb.1 hb.2)

theorem press_look {p : ℕ} (h : ∀ j < i, Claim j) (ha : 2 ≤ a) (hb : 3 ≤ b) (hc : 3 ≤ c) : press a b c ≤ P + bt_look i p a b c := by
  unfold bt_look
  --> ⊢ press a b c ≤ P + if p < i ∧ (bt_fit p a b c = 1 ∨ bt_fit p b a c = 1 ∨ bt_fit p c a b = 1) then bt_U p else bt_y - bt_pLo
  split_ifs with hf
  --> hf : p < i ∧ (bt_fit p a b c = 1 ∨ bt_fit p b a c = 1 ∨ bt_fit p c a b = 1)
  --> ⊢ press a b c ≤ P + bt_U p
  · obtain ⟨hp, hf | hf | hf⟩ := hf
    --> hp : p < i;  hf : bt_fit p a b c = 1
    exacts [(h p hp).fit hf, (press_comm12 ..).trans_le ((h p hp).fit hf), (press_rot ..).ge.trans ((h p hp).fit hf)]
  --> hf : ¬(p < i ∧ (bt_fit p a b c = 1 ∨ bt_fit p b a c = 1 ∨ bt_fit p c a b = 1))
  --> ⊢ press a b c ≤ P + (bt_y - bt_pLo)
  · linear_combination press_two ha hb hc + pLo_le

theorem press_rule {e : ℕ} (h : ∀ j < i, Claim j) (he : 2 ≤ e) (ha : e ≤ a) (hb : 3 ≤ b) (hc : 3 ≤ c) (k : ℕ) :
    press a b c ≤ P + bt_rule i a b c e k := by
  unfold bt_rule
  --> ⊢ press a b c ≤ P + if k = 0 ∧ a = bt_N ∧ b = 4 then bt_seed c - bt_pLo else if k = 1 ∧ b = a ∧ c = a then 12 * bt_decay e (↑e * (4 * ↑a ^ 2 * bt_look i (bt_claim i 5) e a a)) a / ↑a ^ 3 else bt_look i (bt_claim i 6) bt_N b c + bt_decay e (↑e * (↑b * ↑c * bt_look i (bt_claim i 5) e b c)) a / (↑a * (↑b * ↑c))
  split_ifs with h1 h1
  --> h1 : k = 0 ∧ a = bt_N ∧ b = 4  ⊢ press a b c ≤ P + (bt_seed c - bt_pLo)
  · obtain ⟨-, rfl, rfl⟩ := h1
    --> ha : e ≤ bt_N;  hb : 3 ≤ 4  ⊢ press bt_N 4 c ≤ P + (bt_seed c - bt_pLo)
    linarith [press_seed hc, pLo_le]
  --> h1✝ : ¬(k = 0 ∧ a = bt_N ∧ b = 4);  h1 : k = 1 ∧ b = a ∧ c = a
  --> ⊢ press a b c ≤ P + 12 * bt_decay e (↑e * (4 * ↑a ^ 2 * bt_look i (bt_claim i 5) e a a)) a / ↑a ^ 3
  · obtain ⟨-, rfl, rfl⟩ := h1
    --> hb : 3 ≤ c;  ha : e ≤ c;  h1 : ¬(k = 0 ∧ c = bt_N ∧ c = 4)
    --> ⊢ press c c c ≤ P + 12 * bt_decay e (↑e * (4 * ↑c ^ 2 * bt_look i (bt_claim i 5) e c c)) c / ↑c ^ 3
    exact press_cube (by omega) ha (press_look h he hb hc)
  --> h1✝ : ¬(k = 0 ∧ a = bt_N ∧ b = 4);  h1 : ¬(k = 1 ∧ b = a ∧ c = a)
  --> ⊢ press a b c ≤ P + (bt_look i (bt_claim i 6) bt_N b c + …)
  · exact (press_step (n := bt_N) (by omega) ha (by decide) (by omega) (by omega) (press_look h he hb hc) le_rfl).trans
      ((add_le_add (press_look h (by decide) hb hc) le_rfl).trans_eq (add_assoc ..))

theorem claims (F : Num.Facts) : ∀ i < bt_n, Claim i := fun i => i.strong_induction_on fun i ih hi a b c _ _ _ => by
  --> ⊢ press a b c ≤ P + bt_U i
  obtain ⟨he, ha, hb, hc, hU⟩ := F.1 i hi
  --> he : 2 ≤ bt_claim i 3;  ha : bt_claim i 3 ≤ bt_claim i 0;  hb : 3 ≤ bt_claim i 1
  --> hc : 3 ≤ bt_claim i 2
  --> hU : bt_rule i (bt_claim i 0) (bt_claim i 1) (bt_claim i 2) (bt_claim i 3) (bt_claim i 4) ≤ bt_U i
  grw [← hU, ← press_rule (fun j hj => ih j hj (hj.trans hi)) he ha hb hc]
  --> ⊢ press a b c ≤ press (bt_claim i 0) (bt_claim i 1) (bt_claim i 2)
  exact press_anti _ _ _ (by omega)

theorem final_spec (F : Num.Facts) (hL : 8 ≤ L) (hF : bt_final L = 1) : press L L L ≤ P + 0.97 * bt_eta L / L ^ 3 ∧
    ∀ k : ℕ, Value.Pure P (2 ^ k * L) (0.97001 * bt_eta L / 32 ^ k) (0.02 * bt_eta L / 32 ^ k) := by
  obtain ⟨h0, h1, hu, ht, -⟩ := (Ne.ite_eq_left_iff one_ne_zero).1 hF
  --> h0 : 0 < bt_eta L;  h1 : bt_eta L ≤ 1e-8;  hu : bt_u L ≤ 0.97 * bt_eta L
  --> ht : ↑L ^ 2 * log (bt_twist L) ≤ 64 * log (2e-2 * bt_eta L)
  have cube (n : ℕ) (hn : 3 ≤ n) := press_look (p := bt_cube n) (claims F) (Nat.le_of_succ_le hn) hn hn
  --> cube : ∀ (n : ℕ), 3 ≤ n → press n n n ≤ P + bt_look bt_n (bt_cube n) n n n
  refine (and_iff_left_of_imp fun h => ladder_of (e := 8) (by decide) hL h0 (by linarith) h (cube 8 (by decide)) ?_).2 ?_
  --> h : press L L L ≤ P + 0.97 * bt_eta L / ↑L ^ 3
  --> ⊢ 2 * (rexp (↑8 ^ 2 * ↑(2 * L) * bt_look bt_n (bt_cube 8) 8 8 8) - 1) ≤ rexp (↑8 ^ 2 * (log (2e-2 * bt_eta L) / ↑L ^ 2))
  · rw [show ((8 : ℕ) ^ 2 * (2 * L : ℕ) : ℝ) = 128 * L by push_cast; ring, ← bt_twist, ← mul_div_assoc]
    --> ⊢ bt_twist L ≤ rexp (↑8 ^ 2 * log (2e-2 * bt_eta L) / ↑L ^ 2)
    exact (le_exp_log _).trans (exp_le_exp.2 ((le_div_iff₀ (by positivity)).2 (by push_cast; /-> ⊢ log (bt_twist L) * ↑L ^ 2 ≤ 8 ^ 2 * log (2e-2 * bt_eta L) -/ linarith)))
  --> ⊢ press L L L ≤ P + 0.97 * bt_eta L / ↑L ^ 3
  · grw [cube L (by omega), ← hu, bt_u, mul_div_cancel_left₀ _ (by positivity)]

theorem P_le_seed : P ≤ bt_seed 9 := (P_le (by decide) four_pos (by decide)).trans (press_seed (by decide))

theorem bulk (F : Num.Facts) (h16 : 16 ≤ L) (h64 : L ≤ 64) : Bulk L (bt_gap L) (bt_split L) bt_pHi (bt_err L) := by
  have hF := F.2.1 (L - 16) (by omega)
  --> hF : bt_final (16 + (L - 16)) = 1
  rw [Nat.add_sub_cancel' h16] at hF
  --> hF : bt_final L = 1
  obtain ⟨h0, h1, hu, ht, hg, hp⟩ := (Ne.ite_eq_left_iff one_ne_zero).1 hF
  --> h0 : 0 < bt_eta L;  h1 : bt_eta L ≤ 1e-8;  hu : bt_u L ≤ 0.97 * bt_eta L
  --> ht : ↑L ^ 2 * log (bt_twist L) ≤ 64 * log (2e-2 * bt_eta L);  hg : bt_gap L + bt_split L < 1
  --> hp : bt_seed 9 + bt_eta L / ↑L ^ 3 ≤ bt_pHi
  refine Value.bulk_of_ladder ⟨P, P_le_seed, (final_spec F (by omega) hF).2⟩ (by omega) (by positivity) (by positivity)
    (by linarith) (exp_pos _).le ?_ ?_ hg ?_ (by unfold bt_err; /-> ⊢ 9.3 * (0.97001 * bt_eta L + 2e-2 * bt_eta L) ≤ 9.3 * bt_eta L -/ linarith)
  --> ⊢ 1.01 * (0.97001 * bt_eta L + 2e-2 * bt_eta L) ≤ bt_gap L ^ L
  · rw [bt_gap, ← exp_nat_mul, mul_div_cancel₀ _ (by positivity), exp_log h0]
    --> ⊢ 1.01 * (0.97001 * bt_eta L + 2e-2 * bt_eta L) ≤ bt_eta L
    linarith
  --> ⊢ 2.13 * (0.97001 * bt_eta L + 2e-2 * bt_eta L) ≤ ↑L * bt_split L
  · rw [bt_split, mul_div_cancel₀ _ (by positivity)]
    --> ⊢ 2.13 * (0.97001 * bt_eta L + 2e-2 * bt_eta L) ≤ 2.2 * bt_eta L
    linarith
  --> ⊢ bt_seed 9 + 1.01 * (0.97001 * bt_eta L + 2e-2 * bt_eta L) / ↑L ^ 3 ≤ bt_pHi
  · exact le_trans (by gcongr; linarith) hp

end BC.Boot
end

section -- BC.Deriv.Series
/-! Cauchy's bound on the coefficients of a power series, from roots of unity. Mathlib's contour integrals are slow to replay. -/

namespace BC.Deriv

open Finset Filter

def Series (g : ℂ → ℂ) : Prop := ∃ a : ℕ → ℂ, ∀ z, Summable (fun p => ‖z ^ p * a p‖) ∧ HasSum (fun p => z ^ p * a p) (g z)

variable {f g : ℂ → ℂ} {R M : ℝ}

theorem Series.const (c : ℂ) : Series fun _ => c :=
  ⟨Pi.single 0 c, fun z => ⟨(hasSum_single 0 fun p h => by rw [Pi.single_eq_of_ne h, mul_zero, norm_zero]).summable, by
    --> ⊢ HasSum (fun p => z ^ p * Pi.single 0 c p) ((fun x => c) z)
    simpa only [pow_zero, one_mul, Pi.single_eq_same] using
      hasSum_single (f := fun p => z ^ p * (Pi.single 0 c : ℕ → ℂ) p) 0 fun p h => by rw [Pi.single_eq_of_ne h, mul_zero]⟩⟩

theorem Series.add : Series f → Series g → Series (f + g)
  | ⟨a, ha⟩, ⟨b, hb⟩ => ⟨a + b, fun z => by
    --> ⊢ (Summable fun p => ‖z ^ p * (a + b) p‖) ∧ HasSum (fun p => z ^ p * (a + b) p) ((f + g) z)
    simp only [Pi.add_apply, mul_add]
    --> ⊢ (Summable fun p => ‖z ^ p * a p + z ^ p * b p‖) ∧ HasSum (fun p => z ^ p * a p + z ^ p * b p) (f z + g z)
    exact ⟨((ha z).1.add (hb z).1).of_nonneg_of_le (fun _ => norm_nonneg _) fun _ => norm_add_le _ _, (ha z).2.add (hb z).2⟩⟩

theorem Series.mul : Series f → Series g → Series (f * g)
  | ⟨a, ha⟩, ⟨b, hb⟩ => ⟨fun n => ∑ k ∈ range (n + 1), a k * b (n - k), fun z => by
    --> ⊢ (Summable fun p => ‖z ^ p * (fun n => ∑ k ∈ range (n + 1), a k * b (n - k)) p‖) ∧ HasSum (fun p => z ^ p * (fun n => ∑ k ∈ range (n + 1), a k * b (n - k)) p) ((f * g) z)
    have e n : z ^ n * ∑ k ∈ range (n + 1), a k * b (n - k) = ∑ k ∈ range (n + 1), z ^ k * a k * (z ^ (n - k) * b (n - k)) :=
      (mul_sum ..).trans (sum_congr rfl fun k hk => by rw [mul_mul_mul_comm, pow_mul_pow_sub _ (mem_range_succ_iff.1 hk)])
    simp only [e, Pi.mul_apply, ← (ha z).2.tsum_eq, ← (hb z).2.tsum_eq]
    --> ⊢ (Summable fun p => ‖∑ k ∈ range (p + 1), z ^ k * a k * (z ^ (p - k) * b (p - k))‖) ∧ HasSum (fun p => ∑ k ∈ range (p + 1), z ^ k * a k * (z ^ (p - k) * b (p - k))) ((∑' (b : ℕ), z ^ b * a b) * ∑' (b_1 : ℕ), z ^ b_1 * b b_1)
    exact ⟨(summable_norm_sum_mul_range_of_summable_norm (ha z).1 (hb z).1 :), (hasSum_sum_range_mul_of_summable_norm (ha z).1 (hb z).1 :)⟩⟩

theorem Series.exp (c : ℂ) (p : ℕ) : Series fun z => Complex.exp (c * z ^ p) := by
  rcases p.eq_zero_or_pos with rfl | hp
  --> ⊢ Series fun z => Complex.exp (c * z ^ 0)
  · simpa only [pow_zero] using Series.const _
  --> hp : p > 0
  refine ⟨fun n => if p ∣ n then c ^ (n / p) / (n / p).factorial else 0, fun z => ?_⟩
  --> z : ℂ
  --> ⊢ (Summable fun p_1 => ‖z ^ p_1 * (fun n => if p ∣ n then c ^ (n / p) / ↑(n / p).factorial else 0) p_1‖) ∧ HasSum (fun p_1 => z ^ p_1 * (fun n => if p ∣ n then c ^ (n / p) / ↑(n / p).factorial else 0) p_1) ((fun z => Complex.exp (c * z ^ p)) z)
  have i := mul_right_injective₀ hp.ne'
  --> i : Function.Injective fun x => p * x
  have s : Summable fun n => ‖(c * z ^ p) ^ n / n.factorial‖ := by
    simpa only [norm_div, norm_pow, Complex.norm_natCast] using Real.summable_pow_div_factorial _
  rw [← i.summable_iff, ← i.hasSum_iff]
  --> ⊢ Summable ((fun p_1 => …) ∘ fun x => p * x) ∧ HasSum (… ∘ fun x => p * x) …
  · simp only [Function.comp_def, dvd_mul_right, if_true, Nat.mul_div_cancel_left _ hp, pow_mul, ← mul_div_assoc, ← mul_pow, mul_comm _ c, Complex.exp]
    --> ⊢ (Summable fun x => ‖(c * z ^ p) ^ x / ↑x.factorial‖) ∧ HasSum (fun x => (c * z ^ p) ^ x / ↑x.factorial) (Complex.exp' (c * z ^ p)).lim
    exact ⟨s, (hasSum_iff_tendsto_nat_of_summable_norm s).2 (Complex.exp' _).tendsto_limit⟩
  --> ⊢ ∀ x ∉ Set.range fun x => p * x, z ^ x * (fun n => if p ∣ n then c ^ (n / p) / ↑(n / p).factorial else 0) x = 0
  all_goals exact fun n h => by simp only [show ¬p ∣ n from fun ⟨k, e⟩ => h ⟨k, e.symm⟩, if_false, mul_zero, norm_zero]

theorem Series.exp_sum (c : ℕ → ℂ) (S : Finset ℕ) : Series fun z => Complex.exp (∑ p ∈ S, c p * z ^ p) := by
  simpa only [Complex.exp_sum, prod_fn] using S.prod_induction _ Series (fun _ _ => .mul) (.const 1) fun p _ => .exp (c p) p

theorem coeff_le {a : ℕ → ℂ} {N p : ℕ} (hp : p < N) (h : ∀ z : ℂ, ‖z‖ = 1 → ‖∑ n ∈ range N, z ^ n * a n‖ ≤ M) : ‖a p‖ ≤ M := by
  have hω := Complex.isPrimitiveRoot_exp N hp.pos.ne'
  --> hω : IsPrimitiveRoot (Complex.exp (2 * ↑Real.pi * Complex.I / ↑N)) N
  generalize Complex.exp _ = ω at hω
  --> ω : ℂ;  hω : IsPrimitiveRoot ω N
  have n1 k : ‖ω ^ k‖ = 1 := by rw [norm_pow, hω.norm'_eq_one hp.pos.ne', one_pow]
  have ω0 := pow_ne_zero p (hω.ne_zero hp.pos.ne')
  --> ω0 : ω ^ p ≠ 0
  have e : ∑ k ∈ range N, (∑ n ∈ range N, (ω ^ k) ^ n * a n) / (ω ^ k) ^ p = N * a p := by
    simp only [sum_div, mul_div_right_comm _ (a _), show ∀ k n, (ω ^ k) ^ n / (ω ^ k) ^ p = (ω ^ n / ω ^ p) ^ k from fun k n => by ring]
    --> ⊢ ∑ x ∈ range N, ∑ x_1 ∈ range N, (ω ^ x_1 / ω ^ p) ^ x * a x_1 = ↑N * a p
    rw [sum_comm, sum_eq_single_of_mem p (mem_range.2 hp) fun n hn ne => ?_]
    --> ⊢ ∑ x ∈ range N, (ω ^ p / ω ^ p) ^ x * a p = ↑N * a p
    · simp only [div_self ω0, one_pow, one_mul, sum_const, card_range, nsmul_eq_mul]
    --> n : ℕ;  hn : n ∈ range N;  ne : n ≠ p  ⊢ ∑ x ∈ range N, (ω ^ n / ω ^ p) ^ x * a n = 0
    rw [← sum_mul, geom_sum_eq fun e => ne (hω.pow_inj (mem_range.1 hn) hp (eq_of_div_eq_one e))]
    --> ⊢ ((ω ^ n / ω ^ p) ^ N - 1) / (ω ^ n / ω ^ p - 1) * a n = 0
    simp only [div_pow, pow_right_comm ω _ N, hω.pow_eq_one, one_pow, div_one, sub_self, zero_div, zero_mul]
  have := norm_sum_le_of_le (range N) (f := fun k => (∑ n ∈ range N, (ω ^ k) ^ n * a n) / (ω ^ k) ^ p) (n := fun _ => M) fun k _ => by
    --> k : ℕ;  x✝ : k ∈ range N  ⊢ ‖(∑ n ∈ range N, (ω ^ k) ^ n * a n) / (ω ^ k) ^ p‖ ≤ M
    rw [norm_div, ← pow_mul, n1, div_one]; /-> ⊢ ‖∑ n ∈ range N, (ω ^ k) ^ n * a n‖ ≤ M -/ exact h _ (n1 k)
  --> this : ‖∑ b ∈ range N, (∑ n ∈ range N, (ω ^ b) ^ n * a n) / (ω ^ b) ^ p‖ ≤ ∑ b ∈ range N, M
  rw [e, norm_mul, Complex.norm_natCast, sum_const, card_range, nsmul_eq_mul] at this
  --> this : ↑N * ‖a p‖ ≤ ↑N * M
  exact le_of_mul_le_mul_left this (Nat.cast_pos.2 hp.pos)

theorem Series.bound (h : Series g) (hR : 0 < R) (hM : ∀ z, ‖z‖ = R → ‖g z‖ ≤ M) :
    ∃ a : ℕ → ℝ, (∀ p, |a p| ≤ M / R ^ p) ∧ ∀ s : ℝ, HasSum (fun p => s ^ p * a p) (g s).re := by
  obtain ⟨a, h⟩ := h
  --> a : ℕ → ℂ;  h : ∀ (z : ℂ), (Summable fun p => ‖z ^ p * a p‖) ∧ HasSum (fun p => z ^ p * a p) (g z)
  have nR := Complex.norm_of_nonneg hR.le
  --> nR : ‖↑R‖ = R
  refine ⟨fun p => (a p).re, fun p => (Complex.abs_re_le_norm _).trans ?_, fun s => ?_⟩
  swap
  --> s : ℝ  ⊢ HasSum (fun p => s ^ p * (fun p => (a p).re) p) (g ↑s).re
  · simpa only [← Complex.ofReal_pow, Complex.re_ofReal_mul] using Complex.hasSum_re (h s).2
  --> p : ℕ  ⊢ ‖a p‖ ≤ M / R ^ p
  rw [le_div_iff₀' (pow_pos hR p), ← nR, ← norm_pow, ← norm_mul, ← add_zero M]
  --> ⊢ ‖↑R ^ p * a p‖ ≤ M + 0
  refine ge_of_tendsto ((tendsto_sum_nat_add fun n => ‖R ^ n * a n‖).const_add M) ((eventually_gt_atTop p).mono fun N hN =>
    coeff_le (a := fun n => R ^ n * a n) hN fun z hz => ?_)
  --> N : ℕ;  hN : p < N;  z : ℂ;  hz : ‖z‖ = 1
  --> ⊢ ‖∑ n ∈ range N, z ^ n * (↑R ^ n * a n)‖ ≤ M + ∑' (k : ℕ), ‖↑R ^ (k + N) * a (k + N)‖
  have e : ‖z * R‖ = R := by rw [norm_mul, hz, nR, one_mul]
  simp only [← mul_assoc, ← mul_pow]
  --> ⊢ ‖∑ x ∈ range N, (z * ↑R) ^ x * a x‖ ≤ M + ∑' (k : ℕ), ‖↑R ^ (k + N) * a (k + N)‖
  refine (norm_le_insert (g (z * R)) _).trans (add_le_add (hM _ e) (((hasSum_nat_add_iff' N).2 (h _).2).norm_le_of_bounded
    ((summable_nat_add_iff N).2 (h R).1).hasSum fun n => ?_))
  --> n : ℕ  ⊢ ‖(z * ↑R) ^ (n + N) * a (n + N)‖ ≤ ‖↑R ^ (n + N) * a (n + N)‖
  rw [norm_mul, norm_mul, norm_pow, norm_pow, e, nR]

theorem series_tail {a : ℕ → ℝ} {s y : ℝ} (hs : |s| < R) (hb : ∀ p, |a p| ≤ M / R ^ p) (h : HasSum (fun p => s ^ p * a p) y) (n : ℕ) :
    |∑ p ∈ range n, s ^ p * a p - y| ≤ M * (|s| / R) ^ n / (1 - |s| / R) := by
  refine norm_sub_le_of_geometric_bound_of_hasSum ((div_lt_one ((abs_nonneg s).trans_lt hs)).2 hs) (fun p => ?_) h n
  --> p : ℕ  ⊢ ‖s ^ p * a p‖ ≤ M * (|s| / R) ^ p
  grw [Real.norm_eq_abs, abs_mul, hb, abs_pow]
  --> ⊢ |s| ^ p * (M / R ^ p) ≤ M * (|s| / R) ^ p
  exact le_of_eq (by ring)

theorem series_deriv {a : ℕ → ℝ} {f : ℝ → ℝ} (hR : 0 < R) (hb : ∀ p, |a p| ≤ M / R ^ p) (h : ∀ s, HasSum (fun p => s ^ p * a p) (f s)) :
    HasDerivAt f (a 1) 0 := by
  have e : f 0 = a 0 := ((h 0).unique (hasSum_single 0 fun p hp => by rw [zero_pow hp, zero_mul])).trans (one_mul _)
  have M0 : 0 ≤ M := (abs_nonneg _).trans ((hb 0).trans_eq (div_one M))
  refine hasDerivAt_iff_isLittleO_nhds_zero.2 ((Asymptotics.IsBigO.of_bound (2 * M / R ^ 2) ?_).trans_isLittleO (Asymptotics.isLittleO_pow_id one_lt_two))
  --> ⊢ ∀ᶠ (x : ℝ) in nhds 0, ‖f (0 + x) - f 0 - x • a 1‖ ≤ 2 * M / R ^ 2 * ‖x ^ 2‖
  refine (eventually_abs_sub_lt 0 (half_pos hR)).mono fun s hs => ?_
  --> s : ℝ;  hs : |s - 0| < R / 2  ⊢ ‖f (0 + s) - f 0 - s • a 1‖ ≤ 2 * M / R ^ 2 * ‖s ^ 2‖
  rw [sub_zero] at hs
  --> hs : |s| < R / 2
  refine le_of_eq_of_le ?_ ((series_tail (hs.trans (half_lt_self hR)) hb (h s) 2).trans ?_)
  --> ⊢ ‖f (0 + s) - f 0 - s • a 1‖ = |∑ p ∈ range 2, s ^ p * a p - f s|
  · rw [abs_sub_comm, sum_range_succ, sum_range_one, zero_add, e, pow_zero, one_mul, pow_one, sub_sub]; /-> ⊢ ‖f s - (a 0 + s • a 1)‖ = |f s - (a 0 + s * a 1)| -/ rfl
  --> ⊢ M * (|s| / R) ^ 2 / (1 - |s| / R) ≤ 2 * M / R ^ 2 * ‖s ^ 2‖
  have : 1 / 2 ≤ 1 - |s| / R := by rw [le_sub_comm, div_le_iff₀ hR]; /-> ⊢ |s| ≤ (1 - 1 / 2) * R -/ linarith only [hs]
  grw [← this, norm_pow, Real.norm_eq_abs]
  --> ⊢ M * (|s| / R) ^ 2 / (1 / 2) ≤ 2 * M / R ^ 2 * |s| ^ 2
  exact le_of_eq (by ring)

end BC.Deriv
end

section -- BC.Deriv.Cauchy
/-! Finite differences of exponential sums along the path, with Cauchy's bound on the remainder. -/

namespace BC.Deriv

open Finset Numerics

noncomputable section

variable {f g F G : (ℕ → ℝ) → ℝ} {M : ℝ}

/-- The polynomial with coefficients `a`, when `x p` stands for the `p`-th power. -/
def lin (a x : ℕ → ℝ) : ℝ := ∑ p ∈ range (cap_d + 1), a p * x p

def pw (s : ℝ) (p : ℕ) : ℝ := s ^ p

/-- The derivative along the path, at 0. -/
def der (f : (ℕ → ℝ) → ℝ) : ℝ := deriv (fun s => f (pw s)) 0

theorem lin_zero (a : ℕ → ℝ) : lin a (pw 0) = a 0 := by simp [lin, pw, sum_range_succ']

theorem lin_hasDerivAt (hd : 0 < cap_d) (a : ℕ → ℝ) : HasDerivAt (fun s => lin a (pw s)) (a 1) 0 := by
  refine (HasDerivAt.fun_sum fun p _ => (hasDerivAt_pow p (0 : ℝ)).const_mul (a p)).congr_deriv ?_
  --> ⊢ ∑ i ∈ range (cap_d + 1), a i * (↑i * 0 ^ (i - 1)) = a 1
  obtain ⟨n, hn⟩ := Nat.exists_eq_add_one.2 hd
  --> n : ℕ;  hn : cap_d = n + 1
  simp [hn, sum_range_succ']

theorem x_node {k : ℕ} (hk : k < cap_nn) : cap_x k = pw (cap_s k) := funext fun _ => if_pos hk

/-- `f` is a sum of exponentials of linear forms, and `F` dominates it term by term. -/
inductive Dom : ((ℕ → ℝ) → ℝ) → ((ℕ → ℝ) → ℝ) → Prop
  | term {c C : ℝ} (h : |c| ≤ C) (a : ℕ → ℝ) : Dom (fun x => c * Real.exp (lin a x)) fun x => C * Real.exp (lin a x)
  | add {f F g G : _} : Dom f F → Dom g G → Dom (fun x => f x + g x) fun x => F x + G x

theorem Dom.congr (h : Dom f F) (h1 : ∀ x, g x = f x) (h2 : ∀ x, G x = F x) : Dom g G := by
  rwa [funext h1, funext h2]

theorem Dom.const {c C : ℝ} (h : |c| ≤ C) : Dom (fun _ => c) fun _ => C := by
  simpa [lin] using Dom.term h 0

theorem Dom.nonneg {c : ℝ} (h : 0 ≤ c) : Dom (fun _ => c) fun _ => c := .const (abs_of_nonneg h).le

theorem Dom.exp (a : ℕ → ℝ) : Dom (fun x => Real.exp (lin a x)) fun x => Real.exp (lin a x) := by
  simpa only [one_mul] using Dom.term abs_one.le a

theorem Dom.exp_mul (c : ℝ) (a : ℕ → ℝ) : Dom (fun x => Real.exp (c * lin a x)) fun x => Real.exp (c * lin a x) := by
  simpa only [lin, mul_sum, mul_assoc] using Dom.exp fun p => c * a p

theorem Dom.mul (h : Dom f F) (h' : Dom g G) : Dom (fun x => f x * g x) fun x => F x * G x := by
  induction h with
  --> a✝¹ : Dom f✝ F✝;  a✝ : Dom g✝ G✝;  i1 : Dom (fun x => f✝ x * g x) fun x => F✝ x * G x
  --> i2 : Dom (fun x => g✝ x * g x) fun x => G✝ x * G x
  --> ⊢ Dom (fun x => (fun x => f✝ x + g✝ x) x * g x) fun x => (fun x => F✝ x + G✝ x) x * G x
  | add _ _ i1 i2 => simpa only [add_mul] using i1.add i2
  | term h a =>
    --> c✝ C✝ : ℝ;  h : |c✝| ≤ C✝;  a : ℕ → ℝ
    --> ⊢ Dom (fun x => (fun x => c✝ * Real.exp (lin a x)) x * g x) fun x => (fun x => C✝ * Real.exp (lin a x)) x * G x
    induction h' with
    --> a✝¹ : Dom f✝ F✝;  a✝ : Dom g✝ G✝
    --> i1 : Dom (fun x => (fun x => c✝ * Real.exp (lin a x)) x * f✝ x) fun x => (fun x => C✝ * Real.exp (lin a x)) x * F✝ x
    --> i2 : Dom (fun x => (fun x => c✝ * Real.exp (lin a x)) x * g✝ x) fun x => (fun x => C✝ * Real.exp (lin a x)) x * G✝ x
    --> ⊢ Dom (fun x => … * (fun x => f✝ x + g✝ x) x) fun x => … * (fun x => F✝ x + G✝ x) x
    | add _ _ i1 i2 => simpa only [mul_add] using i1.add i2
    | term h' b =>
      --> h : |c✝¹| ≤ C✝¹;  h' : |c✝| ≤ C✝;  b : ℕ → ℝ
      --> ⊢ Dom (fun x => (fun x => c✝¹ * Real.exp (lin a x)) x * (fun x => c✝ * Real.exp (lin b x)) x) fun x => (fun x => C✝¹ * Real.exp (lin a x)) x * (fun x => C✝ * Real.exp (lin b x)) x
      refine (Dom.term ((abs_mul _ _).trans_le (mul_le_mul h h' (abs_nonneg _) ((abs_nonneg _).trans h))) (a + b)).congr ?_ ?_ <;>
        intro x <;> simp only [lin, Pi.add_apply, add_mul, sum_add_distrib, Real.exp_add] <;> ring

theorem Dom.sum {ι : Type*} (S : Finset ι) {f F : ι → (ℕ → ℝ) → ℝ} (h : ∀ i, Dom (f i) (F i)) :
    Dom (fun x => ∑ i ∈ S, f i x) fun x => ∑ i ∈ S, F i x := by
  induction S using Finset.cons_induction with
  --> ⊢ Dom (fun x => ∑ i ∈ ∅, f i x) fun x => ∑ i ∈ ∅, F i x
  | empty => exact .nonneg le_rfl
  --> i : ι;  hi : i ∉ S;  ih : Dom (fun x => ∑ i ∈ S, f i x) fun x => ∑ i ∈ S, F i x
  --> ⊢ Dom (fun x => ∑ i ∈ cons i S hi, f i x) fun x => ∑ i ∈ cons i S hi, F i x
  | cons i S hi ih => simpa only [sum_cons] using (h i).add ih

theorem Dom.prod {ι : Type*} (S : Finset ι) {f F : ι → (ℕ → ℝ) → ℝ} (h : ∀ i, Dom (f i) (F i)) :
    Dom (fun x => ∏ i ∈ S, f i x) fun x => ∏ i ∈ S, F i x := by
  induction S using Finset.cons_induction with
  --> ⊢ Dom (fun x => ∏ i ∈ ∅, f i x) fun x => ∏ i ∈ ∅, F i x
  | empty => exact .nonneg zero_le_one
  --> i : ι;  hi : i ∉ S;  ih : Dom (fun x => ∏ i ∈ S, f i x) fun x => ∏ i ∈ S, F i x
  --> ⊢ Dom (fun x => ∏ i ∈ cons i S hi, f i x) fun x => ∏ i ∈ cons i S hi, F i x
  | cons i S hi ih => simpa only [prod_cons] using (h i).mul ih

theorem Dom.entire (h : Dom f F) : ∃ g : ℂ → ℂ, (Differentiable ℂ g ∧ Series g) ∧ (∀ s : ℝ, (g s).re = f (pw s)) ∧
    ∀ z, ‖g z‖ ≤ F fun p => (z ^ p).re := by
  induction h with
  | @term c C h a =>
    --> c C : ℝ;  h : |c| ≤ C;  a : ℕ → ℝ
    --> ⊢ ∃ g, (Differentiable ℂ g ∧ Series g) ∧ (∀ (s : ℝ), (g ↑s).re = (fun x => c * Real.exp (lin a x)) (pw s)) ∧ ∀ (z : ℂ), ‖g z‖ ≤ (fun x => C * Real.exp (lin a x)) fun p => (z ^ p).re
    refine ⟨fun z => c * Complex.exp (∑ p ∈ range (cap_d + 1), a p * z ^ p), ⟨by fun_prop, .mul (.const _) (.exp_sum _ _)⟩, fun s => ?_, fun z => ?_⟩
    --> s : ℝ  ⊢ ((fun z => ↑c * Complex.exp (∑ p ∈ range (cap_d + 1), ↑(a p) * z ^ p)) ↑s).re = …
    · simp only [lin, pw]
      --> ⊢ (↑c * Complex.exp (∑ p ∈ range (cap_d + 1), ↑(a p) * ↑s ^ p)).re = c * Real.exp (∑ p ∈ range (cap_d + 1), a p * s ^ p)
      norm_cast
    --> z : ℂ  ⊢ ‖(fun z => ↑c * Complex.exp (∑ p ∈ range (cap_d + 1), ↑(a p) * z ^ p)) z‖ ≤ …
    · simp only [norm_mul, Complex.norm_exp, Complex.re_sum, Complex.re_ofReal_mul, Complex.norm_real]
      --> ⊢ ‖c‖ * Real.exp (∑ x ∈ range (cap_d + 1), a x * (z ^ x).re) ≤ C * Real.exp (lin a fun p => (z ^ p).re)
      exact mul_le_mul_of_nonneg_right h (Real.exp_pos _).le
  | add _ _ i1 i2 =>
    --> a✝¹ : Dom f✝ F✝;  a✝ : Dom g✝ G✝
    --> i1 : ∃ g, (Differentiable ℂ g ∧ Series g) ∧ (∀ (s : ℝ), (g ↑s).re = f✝ (pw s)) ∧ ∀ (z : ℂ), ‖g z‖ ≤ F✝ fun p => (z ^ p).re
    --> i2 : ∃ g, (Differentiable ℂ g ∧ Series g) ∧ (∀ (s : ℝ), (g ↑s).re = g✝ (pw s)) ∧ ∀ (z : ℂ), ‖g z‖ ≤ G✝ fun p => (z ^ p).re
    --> ⊢ ∃ g, (Differentiable ℂ g ∧ Series g) ∧ (∀ (s : ℝ), (g ↑s).re = (fun x => f✝ x + g✝ x) (pw s)) ∧ ∀ (z : ℂ), ‖g z‖ ≤ (fun x => F✝ x + G✝ x) fun p => (z ^ p).re
    obtain ⟨g1, d1, r1, b1⟩ := i1
    --> g1 : ℂ → ℂ;  d1 : Differentiable ℂ g1 ∧ Series g1;  r1 : ∀ (s : ℝ), (g1 ↑s).re = f✝ (pw s)
    --> b1 : ∀ (z : ℂ), ‖g1 z‖ ≤ F✝ fun p => (z ^ p).re
    obtain ⟨g2, d2, r2, b2⟩ := i2
    --> g2 : ℂ → ℂ;  d2 : Differentiable ℂ g2 ∧ Series g2;  r2 : ∀ (s : ℝ), (g2 ↑s).re = g✝ (pw s)
    --> b2 : ∀ (z : ℂ), ‖g2 z‖ ≤ G✝ fun p => (z ^ p).re
    exact ⟨g1 + g2, ⟨d1.1.add d2.1, d1.2.add d2.2⟩, fun s => congrArg₂ (· + ·) (r1 s) (r2 s), fun z => norm_add_le_of_le (b1 z) (b2 z)⟩

theorem Dom.hasDerivAt (h : Dom f F) : HasDerivAt (fun s => f (pw s)) (der f) 0 := by
  obtain ⟨g, hd, hr, -⟩ := h.entire
  --> g : ℂ → ℂ;  hd : Differentiable ℂ g ∧ Series g;  hr : ∀ (s : ℝ), (g ↑s).re = f (pw s)
  simp only [der, ← hr]
  --> ⊢ HasDerivAt (fun s => (g ↑s).re) (deriv (fun s => (g ↑s).re) 0) 0
  exact (hd.1 _).hasDerivAt.real_of_complex.differentiableAt.hasDerivAt

theorem Dom.jensen (h : Dom f F) {S : Finset ℕ} {β x : ℕ → ℝ} {v : ℕ → ℕ → ℝ} (h0 : ∀ i ∈ S, 0 ≤ β i) (h1 : ∑ i ∈ S, β i = 1)
    (hx : ∀ p ≤ cap_d, x p = ∑ i ∈ S, β i * v i p) : F x ≤ ∑ i ∈ S, β i * F (v i) := by
  induction h with
  --> a✝¹ : Dom f✝ F✝;  a✝ : Dom g✝ G✝;  i1 : F✝ x ≤ ∑ i ∈ S, β i * F✝ (v i)
  --> i2 : G✝ x ≤ ∑ i ∈ S, β i * G✝ (v i)
  --> ⊢ (fun x => F✝ x + G✝ x) x ≤ ∑ i ∈ S, β i * (fun x => F✝ x + G✝ x) (v i)
  | add _ _ i1 i2 => simpa only [mul_add, sum_add_distrib] using add_le_add i1 i2
  | term h a =>
    --> c✝ C✝ : ℝ;  h : |c✝| ≤ C✝;  a : ℕ → ℝ
    --> ⊢ (fun x => C✝ * Real.exp (lin a x)) x ≤ ∑ i ∈ S, β i * (fun x => C✝ * Real.exp (lin a x)) (v i)
    have e : lin a x = ∑ i ∈ S, β i * lin a (v i) := by
      simp only [lin, mul_sum, mul_left_comm (β _)]
      --> ⊢ ∑ p ∈ range (cap_d + 1), a p * x p = ∑ i ∈ S, ∑ x ∈ range (cap_d + 1), a x * (β i * v i x)
      rw [sum_comm]
      --> ⊢ ∑ p ∈ range (cap_d + 1), a p * x p = ∑ y ∈ range (cap_d + 1), ∑ x ∈ S, a y * (β x * v x y)
      exact sum_congr rfl fun p hp => by rw [hx p (mem_range_succ_iff.1 hp), mul_sum]
    simp only [mul_left_comm (β _), ← mul_sum, e]
    --> ⊢ C✝ * Real.exp (∑ i ∈ S, β i * lin a (v i)) ≤ C✝ * ∑ i ∈ S, β i * Real.exp (lin a (v i))
    exact mul_le_mul_of_nonneg_left (convexOn_exp.map_sum_le h0 h1 fun _ _ => trivial) ((abs_nonneg _).trans h)

theorem cheb_eq_zero (n : ℕ) : ∀ p i, n < i → cap_cheb n p i = 0 := by
  induction n with
  --> ⊢ ∀ (p i : ℕ), 0 < i → cap_cheb 0 p i = 0
  | zero => intro p i h; /-> p i : ℕ;  h : 0 < i -/ rw [cap_cheb, if_pos rfl, if_neg h.ne']
  | succ n ih =>
    --> ih : ∀ (p i : ℕ), n < i → cap_cheb n p i = 0  ⊢ ∀ (p i : ℕ), n + 1 < i → cap_cheb (n + 1) p i = 0
    intro p i h
    --> p i : ℕ;  h : n + 1 < i
    rw [cap_cheb]
    --> ⊢ (if n + 1 = 0 then if i = 0 then 1 else 0 else cap_chebstep p (cap_cheb (n + 1 - 1) (p - 1) i) (cap_cheb (n + 1 - 1) (p - 2) i) + if i = 0 then 0 else cap_chebstep p (-cap_cheb (n + 1 - 1) (p - 1) (i - 1)) (cap_cheb (n + 1 - 1) (p - 2) (i - 1))) = 0
    simp [cap_chebstep, fun p => ih p i (by omega), fun p => ih p (i - 1) (by omega)]

theorem cheb_sum (x : ℝ) (n : ℕ) : ∀ p ≤ n, Real.cos (p * x) =
    ∑ i ∈ range (n + 1), cap_cheb n p i * (((1 + Real.cos x) / 2) ^ (n - i) * ((1 - Real.cos x) / 2) ^ i) := by
  induction n with
  --> ⊢ ∀ p ≤ 0, Real.cos (↑p * x) = ∑ i ∈ range (0 + 1), cap_cheb 0 p i * (((1 + Real.cos x) / 2) ^ (0 - i) * ((1 - Real.cos x) / 2) ^ i)
  | zero => intro p hp; rw [sum_range_one, cap_cheb]; /-> p : ℕ;  hp : p ≤ 0  ⊢ Real.cos (↑p * x) = (if 0 = 0 then if 0 = 0 then 1 else 0 else cap_chebstep p (cap_cheb (0 - 1) (p - 1) 0) (cap_cheb (0 - 1) (p - 2) 0) + if 0 = 0 then 0 else cap_chebstep p (-cap_cheb (0 - 1) (p - 1) (0 - 1)) (cap_cheb (0 - 1) (p - 2) (0 - 1))) * (((1 + Real.cos x) / 2) ^ (0 - 0) * ((1 - Real.cos x) / 2) ^ 0) -/ simp [Nat.le_zero.1 hp]
  | succ n ih =>
    --> ih : ∀ p ≤ n, Real.cos (↑p * x) = ∑ i ∈ range (n + 1), cap_cheb n p i * (((1 + Real.cos x) / 2) ^ (n - i) * ((1 - Real.cos x) / 2) ^ i)
    --> ⊢ ∀ p ≤ n + 1, Real.cos (↑p * x) = ∑ i ∈ range (n + 1 + 1), cap_cheb (n + 1) p i * (((1 + Real.cos x) / 2) ^ (n + 1 - i) * ((1 - Real.cos x) / 2) ^ i)
    intro p hp
    --> p : ℕ;  hp : p ≤ n + 1
    have e : Real.cos (p * x) = cap_chebstep p (Real.cos x * Real.cos ((p - 1 : ℕ) * x)) (Real.cos ((p - 2 : ℕ) * x)) := by
      rcases p with _ | _ | p <;> simp [cap_chebstep]
      --> hp : p + 1 + 1 ≤ n + 1
      --> ⊢ Real.cos ((↑p + 1 + 1) * x) = 2 * (Real.cos x * Real.cos ((↑p + 1) * x) - Real.cos (↑p * x)) + Real.cos (↑p * x)
      simp only [add_mul, one_mul, Real.cos_add, Real.sin_add]
      --> ⊢ (Real.cos (↑p * x) * Real.cos x - Real.sin (↑p * x) * Real.sin x) * Real.cos x - (Real.sin (↑p * x) * Real.cos x * Real.sin x + Real.cos (↑p * x) * Real.sin x * Real.sin x) = 2 * (Real.cos x * (Real.cos (↑p * x) * Real.cos x - Real.sin (↑p * x) * Real.sin x) - Real.cos (↑p * x)) + Real.cos (↑p * x)
      linear_combination -Real.cos (p * x) * Real.sin_sq_add_cos_sq x
    simp only [cap_cheb.eq_1 (n + 1), if_neg n.succ_ne_zero, add_mul, sum_add_distrib, Nat.add_sub_cancel]
    --> ⊢ Real.cos (↑p * x) = ∑ x_1 ∈ range (n + 1 + 1), cap_chebstep p (cap_cheb n (p - 1) x_1) (cap_cheb n (p - 2) x_1) * (((1 + Real.cos x) / 2) ^ (n + 1 - x_1) * ((1 - Real.cos x) / 2) ^ x_1) + ∑ x_1 ∈ range (n + 1 + 1), (if x_1 = 0 then 0 else cap_chebstep p (-cap_cheb n (p - 1) (x_1 - 1)) (cap_cheb n (p - 2) (x_1 - 1))) * (((1 + Real.cos x) / 2) ^ (n + 1 - x_1) * ((1 - Real.cos x) / 2) ^ x_1)
    rw [e, ih _ (by omega), ih _ (by omega), sum_range_succ _ (n + 1), sum_range_succ' _ (n + 1)]
    simp only [cheb_eq_zero n _ _ n.lt_add_one, cap_chebstep, Nat.add_one_ne_zero, if_true, if_false, sub_zero, mul_zero, zero_mul,
      add_zero, mul_sum, ← sum_sub_distrib, ← sum_add_distrib, Nat.add_sub_cancel, Nat.add_sub_add_right]
    refine sum_congr rfl fun i hi => ?_
    --> i : ℕ;  hi : i ∈ range (n + 1)  ⊢ (long)
    rw [Nat.sub_add_comm (mem_range_succ_iff.1 hi)]
    ring

/-- What the numerics check about the nodes and the circle. -/
def Nodes : Prop := 0 < cap_rad ∧ (∀ k < cap_nn, |cap_s k| < cap_rad) ∧ ∀ i < cap_d + 1, 0 < cap_cheb cap_d 0 i

theorem Dom.circle (h : Dom f F) (N : Nodes) (hM : ∀ i < cap_d + 1, F (cap_x (cap_nn + i)) ≤ M) {z : ℂ} (hz : ‖z‖ = cap_rad) :
    F (fun p => (z ^ p).re) ≤ M := by
  have h1 := (cheb_sum z.arg cap_d 0 (Nat.zero_le _)).symm
  --> h1 : ∑ i ∈ range (cap_d + 1), cap_cheb cap_d 0 i * (((1 + Real.cos z.arg) / 2) ^ (cap_d - i) * ((1 - Real.cos z.arg) / 2) ^ i) = Real.cos (↑0 * z.arg)
  rw [Nat.cast_zero, zero_mul, Real.cos_zero] at h1
  --> h1 : ∑ i ∈ range (cap_d + 1), cap_cheb cap_d 0 i * (((1 + Real.cos z.arg) / 2) ^ (cap_d - i) * ((1 - Real.cos z.arg) / 2) ^ i) = 1
  have c1 : 0 ≤ 1 + Real.cos z.arg := by linarith only [Real.neg_one_le_cos z.arg]
  have c2 := sub_nonneg.2 (Real.cos_le_one z.arg)
  --> c2 : 0 ≤ 1 - Real.cos z.arg
  have c3 i hi := N.2.2 i (mem_range.1 hi)
  --> c3 : ∀ i ∈ range (cap_d + 1), 0 < cap_cheb cap_d 0 i
  refine (h.jensen (v := fun i => cap_x (cap_nn + i)) (fun i hi => ?_) h1 fun p hp => ?_).trans ?_
  --> i : ℕ;  hi : i ∈ range (cap_d + 1)
  --> ⊢ 0 ≤ cap_cheb cap_d 0 i * (((1 + Real.cos z.arg) / 2) ^ (cap_d - i) * ((1 - Real.cos z.arg) / 2) ^ i)
  · have := c3 i hi
    --> this : 0 < cap_cheb cap_d 0 i
    positivity
  --> p : ℕ;  hp : p ≤ cap_d
  --> ⊢ (z ^ p).re = ∑ i ∈ range (cap_d + 1), cap_cheb cap_d 0 i * (((1 + Real.cos z.arg) / 2) ^ (cap_d - i) * ((1 - Real.cos z.arg) / 2) ^ i) * cap_x (cap_nn + i) p
  · conv_lhs => rw [← Complex.norm_mul_exp_arg_mul_I z, mul_pow, ← Complex.exp_nat_mul, ← mul_assoc, ← Complex.ofReal_pow,
      ← Complex.ofReal_natCast, ← Complex.ofReal_mul]
    --> ⊢ (↑(‖z‖ ^ p) * Complex.exp (↑(↑p * z.arg) * Complex.I)).re = …
    rw [Complex.re_ofReal_mul, Complex.exp_ofReal_mul_I_re, cheb_sum _ _ p hp, mul_sum, hz]
    --> ⊢ ∑ i ∈ range (cap_d + 1), cap_rad ^ p * (cap_cheb cap_d p i * …) = ∑ i ∈ range (cap_d + 1), cap_cheb cap_d 0 i * (((1 + Real.cos z.arg) / 2) ^ (cap_d - i) * ((1 - Real.cos z.arg) / 2) ^ i) * cap_x (cap_nn + i) p
    refine sum_congr rfl fun i hi => ?_
    --> i : ℕ;  hi : i ∈ range (cap_d + 1)
    --> ⊢ cap_rad ^ p * (cap_cheb cap_d p i * (((1 + Real.cos z.arg) / 2) ^ (cap_d - i) * ((1 - Real.cos z.arg) / 2) ^ i)) = cap_cheb cap_d 0 i * (((1 + Real.cos z.arg) / 2) ^ (cap_d - i) * ((1 - Real.cos z.arg) / 2) ^ i) * cap_x (cap_nn + i) p
    have := c3 i hi
    --> this : 0 < cap_cheb cap_d 0 i
    rw [cap_x, if_neg (by omega), Nat.add_sub_cancel_left]
    --> ⊢ … = … * (cap_rad ^ p * cap_cheb cap_d p i / cap_cheb cap_d 0 i)
    field_simp
  --> ⊢ ∑ i ∈ range (cap_d + 1), cap_cheb cap_d 0 i * (((1 + Real.cos z.arg) / 2) ^ (cap_d - i) * ((1 - Real.cos z.arg) / 2) ^ i) * F (cap_x (cap_nn + i)) ≤ M
  · refine (sum_le_sum fun i hi => mul_le_mul_of_nonneg_left (hM i (mem_range.1 hi)) ?_).trans (by rw [← sum_mul, h1, one_mul])
    --> i : ℕ;  hi : i ∈ range (cap_d + 1)
    --> ⊢ 0 ≤ cap_cheb cap_d 0 i * (((1 + Real.cos z.arg) / 2) ^ (cap_d - i) * ((1 - Real.cos z.arg) / 2) ^ i)
    have := c3 i hi
    --> this : 0 < cap_cheb cap_d 0 i
    positivity

theorem Dom.series (h : Dom f F) (N : Nodes) (hM : ∀ i < cap_d + 1, F (cap_x (cap_nn + i)) ≤ M) :
    ∃ a : ℕ → ℝ, der f = a 1 ∧ (∀ p, |a p| ≤ M / cap_rad ^ p) ∧ ∀ s : ℝ, HasSum (fun p => s ^ p * a p) (f (pw s)) := by
  obtain ⟨g, hd, hr, hb⟩ := h.entire
  --> g : ℂ → ℂ;  hd : Differentiable ℂ g ∧ Series g;  hr : ∀ (s : ℝ), (g ↑s).re = f (pw s)
  --> hb : ∀ (z : ℂ), ‖g z‖ ≤ F fun p => (z ^ p).re
  obtain ⟨a, h1, h2⟩ := hd.2.bound N.1 fun z hz => (hb z).trans (h.circle N hM hz)
  --> a : ℕ → ℝ;  h1 : ∀ (p : ℕ), |a p| ≤ M / cap_rad ^ p
  --> h2 : ∀ (s : ℝ), HasSum (fun p => s ^ p * a p) (g ↑s).re
  simp only [hr] at h2
  --> h2 : ∀ (s : ℝ), HasSum (fun p => s ^ p * a p) (f (pw s))
  exact ⟨a, (series_deriv N.1 h1 h2).deriv, h1, h2⟩

/-- The error of the finite difference with weights `c`, for a function bounded by 1 on the circle. -/
def rem (c : ℕ → ℝ) : ℝ :=
  ∑ p ∈ range 200, |(if p = 1 then 1 else 0) - ∑ k ∈ range cap_nn, c k * cap_s k ^ p| / cap_rad ^ p +
    ∑ k ∈ range cap_nn, |c k| * ((|cap_s k| / cap_rad) ^ 200 / (1 - |cap_s k| / cap_rad))

theorem rem_nonneg (N : Nodes) (c : ℕ → ℝ) : 0 ≤ rem c := by
  have := N.1
  --> this : 0 < cap_rad
  refine add_nonneg (by positivity) (sum_nonneg fun k hk => ?_)
  --> k : ℕ;  hk : k ∈ range cap_nn
  --> ⊢ 0 ≤ |c k| * ((|cap_s k| / cap_rad) ^ 200 / (1 - |cap_s k| / cap_rad))
  have := sub_pos.2 ((div_lt_one N.1).2 (N.2.1 k (mem_range.1 hk)))
  --> this : 0 < 1 - |cap_s k| / cap_rad
  positivity

theorem Dom.diff (h : Dom f F) (N : Nodes) (hM : ∀ i < cap_d + 1, F (cap_x (cap_nn + i)) ≤ M) (c : ℕ → ℝ) :
    der f ≤ ∑ k ∈ range cap_nn, c k * f (cap_x k) + M * rem c := by
  obtain ⟨a, h1, hb, hs⟩ := h.series N hM
  --> a : ℕ → ℝ;  h1 : der f = a 1;  hb : ∀ (p : ℕ), |a p| ≤ M / cap_rad ^ p
  --> hs : ∀ (s : ℝ), HasSum (fun p => s ^ p * a p) (f (pw s))
  have e : a 1 = ∑ k ∈ range cap_nn, c k * f (cap_x k) +
      (∑ p ∈ range 200, ((if p = 1 then 1 else 0) - ∑ k ∈ range cap_nn, c k * cap_s k ^ p) * a p +
        ∑ k ∈ range cap_nn, c k * (∑ p ∈ range 200, cap_s k ^ p * a p - f (cap_x k))) := by
    simp only [sub_mul, mul_sub, sum_sub_distrib, ite_mul, one_mul, zero_mul, sum_ite_eq', sum_mul, mul_sum, mul_assoc]
    --> ⊢ a 1 = … + ((if 1 ∈ range 200 then a 1 else 0) - ∑ x ∈ range 200, ∑ x_1 ∈ range cap_nn, c x_1 * (cap_s x_1 ^ x * a x) + (∑ x ∈ range cap_nn, ∑ i ∈ range 200, c x * (cap_s x ^ i * a i) - ∑ x ∈ range cap_nn, c x * f (cap_x x)))
    rw [if_pos (by simp), sum_comm]
    --> ⊢ a 1 = … + (a 1 - ∑ y ∈ range cap_nn, ∑ x ∈ range 200, c y * (cap_s y ^ x * a x) + …)
    ring
  have key {x y Y : ℝ} (h : |y| ≤ Y) : x * y ≤ |x| * Y := by grw [← h, ← abs_mul]; /-> ⊢ x * y ≤ |x * y| -/ exact le_abs_self _
  rw [h1, e, rem, mul_add, mul_sum, mul_sum]
  --> ⊢ … + (∑ p ∈ range 200, ((if p = 1 then 1 else 0) - ∑ k ∈ range cap_nn, c k * cap_s k ^ p) * a p + ∑ k ∈ range cap_nn, c k * (∑ p ∈ range 200, cap_s k ^ p * a p - f (cap_x k))) ≤ ∑ k ∈ range cap_nn, c k * f (cap_x k) + (∑ i ∈ range 200, M * (|(if i = 1 then 1 else 0) - ∑ k ∈ range cap_nn, c k * cap_s k ^ i| / cap_rad ^ i) + ∑ i ∈ range cap_nn, M * (|c i| * ((|cap_s i| / cap_rad) ^ 200 / (1 - |cap_s i| / cap_rad))))
  gcongr _ + (∑ p ∈ _, ?_ + ∑ k ∈ _, ?_) with p hp k hk
  --> p : ℕ;  hp : p ∈ range 200
  --> ⊢ … ≤ M * (|(if p = 1 then 1 else 0) - ∑ k ∈ range cap_nn, c k * cap_s k ^ p| / cap_rad ^ p)
  · exact (key (hb p)).trans_eq (by ring)
  --> k : ℕ;  hk : k ∈ range cap_nn
  --> ⊢ … ≤ M * (|c k| * ((|cap_s k| / cap_rad) ^ 200 / (1 - |cap_s k| / cap_rad)))
  · rw [x_node (mem_range.1 hk)]
    --> ⊢ c k * (∑ p ∈ range 200, cap_s k ^ p * a p - f (pw (cap_s k))) ≤ …
    exact (key (series_tail (N.2.1 k (mem_range.1 hk)) hb (hs _) 200)).trans_eq (by rw [mul_div_assoc, mul_left_comm])

end

end BC.Deriv
end

section -- BC.Deriv.Core
/-! Perturbation theory for `S Sᵀ`, which has two leading eigenvectors and then a gap. -/

namespace BC.Deriv

open Matrix

noncomputable section

variable {ι : Type*} [Fintype ι] {S : Matrix ι ι ℝ} {u v r X : ι → ℝ} {a b c gap split θ ν : ℝ}

def nrm (v : ι → ℝ) : ℝ := ‖WithLp.toLp 2 v‖

theorem nrm_nonneg (v : ι → ℝ) : 0 ≤ nrm v := norm_nonneg _

theorem nonneg_of_nrm (h : nrm v ≤ a) : 0 ≤ a := (nrm_nonneg v).trans h

theorem nrm_eq (v : ι → ℝ) : nrm v = √(v ⬝ᵥ v) := norm_eq_sqrt_real_inner _

theorem nrm_sq (v : ι → ℝ) : v ⬝ᵥ v = nrm v * nrm v := real_inner_self_eq_norm_mul_norm (WithLp.toLp 2 v)

theorem dot_nonneg (v : ι → ℝ) : 0 ≤ v ⬝ᵥ v := nrm_sq v ▸ mul_self_nonneg _

theorem abs_dot_le (hu : nrm u ≤ a) (hv : nrm v ≤ b) : |u ⬝ᵥ v| ≤ a * b :=
  dotProduct_comm v u ▸ (abs_real_inner_le_norm (WithLp.toLp 2 u) (WithLp.toLp 2 v)).trans
    (mul_le_mul hu hv (nrm_nonneg v) (nonneg_of_nrm hu))

theorem dot_le (hu : nrm u ≤ a) (hv : nrm v ≤ b) : u ⬝ᵥ v ≤ a * b := le_of_abs_le (abs_dot_le hu hv)

theorem nrm_add (hu : nrm u ≤ a) (hv : nrm v ≤ b) : nrm (u + v) ≤ a + b := norm_add_le_of_le hu hv

theorem nrm_sub (hu : nrm u ≤ a) (hv : nrm v ≤ b) : nrm (u - v) ≤ a + b := norm_sub_le_of_le hu hv

theorem nrm_smul (hc : |c| ≤ a) (hv : nrm v ≤ b) : nrm (c • v) ≤ a * b :=
  (norm_smul c (WithLp.toLp 2 v)).trans_le (mul_le_mul hc hv (nrm_nonneg v) ((abs_nonneg c).trans hc))

theorem nrm_congr (h : nrm u ≤ a) (e : v = u) : nrm v ≤ a := e ▸ h

theorem nrm_le_sqrt (h : v ⬝ᵥ v ≤ a) : nrm v ≤ √a := nrm_eq v ▸ Real.sqrt_le_sqrt h

theorem nrm_mono (hv : nrm v ≤ a) (h : ∀ i, |u i| ≤ |v i|) : nrm u ≤ a :=
  (nrm_le_sqrt (Finset.sum_le_sum fun i _ => abs_le_iff_mul_self_le.1 (h i))).trans (nrm_eq v ▸ hv)

theorem nrm_mul (h0 : 0 ≤ a) (hX : ∀ i, |X i| ≤ a) (hv : nrm v ≤ b) : nrm (X * v) ≤ a * b :=
  nrm_mono (nrm_smul (abs_of_nonneg h0).le hv) fun i => by
    --> ⊢ |(X * v) i| ≤ |(a • v) i|
    grw [Pi.mul_apply, Pi.smul_apply, smul_eq_mul, abs_mul, abs_mul, hX, abs_of_nonneg h0]

theorem nrm_le_of_dot (ha : 0 ≤ a) (h : v ⬝ᵥ v ≤ nrm v * a) : nrm v ≤ a :=
  (nrm_nonneg v).eq_or_lt.elim (· ▸ ha) (le_of_mul_le_mul_left (nrm_sq v ▸ h))

/-- A vector in the ball whose diameter joins `-μ r` to `-(μ + g) r`. -/
theorem disc {μ g : ℝ} (hg : 0 ≤ g) (h : v ⬝ᵥ v + (2 * μ + g) * (v ⬝ᵥ r) + μ * (μ + g) * (r ⬝ᵥ r) ≤ 0) (hr : nrm r ≤ a) (κ : ℝ) :
    nrm (v + κ • r) ≤ (g / 2 + |μ + g / 2 - κ|) * a := by
  have ha := nonneg_of_nrm hr
  --> ha : 0 ≤ a
  have h1 : nrm (v + (μ + g / 2) • r) ≤ g / 2 * a := by
    refine (nrm_le_sqrt ?_).trans_eq (Real.sqrt_sq (by positivity))
    --> ⊢ (v + (μ + g / 2) • r) ⬝ᵥ (v + (μ + g / 2) • r) ≤ (g / 2 * a) ^ 2
    simp only [add_dotProduct, dotProduct_add, smul_dotProduct, dotProduct_smul, smul_eq_mul, dotProduct_comm r v]
    --> ⊢ v ⬝ᵥ v + (μ + g / 2) * v ⬝ᵥ r + (μ + g / 2) * (v ⬝ᵥ r + (μ + g / 2) * r ⬝ᵥ r) ≤ (g / 2 * a) ^ 2
    linear_combination h + (g / 2) ^ 2 * dot_le hr hr
  rw [add_mul]
  --> ⊢ nrm (v + κ • r) ≤ g / 2 * a + |μ + g / 2 - κ| * a
  exact nrm_congr (nrm_sub h1 (nrm_smul le_rfl hr)) (by module)

theorem dot_mul (u X v : ι → ℝ) : u ⬝ᵥ (X * v) = v ⬝ᵥ (X * u) :=
  Finset.sum_congr rfl fun i _ => by simp only [Pi.mul_apply]; /-> ⊢ u i * (X i * v i) = v i * (X i * u i) -/ ring

theorem transpose_dot (S : Matrix ι ι ℝ) (u v : ι → ℝ) : Sᵀ *ᵥ u ⬝ᵥ v = u ⬝ᵥ S *ᵥ v := by
  rw [dotProduct_comm, dotProduct_transpose_mulVec]

def op (S : Matrix ι ι ℝ) : (ι → ℝ) →ₗ[ℝ] ι → ℝ := S.mulVecLin ∘ₗ Sᵀ.mulVecLin

def res (S : Matrix ι ι ℝ) : (ι → ℝ) →ₗ[ℝ] ι → ℝ := op S - 1

theorem op_apply (v : ι → ℝ) : op S v = S *ᵥ Sᵀ *ᵥ v := rfl

theorem res_apply (v : ι → ℝ) : res S v = op S v - v := rfl

theorem dot_op (u v : ι → ℝ) : u ⬝ᵥ op S v = Sᵀ *ᵥ u ⬝ᵥ Sᵀ *ᵥ v := (transpose_dot ..).symm

theorem op_symm (u v : ι → ℝ) : op S u ⬝ᵥ v = u ⬝ᵥ op S v := by rw [dotProduct_comm, dot_op, dot_op, dotProduct_comm]

theorem res_symm (u v : ι → ℝ) : res S u ⬝ᵥ v = u ⬝ᵥ res S v := by simp only [res_apply, sub_dotProduct, dotProduct_sub, op_symm]

structure Spec (S : Matrix ι ι ℝ) (gap split : ℝ) where
  (l₀ l₁ : ℝ)
  (Ω₀ Ω₁ : ι → ℝ)
  pos : 0 < l₀
  le : l₁ ≤ l₀
  near : l₀ - l₁ ≤ split * l₀
  eig₀ : op S Ω₀ = l₀ • Ω₀
  eig₁ : op S Ω₁ = l₁ • Ω₁
  unit₀ : Ω₀ ⬝ᵥ Ω₀ = 1
  unit₁ : Ω₁ ⬝ᵥ Ω₁ = 1
  orth : Ω₀ ⬝ᵥ Ω₁ = 0
  gap_pos : 0 < gap
  rest : ∀ v, v ⬝ᵥ Ω₀ = 0 → v ⬝ᵥ Ω₁ = 0 → v ⬝ᵥ op S v ≤ gap * l₀ * (v ⬝ᵥ v)

/-- The greatest distance from `κ` to the interval `[μ, μ + θ / (1 - θ)]`. -/
def spread (θ μ κ : ℝ) : ℝ := θ / (1 - θ) / 2 + |μ + θ / (1 - θ) / 2 - κ|

/-- The commutator of `X` with `S Sᵀ` has norm at most `c`. -/
def Comm (S : Matrix ι ι ℝ) (X : ι → ℝ) (c : ℝ) : Prop :=
  ∀ ⦃u v a b⦄, nrm u ≤ a → nrm v ≤ b → |u ⬝ᵥ (X * op S v) - v ⬝ᵥ (X * op S u)| ≤ c * (a * b)

namespace Spec

variable (P : Spec S gap split)

def perp : Submodule ℝ (ι → ℝ) where
  carrier := {v | v ⬝ᵥ P.Ω₀ = 0 ∧ v ⬝ᵥ P.Ω₁ = 0}
  add_mem' := by simp +contextual
  zero_mem' := by simp
  smul_mem' := by simp +contextual

def top (u : ι → ℝ) : ι → ℝ := (u ⬝ᵥ P.Ω₀) • P.Ω₀ + (u ⬝ᵥ P.Ω₁) • P.Ω₁

def exc (u : ι → ℝ) : ι → ℝ := u - P.top u

theorem orth' : P.Ω₁ ⬝ᵥ P.Ω₀ = 0 := (dotProduct_comm ..).trans P.orth

theorem top_add_exc (u : ι → ℝ) : P.top u + P.exc u = u := add_sub_cancel ..

theorem exc_mem (u : ι → ℝ) : P.exc u ∈ P.perp := by
  constructor <;> simp [exc, top, P.unit₀, P.unit₁, P.orth, P.orth']

theorem op_mem (h : v ∈ P.perp) : op S v ∈ P.perp := by
  constructor <;> simp [op_symm, P.eig₀, P.eig₁, h.1, h.2]

theorem res_mem (h : v ∈ P.perp) : res S v ∈ P.perp := sub_mem (P.op_mem h) h

theorem dot_top (h : v ∈ P.perp) (u : ι → ℝ) : v ⬝ᵥ P.top u = 0 := by simp [top, h.1, h.2]

theorem top_dot (h : v ∈ P.perp) (u : ι → ℝ) : P.top u ⬝ᵥ v = 0 := (dotProduct_comm ..).trans (P.dot_top h u)

theorem dot_res (h : v ∈ P.perp) (u : ι → ℝ) : v ⬝ᵥ res S (P.exc u) = v ⬝ᵥ res S u := by
  rw [exc, map_sub, dotProduct_sub, ← res_symm v (P.top u), P.dot_top (P.res_mem h), sub_zero]

/-- The quadratic form of a symmetric map that has the two leading vectors as eigenvectors. -/
theorem form (A : (ι → ℝ) →ₗ[ℝ] ι → ℝ) (hA : ∀ u v, A u ⬝ᵥ v = u ⬝ᵥ A v) (h₀ : A P.Ω₀ = a • P.Ω₀) (h₁ : A P.Ω₁ = b • P.Ω₁) (u : ι → ℝ) :
    u ⬝ᵥ A u = a * (u ⬝ᵥ P.Ω₀) ^ 2 + b * (u ⬝ᵥ P.Ω₁) ^ 2 + P.exc u ⬝ᵥ A (P.exc u) := by
  simp only [exc, top, map_sub, map_add, map_smul, h₀, h₁, dotProduct_sub, sub_dotProduct, dotProduct_add, add_dotProduct,
    dotProduct_smul, smul_dotProduct, smul_eq_mul, ← hA P.Ω₀, ← hA P.Ω₁, P.unit₀, P.unit₁, P.orth, P.orth', dotProduct_comm _ u]
  --> ⊢ u ⬝ᵥ A u = … + (u ⬝ᵥ A u - (u ⬝ᵥ P.Ω₀ * (a * u ⬝ᵥ P.Ω₀) + u ⬝ᵥ P.Ω₁ * (b * u ⬝ᵥ P.Ω₁)) - (u ⬝ᵥ P.Ω₀ * (a * (u ⬝ᵥ P.Ω₀ - (u ⬝ᵥ P.Ω₀ * 1 + u ⬝ᵥ P.Ω₁ * 0))) + u ⬝ᵥ P.Ω₁ * (b * (u ⬝ᵥ P.Ω₁ - (u ⬝ᵥ P.Ω₀ * 0 + u ⬝ᵥ P.Ω₁ * 1)))))
  ring

theorem dot_self (u : ι → ℝ) : u ⬝ᵥ u = (u ⬝ᵥ P.Ω₀) ^ 2 + (u ⬝ᵥ P.Ω₁) ^ 2 + P.exc u ⬝ᵥ P.exc u := by
  simpa using P.form (a := 1) (b := 1) 1 (fun _ _ => rfl) (by simp) (by simp) u

theorem op_le (hg : gap ≤ 1) (hl : P.l₀ ≤ a) (u : ι → ℝ) : u ⬝ᵥ op S u ≤ a * (u ⬝ᵥ u) := by
  refine le_trans ?_ (mul_le_mul_of_nonneg_right hl (dot_nonneg u))
  --> ⊢ u ⬝ᵥ (op S) u ≤ P.l₀ * u ⬝ᵥ u
  rw [P.form _ op_symm P.eig₀ P.eig₁, P.dot_self u]
  --> ⊢ P.l₀ * (u ⬝ᵥ P.Ω₀) ^ 2 + P.l₁ * (u ⬝ᵥ P.Ω₁) ^ 2 + P.exc u ⬝ᵥ (op S) (P.exc u) ≤ P.l₀ * ((u ⬝ᵥ P.Ω₀) ^ 2 + (u ⬝ᵥ P.Ω₁) ^ 2 + P.exc u ⬝ᵥ P.exc u)
  linear_combination P.rest _ (P.exc_mem u).1 (P.exc_mem u).2 + (u ⬝ᵥ P.Ω₁) ^ 2 * P.le +
    mul_le_mul_of_nonneg_right hg (mul_nonneg P.pos.le (dot_nonneg (P.exc u)))

theorem res_exc (h : nrm (res S u) ≤ a) : nrm (res S (P.exc u)) ≤ a :=
  nrm_le_of_dot (nonneg_of_nrm h) (P.dot_res (P.res_mem (P.exc_mem u)) u ▸ dot_le le_rfl h)

theorem split_le (hl : P.l₀ ≤ a) : |P.l₀ - P.l₁| ≤ split * a :=
  have h := sub_nonneg.2 P.le
  (abs_of_nonneg h).trans_le (P.near.trans (mul_le_mul_of_nonneg_left hl (nonneg_of_mul_nonneg_left (h.trans P.near) P.pos)))

theorem eigenvalue {l n : ℝ} (hl : P.l₀ ≤ l) (h0 : 0 < n) (hn : n ≤ (u ⬝ᵥ P.Ω₀) ^ 2 + (u ⬝ᵥ P.Ω₁) ^ 2) (hF : |u ⬝ᵥ res S u| ≤ c)
    (hd : nrm (P.exc u) ≤ a) (hq : nrm (res S (P.exc u)) ≤ b) : |P.l₀ - 1| ≤ (c + a * b) / n + split * l := by
  have h1 := h0.trans_le hn
  --> h1 : 0 < (u ⬝ᵥ P.Ω₀) ^ 2 + (u ⬝ᵥ P.Ω₁) ^ 2
  have e : P.l₀ - 1 = (u ⬝ᵥ res S u - P.exc u ⬝ᵥ res S (P.exc u)) / ((u ⬝ᵥ P.Ω₀) ^ 2 + (u ⬝ᵥ P.Ω₁) ^ 2) +
      (P.l₀ - P.l₁) * ((u ⬝ᵥ P.Ω₁) ^ 2 / ((u ⬝ᵥ P.Ω₀) ^ 2 + (u ⬝ᵥ P.Ω₁) ^ 2)) := by
    rw [res_apply, res_apply, dotProduct_sub, dotProduct_sub _ (op S _), P.form _ op_symm P.eig₀ P.eig₁, P.dot_self u]
    --> ⊢ P.l₀ - 1 = (P.l₀ * (u ⬝ᵥ P.Ω₀) ^ 2 + P.l₁ * (u ⬝ᵥ P.Ω₁) ^ 2 + P.exc u ⬝ᵥ (op S) (P.exc u) - ((u ⬝ᵥ P.Ω₀) ^ 2 + (u ⬝ᵥ P.Ω₁) ^ 2 + P.exc u ⬝ᵥ P.exc u) - (P.exc u ⬝ᵥ (op S) (P.exc u) - P.exc u ⬝ᵥ P.exc u)) / ((u ⬝ᵥ P.Ω₀) ^ 2 + (u ⬝ᵥ P.Ω₁) ^ 2) + …
    field
  have h2 := (abs_sub _ _).trans (add_le_add hF (abs_dot_le hd hq))
  --> h2 : |u ⬝ᵥ (res S) u - P.exc u ⬝ᵥ (res S) (P.exc u)| ≤ c + a * b
  rw [e]
  --> ⊢ |(u ⬝ᵥ (res S) u - P.exc u ⬝ᵥ (res S) (P.exc u)) / ((u ⬝ᵥ P.Ω₀) ^ 2 + (u ⬝ᵥ P.Ω₁) ^ 2) + (P.l₀ - P.l₁) * ((u ⬝ᵥ P.Ω₁) ^ 2 / ((u ⬝ᵥ P.Ω₀) ^ 2 + (u ⬝ᵥ P.Ω₁) ^ 2))| ≤ (c + a * b) / n + split * l
  refine (abs_add_le _ _).trans (add_le_add ?_ (le_trans ?_ (P.split_le hl)))
  --> ⊢ |(u ⬝ᵥ (res S) u - P.exc u ⬝ᵥ (res S) (P.exc u)) / ((u ⬝ᵥ P.Ω₀) ^ 2 + (u ⬝ᵥ P.Ω₁) ^ 2)| ≤ (c + a * b) / n
  · rw [abs_div, abs_of_pos h1]
    --> ⊢ |u ⬝ᵥ (res S) u - P.exc u ⬝ᵥ (res S) (P.exc u)| / ((u ⬝ᵥ P.Ω₀) ^ 2 + (u ⬝ᵥ P.Ω₁) ^ 2) ≤ (c + a * b) / n
    exact div_le_div₀ ((abs_nonneg _).trans h2) h2 h0 hn
  --> ⊢ |(P.l₀ - P.l₁) * ((u ⬝ᵥ P.Ω₁) ^ 2 / ((u ⬝ᵥ P.Ω₀) ^ 2 + (u ⬝ᵥ P.Ω₁) ^ 2))| ≤ |P.l₀ - P.l₁|
  · rw [abs_mul, abs_div, abs_of_pos h1, abs_sq]
    --> ⊢ |P.l₀ - P.l₁| * ((u ⬝ᵥ P.Ω₁) ^ 2 / ((u ⬝ᵥ P.Ω₀) ^ 2 + (u ⬝ᵥ P.Ω₁) ^ 2)) ≤ |P.l₀ - P.l₁|
    exact mul_le_of_le_one_right (abs_nonneg _) ((div_le_one h1).2 (le_add_of_nonneg_left (sq_nonneg _)))

theorem odd_le (hl : P.l₀ ≤ a) (hu : nrm u ≤ b) : nrm ((P.l₀ - 1) • P.top u - res S (P.top u)) ≤ split * a * b := by
  have h : nrm P.Ω₁ ≤ 1 := by simpa using nrm_le_sqrt P.unit₁.le
  refine nrm_congr ((nrm_smul (P.split_le hl) (nrm_smul (abs_dot_le hu h) h)).trans_eq (by ring)) ?_
  --> ⊢ (P.l₀ - 1) • P.top u - (res S) (P.top u) = (P.l₀ - P.l₁) • (u ⬝ᵥ P.Ω₁) • P.Ω₁
  simp only [top, res_apply, map_add, map_smul, P.eig₀, P.eig₁]
  --> ⊢ (P.l₀ - 1) • ((u ⬝ᵥ P.Ω₀) • P.Ω₀ + (u ⬝ᵥ P.Ω₁) • P.Ω₁) - ((u ⬝ᵥ P.Ω₀) • (P.l₀ • P.Ω₀ - P.Ω₀) + (u ⬝ᵥ P.Ω₁) • (P.l₁ • P.Ω₁ - P.Ω₁)) = (P.l₀ - P.l₁) • (u ⬝ᵥ P.Ω₁) • P.Ω₁
  module

theorem res_top (hν : |P.l₀ - 1| ≤ ν) (hu : nrm u ≤ b) (ho : nrm ((P.l₀ - 1) • P.top u - res S (P.top u)) ≤ c) :
    nrm (res S (P.top u)) ≤ ν * b + c := by
  refine nrm_congr (nrm_sub (nrm_smul (v := P.top u) hν (nrm_le_of_dot (nonneg_of_nrm hu) ?_)) ho) (by module)
  --> ⊢ P.top u ⬝ᵥ P.top u ≤ nrm (P.top u) * b
  have h := P.top_dot (P.exc_mem u) u
  --> h : P.top u ⬝ᵥ P.exc u = 0
  rw [exc, dotProduct_sub, sub_eq_zero] at h
  --> h : P.top u ⬝ᵥ u = P.top u ⬝ᵥ P.top u
  exact h ▸ dot_le le_rfl hu

theorem top_term {p E : ℝ} (hν : |P.l₀ - 1| ≤ ν) (hE : |op S u ⬝ᵥ v| ≤ E) (hρ : nrm (res S u) ≤ a) (hd : nrm (P.exc u) ≤ b)
    (ho : nrm ((P.l₀ - 1) • P.top u - res S (P.top u)) ≤ c) (hv : nrm v ≤ p) :
    |res S (P.top u) ⬝ᵥ v| ≤ ν * E + (ν * (a + b) + c) * p := by
  refine le_of_eq_of_le (congrArg _ ?_) ((abs_sub _ _).trans (add_le_add (norm_mul_le_of_le (α := ℝ) hν hE)
    (abs_dot_le (nrm_add (nrm_smul hν (nrm_add hρ hd)) ho) hv)))
  --> ⊢ (res S) (P.top u) ⬝ᵥ v = (P.l₀ - 1) * (op S) u ⬝ᵥ v - ((P.l₀ - 1) • ((res S) u + P.exc u) + ((P.l₀ - 1) • P.top u - (res S) (P.top u))) ⬝ᵥ v
  simp only [res_apply, exc, sub_dotProduct, add_dotProduct, smul_dotProduct, smul_eq_mul]
  --> ⊢ (op S) (P.top u) ⬝ᵥ v - P.top u ⬝ᵥ v = (P.l₀ - 1) * (op S) u ⬝ᵥ v - ((P.l₀ - 1) * ((op S) u ⬝ᵥ v - u ⬝ᵥ v + (u ⬝ᵥ v - P.top u ⬝ᵥ v)) + ((P.l₀ - 1) * P.top u ⬝ᵥ v - ((op S) (P.top u) ⬝ᵥ v - P.top u ⬝ᵥ v)))
  ring

structure Gap (θ : ℝ) : Prop where
  le : gap * P.l₀ ≤ θ
  lt : θ < 1

variable {P} (G : P.Gap θ)

include G

theorem Gap.pos : 0 < θ := (mul_pos P.gap_pos P.pos).trans_le G.le

theorem Gap.rest (h : v ∈ P.perp) : v ⬝ᵥ op S v ≤ θ * (v ⬝ᵥ v) :=
  (P.rest v h.1 h.2).trans (mul_le_mul_of_nonneg_right G.le (dot_nonneg v))

theorem Gap.half (h : v ∈ P.perp) (hv : nrm v ≤ a) : nrm (Sᵀ *ᵥ v) ≤ √θ * a := by
  grw [← hv, nrm_eq v, ← Real.sqrt_mul G.pos.le, ← G.rest h, nrm_eq, dot_op]

theorem Gap.sq (h : v ∈ P.perp) : op S v ⬝ᵥ op S v ≤ θ * (v ⬝ᵥ op S v) := by
  have h2 := G.rest (P.op_mem h)
  --> h2 : (op S) v ⬝ᵥ (op S) ((op S) v) ≤ θ * (op S) v ⬝ᵥ (op S) v
  have h3 := dot_nonneg (Sᵀ *ᵥ (θ • v - op S v))
  --> h3 : 0 ≤ Sᵀ *ᵥ (θ • v - (op S) v) ⬝ᵥ Sᵀ *ᵥ (θ • v - (op S) v)
  simp only [← dot_op, map_sub, map_smul, sub_dotProduct, dotProduct_sub, smul_dotProduct, dotProduct_smul, smul_eq_mul, op_symm] at h2 h3 ⊢
  --> h2 : v ⬝ᵥ (op S) ((op S) ((op S) v)) ≤ θ * v ⬝ᵥ (op S) ((op S) v)
  --> h3 : 0 ≤ θ * (θ * v ⬝ᵥ (op S) v - v ⬝ᵥ (op S) ((op S) v)) - (θ * v ⬝ᵥ (op S) ((op S) v) - v ⬝ᵥ (op S) ((op S) ((op S) v)))
  --> ⊢ v ⬝ᵥ (op S) ((op S) v) ≤ θ * v ⬝ᵥ (op S) v
  exact le_of_mul_le_mul_left (by linear_combination h2 + h3) G.pos

theorem Gap.sector (h : v ∈ P.perp) (hr : nrm (res S v) ≤ a) (κ : ℝ) : nrm (v + κ • res S v) ≤ spread θ 1 κ * a := by
  have h1 := sub_pos.2 G.lt
  --> h1 : 0 < 1 - θ
  refine disc (div_pos G.pos h1).le ((div_nonpos_of_nonpos_of_nonneg (sub_nonpos.2 (G.sq h)) h1.le).trans_eq' ?_) hr κ
  --> ⊢ ((op S) v ⬝ᵥ (op S) v - θ * v ⬝ᵥ (op S) v) / (1 - θ) = v ⬝ᵥ v + (2 * 1 + θ / (1 - θ)) * v ⬝ᵥ (res S) v + 1 * (1 + θ / (1 - θ)) * (res S) v ⬝ᵥ (res S) v
  simp only [res_apply, sub_dotProduct, dotProduct_sub, op_symm]
  --> ⊢ (v ⬝ᵥ (op S) ((op S) v) - θ * v ⬝ᵥ (op S) v) / (1 - θ) = v ⬝ᵥ v + (2 * 1 + θ / (1 - θ)) * (v ⬝ᵥ (op S) v - v ⬝ᵥ v) + 1 * (1 + θ / (1 - θ)) * (v ⬝ᵥ (op S) ((op S) v) - v ⬝ᵥ (op S) v - (v ⬝ᵥ (op S) v - v ⬝ᵥ v))
  field

theorem Gap.energy (h : v ∈ P.perp) : nrm v * nrm v ≤ -(v ⬝ᵥ res S v) / (1 - θ) := by
  rw [le_div_iff₀ (sub_pos.2 G.lt), ← nrm_sq, res_apply, dotProduct_sub]
  --> ⊢ v ⬝ᵥ v * (1 - θ) ≤ -(v ⬝ᵥ (op S) v - v ⬝ᵥ v)
  linear_combination G.rest h

theorem Gap.kantorovich (h : v ∈ P.perp) : nrm v * nrm (res S v) ≤ (1 + θ ^ 2 / (1 - θ) / 2) * -(v ⬝ᵥ res S v) := by
  have h1 := (G.sq h).trans (mul_le_mul_of_nonneg_left (G.rest h) G.pos.le)
  --> h1 : (op S) v ⬝ᵥ (op S) v ≤ θ * (θ * v ⬝ᵥ v)
  rw [eq_add_of_sub_eq (res_apply v).symm] at h1
  --> h1 : ((res S) v + v) ⬝ᵥ ((res S) v + v) ≤ θ * (θ * v ⬝ᵥ v)
  simp only [add_dotProduct, dotProduct_add, nrm_sq, res_symm v v] at h1
  --> h1 : nrm ((res S) v) * nrm ((res S) v) + v ⬝ᵥ (res S) v + (v ⬝ᵥ (res S) v + nrm v * nrm v) ≤ θ * (θ * (nrm v * nrm v))
  linear_combination (h1 + θ ^ 2 * G.energy h + two_mul_le_add_sq (nrm v) (nrm (res S v))) / 2

theorem Gap.inverse (h : v ∈ P.perp) (hr : nrm (res S v) ≤ a) : nrm v ≤ spread θ 1 0 * a :=
  nrm_congr (G.sector h hr 0) (by simp)

theorem Gap.solve (h : v ∈ P.perp) : ∃ y ∈ P.perp, res S y = v := by
  refine (LinearMap.injOn_iff_surjOn fun _ => P.res_mem).1 (fun x hx y hy e => ?_) h
  --> x : ι → ℝ;  hx : x ∈ ↑P.perp;  y : ι → ℝ;  hy : y ∈ ↑P.perp;  e : (res S) x = (res S) y  ⊢ x = y
  simpa [nrm, sub_eq_zero] using G.inverse (a := 0) (sub_mem hx hy) (by simp [e, nrm])

theorem Gap.res_exc (e : res S u = S *ᵥ r) (hr : nrm r ≤ a) : nrm (res S (P.exc u)) ≤ √θ * a := by
  have h := P.res_mem (P.exc_mem u)
  --> h : (res S) (P.exc u) ∈ P.perp
  refine nrm_le_of_dot (mul_nonneg θ.sqrt_nonneg (nonneg_of_nrm hr)) ?_
  --> ⊢ (res S) (P.exc u) ⬝ᵥ (res S) (P.exc u) ≤ nrm ((res S) (P.exc u)) * (√θ * a)
  rw [P.dot_res h, e, ← transpose_dot]
  --> ⊢ Sᵀ *ᵥ (res S) (P.exc u) ⬝ᵥ r ≤ nrm ((res S) (P.exc u)) * (√θ * a)
  exact (dot_le (G.half h le_rfl) hr).trans_eq (by ring)

theorem Gap.bond (e : res S u = S *ᵥ r) (hr : nrm r ≤ a) (κ : ℝ) : nrm (Sᵀ *ᵥ P.exc u + κ • r) ≤ spread θ 0 κ * a := by
  have h1 := sub_pos.2 G.lt
  --> h1 : 0 < 1 - θ
  refine disc (div_pos G.pos h1).le ((div_nonpos_of_nonpos_of_nonneg (sub_nonpos.2 (G.rest (P.exc_mem u))) h1.le).trans_eq' ?_) hr κ
  --> ⊢ (P.exc u ⬝ᵥ (op S) (P.exc u) - θ * P.exc u ⬝ᵥ P.exc u) / (1 - θ) = Sᵀ *ᵥ P.exc u ⬝ᵥ Sᵀ *ᵥ P.exc u + (2 * 0 + θ / (1 - θ)) * Sᵀ *ᵥ P.exc u ⬝ᵥ r + 0 * (0 + θ / (1 - θ)) * r ⬝ᵥ r
  rw [← dot_op, transpose_dot, ← e, ← P.dot_res (P.exc_mem u), res_apply, dotProduct_sub _ (op S _)]
  --> ⊢ … = P.exc u ⬝ᵥ (op S) (P.exc u) + (2 * 0 + θ / (1 - θ)) * (P.exc u ⬝ᵥ (op S) (P.exc u) - P.exc u ⬝ᵥ P.exc u) + 0 * (0 + θ / (1 - θ)) * r ⬝ᵥ r
  field

/-- If `κ` is above the middle of its interval, the bound has room for a multiple of the energy of the excited part. -/
theorem Gap.joint {κ l : ℝ} (e : res S u = S *ᵥ r) (hr : nrm r ≤ a) (hv : nrm v ≤ b) (hl : 0 < l) :
    2 * |P.exc u ⬝ᵥ S *ᵥ v + κ * (r ⬝ᵥ v)| + l * (2 * κ - θ / (1 - θ)) * -(P.exc u ⬝ᵥ res S (P.exc u)) ≤ l * (κ * a) ^ 2 + b ^ 2 / l := by
  have h1 := abs_dot_le (le_refl (nrm (Sᵀ *ᵥ P.exc u + κ • r))) hv
  --> h1 : |(Sᵀ *ᵥ P.exc u + κ • r) ⬝ᵥ v| ≤ nrm (Sᵀ *ᵥ P.exc u + κ • r) * b
  have h2 := nrm_sq (Sᵀ *ᵥ P.exc u + κ • r)
  --> h2 : (Sᵀ *ᵥ P.exc u + κ • r) ⬝ᵥ (Sᵀ *ᵥ P.exc u + κ • r) = nrm (Sᵀ *ᵥ P.exc u + κ • r) * nrm (Sᵀ *ᵥ P.exc u + κ • r)
  have h3 (t : ℝ) : 2 * (t * b) - l * (t * t) ≤ b ^ 2 / l := (le_div_iff₀ hl).2 (by linear_combination sq_nonneg (l * t - b))
  have h4 := (G.rest (P.exc_mem u)).trans (mul_le_mul_of_nonneg_left ((nrm_sq _).trans_le (G.energy (P.exc_mem u))) G.pos.le)
  --> h4 : P.exc u ⬝ᵥ (op S) (P.exc u) ≤ θ * (-(P.exc u ⬝ᵥ (res S) (P.exc u)) / (1 - θ))
  simp only [add_dotProduct, dotProduct_add, smul_dotProduct, dotProduct_smul, smul_eq_mul, dotProduct_comm r (Sᵀ *ᵥ _)] at h1 h2
  --> h1 : |Sᵀ *ᵥ P.exc u ⬝ᵥ v + κ * r ⬝ᵥ v| ≤ nrm (Sᵀ *ᵥ P.exc u + κ • r) * b
  --> h2 : Sᵀ *ᵥ P.exc u ⬝ᵥ Sᵀ *ᵥ P.exc u + κ * Sᵀ *ᵥ P.exc u ⬝ᵥ r + κ * (Sᵀ *ᵥ P.exc u ⬝ᵥ r + κ * r ⬝ᵥ r) = …
  simp only [transpose_dot, ← op_apply, ← e, ← P.dot_res (P.exc_mem u) u] at h1 h2
  --> h1 : |P.exc u ⬝ᵥ S *ᵥ v + κ * r ⬝ᵥ v| ≤ nrm (Sᵀ *ᵥ P.exc u + κ • r) * b
  --> h2 : P.exc u ⬝ᵥ (op S) (P.exc u) + κ * P.exc u ⬝ᵥ (res S) (P.exc u) + κ * (P.exc u ⬝ᵥ (res S) (P.exc u) + κ * r ⬝ᵥ r) = …
  linear_combination 2 * h1 + h3 (nrm (Sᵀ *ᵥ P.exc u + κ • r)) + l * (h2.ge + h4 + κ ^ 2 * dot_le hr hr)

theorem Gap.x_term {d : ℝ} (hc : Comm S X c) (hd : nrm (P.exc u) ≤ d) (hρ : nrm (X * res S u) ≤ a) (hπ : nrm (X * res S (P.top u)) ≤ b)
    (μ κ : ℝ) : |P.exc u ⬝ᵥ (X * P.exc u) + μ * (P.exc u ⬝ᵥ (X * res S u))| ≤
      spread θ 1 μ * d * a + spread θ 1 0 * d * b + c * (spread θ 1 κ * d * d) := by
  obtain ⟨y, hy, e⟩ := G.solve (P.exc_mem u)
  --> y : ι → ℝ;  hy : y ∈ P.perp;  e : (res S) y = P.exc u
  have h := G.sector hy (nrm_congr hd e)
  --> h : ∀ (κ : ℝ), nrm (y + κ • (res S) y) ≤ spread θ 1 κ * d
  grw [← abs_dot_le (h μ) hρ, ← abs_dot_le (h 0) hπ, ← hc (h κ) hd, ← abs_sub, ← abs_sub]
  --> ⊢ … ≤ |(y + μ • (res S) y) ⬝ᵥ (X * (res S) u) - (y + 0 • (res S) y) ⬝ᵥ (X * (res S) (P.top u)) - ((y + κ • (res S) y) ⬝ᵥ (X * (op S) (P.exc u)) - P.exc u ⬝ᵥ (X * (op S) (y + κ • (res S) y)))|
  have e1 : res S (P.top u) = res S u - (op S (P.exc u) - P.exc u) := by rw [← res_apply, ← map_sub, exc, sub_sub_cancel]
  have e2 : op S y = P.exc u + y := eq_add_of_sub_eq e
  simp only [e, e1, e2, map_add, map_smul, mul_smul_comm, mul_sub, mul_add, add_dotProduct, dotProduct_add, dotProduct_sub,
    smul_dotProduct, dotProduct_smul, smul_eq_mul, dot_mul _ X y]
  --> ⊢ … ≤ |y ⬝ᵥ (X * (res S) u) + μ * P.exc u ⬝ᵥ (X * (res S) u) - (y ⬝ᵥ (X * (res S) u) + 0 * P.exc u ⬝ᵥ (X * (res S) u) - (y ⬝ᵥ (X * (op S) (P.exc u)) + 0 * P.exc u ⬝ᵥ (X * (op S) (P.exc u)) - (y ⬝ᵥ (X * P.exc u) + 0 * P.exc u ⬝ᵥ (X * P.exc u)))) - (y ⬝ᵥ (X * (op S) (P.exc u)) + κ * P.exc u ⬝ᵥ (X * (op S) (P.exc u)) - (P.exc u ⬝ᵥ (X * P.exc u) + y ⬝ᵥ (X * P.exc u) + κ * P.exc u ⬝ᵥ (X * (op S) (P.exc u))))|
  exact le_of_eq (congrArg _ (by ring))

theorem Gap.x_energy {d x : ℝ} (hc : Comm S X c) (c0 : 0 ≤ c) (a0 : 0 ≤ a) (hd : nrm (P.exc u) ≤ d)
    (hρ : nrm (X * res S u) ≤ |x| * nrm (res S (P.exc u)) + a) (hπ : nrm (X * res S (P.top u)) ≤ b) (κ : ℝ) : P.exc u ⬝ᵥ (X * P.exc u) ≤
      (spread θ 1 0 * |x| * (1 + θ ^ 2 / (1 - θ) / 2) + c * (spread θ 1 κ / (1 - θ))) * -(P.exc u ⬝ᵥ res S (P.exc u)) +
        spread θ 1 0 * d * (a + b) := by
  have h κ : 0 ≤ spread θ 1 κ := add_nonneg (half_pos (div_pos G.pos (sub_pos.2 G.lt))).le (abs_nonneg _)
  have := h 0
  --> this : 0 ≤ spread θ 1 0
  have := h κ
  --> this : 0 ≤ spread θ 1 κ
  have := nonneg_of_nrm hπ
  --> this : 0 ≤ b
  linear_combination le_of_abs_le (G.x_term hc le_rfl hρ hπ 0 κ) + spread θ 1 0 * |x| * G.kantorovich (P.exc_mem u) +
    c * spread θ 1 κ * G.energy (P.exc_mem u) + spread θ 1 0 * (a + b) * hd

end Spec

theorem le_exp_div {t : ℝ} (ht : 0 < t) (y : ℝ) : y ≤ Real.exp (t * y - 1) / t :=
  (le_div_iff₀' ht).2 (by simpa using Real.add_one_le_exp (t * y - 1))

theorem abs_le_tails {s t : ℝ} (hs : 0 < s) (ht : t < 0) (y m x : ℝ) : |y - m| ≤
    x + Real.exp (-(s * m + |s| * x + 1)) / |s| * Real.exp (s * y) + Real.exp (-(t * m + |t| * x + 1)) / |t| * Real.exp (t * y) := by
  simp only [div_mul_eq_mul_div, ← Real.exp_add]
  --> ⊢ |y - m| ≤ x + Real.exp (-(s * m + |s| * x + 1) + s * y) / |s| + Real.exp (-(t * m + |t| * x + 1) + t * y) / |t|
  refine abs_le'.2 ⟨le_add_of_le_of_nonneg ?_ (by positivity), add_right_comm x _ _ ▸ le_add_of_le_of_nonneg ?_ (by positivity)⟩
  --> ⊢ y - m ≤ x + Real.exp (-(s * m + |s| * x + 1) + s * y) / |s|
  · rw [abs_of_pos hs, ← sub_le_iff_le_add']
    --> ⊢ y - m - x ≤ Real.exp (-(s * m + s * x + 1) + s * y) / s
    exact (le_exp_div hs _).trans_eq (by ring_nf)
  --> ⊢ -(y - m) ≤ x + Real.exp (-(t * m + |t| * x + 1) + t * y) / |t|
  · rw [abs_of_neg ht, ← sub_le_iff_le_add']
    --> ⊢ -(y - m) - x ≤ Real.exp (-(t * m + -t * x + 1) + t * y) / -t
    exact (le_exp_div (neg_pos.2 ht) _).trans_eq (by ring_nf)

/-- Chernoff's bound. -/
theorem tail_bound {M : ι → ℝ} {s t : ℝ} (hs : 0 < s) (ht : t < 0) (hv : nrm v ≤ a) (h1 : nrm (fun i => Real.exp (s * M i) * v i) ≤ b)
    (h2 : nrm (fun i => Real.exp (t * M i) * v i) ≤ c) (m x : ℝ) : nrm ((fun i => M i - m) * v) ≤
      |x| * a + |(Real.exp (-(s * m + |s| * x + 1)) / |s|)| * b + |(Real.exp (-(t * m + |t| * x + 1)) / |t|)| * c := by
  have h {v : ι → ℝ} {a} (h : nrm v ≤ a) (c : ℝ) := nrm_smul (le_refl |c|) (nrm_mono h fun i => (abs_abs (v i)).le)
  --> h : ∀ {v : ι → ℝ} {a : ℝ}, nrm v ≤ a → ∀ (c : ℝ), nrm (c • fun i => |v i|) ≤ |c| * a
  refine nrm_mono (nrm_add (nrm_add (h hv _) (h h1 _)) (h h2 _)) fun i => le_trans ?_ (le_abs_self _)
  --> i : ι
  --> ⊢ |((fun i => M i - m) * v) i| ≤ (((x • fun i => |v i|) + (Real.exp (-(s * m + |s| * x + 1)) / |s|) • fun i => |Real.exp (s * M i) * v i|) + (Real.exp (-(t * m + |t| * x + 1)) / |t|) • fun i => |Real.exp (t * M i) * v i|) i
  simp only [Pi.mul_apply, Pi.add_apply, Pi.smul_apply, smul_eq_mul, abs_mul, Real.abs_exp]
  --> ⊢ |M i - m| * |v i| ≤ x * |v i| + Real.exp (-(s * m + |s| * x + 1)) / |s| * (Real.exp (s * M i) * |v i|) + Real.exp (-(t * m + |t| * x + 1)) / |t| * (Real.exp (t * M i) * |v i|)
  linear_combination |v i| * abs_le_tails hs ht (M i) m x

theorem one_tail {M : ι → ℝ} {t : ℝ} (ht : t ≠ 0) (hc : |t| * c = t) (hv : nrm v ≤ a) (h1 : nrm (fun i => Real.exp (t * M i) * v i) ≤ b)
    (m x : ℝ) : nrm ((fun i => max (c * (M i - m)) 0) * v) ≤ |x| * a + |(Real.exp (-(t * m + |t| * x + 1)) / |t|)| * b := by
  have h {v : ι → ℝ} {a} (h : nrm v ≤ a) (c : ℝ) := nrm_smul (abs_abs c).le (nrm_mono h fun i => (abs_abs (v i)).le)
  --> h : ∀ {v : ι → ℝ} {a : ℝ}, nrm v ≤ a → ∀ (c : ℝ), nrm (|c| • fun i => |v i|) ≤ |c| * a
  refine nrm_mono (nrm_add (h hv _) (h h1 _)) fun i => le_trans ?_ (le_abs_self _)
  --> i : ι  ⊢ |… i| ≤ ((|x| • fun i => |v i|) + … • fun i => |Real.exp (t * M i) * v i|) i
  simp only [Pi.mul_apply, Pi.add_apply, Pi.smul_apply, smul_eq_mul, abs_mul, Real.abs_exp, ← mul_assoc, ← add_mul]
  --> ⊢ |max (c * (M i - m)) 0| * |v i| ≤ (|x| + … * Real.exp (t * M i)) * |v i|
  refine mul_le_mul_of_nonneg_right ((abs_of_nonneg (le_max_right _ _)).trans_le (max_le ?_ (by positivity))) (abs_nonneg _)
  --> ⊢ c * (M i - m) ≤ |x| + |Real.exp (-(t * m + |t| * x + 1)) / |t|| * Real.exp (t * M i)
  grw [← le_abs_self x, ← le_abs_self (_ / _), div_mul_eq_mul_div, ← Real.exp_add, ← sub_le_iff_le_add']
  --> ⊢ c * (M i - m) - x ≤ Real.exp (-(t * m + |t| * x + 1) + t * M i) / |t|
  refine (le_exp_div (abs_pos.2 ht) _).trans_eq (congrArg (Real.exp · / _) ?_)
  --> ⊢ |t| * (c * (M i - m) - x) - 1 = -(t * m + |t| * x + 1) + t * M i
  linear_combination (M i - m) * hc

/-- A form that is bounded by the arithmetic mean is bounded by the geometric mean. -/
theorem comm_of_le (hc : 0 ≤ c) (h : ∀ u v, u ⬝ᵥ (X * op S v) - v ⬝ᵥ (X * op S u) ≤ c * (u ⬝ᵥ u + v ⬝ᵥ v)) : Comm S X (2 * c) := by
  intro u v a b hu hv
  --> u v : ι → ℝ;  a b : ℝ;  hu : nrm u ≤ a;  hv : nrm v ≤ b
  --> ⊢ |u ⬝ᵥ (X * (op S) v) - v ⬝ᵥ (X * (op S) u)| ≤ 2 * c * (a * b)
  have ha := nonneg_of_nrm hu
  --> ha : 0 ≤ a
  have hb := nonneg_of_nrm hv
  --> hb : 0 ≤ b
  have h1 := discrim_le_zero (a := c * (u ⬝ᵥ u)) (b := -(u ⬝ᵥ (X * op S v) - v ⬝ᵥ (X * op S u))) (c := c * (v ⬝ᵥ v)) fun t => by
    --> t : ℝ  ⊢ 0 ≤ c * u ⬝ᵥ u * (t * t) + -(u ⬝ᵥ (X * (op S) v) - v ⬝ᵥ (X * (op S) u)) * t + c * v ⬝ᵥ v
    have := h (t • u) v
    --> this : t • u ⬝ᵥ (X * (op S) v) - v ⬝ᵥ (X * (op S) (t • u)) ≤ c * (t • u ⬝ᵥ t • u + v ⬝ᵥ v)
    simp only [map_smul, mul_smul_comm, smul_dotProduct, dotProduct_smul, smul_eq_mul] at this
    --> this : t * u ⬝ᵥ (X * (op S) v) - t * v ⬝ᵥ (X * (op S) u) ≤ c * (t * (t * u ⬝ᵥ u) + v ⬝ᵥ v)
    linear_combination this
  --> h1 : discrim (c * u ⬝ᵥ u) (-(u ⬝ᵥ (X * (op S) v) - v ⬝ᵥ (X * (op S) u))) (c * v ⬝ᵥ v) ≤ 0
  rw [discrim] at h1
  --> h1 : (-(u ⬝ᵥ (X * (op S) v) - v ⬝ᵥ (X * (op S) u))) ^ 2 - 4 * (c * u ⬝ᵥ u) * (c * v ⬝ᵥ v) ≤ 0
  refine abs_le_of_sq_le_sq ?_ (by positivity)
  --> ⊢ (u ⬝ᵥ (X * (op S) v) - v ⬝ᵥ (X * (op S) u)) ^ 2 ≤ (2 * c * (a * b)) ^ 2
  linear_combination h1 + 4 * c ^ 2 * mul_le_mul (dot_le hu hu) (dot_le hv hv) (dot_nonneg v) (mul_self_nonneg a)

/-- From the expectation in `x Ω₀ + y Ω₁` to the matrix element `m`. -/
theorem solve_m {x y m m' n φ : ℝ} (hm : 0 ≤ m) (h0 : 0 < n) (hn : n ≤ x ^ 2 + y ^ 2) (hφ : |x ^ 2 - y ^ 2| ≤ φ) (hη : φ ^ 2 / n < n)
    (ha : 2 * x * y * m - (x ^ 2 + y ^ 2) * m' ≤ a) (hb : -(2 * x * y * m - (x ^ 2 + y ^ 2) * m') ≤ b) (h9 : 0 < m' - |b| / n) :
    m' - |b| / n ≤ m ∧ m ≤ m' + (|a| + |m'| * (φ ^ 2 / n)) / (n - φ ^ 2 / n) := by
  have n0 := h0.trans_le hn
  --> n0 : 0 < x ^ 2 + y ^ 2
  have k1 := two_mul_le_add_sq x y
  --> k1 : 2 * x * y ≤ x ^ 2 + y ^ 2
  have b1 : b ≤ (x ^ 2 + y ^ 2) * (|b| / n) := by grw [← hn, mul_div_cancel₀ _ h0.ne']; /-> ⊢ b ≤ |b| -/ exact le_abs_self b
  have b2 : (x ^ 2 + y ^ 2) * (m' - |b| / n) ≤ 2 * x * y * m := by linear_combination hb + b1
  have k0 := pos_of_mul_pos_left ((mul_pos n0 h9).trans_le b2) hm
  --> k0 : 0 < 2 * x * y
  have k2 : x ^ 2 + y ^ 2 - 2 * x * y ≤ φ ^ 2 / n := (le_div_iff₀ h0).2 (by
    --> ⊢ (x ^ 2 + y ^ 2 - 2 * x * y) * n ≤ φ ^ 2
    linear_combination sq_le_sq' (abs_le.1 hφ).1 (abs_le.1 hφ).2 + (x - y) ^ 2 * (hn + k0.le))
  refine ⟨le_of_mul_le_mul_left (b2.trans (mul_le_mul_of_nonneg_right k1 hm)) n0, sub_le_iff_le_add'.1 ?_⟩
  --> ⊢ m - m' ≤ (|a| + |m'| * (φ ^ 2 / n)) / (n - φ ^ 2 / n)
  refine le_trans ((le_div_iff₀ k0).2 ?_) (div_le_div_of_nonneg_left (by positivity) (sub_pos.2 hη) (by linarith only [k2, hn]))
  --> ⊢ (m - m') * (2 * x * y) ≤ |a| + |m'| * (φ ^ 2 / n)
  linear_combination ha + le_abs_self a + mul_le_mul (le_abs_self m') k2 (sub_nonneg.2 k1) (abs_nonneg _)

end

end BC.Deriv
end

section -- BC.Slab
/-! The slabs of `BC/Cap/Num.py`, as plane models and as inner products. Owner: helper3. -/

namespace BC.Slab

open Finset Matrix Numerics

noncomputable section

/-- The partition function of slab `(k, q)` on the `L × L` torus. -/
def Z (k q L : ℕ) : ℝ := Z2 (fun s : Fin (cap_q k q) => cap_w k q s) (fun s t => cap_B k q s t) L L

/-- What part H delivers. -/
def Seeds : Prop := ∀ k < cap_n, ∀ q < cap_nq k, Z k q 3 ≤ Real.exp (9 * cap_bound k q)

/-- What the engine delivers. -/
def Brackets : Prop := ∀ k < cap_nn, ∀ q < 4,
  (1 ≤ cap_use k q → cap_lo k q ≤ Real.log (Z k q cap_L) / cap_L ^ 2) ∧
  (2 ≤ cap_use k q → Real.log (Z k q cap_L) / cap_L ^ 2 ≤ cap_hi k q)

/-- The vector of a cap with `n` hidden states. -/
def capVec (n : ℕ) (A G : ℕ → ℕ → ℝ) (L : ℕ) (σ : Layer L L) : ℝ :=
  ∑ i, layerW (fun _ => 1) (fun i j : Fin n => A i j) L L i * layerV (fun (i : Fin n) (s : Fin 3) => G i s) L L i σ

/-- The symmetric square root of the coupling between two layers. -/
def halfV (L : ℕ) : Matrix (Layer L L) (Layer L L) ℝ := Matrix.of (layerV (fun s t : Fin 3 => cap_U s t) L L)

def fieldW (L : ℕ) (h : ℝ) : Layer L L → ℝ := layerW (fun s : Fin 3 => cap_site h s) (fun s t => cap_B0 s t) L L

def addLayer (L : ℕ) (h : ℝ) (v : Layer L L → ℝ) : Layer L L → ℝ := halfV L *ᵥ (fieldW L h * (halfV L *ᵥ v))

/-- The first cap with `l` layers attached. -/
def stack (k q L : ℕ) : ℕ → Layer L L → ℝ
  | 0 => capVec cap_R (cap_A k) (cap_G k) L
  | l + 1 => addLayer L (cap_h k q l) (stack k q L l)

variable {L m n k q : ℕ} {A G A' G' : ℕ → ℕ → ℝ}

theorem sum_divMod (F : (Fin L → Fin L → Fin m) → (Fin L → Fin L → Fin n) → ℝ) : ∑ i, ∑ j, F i j =
    ∑ s : Fin L → Fin L → Fin (m * n), F (fun x y => (s x y).divNat) fun x y => (s x y).modNat := by
  rw [← Fintype.sum_prod_type']
  --> ⊢ ∑ x, F x.1 x.2 = ∑ s, F (fun x y => (s x y).divNat) fun x y => (s x y).modNat
  exact (Fintype.sum_equiv ((Equiv.piCongrRight fun _ => (Equiv.piCongrRight fun _ => finProdFinEquiv.symm).trans
    (.arrowProdEquivProdArrow _ _ _)).trans (.arrowProdEquivProdArrow _ _ _)) _ _ fun _ => rfl).symm

theorem capVec_dot : capVec m A G L ⬝ᵥ capVec n A' G' L =
    Z2 (fun s : Fin (m * n) => ∑ a ∈ range 3, G (s / n) a * G' (s % n) a)
      (fun s t => A (s / n) (t / n) * A' (s % n) (t % n)) L L := by
  have h (i : Fin L → Fin L → Fin m) (j : Fin L → Fin L → Fin n) :
      ∑ σ, layerV (fun (i : Fin m) (s : Fin 3) => G i s) L L i σ * layerV (fun (j : Fin n) (s : Fin 3) => G' j s) L L j σ = _ :=
    layerV_comp _ (fun (s : Fin 3) (j : Fin n) => G' j s) i j
  --> h : ∀ (i : Fin L → Fin L → Fin m) (j : Fin L → Fin L → Fin n), ∑ σ, layerV (fun i s => G ↑i ↑s) L L i σ * layerV (fun j s => G' ↑j ↑s) L L j σ = layerV (fun s u => ∑ t, G ↑s ↑t * G' ↑u ↑t) L L i j
  simp only [dotProduct, capVec, sum_mul_sum]
  --> ⊢ ∑ i, ∑ i_1, ∑ j, layerW (fun x => 1) (fun i j => A ↑i ↑j) L L i_1 * layerV (fun i s => G ↑i ↑s) L L i_1 i * (layerW (fun x => 1) (fun i j => A' ↑i ↑j) L L j * layerV (fun i s => G' ↑i ↑s) L L j i) = …
  rw [← sum_comm_cycle]
  --> ⊢ ∑ x, ∑ y, ∑ z, layerW (fun x => 1) (fun i j => A ↑i ↑j) L L x * layerV (fun i s => G ↑i ↑s) L L x z * (layerW (fun x => 1) (fun i j => A' ↑i ↑j) L L y * layerV (fun i s => G' ↑i ↑s) L L y z) = …
  simp only [mul_mul_mul_comm _ (layerV _ _ _ _ _), ← mul_sum, h]
  --> ⊢ ∑ x, ∑ x_1, … * layerW (fun x => 1) (fun i j => A' ↑i ↑j) L L x_1 * layerV (fun s u => ∑ t, G ↑s ↑t * G' ↑u ↑t) L L x x_1 = …
  rw [sum_divMod]
  --> ⊢ (∑ s, ((layerW (fun x => 1) (fun i j => A ↑i ↑j) L L fun x y => (s x y).divNat) * layerW (fun x => 1) (fun i j => A' ↑i ↑j) L L fun x y => (s x y).modNat) * layerV … L L (fun x y => (s x y).divNat) fun x y => (s x y).modNat) = …
  refine sum_congr rfl fun s _ => ?_
  --> s : Fin L → Fin L → Fin (m * n);  x✝ : s ∈ univ  ⊢ (… * …) = layerW … … L L s
  simp only [layerW_eq, layerV_eq, ← prod_mul_distrib, Fin.coe_divNat, Fin.coe_modNat, sum_range]
  exact prod_congr rfl fun x _ => prod_congr rfl fun y _ => by ring

theorem halfV_capVec : halfV L *ᵥ capVec n A G L = capVec n A (fun i s => ∑ b ∈ range 3, cap_U s b * G i b) L := by
  ext σ
  --> σ : Layer L L
  --> ⊢ (halfV L *ᵥ capVec n A G L) σ = capVec n A (fun i s => ∑ b ∈ range 3, cap_U s b * G i b) L σ
  simp only [mulVec, dotProduct, capVec, mul_sum, sum_range]
  --> ⊢ ∑ i, ∑ i_1, halfV L σ i * (layerW (fun x => 1) (fun i j => A ↑i ↑j) L L i_1 * layerV (fun i s => G ↑i ↑s) L L i_1 i) = ∑ x, layerW (fun x => 1) (fun i j => A ↑i ↑j) L L x * layerV (fun i s => ∑ i_1, cap_U ↑s ↑i_1 * G ↑i ↑i_1) L L x σ
  rw [sum_comm]
  --> ⊢ ∑ y, ∑ x, halfV L σ x * (layerW (fun x => 1) (fun i j => A ↑i ↑j) L L y * layerV (fun i s => G ↑i ↑s) L L y x) = …
  refine sum_congr rfl fun i _ => ?_
  --> i : Fin L → Fin L → Fin n;  x✝ : i ∈ univ
  --> ⊢ ∑ x, halfV L σ x * (layerW (fun x => 1) (fun i j => A ↑i ↑j) L L i * layerV (fun i s => G ↑i ↑s) L L i x) = layerW (fun x => 1) (fun i j => A ↑i ↑j) L L i * layerV … L L i σ
  simp only [mul_left_comm (halfV _ _ _), ← mul_sum]
  --> ⊢ … * ∑ i_1, halfV L σ i_1 * layerV (fun i s => G ↑i ↑s) L L i i_1 = …
  exact congrArg _ (layerV_comp _ (fun (s : Fin 3) (j : Fin n) => G j s) σ i)

theorem halfV_fieldW (h : ℝ) : halfV L *ᵥ (fieldW L h * capVec n A G L) =
    capVec (n * 3) (fun s t => A (s / 3) (t / 3) * cap_B0 (s % 3) (t % 3))
      (fun s a => cap_U a (s % 3) * (cap_site h (s % 3) * G (s / 3) (s % 3))) L := by
  ext σ
  --> σ : Layer L L  ⊢ (halfV L *ᵥ (fieldW L h * capVec n A G L)) σ = capVec (n * 3) … … L σ
  simp only [mulVec, dotProduct, Pi.mul_apply, capVec, mul_sum]
  --> ⊢ ∑ x, ∑ i, halfV L σ x * (fieldW L h x * (layerW (fun x => 1) (fun i j => A ↑i ↑j) L L i * layerV (fun i s => G ↑i ↑s) L L i x)) = ∑ x, layerW (fun x => 1) (fun i j => A (↑i / 3) (↑j / 3) * cap_B0 (↑i % 3) (↑j % 3)) L L x * layerV (fun i s => cap_U (↑s) (↑i % 3) * (cap_site h (↑i % 3) * G (↑i / 3) (↑i % 3))) L L x σ
  rw [sum_comm, sum_divMod]
  --> ⊢ ∑ s, (halfV L σ fun x y => (s x y).modNat) * ((fieldW L h fun x y => (s x y).modNat) * ((layerW (fun x => 1) (fun i j => A ↑i ↑j) L L fun x y => (s x y).divNat) * layerV (fun i s => G ↑i ↑s) L L (fun x y => (s x y).divNat) fun x y => (s x y).modNat)) = …
  refine sum_congr rfl fun s _ => ?_
  --> s : Fin L → Fin L → Fin (n * 3);  x✝ : s ∈ univ  ⊢ … = layerW (fun x => 1) … L L s * layerV … L L s σ
  simp only [halfV, fieldW, of_apply, layerW_eq, layerV_eq, ← prod_mul_distrib, Fin.coe_divNat, Fin.coe_modNat]
  exact prod_congr rfl fun x _ => prod_congr rfl fun y _ => by ring

theorem Al_zero : cap_Al k 0 = cap_A k := by ext s t; /-> s t : ℕ  ⊢ cap_Al k 0 s t = cap_A k s t -/ rw [cap_Al, if_pos rfl]

theorem Al_succ (l : ℕ) : cap_Al k (l + 1) = fun s t => cap_Al k l (s / 3) (t / 3) * cap_B0 (s % 3) (t % 3) := by
  ext s t; rw [cap_Al, if_neg l.succ_ne_zero]; /-> s t : ℕ  ⊢ cap_Al k (l + 1 - 1) (s / 3) (t / 3) * cap_B0 (s % 3) (t % 3) = … -/ rfl

theorem Gl_zero : cap_Gl k q 0 = cap_G k := by ext s t; /-> s t : ℕ  ⊢ cap_Gl k q 0 s t = cap_G k s t -/ rw [cap_Gl, if_pos rfl]

theorem Gl_succ (l : ℕ) : cap_Gl k q (l + 1) = fun s a =>
    cap_U a (s % 3) * (cap_site (cap_h k q l) (s % 3) * ∑ b ∈ range 3, cap_U (s % 3) b * cap_Gl k q l (s / 3) b) := by
  ext s t; rw [cap_Gl, if_neg l.succ_ne_zero]; /-> s t : ℕ  ⊢ cap_U t (s % 3) * (cap_site (cap_h k q (l + 1 - 1)) (s % 3) * ∑ b ∈ range 3, cap_U (s % 3) b * cap_Gl k q (l + 1 - 1) (s / 3) b) = cap_U t (s % 3) * … -/ rfl

theorem stack_eq (l : ℕ) : stack k q L l = capVec (cap_R * 3 ^ l) (cap_Al k l) (cap_Gl k q l) L := by
  induction l with
  --> ⊢ stack k q L 0 = capVec (cap_R * 3 ^ 0) (cap_Al k 0) (cap_Gl k q 0) L
  | zero => rw [pow_zero, mul_one, Al_zero, Gl_zero, stack]
  --> ih : stack k q L l = capVec (cap_R * 3 ^ l) (cap_Al k l) (cap_Gl k q l) L
  --> ⊢ stack k q L (l + 1) = capVec (cap_R * 3 ^ (l + 1)) (cap_Al k (l + 1)) (cap_Gl k q (l + 1)) L
  | succ l ih => rw [stack, ih, addLayer, halfV_capVec, halfV_fieldW, Al_succ, Gl_succ, pow_succ, mul_assoc]

theorem Z_eq (k q L : ℕ) : Z k q L = stack k q L (cap_j k q) ⬝ᵥ stack k q L 0 := by
  rw [stack_eq, stack, capVec_dot]; /-> ⊢ Z k q L = Z2 (fun s => ∑ a ∈ range 3, cap_Gl k q (cap_j k q) (↑s / cap_R) a * cap_G k (↑s % cap_R) a) (fun s t => cap_Al k (cap_j k q) (↑s / cap_R) (↑t / cap_R) * cap_A k (↑s % cap_R) (↑t % cap_R)) L L -/ rfl

theorem B0_eq (s t : Fin 3) : cap_B0 s t = B0 s t := rfl

theorem U_symm (s t : ℕ) : cap_U s t = cap_U t s := by simp only [cap_U, or_comm, eq_comm]

theorem A_symm (i j : ℕ) : cap_A k i j = cap_A k j i := by rw [cap_A, cap_A, min_comm, max_comm]

theorem U_sq (s t : Fin 3) : ∑ a : Fin 3, cap_U s a * cap_U a t = B0 s t := by
  have h0 : cap_u0 ^ 2 = Real.exp (2 / 3) + Real.exp (-(2 / 3)) - 2 := by
    rw [cap_u0, sub_sq, mul_assoc, sq, sq]
    --> ⊢ Real.exp (1 / 3) * Real.exp (1 / 3) - 2 * (Real.exp (1 / 3) * Real.exp (-(1 / 3))) + Real.exp (-(1 / 3)) * Real.exp (-(1 / 3)) = …
    simp only [← Real.exp_add]
    --> ⊢ Real.exp (1 / 3 + 1 / 3) - 2 * Real.exp (1 / 3 + -(1 / 3)) + Real.exp (-(1 / 3) + -(1 / 3)) = …
    norm_num
    --> ⊢ Real.exp (2 / 3) - 2 + Real.exp (-(2 / 3)) = Real.exp (2 / 3) + Real.exp (-(2 / 3)) - 2
    ring
  have h1 : cap_u1 ^ 2 * (cap_u0 ^ 2 + 2 * cap_u0 + 3) = 1 := by
    have h : 0 < cap_u0 ^ 2 + 2 * cap_u0 + 3 := by linarith [sq_nonneg (cap_u0 + 1)]
    rw [cap_u1, div_pow, Real.sq_sqrt h.le, div_mul_cancel₀ _ h.ne', one_pow]
  have h2 : cap_u2 ^ 2 = Real.exp (2 / 3) - Real.exp (-(2 / 3)) :=
    Real.sq_sqrt (sub_nonneg.2 (Real.exp_le_exp.2 (by norm_num)))
  have h3 := congrArg (· * cap_u0 ^ 2) h1
  --> h3 : cap_u1 ^ 2 * (cap_u0 ^ 2 + 2 * cap_u0 + 3) * cap_u0 ^ 2 = 1 * cap_u0 ^ 2
  fin_cases s <;> fin_cases t <;> simp only [Fin.sum_univ_three, Fin.val_zero, Fin.val_one, Fin.val_two] <;>
    norm_num [cap_U, B0, sp] <;> linarith

theorem halfV_symm : (halfV L)ᵀ = halfV L := by
  ext σ τ
  --> σ τ : Layer L L  ⊢ (halfV L)ᵀ σ τ = halfV L σ τ
  simp only [transpose_apply, halfV, of_apply, layerV_eq, U_symm]

theorem halfV_sq : halfV L * halfV L = Matrix.of (layerV B0 L L) := by
  ext σ τ
  --> σ τ : Layer L L  ⊢ (halfV L * halfV L) σ τ = of (layerV B0 L L) σ τ
  simp only [mul_apply, halfV, of_apply, layerV_comp, U_sq]

theorem Al_pos (l s t : ℕ) : 0 < cap_Al k l s t := by
  induction l generalizing s t with
  --> ⊢ 0 < cap_Al k 0 s t
  | zero => rw [Al_zero]; /-> ⊢ 0 < cap_A k s t -/ exact Real.exp_pos _
  --> ih : ∀ (s t : ℕ), 0 < cap_Al k l s t  ⊢ 0 < cap_Al k (l + 1) s t
  | succ l ih => rw [Al_succ]; /-> ⊢ 0 < (fun s t => cap_Al k l (s / 3) (t / 3) * cap_B0 (s % 3) (t % 3)) s t -/ exact mul_pos (ih _ _) (Real.exp_pos _)

theorem B_pos (s t : ℕ) : 0 < cap_B k q s t := mul_pos (Al_pos _ _ _) (Real.exp_pos _)

theorem Gl_pos (F : Cap.Num.Facts) (l s : ℕ) : ∀ a < 3, 0 < cap_Gl k q l s a := by
  induction l generalizing s with
  --> ⊢ ∀ a < 3, 0 < cap_Gl k q 0 s a
  | zero => rw [Gl_zero]; /-> ⊢ ∀ a < 3, 0 < cap_G k s a -/ exact fun _ _ => Real.exp_pos _
  | succ l ih =>
    --> ih : ∀ (s a : ℕ), a < 3 → 0 < cap_Gl k q l s a  ⊢ ∀ a < 3, 0 < cap_Gl k q (l + 1) s a
    have hs := s.mod_lt three_pos
    --> hs : s % 3 < 3
    rw [Gl_succ]
    --> ⊢ ∀ a < 3, 0 < (fun s a => cap_U a (s % 3) * (cap_site (cap_h k q l) (s % 3) * ∑ b ∈ range 3, cap_U (s % 3) b * cap_Gl k q l (s / 3) b)) s a
    exact fun a ha => mul_pos (F.1 a ha _ hs) (mul_pos (Real.exp_pos _)
      (sum_pos (fun b hb => mul_pos (F.1 _ hs b (mem_range.1 hb)) (ih _ b (mem_range.1 hb))) nonempty_range_add_one))

theorem w_pos (F : Cap.Num.Facts) (s : ℕ) : 0 < cap_w k q s :=
  sum_pos (fun a ha => mul_pos (Gl_pos F _ _ a (mem_range.1 ha)) (Real.exp_pos _)) nonempty_range_add_one

theorem psd_of_numerics (hs : ∀ i j, A i j = A j i) (h : psd n A) : (Matrix.of fun i j : Fin n => A i j).PosSemidef := by
  refine .of_dotProduct_mulVec_nonneg (Matrix.ext fun i j => hs _ _) fun x => ?_
  --> x : Fin n → ℝ  ⊢ 0 ≤ star x ⬝ᵥ (of fun i j => A ↑i ↑j) *ᵥ x
  simpa [sum_range, dotProduct, mulVec, mul_sum, mul_assoc] using h fun i => if h : i < n then x ⟨i, h⟩ else 0

theorem psd_divMod (h : (Matrix.of fun i j : Fin m => A i j).PosSemidef) (h' : (Matrix.of fun i j : Fin n => A' i j).PosSemidef) :
    (Matrix.of fun s t : Fin (m * n) => A (s / n) (t / n) * A' (s % n) (t % n)).PosSemidef :=
  psd_mul (psd_comp h Fin.divNat) (psd_comp h' Fin.modNat)

theorem Al_psd (F : Cap.Num.Facts) (hk : k < cap_n) (l : ℕ) :
    (Matrix.of fun s t : Fin (cap_R * 3 ^ l) => cap_Al k l s t).PosSemidef := by
  induction l with
  --> ⊢ (of fun s t => cap_Al k 0 ↑s ↑t).PosSemidef
  | zero => rw [pow_zero, mul_one, Al_zero]; /-> ⊢ (of fun s t => cap_A k ↑s ↑t).PosSemidef -/ exact psd_of_numerics A_symm (F.2.1 k hk)
  --> ih : (of fun s t => cap_Al k l ↑s ↑t).PosSemidef  ⊢ (of fun s t => cap_Al k (l + 1) ↑s ↑t).PosSemidef
  | succ l ih => rw [pow_succ, ← mul_assoc, Al_succ]; /-> ⊢ (of fun s t => (fun s t => cap_Al k l (s / 3) (t / 3) * cap_B0 (s % 3) (t % 3)) ↑s ↑t).PosSemidef -/ exact psd_divMod ih rp0.psd

theorem rp (F : Cap.Num.Facts) (hk : k < cap_n) (q : ℕ) :
    RP (fun s : Fin (cap_q k q) => cap_w k q s) fun s t => cap_B k q s t :=
  ⟨fun _ => w_pos F _, fun _ _ => B_pos _ _, psd_divMod (Al_psd F hk _) (psd_of_numerics A_symm (F.2.1 k hk))⟩

theorem Z_pos (F : Cap.Num.Facts) (k q L : ℕ) : 0 < Z k q L :=
  have h := F.2.2.1.1
  have : Nonempty (Fin (cap_q k q)) := ⟨0, by unfold cap_q; /-> ⊢ 0 < cap_R * 3 ^ cap_j k q * cap_R -/ positivity⟩
  Z2_pos (fun _ => w_pos F _) (fun _ _ => B_pos _ _) L L

theorem Z_le (F : Cap.Num.Facts) (H : Seeds) (hk : k < cap_n) (hq : q < cap_nq k) (hL : 3 ≤ L) :
    Z k q L ≤ Real.exp (L * L * cap_bound k q) :=
  (rp F hk q).Z2_le_exp three_pos three_pos hL hL ((H k hk q hq).trans_eq (by norm_num))

end

end BC.Slab
end

section -- BC.Deriv.Family
/-! The cap with `j` half layers attached, along the path: its norms, and their derivatives. -/

namespace BC.Deriv

open Finset Matrix Numerics Slab

noncomputable section

abbrev Conf := Layer cap_L cap_L

def amp (x : ℕ → ℝ) (σ : Conf) : ℝ :=
  √(layerW w0 B0 cap_L cap_L σ) * (Real.exp (layerMag σ / 2 * lin cap_lh x) * Real.exp (-(dv_N / 2) * lin dv_P x))

def half (x : ℕ → ℝ) : Matrix Conf Conf ℝ := diagonal (amp x) * halfV cap_L

def vect : ℕ → (ℕ → ℝ) → Conf → ℝ
  | 0, x => Real.exp (-(dv_N / 2) * lin dv_Q x) • capVec cap_R (fun i j => Real.exp (lin (cap_la · (min i j) (max i j)) x))
      (fun i a => Real.exp (lin (cap_lg · i a) x)) cap_L
  | j + 1, x => (if j % 2 = 0 then half x else (half x)ᵀ) *ᵥ vect j x

def mom (j : ℕ) (x : ℕ → ℝ) : ℝ := vect j x ⬝ᵥ vect j x

def dvect (j : ℕ) (σ : Conf) : ℝ := der (vect j · σ)

def tilt (t : ℝ) (σ : Conf) : ℝ := Real.exp (t * layerMag σ)

def obs (σ : Conf) : ℝ := layerMag σ - dv_N * dv_P 1

structure Hyp : Prop where
  cap : Cap.Num.Facts
  num : Deriv.Num.Facts
  seeds : Seeds
  brackets : Brackets

variable {j k q : ℕ} {x : ℕ → ℝ}

theorem vect_even (h : j % 2 = 0) : vect (j + 1) x = half x *ᵥ vect j x := by rw [vect, if_pos h]

theorem vect_odd (h : ¬j % 2 = 0) : vect (j + 1) x = (half x)ᵀ *ᵥ vect j x := by rw [vect, if_neg h]

theorem vect_cross (j : ℕ) (x : ℕ → ℝ) : vect (j + 2) x ⬝ᵥ vect j x = mom (j + 1) x := by
  by_cases h : j % 2 = 0
  --> h : j % 2 = 0
  · rw [vect_odd (by omega), transpose_dot, ← vect_even h, mom]
  --> h : ¬j % 2 = 0
  · rw [vect_even (by omega), dotProduct_comm, ← transpose_dot, ← vect_odd h, mom]

theorem res_sq (j : ℕ) (x : ℕ → ℝ) :
    (vect (j + 2) x - vect j x) ⬝ᵥ (vect (j + 2) x - vect j x) = mom (j + 2) x - 2 * mom (j + 1) x + mom j x := by
  simp only [sub_dotProduct, dotProduct_sub, dotProduct_comm (vect j x) (vect (j + 2) x), vect_cross, mom]
  --> ⊢ vect (j + 2) x ⬝ᵥ vect (j + 2) x - vect (j + 1) x ⬝ᵥ vect (j + 1) x - (vect (j + 1) x ⬝ᵥ vect (j + 1) x - vect j x ⬝ᵥ vect j x) = vect (j + 2) x ⬝ᵥ vect (j + 2) x - 2 * vect (j + 1) x ⬝ᵥ vect (j + 1) x + vect j x ⬝ᵥ vect j x
  ring

theorem tilt_eq (t : ℝ) (σ : Conf) : tilt t σ = ∏ i, ∏ j, Real.exp (t * sp (σ i j)) := by
  simp only [tilt, layerMag, mul_sum, Real.exp_sum]

theorem fieldW_eq (h : ℝ) (σ : Conf) : fieldW cap_L h σ = tilt h σ * layerW w0 B0 cap_L cap_L σ := by
  simp only [fieldW, layerW_eq, tilt_eq, ← prod_mul_distrib, ← mul_assoc, w0, ← Real.exp_add, B0_eq, cap_site, sp, ← sub_eq_add_neg]

theorem addLayer_eq (t : ℝ) (v : Conf → ℝ) :
    addLayer cap_L (lin cap_lh x + t) v = Real.exp (dv_N * lin dv_P x) • (half x)ᵀ *ᵥ (tilt t * half x *ᵥ v) := by
  simp only [addLayer, half, transpose_mul, halfV_symm, diagonal_transpose, ← mulVec_mulVec]
  --> ⊢ halfV cap_L *ᵥ (fieldW cap_L (lin cap_lh x + t) * halfV cap_L *ᵥ v) = Real.exp (dv_N * lin dv_P x) • halfV cap_L *ᵥ diagonal (amp x) *ᵥ (tilt t * diagonal (amp x) *ᵥ halfV cap_L *ᵥ v)
  rw [← mulVec_smul]
  --> ⊢ … = halfV cap_L *ᵥ Real.exp (dv_N * lin dv_P x) • …
  refine congrArg _ (funext fun σ => ?_)
  --> σ : Layer cap_L cap_L  ⊢ … σ = (Real.exp (dv_N * lin dv_P x) • …) σ
  simp only [Pi.mul_apply, Pi.smul_apply, smul_eq_mul, mulVec_diagonal, fieldW_eq]
  --> ⊢ tilt (lin cap_lh x + t) σ * layerW w0 B0 cap_L cap_L σ * (halfV cap_L *ᵥ v) σ = Real.exp (dv_N * lin dv_P x) * (amp x σ * (tilt t σ * (amp x σ * (halfV cap_L *ᵥ v) σ)))
  have e : tilt (lin cap_lh x + t) σ = Real.exp (dv_N * lin dv_P x) * tilt t σ *
      (Real.exp (layerMag σ / 2 * lin cap_lh x) * Real.exp (-(dv_N / 2) * lin dv_P x)) ^ 2 := by
    simp only [tilt, sq, ← Real.exp_add]
    --> ⊢ Real.exp ((lin cap_lh x + t) * layerMag σ) = Real.exp (dv_N * lin dv_P x + t * layerMag σ + (layerMag σ / 2 * lin cap_lh x + -(dv_N / 2) * lin dv_P x + (layerMag σ / 2 * lin cap_lh x + -(dv_N / 2) * lin dv_P x)))
    exact congrArg _ (by ring)
  rw [← Real.sq_sqrt ((rp0.layer _ _).w_pos σ).le, e, amp]
  ring

theorem tilt_zero : tilt 0 = 1 := by ext σ; /-> σ : Conf  ⊢ tilt 0 σ = 1 σ -/ simp [tilt]

theorem Z_mom (hq : q < 4 ∨ q % 2 = 1) : Z k q cap_L = Real.exp (dv_N * dv_norm k q) *
    (vect (q % 4) (cap_x k) ⬝ᵥ (tilt (if 4 ≤ q then cap_t (q / 4) else 0) * vect (q % 4) (cap_x k))) := by
  have h0 : stack k q cap_L 0 = Real.exp (dv_N / 2 * lin dv_Q (cap_x k)) • vect 0 (cap_x k) := by
    rw [vect, smul_smul, ← Real.exp_add, neg_mul, add_neg_cancel, Real.exp_zero, one_smul]; /-> ⊢ stack k q cap_L 0 = capVec cap_R (fun i j => Real.exp (lin (fun x => cap_la x (min i j) (max i j)) (cap_x k))) (fun i a => Real.exp (lin (fun x => cap_lg x i a) (cap_x k))) cap_L -/ rfl
  have h1 l : stack k q cap_L (l + 1) = _ := addLayer_eq (x := cap_x k) _ (stack k q cap_L l)
  --> h1 : ∀ (l : ℕ), stack k q cap_L (l + 1) = Real.exp (dv_N * lin dv_P (cap_x k)) • (half (cap_x k))ᵀ *ᵥ (tilt (if 4 ≤ q ∧ l = q % 4 / 2 then cap_t (q / 4) else 0) * half (cap_x k) *ᵥ stack k q cap_L l)
  have h2 : dv_N * dv_norm k q = dv_N / 2 * lin dv_Q (cap_x k) + dv_N / 2 * lin dv_Q (cap_x k) +
      (q % 4 : ℕ) * (dv_N * lin dv_P (cap_x k)) := by rw [dv_norm, lin, lin]; /-> ⊢ dv_N * (∑ p ∈ range (cap_d + 1), dv_Q p * cap_x k p + ↑(q % 4) * ∑ p ∈ range (cap_d + 1), dv_P p * cap_x k p) = dv_N / 2 * ∑ p ∈ range (cap_d + 1), dv_Q p * cap_x k p + dv_N / 2 * ∑ p ∈ range (cap_d + 1), dv_Q p * cap_x k p + ↑(q % 4) * (dv_N * ∑ p ∈ range (cap_d + 1), dv_P p * cap_x k p) -/ ring
  have h3 (S : Matrix Conf Conf ℝ) (u v) : S *ᵥ u ⬝ᵥ S *ᵥ v = u ⬝ᵥ Sᵀ *ᵥ S *ᵥ v := transpose_dot Sᵀ _ _
  rw [Z_eq, h2, Real.exp_add, Real.exp_add, Real.exp_nat_mul, cap_j, dotProduct_comm (vect _ _)]
  --> ⊢ stack k q cap_L (q % 4) ⬝ᵥ stack k q cap_L 0 = Real.exp (dv_N / 2 * lin dv_Q (cap_x k)) * Real.exp (dv_N / 2 * lin dv_Q (cap_x k)) * Real.exp (dv_N * lin dv_P (cap_x k)) ^ (q % 4) * … ⬝ᵥ vect (q % 4) (cap_x k)
  obtain rfl | h | rfl | h : q = 0 ∨ q % 4 = 1 ∨ q = 2 ∨ q % 4 = 3 := by omega
  --> ⊢ stack k 0 cap_L (0 % 4) ⬝ᵥ stack k 0 cap_L 0 = … * … ^ (0 % 4) * (tilt (if 4 ≤ 0 then cap_t (0 / 4) else 0) * vect (0 % 4) (cap_x k)) ⬝ᵥ vect (0 % 4) (cap_x k)
  all_goals
    simp only [*, vect.eq_2, Nat.reduceMod, Nat.reduceDiv, Nat.reduceLeDiff, Nat.reduceEqDiff, if_true, if_false, and_false, and_true,
      tilt_zero, one_mul, mulVec_smul, mul_smul_comm, smul_dotProduct, dotProduct_smul, smul_eq_mul, transpose_dot, transpose_transpose]
    ring

theorem Hyp.N_pos (H : Hyp) : 0 < dv_N := mul_self_pos.2 (Nat.cast_ne_zero.2 (three_pos.trans_le H.cap.2.2.1.2).ne')

theorem Hyp.Z_hi (H : Hyp) (hk : k < cap_n) (hq : q < cap_nq k) : Z k q cap_L ≤ Real.exp (dv_N * dv_norm k q) * dv_hi k q := by
  rw [dv_hi, ← Real.exp_add, ← mul_add, add_sub_cancel]
  --> ⊢ Z k q cap_L ≤ Real.exp (dv_N * if k < cap_nn ∧ q < 4 ∧ 2 ≤ cap_use k q then cap_hi k q else cap_bound k q)
  split_ifs with h
  --> h : k < cap_nn ∧ q < 4 ∧ 2 ≤ cap_use k q  ⊢ Z k q cap_L ≤ Real.exp (dv_N * cap_hi k q)
  · rw [← Real.log_le_iff_le_exp (Z_pos H.cap ..), ← div_le_iff₀' H.N_pos, dv_N, ← sq]
    --> ⊢ Real.log (Z k q cap_L) / ↑cap_L ^ 2 ≤ cap_hi k q
    exact (H.brackets k h.1 q h.2.1).2 h.2.2
  --> h : ¬(k < cap_nn ∧ q < 4 ∧ 2 ≤ cap_use k q)  ⊢ Z k q cap_L ≤ Real.exp (dv_N * cap_bound k q)
  · exact Z_le H.cap H.seeds hk hq H.cap.2.2.1.2

theorem Z_mom' (hj : j < 4) : Z k j cap_L = Real.exp (dv_N * dv_norm k j) * mom j (cap_x k) := by
  rw [Z_mom (.inl hj), if_neg hj.not_ge, tilt_zero, one_mul, Nat.mod_eq_of_lt hj, mom]

theorem Hyp.lo (H : Hyp) (hk : k < cap_nn) (hj : j < 4) : dv_lo k j ≤ mom j (cap_x k) := by
  rw [dv_lo]
  --> ⊢ (if 1 ≤ cap_use k j then Real.exp (dv_N * (cap_lo k j - dv_norm k j)) else 0) ≤ mom j (cap_x k)
  split_ifs with h
  --> h : 1 ≤ cap_use k j  ⊢ Real.exp (dv_N * (cap_lo k j - dv_norm k j)) ≤ mom j (cap_x k)
  · refine le_of_mul_le_mul_left (le_of_le_of_eq ?_ (Z_mom' hj)) (Real.exp_pos _)
    --> ⊢ Real.exp (dv_N * dv_norm k j) * Real.exp (dv_N * (cap_lo k j - dv_norm k j)) ≤ Z k j cap_L
    rw [← Real.exp_add, ← mul_add, add_sub_cancel, ← Real.le_log_iff_exp_le (Z_pos H.cap ..), ← le_div_iff₀' H.N_pos, dv_N, ← sq]
    --> ⊢ cap_lo k j ≤ Real.log (Z k j cap_L) / ↑cap_L ^ 2
    exact (H.brackets k hk j hj).1 h
  --> h : ¬1 ≤ cap_use k j  ⊢ 0 ≤ mom j (cap_x k)
  · exact dot_nonneg _

theorem Hyp.hi (H : Hyp) (hk : k < cap_n) (hj : j < dv_mu + 3 ∨ k = 0 ∧ j < 4) : mom j (cap_x k) ≤ dv_hi k j := by
  obtain ⟨h1, h2, h3⟩ := H.num.2.2.1
  --> h1 : dv_mu < 2;  h2 : ∀ k < cap_n, dv_mu + 3 ≤ cap_nq k;  h3 : 12 ≤ cap_nq 0
  refine le_of_mul_le_mul_left ((Z_mom' (by omega)).ge.trans (H.Z_hi hk ?_)) (Real.exp_pos _)
  --> ⊢ j < cap_nq k
  have := h2 k hk
  --> this : dv_mu + 3 ≤ cap_nq k
  rcases hj with h | ⟨rfl, h⟩ <;> omega

theorem node_lt (hk : k < cap_nn) : k < cap_n := Nat.lt_add_right _ hk

theorem Hyp.res (H : Hyp) (hk : k < cap_nn) (hj : j ≤ dv_mu ∨ k = 0 ∧ j < 2) :
    nrm (vect (j + 2) (cap_x k) - vect j (cap_x k)) ≤ dv_res k j := by
  have := H.num.2.2.1.1
  --> this : dv_mu < 2
  refine nrm_le_sqrt ?_
  --> ⊢ … ⬝ᵥ (vect (j + 2) (cap_x k) - vect j (cap_x k)) ≤ dv_hi k (j + 2) - 2 * dv_lo k (j + 1) + dv_hi k j
  grw [res_sq, H.lo hk (by omega), ← H.hi (node_lt hk) (by omega), ← H.hi (node_lt hk) (by omega)]

theorem Hyp.nn_pos (H : Hyp) : 0 < cap_nn := H.num.2.1.2.1

theorem Hyp.x_zero (H : Hyp) : cap_x 0 = pw 0 := by rw [x_node H.nn_pos, H.num.2.1.2.2.1]

theorem Hyp.tilted (H : Hyp) {i : ℕ} (h : (i = 1 ∨ i = 2) ∧ (j = 1 ∨ j = 3)) :
    (tilt (cap_t i / 2) * vect j (pw 0)) ⬝ᵥ (tilt (cap_t i / 2) * vect j (pw 0)) ≤ dv_hi 0 (4 * i + j) := by
  have := H.num.2.2.1.2.2
  --> this : 12 ≤ cap_nq 0
  refine le_of_eq_of_le ?_ (le_of_mul_le_mul_left ((Z_mom (by omega)).ge.trans (H.Z_hi (node_lt H.nn_pos) (by omega))) (Real.exp_pos _))
  --> ⊢ … = vect ((4 * i + j) % 4) (cap_x 0) ⬝ᵥ (tilt (if 4 ≤ 4 * i + j then cap_t ((4 * i + j) / 4) else 0) * vect ((4 * i + j) % 4) (cap_x 0))
  rw [if_pos (by omega), show (4 * i + j) % 4 = j by omega, show (4 * i + j) / 4 = i by omega, H.x_zero]
  --> ⊢ … = vect j (pw 0) ⬝ᵥ (tilt (cap_t i) * vect j (pw 0))
  refine sum_congr rfl fun σ _ => ?_
  --> σ : Conf;  x✝ : σ ∈ univ  ⊢ … σ * … σ = vect j (pw 0) σ * (tilt (cap_t i) * vect j (pw 0)) σ
  conv_rhs => rw [← add_halves (cap_t i)]
  --> ⊢ … = vect j (pw 0) σ * (tilt (cap_t i / 2 + cap_t i / 2) * vect j (pw 0)) σ
  simp only [Pi.mul_apply, tilt, add_mul, Real.exp_add]
  --> ⊢ Real.exp (cap_t i / 2 * layerMag σ) * vect j (pw 0) σ * (Real.exp (cap_t i / 2 * layerMag σ) * vect j (pw 0) σ) = vect j (pw 0) σ * (Real.exp (cap_t i / 2 * layerMag σ) * Real.exp (cap_t i / 2 * layerMag σ) * vect j (pw 0) σ)
  ring

theorem Hyp.vertex (H : Hyp) (hj : j < dv_mu + 3) (i : ℕ) (hi : i < cap_d + 1) : mom j (cap_x (cap_nn + i)) ≤ dv_M j :=
  (H.hi (Nat.add_lt_add_left hi _) (.inl hj)).trans (H.num.2.2.2.1 j hj i hi)

theorem Hyp.dom (H : Hyp) (j : ℕ) (σ : Conf) : Dom (vect j · σ) (vect j · σ) := by
  induction j generalizing σ with
  | zero =>
    --> ⊢ Dom (fun x => vect 0 x σ) fun x => vect 0 x σ
    simp only [vect, Pi.smul_apply, smul_eq_mul, capVec, layerW_eq, layerV_eq, one_mul]
    exact .mul (.exp_mul _ _) (.sum _ fun _ => .mul (.prod _ fun _ => .prod _ fun _ => .mul (.exp _) (.exp _))
      (.prod _ fun _ => .prod _ fun _ => .exp _))
  | succ j ih =>
    --> ih : ∀ (σ : Conf), Dom (fun x => vect j x σ) fun x => vect j x σ
    --> ⊢ Dom (fun x => vect (j + 1) x σ) fun x => vect (j + 1) x σ
    have h σ τ : Dom (half · σ τ) (half · σ τ) := by
      simp only [half, diagonal_mul]
      --> ⊢ Dom (fun x => amp x σ * halfV cap_L σ τ) fun x => amp x σ * halfV cap_L σ τ
      exact .mul (.mul (.nonneg (Real.sqrt_nonneg _)) (.mul (.exp_mul _ _) (.exp_mul _ _)))
        (.nonneg (layerV_pos (fun s t : Fin 3 => H.cap.1 s s.2 t t.2) σ τ).le)
    simp only [vect]
    --> ⊢ Dom (fun x => ((if j % 2 = 0 then half x else (half x)ᵀ) *ᵥ vect j x) σ) fun x => ((if j % 2 = 0 then half x else (half x)ᵀ) *ᵥ vect j x) σ
    split_ifs <;> exact .sum _ fun _ => .mul (h _ _) (ih _)

theorem Hyp.dom_mom (H : Hyp) (j : ℕ) : Dom (mom j) (mom j) := .sum _ fun σ => .mul (H.dom j σ) (H.dom j σ)

theorem hasDerivAt_dot {f g : ℝ → Conf → ℝ} {f' g' : Conf → ℝ} (hf : ∀ σ, HasDerivAt (f · σ) (f' σ) 0)
    (hg : ∀ σ, HasDerivAt (g · σ) (g' σ) 0) : HasDerivAt (fun s => f s ⬝ᵥ g s) (f' ⬝ᵥ g 0 + f 0 ⬝ᵥ g') 0 :=
  (HasDerivAt.fun_sum fun σ _ => (hf σ).fun_mul (hg σ)).congr_deriv sum_add_distrib

theorem Hyp.der_dot (H : Hyp) (i j : ℕ) :
    der (fun x => vect i x ⬝ᵥ vect j x) = vect j (pw 0) ⬝ᵥ dvect i + vect i (pw 0) ⬝ᵥ dvect j := by
  rw [dotProduct_comm]
  --> ⊢ (der fun x => vect i x ⬝ᵥ vect j x) = dvect i ⬝ᵥ vect j (pw 0) + vect i (pw 0) ⬝ᵥ dvect j
  exact (hasDerivAt_dot (fun σ => (H.dom i σ).hasDerivAt) fun σ => (H.dom j σ).hasDerivAt).deriv

theorem Hyp.der_mom (H : Hyp) (j : ℕ) : der (mom j) = 2 * (vect j (pw 0) ⬝ᵥ dvect j) := (H.der_dot j j).trans (two_mul _).symm

theorem Hyp.der_res (H : Hyp) (j : ℕ) : 2 * ((vect (j + 2) (pw 0) - vect j (pw 0)) ⬝ᵥ (dvect (j + 2) - dvect j)) =
    der (mom (j + 2)) - 2 * der (mom (j + 1)) + der (mom j) := by
  rw [← funext (vect_cross j), H.der_dot]
  --> ⊢ … = der (mom (j + 2)) - 2 * (vect j (pw 0) ⬝ᵥ dvect (j + 2) + vect (j + 2) (pw 0) ⬝ᵥ dvect j) + der (mom j)
  simp only [H.der_mom, sub_dotProduct, dotProduct_sub]
  --> ⊢ 2 * (vect (j + 2) (pw 0) ⬝ᵥ dvect (j + 2) - vect j (pw 0) ⬝ᵥ dvect (j + 2) - (vect (j + 2) (pw 0) ⬝ᵥ dvect j - vect j (pw 0) ⬝ᵥ dvect j)) = 2 * vect (j + 2) (pw 0) ⬝ᵥ dvect (j + 2) - … + 2 * vect j (pw 0) ⬝ᵥ dvect j
  ring

theorem Hyp.der_half (H : Hyp) (σ τ : Conf) : HasDerivAt (fun s => half (pw s) σ τ) (1 / 2 * (obs σ * half (pw 0) σ τ)) 0 := by
  have h c a := ((lin_hasDerivAt H.num.2.1.1 a).const_mul c).exp
  --> h : ∀ (c : ℝ) (a : ℕ → ℝ), HasDerivAt (fun x => Real.exp (c * lin a (pw x))) (Real.exp (c * lin a (pw 0)) * (c * a 1)) 0
  simp only [half, diagonal_mul]
  --> ⊢ HasDerivAt (fun s => amp (pw s) σ * halfV cap_L σ τ) (1 / 2 * (obs σ * (amp (pw 0) σ * halfV cap_L σ τ))) 0
  refine ((((h _ _).fun_mul (h _ _)).const_mul _).mul_const _).congr_deriv ?_
  --> ⊢ √(layerW w0 B0 cap_L cap_L σ) * (Real.exp (layerMag σ / 2 * lin cap_lh (pw 0)) * (layerMag σ / 2 * cap_lh 1) * Real.exp (-(dv_N / 2) * lin dv_P (pw 0)) + Real.exp (layerMag σ / 2 * lin cap_lh (pw 0)) * (Real.exp (-(dv_N / 2) * lin dv_P (pw 0)) * (-(dv_N / 2) * dv_P 1))) * halfV cap_L σ τ = 1 / 2 * …
  rw [H.num.2.1.2.2.2.2, amp, obs]
  --> ⊢ √(layerW w0 B0 cap_L cap_L σ) * (… * (layerMag σ / 2 * 1) * … + …) * halfV cap_L σ τ = 1 / 2 * ((layerMag σ - dv_N * dv_P 1) * (√(layerW w0 B0 cap_L cap_L σ) * (Real.exp (layerMag σ / 2 * lin cap_lh (pw 0)) * Real.exp (-(dv_N / 2) * lin dv_P (pw 0))) * halfV cap_L σ τ))
  ring

theorem Hyp.dvect_even (H : Hyp) (h : j % 2 = 0) : dvect (j + 1) = (1 / 2 : ℝ) • (obs * vect (j + 1) (pw 0)) + half (pw 0) *ᵥ dvect j := by
  ext σ
  --> σ : Conf  ⊢ dvect (j + 1) σ = ((1 / 2) • (obs * vect (j + 1) (pw 0)) + half (pw 0) *ᵥ dvect j) σ
  simp only [dvect, vect_even h]
  --> ⊢ (der fun x => (half x *ᵥ vect j x) σ) = ((1 / 2) • (obs * half (pw 0) *ᵥ vect j (pw 0)) + half (pw 0) *ᵥ dvect j) σ
  refine (hasDerivAt_dot (H.der_half σ) fun τ => (H.dom j τ).hasDerivAt).deriv.trans (congrArg (· + _) ?_)
  --> ⊢ (fun σ_1 => 1 / 2 * (obs σ * half (pw 0) σ σ_1)) ⬝ᵥ vect j (pw 0) = ((1 / 2) • …) σ
  simp only [Pi.smul_apply, Pi.mul_apply, smul_eq_mul, mulVec, dotProduct, mul_sum, mul_assoc]

theorem Hyp.dvect_two (H : Hyp) : dvect 2 = (half (pw 0))ᵀ *ᵥ ((1 / 2 : ℝ) • (obs * vect 1 (pw 0)) + dvect 1) := by
  ext σ
  --> σ : Conf  ⊢ dvect 2 σ = ((half (pw 0))ᵀ *ᵥ ((1 / 2) • (obs * vect 1 (pw 0)) + dvect 1)) σ
  rw [mulVec_add]
  --> ⊢ dvect 2 σ = ((half (pw 0))ᵀ *ᵥ (1 / 2) • (obs * vect 1 (pw 0)) + (half (pw 0))ᵀ *ᵥ dvect 1) σ
  simp only [dvect, vect_odd (j := 1) (by decide)]
  --> ⊢ (der fun x => ((half x)ᵀ *ᵥ vect 1 x) σ) = …
  refine (hasDerivAt_dot (H.der_half · σ) fun τ => (H.dom 1 τ).hasDerivAt).deriv.trans (congrArg (· + _) (sum_congr rfl fun τ _ => ?_))
  --> τ : Conf;  x✝ : τ ∈ univ
  --> ⊢ (fun x => 1 / 2 * (obs x * half (pw 0) x σ)) τ * vect 1 (pw 0) τ = (fun j => (half (pw 0))ᵀ σ j) τ * ((1 / 2) • (obs * vect 1 (pw 0))) τ
  simp only [Pi.smul_apply, Pi.mul_apply, smul_eq_mul, transpose_apply]
  --> ⊢ 1 / 2 * (obs τ * half (pw 0) τ σ) * vect 1 (pw 0) τ = half (pw 0) τ σ * (1 / 2 * (obs τ * vect 1 (pw 0) τ))
  ring

theorem Hyp.up (H : Hyp) (f : ℕ) (hj : j < dv_mu + 3) (a : ℝ) : a * der (mom j) ≤ dv_up f j a := by
  have h := ((Dom.const (le_refl |a|)).mul (H.dom_mom j)).diff H.num.1
    (fun i hi => mul_le_mul_of_nonneg_left (H.vertex hj i hi) (abs_nonneg a)) (dv_c f)
  --> h : (der fun x => a * mom j x) ≤ ∑ k ∈ range cap_nn, dv_c f k * (a * mom j (cap_x k)) + |a| * dv_M j * rem (dv_c f)
  refine (deriv_const_mul_field a).ge.trans (h.trans (add_le_add (sum_le_sum fun k hk => ?_) le_rfl))
  --> k : ℕ;  hk : k ∈ range cap_nn
  --> ⊢ dv_c f k * (a * mom j (cap_x k)) ≤ max (dv_c f k * a * dv_lo k j) (dv_c f k * a * dv_hi k j)
  rw [mem_range] at hk
  --> hk : k < cap_nn
  have := H.num.2.2.1.1
  --> this : dv_mu < 2
  rw [← mul_assoc]
  --> ⊢ dv_c f k * a * mom j (cap_x k) ≤ max (dv_c f k * a * dv_lo k j) (dv_c f k * a * dv_hi k j)
  rcases le_total (dv_c f k * a) 0 with h | h
  --> h : dv_c f k * a ≤ 0
  · exact le_max_of_le_left (mul_le_mul_of_nonpos_left (H.lo hk (by omega)) h)
  --> h : 0 ≤ dv_c f k * a
  · exact le_max_of_le_right (mul_le_mul_of_nonneg_left (H.hi (node_lt hk) (.inl hj)) h)

theorem diff_vector {f F : (ℕ → ℝ) → Conf → ℝ} {M : ℝ} {e : ℕ → ℝ} (N : Nodes) (h : ∀ σ, Dom (f · σ) (F · σ))
    (hM : ∀ i < cap_d + 1, nrm (F (cap_x (cap_nn + i))) ≤ M) (he : ∀ k < cap_nn, nrm (f (cap_x k)) ≤ e k) (c : ℕ → ℝ) :
    nrm (fun σ => der (f · σ)) ≤ ∑ k ∈ range cap_nn, |c k| * e k + M * rem c := by
  refine nrm_le_of_dot (add_nonneg (sum_nonneg fun k hk => mul_nonneg (abs_nonneg _) (nonneg_of_nrm (he k (mem_range.1 hk))))
    (mul_nonneg (nonneg_of_nrm (hM 0 (Nat.succ_pos _))) (rem_nonneg N c))) ?_
  --> ⊢ ((fun σ => der fun x => f x σ) ⬝ᵥ fun σ => der fun x => f x σ) ≤ (nrm fun σ => der fun x => f x σ) * (∑ k ∈ range cap_nn, |c k| * e k + M * rem c)
  set y := fun σ => der (f · σ)
  --> ⊢ y ⬝ᵥ y ≤ nrm y * (∑ k ∈ range cap_nn, |c k| * e k + M * rem c)
  have h1 := (Dom.sum univ fun σ => (Dom.const (le_refl |y σ|)).mul (h σ)).diff N
    (fun i hi => dot_le (nrm_mono (le_refl (nrm y)) fun σ => (abs_abs (y σ)).le) (hM i hi)) c
  --> h1 : (der fun x => ∑ i, y i * f x i) ≤ ∑ k ∈ range cap_nn, c k * ∑ i, y i * f (cap_x k) i + nrm y * M * rem c
  refine (HasDerivAt.fun_sum fun σ _ => (h σ).hasDerivAt.const_mul (y σ)).deriv.ge.trans (h1.trans ?_)
  --> ⊢ ∑ k ∈ range cap_nn, c k * ∑ i, y i * f (cap_x k) i + nrm y * M * rem c ≤ …
  rw [mul_add, mul_assoc, mul_sum]
  --> ⊢ … + nrm y * (M * rem c) ≤ ∑ i ∈ range cap_nn, nrm y * (|c i| * e i) + nrm y * (M * rem c)
  refine add_le_add (sum_le_sum fun k hk => ?_) le_rfl
  --> k : ℕ;  hk : k ∈ range cap_nn  ⊢ c k * ∑ i, y i * f (cap_x k) i ≤ nrm y * (|c k| * e k)
  exact (dotProduct_smul (c k) y _).ge.trans (dot_le le_rfl (nrm_smul le_rfl (he k (mem_range.1 hk))))

theorem Hyp.du (H : Hyp) : nrm (dvect 1) ≤ dv_du :=
  diff_vector H.num.1 (H.dom 1) (fun i hi => nrm_le_sqrt (H.vertex (by omega) i hi))
    (fun _ hk => nrm_le_sqrt (H.hi (node_lt hk) (by omega))) _

theorem Hyp.dr (H : Hyp) : nrm (dvect (dv_mu + 2) - dvect dv_mu) ≤ dv_dr := by
  refine nrm_congr (diff_vector (f := fun x => vect (dv_mu + 2) x - vect dv_mu x) (F := fun x => vect (dv_mu + 2) x + vect dv_mu x) H.num.1 (fun σ => ?_)
    (fun i hi => nrm_add (nrm_le_sqrt (H.vertex (by omega) i hi)) (nrm_le_sqrt (H.vertex (by omega) i hi)))
    (fun _ hk => H.res hk (.inl le_rfl)) _) (funext fun σ => ((H.dom _ σ).hasDerivAt.fun_sub (H.dom _ σ).hasDerivAt).deriv.symm)
  --> σ : Conf
  --> ⊢ Dom (fun x => (vect (dv_mu + 2) x - vect dv_mu x) σ) fun x => (vect (dv_mu + 2) x + vect dv_mu x) σ
  simpa [sub_eq_add_neg] using (H.dom (dv_mu + 2) σ).add ((Dom.const (le_refl |-1|)).mul (H.dom dv_mu σ))

end

end BC.Deriv
end

section -- BC.Deriv.Main
/-! The brackets on the slabs' free energies give a bracket on the magnetisation. -/

namespace BC.Deriv

open Finset Matrix Numerics Slab

noncomputable section

abbrev S0 := half (pw 0)

abbrev v0 (j : ℕ) := vect j (pw 0)

def kern (σ τ : Conf) : ℝ := amp (pw 0) σ * layerV B0 cap_L cap_L σ τ * amp (pw 0) τ

theorem op_eq (v : Conf → ℝ) (σ : Conf) : op S0 v σ = ∑ τ, kern σ τ * v τ := by
  rw [op_apply, mulVec_mulVec, S0, half, transpose_mul, halfV_symm, diagonal_transpose, ← Matrix.mul_assoc,
    Matrix.mul_assoc (diagonal _), halfV_sq]
  --> ⊢ ((diagonal (amp (pw 0)) * of (layerV B0 cap_L cap_L) * diagonal (amp (pw 0))) *ᵥ v) σ = ∑ τ, kern σ τ * v τ
  simp only [mulVec, dotProduct, mul_diagonal, diagonal_mul, of_apply, kern]

/-- Gaussian domination. -/
theorem Hyp.gauss (H : Hyp) (a b : Conf → ℝ) : 0 ≤ ∑ σ, ∑ τ, kern σ τ * (dv_cg ^ (cap_L * cap_L) * (a σ * a τ + b σ * b τ) -
    a σ * b τ * (tilt dv_ct σ * tilt (-dv_ct) τ) - b σ * a τ * (tilt (-dv_ct) σ * tilt dv_ct τ)) := by
  have h0 : (of fun i j : Fin (2 * 3) => dv_K i j).PosSemidef :=
    psd_of_numerics (fun i j => by simp only [dv_K, cap_B0, eq_comm, mul_comm]) H.num.2.2.2.2.1.2.2
  have h1 := (psd_comp (ringV_psd (ringV_psd h0 cap_L) cap_L) fun (p : Fin 2 × Conf) x y => finProdFinEquiv (p.1, p.2 x y)).dotProduct_mulVec_nonneg
    fun p => amp (pw 0) p.2 * ![a, -b] p.1 p.2
  --> h1 : 0 ≤ (star fun p => amp (pw 0) p.2 * ![a, -b] p.1 p.2) ⬝ᵥ (of fun s t => ringV (ringV (fun i j => dv_K ↑i ↑j) cap_L) cap_L (fun x y => finProdFinEquiv (s.1, s.2 x y)) fun x y => finProdFinEquiv (t.1, t.2 x y)) *ᵥ fun p => amp (pw 0) p.2 * ![a, -b] p.1 p.2
  have e1 (i : Fin 2) (s : Fin 3) : (finProdFinEquiv (i, s)).val / 3 = i := by simp only [finProdFinEquiv_apply_val]; /-> ⊢ (↑s + 3 * ↑i) / 3 = ↑i -/ omega
  have e2 (i : Fin 2) (s : Fin 3) : (finProdFinEquiv (i, s)).val % 3 = s := by simp only [finProdFinEquiv_apply_val]; /-> ⊢ (↑s + 3 * ↑i) % 3 = ↑s -/ omega
  simp only [dotProduct, mulVec, Fintype.sum_prod_type, Fin.sum_univ_two, mul_sum, ← sum_add_distrib] at h1
  refine h1.trans_eq (sum_congr rfl fun σ _ => sum_congr rfl fun τ _ => ?_)
  --> σ : Conf;  x✝¹ : σ ∈ univ;  τ : Conf;  x✝ : τ ∈ univ  ⊢ (long)
  simp only [of_apply, ringV, dv_K, dv_tilt, e1, e2, Fin.val_zero, Fin.val_one, zero_ne_one, one_ne_zero, if_true, if_false, prod_mul_distrib,
    prod_const, card_univ, Fintype.card_fin, ← pow_mul, star_trivial, Matrix.cons_val, Pi.neg_apply, kern, layerV_eq, B0_eq, tilt_eq, sp]
  ring

theorem abs_obs_sub {t : ℝ} (ht : 0 < t) (σ τ : Conf) :
    |obs σ - obs τ| ≤ Real.exp (-1) / t * (tilt t σ * tilt (-t) τ + tilt (-t) σ * tilt t τ) := by
  refine (abs_le_tails ht (neg_neg_of_pos ht) _ _ 0).trans_eq ?_
  --> ⊢ 0 + Real.exp (-(t * obs τ + |t| * 0 + 1)) / |t| * Real.exp (t * obs σ) + Real.exp (-(-t * obs τ + |(-t)| * 0 + 1)) / |(-t)| * Real.exp (-t * obs σ) = …
  simp only [abs_neg, abs_of_pos ht, tilt, obs, mul_add, div_mul_eq_mul_div, ← Real.exp_add]
  --> ⊢ 0 + Real.exp (-(t * (layerMag τ - dv_N * dv_P 1) + t * 0 + 1) + t * (layerMag σ - dv_N * dv_P 1)) / t + Real.exp (-(-t * (layerMag τ - dv_N * dv_P 1) + t * 0 + 1) + -t * (layerMag σ - dv_N * dv_P 1)) / t = Real.exp (-1 + (t * layerMag σ + -t * layerMag τ)) / t + Real.exp (-1 + (-t * layerMag σ + t * layerMag τ)) / t
  ring_nf

theorem Hyp.comm (H : Hyp) {l : ℝ} (h0 : 0 ≤ l) (hl : ∀ u, u ⬝ᵥ op S0 u ≤ l * (u ⬝ᵥ u)) {X : Conf → ℝ}
    (hX : ∀ σ τ, |X σ - X τ| ≤ |obs σ - obs τ|) : Comm S0 X (2 * (Real.exp (-1) / dv_ct * dv_cg ^ (cap_L * cap_L) * l)) := by
  obtain ⟨ht, hg, -⟩ := H.num.2.2.2.2.1
  --> ht : 0 < dv_ct;  hg : 0 < dv_cg
  refine comm_of_le (by positivity) fun u v => ?_
  --> u v : Conf → ℝ  ⊢ u ⬝ᵥ (X * (op S0) v) - v ⬝ᵥ (X * (op S0) u) ≤ … * l * (u ⬝ᵥ u + v ⬝ᵥ v)
  have h1 (u : Conf → ℝ) : |u| ⬝ᵥ op S0 |u| ≤ l * (u ⬝ᵥ u) := (hl _).trans_eq (by simp [dotProduct])
  have h2 := mul_nonneg (a := Real.exp (-1) / dv_ct / 2) (by positivity) (add_nonneg (H.gauss |u| |v|) (H.gauss |v| |u|))
  --> h2 : 0 ≤ Real.exp (-1) / dv_ct / 2 * (∑ σ, ∑ τ, kern σ τ * (dv_cg ^ (cap_L * cap_L) * (|u| σ * |u| τ + |v| σ * |v| τ) - |u| σ * |v| τ * (tilt dv_ct σ * tilt (-dv_ct) τ) - |v| σ * |u| τ * (tilt (-dv_ct) σ * tilt dv_ct τ)) + ∑ σ, ∑ τ, kern σ τ * (dv_cg ^ (cap_L * cap_L) * (|v| σ * |v| τ + |u| σ * |u| τ) - |v| σ * |u| τ * (tilt dv_ct σ * tilt (-dv_ct) τ) - |u| σ * |v| τ * (tilt (-dv_ct) σ * tilt dv_ct τ)))
  have e (u v : Conf → ℝ) : u ⬝ᵥ (X * op S0 v) = 1 / 2 * (u ⬝ᵥ (X * op S0 v) + v ⬝ᵥ op S0 (X * u)) := by
    rw [← op_symm, dot_mul]; /-> ⊢ (op S0) v ⬝ᵥ (X * u) = 1 / 2 * ((op S0) v ⬝ᵥ (X * u) + (op S0) v ⬝ᵥ (X * u)) -/ ring
  grw [e u, e v, mul_assoc, mul_add l, ← h1, ← h1]
  --> ⊢ 1 / 2 * (u ⬝ᵥ (X * (op S0) v) + v ⬝ᵥ (op S0) (X * u)) - 1 / 2 * (v ⬝ᵥ (X * (op S0) u) + u ⬝ᵥ (op S0) (X * v)) ≤ … * (|u| ⬝ᵥ (op S0) |u| + |v| ⬝ᵥ (op S0) |v|)
  refine (le_add_of_nonneg_right h2).trans ?_
  --> ⊢ … + Real.exp (-1) / dv_ct / 2 * (∑ σ, ∑ τ, kern σ τ * (dv_cg ^ (cap_L * cap_L) * (|u| σ * |u| τ + |v| σ * |v| τ) - |u| σ * |v| τ * (tilt dv_ct σ * tilt (-dv_ct) τ) - |v| σ * |u| τ * (tilt (-dv_ct) σ * tilt dv_ct τ)) + ∑ σ, ∑ τ, kern σ τ * (dv_cg ^ (cap_L * cap_L) * (|v| σ * |v| τ + |u| σ * |u| τ) - |v| σ * |u| τ * (tilt dv_ct σ * tilt (-dv_ct) τ) - |u| σ * |v| τ * (tilt (-dv_ct) σ * tilt dv_ct τ))) ≤ …
  simp only [dotProduct, Pi.mul_apply, Pi.abs_apply, op_eq, mul_sum, ← sum_add_distrib, ← sum_sub_distrib]
  refine sum_le_sum fun σ _ => sum_le_sum fun τ _ => ?_
  --> σ : Conf;  x✝¹ : σ ∈ univ;  τ : Conf;  x✝ : τ ∈ univ  ⊢ (long)
  have h3 : 0 ≤ kern σ τ := by
    have := (rp0.layer _ _).B_pos σ τ
    --> this : 0 < layerV B0 cap_L cap_L σ τ
    unfold kern amp
    --> ⊢ 0 ≤ √(layerW w0 B0 cap_L cap_L σ) * (Real.exp (layerMag σ / 2 * lin cap_lh (pw 0)) * Real.exp (-(dv_N / 2) * lin dv_P (pw 0))) * layerV B0 cap_L cap_L σ τ * (√(layerW w0 B0 cap_L cap_L τ) * (Real.exp (layerMag τ / 2 * lin cap_lh (pw 0)) * Real.exp (-(dv_N / 2) * lin dv_P (pw 0))))
    positivity
  have h4 := le_of_abs_le (norm_mul_le_of_le (α := ℝ) (abs_sub (u σ * v τ) (v σ * u τ)) ((hX σ τ).trans (abs_obs_sub ht σ τ)))
  --> h4 : (u σ * v τ - v σ * u τ) * (X σ - X τ) ≤ (|u σ * v τ| + |v σ * u τ|) * (Real.exp (-1) / dv_ct * (tilt dv_ct σ * tilt (-dv_ct) τ + tilt (-dv_ct) σ * tilt dv_ct τ))
  --> ⊢ (long)
  rw [abs_mul, abs_mul] at h4
  --> h4 : … ≤ (|u σ| * |v τ| + |v σ| * |u τ|) * …  ⊢ (long)
  linear_combination kern σ τ * h4 / 2

theorem mag_flip (σ : Conf) : layerMag (layerFlip σ) = -layerMag σ := by
  have h (s : Fin 3) : sp s.rev = -sp s := by fin_cases s <;> norm_num [sp]
  simp only [layerMag, layerFlip, h, sum_neg_distrib]

theorem flip_inv : Function.Involutive (@layerFlip cap_L cap_L) := fun σ => by ext i j : 2; /-> i j : Fin cap_L  ⊢ layerFlip (layerFlip σ) i j = σ i j -/ simp [layerFlip]

def flipL : (Conf → ℝ) →ₗ[ℝ] Conf → ℝ := LinearMap.funLeft ℝ ℝ layerFlip

theorem flipL_apply (u : Conf → ℝ) (σ : Conf) : flipL u σ = u (layerFlip σ) := rfl

theorem flip_dot (u v : Conf → ℝ) : flipL u ⬝ᵥ flipL v = u ⬝ᵥ v := flip_inv.bijective.sum_comp fun σ => u σ * v σ

theorem nrm_flip (u : Conf → ℝ) : nrm (flipL u) ≤ nrm u := by rw [nrm_eq, nrm_eq, flip_dot]

theorem dot_odd {u v : Conf → ℝ} (h : ∀ σ, u (layerFlip σ) * v (layerFlip σ) = -(u σ * v σ)) : u ⬝ᵥ v = 0 := by
  simpa only [dotProduct, flipL_apply, h, sum_neg_distrib, neg_eq_self] using flip_dot u v

theorem flip_overlap (t : ℝ) (u : Conf → ℝ) : |u ⬝ᵥ flipL u| ≤ (tilt t * u) ⬝ᵥ (tilt t * u) := by
  rw [nrm_sq]
  --> ⊢ |u ⬝ᵥ flipL u| ≤ nrm (tilt t * u) * nrm (tilt t * u)
  refine le_of_eq_of_le (congrArg _ (sum_congr rfl fun σ _ => ?_)) (abs_dot_le le_rfl (nrm_flip _))
  --> σ : Conf;  x✝ : σ ∈ univ  ⊢ u σ * flipL u σ = (tilt t * u) σ * flipL (tilt t * u) σ
  simp only [flipL_apply, Pi.mul_apply, tilt, mag_flip, mul_neg, Real.exp_neg]
  --> ⊢ u σ * u (layerFlip σ) = Real.exp (t * layerMag σ) * u σ * ((Real.exp (t * layerMag σ))⁻¹ * u (layerFlip σ))
  field

theorem nrm_obs {v : Conf → ℝ} {a : ℝ} (h : nrm v ≤ a) : nrm (obs * v) ≤ dv_Xmax * a := by
  have h1 (s : Fin 3) : |sp s| ≤ 1 := by fin_cases s <;> norm_num [sp]
  refine nrm_mul (add_nonneg (mul_self_nonneg _) (abs_nonneg _)) (fun σ => (abs_sub _ _).trans (add_le_add ?_ le_rfl)) h
  --> σ : Conf  ⊢ |layerMag σ| ≤ dv_N
  grw [layerMag, abs_sum_le_sum_abs, abs_sum_le_sum_abs, h1]
  --> ⊢ ∑ i, ∑ i, 1 ≤ dv_N
  simp [dv_N]

variable {gap split : ℝ}

theorem Hyp.op_T3 (H : Hyp) (v : Conf → ℝ) : op S0 v = Real.exp (-(dv_N / 2) * dv_P 0) ^ 2 • T3 cap_L cap_L *ᵥ v := by
  ext σ
  --> σ : Conf  ⊢ (op S0) v σ = (Real.exp (-(dv_N / 2) * dv_P 0) ^ 2 • T3 cap_L cap_L *ᵥ v) σ
  simp only [op_eq, Pi.smul_apply, smul_eq_mul, mulVec, dotProduct, mul_sum, kern, amp, lin_zero, H.num.2.1.2.2.2.1, mul_zero,
    Real.exp_zero, T3, transfer, of_apply]
  --> ⊢ ∑ x, √(layerW w0 B0 cap_L cap_L σ) * (1 * Real.exp (-(dv_N / 2) * dv_P 0)) * layerV B0 cap_L cap_L σ x * (√(layerW w0 B0 cap_L cap_L x) * (1 * Real.exp (-(dv_N / 2) * dv_P 0))) * v x = ∑ i, Real.exp (-(dv_N / 2) * dv_P 0) ^ 2 * (√(layerW w0 B0 cap_L cap_L σ) * layerV B0 cap_L cap_L σ i * √(layerW w0 B0 cap_L cap_L i) * v i)
  exact sum_congr rfl fun τ _ => by ring

/-- What the rest of the argument needs to know about the two leading states. -/
structure Phases (P : Spec S0 dv_gap dv_split) (m : ℝ) : Prop where
  top : P.l₀ ≤ dv_top
  even : ∀ σ, P.Ω₀ (layerFlip σ) = P.Ω₀ σ
  odd : ∀ σ, P.Ω₁ (layerFlip σ) = -P.Ω₁ σ
  elem : P.Ω₀ ⬝ᵥ (layerMag * P.Ω₁) = dv_N * m
  nonneg : 0 ≤ m

theorem Hyp.phases (H : Hyp) (T : TwoState cap_L cap_L gap split) (hg : gap ≤ dv_gap) (hs : split ≤ dv_split)
    (hp : T.Λ₀ ≤ Real.exp (dv_N * dv_pHi)) : ∃ P, Phases P T.m := by
  have h0 := T.pos
  --> h0 : 0 < T.Λ₀
  refine ⟨⟨Real.exp (-(dv_N / 2) * dv_P 0) ^ 2 * T.Λ₀, Real.exp (-(dv_N / 2) * dv_P 0) ^ 2 * T.Λ₁, T.Ω₀, T.Ω₁, by positivity, by grw [T.le], ?_,
    by rw [H.op_T3, T.eig₀, smul_smul], by rw [H.op_T3, T.eig₁, smul_smul], T.unit₀, T.unit₁,
    dot_odd fun σ => by rw [T.even, T.odd, mul_neg], H.num.2.2.2.2.2.2.1.1, fun v h1 h2 => ?_⟩, ?_, T.even, T.odd, ?_, div_nonneg T.sign H.N_pos.le⟩
  --> ⊢ Real.exp (-(dv_N / 2) * dv_P 0) ^ 2 * T.Λ₀ - Real.exp (-(dv_N / 2) * dv_P 0) ^ 2 * T.Λ₁ ≤ dv_split * (Real.exp (-(dv_N / 2) * dv_P 0) ^ 2 * T.Λ₀)
  · linear_combination Real.exp (-(dv_N / 2) * dv_P 0) ^ 2 * (T.near + T.Λ₀ * hs)
  --> v : Conf → ℝ;  h1 : v ⬝ᵥ T.Ω₀ = 0;  h2 : v ⬝ᵥ T.Ω₁ = 0
  --> ⊢ v ⬝ᵥ (op S0) v ≤ dv_gap * (Real.exp (-(dv_N / 2) * dv_P 0) ^ 2 * T.Λ₀) * v ⬝ᵥ v
  · have := dot_nonneg v
    --> this : 0 ≤ v ⬝ᵥ v
    grw [H.op_T3, dotProduct_smul, smul_eq_mul, T.rest v h1 h2, hg]
    --> ⊢ Real.exp (-(dv_N / 2) * dv_P 0) ^ 2 * (dv_gap * T.Λ₀ * v ⬝ᵥ v) ≤ …
    exact le_of_eq (by ring)
  --> ⊢ { l₀ := Real.exp (-(dv_N / 2) * dv_P 0) ^ 2 * T.Λ₀, l₁ := Real.exp (-(dv_N / 2) * dv_P 0) ^ 2 * T.Λ₁, Ω₀ := T.Ω₀, Ω₁ := T.Ω₁, pos := ⋯, le := ⋯, near := ⋯, eig₀ := ⋯, eig₁ := ⋯, unit₀ := ⋯, unit₁ := ⋯, orth := ⋯, gap_pos := ⋯, rest := ⋯ }.l₀ ≤ dv_top
  · dsimp only
    --> ⊢ Real.exp (-(dv_N / 2) * dv_P 0) ^ 2 * T.Λ₀ ≤ dv_top
    grw [hp, sq, ← Real.exp_add, ← Real.exp_add]
    --> ⊢ Real.exp (-(dv_N / 2) * dv_P 0 + -(dv_N / 2) * dv_P 0 + dv_N * dv_pHi) ≤ dv_top
    exact Real.exp_le_exp.2 (le_of_eq (by ring))
  · refine Eq.trans (sum_congr rfl fun σ _ => ?_) (mul_div_cancel₀ _ H.N_pos.ne').symm
    --> σ : Conf;  x✝ : σ ∈ univ  ⊢ (long)
    exact (mul_assoc ..).symm

theorem Hyp.res0 (H : Hyp) {j : ℕ} (hj : j < 2) : nrm (v0 (j + 2) - v0 j) ≤ dv_res 0 j := by
  simpa only [H.x_zero] using H.res H.nn_pos (.inr ⟨rfl, hj⟩)

theorem Hyp.mom0 (H : Hyp) (j : ℕ) (hj : j < 4 := by decide) : dv_lo 0 j ≤ v0 j ⬝ᵥ v0 j ∧ v0 j ⬝ᵥ v0 j ≤ dv_hi 0 j := by
  simpa only [H.x_zero, mom] using And.intro (H.lo H.nn_pos hj) (H.hi (node_lt H.nn_pos) (.inr ⟨rfl, hj⟩))

theorem v0_two : v0 2 = S0ᵀ *ᵥ v0 1 := vect_odd (by decide)

theorem res_site : res S0 (v0 1) = v0 3 - v0 1 := by rw [res_apply, op_apply, ← v0_two, ← vect_even rfl]

theorem res_bond : res S0 (v0 1) = S0 *ᵥ (v0 2 - v0 0) := by rw [res_site, mulVec_sub, ← vect_even rfl, ← vect_even rfl]

theorem Hyp.est (H : Hyp) (f : ℕ) (a : ℝ) : a * (der (mom 2) - der (mom 1) +
    dv_kappa * (2 * ((v0 (dv_mu + 2) - v0 dv_mu) ⬝ᵥ (dvect (dv_mu + 2) - dvect dv_mu)))) ≤ dv_est f a := by
  refine le_of_eq_of_le ?_ (sum_le_sum fun j hj => H.up _ (mem_range.1 hj) _)
  --> ⊢ … = ∑ i ∈ range (dv_mu + 3), a * dv_coef i * der (mom i)
  simp only [H.der_res, dv_coef, mul_assoc, add_mul, sub_mul, ← mul_sum, sum_add_distrib, sum_sub_distrib]
  --> ⊢ a * (der (mom 2) - der (mom 1) + dv_kappa * (der (mom (dv_mu + 2)) - 2 * der (mom (dv_mu + 1)) + der (mom dv_mu))) = a * (∑ x ∈ range (dv_mu + 3), dv_is x 2 * der (mom x) - ∑ x ∈ range (dv_mu + 3), dv_is x 1 * der (mom x) + dv_kappa * (∑ x ∈ range (dv_mu + 3), dv_is x (dv_mu + 2) * der (mom x) - 2 * ∑ i ∈ range (dv_mu + 3), dv_is i (dv_mu + 1) * der (mom i) + ∑ x ∈ range (dv_mu + 3), dv_is x dv_mu * der (mom x)))
  simp [dv_is]

namespace Phases

variable {P : Spec S0 dv_gap dv_split} {m θ : ℝ} (Φ : Phases P m) (H : Hyp)

include H

theorem q_le (G : P.Gap θ) : nrm (res S0 (P.exc (v0 1))) ≤ dv_q θ :=
  le_min (P.res_exc (nrm_congr (H.res0 one_lt_two) res_site)) (G.res_exc res_bond (H.res0 two_pos))

theorem d_le (G : P.Gap θ) : nrm (P.exc (v0 1)) ≤ dv_d θ := G.inverse (P.exc_mem _) (q_le H G)

include Φ

theorem gap0 : P.Gap dv_th0 := ⟨mul_le_mul_of_nonneg_left Φ.top P.gap_pos.le, H.num.2.2.2.2.2.2.1.2.2.1⟩

theorem n_le : dv_n ≤ (v0 1 ⬝ᵥ P.Ω₀) ^ 2 + (v0 1 ⬝ᵥ P.Ω₁) ^ 2 := by
  have h := d_le H (Φ.gap0 H)
  --> h : nrm (P.exc (v0 1)) ≤ dv_d dv_th0
  grw [dv_n, (H.mom0 1).1, ← dot_le h h, P.dot_self, add_sub_cancel_right]

theorem nu_le : |P.l₀ - 1| ≤ dv_nu := by
  refine P.eigenvalue Φ.top H.num.2.2.2.2.2.2.1.2.2.2.2.1 (Φ.n_le H) ?_ (d_le H (Φ.gap0 H)) (q_le H (Φ.gap0 H))
  --> ⊢ |v0 1 ⬝ᵥ (res S0) (v0 1)| ≤ max (dv_hi 0 2 - dv_lo 0 1) (dv_hi 0 1 - dv_lo 0 2)
  rw [res_apply, dotProduct_sub, dot_op, ← v0_two, abs_eq_max_neg, neg_sub]
  --> ⊢ max (v0 2 ⬝ᵥ v0 2 - v0 1 ⬝ᵥ v0 1) (v0 1 ⬝ᵥ v0 1 - v0 2 ⬝ᵥ v0 2) ≤ …
  exact max_le_max (sub_le_sub (H.mom0 2).2 (H.mom0 1).1) (sub_le_sub (H.mom0 1).2 (H.mom0 2).1)

theorem l_le : P.l₀ ≤ 1 + dv_nu := sub_le_iff_le_add'.1 (le_of_abs_le (Φ.nu_le H))

theorem gap1 : P.Gap dv_th := ⟨mul_le_mul_of_nonneg_left (Φ.l_le H) P.gap_pos.le, H.num.2.2.2.2.2.2.1.2.2.2.1⟩

theorem odd_le : nrm ((P.l₀ - 1) • P.top (v0 1) - res S0 (P.top (v0 1))) ≤ dv_odd := P.odd_le (Φ.l_le H) (nrm_le_sqrt (H.mom0 1).2)

theorem pi_le : nrm (res S0 (P.top (v0 1))) ≤ dv_pi := P.res_top (Φ.nu_le H) (nrm_le_sqrt (H.mom0 1).2) (Φ.odd_le H)

theorem rho_le : nrm (res S0 (v0 1)) ≤ dv_rho :=
  nrm_congr (nrm_add (Φ.pi_le H) (q_le H (Φ.gap1 H))) (by rw [← map_add, P.top_add_exc])

theorem Xrho_le : nrm (obs * res S0 (v0 1)) ≤ dv_Xrho := by
  have h i (hi : i = 1 ∨ i = 2) := nrm_sub (nrm_le_sqrt (H.tilted ⟨hi, .inr rfl⟩)) (nrm_le_sqrt (H.tilted ⟨hi, .inl rfl⟩))
  --> h : ∀ (i : ℕ), i = 1 ∨ i = 2 → nrm (tilt (cap_t i / 2) * vect 3 (pw 0) - tilt (cap_t i / 2) * vect 1 (pw 0)) ≤ √(dv_hi 0 (4 * i + 3)) + √(dv_hi 0 (4 * i + 1))
  simp only [← mul_sub, ← res_site] at h
  --> h : ∀ (i : ℕ), i = 1 ∨ i = 2 → nrm (tilt (cap_t i / 2) * (res S0) (v0 1)) ≤ …
  exact tail_bound H.num.2.2.2.2.2.1.1 H.num.2.2.2.2.2.1.2 (Φ.rho_le H) (h 1 (.inl rfl)) (h 2 (.inr rfl)) _ _

theorem errT_le : |res S0 (P.top (v0 1)) ⬝ᵥ ((1 / 2 : ℝ) • (obs * v0 1) + dvect 1)| ≤ dv_errT := by
  refine P.top_term (Φ.nu_le H) ?_ (Φ.rho_le H) (d_le H (Φ.gap1 H)) (Φ.odd_le H)
    (nrm_add (nrm_smul (abs_of_pos one_half_pos).le (nrm_obs (nrm_le_sqrt (H.mom0 1).2))) H.du)
  --> ⊢ |(op S0) (v0 1) ⬝ᵥ ((1 / 2) • (obs * v0 1) + dvect 1)| ≤ max (dv_up2 (1 / 2)) (dv_up2 (-(1 / 2)))
  have h (a : ℝ) : _ ≤ dv_up2 a := le_min (H.up _ (by omega) a) (H.up _ (by omega) a)
  --> h : ∀ (a : ℝ), a * der (mom 2) ≤ dv_up2 a
  grw [op_symm, dot_op, ← v0_two, ← H.dvect_two, ← h, ← h, H.der_mom]
  --> ⊢ |v0 2 ⬝ᵥ dvect 2| ≤ max (1 / 2 * (2 * vect 2 (pw 0) ⬝ᵥ dvect 2)) (-(1 / 2) * (2 * vect 2 (pw 0) ⬝ᵥ dvect 2))
  simp [abs_eq_max_neg]

omit Φ in
theorem identity : P.top (v0 1) ⬝ᵥ (obs * P.top (v0 1)) = der (mom 2) - der (mom 1) - 2 * (P.exc (v0 1) ⬝ᵥ S0 *ᵥ (dvect 2 - dvect 0)) +
    P.exc (v0 1) ⬝ᵥ (obs * P.exc (v0 1)) - 2 * (res S0 (P.top (v0 1)) ⬝ᵥ ((1 / 2 : ℝ) • (obs * v0 1) + dvect 1)) := by
  rw [H.der_mom, H.der_mom, mulVec_sub, H.dvect_two, ← op_apply, show vect 2 _ = _ from v0_two, ← dot_op,
    eq_sub_of_add_eq' (H.dvect_even (j := 0) rfl).symm, res_symm, res_apply]
  --> ⊢ … = 2 * v0 1 ⬝ᵥ (op S0) ((1 / 2) • (obs * vect 1 (pw 0)) + dvect 1) - 2 * vect 1 (pw 0) ⬝ᵥ dvect 1 - 2 * P.exc (v0 1) ⬝ᵥ ((op S0) ((1 / 2) • (obs * vect 1 (pw 0)) + dvect 1) - (dvect (0 + 1) - (1 / 2) • (obs * vect (0 + 1) (pw 0)))) + … - 2 * P.top (v0 1) ⬝ᵥ ((op S0) ((1 / 2) • (obs * v0 1) + dvect 1) - ((1 / 2) • (obs * v0 1) + dvect 1))
  simp only [Spec.exc, mul_sub, sub_dotProduct, dotProduct_sub, dotProduct_add, dotProduct_smul, smul_eq_mul, v0,
    dot_mul (vect 1 _) obs (P.top _)]
  ring

theorem test_le : |P.exc (v0 1) ⬝ᵥ S0 *ᵥ (dvect 2 - dvect 0) + dv_mu / 2 * (P.exc (v0 1) ⬝ᵥ (obs * res S0 (v0 1))) +
    dv_kappa * ((v0 (dv_mu + 2) - v0 dv_mu) ⬝ᵥ (dvect (dv_mu + 2) - dvect dv_mu))| ≤ dv_test * dv_dr := by
  have G := Φ.gap1 H
  --> G : P.Gap dv_th
  have h1 := H.dr
  --> h1 : nrm (dvect (dv_mu + 2) - dvect dv_mu) ≤ dv_dr
  have h2 := H.res0 two_pos
  --> h2 : nrm (v0 (0 + 2) - v0 0) ≤ dv_res 0 0
  rw [dv_test, show dv_spread = spread from rfl]
  --> ⊢ … ≤ (if dv_mu = 0 then min (spread dv_th 0 dv_kappa * dv_res 0 0) (√dv_th * dv_d dv_th + |dv_kappa| * dv_res 0 0) else spread dv_th 1 dv_kappa * dv_q dv_th + |dv_kappa| * dv_pi) * dv_dr
  rcases Nat.le_one_iff_eq_zero_or_eq_one.1 (Nat.le_of_lt_succ H.num.2.2.1.1) with h | h <;> rw [h] at h1 ⊢
  --> h1 : nrm (dvect (0 + 2) - dvect 0) ≤ dv_dr;  h : dv_mu = 0
  --> ⊢ |… + ↑0 / 2 * … + dv_kappa * (v0 (0 + 2) - v0 0) ⬝ᵥ (dvect (0 + 2) - dvect 0)| ≤ (if 0 = 0 then … else …) * dv_dr
  · grw [if_pos rfl, ← abs_dot_le (le_min (G.bond res_bond h2 _) (nrm_add (G.half (P.exc_mem _) (d_le H G)) (nrm_smul le_rfl h2))) h1,
      add_dotProduct, transpose_dot, smul_dotProduct, Nat.cast_zero, zero_div, zero_mul, add_zero, smul_eq_mul]
  --> h1 : nrm (dvect (1 + 2) - dvect 1) ≤ dv_dr;  h : dv_mu = 1
  --> ⊢ |… + ↑1 / 2 * … + dv_kappa * (v0 (1 + 2) - v0 1) ⬝ᵥ (dvect (1 + 2) - dvect 1)| ≤ (if 1 = 0 then … else …) * dv_dr
  · grw [if_neg one_ne_zero, ← abs_dot_le (nrm_add (G.sector (P.exc_mem _) (q_le H G) _) (nrm_smul le_rfl (Φ.pi_le H))) h1]
    --> ⊢ … ≤ |(P.exc (v0 1) + dv_kappa • (res S0) (P.exc (v0 1)) + dv_kappa • (res S0) (P.top (v0 1))) ⬝ᵥ (dvect (1 + 2) - dvect 1)|
    rw [add_assoc (P.exc _), ← smul_add, ← map_add, add_comm _ (P.top _), P.top_add_exc, add_dotProduct, smul_dotProduct, smul_eq_mul]
    --> ⊢ … ≤ |P.exc (v0 1) ⬝ᵥ (dvect (1 + 2) - dvect 1) + dv_kappa * (res S0) (v0 1) ⬝ᵥ (dvect (1 + 2) - dvect 1)|
    refine le_of_eq (congrArg (|· + _|) ?_)
    --> ⊢ P.exc (v0 1) ⬝ᵥ S0 *ᵥ (dvect 2 - dvect 0) + ↑1 / 2 * P.exc (v0 1) ⬝ᵥ (obs * (res S0) (v0 1)) = P.exc (v0 1) ⬝ᵥ (dvect (1 + 2) - dvect 1)
    rw [H.dvect_even (j := 0) rfl, H.dvect_even (j := 2) rfl, res_site]
    --> ⊢ … + ↑1 / 2 * P.exc (v0 1) ⬝ᵥ (obs * (v0 3 - v0 1)) = P.exc (v0 1) ⬝ᵥ ((1 / 2) • (obs * vect (2 + 1) (pw 0)) + half (pw 0) *ᵥ dvect 2 - ((1 / 2) • (obs * vect (0 + 1) (pw 0)) + half (pw 0) *ᵥ dvect 0))
    simp only [mul_sub, mulVec_sub, dotProduct_sub, dotProduct_add, dotProduct_smul, smul_eq_mul, v0]
    ring

theorem comm {X : Conf → ℝ} (hX : ∀ σ τ, |X σ - X τ| ≤ |obs σ - obs τ|) : Comm S0 X dv_comm :=
  H.comm (P.pos.le.trans (Φ.l_le H)) (P.op_le H.num.2.2.2.2.2.2.1.2.1 (Φ.l_le H)) hX

theorem X_le {i : ℕ} {a : ℝ} (ha : i = 1 ∧ a = 1 ∨ i = 2 ∧ a = -1) : a * (P.exc (v0 1) ⬝ᵥ (obs * P.exc (v0 1))) ≤
    dv_Xg * -(P.exc (v0 1) ⬝ᵥ res S0 (P.exc (v0 1))) + dv_spread dv_th 1 0 * dv_d dv_th * (|dv_x| * dv_pi + dv_tail i + dv_Xmax * dv_pi) := by
  obtain ⟨⟨ht, hg, -⟩, ⟨t1, t2⟩, -⟩ := H.num.2.2.2.2
  --> ht : 0 < dv_ct;  hg : 0 < dv_cg;  t1 : 0 < cap_t 1 / 2;  t2 : cap_t 2 / 2 < 0
  obtain ⟨a1, a2, a3⟩ : |a| = 1 ∧ cap_t i / 2 ≠ 0 ∧ |cap_t i / 2| * a = cap_t i / 2 := by
    rcases ha with ⟨rfl, rfl⟩ | ⟨rfl, rfl⟩
    --> ⊢ |1| = 1 ∧ cap_t 1 / 2 ≠ 0 ∧ |cap_t 1 / 2| * 1 = cap_t 1 / 2
    · exact ⟨abs_one, t1.ne', by rw [abs_of_pos t1, mul_one]⟩
    --> ⊢ |(-1)| = 1 ∧ cap_t 2 / 2 ≠ 0 ∧ |cap_t 2 / 2| * -1 = cap_t 2 / 2
    · exact ⟨by simp, t2.ne, by rw [abs_of_neg t2, neg_mul_neg, mul_one]⟩
  have hi := ha.imp And.left And.left
  --> hi : i = 1 ∨ i = 2
  have h1 := nrm_sub (nrm_le_sqrt (H.tilted ⟨hi, .inr rfl⟩)) (nrm_le_sqrt (H.tilted ⟨hi, .inl rfl⟩))
  --> h1 : nrm (tilt (cap_t i / 2) * vect 3 (pw 0) - tilt (cap_t i / 2) * vect 1 (pw 0)) ≤ √(dv_hi 0 (4 * i + 3)) + √(dv_hi 0 (4 * i + 1))
  rw [← mul_sub, ← res_site] at h1
  --> h1 : nrm (tilt (cap_t i / 2) * (res S0) (v0 1)) ≤ √(dv_hi 0 (4 * i + 3)) + √(dv_hi 0 (4 * i + 1))
  have h2 := nrm_add (Φ.pi_le H) (le_refl (nrm (res S0 (P.exc (v0 1)))))
  --> h2 : nrm ((res S0) (P.top (v0 1)) + (res S0) (P.exc (v0 1))) ≤ dv_pi + nrm ((res S0) (P.exc (v0 1)))
  rw [← map_add, P.top_add_exc] at h2
  --> h2 : nrm ((res S0) (v0 1)) ≤ dv_pi + nrm ((res S0) (P.exc (v0 1)))
  have h3 (x y : ℝ) : |max (a * x) 0 - max (a * y) 0| ≤ |x - y| := by grw [abs_max_sub_max_le_abs, ← mul_sub, abs_mul, a1, one_mul]
  have := nonneg_of_nrm (Φ.pi_le H)
  --> this : 0 ≤ dv_pi
  have := P.pos.le.trans (Φ.l_le H)
  --> this : 0 ≤ 1 + dv_nu
  refine le_trans ?_ ((Φ.gap1 H).x_energy (Φ.comm H fun σ τ => h3 (obs σ) _) (by unfold dv_comm; positivity) (by unfold dv_tail; /-> ⊢ 0 ≤ |dv_x| * dv_pi + |Real.exp (-(cap_t i / 2 * (dv_N * dv_P 1) + |cap_t i / 2| * dv_x + 1)) / |cap_t i / 2|| * (√(dv_hi 0 (4 * i + 3)) + √(dv_hi 0 (4 * i + 1))) -/ positivity)
    (d_le H (Φ.gap1 H)) ((one_tail a2 a3 h2 h1 _ dv_x).trans_eq (by rw [dv_tail]; ring)) (nrm_mono (nrm_obs (Φ.pi_le H)) fun σ => ?_) _)
  --> ⊢ a * P.exc (v0 1) ⬝ᵥ (obs * P.exc (v0 1)) ≤ P.exc (v0 1) ⬝ᵥ ((fun σ => max (a * obs σ) 0) * P.exc (v0 1))
  · refine (mul_sum ..).trans_le (sum_le_sum fun σ _ => ?_)
    --> σ : Conf;  x✝ : σ ∈ univ  ⊢ a * (P.exc (v0 1) σ * (obs * P.exc (v0 1)) σ) ≤ P.exc (v0 1) σ * … σ
    simp only [Pi.mul_apply]
    --> ⊢ a * (P.exc (v0 1) σ * (obs σ * P.exc (v0 1) σ)) ≤ P.exc (v0 1) σ * (max (a * obs σ) 0 * P.exc (v0 1) σ)
    linear_combination P.exc (v0 1) σ ^ 2 * le_max_left (a * obs σ) 0
  --> σ : Conf
  --> ⊢ |((fun σ => max (a * obs σ) 0) * (res S0) (P.top (v0 1))) σ| ≤ |(obs * (res S0) (P.top (v0 1))) σ|
  · simpa only [Pi.mul_apply, abs_mul, mul_zero, max_self, sub_zero] using mul_le_mul_of_nonneg_right (h3 (obs σ) 0) (abs_nonneg _)

theorem error_le (f : ℕ) {i : ℕ} {a : ℝ} (ha : i = 1 ∧ a = 1 ∨ i = 2 ∧ a = -1) :
    a * (P.top (v0 1) ⬝ᵥ (obs * P.top (v0 1))) ≤ dv_est f a + dv_error i := by
  have h (x : ℝ) : a * x ≤ |x| ∧ -(a * x) ≤ |x| := by rcases ha with ⟨-, rfl⟩ | ⟨-, rfl⟩ <;> simp [le_abs_self, neg_le_abs]
  have h2 := (h _).2.trans (Φ.errT_le H)
  --> h2 : -(a * (res S0) (P.top (v0 1)) ⬝ᵥ ((1 / 2) • (obs * v0 1) + dvect 1)) ≤ dv_errT
  grw [identity H, dv_error, ← H.est]
  split_ifs with hμ
  --> hμ : dv_mu = 0 ∧ dv_th / (1 - dv_th) + 1e-2 < 2 * dv_kappa ∧ 0 < dv_Xg  ⊢ (long)
  · have hκ : 0 < 2 * dv_kappa - dv_th / (1 - dv_th) := by linarith only [hμ.2.1]
    have h0 := H.dr
    --> h0 : nrm (dvect (dv_mu + 2) - dvect dv_mu) ≤ dv_dr  ⊢ (long)
    rw [hμ.1] at h0 ⊢
    --> h0 : nrm (dvect (0 + 2) - dvect 0) ≤ dv_dr  ⊢ (long)
    have h1 := (Φ.gap1 H).joint (κ := dv_kappa) res_bond (H.res0 two_pos) h0 (div_pos hμ.2.2 hκ)
    --> h1 : 2 * |P.exc (v0 1) ⬝ᵥ S0 *ᵥ (dvect (0 + 2) - dvect 0) + dv_kappa * (v0 2 - v0 0) ⬝ᵥ (dvect (0 + 2) - dvect 0)| + dv_Xg / (2 * dv_kappa - dv_th / (1 - dv_th)) * (2 * dv_kappa - dv_th / (1 - dv_th)) * -(P.exc (v0 1) ⬝ᵥ (res S0) (P.exc (v0 1))) ≤ dv_Xg / (2 * dv_kappa - dv_th / (1 - dv_th)) * (dv_kappa * dv_res 0 0) ^ 2 + dv_dr ^ 2 / (dv_Xg / (2 * dv_kappa - dv_th / (1 - dv_th)))
    --> ⊢ (long)
    grw [div_mul_cancel₀ _ hκ.ne', ← dv_lam, ← (h _).2] at h1
    --> h1 : 2 * -(a * (… + …)) + dv_Xg * … ≤ dv_lam * (dv_kappa * dv_res 0 0) ^ 2 + dv_dr ^ 2 / dv_lam
    --> ⊢ (long)
    linear_combination h1 + 2 * h2 + Φ.X_le H ha
  --> hμ : ¬(dv_mu = 0 ∧ dv_th / (1 - dv_th) + 1e-2 < 2 * dv_kappa ∧ 0 < dv_Xg)
  --> ⊢ a * (der (mom 2) - der (mom 1) - 2 * P.exc (v0 1) ⬝ᵥ S0 *ᵥ (dvect 2 - dvect 0) + P.exc (v0 1) ⬝ᵥ (obs * P.exc (v0 1)) - 2 * (res S0) (P.top (v0 1)) ⬝ᵥ ((1 / 2) • (obs * v0 1) + dvect 1)) ≤ a * (der (mom 2) - der (mom 1) + dv_kappa * (2 * (v0 (dv_mu + 2) - v0 dv_mu) ⬝ᵥ (dvect (dv_mu + 2) - dvect dv_mu))) + (2 * (dv_test * dv_dr) + dv_errX + 2 * dv_errT)
  · have h3 : _ ≤ dv_errX := (Φ.gap1 H).x_term (Φ.comm H fun _ _ => le_rfl) (d_le H (Φ.gap1 H)) (Φ.Xrho_le H) (nrm_obs (Φ.pi_le H)) _ _
    --> h3 : |P.exc (v0 1) ⬝ᵥ (obs * P.exc (v0 1)) + ↑dv_mu * P.exc (v0 1) ⬝ᵥ (obs * (res S0) (v0 1))| ≤ dv_errX
    linear_combination 2 * (h _).2.trans (Φ.test_le H) + 2 * h2 + (h _).1.trans h3

omit H in
theorem top_obs (u : Conf → ℝ) : P.top u ⬝ᵥ (obs * P.top u) =
    (2 * (u ⬝ᵥ P.Ω₀) * (u ⬝ᵥ P.Ω₁) * m - ((u ⬝ᵥ P.Ω₀) ^ 2 + (u ⬝ᵥ P.Ω₁) ^ 2) * dv_P 1) * dv_N := by
  have h0 : P.Ω₀ ⬝ᵥ (layerMag * P.Ω₀) = 0 := dot_odd fun σ => by simp [Φ.even, mag_flip]
  have h1 : P.Ω₁ ⬝ᵥ (layerMag * P.Ω₁) = 0 := dot_odd fun σ => by simp [Φ.odd, mag_flip]
  have h2 v : obs * v = layerMag * v - (dv_N * dv_P 1) • v := funext fun σ => sub_mul ..
  simp only [Spec.top, h2, mul_add, mul_smul_comm, add_dotProduct, dotProduct_add, dotProduct_sub, smul_dotProduct, dotProduct_smul, smul_eq_mul,
    h0, h1, dot_mul P.Ω₁ _ P.Ω₀, Φ.elem, P.unit₀, P.unit₁, P.orth, P.orth']
  --> ⊢ u ⬝ᵥ P.Ω₀ * (u ⬝ᵥ P.Ω₀ * 0) + u ⬝ᵥ P.Ω₀ * (u ⬝ᵥ P.Ω₁ * (dv_N * m)) + (u ⬝ᵥ P.Ω₁ * (u ⬝ᵥ P.Ω₀ * (dv_N * m)) + u ⬝ᵥ P.Ω₁ * (u ⬝ᵥ P.Ω₁ * 0)) - (dv_N * dv_P 1 * (u ⬝ᵥ P.Ω₀ * (u ⬝ᵥ P.Ω₀ * 1)) + dv_N * dv_P 1 * (u ⬝ᵥ P.Ω₀ * (u ⬝ᵥ P.Ω₁ * 0)) + (dv_N * dv_P 1 * (u ⬝ᵥ P.Ω₁ * (u ⬝ᵥ P.Ω₀ * 0)) + dv_N * dv_P 1 * (u ⬝ᵥ P.Ω₁ * (u ⬝ᵥ P.Ω₁ * 1)))) = …
  ring

theorem pure : |(v0 1 ⬝ᵥ P.Ω₀) ^ 2 - (v0 1 ⬝ᵥ P.Ω₁) ^ 2| ≤ dv_hi 0 9 + dv_d dv_th * dv_d dv_th := by
  have h1 := P.form (a := 1) (b := -1) flipL (fun u v => by rw [← flip_dot]; /-> u v : Conf → ℝ  ⊢ flipL (flipL u) ⬝ᵥ flipL v = u ⬝ᵥ flipL v -/ exact congrArg (· ⬝ᵥ _) (funext fun σ => congrArg u (flip_inv σ)))
    (by ext σ; simp [flipL_apply, Φ.even]) (by ext σ; simp [flipL_apply, Φ.odd]) (v0 1)
  --> h1 : v0 1 ⬝ᵥ flipL (v0 1) = 1 * (v0 1 ⬝ᵥ P.Ω₀) ^ 2 + -1 * (v0 1 ⬝ᵥ P.Ω₁) ^ 2 + P.exc (v0 1) ⬝ᵥ flipL (P.exc (v0 1))
  have h2 := d_le H (Φ.gap1 H)
  --> h2 : nrm (P.exc (v0 1)) ≤ dv_d dv_th
  refine le_of_eq_of_le (congrArg _ ?_) ((abs_sub _ _).trans (add_le_add ((flip_overlap _ _).trans (H.tilted ⟨.inr rfl, .inl rfl⟩))
    (abs_dot_le h2 ((nrm_flip _).trans h2))))
  --> ⊢ … = vect 1 (pw 0) ⬝ᵥ flipL (vect 1 (pw 0)) - P.exc (v0 1) ⬝ᵥ flipL (P.exc (v0 1))
  linear_combination -h1

theorem bracket : dv_mlo ≤ m ∧ m ≤ dv_mhi := by
  obtain ⟨h1, h2, h3⟩ := H.num.2.2.2.2.2.2.1.2.2.2.2
  --> h1 : 0 < dv_n;  h2 : dv_eta < dv_n;  h3 : 0.9 ≤ dv_mlo
  refine solve_m Φ.nonneg h1 (Φ.n_le H) (Φ.pure H) h2 ((le_div_iff₀ H.N_pos).2 ?_) ((le_div_iff₀ H.N_pos).2 ?_) (h3.trans_lt' (by norm_num))
  --> ⊢ (2 * v0 1 ⬝ᵥ P.Ω₀ * v0 1 ⬝ᵥ P.Ω₁ * m - ((v0 1 ⬝ᵥ P.Ω₀) ^ 2 + (v0 1 ⬝ᵥ P.Ω₁) ^ 2) * dv_P 1) * dv_N ≤ dv_est 0 1 + dv_error 1
  · simpa only [Φ.top_obs, one_mul] using Φ.error_le H 0 (.inl ⟨rfl, rfl⟩)
  --> ⊢ -(2 * v0 1 ⬝ᵥ P.Ω₀ * v0 1 ⬝ᵥ P.Ω₁ * m - ((v0 1 ⬝ᵥ P.Ω₀) ^ 2 + (v0 1 ⬝ᵥ P.Ω₁) ^ 2) * dv_P 1) * dv_N ≤ dv_est 4 (-1) + dv_error 2
  · simpa only [Φ.top_obs, neg_mul, one_mul] using Φ.error_le H 4 (.inr ⟨rfl, rfl⟩)

end Phases

theorem bracket (C : Cap.Num.Facts) (D : Deriv.Num.Facts) (seeds : Seeds) (brackets : Brackets) {pHi err : ℝ}
    (bulk : Bulk cap_L gap split pHi err) (h : gap ≤ dv_gap ∧ split ≤ dv_split ∧ pHi ≤ dv_pHi ∧ err ≤ dv_err) :
    dv_lower ≤ value ∧ value ≤ dv_upper := by
  have H : Hyp := ⟨C, D, seeds, brackets⟩
  have := H.N_pos
  --> this : 0 < dv_N
  obtain ⟨T, hp, he⟩ := bulk
  --> T : TwoState cap_L cap_L gap split;  hp : T.Λ₀ ≤ Real.exp (↑cap_L ^ 2 * pHi)
  --> he : 0.9 ≤ T.m → |T.m - value| ≤ err
  obtain ⟨P, Φ⟩ := H.phases T h.1 h.2.1 (by grw [hp, ← h.2.2.1, sq, dv_N])
  --> P : Spec S0 dv_gap dv_split;  Φ : Phases P T.m
  obtain ⟨h1, h2⟩ := Φ.bracket H
  --> h1 : dv_mlo ≤ T.m;  h2 : T.m ≤ dv_mhi
  have h3 := abs_le.1 ((he (H.num.2.2.2.2.2.2.1.2.2.2.2.2.2.trans h1)).trans h.2.2.2)
  --> h3 : -dv_err ≤ T.m - value ∧ T.m - value ≤ dv_err
  rw [dv_lower, dv_upper]
  --> ⊢ dv_mlo - dv_err ≤ value ∧ value ≤ dv_mhi + dv_err
  exact ⟨by linarith only [h1, h3.2], by linarith only [h2, h3.1]⟩

end

end BC.Deriv
end

section -- BC.Plane.Boot
/-! The two-dimensional bootstrap, and Temple's inequality for the row transfer matrix. -/

namespace BC.Plane

open Real Filter Topology Matrix

/-- What the torus partition functions of a reflection positive planar model satisfy. -/
structure Tori (Z : ℕ → ℕ → ℝ) : Prop where
  comm : ∀ a b, Z a b = Z b a
  pos : ∀ a b, 0 < Z a b
  sum : ∀ b, IsPowerSum (Z b)

theorem tori_of_rp {α : Type*} [Fintype α] [Nonempty α] {w : α → ℝ} {B : α → α → ℝ} (h : RP w B) : Tori (Z2 w B) :=
  ⟨Z2_comm w B, Z2_pos h.w_pos h.B_pos, h.isPowerSum_right⟩

variable {Z : ℕ → ℕ → ℝ} {f : ℕ → ℝ} {a b a' b' n L sa sb : ℕ} {p P u v : ℝ}

theorem Tori.widen (h : Tori Z) (hb : 0 < b) (hbb : b ≤ b') (hZ : Z b a ≤ exp (a * (b * p))) : Z b' a ≤ exp (a * (b' * p)) := by
  rw [h.comm, mul_left_comm] at hZ ⊢
  --> hZ : Z a b ≤ rexp (↑b * (↑a * p))  ⊢ Z a b' ≤ rexp (↑b' * (↑a * p))
  exact (h.sum a).le_exp hb hbb hZ

theorem Tori.rate_le (h : Tori Z) (ha : 0 < a) (hb : 0 < b) (hbb : b ≤ b') (hZ : Z b a ≤ exp (a * (b * p))) :
    rate (Z b') ≤ b' * p :=
  le_of_mul_le_mul_left (exp_le_exp.1 (((h.sum b').exp_rate_le (h.pos _ _) ha).trans (h.widen hb hbb hZ))) (Nat.cast_pos.2 ha)

theorem Tori.exp_le (h : Tori Z) (hP : n * P ≤ rate (Z n)) (ha : 0 < a) (hb : 0 < b) (hn : b ≤ n) : exp (a * (b * P)) ≤ Z b a := by
  obtain ⟨p, hp⟩ : ∃ p, Z b a = exp (a * (b * p)) := ⟨log (Z b a) / a / b, by
    --> ⊢ Z b a = rexp (↑a * (↑b * (log (Z b a) / ↑a / ↑b)))
    rw [mul_div_cancel₀ _ (by positivity), mul_div_cancel₀ _ (by positivity), exp_log (h.pos _ _)]⟩
  have := le_of_mul_le_mul_left (hP.trans (h.rate_le ha hb hn hp.le)) (Nat.cast_pos.2 (hb.trans_le hn))
  --> this : P ≤ p
  rw [hp]
  --> ⊢ rexp (↑a * (↑b * P)) ≤ rexp (↑a * (↑b * p))
  gcongr

theorem Tori.le_rate (h : Tori Z) (hP : n * P ≤ rate (Z n)) (hb : 0 < b) (hn : b ≤ n) : b * P ≤ rate (Z b) := by
  refine ge_of_tendsto ((h.sum b).tendsto (h.pos _ _)) ?_
  --> ⊢ ∀ᶠ (c : ℕ) in atTop, ↑b * P ≤ log (Z b c) / ↑c
  filter_upwards [eventually_gt_atTop 0] with a ha
  --> a : ℕ;  ha : 0 < a  ⊢ ↑b * P ≤ log (Z b a) / ↑a
  rw [le_div_iff₀' (Nat.cast_pos.2 ha), le_log_iff_exp_le (h.pos _ _)]
  --> ⊢ rexp (↑a * (↑b * P)) ≤ Z b a
  exact h.exp_le hP ha hb hn

theorem excess_anti (hf : IsPowerSum f) (h1 : 0 < f 1) (ha : 0 < a) (haa : a ≤ a') : excess f a' ≤ excess f a := by
  obtain ⟨k, lam, h0, hf⟩ := hf
  --> k : ℕ;  lam : Fin k → ℝ;  h0 : ∀ (i : Fin k), 0 ≤ lam i;  hf : ∀ (a : ℕ), 0 < a → f a = ∑ i, lam i ^ a
  obtain ⟨i₀, he, hmax⟩ := exists_top lam h0 hf h1
  --> i₀ : Fin k;  he : lam i₀ = rexp (rate f);  hmax : ∀ (i : Fin k), lam i ≤ lam i₀
  simp only [excess, hf a ha, hf a' (ha.trans_le haa), exp_nat_mul, ← he, Finset.sum_div, ← div_pow]
  --> ⊢ ∑ x, (lam x / lam i₀) ^ a' - 1 ≤ ∑ x, (lam x / lam i₀) ^ a - 1
  exact sub_le_sub_right (Finset.sum_le_sum fun i _ =>
    pow_le_pow_of_le_one (div_nonneg (h0 _) (h0 _)) (div_le_one_of_le₀ (hmax i) (h0 _)) haa) 1

theorem exp_le_quadratic {t : ℝ} (h0 : 0 ≤ t) (h1 : t ≤ 1) : exp t ≤ 1 + t + t ^ 2 := by
  linarith [le_of_abs_le (abs_exp_sub_one_sub_id_le (x := t) (by rwa [abs_of_nonneg h0]))]

/-- The free energy per site of the `a × b` torus exceeds that of the cylinder of girth `n`, which is `P`, by at most `u`. -/
structure Bd (Z : ℕ → ℕ → ℝ) (n : ℕ) (P : ℝ) (a b : ℕ) (u : ℝ) : Prop where
  tori : Tori Z
  rate_eq : rate (Z n) = n * P
  a_pos : 0 < a
  b_pos : 0 < b
  le : Z b a ≤ exp (a * (b * (P + u)))

theorem Bd.swap (h : Bd Z n P a b u) : Bd Z n P b a u :=
  ⟨h.tori, h.rate_eq, h.b_pos, h.a_pos, by rw [h.tori.comm, mul_left_comm]; /-> ⊢ Z b a ≤ rexp (↑a * (↑b * (P + u))) -/ exact h.le⟩

theorem Bd.last (h : Bd Z n P a b u) : rate (Z n) ≤ n * (P + 0) := by rw [add_zero, h.rate_eq]

theorem Bd.inf (h : Bd Z n P a b u) (b' : ℕ) (hab : a ≤ b' := by decide) : rate (Z b') ≤ b' * (P + u) :=
  h.tori.rate_le h.b_pos h.a_pos hab h.swap.le

theorem Bd.excess_le (h : Bd Z n P a b u) (hbb : b ≤ b') (hn : b' ≤ n) : excess (Z b') a + 1 ≤ exp (a * b' * u) := by
  rw [excess, sub_add_cancel, div_le_iff₀ (exp_pos _), ← exp_add]
  --> ⊢ Z b' a ≤ rexp (↑a * ↑b' * u + ↑a * rate (Z b'))
  refine (h.tori.widen h.b_pos hbb h.le).trans (exp_le_exp.2 ?_)
  --> ⊢ ↑a * (↑b' * (P + u)) ≤ ↑a * ↑b' * u + ↑a * rate (Z b')
  linarith [mul_le_mul_of_nonneg_left (h.tori.le_rate h.rate_eq.ge (h.b_pos.trans_le hbb) hn) a.cast_nonneg]

theorem Bd.gap (h : Bd Z n P a b u) (θ : ℝ) (hN : a ≤ a' ∧ b ≤ b' ∧ b' ≤ n)
    (hc : 0 ≤ θ ∧ 0 ≤ u ∧ a * b' * u ≤ 1 ∧ a * b' * u + (a * b' * u) ^ 2 ≤ θ ^ a) : excess (Z b') a' ≤ θ ^ a' := by
  obtain ⟨hθ, hu, h1, h2⟩ := hc
  --> hθ : 0 ≤ θ;  hu : 0 ≤ u;  h1 : ↑a * ↑b' * u ≤ 1;  h2 : ↑a * ↑b' * u + (↑a * ↑b' * u) ^ 2 ≤ θ ^ a
  refine ((h.tori.sum b').excess (h.tori.pos _ _)).le_pow hθ h.a_pos hN.1 ?_
  --> ⊢ excess (Z b') a ≤ θ ^ a
  linarith [h.excess_le hN.2.1 hN.2.2, exp_le_quadratic (by positivity) h1]

theorem Bd.of_excess (h : Bd Z n P a b u) (hv : rate (Z b') ≤ b' * (P + v)) (haa : a ≤ a') (hbb : b ≤ b') {u' : ℝ}
    (hx : excess (Z b') a' + 1 ≤ exp (a' * b' * (u' - v))) : Bd Z n P a' b' u' := by
  rw [excess, sub_add_cancel, div_le_iff₀ (exp_pos _), ← exp_add] at hx
  --> hx : Z b' a' ≤ rexp (↑a' * ↑b' * (u' - v) + ↑a' * rate (Z b'))
  refine ⟨h.tori, h.rate_eq, h.a_pos.trans_le haa, h.b_pos.trans_le hbb, hx.trans (exp_le_exp.2 ?_)⟩
  --> ⊢ ↑a' * ↑b' * (u' - v) + ↑a' * rate (Z b') ≤ ↑a' * (↑b' * (P + u'))
  linarith [mul_le_mul_of_nonneg_left hv a'.cast_nonneg]

/-- Lengthen the torus, using that the weight of the excited states decays. -/
theorem Bd.step (h : Bd Z n P a b u) (hv : rate (Z b') ≤ b' * (P + v)) (a' : ℕ) (u' θ : ℝ)
    (hN : a ≤ a' ∧ b ≤ b' ∧ b' ≤ n := by decide)
    (hc : θ ^ a' ≤ a' * b' * (u' - v) ∧ 0 ≤ θ ∧ 0 ≤ u ∧ a * b' * u ≤ 1 ∧ a * b' * u + (a * b' * u) ^ 2 ≤ θ ^ a := by norm_num) :
    Bd Z n P a' b' u' :=
  h.of_excess hv hN.1 hN.2.1 (by linarith [h.gap θ hN hc.2, hc.1, add_one_le_exp (a' * b' * (u' - v))])

/-- Lengthen the torus, using only that the weight of the excited states doesn't grow. -/
theorem Bd.flat (h : Bd Z n P a b u) (hv : rate (Z b') ≤ b' * (P + v)) (a' : ℕ) (u' : ℝ)
    (hN : a ≤ a' ∧ b ≤ b' ∧ b' ≤ n := by decide) (hc : a * b' * u ≤ a' * b' * (u' - v) := by norm_num) : Bd Z n P a' b' u' :=
  h.of_excess hv hN.1 hN.2.1 (by
    --> ⊢ excess (Z b') a' + 1 ≤ rexp (↑a' * ↑b' * (u' - v))
    linarith [h.excess_le hN.2.1 hN.2.2, exp_le_exp.2 hc, excess_anti (h.tori.sum b') (h.tori.pos _ _) h.a_pos hN.1])

/-- A bound on the `sa × sb` torus gives the ring of length `n` the gap ratio `g`, and bounds the `L × L` torus. -/
def Boots (sa sb : ℕ) (seed : ℝ) (n : ℕ) (g : ℝ) (L : ℕ) (eps : ℝ) : Prop :=
  ∀ Z P, Bd Z n P sa sb seed → excess (Z n) n ≤ g ^ n ∧ Bd Z n P L L eps

/-! ### Temple's inequality -/

/-- Temple's inequality, in logarithms. -/
theorem temple_log {l m0 m1 m2 θ γ : ℝ} (hγ : 1 ≤ γ) (hR : m1 ≤ l + m0) (hθ : γ * θ ≤ (γ - 1) * exp (m1 - m0))
    (hT : (θ + exp l) * exp m1 ≤ exp m2 + θ * exp l * exp m0) : l ≤ m1 - m0 + γ * (m2 - 2 * m1 + m0) := by
  obtain ⟨r, rfl⟩ : ∃ r, m1 = r + m0 := ⟨m1 - m0, by ring⟩
  --> ⊢ l ≤ r + m0 - m0 + γ * (m2 - 2 * (r + m0) + m0)
  obtain ⟨x, rfl⟩ : ∃ x, l = r + x := ⟨l - r, by ring⟩
  --> ⊢ r + x ≤ r + m0 - m0 + γ * (m2 - 2 * (r + m0) + m0)
  obtain ⟨y, rfl⟩ : ∃ y, m2 = y + r + r + m0 := ⟨m2 - r - r - m0, by ring⟩
  --> ⊢ r + x ≤ r + m0 - m0 + γ * (y + r + r + m0 - 2 * (r + m0) + m0)
  have hx : 0 ≤ exp x - 1 := sub_nonneg.2 (one_le_exp (by linarith))
  simp only [add_sub_cancel_right, exp_add] at hθ hT
  --> hθ : γ * θ ≤ (γ - 1) * rexp r
  --> hT : (θ + rexp r * rexp x) * (rexp r * rexp m0) ≤ rexp y * rexp r * rexp r * rexp m0 + θ * (rexp r * rexp x) * rexp m0
  have h1 : (exp x - 1) * (exp r - θ) ≤ (exp y - 1) * exp r :=
    le_of_mul_le_mul_left (by linarith) (mul_pos (exp_pos r) (exp_pos m0))
  have h2 : exp x ≤ 1 + γ * (exp y - 1) := le_of_mul_le_mul_left (by
    --> ⊢ rexp r * rexp x ≤ rexp r * (1 + γ * (rexp y - 1))
    linarith [mul_le_mul_of_nonneg_left h1 (zero_le_one.trans hγ), mul_le_mul_of_nonneg_left hθ hx]) (exp_pos r)
  have h3 := h2.trans (one_add_mul_self_le_rpow_one_add (by linarith [exp_pos y]) hγ)
  --> h3 : rexp x ≤ (1 + (rexp y - 1)) ^ γ
  rw [add_sub_cancel, ← exp_mul, exp_le_exp] at h3
  --> h3 : x ≤ y * γ
  linarith

/-- The inequalities of Rayleigh and Temple for three moments of a matrix whose powers have the traces `f`. -/
def Moments (f : ℕ → ℝ) (m0 m1 m2 : ℝ) : Prop :=
  m1 ≤ exp (rate f) * m0 ∧ ∀ g a, 0 ≤ g → 0 < a → excess f a ≤ g ^ a →
    (g * exp (rate f) + exp (rate f)) * m1 ≤ m2 + g * exp (rate f) * exp (rate f) * m0

theorem Moments.mono {m0 m1 m2 k0 k1 k2 : ℝ} (h : Moments f m0 m1 m2) (h0 : m0 ≤ k0) (h1 : k1 ≤ m1) (h2 : m2 ≤ k2) :
    Moments f k0 k1 k2 :=
  ⟨h1.trans (h.1.trans (by gcongr)), fun g a hg ha hx => le_trans (by gcongr) ((h.2 g a hg ha hx).trans (by gcongr))⟩

theorem Moments.of_matrix {α : Type*} [Fintype α] [DecidableEq α] {T : Matrix α α ℝ} (hT : T.PosSemidef)
    (hf : ∀ a, 0 < a → f a = (T ^ a).trace) (h1 : 0 < f 1) (ψ : α → ℝ) :
    Moments f (ψ ⬝ᵥ ψ) (ψ ⬝ᵥ T *ᵥ ψ) (ψ ⬝ᵥ T ^ 2 *ᵥ ψ) := by
  obtain ⟨E⟩ := exists_eigen_of_psd hT
  --> E : Eigen T
  simp only [E.trace_pow] at hf
  --> hf : ∀ (a : ℕ), 0 < a → f a = ∑ i, E.lam i ^ a
  obtain ⟨i₀, he, hmax⟩ := exists_top E.lam (E.lam_nonneg hT) hf h1
  --> i₀ : α;  he : E.lam i₀ = rexp (rate f);  hmax : ∀ (i : α), E.lam i ≤ E.lam i₀
  refine ⟨E.form_le (he ▸ hmax) ψ, fun g a hg ha hx => E.temple (fun i => ?_) ψ⟩
  --> g : ℝ;  a : ℕ;  hg : 0 ≤ g;  ha : 0 < a;  hx : excess f a ≤ g ^ a;  i : α
  --> ⊢ 0 ≤ (E.lam i - g * rexp (rate f)) * (E.lam i - rexp (rate f))
  rcases eq_or_ne i i₀ with rfl | hi
  --> he : E.lam i = rexp (rate f);  hmax : ∀ (i_1 : α), E.lam i_1 ≤ E.lam i
  · rw [he, sub_self, mul_zero]
  --> hi : i ≠ i₀
  refine mul_nonneg_of_nonpos_of_nonpos (sub_nonpos.2 (le_of_pow_le_pow_left₀ ha.ne' (by positivity) ?_)) (sub_nonpos.2 (he ▸ hmax i))
  --> ⊢ E.lam i ^ a ≤ (g * rexp (rate f)) ^ a
  rw [excess, sub_le_iff_le_add, div_le_iff₀ (exp_pos _), exp_nat_mul, hf a ha, ← he] at hx
  --> hx : ∑ i, E.lam i ^ a ≤ (g ^ a + 1) * E.lam i₀ ^ a
  rw [← he, mul_pow]
  --> ⊢ E.lam i ^ a ≤ g ^ a * E.lam i₀ ^ a
  linarith [Finset.add_le_sum (fun i _ => pow_nonneg (E.lam_nonneg hT i) a) (Finset.mem_univ i) (Finset.mem_univ i₀) hi]

/-- The constants of the step from rings to the plane. -/
structure RowConst (sa sb : ℕ) (seed : ℝ) (n : ℕ) (κ : ℝ) (L : ℕ) (eps : ℝ) : Prop where
  size : 0 < n ∧ Even n ∧ n ≤ 500 ∧ 0 < sa ∧ 0 < sb ∧ sb ≤ n
  gap : ∃ g, Boots sa sb seed n g L eps ∧ 0 ≤ g ∧ 0 ≤ seed ∧ n * seed ≤ 1 ∧
    g * (1 + n * seed + (n * seed) ^ 2) ≤ 0.95 ∧ 1 ≤ κ ∧ κ * g * 1.01 ≤ κ - 1

variable {seed κ eps l0 l1 l2 : ℝ}

theorem Moments.le_rate (h : Moments f (exp (n * l0)) (exp (n * l1)) (exp (n * l2))) : n * (l1 - l0) ≤ rate f := by
  linarith [exp_le_exp.1 (h.1.trans (exp_add _ _).ge)]

theorem Tori.lower (h : Tori Z) (hM : ∀ m, n ≤ m → Even m → Moments (Z m) (exp (m * l0)) (exp (m * l1)) (exp (m * l2)))
    (ha : 0 < a) (hb : 0 < b) : exp (a * (b * (l1 - l0))) ≤ Z b a :=
  h.exp_le (hM (2 * (n + b)) (by omega) (even_two_mul _)).le_rate ha hb (by omega)

theorem Tori.upper (h : Tori Z) (K : RowConst sa sb seed n κ L eps) (hM : Moments (Z n) (exp (n * l0)) (exp (n * l1)) (exp (n * l2)))
    (hv : l2 - 2 * l1 + l0 ≤ 5e-7) (hs : Z sa sb ≤ exp (sa * sb * (l1 - l0 + seed))) (ha : L ≤ a) (hb : L ≤ b) :
    0 < L ∧ Z b a ≤ exp (a * (b * (l1 - l0 + κ * (l2 - 2 * l1 + l0) + eps))) := by
  obtain ⟨⟨hn0, -, hn500, hsa, hsb, hn3⟩, g, hB, hg, hs0, hs1, hg1, hκ, hκg⟩ := K
  --> hn0 : 0 < n;  hn500 : n ≤ 500;  hsa : 0 < sa;  hsb : 0 < sb;  hn3 : sb ≤ n;  g : ℝ
  --> hB : Boots sa sb seed n g L eps;  hg : 0 ≤ g;  hs0 : 0 ≤ seed;  hs1 : ↑n * seed ≤ 1
  --> hg1 : g * (1 + ↑n * seed + (↑n * seed) ^ 2) ≤ 0.95;  hκ : 1 ≤ κ;  hκg : κ * g * 1.01 ≤ κ - 1
  have hn : (0 : ℝ) < n := Nat.cast_pos.2 (by omega)
  obtain ⟨P, hP⟩ : ∃ P, rate (Z n) = n * P := ⟨_, (mul_div_cancel₀ _ hn.ne').symm⟩
  have hR := hM.le_rate
  --> hR : ↑n * (l1 - l0) ≤ rate (Z n)
  have hlo : l1 - l0 ≤ P := le_of_mul_le_mul_left (hP ▸ hR) hn
  have hs' {p} (hp : l1 - l0 ≤ p) : Z sb sa ≤ exp (sa * (sb * (p + seed))) := by
    grw [h.comm, hs, hp, mul_assoc]
  obtain ⟨hx, hL⟩ := hB Z P ⟨h, hP, hsa, hsb, hs' hlo⟩
  --> hx : excess (Z n) n ≤ g ^ n;  hL : Bd Z n P L L eps
  have key {γ t : ℝ} (hγ : 1 ≤ γ) (h0 : 0 ≤ t) (h1 : t ≤ 1) (ht : rate (Z n) ≤ t + (n * l1 - n * l0))
      (hc : γ * g * (1 + t + t ^ 2) ≤ γ - 1) : rate (Z n) ≤ n * l1 - n * l0 + γ * (n * l2 - 2 * (n * l1) + n * l0) := by
    refine temple_log hγ (by linarith) ?_ (hM.2 g n hg (by omega) hx)
    --> ⊢ γ * (g * rexp (rate (Z n))) ≤ (γ - 1) * rexp (↑n * l1 - ↑n * l0)
    grw [← hc, ht, exp_add, exp_le_quadratic h0 h1, mul_assoc, mul_assoc]
  have h1 := key (γ := 20) (by norm_num) (by positivity) hs1 (by linarith [h.rate_le hsa hsb hn3 (hs' le_rfl)]) (by linarith)
  --> h1 : rate (Z n) ≤ ↑n * l1 - ↑n * l0 + 20 * (↑n * l2 - 2 * (↑n * l1) + ↑n * l0)
  have hn' : (n : ℝ) ≤ 500 := by exact_mod_cast hn500
  have h2 := key (t := 0.005) hκ (by norm_num) (by norm_num) (by linarith [mul_le_mul_of_nonneg_left hv hn.le])
    (by linarith [show 0 ≤ κ * g by positivity])
  --> h2 : rate (Z n) ≤ ↑n * l1 - ↑n * l0 + κ * (↑n * l2 - 2 * (↑n * l1) + ↑n * l0)
  have hhi : P ≤ l1 - l0 + κ * (l2 - 2 * l1 + l0) := le_of_mul_le_mul_left (by linarith) hn
  exact ⟨hL.a_pos, ((h.sum b).le_exp hL.a_pos ha (h.widen hL.a_pos hb hL.le)).trans (by gcongr)⟩

end BC.Plane
end

section -- BC.Plane.Fro
/-! The Frobenius inner product. -/

namespace BC.Plane

open Matrix

variable {A X Y W : Type*} [Fintype X] [Fintype Y] [Fintype W]

def ip (P Q : Matrix X Y ℝ) : ℝ := ∑ a, ∑ b, P a b * Q a b

/-- The square of the Frobenius norm. -/
def fro (P : Matrix X Y ℝ) : ℝ := ∑ a, ∑ b, P a b ^ 2

def flat (P : Matrix X Y ℝ) (p : X × Y) : ℝ := P p.1 p.2

variable (P Q R : Matrix X Y ℝ)

theorem fro_eq : fro P = ip P P := by simp only [fro, ip, sq]

theorem flat_dot : flat P ⬝ᵥ flat Q = ip P Q := Fintype.sum_prod_type _

theorem ip_eq_trace : ip P Q = (P * Qᵀ).trace := rfl

theorem ip_comm : ip P Q = ip Q P := by simp only [ip, mul_comm]

theorem ip_transpose : ip Pᵀ Qᵀ = ip P Q := by rw [ip, Finset.sum_comm]; rfl

theorem fro_transpose : fro Pᵀ = fro P := by rw [fro_eq, fro_eq, ip_transpose]

theorem ip_add : ip P (Q + R) = ip P Q + ip P R := by simp only [ip, Matrix.add_apply, mul_add, Finset.sum_add_distrib]

theorem ip_sub : ip P (Q - R) = ip P Q - ip P R := by simp only [ip, Matrix.sub_apply, mul_sub, Finset.sum_sub_distrib]

theorem ip_sum (S : Finset A) (Q : A → Matrix X Y ℝ) : ip P (∑ α ∈ S, Q α) = ∑ α ∈ S, ip P (Q α) := by
  simp only [ip_eq_trace, transpose_sum, Matrix.mul_sum, trace_sum]

theorem ip_smul (x : ℝ) : ip P (x • Q) = x * ip P Q := by
  simp only [ip_eq_trace, transpose_smul, Matrix.mul_smul, trace_smul, smul_eq_mul]

theorem ip_mul_left (T : Matrix X W ℝ) (Q : Matrix W Y ℝ) : ip P (T * Q) = ip (Tᵀ * P) Q := by
  rw [ip_eq_trace, ip_eq_trace, transpose_mul, ← Matrix.mul_assoc, trace_mul_cycle]

theorem ip_mul_right (Q : Matrix X W ℝ) (T : Matrix W Y ℝ) : ip P (Q * T) = ip (P * Tᵀ) Q := by
  rw [ip_eq_trace, ip_eq_trace, transpose_mul, Matrix.mul_assoc]

theorem fro_nonneg : 0 ≤ fro P := by unfold fro; positivity

theorem fro_add : fro (P + Q) = fro P + 2 * ip P Q + fro Q := by
  simp only [fro, ip, Matrix.add_apply, add_sq, Finset.sum_add_distrib, Finset.mul_sum, mul_assoc]

theorem fro_sub : fro (P - Q) = fro P - 2 * ip P Q + fro Q := by
  simp only [fro, ip, Matrix.sub_apply, sub_sq, Finset.sum_add_distrib, Finset.sum_sub_distrib, Finset.mul_sum, mul_assoc]

theorem two_ip_le : 2 * ip P Q ≤ fro P + fro Q := by linarith [fro_nonneg (P - Q), fro_sub P Q]

theorem ip_sq_le : ip P Q ^ 2 ≤ fro P * fro Q := by
  simpa only [Fintype.sum_prod_type, flat, ip, fro] using Finset.sum_mul_sq_le_sq_mul_sq .univ (flat P) (flat Q)

theorem eq_zero_of_fro (h : fro P ≤ 0) : P = 0 := by
  have := h.antisymm (fro_nonneg P)
  --> this : fro P = 0
  rw [fro_eq, ← flat_dot, dotProduct_self_eq_zero] at this
  --> this : flat P = 0
  exact Matrix.ext fun a b => congrFun this (a, b)

theorem fro_mul (T : Matrix Y W ℝ) : fro (P * T) = ip (Pᵀ * P) (T * Tᵀ) := by
  rw [fro_eq, ip_mul_left, ip_mul_right, transpose_transpose, Matrix.mul_assoc]

/-- The Frobenius norm. -/
noncomputable def nrm : ℝ := √(fro P)

theorem nrm_nonneg : 0 ≤ nrm P := Real.sqrt_nonneg _

theorem nrm_sq : nrm P ^ 2 = fro P := Real.sq_sqrt (fro_nonneg P)

theorem fro_le_of_nrm {t : ℝ} (h : nrm P ≤ t) : fro P ≤ t ^ 2 := (Real.sqrt_le_iff.1 h).2

theorem ip_le : ip P Q ≤ nrm P * nrm Q := (Real.le_sqrt_of_sq_le (ip_sq_le P Q)).trans_eq (Real.sqrt_mul (fro_nonneg P) _)

theorem nrm_add : nrm (P + Q) ≤ nrm P + nrm Q :=
  Real.sqrt_le_iff.2 ⟨add_nonneg (nrm_nonneg P) (nrm_nonneg Q), by linarith [fro_add P Q, ip_le P Q, nrm_sq P, nrm_sq Q]⟩

theorem nrm_diagonal_mul [DecidableEq X] {d : X → ℝ} {s : ℝ} (hs : 0 ≤ s) (h : ∀ a, |d a| ≤ s) : nrm (diagonal d * P) ≤ s * nrm P := by
  refine Real.sqrt_le_iff.2 ⟨mul_nonneg hs (nrm_nonneg P), ?_⟩
  --> ⊢ fro (diagonal d * P) ≤ (s * nrm P) ^ 2
  simp only [mul_pow, nrm_sq, fro, diagonal_mul, Finset.mul_sum, ← sq_abs (d _)]
  --> ⊢ ∑ x, ∑ x_1, |d x| ^ 2 * P x x_1 ^ 2 ≤ ∑ x, ∑ i, s ^ 2 * P x i ^ 2
  gcongr
  --> x✝ : X;  a✝¹ : x✝ ∈ Finset.univ;  x : Y;  a✝ : x ∈ Finset.univ  ⊢ |d x✝| ≤ s
  exact h _

variable {C : Matrix X X ℝ} {c : Matrix Y Y ℝ}

omit [Fintype X] in
theorem psd_transpose (h : C.PosSemidef) : Cᵀ = C := isHermitian_iff_isSymm.1 h.1

theorem exists_psd_sqrt (h : C.PosSemidef) : ∃ S : Matrix X X ℝ, S.PosSemidef ∧ S * S = C := by
  classical
  exact psd_sqrt h

theorem fro_sylvester (hC : C.PosSemidef) (hc : c.PosSemidef) : fro (C * P) + fro (P * c) ≤ fro (C * P + P * c) := by
  suffices 0 ≤ ip (C * P) (P * c) by linarith [fro_add (C * P) (P * c)]
  obtain ⟨S, hS, rfl⟩ := exists_psd_sqrt hC
  --> S : Matrix X X ℝ;  hS : S.PosSemidef;  hC : (S * S).PosSemidef  ⊢ 0 ≤ ip (S * S * P) (P * c)
  obtain ⟨s, hs, rfl⟩ := exists_psd_sqrt hc
  --> s : Matrix Y Y ℝ;  hs : s.PosSemidef;  hc : (s * s).PosSemidef  ⊢ 0 ≤ ip (S * S * P) (P * (s * s))
  have := fro_nonneg (S * (P * s))
  --> this : 0 ≤ fro (S * (P * s))
  rwa [fro_eq, ip_mul_left, ip_comm, ← Matrix.mul_assoc, ← Matrix.mul_assoc, ip_mul_right, psd_transpose hS, psd_transpose hs,
    ip_comm, Matrix.mul_assoc P] at this

/-- The mixed residual is bounded by the two pure ones. -/
theorem fro_mixed_le (hC : C.PosSemidef) (hc : c.PosSemidef) :
    fro (C * R - R * c) ≤ 2 * (fro (Rᵀ * R - c * c) + fro (C * C - R * Rᵀ)) := by
  obtain ⟨S, hS, eS : _ = R * Rᵀ⟩ := exists_psd_sqrt (posSemidef_self_mul_conjTranspose R)
  --> S : Matrix X X ℝ;  hS : S.PosSemidef;  eS : S * S = R * Rᵀ
  obtain ⟨s, hs, es : _ = Rᵀ * R⟩ := exists_psd_sqrt (posSemidef_conjTranspose_mul_self R)
  --> s : Matrix Y Y ℝ;  hs : s.PosSemidef;  es : s * s = Rᵀ * R
  have h0 : S * R = R * s := by
    have h := fro_sylvester (S * R - R * s) hS hs
    --> h : fro (S * (S * R - R * s)) + fro ((S * R - R * s) * s) ≤ fro (S * (S * R - R * s) + (S * R - R * s) * s)
    rw [show S * (S * R - R * s) + (S * R - R * s) * s = 0 by
      rw [Matrix.mul_sub, Matrix.sub_mul, ← Matrix.mul_assoc S S, eS, Matrix.mul_assoc R s, es]; /-> ⊢ R * Rᵀ * R - S * (R * s) + (S * R * s - R * (Rᵀ * R)) = 0 -/ simp [Matrix.mul_assoc],
      show fro (0 : Matrix X Y ℝ) = 0 by simp [fro]] at h
    --> h : fro (S * (S * R - R * s)) + fro ((S * R - R * s) * s) ≤ 0
    have h1 := eq_zero_of_fro _ ((le_add_of_nonneg_right (fro_nonneg _)).trans h)
    --> h1 : S * (S * R - R * s) = 0
    have h2 := eq_zero_of_fro _ ((le_add_of_nonneg_left (fro_nonneg _)).trans h)
    --> h2 : (S * R - R * s) * s = 0
    refine sub_eq_zero.1 (eq_zero_of_fro _ ?_)
    --> ⊢ fro (S * R - R * s) ≤ 0
    rw [fro_eq, ip_sub, ip_mul_left _ S, ip_mul_right _ R, psd_transpose hS, psd_transpose hs, h1, h2, sub_self]
  have h1 := fro_sylvester (C - S) hC hS
  --> h1 : fro (C * (C - S)) + fro ((C - S) * S) ≤ fro (C * (C - S) + (C - S) * S)
  have h2 := fro_sylvester (s - c) hs hc
  --> h2 : fro (s * (s - c)) + fro ((s - c) * c) ≤ fro (s * (s - c) + (s - c) * c)
  rw [show C * (C - S) + (C - S) * S = C * C - R * Rᵀ by rw [← eS, mul_sub, sub_mul, sub_add_sub_cancel],
    fro_mul _ S, psd_transpose hS, eS, ← fro_mul] at h1
  --> h1 : fro (C * (C - S)) + fro ((C - S) * R) ≤ fro (C * C - R * Rᵀ)
  rw [show s * (s - c) + (s - c) * c = Rᵀ * R - c * c by rw [← es, mul_sub, sub_mul, sub_add_sub_cancel],
    fro_mul s, psd_transpose hs, es, ← fro_mul] at h2
  --> h2 : fro (R * (s - c)) + fro ((s - c) * c) ≤ fro (Rᵀ * R - c * c)
  rw [show C * R - R * c = (C - S) * R + R * (s - c) by rw [Matrix.mul_sub, Matrix.sub_mul, h0, sub_add_sub_cancel], fro_add]
  --> ⊢ fro ((C - S) * R) + 2 * ip ((C - S) * R) (R * (s - c)) + fro (R * (s - c)) ≤ …
  linarith [two_ip_le ((C - S) * R) (R * (s - c)), fro_nonneg (C * (C - S)), fro_nonneg ((s - c) * c)]

end BC.Plane
end

section -- BC.Plane.Chan
/-! Channels: the traces of their powers, from one trial vector. -/

namespace BC.Plane

open Real Matrix Kronecker

variable {A I X Y : Type*} [Fintype A] [Fintype I] [Fintype X] [Fintype Y]

/-- The channel `V ↦ ∑ α, N α * V * (M α)ᵀ`, as a matrix. -/
def chan (N : A → Matrix Y Y ℝ) (M : A → Matrix X X ℝ) : Matrix (Y × X) (Y × X) ℝ := ∑ α, N α ⊗ₖ M α

theorem chan_mulVec (N : A → Matrix Y Y ℝ) (M : A → Matrix X X ℝ) (V : Matrix Y X ℝ) :
    chan N M *ᵥ flat V = flat (∑ α, N α * V * (M α)ᵀ) := by
  ext p
  --> p : Y × X  ⊢ (chan N M *ᵥ flat V) p = flat (∑ α, N α * V * (M α)ᵀ) p
  rw [chan, sum_mulVec, flat, Finset.sum_apply, Matrix.sum_apply]
  --> ⊢ ∑ c, (kroneckerMap (fun x1 x2 => x1 * x2) (N c) (M c) *ᵥ flat V) p = ∑ c, (N c * V * (M c)ᵀ) p.1 p.2
  refine Finset.sum_congr rfl fun α _ => ?_
  --> α : A;  x✝ : α ∈ Finset.univ
  --> ⊢ (kroneckerMap (fun x1 x2 => x1 * x2) (N α) (M α) *ᵥ flat V) p = (N α * V * (M α)ᵀ) p.1 p.2
  simp only [mulVec, dotProduct, Fintype.sum_prod_type_right, mul_apply, Finset.sum_mul, kroneckerMap_apply, flat,
    transpose_apply, mul_right_comm _ (M _ _ _)]

omit [Fintype X] [Fintype Y] in
theorem chan_isSymm {N : A → Matrix Y Y ℝ} {M : A → Matrix X X ℝ} (τ : A ≃ A) (hN : ∀ α, (N α)ᵀ = N (τ α))
    (hM : ∀ α, (M α)ᵀ = M (τ α)) : (chan N M).IsSymm := by
  simp only [Matrix.IsSymm, chan, transpose_sum, ← kroneckerMap_transpose, hN, hM]
  --> ⊢ ∑ x, kroneckerMap (fun x1 x2 => x1 * x2) (N (τ x)) (M (τ x)) = ∑ α, kroneckerMap (fun x1 x2 => x1 * x2) (N α) (M α)
  exact τ.sum_comp fun α => N α ⊗ₖ M α

variable [DecidableEq I] [DecidableEq X] [DecidableEq Y] {Φ : Matrix I I ℝ} {θ F γ : ℝ} {n m : ℕ}

/-- A symmetric matrix of Frobenius norm at most `F`, whose second eigenvalue is at most `θ`. -/
structure Tame (Φ : Matrix I I ℝ) (θ F : ℝ) : Prop where
  symm : Φ.IsSymm
  fro : (Φ ^ 2).trace ≤ F ^ 2
  gap : ∃ e, ∀ v, e ⬝ᵥ v = 0 → v ⬝ᵥ Φ *ᵥ v ≤ θ * (v ⬝ᵥ v)

theorem trace_chan_sq_le {M : A → Matrix X X ℝ} (hF : ∑ α, fro (M α) ≤ F) : (chan M M ^ 2).trace ≤ F ^ 2 := by
  refine le_trans ?_ (pow_le_pow_left₀ (Finset.sum_nonneg fun α _ => fro_nonneg _) hF 2)
  --> ⊢ (chan M M ^ 2).trace ≤ (∑ i, fro (M i)) ^ 2
  simp only [chan, sq, Finset.sum_mul_sum, trace_sum, ← mul_kronecker_mul, trace_kronecker]
  --> ⊢ ∑ x, ∑ x_1, (M x * M x_1).trace * (M x * M x_1).trace ≤ ∑ i, ∑ j, fro (M i) * fro (M j)
  gcongr 2 with α _ β _
  --> α : A;  a✝¹ : α ∈ Finset.univ;  β : A;  a✝ : β ∈ Finset.univ
  --> ⊢ (M α * M β).trace * (M α * M β).trace ≤ fro (M α) * fro (M β)
  simpa only [sq, fro_transpose, ip_eq_trace, transpose_transpose] using ip_sq_le (M α) (M β)ᵀ

/-- The second eigenvalue of `H ⊗ 1 + 1 ⊗ H` is at most the trace of `H`. -/
theorem exists_lyapunov_gap {H : Matrix X X ℝ} (hH : H.PosSemidef) :
    ∃ e, ∀ V, ip e V = 0 → ip V (H * V) + ip V (V * H) ≤ H.trace * ip V V := by
  cases isEmpty_or_nonempty X
  --> h✝ : IsEmpty X
  · exact ⟨0, by simp [ip]⟩
  --> h✝ : Nonempty X
  obtain ⟨E⟩ := exists_eigen_of_psd hH
  --> E : Eigen H
  obtain ⟨i₀, hmax⟩ := Finite.exists_max E.lam
  --> i₀ : X;  hmax : ∀ (x : X), E.lam x ≤ E.lam i₀
  set O := Matrix.of E.vec
  have h1 : Oᵀ * O = 1 := Matrix.ext E.complete
  have h2 : H * Oᵀ = Oᵀ * diagonal E.lam := Matrix.ext fun a i => by rw [mul_diagonal, mul_comm]; /-> a i : X  ⊢ (H * Oᵀ) a i = E.lam i * Oᵀ a i -/ exact congrFun (E.eig i) a
  have h3 : O * H = diagonal E.lam * O := by simpa [psd_transpose hH] using congrArg transpose h2
  have h4 V V' : ip V V' = ip (O * V * Oᵀ) (O * V' * Oᵀ) := by
    rw [ip_mul_right, ip_mul_left, transpose_transpose, mul_assoc _ _ O, h1, mul_one, ← mul_assoc, h1, one_mul]
  refine ⟨Oᵀ * single i₀ i₀ 1 * O, fun V hV => ?_⟩
  --> V : Matrix X X ℝ;  hV : ip (Oᵀ * single i₀ i₀ 1 * O) V = 0
  rw [ip_comm, mul_assoc, ip_mul_left, ip_mul_right, transpose_transpose] at hV
  --> hV : ip (O * V * Oᵀ) (single i₀ i₀ 1) = 0
  rw [h4, h4 V, h4 V, ← mul_assoc O H, h3, ← mul_assoc O V, mul_assoc _ H, h2, ← mul_assoc (O * V), mul_assoc _ O,
    mul_assoc (diagonal _), (congrArg trace (pow_one H)).symm.trans (E.trace_pow 1)]
  --> ⊢ ip (O * V * Oᵀ) (diagonal E.lam * (O * V * Oᵀ)) + ip (O * V * Oᵀ) (O * V * Oᵀ * diagonal E.lam) ≤ (∑ i, E.lam i ^ 1) * ip (O * V * Oᵀ) (O * V * Oᵀ)
  generalize O * V * Oᵀ = W at hV
  --> W : Matrix X X ℝ;  hV : ip W (single i₀ i₀ 1) = 0
  --> ⊢ ip W (diagonal E.lam * W) + ip W (W * diagonal E.lam) ≤ (∑ i, E.lam i ^ 1) * ip W W
  replace hV : W i₀ i₀ = 0 := by simpa [ip_eq_trace, trace_mul_single] using hV
  simp only [ip, diagonal_mul, mul_diagonal, ← Finset.sum_add_distrib, pow_one, Finset.mul_sum]
  --> ⊢ ∑ x, ∑ x_1, (W x x_1 * (E.lam x * W x x_1) + W x x_1 * (W x x_1 * E.lam x_1)) ≤ ∑ x, ∑ i, (∑ x, E.lam x) * (W x i * W x i)
  gcongr with i _ j _
  --> i : X;  a✝¹ : i ∈ Finset.univ;  j : X;  a✝ : j ∈ Finset.univ
  --> ⊢ W i j * (E.lam i * W i j) + W i j * (W i j * E.lam j) ≤ (∑ x, E.lam x) * (W i j * W i j)
  have h5 {i j} := Finset.add_le_sum (fun i _ => E.lam_nonneg hH i) (Finset.mem_univ i) (Finset.mem_univ j)
  --> h5 : ∀ {i j : X}, i ≠ j → E.lam i + E.lam j ≤ ∑ k, E.lam k
  by_cases h : i = i₀ ∧ j = i₀
  --> h : i = i₀ ∧ j = i₀
  · simp [h, hV]
  --> h : ¬(i = i₀ ∧ j = i₀)
  have : E.lam i + E.lam j ≤ ∑ i, E.lam i := by rcases not_and_or.1 h with h | h <;> linarith [h5 h, hmax i, hmax j]
  linarith [mul_le_mul_of_nonneg_right this (mul_self_nonneg (W i j))]

theorem tame_chan {M : A → Matrix X X ℝ} (τ : A ≃ A) (hM : ∀ α, (M α)ᵀ = M (τ α)) (hF : ∑ α, fro (M α) ≤ F) :
    Tame (chan M M) (F / 2) F := by
  refine ⟨chan_isSymm τ hM hM, trace_chan_sq_le hF, ?_⟩
  --> ⊢ ∃ e, ∀ (v : X × X → ℝ), e ⬝ᵥ v = 0 → v ⬝ᵥ chan M M *ᵥ v ≤ F / 2 * v ⬝ᵥ v
  obtain ⟨e, he⟩ := exists_lyapunov_gap (H := ∑ α, M α * (M α)ᵀ) (posSemidef_sum _ fun α _ => posSemidef_self_mul_conjTranspose _)
  --> e : Matrix X X ℝ
  --> he : ∀ (V : Matrix X X ℝ), ip e V = 0 → ip V ((∑ α, M α * (M α)ᵀ) * V) + ip V (V * ∑ α, M α * (M α)ᵀ) ≤ (∑ α, M α * (M α)ᵀ).trace * ip V V
  refine ⟨flat e, fun v hv => ?_⟩
  --> v : X × X → ℝ;  hv : flat e ⬝ᵥ v = 0
  obtain ⟨V, rfl⟩ : ∃ V, v = flat V := ⟨of fun a b => v (a, b), rfl⟩
  --> ⊢ flat V ⬝ᵥ chan M M *ᵥ flat V ≤ F / 2 * flat V ⬝ᵥ flat V
  have h1 := (he V (flat_dot e V ▸ hv)).trans
    (mul_le_mul_of_nonneg_right (c := F) (by simpa only [trace_sum, fro_eq, ip_eq_trace] using hF) (fro_eq V ▸ fro_nonneg V))
  --> h1 : ip V ((∑ α, M α * (M α)ᵀ) * V) + ip V (V * ∑ α, M α * (M α)ᵀ) ≤ F * ip V V
  have h2 α : 2 * ip V (M α * V * (M α)ᵀ) ≤ ip V (M α * (M α)ᵀ * V) + ip V (V * (M (τ α) * (M (τ α))ᵀ)) := by
    have := two_ip_le ((M α)ᵀ * V) (V * (M α)ᵀ)
    --> this : 2 * ip ((M α)ᵀ * V) (V * (M α)ᵀ) ≤ fro ((M α)ᵀ * V) + fro (V * (M α)ᵀ)
    rwa [← hM, mul_assoc, ip_mul_left, mul_assoc, ip_mul_left V, ← mul_assoc, ip_mul_right V, transpose_transpose, ← fro_eq, ← fro_eq]
  have h3 := Finset.sum_le_sum (s := .univ) fun α _ => h2 α
  --> h3 : ∑ i, 2 * ip V (M i * V * (M i)ᵀ) ≤ ∑ i, (ip V (M i * (M i)ᵀ * V) + ip V (V * (M (τ i) * (M (τ i))ᵀ)))
  rw [Finset.sum_add_distrib, τ.sum_comp fun α => ip V (V * (M α * (M α)ᵀ))] at h3
  --> h3 : ∑ i, 2 * ip V (M i * V * (M i)ᵀ) ≤ ∑ x, ip V (M x * (M x)ᵀ * V) + ∑ i, ip V (V * (M i * (M i)ᵀ))
  simp only [← Finset.mul_sum, ← ip_sum, ← Finset.sum_mul] at h3
  --> h3 : 2 * ip V (∑ α, M α * V * (M α)ᵀ) ≤ ip V ((∑ i, M i * (M i)ᵀ) * V) + ip V (V * ∑ i, M i * (M i)ᵀ)
  rw [chan_mulVec, flat_dot, flat_dot]
  --> ⊢ ip V (∑ α, M α * V * (M α)ᵀ) ≤ F / 2 * ip V V
  linarith

theorem Tame.lam_le (h : Tame Φ θ F) (E : Eigen Φ) {i j : I} (hij : i ≠ j) (hj : θ < E.lam j) : E.lam i ≤ θ := by
  obtain ⟨e, he⟩ := h.gap
  --> e : I → ℝ;  he : ∀ (v : I → ℝ), e ⬝ᵥ v = 0 → v ⬝ᵥ Φ *ᵥ v ≤ θ * v ⬝ᵥ v
  have h0 : e ⬝ᵥ E.vec j ≠ 0 := fun h0 => hj.not_ge (by simpa [← E.lam_eq, E.unit] using he _ h0)
  have := he (E.vec i - (e ⬝ᵥ E.vec i / e ⬝ᵥ E.vec j) • E.vec j) (by simp [h0])
  --> this : (E.vec i - (e ⬝ᵥ E.vec i / e ⬝ᵥ E.vec j) • E.vec j) ⬝ᵥ Φ *ᵥ (E.vec i - (e ⬝ᵥ E.vec i / e ⬝ᵥ E.vec j) • E.vec j) ≤ θ * (E.vec i - (e ⬝ᵥ E.vec i / e ⬝ᵥ E.vec j) • E.vec j) ⬝ᵥ (E.vec i - (e ⬝ᵥ E.vec i / e ⬝ᵥ E.vec j) • E.vec j)
  generalize e ⬝ᵥ E.vec i / e ⬝ᵥ E.vec j = t at this
  --> t : ℝ
  --> this : (E.vec i - t • E.vec j) ⬝ᵥ Φ *ᵥ (E.vec i - t • E.vec j) ≤ θ * (E.vec i - t • E.vec j) ⬝ᵥ (E.vec i - t • E.vec j)
  simp only [sub_dotProduct, smul_dotProduct, E.coeff, dotProduct_sub, dotProduct_smul, E.orth, hij, hij.symm, if_true, if_false,
    smul_eq_mul] at this
  --> this : E.lam i * (1 - t * 0) - t * (E.lam j * (0 - t * 1)) ≤ θ * (1 - t * 0 - t * (0 - t * 1))
  linarith [mul_le_mul_of_nonneg_right hj.le (mul_self_nonneg t)]

theorem form_sq (h : Φ.IsSymm) (v : I → ℝ) : v ⬝ᵥ Φ ^ 2 *ᵥ v = (Φ *ᵥ v) ⬝ᵥ Φ *ᵥ v := by
  rw [sq, ← mulVec_mulVec, dotProduct_mulVec, ← mulVec_transpose, h]

/-- The constants of the step from a channel to rings. -/
def ChanConst (θ F : ℝ) (n : ℕ) (γ : ℝ) : Prop :=
  1 ≤ γ ∧ γ * θ ≤ (γ - 1) * 0.999 ∧ ∃ τ : ℝ, F ^ 2 ≤ 0.998 * (1 + τ) ∧ 0 ≤ τ ∧ τ ≤ 1 ∧ τ ^ (n / 2) ≤ n * 1e-27

theorem Tame.trace_le (h : Tame Φ θ F) (K : ChanConst θ F n γ) {v : I → ℝ} {m0 m1 m2 : ℝ} (h0 : v ⬝ᵥ v = exp m0)
    (h1 : v ⬝ᵥ Φ *ᵥ v = exp m1) (h2 : (Φ *ᵥ v) ⬝ᵥ Φ *ᵥ v = exp m2) (hρ : 0.999 * exp m0 ≤ exp m1) (hn : 0 < n) (hm : n ≤ m)
    (he : Even m) : (Φ ^ m).trace ≤ exp (m * (m1 - m0 + γ * (m2 - 2 * m1 + m0) + 1e-27)) := by
  obtain ⟨hγ, hθ, τ, hF, hτ0, hτ1, hτ⟩ := K
  --> hγ : 1 ≤ γ;  hθ : γ * θ ≤ (γ - 1) * 0.999;  τ : ℝ;  hF : F ^ 2 ≤ 0.998 * (1 + τ);  hτ0 : 0 ≤ τ
  --> hτ1 : τ ≤ 1;  hτ : τ ^ (n / 2) ≤ ↑n * 1e-27
  obtain ⟨E⟩ := exists_eigen h.symm
  --> E : Eigen Φ
  cases isEmpty_or_nonempty I
  --> h✝ : IsEmpty I
  · simp [exp_nonneg]
  --> h✝ : Nonempty I
  obtain ⟨i₀, hmax⟩ := Finite.exists_max E.lam
  --> i₀ : I;  hmax : ∀ (x : I), E.lam x ≤ E.lam i₀
  have hR := E.form_le hmax v
  --> hR : v ⬝ᵥ Φ *ᵥ v ≤ E.lam i₀ * v ⬝ᵥ v
  rw [h0, h1] at hR
  --> hR : rexp m1 ≤ E.lam i₀ * rexp m0
  have hl : 0.999 ≤ E.lam i₀ := le_of_mul_le_mul_right (hρ.trans hR) (exp_pos _)
  have hθl : θ < 0.999 := lt_of_mul_lt_mul_left (by linarith) (zero_le_one.trans hγ)
  obtain ⟨l, hl'⟩ : ∃ l, exp l = E.lam i₀ := ⟨_, exp_log (by linarith)⟩
  have hT := E.temple (θ := θ) (Λ := E.lam i₀) (fun i => by
    --> i : I  ⊢ 0 ≤ (E.lam i - θ) * (E.lam i - E.lam i₀)
    rcases eq_or_ne i i₀ with rfl | hi
    --> hmax : ∀ (x : I), E.lam x ≤ E.lam i;  hR : rexp m1 ≤ E.lam i * rexp m0;  hl : 0.999 ≤ E.lam i
    --> hl' : rexp l = E.lam i  ⊢ 0 ≤ (E.lam i - θ) * (E.lam i - E.lam i)
    · simp
    --> hi : i ≠ i₀
    exact mul_nonneg_of_nonpos_of_nonpos (sub_nonpos.2 (h.lam_le E hi (hθl.trans_le hl))) (sub_nonpos.2 (hmax i))) v
  --> hT : (θ + E.lam i₀) * v ⬝ᵥ Φ *ᵥ v ≤ v ⬝ᵥ Φ ^ 2 *ᵥ v + θ * E.lam i₀ * v ⬝ᵥ v
  rw [form_sq h.symm, h0, h1, h2, ← hl'] at hT
  --> hT : (θ + rexp l) * rexp m1 ≤ rexp m2 + θ * rexp l * rexp m0
  rw [← hl', ← exp_add, exp_le_exp] at hR
  --> hR : m1 ≤ l + m0
  rw [← le_div_iff₀ (exp_pos _), ← exp_sub] at hρ
  --> hρ : 0.999 ≤ rexp (m1 - m0)
  grw [← temple_log hγ hR (hθ.trans (mul_le_mul_of_nonneg_left hρ (sub_nonneg.2 hγ))) hT, mul_add, exp_add, exp_nat_mul,
    ← add_one_le_exp (m * _), ← (Nat.cast_le.2 hm : (n : ℝ) ≤ m), ← hτ, hl']
  --> ⊢ (Φ ^ m).trace ≤ E.lam i₀ ^ m * (τ ^ (n / 2) + 1)
  obtain ⟨k, rfl⟩ := he.two_dvd
  --> k : ℕ;  hm : n ≤ 2 * k;  he : Even (2 * k)
  --> ⊢ (Φ ^ (2 * k)).trace ≤ E.lam i₀ ^ (2 * k) * (τ ^ (n / 2) + 1)
  have hs := h.fro
  --> hs : (Φ ^ 2).trace ≤ F ^ 2
  rw [E.trace_pow, Fintype.sum_eq_add_sum_subtype_ne _ i₀] at hs ⊢
  --> hs : E.lam i₀ ^ 2 + ∑ i, E.lam ↑i ^ 2 ≤ F ^ 2
  --> ⊢ E.lam i₀ ^ (2 * k) + ∑ i, E.lam ↑i ^ (2 * k) ≤ E.lam i₀ ^ (2 * k) * (τ ^ (n / 2) + 1)
  have := (IsPowerSum.of_sum (fun i : {i // i ≠ i₀} => E.lam i ^ 2) (fun _ => sq_nonneg _) fun _ _ => rfl).le_pow
    (θ := τ * E.lam i₀ ^ 2) (by positivity) one_pos (show 1 ≤ k by omega) (by
      --> ⊢ ∑ i, (E.lam ↑i ^ 2) ^ 1 ≤ (τ * E.lam i₀ ^ 2) ^ 1
      simp only [pow_one]
      --> ⊢ ∑ x, E.lam ↑x ^ 2 ≤ τ * E.lam i₀ ^ 2
      linarith [mul_le_mul_of_nonneg_right (pow_le_pow_left₀ (by norm_num) hl 2) (add_nonneg zero_le_one hτ0)])
  --> this : ∑ i, (E.lam ↑i ^ 2) ^ k ≤ (τ * E.lam i₀ ^ 2) ^ k
  grw [mul_pow, pow_le_pow_of_le_one hτ0 hτ1 (show n / 2 ≤ k by omega)] at this
  --> this : ∑ i, (E.lam ↑i ^ 2) ^ k ≤ τ ^ (n / 2) * (E.lam i₀ ^ 2) ^ k
  simp only [pow_mul]
  --> ⊢ (E.lam i₀ ^ 2) ^ k + ∑ x, (E.lam ↑x ^ 2) ^ k ≤ (E.lam i₀ ^ 2) ^ k * (τ ^ (n / 2) + 1)
  linarith

theorem le_trace_pow (h : Φ.IsSymm) {v : I → ℝ} {m0 m2 : ℝ} (h0 : v ⬝ᵥ v = exp m0) (h2 : (Φ *ᵥ v) ⬝ᵥ Φ *ᵥ v = exp m2)
    (he : Even m) : exp (m * ((m2 - m0) / 2)) ≤ (Φ ^ m).trace := by
  have hP : (Φ ^ 2).PosSemidef := by simpa [h.eq, sq] using posSemidef_conjTranspose_mul_self Φ
  obtain ⟨E⟩ := exists_eigen_of_psd hP
  --> E : Eigen (Φ ^ 2)
  cases isEmpty_or_nonempty I
  --> h✝ : IsEmpty I
  · exact absurd (by simpa [dotProduct] using h0.symm) (exp_ne_zero m0)
  --> h✝ : Nonempty I
  obtain ⟨i₀, hmax⟩ := Finite.exists_max E.lam
  --> i₀ : I;  hmax : ∀ (x : I), E.lam x ≤ E.lam i₀
  obtain ⟨k, rfl⟩ := he.two_dvd
  --> k : ℕ;  he : Even (2 * k)  ⊢ rexp (↑(2 * k) * ((m2 - m0) / 2)) ≤ (Φ ^ (2 * k)).trace
  have hR := E.form_le hmax v
  --> hR : v ⬝ᵥ Φ ^ 2 *ᵥ v ≤ E.lam i₀ * v ⬝ᵥ v
  rw [form_sq h, h0, h2, ← div_le_iff₀ (exp_pos _), ← exp_sub] at hR
  --> hR : rexp (m2 - m0) ≤ E.lam i₀
  grw [pow_mul, E.trace_pow, ← pow_le_powerSum (E.lam_nonneg hP) i₀, ← hR, ← exp_nat_mul, exp_le_exp]
  --> ⊢ ↑(2 * k) * ((m2 - m0) / 2) ≤ ↑k * (m2 - m0)
  push_cast
  --> ⊢ 2 * ↑k * ((m2 - m0) / 2) ≤ ↑k * (m2 - m0)
  linarith

/-- Two nearly equal matrices make a small angle. -/
theorem near {P Q : Matrix Y X ℝ} {z e : ℝ} (hz : 0 < z) (hP : 0.998 * z ≤ fro P) (h : fro (Q - P) ≤ e * z) (he : e ≤ 1e-7) :
    0.999 * fro P ≤ ip P Q ∧ 0.998 * fro P ≤ fro Q ∧ log (fro Q) - 2 * log (ip P Q) + log (fro P) ∈ Set.Icc 0 (1.01 * e) := by
  have he0 : 0 ≤ e := nonneg_of_mul_nonneg_left ((fro_nonneg _).trans h) hz
  have hCS := ip_sq_le P Q
  --> hCS : ip P Q ^ 2 ≤ fro P * fro Q
  have h2 := two_ip_le P Q
  --> h2 : 2 * ip P Q ≤ fro P + fro Q
  rw [fro_sub, ip_comm] at h
  --> h : fro Q - 2 * ip P Q + fro P ≤ e * z
  generalize fro P = m0, ip P Q = m1, fro Q = m2 at *
  --> m0 m1 m2 : ℝ;  hP : 0.998 * z ≤ m0;  h : m2 - 2 * m1 + m0 ≤ e * z;  hCS : m1 ^ 2 ≤ m0 * m2
  --> h2 : 2 * m1 ≤ m0 + m2
  --> ⊢ 0.999 * m0 ≤ m1 ∧ 0.998 * m0 ≤ m2 ∧ log m2 - 2 * log m1 + log m0 ∈ Set.Icc 0 (1.01 * e)
  have p0 : 0 < m0 := by linarith
  have h3 : m0 * (m2 - 2 * m1 + m0) ≤ m0 * (e * (1.003 * m0)) := by grw [h]; gcongr; /-> ⊢ z ≤ 1.003 * m0 -/ linarith
  have h4 : m0 - m1 ≤ 0.001 * m0 :=
    le_of_sq_le_sq (by linarith [mul_le_mul_of_nonneg_right he (sq_nonneg m0), sq_nonneg m0]) (by positivity)
  have p1 : 0 < m1 := by linarith
  have p2 : 0 < m2 := by linarith
  rw [show log m2 - 2 * log m1 + log m0 = log (m0 * m2 / m1 ^ 2) by
    rw [log_div (by positivity) (by positivity), log_mul p0.ne' p2.ne', log_pow]; push_cast; /-> ⊢ log m2 - 2 * log m1 + log m0 = log m0 + log m2 - 2 * log m1 -/ ring]
  --> ⊢ 0.999 * m0 ≤ m1 ∧ 0.998 * m0 ≤ m2 ∧ log (m0 * m2 / m1 ^ 2) ∈ Set.Icc 0 (1.01 * e)
  refine ⟨by linarith, by linarith, log_nonneg ((one_le_div (by positivity)).2 hCS), (log_le_sub_one_of_pos (by positivity)).trans ?_⟩
  --> ⊢ m0 * m2 / m1 ^ 2 - 1 ≤ 1.01 * e
  rw [sub_le_iff_le_add, div_le_iff₀ (by positivity)]
  --> ⊢ m0 * m2 ≤ (1.01 * e + 1) * m1 ^ 2
  linarith [sq_nonneg (m0 - m1), mul_nonneg he0 (sq_nonneg m0), show e * (0.999 * m0) ^ 2 ≤ e * m1 ^ 2 by gcongr; /-> ⊢ 0.999 * m0 ≤ m1 -/ linarith]

/-- `M` is a trial state for the rows and `N` its image; `c` is a corner, `R` the corner with one more row,
and `C` the corner with one more row and column. -/
structure Corner (Z : ℕ → ℕ → ℝ) (M : A → Matrix X X ℝ) (N : A → Matrix Y Y ℝ) (c : Matrix X X ℝ) (R : Matrix Y X ℝ)
    (C : Matrix Y Y ℝ) : Prop where
  tori : Tori Z
  moments : ∀ n, 0 < n → Moments (Z n) (chan M M ^ n).trace (chan N M ^ n).trace (chan N N ^ n).trace
  symm : (chan N M).IsSymm
  c_psd : c.PosSemidef
  C_psd : C.PosSemidef
  eq0 : ∑ α, M α * (c * c) * (M α)ᵀ = Rᵀ * R
  eq1 : ∑ α, N α * (R * c) * (M α)ᵀ = C * R
  eq2 : ∑ α, N α * (R * Rᵀ) * (N α)ᵀ = C * C

/-- Admissible constants for `Corner.bounds`. tools/plane/const.py writes instances. -/
def Const (sa sb : ℕ) (seed θ F : ℝ) (L : ℕ) (a0 b0 b2 ε : ℝ) : Prop :=
  ∃ n κ γ eps, RowConst sa sb seed n κ L eps ∧ ChanConst θ F n γ ∧ γ ≤ 10 ∧ 1.01 * γ ≤ a0 ∧ 1.01 ≤ b0 ∧
    1.01 * (1 + κ * (γ - 1) - γ) ≤ b0 ∧ 1.01 * (1 + κ * γ) ≤ b2 ∧ κ * 2e-27 + eps ≤ ε

/-- Baxter's estimate of the free energy has an error that is quadratic in the residuals. -/
theorem Corner.bounds {Z : ℕ → ℕ → ℝ} {M : A → Matrix X X ℝ} {N : A → Matrix Y Y ℝ} {c R C} (h : Corner Z M N c R C)
    {seed a0 b0 b2 ε e0 e2 lo hi : ℝ} {L : ℕ} (K : Const sa sb seed θ F L a0 b0 b2 ε)
    (t0 : Tame (chan M M) θ F) (t2 : Tame (chan N N) θ F) (hz : 0 < fro (c * c))
    (r0 : fro (Rᵀ * R - c * c) ≤ e0 * fro (c * c)) (r2 : fro (C * C - R * Rᵀ) ≤ e2 * fro (c * c)) (he : e0 + e2 ≤ 1e-8)
    (hlo : lo ≤ log (ip (R * c) (C * R)) - 2 * log (fro (R * c)) + log (fro (c * c)) - a0 * e0 - 1e-27)
    (hhi : log (ip (R * c) (C * R)) - 2 * log (fro (R * c)) + log (fro (c * c)) + b0 * e0 + b2 * e2 + ε ≤ hi) {a b : ℕ}
    (ha : 0 < a) (hb : 0 < b) :
    exp (a * b * lo) ≤ Z a b ∧ (Z sa sb ≤ exp (sa * sb * (lo + seed)) → L ≤ a → L ≤ b → Z a b ≤ exp (a * b * hi)) := by
  obtain ⟨n, κ, γ, eps, KR, KC, hγ, ha0, hb0, hb0', hb2, hε⟩ := K
  --> n : ℕ;  κ γ eps : ℝ;  KR : RowConst sa sb seed n κ L eps;  KC : ChanConst θ F n γ;  hγ : γ ≤ 10
  --> ha0 : 1.01 * γ ≤ a0;  hb0 : 1.01 ≤ b0;  hb0' : 1.01 * (1 + κ * (γ - 1) - γ) ≤ b0
  --> hb2 : 1.01 * (1 + κ * γ) ≤ b2;  hε : κ * 2e-27 + eps ≤ ε
  have he0 : 0 ≤ e0 := nonneg_of_mul_nonneg_left ((fro_nonneg _).trans r0) hz
  have he2 : 0 ≤ e2 := nonneg_of_mul_nonneg_left ((fro_nonneg _).trans r2) hz
  have i2 : ip (c * c) (Rᵀ * R) = fro (R * c) := by rw [fro_mul, psd_transpose h.c_psd, ip_comm]
  have i4 : fro (Rᵀ * R) = fro (R * Rᵀ) := by
    rw [fro_mul, transpose_transpose, fro_eq]
  have i6 : ip (R * Rᵀ) (C * C) = fro (C * R) := by rw [fro_mul, psd_transpose h.C_psd, ip_comm]
  obtain ⟨u0, v0, s0⟩ := i4 ▸ i2 ▸ near hz (by linarith only [hz]) r0 (by linarith only [he, he2])
  --> u0 : 0.999 * fro (c * c) ≤ fro (R * c);  v0 : 0.998 * fro (c * c) ≤ fro (R * Rᵀ)
  --> s0 : log (fro (R * Rᵀ)) - 2 * log (fro (R * c)) + log (fro (c * c)) ∈ Set.Icc 0 (1.01 * e0)
  obtain ⟨u2, v2, s2⟩ := i6 ▸ near hz v0 r2 (by linarith only [he, he0])
  --> u2 : 0.999 * fro (R * Rᵀ) ≤ fro (C * R);  v2 : 0.998 * fro (R * Rᵀ) ≤ fro (C * C)
  --> s2 : log (fro (C * C)) - 2 * log (fro (C * R)) + log (fro (R * Rᵀ)) ∈ Set.Icc 0 (1.01 * e2)
  obtain ⟨-, -, s1⟩ := near (e := 2 * (e0 + e2)) hz (by linarith only [u0, hz])
    ((fro_mixed_le R h.C_psd h.c_psd).trans (by linarith only [r0, r2])) (by linarith only [he])
  --> s1 : log (fro (C * R)) - 2 * log (ip (R * c) (C * R)) + log (fro (R * c)) ∈ Set.Icc 0 (1.01 * (2 * (e0 + e2)))
  have ex (x : ℝ) (hx : 0 < x) : ∃ y, x = exp y := ⟨_, (exp_log hx).symm⟩
  obtain ⟨y0, x0⟩ := ex _ hz
  --> y0 : ℝ;  x0 : fro (c * c) = rexp y0
  obtain ⟨y2, x2⟩ := ex (fro (R * c)) (by linarith only [u0, hz])
  --> y2 : ℝ;  x2 : fro (R * c) = rexp y2
  obtain ⟨y4, x4⟩ := ex (fro (R * Rᵀ)) (by linarith only [v0, hz])
  --> y4 : ℝ;  x4 : fro (R * Rᵀ) = rexp y4
  obtain ⟨y6, x6⟩ := ex (fro (C * R)) (by linarith only [v0, u2, hz])
  --> y6 : ℝ;  x6 : fro (C * R) = rexp y6
  obtain ⟨y8, x8⟩ := ex (fro (C * C)) (by linarith only [v0, v2, hz])
  --> y8 : ℝ;  x8 : fro (C * C) = rexp y8
  simp only [x0, x2, x4, x6, x8, log_exp] at i2 i4 i6 u0 u2 s0 s1 s2 hlo hhi
  --> i2 : ip (c * c) (Rᵀ * R) = rexp y2;  i4 : fro (Rᵀ * R) = rexp y4;  i6 : ip (R * Rᵀ) (C * C) = rexp y6
  --> u0 : 0.999 * rexp y0 ≤ rexp y2;  u2 : 0.999 * rexp y4 ≤ rexp y6
  --> s0 : y4 - 2 * y2 + y0 ∈ Set.Icc 0 (1.01 * e0)
  --> s1 : y6 - 2 * log (ip (R * c) (C * R)) + y2 ∈ Set.Icc 0 (1.01 * (2 * (e0 + e2)))
  --> s2 : y8 - 2 * y6 + y4 ∈ Set.Icc 0 (1.01 * e2)
  --> hlo : lo ≤ log (ip (R * c) (C * R)) - 2 * y2 + y0 - a0 * e0 - 1e-27
  --> hhi : log (ip (R * c) (C * R)) - 2 * y2 + y0 + b0 * e0 + b2 * e2 + ε ≤ hi
  rw [fro_eq] at x0 x2 x4 x6 x8 i4
  --> x0 : ip (c * c) (c * c) = rexp y0;  x2 : ip (R * c) (R * c) = rexp y2
  --> x4 : ip (R * Rᵀ) (R * Rᵀ) = rexp y4;  x6 : ip (C * R) (C * R) = rexp y6
  --> x8 : ip (C * C) (C * C) = rexp y8;  i4 : ip (Rᵀ * R) (Rᵀ * R) = rexp y4
  rw [← h.eq0] at i2 i4
  --> i2 : ip (c * c) (∑ α, M α * (c * c) * (M α)ᵀ) = rexp y2
  --> i4 : ip (∑ α, M α * (c * c) * (M α)ᵀ) (∑ α, M α * (c * c) * (M α)ᵀ) = rexp y4
  rw [← h.eq1] at x6
  --> x6 : ip (∑ α, N α * (R * c) * (M α)ᵀ) (∑ α, N α * (R * c) * (M α)ᵀ) = rexp y6
  rw [← h.eq2] at i6 x8
  --> x8 : ip (∑ α, N α * (R * Rᵀ) * (N α)ᵀ) (∑ α, N α * (R * Rᵀ) * (N α)ᵀ) = rexp y8
  --> i6 : ip (R * Rᵀ) (∑ α, N α * (R * Rᵀ) * (N α)ᵀ) = rexp y6
  simp only [← flat_dot, ← chan_mulVec] at x0 x2 x4 x6 x8 i2 i4 i6
  --> x0 : flat (c * c) ⬝ᵥ flat (c * c) = rexp y0;  x2 : flat (R * c) ⬝ᵥ flat (R * c) = rexp y2
  --> x4 : flat (R * Rᵀ) ⬝ᵥ flat (R * Rᵀ) = rexp y4
  --> x6 : chan N M *ᵥ flat (R * c) ⬝ᵥ chan N M *ᵥ flat (R * c) = rexp y6
  --> x8 : chan N N *ᵥ flat (R * Rᵀ) ⬝ᵥ chan N N *ᵥ flat (R * Rᵀ) = rexp y8
  --> i2 : flat (c * c) ⬝ᵥ chan M M *ᵥ flat (c * c) = rexp y2
  --> i4 : chan M M *ᵥ flat (c * c) ⬝ᵥ chan M M *ᵥ flat (c * c) = rexp y4
  --> i6 : flat (R * Rᵀ) ⬝ᵥ chan N N *ᵥ flat (R * Rᵀ) = rexp y6
  have hn : 0 < n := KR.size.1
  have hM m (hm : n ≤ m) (ev : Even m) := (h.moments m (hn.trans_le hm)).mono
    (t0.trace_le KC x0 i2 i4 u0 hn hm ev) (le_trace_pow h.symm x2 x6 ev) (t2.trace_le KC x4 i6 x8 u2 hn hm ev)
  --> hM : ∀ (m : ℕ), n ≤ m → Even m → Moments (Z m) (rexp (↑m * (y2 - y0 + γ * (y4 - 2 * y2 + y0) + 1e-27))) (rexp (↑m * ((y6 - y2) / 2))) (rexp (↑m * (y6 - y4 + γ * (y8 - 2 * y6 + y4) + 1e-27)))
  have γ0 := zero_le_one.trans KC.1
  --> γ0 : 0 ≤ γ
  have κ0 : 0 ≤ κ := KR.gap.elim fun _ h => zero_le_one.trans h.2.2.2.2.2.1
  have low : lo ≤ (y6 - y2) / 2 - (y2 - y0 + γ * (y4 - 2 * y2 + y0) + 1e-27) := by
    linarith only [hlo, s1.1, mul_le_mul_of_nonneg_left s0.2 γ0, mul_le_mul_of_nonneg_left ha0 he0]
  rw [mul_assoc, mul_assoc _ _ hi, h.tori.comm]
  --> ⊢ rexp (↑a * (↑b * lo)) ≤ Z b a ∧ (… → L ≤ a → L ≤ b → Z b a ≤ rexp (↑a * (↑b * hi)))
  refine ⟨le_trans (by gcongr) (h.tori.lower hM ha hb), fun hs haL hbL =>
    (h.tori.upper KR (hM n le_rfl KR.size.2.1) ?_ (hs.trans (by gcongr)) haL hbL).2.trans ?_⟩
  --> hs : Z sa sb ≤ rexp (↑sa * ↑sb * (lo + seed));  haL : L ≤ a;  hbL : L ≤ b
  --> ⊢ y6 - y4 + γ * (y8 - 2 * y6 + y4) + 1e-27 - 2 * ((y6 - y2) / 2) + (y2 - y0 + γ * (y4 - 2 * y2 + y0) + 1e-27) ≤ 5e-7
  · linarith only [mul_le_mul_of_nonneg_left hγ (add_nonneg s0.1 s2.1), s0.2, s2.2, he, he0]
  --> hs : Z sa sb ≤ rexp (↑sa * ↑sb * (lo + seed));  haL : L ≤ a;  hbL : L ≤ b
  --> ⊢ rexp (↑a * (↑b * ((y6 - y2) / 2 - (y2 - y0 + γ * (y4 - 2 * y2 + y0) + 1e-27) + κ * (y6 - y4 + γ * (y8 - 2 * y6 + y4) + 1e-27 - 2 * ((y6 - y2) / 2) + (y2 - y0 + γ * (y4 - 2 * y2 + y0) + 1e-27)) + eps))) ≤ rexp (↑a * (↑b * hi))
  gcongr
  --> ⊢ … + eps ≤ hi
  linarith only [hhi, s1.2, hε, mul_le_mul_of_nonneg_left s2.2 (mul_nonneg κ0 γ0), mul_le_mul_of_nonneg_left hb2 he2,
    mul_le_mul_of_nonneg_left hb0' s0.1, mul_le_mul_of_nonneg_left s0.2 (sub_nonneg.2 hb0)]

end BC.Plane
end

section -- BC.Plane.Vertex
/-! Matrix product states on the half bonds, and their corners. -/

namespace BC.Plane

open Matrix Kronecker

variable {S A X Y : Type*} [Fintype S] [Fintype A] [Fintype X] [Fintype Y] {n : ℕ}

def mps (M : A → Matrix X X ℝ) (n : ℕ) (σ : Fin n → A) : ℝ := ∑ x : Fin n → X, ∏ i, M (σ i) (x i) (x (finRotate n i))

omit [Fintype S] in
theorem ringV_mulVec_mps (V : S → A → ℝ) (M : A → Matrix X X ℝ) :
    of (ringV V n) *ᵥ mps M n = mps (fun s => ∑ α, V s α • M α) n := by
  ext τ
  --> τ : Fin n → S  ⊢ (of (ringV V n) *ᵥ mps M n) τ = mps (fun s => ∑ α, V s α • M α) n τ
  simp only [mulVec, dotProduct, of_apply, ringV, mps, Finset.mul_sum, Matrix.sum_apply, Matrix.smul_apply, smul_eq_mul,
    Fintype.prod_sum, Finset.prod_mul_distrib]
  --> ⊢ ∑ i, ∑ i_1, (∏ i_2, V (τ i_2) (i i_2)) * ∏ i_2, M (i i_2) (i_1 i_2) (i_1 ((finRotate n) i_2)) = ∑ x, ∑ x_1, (∏ x, V (τ x) (x_1 x)) * ∏ x_2, M (x_1 x_2) (x x_2) (x ((finRotate n) x_2))
  rw [Finset.sum_comm]

omit [Fintype A] in
theorem mps_mul (N : A → Matrix Y Y ℝ) (M : A → Matrix X X ℝ) (σ : Fin n → A) :
    mps N n σ * mps M n σ = mps (fun α => N α ⊗ₖ M α) n σ := by
  simp only [mps, Finset.sum_mul_sum, ← Finset.prod_mul_distrib]
  --> ⊢ ∑ x, ∑ x_1, ∏ x_2, N (σ x_2) (x x_2) (x ((finRotate n) x_2)) * M (σ x_2) (x_1 x_2) (x_1 ((finRotate n) x_2)) = ∑ x, ∏ x_1, kroneckerMap (fun x1 x2 => x1 * x2) (N (σ x_1)) (M (σ x_1)) (x x_1) (x ((finRotate n) x_1))
  rw [← (Equiv.arrowProdEquivProdArrow _ _ _).symm.sum_comp, Fintype.sum_prod_type]
  --> ⊢ … = ∑ x, ∑ y, ∏ x_1, kroneckerMap (fun x1 x2 => x1 * x2) (N (σ x_1)) (M (σ x_1)) ((Equiv.arrowProdEquivProdArrow (Fin n) (fun i => Y) fun i => X).symm (x, y) x_1) ((Equiv.arrowProdEquivProdArrow (Fin n) (fun i => Y) fun i => X).symm (x, y) ((finRotate n) x_1))
  rfl

theorem mps_dot [DecidableEq X] [DecidableEq Y] (N : A → Matrix Y Y ℝ) (M : A → Matrix X X ℝ) (hn : 0 < n) :
    mps N n ⬝ᵥ mps M n = (chan N M ^ n).trace := by
  simp only [dotProduct, mps_mul]
  --> ⊢ ∑ x, mps (fun α => kroneckerMap (fun x1 x2 => x1 * x2) (N α) (M α)) n x = (chan N M ^ n).trace
  simp only [trace_pow_eq_sum _ hn, chan, mps, Matrix.sum_apply, Fintype.prod_sum]
  --> ⊢ ∑ x, ∑ x_1, ∏ x_2, kroneckerMap (fun x1 x2 => x1 * x2) (N (x x_2)) (M (x x_2)) (x_1 x_2) (x_1 ((finRotate n) x_2)) = ∑ x, ∑ x_1, ∏ i, kroneckerMap (fun x1 x2 => x1 * x2) (N (x_1 i)) (M (x_1 i)) (x i) (x ((finRotate n) i))
  rw [Finset.sum_comm]

omit [Fintype S] in
theorem ringW_eq_mps (w : S → ℝ) (U : A → S → ℝ) :
    ringW w (fun s t => ∑ α, U α s * U α t) n = mps (fun s => of fun β γ => w s * (U β s * U γ s)) n := by
  ext σ
  --> σ : Fin n → S
  --> ⊢ ringW w (fun s t => ∑ α, U α s * U α t) n σ = mps (fun s => of fun β γ => w s * (U β s * U γ s)) n σ
  simp only [ringW, mps, Finset.mul_sum, Fintype.prod_sum]
  --> ⊢ ∑ x, ∏ i, w (σ i) * (U (x i) (σ i) * U (x i) (σ ((finRotate n) i))) = ∑ x, ∏ x_1, of (fun β γ => w (σ x_1) * (U β (σ x_1) * U γ (σ x_1))) (x x_1) (x ((finRotate n) x_1))
  refine (Fintype.sum_equiv ((finRotate n).symm.arrowCongr (.refl A)) _ _ fun x => ?_).symm
  --> x : Fin n → A
  --> ⊢ … = ∏ i, w (σ i) * (U (((Equiv.symm (finRotate n)).arrowCongr (Equiv.refl A)) x i) (σ i) * U (((Equiv.symm (finRotate n)).arrowCongr (Equiv.refl A)) x i) (σ ((finRotate n) i)))
  simp only [of_apply, Equiv.arrowCongr_apply, Equiv.symm_symm, Function.comp_apply, Equiv.refl_apply, Finset.prod_mul_distrib,
    Equiv.prod_comp (finRotate n) fun i => U (x i) (σ i)]
  --> ⊢ (∏ x, w (σ x)) * ((∏ x_1, U (x x_1) (σ x_1)) * ∏ x_1, U (x ((finRotate n) x_1)) (σ x_1)) = (∏ x, w (σ x)) * ((∏ x_1, U (x ((finRotate n) x_1)) (σ x_1)) * ∏ x_1, U (x x_1) (σ x_1))
  ring

theorem trace_mul_pow_comm [DecidableEq X] [DecidableEq Y] (P : Matrix X Y ℝ) (Q : Matrix Y X ℝ) (hn : 0 < n) :
    ((P * Q) ^ n).trace = ((Q * P) ^ n).trace := by
  have h (k : ℕ) : (P * Q) ^ k * P = P * (Q * P) ^ k := by
    induction k with
    --> ⊢ (P * Q) ^ 0 * P = P * (Q * P) ^ 0
    | zero => simp
    --> ih : (P * Q) ^ k * P = P * (Q * P) ^ k  ⊢ (P * Q) ^ (k + 1) * P = P * (Q * P) ^ (k + 1)
    | succ k ih => simp only [pow_succ, ← Matrix.mul_assoc, ih]
  obtain ⟨k, rfl⟩ := Nat.exists_eq_add_one.2 hn
  --> k : ℕ;  hn : 0 < k + 1  ⊢ ((P * Q) ^ (k + 1)).trace = ((Q * P) ^ (k + 1)).trace
  rw [pow_succ, ← Matrix.mul_assoc, h, trace_mul_cycle, pow_succ']

/-- A plane model with site weights `w` and bond matrix `Uᵀ * U`, a boundary state `M`, and its corner `c`. -/
structure Trial (S A X : Type*) where
  w : S → ℝ
  U : A → S → ℝ
  M : A → Matrix X X ℝ
  c : X → ℝ

namespace Trial

variable [DecidableEq X] (T : Trial S A X)

def B (s t : S) : ℝ := ∑ α, T.U α s * T.U α t

def E (s : S) : Matrix X X ℝ := ∑ α, T.U α s • T.M α

def lift (s : S) : Matrix (A × X) X ℝ := of fun p b => if p.2 = b then T.U p.1 s else 0

def R : Matrix (A × X) X ℝ := of fun p b => T.c p.2 * T.M p.1 p.2 b

def C : Matrix (A × X) (A × X) ℝ := ∑ s, T.w s • (T.lift s * (T.E s * diagonal T.c * T.E s) * (T.lift s)ᵀ)

def N (α : A) : Matrix (A × X) (A × X) ℝ := ∑ s, (T.U α s * T.w s) • (T.lift s * T.E s * (T.lift s)ᵀ)

def res0 : Matrix X X ℝ := T.Rᵀ * T.R - diagonal T.c * diagonal T.c

def res2 : Matrix (A × X) (A × X) ℝ := T.C * T.C - T.R * T.Rᵀ

def z0 : ℝ := ∑ a, T.c a ^ 4

def z2 : ℝ := ∑ α, ∑ a, ∑ b, (T.c a * T.M α a b * T.c b) ^ 2

def z4 : ℝ := ∑ s, T.w s * ((diagonal T.c * T.E s) ^ 4).trace

structure Valid (F : ℝ) : Prop where
  w_pos : ∀ s, 0 < T.w s
  B_pos : ∀ s t, 0 < T.B s t
  symm : ∀ α, (T.M α)ᵀ = T.M α
  c_nonneg : ∀ a, 0 ≤ T.c a
  z0_pos : 0 < T.z0
  fro0 : ∑ α, fro (T.M α) ≤ F
  fro2 : ∑ s, ∑ t, T.w s * nrm (T.E s) * T.B s t ^ 3 * (T.w t * nrm (T.E t)) ≤ F

theorem lift_mul (s : S) (V : Matrix X Y ℝ) (p : A × X) (y : Y) : (T.lift s * V) p y = T.U p.1 s * V p.2 y := by
  simp [mul_apply, lift]

theorem mul_liftT (s : S) (V : Matrix Y X ℝ) (p : A × X) (y : Y) : (V * (T.lift s)ᵀ) y p = V y p.2 * T.U p.1 s := by
  simp [mul_apply, lift]

theorem liftT_mul (s : S) (V : Matrix (A × X) Y ℝ) (a : X) (y : Y) : ((T.lift s)ᵀ * V) a y = ∑ α, T.U α s * V (α, a) y := by
  simp [mul_apply, lift, Fintype.sum_prod_type]

theorem liftT_R (s : S) : (T.lift s)ᵀ * T.R = diagonal T.c * T.E s := by
  ext a b
  --> a b : X  ⊢ ((T.lift s)ᵀ * T.R) a b = (diagonal T.c * T.E s) a b
  simp only [liftT_mul, diagonal_mul, R, E, of_apply, Matrix.sum_apply, Matrix.smul_apply, smul_eq_mul, Finset.mul_sum, mul_left_comm]

theorem liftT_lift (s t : S) : (T.lift s)ᵀ * T.lift t = T.B s t • 1 := by
  ext a b
  --> a b : X  ⊢ ((T.lift s)ᵀ * T.lift t) a b = (T.B s t • 1) a b
  rw [liftT_mul]
  --> ⊢ ∑ α, T.U α s * T.lift t (α, a) b = (T.B s t • 1) a b
  simp [lift, B, one_apply]

theorem N_mul_R (α : A) (p : A × X) (b : X) : (T.N α * T.R) p b = T.C p (α, b) := by
  simp only [N, C, Matrix.sum_mul, Matrix.smul_mul, Matrix.sum_apply, Matrix.smul_apply, smul_eq_mul, mul_liftT]
  --> ⊢ ∑ x, T.U α x * T.w x * (T.lift x * T.E x * (T.lift x)ᵀ * T.R) p b = ∑ x, T.w x * ((T.lift x * (T.E x * diagonal T.c * T.E x)) p b * T.U α x)
  simp only [Matrix.mul_assoc, liftT_R]
  --> ⊢ ∑ x, T.U α x * T.w x * (T.lift x * (T.E x * (diagonal T.c * T.E x))) p b = ∑ x, T.w x * ((T.lift x * (T.E x * (diagonal T.c * T.E x))) p b * T.U α x)
  exact Finset.sum_congr rfl fun s _ => by ring

theorem N_eq : T.N = fun α => ∑ s, T.U α s • (of (fun β γ => T.w s * (T.U β s * T.U γ s)) ⊗ₖ T.E s) := by
  refine funext fun α => Finset.sum_congr rfl fun s _ => Matrix.ext fun p q => ?_
  --> α : A;  s : S;  x✝ : s ∈ Finset.univ;  p q : A × X
  --> ⊢ ((T.U α s * T.w s) • (T.lift s * T.E s * (T.lift s)ᵀ)) p q = (T.U α s • …) p q
  simp only [Matrix.smul_apply, smul_eq_mul, mul_liftT, lift_mul, kroneckerMap_apply, of_apply]
  --> ⊢ T.U α s * T.w s * (T.U p.1 s * T.E s p.2 q.2 * T.U q.1 s) = T.U α s * (T.w s * (T.U p.1 s * T.U q.1 s) * T.E s p.2 q.2)
  ring

theorem sum_fro_N : ∑ α, fro (T.N α) = ∑ s, ∑ t, T.w s * T.w t * T.B s t ^ 3 * ip (T.E s) (T.E t) := by
  have h s t : ip (T.lift t * T.E t * (T.lift t)ᵀ) (T.lift s * T.E s * (T.lift s)ᵀ) = T.B s t ^ 2 * ip (T.E s) (T.E t) := by
    rw [ip_mul_right, ip_mul_left, transpose_transpose, Matrix.mul_assoc, liftT_lift, ip_comm,
      show T.B t s = T.B s t by simp only [B, mul_comm]]
    --> ⊢ ip (T.E s) ((T.lift s)ᵀ * (T.lift t * T.E t * T.B s t • 1)) = T.B s t ^ 2 * ip (T.E s) (T.E t)
    simp only [← Matrix.mul_assoc, liftT_lift, Matrix.mul_smul, Matrix.smul_mul, Matrix.mul_one, Matrix.one_mul, ip_smul]
    --> ⊢ T.B s t * (T.B s t * ip (T.E s) (T.E t)) = T.B s t ^ 2 * ip (T.E s) (T.E t)
    ring
  have e (P : S → Matrix (A × X) (A × X) ℝ) (x : S → ℝ) Q : ip (∑ t, x t • P t) Q = ∑ t, x t * ip (P t) Q := by
    simp only [ip_comm _ Q, ip_sum, ip_smul]
  simp only [fro_eq, N, ip_sum, ip_smul]
  --> ⊢ ∑ α, ∑ x, T.U α x * T.w x * ip (∑ s, (T.U α s * T.w s) • (T.lift s * T.E s * (T.lift s)ᵀ)) (T.lift x * T.E x * (T.lift x)ᵀ) = …
  simp only [e, h, Finset.mul_sum]
  --> ⊢ ∑ x, ∑ x_1, ∑ i, T.U x x_1 * T.w x_1 * (T.U x i * T.w i * (T.B x_1 i ^ 2 * ip (T.E x_1) (T.E i))) = …
  rw [← Finset.sum_comm_cycle]
  --> ⊢ ∑ x, ∑ y, ∑ z, T.U z x * T.w x * (T.U z y * T.w y * (T.B x y ^ 2 * ip (T.E x) (T.E y))) = …
  refine Finset.sum_congr rfl fun s _ => Finset.sum_congr rfl fun t _ => ?_
  --> s : S;  x✝¹ : s ∈ Finset.univ;  t : S;  x✝ : t ∈ Finset.univ
  --> ⊢ ∑ z, T.U z s * T.w s * (T.U z t * T.w t * (T.B s t ^ 2 * ip (T.E s) (T.E t))) = …
  rw [pow_succ _ 2]
  --> ⊢ … = T.w s * T.w t * (T.B s t ^ 2 * T.B s t) * ip (T.E s) (T.E t)
  generalize T.B s t ^ 2 = x
  --> x : ℝ
  --> ⊢ ∑ z, T.U z s * T.w s * (T.U z t * T.w t * (x * ip (T.E s) (T.E t))) = T.w s * T.w t * (x * T.B s t) * ip (T.E s) (T.E t)
  simp only [B, Finset.mul_sum, Finset.sum_mul]
  --> ⊢ … = ∑ i, T.w s * T.w t * (x * (T.U i s * T.U i t)) * ip (T.E s) (T.E t)
  exact Finset.sum_congr rfl fun α _ => by ring

theorem z0_eq : fro (diagonal T.c * diagonal T.c) = T.z0 := by
  simp [fro, z0, diagonal_apply, ← sq (T.c _), ← pow_mul]

theorem z2_eq : fro (T.R * diagonal T.c) = T.z2 := by
  simp only [fro, z2, mul_diagonal, R, of_apply, Fintype.sum_prod_type]

variable {T} {F : ℝ} (h : T.Valid F)
include h

theorem Valid.E_symm (s : S) : (T.E s)ᵀ = T.E s := by simp only [E, transpose_sum, transpose_smul, h.symm]

theorem Valid.N_symm (α : A) : (T.N α)ᵀ = T.N α := by
  simp only [N, transpose_sum, transpose_smul, transpose_mul, transpose_transpose, h.E_symm, Matrix.mul_assoc]

theorem Valid.C_psd : T.C.PosSemidef := by
  refine posSemidef_sum _ fun s _ => .smul ?_ (h.w_pos s).le
  --> s : S;  x✝ : s ∈ Finset.univ  ⊢ (T.lift s * (T.E s * diagonal T.c * T.E s) * (T.lift s)ᵀ).PosSemidef
  simpa only [conjTranspose_eq_transpose_of_trivial, h.E_symm] using
    ((PosSemidef.diagonal h.c_nonneg).mul_mul_conjTranspose_same (T.E s)).mul_mul_conjTranspose_same (T.lift s)

theorem Valid.res2_symm : T.res2.IsSymm := by
  simp only [Matrix.IsSymm, res2, transpose_sub, transpose_mul, transpose_transpose, psd_transpose h.C_psd]

omit h in
theorem res0_symm : T.res0.IsSymm := by
  simp only [Matrix.IsSymm, res0, transpose_sub, transpose_mul, transpose_transpose, diagonal_transpose]

theorem Valid.z4_eq : ip (T.R * diagonal T.c) (T.C * T.R) = T.z4 := by
  simp only [C, Matrix.sum_mul, Matrix.smul_mul, ip_sum, ip_smul]
  --> ⊢ ∑ x, T.w x * ip (T.R * diagonal T.c) (T.lift x * (T.E x * diagonal T.c * T.E x) * (T.lift x)ᵀ * T.R) = T.z4
  refine Finset.sum_congr rfl fun s _ => congrArg _ ?_
  --> s : S;  x✝ : s ∈ Finset.univ
  --> ⊢ ip (T.R * diagonal T.c) (T.lift s * (T.E s * diagonal T.c * T.E s) * (T.lift s)ᵀ * T.R) = ((diagonal T.c * T.E s) ^ 4).trace
  rw [Matrix.mul_assoc, Matrix.mul_assoc, ip_mul_left, ← Matrix.mul_assoc, liftT_R, ip_eq_trace]
  --> ⊢ (diagonal T.c * T.E s * diagonal T.c * (T.E s * diagonal T.c * T.E s * (diagonal T.c * T.E s))ᵀ).trace = ((diagonal T.c * T.E s) ^ 4).trace
  simp only [transpose_mul, diagonal_transpose, h.E_symm, pow_succ, pow_zero, one_mul, mul_assoc]

theorem Valid.rp : RP T.w T.B := ⟨h.w_pos, h.B_pos, psd_of_gram T.U fun _ _ => rfl⟩

theorem Valid.fro_N : ∑ α, fro (T.N α) ≤ F := by
  grw [sum_fro_N, ← h.fro2]
  --> ⊢ ∑ s, ∑ t, T.w s * T.w t * T.B s t ^ 3 * ip (T.E s) (T.E t) ≤ ∑ s, ∑ t, T.w s * nrm (T.E s) * T.B s t ^ 3 * (T.w t * nrm (T.E t))
  gcongr 2 with s _ t _
  --> s : S;  a✝¹ : s ∈ Finset.univ;  t : S;  a✝ : t ∈ Finset.univ
  --> ⊢ T.w s * T.w t * T.B s t ^ 3 * ip (T.E s) (T.E t) ≤ T.w s * nrm (T.E s) * T.B s t ^ 3 * (T.w t * nrm (T.E t))
  linarith [mul_le_mul_of_nonneg_left (ip_le (T.E s) (T.E t)) (mul_pos (mul_pos (h.w_pos s) (h.w_pos t)) (pow_pos (h.B_pos s t) 3)).le]

variable [DecidableEq A] [Nonempty S]

theorem Valid.moments (hn : 0 < n) :
    Moments (Z2 T.w T.B n) (chan T.M T.M ^ n).trace (chan T.N T.M ^ n).trace (chan T.N T.N ^ n).trace := by
  classical
  let t := of (ringV T.U n) * diagonal (ringW T.w T.B n) * of (ringV (fun s α => T.U α s) n)
  have ht : t.PosSemidef := (PosSemidef.diagonal fun σ => ((h.rp.ring n).w_pos σ).le).mul_mul_conjTranspose_same _
  have e : t *ᵥ mps T.M n = mps T.N n := by
    rw [← mulVec_mulVec, ← mulVec_mulVec, ringV_mulVec_mps, N_eq, ← ringV_mulVec_mps T.U]
    --> ⊢ of (ringV T.U n) *ᵥ diagonal (ringW T.w T.B n) *ᵥ mps (fun s => ∑ α, T.U α s • T.M α) n = of (ringV T.U n) *ᵥ mps (fun s => kroneckerMap (fun x1 x2 => x1 * x2) (of fun β γ => T.w s * (T.U β s * T.U γ s)) (T.E s)) n
    refine congrArg _ (funext fun σ => ?_)
    --> σ : Fin n → S  ⊢ (diagonal (ringW T.w T.B n) *ᵥ …) σ = mps … n σ
    rw [mulVec_diagonal, ← mps_mul, ← ringW_eq_mps]
    --> ⊢ ringW T.w T.B n σ * mps (fun s => ∑ α, T.U α s • T.M α) n σ = ringW T.w (fun s t => ∑ α, T.U α s * T.U α t) n σ * mps T.E n σ
    rfl
  have := Moments.of_matrix (f := Z2 T.w T.B n) ht (fun a ha => ?_) (Z2_pos h.w_pos h.B_pos _ _) (mps T.M n)
  --> this : Moments (Z2 T.w T.B n) (mps T.M n ⬝ᵥ mps T.M n) (mps T.M n ⬝ᵥ t *ᵥ mps T.M n) (mps T.M n ⬝ᵥ t ^ 2 *ᵥ mps T.M n)
  · rwa [form_sq (psd_transpose ht), e, dotProduct_comm _ (mps T.N n), mps_dot _ _ hn, mps_dot _ _ hn, mps_dot _ _ hn] at this
  --> a : ℕ;  ha : 0 < a  ⊢ Z2 T.w T.B n a = (t ^ a).trace
  unfold t
  --> ⊢ Z2 T.w T.B n a = ((of (ringV T.U n) * diagonal (ringW T.w T.B n) * of (ringV (fun s α => T.U α s) n)) ^ a).trace
  rw [Z2_comm, Matrix.mul_assoc, trace_mul_pow_comm _ _ ha, Matrix.mul_assoc, trace_pow_eq_sum _ ha]
  --> ⊢ Z2 T.w T.B a n = ∑ σ, ∏ i, (diagonal (ringW T.w T.B n) * (of (ringV (fun s α => T.U α s) n) * of (ringV T.U n))) (σ i) (σ ((finRotate a) i))
  simp only [diagonal_mul]
  --> ⊢ Z2 T.w T.B a n = ∑ x, ∏ x_1, ringW T.w T.B n (x x_1) * … (x x_1) (x ((finRotate a) x_1))
  simp only [mul_apply, of_apply, ringV_comp]
  --> ⊢ Z2 T.w T.B a n = ∑ x, ∏ x_1, ringW T.w T.B n (x x_1) * ringV (fun s u => ∑ t, T.U t s * T.U t u) n (x x_1) (x ((finRotate a) x_1))
  rfl

theorem Valid.corner : Corner (Z2 T.w T.B) T.M T.N (diagonal T.c) T.R T.C := by
  have hR α a b : (diagonal T.c * T.M α) a b = T.R (α, a) b := diagonal_mul ..
  refine ⟨tori_of_rp h.rp, fun n => h.moments, chan_isSymm (.refl A) h.N_symm h.symm, .diagonal h.c_nonneg, h.C_psd, ?_, ?_, ?_⟩
  --> ⊢ ∑ α, T.M α * (diagonal T.c * diagonal T.c) * (T.M α)ᵀ = T.Rᵀ * T.R
  · trans ∑ α, (diagonal T.c * T.M α)ᵀ * (diagonal T.c * T.M α)
    --> ⊢ ∑ α, T.M α * (diagonal T.c * diagonal T.c) * (T.M α)ᵀ = ∑ α, (diagonal T.c * T.M α)ᵀ * (diagonal T.c * T.M α)
    · simp only [transpose_mul, diagonal_transpose, h.symm, mul_assoc]
    --> ⊢ ∑ α, (diagonal T.c * T.M α)ᵀ * (diagonal T.c * T.M α) = T.Rᵀ * T.R
    ext a b
    --> a b : X  ⊢ (∑ α, (diagonal T.c * T.M α)ᵀ * (diagonal T.c * T.M α)) a b = (T.Rᵀ * T.R) a b
    simp only [Matrix.sum_apply, hR, mul_apply (M := _ᵀ), transpose_apply, Fintype.sum_prod_type]
  --> ⊢ ∑ α, T.N α * (T.R * diagonal T.c) * (T.M α)ᵀ = T.C * T.R
  · trans ∑ α, T.N α * T.R * (diagonal T.c * T.M α)
    --> ⊢ ∑ α, T.N α * (T.R * diagonal T.c) * (T.M α)ᵀ = ∑ α, T.N α * T.R * (diagonal T.c * T.M α)
    · simp only [h.symm, Matrix.mul_assoc]
    --> ⊢ ∑ α, T.N α * T.R * (diagonal T.c * T.M α) = T.C * T.R
    ext p b
    --> p : A × X;  b : X  ⊢ (∑ α, T.N α * T.R * (diagonal T.c * T.M α)) p b = (T.C * T.R) p b
    simp only [Matrix.sum_apply, ← hR, ← N_mul_R, mul_apply (M := T.C), Fintype.sum_prod_type]
    --> ⊢ ∑ c, (T.N c * T.R * (diagonal T.c * T.M c)) p b = ∑ x, ∑ x_1, (T.N x * T.R) p x_1 * (diagonal T.c * T.M x) x_1 b
    rfl
  --> ⊢ ∑ α, T.N α * (T.R * T.Rᵀ) * (T.N α)ᵀ = T.C * T.C
  · trans ∑ α, T.N α * T.R * (T.N α * T.R)ᵀ
    --> ⊢ ∑ α, T.N α * (T.R * T.Rᵀ) * (T.N α)ᵀ = ∑ α, T.N α * T.R * (T.N α * T.R)ᵀ
    · simp only [transpose_mul, Matrix.mul_assoc]
    --> ⊢ ∑ α, T.N α * T.R * (T.N α * T.R)ᵀ = T.C * T.C
    nth_rw 2 [← psd_transpose h.C_psd]
    --> ⊢ ∑ α, T.N α * T.R * (T.N α * T.R)ᵀ = T.C * T.Cᵀ
    ext p q
    --> p q : A × X  ⊢ (∑ α, T.N α * T.R * (T.N α * T.R)ᵀ) p q = (T.C * T.Cᵀ) p q
    simp only [Matrix.sum_apply, N_mul_R, mul_apply (N := _ᵀ), transpose_apply, Fintype.sum_prod_type]

open Real in
/-- The two-dimensional theorem. -/
theorem Valid.bounds {seed a0 b0 b2 ε e0 e2 lo hi : ℝ} {sa sb L : ℕ} (K : Const sa sb seed (F / 2) F L a0 b0 b2 ε)
    (r0 : fro T.res0 ≤ e0 * T.z0) (r2 : fro T.res2 ≤ e2 * T.z0) (he : e0 + e2 ≤ 1e-8)
    (hlo : lo ≤ log T.z4 - 2 * log T.z2 + log T.z0 - a0 * e0 - 1e-27)
    (hhi : log T.z4 - 2 * log T.z2 + log T.z0 + b0 * e0 + b2 * e2 + ε ≤ hi) {a b : ℕ} (ha : 0 < a) (hb : 0 < b) :
    exp (a * b * lo) ≤ Z2 T.w T.B a b ∧
      (Z2 T.w T.B sa sb ≤ exp (sa * sb * (lo + seed)) → L ≤ a → L ≤ b → Z2 T.w T.B a b ≤ exp (a * b * hi)) := by
  rw [← z0_eq] at r0 r2
  --> r0 : fro T.res0 ≤ e0 * fro (diagonal T.c * diagonal T.c)
  --> r2 : fro T.res2 ≤ e2 * fro (diagonal T.c * diagonal T.c)
  rw [← z0_eq, ← z2_eq, ← h.z4_eq] at hlo hhi
  --> hlo : lo ≤ log (ip (T.R * diagonal T.c) (T.C * T.R)) - 2 * log (fro (T.R * diagonal T.c)) + log (fro (diagonal T.c * diagonal T.c)) - a0 * e0 - 1e-27
  --> hhi : log (ip (T.R * diagonal T.c) (T.C * T.R)) - 2 * log (fro (T.R * diagonal T.c)) + log (fro (diagonal T.c * diagonal T.c)) + b0 * e0 + b2 * e2 + ε ≤ hi
  exact h.corner.bounds K (tame_chan (.refl A) h.symm h.fro0) (tame_chan (.refl A) h.N_symm h.fro_N) (T.z0_eq ▸ h.z0_pos)
    r0 r2 he hlo hhi ha hb

end Trial

end BC.Plane
end

section -- BC.Eng.Defs
/-! The exact quantities that the engine approximates. Owner: helper5. -/

namespace BC.Eng

open Finset

noncomputable section

/-- A plane model whose bond matrix is a Kronecker product of three factors, of sizes `r 0`, `r 1`, `r 2`, and a trial state. -/
structure Data where
  r : ℕ → ℕ
  chi : ℕ
  u : ℕ → ℕ → ℕ → ℝ
  w : ℕ → ℝ
  c : ℕ → ℝ
  M : ℕ → ℕ → ℕ → ℝ

/-- A family of vectors: the first index is a site or bond state. -/
abbrev Fam := ℕ → ℕ → ℝ

def diag (c : ℕ → ℝ) (x : Fam) : Fam := fun s a => c a * x s a

def scale (w : ℕ → ℝ) (x : Fam) : Fam := fun s a => w s * x s a

def bcast (x : Fam) : Fam := fun _ a => x 0 a

namespace Data

variable (D : Data)

def q : ℕ := D.r 0 * (D.r 1 * D.r 2)

def stride (f : ℕ) : ℕ := if f = 0 then D.r 1 * D.r 2 else if f = 1 then D.r 2 else 1

def dig (f s : ℕ) : ℕ := s / D.stride f % D.r f

/-- The Kronecker product of `K 0`, `K 1`, `K 2`. -/
def tensor (K : ℕ → Fam) : Fam := fun s t => ∏ f ∈ range 3, K f (D.dig f s) (D.dig f t)

def ut (f : ℕ) : Fam := fun s α => D.u f α s

def b (f : ℕ) : Fam := fun s t => ∑ α ∈ range (D.r f), D.u f α s * D.u f α t

def E (s : ℕ) : Fam := fun a b => ∑ α ∈ range D.q, D.tensor D.u α s * D.M α a b

def trial : Plane.Trial (Fin D.q) (Fin D.q) (Fin D.chi) where
  w s := D.w s
  U α s := D.tensor D.u α s
  M α := Matrix.of fun a b => D.M α a b
  c a := D.c a

def stage (K : Fam) (f : ℕ) (x : Fam) : Fam :=
  fun s a => ∑ k ∈ range (D.r f), K (D.dig f s) k * x (s - D.dig f s * D.stride f + k * D.stride f) a

def kron (K : ℕ → Fam) (x : Fam) : Fam := D.stage (K 2) 2 (D.stage (K 1) 1 (D.stage (K 0) 0 x))

def pass (A : ℕ → Fam) (x : Fam) : Fam := fun s a => ∑ k ∈ range D.chi, A s a k * x s k

/-- `c / 2`. The engine's numbers are below 1, so it computes half of each residual. -/
def ch (a : ℕ) : ℝ := D.c a / 2

def halfSum (x : Fam) : Fam := fun _ a => ∑ s ∈ range D.q, 1 / 2 * x s a

def mulG (c : ℕ → ℝ) (x : Fam) : Fam := scale D.w (D.pass D.E (diag c (D.pass D.E x)))

def mulR (x : Fam) : Fam := diag D.c (D.pass D.M (bcast x))

def halfRT (x : Fam) : Fam := D.halfSum (D.pass D.M (diag D.c x))

def halfCC (x : Fam) : Fam := D.kron D.u (D.mulG D.c (D.kron D.b (D.mulG D.ch (D.kron D.ut x))))

/-- The weights of the indices `a + j` in the closed walks whose least index is `a`. -/
def pc (a j : ℕ) : ℝ := if j = 0 then D.ch a else D.c (a + j)

def py (s a j : ℕ) : ℝ := ∑ k ∈ range (D.chi - a), D.E s (a + j) (a + k) * (D.pc a k * D.E s a (a + k))

def peel (s a : ℕ) : ℝ :=
  4 * ∑ j ∈ range (D.chi - a), D.pc a j * D.py s a j * D.py s a j + (D.c a * D.E s a a) ^ 2 * D.py s a 0

end Data

open Matrix in
/-- Two rounded products with `S • A`, starting from `x`, have squared norms at most `t1` and `t2`. -/
def Kry {I : Type} [Fintype I] (A : Matrix I I ℝ) (x : I → ℝ) (S η t1 t2 : ℝ) : Prop :=
  ∃ y z : I → ℝ, (∀ i, |y i - S * (A *ᵥ x) i| ≤ η) ∧ (∀ i, |z i - S * (A *ᵥ y) i| ≤ η) ∧
    ∑ i, y i ^ 2 ≤ t1 ∧ ∑ i, z i ^ 2 ≤ t2

end

end BC.Eng
end

section -- BC.Eng.Word
/-! Two-word fixed point arithmetic. -/

namespace BC.Eng

open Finset Numerics

variable {h l x xl y yl i j st n : ℕ} {ah al bh bl : ℕ → ℕ} {e e' X Y : ℝ}

abbrev InR (h : ℕ) : Prop := en_dist h + 1 < 4503599627370496

def Near (h l : ℕ) (e x : ℝ) : Prop := InR h ∧ |en_val h l - x| ≤ e

theorem flag {p : Prop} [Decidable p] (h : (if p then n else 1) = 0) : p ∧ n = 0 := by grind

theorem ulp_pos : 0 < en_ulp := by unfold en_ulp; /-> ⊢ 0 < 1 / 10141204801825835211973625643008 -/ positivity

theorem InR.bounds (H : InR h) : 2 ≤ h ∧ h + 2 ≤ 9007199254740992 := by unfold InR en_dist at H; /-> H : max h 4503599627370496 - min h 4503599627370496 + 1 < 4503599627370496 -/ omega

theorem dist_cast (h : ℕ) : (en_dist h : ℝ) = |(h : ℝ) - 4503599627370496| := by
  rw [en_dist, Nat.cast_sub min_le_max, Nat.cast_max, Nat.cast_min, max_sub_min_eq_abs', Nat.cast_ofNat]

theorem val_zero (h : ℕ) : en_val h 0 = h / 2 ^ 52 - 1 := by simp [en_val, en_ulp]; /-> ⊢ ↑h * 2251799813685248 * 10141204801825835211973625643008⁻¹ = ↑h / 2 ^ 52 -/ ring

theorem val_le (h l : ℕ) : |en_val h l| ≤ (en_dist h + 1) / 2 ^ 52 := by
  have h1 := abs_le.1 (dist_cast h).ge
  --> h1 : -↑(en_dist h) ≤ ↑h - 4503599627370496 ∧ ↑h - 4503599627370496 ≤ ↑(en_dist h)
  have h2 : ((l % 2251799813685248 : ℕ) : ℝ) < 2251799813685248 := mod_cast Nat.mod_lt _ (by norm_num)
  rw [abs_le, en_val, en_ulp]
  --> ⊢ -((↑(en_dist h) + 1) / 2 ^ 52) ≤ (↑h * 2251799813685248 + ↑(l % 2251799813685248)) * (1 / 10141204801825835211973625643008) - 1 ∧ (↑h * 2251799813685248 + ↑(l % 2251799813685248)) * (1 / 10141204801825835211973625643008) - 1 ≤ (↑(en_dist h) + 1) / 2 ^ 52
  constructor <;> linarith [(l % 2251799813685248).cast_nonneg (α := ℝ)]

theorem InR.near (H : InR h) (l : ℕ) : Near h l 0 (en_val h l) := ⟨H, by simp⟩

theorem Near.mono (H : Near h l e X) (he : e ≤ e') : Near h l e' X := ⟨H.1, H.2.trans he⟩

theorem Near.congr (H : Near h l e X) (he : X = Y) : Near h l e Y := he ▸ H

theorem Near.le_dist (H : Near h l e X) (he : e ≤ 1 / 4503599627370496) (hn : en_dist h + 2 ≤ n * 67108864) : |X| ≤ n / 2 ^ 26 := by
  rify at hn
  --> hn : ↑(en_dist h) + 2 ≤ ↑n * 67108864
  linarith [val_le h l, H.2, abs_sub_abs_le_abs_sub X (en_val h l), abs_sub_comm X (en_val h l)]

theorem Near.le_mag (H : Near h l e X) (he : e ≤ 1 / 4503599627370496) : |X| ≤ en_mag h / 2 ^ 26 := H.le_dist he (by unfold en_mag; /-> ⊢ en_dist h + 2 ≤ (en_dist h / 67108864 + 2) * 67108864 -/ omega)

theorem Near.le_one (H : Near h l e X) (he : e ≤ 1 / 4503599627370496) : |X| ≤ 1 :=
  (H.le_dist (n := 67108864) he (by have : _ < _ := H.1; omega)).trans (by norm_num)

theorem Near.le_sq (H : Near h l e X) (he : e ≤ 1 / 4503599627370496) : X ^ 2 ≤ en_sq h / 4503599627370496 := by
  grw [← sq_abs, H.le_mag he, en_sq, Nat.cast_mul]
  --> ⊢ (↑(en_mag h) / 2 ^ 26) ^ 2 ≤ ↑(en_mag h) * ↑(en_mag h) / 4503599627370496
  linarith

theorem InR.le_one (H : InR h) (l : ℕ) : |en_val h l| ≤ 1 := (H.near l).le_one (by norm_num)

theorem ulp_le : en_ulp ≤ 1 / 4503599627370496 := by norm_num [en_ulp]

theorem split (x m : ℕ) (hm : 0 < m := by norm_num) : ∃ a b : ℕ, x / m = a ∧ x % m = b ∧ (x : ℝ) = a * m + b ∧ (0 : ℝ) ≤ b ∧ (b : ℝ) ≤ m - 1 :=
  ⟨_, _, rfl, rfl, mod_cast (Nat.div_add_mod' ..).symm, by positivity, le_sub_iff_add_le.2 (mod_cast Nat.mod_lt x hm)⟩

theorem mul_words (hx : InR x) (hy : InR y) (xl yl : ℕ) :
    |((en_hi x y - 4503599627370498) * 2 ^ 51 + en_lo x xl y yl) * en_ulp - en_val x xl * en_val y yl| ≤ 2 * en_ulp := by
  obtain ⟨x2, x3⟩ := hx.bounds
  --> x2 : 2 ≤ x;  x3 : x + 2 ≤ 9007199254740992
  obtain ⟨y2, y3⟩ := hy.bounds
  --> y2 : 2 ≤ y;  y3 : y + 2 ≤ 9007199254740992
  obtain ⟨-, u, -, hu, -, u2, u3⟩ := split xl 2251799813685248
  --> u : ℕ;  hu : xl % 2251799813685248 = u;  u2 : 0 ≤ ↑u;  u3 : ↑u ≤ ↑2251799813685248 - 1
  obtain ⟨-, v, -, hv, -, v2, v3⟩ := split yl 2251799813685248
  --> v : ℕ;  hv : yl % 2251799813685248 = v;  v2 : 0 ≤ ↑v;  v3 : ↑v ≤ ↑2251799813685248 - 1
  obtain ⟨x1, x0, e1, e2, ex, x4, x5⟩ := split x 67108864
  --> x1 x0 : ℕ;  e1 : x / 67108864 = x1;  e2 : x % 67108864 = x0;  ex : ↑x = ↑x1 * ↑67108864 + ↑x0
  --> x4 : 0 ≤ ↑x0;  x5 : ↑x0 ≤ ↑67108864 - 1
  obtain ⟨y1, y0, e3, e4, ey, y4, y5⟩ := split y 67108864
  --> y1 y0 : ℕ;  e3 : y / 67108864 = y1;  e4 : y % 67108864 = y0;  ey : ↑y = ↑y1 * ↑67108864 + ↑y0
  --> y4 : 0 ≤ ↑y0;  y5 : ↑y0 ≤ ↑67108864 - 1
  obtain ⟨u1, u0, e5, e6, eu, u4, u5⟩ := split u 67108864
  --> u1 u0 : ℕ;  e5 : u / 67108864 = u1;  e6 : u % 67108864 = u0;  eu : ↑u = ↑u1 * ↑67108864 + ↑u0
  --> u4 : 0 ≤ ↑u0;  u5 : ↑u0 ≤ ↑67108864 - 1
  obtain ⟨v1, v0, e7, e8, ev, v4, v5⟩ := split v 67108864
  --> v1 v0 : ℕ;  e7 : v / 67108864 = v1;  e8 : v % 67108864 = v0;  ev : ↑v = ↑v1 * ↑67108864 + ↑v0
  --> v4 : 0 ≤ ↑v0;  v5 : ↑v0 ≤ ↑67108864 - 1
  obtain ⟨c1, c0, e9, e10, ec, c4, c5⟩ := split (x1 * y0 + x0 * y1) 67108864
  --> c1 c0 : ℕ;  e9 : (x1 * y0 + x0 * y1) / 67108864 = c1;  e10 : (x1 * y0 + x0 * y1) % 67108864 = c0
  --> ec : ↑(x1 * y0 + x0 * y1) = ↑c1 * ↑67108864 + ↑c0;  c4 : 0 ≤ ↑c0;  c5 : ↑c0 ≤ ↑67108864 - 1
  obtain ⟨d1, d0, e11, -, ed, d4, d5⟩ := split (c0 * 67108864 + x0 * y0) 2
  --> d1 d0 : ℕ;  e11 : (c0 * 67108864 + x0 * y0) / 2 = d1
  --> ed : ↑(c0 * 67108864 + x0 * y0) = ↑d1 * ↑2 + ↑d0;  d4 : 0 ≤ ↑d0;  d5 : ↑d0 ≤ ↑2 - 1
  obtain ⟨f1, f0, e12, -, ef, f4, f5⟩ := split (x1 * v0 + x0 * v1 + y1 * u0 + y0 * u1) 67108864
  --> f1 f0 : ℕ;  e12 : (x1 * v0 + x0 * v1 + y1 * u0 + y0 * u1) / 67108864 = f1
  --> ef : ↑(x1 * v0 + x0 * v1 + y1 * u0 + y0 * u1) = ↑f1 * ↑67108864 + ↑f0;  f4 : 0 ≤ ↑f0
  --> f5 : ↑f0 ≤ ↑67108864 - 1
  simp only [← hu, ← hv, Nat.mod_mod_of_dvd _ (by norm_num : 67108864 ∣ 2251799813685248)] at e6 e8
  --> e6 : xl % 67108864 = u0;  e8 : yl % 67108864 = v0
  simp only [en_hi, en_lo, en_val, en_ulp, Nat.mod_eq_of_lt (Nat.lt_of_succ_lt x3), Nat.mod_eq_of_lt (Nat.lt_of_succ_lt y3),
    hu, hv, e1, e2, e3, e4, e5, e6, e7, e8, e9, e10, e11, e12]
  --> ⊢ |((↑(x1 * y1 + c1 + 9007199254740992 - (x + y)) - 4503599627370498) * 2 ^ 51 + ↑(d1 + x1 * v1 + y1 * u1 + f1 + (4503599627370498 - (u + v)))) * (1 / 10141204801825835211973625643008) - ((↑x * 2251799813685248 + ↑u) * (1 / 10141204801825835211973625643008) - 1) * ((↑y * 2251799813685248 + ↑v) * (1 / 10141204801825835211973625643008) - 1)| ≤ 2 * (1 / 10141204801825835211973625643008)
  rify at x2 x3 y2 y3
  --> x2 : 2 ≤ ↑x;  x3 : ↑x + 2 ≤ 9007199254740992;  y2 : 2 ≤ ↑y;  y3 : ↑y + 2 ≤ 9007199254740992
  push_cast at ex ey eu ev ec ed ef u3 v3 x5 y5 u5 v5 c5 d5 f5
  --> u3 : ↑u ≤ 2251799813685248 - 1;  v3 : ↑v ≤ 2251799813685248 - 1;  ex : ↑x = ↑x1 * 67108864 + ↑x0
  --> x5 : ↑x0 ≤ 67108864 - 1;  ey : ↑y = ↑y1 * 67108864 + ↑y0;  y5 : ↑y0 ≤ 67108864 - 1
  --> eu : ↑u = ↑u1 * 67108864 + ↑u0;  u5 : ↑u0 ≤ 67108864 - 1;  ev : ↑v = ↑v1 * 67108864 + ↑v0
  --> v5 : ↑v0 ≤ 67108864 - 1;  c5 : ↑c0 ≤ 67108864 - 1;  d5 : ↑d0 ≤ 2 - 1;  f5 : ↑f0 ≤ 67108864 - 1
  --> ec : ↑x1 * ↑y0 + ↑x0 * ↑y1 = ↑c1 * 67108864 + ↑c0;  ed : ↑c0 * 67108864 + ↑x0 * ↑y0 = ↑d1 * 2 + ↑d0
  --> ef : ↑x1 * ↑v0 + ↑x0 * ↑v1 + ↑y1 * ↑u0 + ↑y0 * ↑u1 = ↑f1 * 67108864 + ↑f0
  have h1 := mul_nonneg (sub_nonneg.2 x2) (sub_nonneg.2 y2)
  --> h1 : 0 ≤ (↑x - 2) * (↑y - 2)
  have h2 := mul_nonneg (sub_nonneg.2 x3) (sub_nonneg.2 y3)
  --> h2 : 0 ≤ (9007199254740992 - (↑x + 2)) * (9007199254740992 - (↑y + 2))
  rw [ex, ey] at h1 h2
  --> h1 : 0 ≤ (↑x1 * 67108864 + ↑x0 - 2) * (↑y1 * 67108864 + ↑y0 - 2)
  --> h2 : 0 ≤ (9007199254740992 - (↑x1 * 67108864 + ↑x0 + 2)) * (9007199254740992 - (↑y1 * 67108864 + ↑y0 + 2))
  rw [Nat.cast_sub (by rify; rw [ex, ey]; /-> ⊢ ↑x1 * 67108864 + ↑x0 + (↑y1 * 67108864 + ↑y0) ≤ ↑x1 * ↑y1 + ↑c1 + 9007199254740992 -/ linarith only [h1, h2, ec, c5, mul_le_mul x5 y5 y4 (x4.trans x5)]),
    Nat.cast_add _ (_ - _), Nat.cast_sub (by rify; linarith only [u3, v3]), abs_le]
  have h3 := mul_le_mul u3 v3 v2 (u2.trans u3)
  --> h3 : ↑u * ↑v ≤ (2251799813685248 - 1) * (2251799813685248 - 1)  ⊢ (long)
  have h4 := mul_nonneg u2 v2
  --> h4 : 0 ≤ ↑u * ↑v  ⊢ (long)
  push_cast [ex, ey, eu, ev] at h3 h4 ⊢
  --> h3 : (↑u1 * 67108864 + ↑u0) * (↑v1 * 67108864 + ↑v0) ≤ (2251799813685248 - 1) * (2251799813685248 - 1)
  --> h4 : 0 ≤ (↑u1 * 67108864 + ↑u0) * (↑v1 * 67108864 + ↑v0)  ⊢ (long)
  constructor
  --> ⊢ -(2 * …) ≤ ((↑x1 * ↑y1 + ↑c1 + 9007199254740992 - (↑x1 * 67108864 + ↑x0 + (↑y1 * 67108864 + ↑y0)) - 4503599627370498) * 2 ^ 51 + (↑d1 + ↑x1 * ↑v1 + ↑y1 * ↑u1 + ↑f1 + (4503599627370498 - (↑u1 * 67108864 + ↑u0 + (↑v1 * 67108864 + ↑v0))))) * … - (((↑x1 * 67108864 + ↑x0) * 2251799813685248 + (↑u1 * 67108864 + ↑u0)) * … - 1) * (((↑y1 * 67108864 + ↑y0) * 2251799813685248 + (↑v1 * 67108864 + ↑v0)) * … - 1)
  · linarith only [ec, ed, ef, d5, f5, h3, mul_le_mul x5 v5 v4 (x4.trans x5), mul_le_mul y5 u5 u4 (y4.trans y5)]
  --> ⊢ ((↑x1 * ↑y1 + ↑c1 + 9007199254740992 - (↑x1 * 67108864 + ↑x0 + (↑y1 * 67108864 + ↑y0)) - 4503599627370498) * 2 ^ 51 + (↑d1 + ↑x1 * ↑v1 + ↑y1 * ↑u1 + ↑f1 + (4503599627370498 - (↑u1 * 67108864 + ↑u0 + (↑v1 * 67108864 + ↑v0))))) * … - (((↑x1 * 67108864 + ↑x0) * 2251799813685248 + (↑u1 * 67108864 + ↑u0)) * … - 1) * (((↑y1 * 67108864 + ↑y0) * 2251799813685248 + (↑v1 * 67108864 + ↑v0)) * … - 1) ≤ …
  · linarith only [ec, ed, ef, d4, f4, h4, mul_nonneg x4 v4, mul_nonneg y4 u4]

theorem mul_err {a b : ℝ} (ha : |a - X| ≤ e) (hb : |b - Y| ≤ e') (h : |b| ≤ 1) : |a * b - X * Y| ≤ |X| * e' + e := by
  grw [show a * b - X * Y = X * (b - Y) + (a - X) * b by ring, abs_add_le, abs_mul, abs_mul, h, ha, hb, mul_one]

theorem near_sum {A B ea : ℕ → ℝ} (hl : l = ∑ k ∈ range n, en_lo (ah k) (al k) (bh k) (bl k))
    (hh : h = ∑ k ∈ range n, en_hi (ah k) (bh k) + l / 2251799813685248 + 4503599627370496 - n * 4503599627370498) (ok : InR h)
    (hA : ∀ k < n, Near (ah k) (al k) (ea k) (A k)) (hB : ∀ k < n, Near (bh k) (bl k) e (B k)) :
    Near h l (∑ k ∈ range n, (2 * en_ulp + (|A k| * e + ea k))) (∑ k ∈ range n, A k * B k) := by
  have e : en_val h l = ∑ k ∈ range n, ((en_hi (ah k) (bh k) - 4503599627370498) * 2 ^ 51 + en_lo (ah k) (al k) (bh k) (bl k)) * en_ulp := by
    obtain ⟨l1, l0, e1, e2, el, -⟩ := split l 2251799813685248
    --> l1 l0 : ℕ;  e1 : l / 2251799813685248 = l1;  e2 : l % 2251799813685248 = l0
    --> el : ↑l = ↑l1 * ↑2251799813685248 + ↑l0
    have h1 := (Nat.sub_eq_iff_eq_add (Nat.lt_of_sub_pos (hh ▸ two_pos.trans_le ok.bounds.1)).le).1 hh.symm
    --> h1 : ∑ k ∈ range n, en_hi (ah k) (bh k) + l / 2251799813685248 + 4503599627370496 = h + n * 4503599627370498
    rw [e1] at h1
    --> h1 : ∑ k ∈ range n, en_hi (ah k) (bh k) + l1 + 4503599627370496 = h + n * 4503599627370498
    rify at h1 hl el
    --> el : ↑l = ↑l1 * 2251799813685248 + ↑l0
    --> h1 : ∑ x ∈ range n, ↑(en_hi (ah x) (bh x)) + ↑l1 + 4503599627370496 = ↑h + ↑n * 4503599627370498
    --> hl : ↑l = ∑ x ∈ range n, ↑(en_lo (ah x) (al x) (bh x) (bl x))
    simp only [en_val, e2, ← sum_mul, sum_add_distrib, sum_sub_distrib, sum_const, card_range, nsmul_eq_mul, en_ulp]
    --> ⊢ (↑h * 2251799813685248 + ↑l0) * (1 / 10141204801825835211973625643008) - 1 = ((∑ x ∈ range n, ↑(en_hi (ah x) (bh x)) - ↑n * 4503599627370498) * 2 ^ 51 + ∑ x ∈ range n, ↑(en_lo (ah x) (al x) (bh x) (bl x))) * (1 / 10141204801825835211973625643008)
    linarith only [h1, hl, el]
  --> ⊢ Near h l (∑ k ∈ range n, (2 * en_ulp + (|A k| * e✝ + ea k))) (∑ k ∈ range n, A k * B k)
  rw [Near, e, ← sum_sub_distrib]
  --> ⊢ InR h ∧ |∑ x ∈ range n, (((↑(en_hi (ah x) (bh x)) - 4503599627370498) * 2 ^ 51 + ↑(en_lo (ah x) (al x) (bh x) (bl x))) * en_ulp - A x * B x)| ≤ ∑ k ∈ range n, (2 * en_ulp + (|A k| * e✝ + ea k))
  refine ⟨ok, (abs_sum_le_sum_abs _ _).trans (sum_le_sum fun k hk => ?_)⟩
  --> k : ℕ;  hk : k ∈ range n
  --> ⊢ |((↑(en_hi (ah k) (bh k)) - 4503599627370498) * 2 ^ 51 + ↑(en_lo (ah k) (al k) (bh k) (bl k))) * en_ulp - A k * B k| ≤ 2 * en_ulp + (|A k| * e✝ + ea k)
  obtain ⟨a1, a2⟩ := hA k (mem_range.1 hk)
  --> a1 : InR (ah k);  a2 : |en_val (ah k) (al k) - A k| ≤ ea k
  obtain ⟨b1, b2⟩ := hB k (mem_range.1 hk)
  --> b1 : InR (bh k);  b2 : |en_val (bh k) (bl k) - B k| ≤ e✝
  exact (abs_sub_le _ _ _).trans (add_le_add (mul_words a1 b1 _ _) (mul_err a2 b2 (b1.le_one _)))

theorem Near.mul (hA : Near x xl en_ulp X) (hB : Near y yl e Y) (hl : l = en_lo x xl y yl) (hh : h = en_hi x y + l / 2251799813685248 - 2)
    (ok : InR h) : Near h l (|X| * e + 3 * en_ulp) (X * Y) :=
  ((near_sum (n := 1) (by rwa [sum_range_one]) (by rw [sum_range_one]; omega) ok (fun _ _ => hA) fun _ _ => hB).mono
    (by rw [sum_range_one]; linarith)).congr (sum_range_one _)

theorem Near.mul' (hA : Near x xl en_ulp X) (hB : Near y yl e Y) (hl : l = en_lo x xl y yl) (hh : h = en_hi x y + l / 2251799813685248 - 2)
    (he : e' = e + 3 * en_ulp) (ok : InR h) : Near h l e' (X * Y) :=
  (hA.mul hB hl hh ok).mono (by linarith [mul_le_of_le_one_left ((abs_nonneg _).trans hB.2) (hA.le_one ulp_le)])

noncomputable def dotL (ah al bh bl : ℕ → ℕ) (i j st n : ℕ) : ℕ := ∑ k ∈ range n, en_lo (ah (i + k)) (al (i + k)) (bh (j + k * st)) (bl (j + k * st))

noncomputable def dotH (ah bh : ℕ → ℕ) (i j st n l : ℕ) : ℕ :=
  ∑ k ∈ range n, en_hi (ah (i + k)) (bh (j + k * st)) + l / 2251799813685248 + 4503599627370496 - n * 4503599627370498

theorem near_dot {A B : ℕ → ℝ} {ea norm : ℝ} {m : ℕ} (hl : l = dotL ah al bh bl i j st n) (hh : h = dotH ah bh i j st n l)
    (he : e' = en_err norm m ea e) (ok : InR h) (hA : ∀ k < n, Near (ah (i + k)) (al (i + k)) ea (A k))
    (hB : ∀ k < m, Near (bh (j + k * st)) (bl (j + k * st)) e (B k)) (hn : ∑ k ∈ range n, |A k| ≤ norm) (hm : n ≤ m) (m0 : 0 < m) (a0 : 0 ≤ ea) :
    Near h l e' (∑ k ∈ range n, A k * B k) := by
  refine (near_sum hl hh ok hA fun k hk => hB k (hk.trans_le hm)).mono ?_
  --> ⊢ ∑ k ∈ range n, (2 * en_ulp + (|A k| * e + ea)) ≤ e'
  have e0 := (abs_nonneg _).trans (hB 0 m0).2
  --> e0 : 0 ≤ e
  have := ulp_pos
  --> this : 0 < en_ulp
  rw [sum_add_distrib, sum_add_distrib, sum_const, sum_const, ← sum_mul, card_range, nsmul_eq_mul, nsmul_eq_mul]
  --> ⊢ ↑n * (2 * en_ulp) + ((∑ i ∈ range n, |A i|) * e + ↑n * ea) ≤ e'
  grw [hn, hm, he, en_err]
  --> ⊢ ↑m * (2 * en_ulp) + (norm * e + ↑m * ea) ≤ norm * e + ↑m * (ea + 2 * en_ulp)
  linarith

theorem Near.diff {S D : ℕ} (hA : Near x xl e X) (hB : Near y yl e' Y) (hS : S * D = 2251799813685248) (hh : h = en_diff S D x xl y yl)
    (ok : InR h) : |en_val h 0 - S * (X - Y)| ≤ S * (e + e') + 1 / 4503599627370496 := by
  have D0 : 0 < D := Nat.pos_of_mul_pos_left (a := S) (by omega)
  have h1 : xl % 2251799813685248 / D < S := (Nat.div_lt_iff_lt_mul D0).2 (by omega)
  obtain ⟨u1, u0, e1, -, eu, u2, u3⟩ := split (xl % 2251799813685248) D D0
  --> u1 u0 : ℕ;  e1 : xl % 2251799813685248 / D = u1;  eu : ↑(xl % 2251799813685248) = ↑u1 * ↑D + ↑u0
  --> u2 : 0 ≤ ↑u0;  u3 : ↑u0 ≤ ↑D - 1
  obtain ⟨v1, v0, e2, -, ev, v2, v3⟩ := split (yl % 2251799813685248) D D0
  --> v1 v0 : ℕ;  e2 : yl % 2251799813685248 / D = v1;  ev : ↑(yl % 2251799813685248) = ↑v1 * ↑D + ↑v0
  --> v2 : 0 ≤ ↑v0;  v3 : ↑v0 ≤ ↑D - 1
  rw [en_diff, e1, e2, Nat.sub_mul, add_mul, add_mul, mul_assoc, mul_comm D, hS] at hh
  --> hh : h = x * S + 2 * 2251799813685248 + 1 * S - y * S + u1 - (v1 + S)
  rw [e1] at h1
  --> h1 : u1 < S
  have h2 : h + y * S + v1 = x * S + u1 + 4503599627370496 := by have := ok.bounds; /-> this : 2 ≤ h ∧ h + 2 ≤ 9007199254740992 -/ omega
  rify at h2 hS
  --> h2 : ↑h + ↑y * ↑S + ↑v1 = ↑x * ↑S + ↑u1 + 4503599627370496;  hS : ↑S * ↑D = 2251799813685248
  have h3 : en_val h 0 - S * (X - Y) = S * (en_val x xl - X - (en_val y yl - Y) + (v0 - u0) * en_ulp) := by
    simp only [en_val, eu, ev, en_ulp, Nat.zero_mod, Nat.cast_zero]
    --> ⊢ (↑h * 2251799813685248 + 0) * (1 / 10141204801825835211973625643008) - 1 - ↑S * (X - Y) = ↑S * ((↑x * 2251799813685248 + (↑u1 * ↑D + ↑u0)) * (1 / 10141204801825835211973625643008) - 1 - X - ((↑y * 2251799813685248 + (↑v1 * ↑D + ↑v0)) * (1 / 10141204801825835211973625643008) - 1 - Y) + (↑v0 - ↑u0) * (1 / 10141204801825835211973625643008))
    linear_combination h2 / 2 ^ 52 + (v1 - u1) / 2 ^ 103 * hS
  have := ulp_pos
  --> this : 0 < en_ulp
  grw [h3, abs_mul, abs_add_le, abs_sub, hA.2, hB.2, abs_mul, abs_of_pos this, Nat.abs_cast, (abs_le.2 ⟨by linarith, by linarith⟩ : |(v0 - u0 : ℝ)| ≤ D), en_ulp]
  --> ⊢ ↑S * (e + e' + ↑D * (1 / 10141204801825835211973625643008)) ≤ ↑S * (e + e') + 1 / 4503599627370496
  linarith only [hS]

theorem sq_limbs (h : ℕ) : ∑ i ∈ range 3, ((if i = 0 then 1 else if i = 1 then 134217728 else 4503599627370496 : ℕ) : ℝ) * en_limbs i (en_dist h) =
    en_val h 0 ^ 2 * 2 ^ 104 := by
  obtain ⟨a, b, e1, e2, e, -⟩ := split (en_dist h) 67108864
  --> a b : ℕ;  e1 : en_dist h / 67108864 = a;  e2 : en_dist h % 67108864 = b
  --> e : ↑(en_dist h) = ↑a * ↑67108864 + ↑b
  have := congrArg (· ^ 2) e
  --> this : ↑(en_dist h) ^ 2 = (↑a * ↑67108864 + ↑b) ^ 2
  simp only [dist_cast, sq_abs] at this
  --> this : (↑h - 4503599627370496) ^ 2 = (↑a * ↑67108864 + ↑b) ^ 2
  simp [sum_range_succ, en_limbs, e1, e2, val_zero]
  --> ⊢ ↑b * ↑b + 134217728 * (↑a * ↑b) + 4503599627370496 * (↑a * ↑a) = (↑h / 2 ^ 52 - 1) ^ 2 * 2 ^ 104
  linear_combination -this

end BC.Eng
end

section -- BC.Eng.Math
/-! The engine's sums are the quantities of `Plane.Trial`. Owner: helper1. -/

namespace BC.Eng.Data

open Finset Matrix

variable (D : Data) {f s k : ℕ}

/-! ### Digits -/

theorem sum_range_mul (m n : ℕ) (g : ℕ → ℝ) : ∑ t ∈ range (m * n), g t = ∑ i ∈ range m, ∑ j ∈ range n, g (i * n + j) := by
  induction m with
  | zero => simp
  | succ m ih => rw [Nat.succ_mul, sum_range_add, ih, sum_range_succ]

def enc (i j k : ℕ) : ℕ := i * (D.r 1 * D.r 2) + (j * D.r 2 + k)

theorem sum_enc (g : ℕ → ℝ) :
    ∑ t ∈ range D.q, g t = ∑ i ∈ range (D.r 0), ∑ j ∈ range (D.r 1), ∑ k ∈ range (D.r 2), g (D.enc i j k) := by
  simp only [q, sum_range_mul, enc]

theorem pair_lt {i j m n : ℕ} (hi : i < m) (hj : j < n) : i * n + j < m * n :=
  (Nat.add_lt_add_left hj _).trans_le (Nat.succ_mul .. ▸ Nat.mul_le_mul_right n hi)

theorem pair_div {i j n : ℕ} (hj : j < n) : (i * n + j) / n = i :=
  Nat.div_eq_of_lt_le (Nat.le_add_right ..) (pair_lt i.lt_succ_self hj)

theorem strides : D.stride 0 = D.r 1 * D.r 2 ∧ D.stride 1 = D.r 2 ∧ D.stride 2 = 1 := ⟨rfl, rfl, rfl⟩

theorem dig_enc (i : Fin (D.r 0)) (j : Fin (D.r 1)) (k : Fin (D.r 2)) :
    D.dig 0 (D.enc i j k) = i ∧ D.dig 1 (D.enc i j k) = j ∧ D.dig 2 (D.enc i j k) = k := by
  have e : D.enc i j k = (i * D.r 1 + j) * D.r 2 + k := by unfold enc; /-> ⊢ ↑i * (D.r 1 * D.r 2) + (↑j * D.r 2 + ↑k) = (↑i * D.r 1 + ↑j) * D.r 2 + ↑k -/ ring
  simp only [dig, strides]
  --> ⊢ D.enc ↑i ↑j ↑k / (D.r 1 * D.r 2) % D.r 0 = ↑i ∧ D.enc ↑i ↑j ↑k / D.r 2 % D.r 1 = ↑j ∧ D.enc ↑i ↑j ↑k / 1 % D.r 2 = ↑k
  refine ⟨by rw [enc, pair_div (pair_lt j.2 k.2), Nat.mod_eq_of_lt i.2], ?_, ?_⟩
  --> ⊢ D.enc ↑i ↑j ↑k / D.r 2 % D.r 1 = ↑j
  · rw [e, pair_div k.2, Nat.mul_add_mod_of_lt j.2]
  --> ⊢ D.enc ↑i ↑j ↑k / 1 % D.r 2 = ↑k
  · rw [e, Nat.div_one, Nat.mul_add_mod_of_lt k.2]

theorem exists_enc (hs : s < D.q) : ∃ (i : Fin (D.r 0)) (j : Fin (D.r 1)) (k : Fin (D.r 2)), s = D.enc i j k :=
  ⟨Fin.divNat ⟨s, hs⟩, (Fin.modNat ⟨s, hs⟩).divNat, (Fin.modNat ⟨s, hs⟩).modNat, by
    --> ⊢ s = D.enc ↑⟨s, hs⟩.divNat ↑⟨s, hs⟩.modNat.divNat ↑⟨s, hs⟩.modNat.modNat
    simp only [enc, Fin.coe_divNat, Fin.coe_modNat, Nat.div_add_mod']⟩

theorem enc_set (i j k l : ℕ) : D.enc i j k - i * D.stride 0 + l * D.stride 0 = D.enc l j k ∧
    D.enc i j k - j * D.stride 1 + l * D.stride 1 = D.enc i l k ∧ D.enc i j k - k * D.stride 2 + l * D.stride 2 = D.enc i j l := by
  simp only [enc, strides]
  --> ⊢ i * (D.r 1 * D.r 2) + (j * D.r 2 + k) - i * (D.r 1 * D.r 2) + l * (D.r 1 * D.r 2) = l * (D.r 1 * D.r 2) + (j * D.r 2 + k) ∧ i * (D.r 1 * D.r 2) + (j * D.r 2 + k) - j * D.r 2 + l * D.r 2 = i * (D.r 1 * D.r 2) + (l * D.r 2 + k) ∧ i * (D.r 1 * D.r 2) + (j * D.r 2 + k) - k * 1 + l * 1 = i * (D.r 1 * D.r 2) + (j * D.r 2 + l)
  omega

theorem dig_lt (hf : f < 3) (hs : s < D.q) : D.dig f s < D.r f := by
  obtain ⟨i, j, l, rfl⟩ := D.exists_enc hs
  --> i : Fin (D.r 0);  j : Fin (D.r 1);  l : Fin (D.r 2);  hs : D.enc ↑i ↑j ↑l < D.q
  --> ⊢ D.dig f (D.enc ↑i ↑j ↑l) < D.r f
  interval_cases f <;> simp only [dig_enc, Fin.is_lt]

theorem index_lt (hf : f < 3) (hs : s < D.q) (hk : k < D.r f) : s - D.dig f s * D.stride f + k * D.stride f < D.q := by
  obtain ⟨i, j, l, rfl⟩ := D.exists_enc hs
  --> i : Fin (D.r 0);  j : Fin (D.r 1);  l : Fin (D.r 2);  hs : D.enc ↑i ↑j ↑l < D.q
  --> ⊢ D.enc ↑i ↑j ↑l - D.dig f (D.enc ↑i ↑j ↑l) * D.stride f + k * D.stride f < D.q
  interval_cases f <;> simp only [dig_enc, enc_set]
  --> hf : 0 < 3;  hk : k < D.r 0  ⊢ D.enc k ↑j ↑l < D.q
  exacts [pair_lt hk (pair_lt j.2 l.2), pair_lt i.2 (pair_lt hk l.2), pair_lt i.2 (pair_lt j.2 hk)]

theorem kron_eq (K : ℕ → Fam) (x : Fam) (hs : s < D.q) (a : ℕ) : D.kron K x s a = ∑ t ∈ range D.q, D.tensor K s t * x t a := by
  obtain ⟨i, j, l, rfl⟩ := D.exists_enc hs
  --> i : Fin (D.r 0);  j : Fin (D.r 1);  l : Fin (D.r 2);  hs : D.enc ↑i ↑j ↑l < D.q
  --> ⊢ D.kron K x (D.enc ↑i ↑j ↑l) a = ∑ t ∈ range D.q, D.tensor K (D.enc ↑i ↑j ↑l) t * x t a
  rw [sum_enc, sum_comm, sum_comm_cycle]
  --> ⊢ D.kron K x (D.enc ↑i ↑j ↑l) a = ∑ z ∈ range (D.r 2), ∑ x_1 ∈ range (D.r 1), ∑ y ∈ range (D.r 0), D.tensor K (D.enc ↑i ↑j ↑l) (D.enc y x_1 z) * x (D.enc y x_1 z) a
  simp only [kron, stage, tensor, sum_range, prod_range_succ, prod_range_zero, dig_enc, enc_set, mul_sum]
  --> ⊢ ∑ x_1, ∑ x_2, ∑ x_3, K 2 ↑l ↑x_1 * (K 1 ↑j ↑x_2 * (K 0 ↑i ↑x_3 * x (D.enc ↑x_3 ↑x_2 ↑x_1) a)) = ∑ x_1, ∑ x_2, ∑ x_3, 1 * K 0 ↑i ↑x_3 * K 1 ↑j ↑x_2 * K 2 ↑l ↑x_1 * x (D.enc ↑x_3 ↑x_2 ↑x_1) a
  exact sum_congr rfl fun _ _ => sum_congr rfl fun _ _ => sum_congr rfl fun _ _ => by ring

theorem B_eq (s t : Fin D.q) : D.trial.B s t = D.tensor D.b s t := by
  refine (sum_range fun α => D.tensor D.u α s * D.tensor D.u α t).symm.trans ?_
  --> ⊢ ∑ i ∈ range D.q, D.tensor D.u i ↑s * D.tensor D.u i ↑t = D.tensor D.b ↑s ↑t
  rw [sum_enc]
  --> ⊢ ∑ i ∈ range (D.r 0), ∑ j ∈ range (D.r 1), ∑ k ∈ range (D.r 2), D.tensor D.u (D.enc i j k) ↑s * D.tensor D.u (D.enc i j k) ↑t = D.tensor D.b ↑s ↑t
  simp only [tensor, b, sum_range, prod_range_succ, prod_range_zero, dig_enc, one_mul]
  --> ⊢ ∑ x, ∑ x_1, ∑ x_2, D.u 0 (↑x) (D.dig 0 ↑s) * D.u 1 (↑x_1) (D.dig 1 ↑s) * D.u 2 (↑x_2) (D.dig 2 ↑s) * (D.u 0 (↑x) (D.dig 0 ↑t) * D.u 1 (↑x_1) (D.dig 1 ↑t) * D.u 2 (↑x_2) (D.dig 2 ↑t)) = ((∑ i, D.u 0 (↑i) (D.dig 0 ↑s) * D.u 0 (↑i) (D.dig 0 ↑t)) * ∑ i, D.u 1 (↑i) (D.dig 1 ↑s) * D.u 1 (↑i) (D.dig 1 ↑t)) * ∑ i, D.u 2 (↑i) (D.dig 2 ↑s) * D.u 2 (↑i) (D.dig 2 ↑t)
  rw [mul_assoc, sum_mul_sum, sum_mul_sum]
  --> ⊢ … = ∑ i, ∑ j, … * ∑ j_1, D.u 1 (↑j) (D.dig 1 ↑s) * D.u 1 (↑j) (D.dig 1 ↑t) * (D.u 2 (↑j_1) (D.dig 2 ↑s) * D.u 2 (↑j_1) (D.dig 2 ↑t))
  simp only [mul_sum]
  --> ⊢ … = ∑ x, ∑ x_1, ∑ i, D.u 0 (↑x) (D.dig 0 ↑s) * D.u 0 (↑x) (D.dig 0 ↑t) * (D.u 1 (↑x_1) (D.dig 1 ↑s) * D.u 1 (↑x_1) (D.dig 1 ↑t) * (D.u 2 (↑i) (D.dig 2 ↑s) * D.u 2 (↑i) (D.dig 2 ↑t)))
  exact sum_congr rfl fun _ _ => sum_congr rfl fun _ _ => sum_congr rfl fun _ _ => by ring

theorem E_eq (s : Fin D.q) (a b : Fin D.chi) : D.trial.E s a b = D.E s a b := by
  rw [Plane.Trial.E, Matrix.sum_apply, E, sum_range]
  --> ⊢ ∑ c, (D.trial.U c s • D.trial.M c) a b = ∑ i, D.tensor D.u ↑i ↑s * D.M ↑i ↑a ↑b
  rfl

/-! ### Residuals -/

theorem diagonal_mulVec_fam (x : Fam) (s : ℕ) : (diagonal D.trial.c *ᵥ fun b => x s b) = fun a : Fin D.chi => diag D.c x s a :=
  funext fun _ => mulVec_diagonal ..

theorem E_mulVec (x : Fam) (s : Fin D.q) : (D.trial.E s *ᵥ fun b => x s b) = fun a : Fin D.chi => D.pass D.E x s a := by
  ext a
  --> a : Fin D.chi  ⊢ (D.trial.E s *ᵥ fun b => x ↑s ↑b) a = D.pass D.E x ↑s ↑a
  simp only [mulVec, dotProduct, E_eq, pass, sum_range]

theorem R_mulVec (x : Fam) : (D.trial.R *ᵥ fun b => x 0 b) = fun p => D.mulR x p.1 p.2 := by
  ext p
  --> p : Fin D.q × Fin D.chi  ⊢ (D.trial.R *ᵥ fun b => x 0 ↑b) p = D.mulR x ↑p.1 ↑p.2
  simp only [mulR, diag, pass, sum_range, mul_sum, ← mul_assoc]
  --> ⊢ (D.trial.R *ᵥ fun b => x 0 ↑b) p = ∑ x_1, D.c ↑p.2 * D.M ↑p.1 ↑p.2 ↑x_1 * bcast x ↑p.1 ↑x_1
  rfl

theorem RT_mulVec (hM : ∀ α a b, D.M α a b = D.M α b a) (x : Fam) :
    (D.trial.Rᵀ *ᵥ fun p => x p.1 p.2) = (2 : ℝ) • fun a : Fin D.chi => D.halfRT x 0 a := by
  ext a
  --> a : Fin D.chi  ⊢ (D.trial.Rᵀ *ᵥ fun p => x ↑p.1 ↑p.2) a = (2 • fun a => D.halfRT x 0 ↑a) a
  simp only [mulVec, dotProduct, Fintype.sum_prod_type, Pi.smul_apply, smul_eq_mul, halfRT, halfSum, diag, pass, sum_range, mul_sum,
    transpose_apply, Plane.Trial.R, trial, of_apply, hM _ a]
  --> ⊢ ∑ x_1, ∑ x_2, D.c ↑x_2 * D.M ↑x_1 ↑x_2 ↑a * x ↑x_1 ↑x_2 = ∑ x_1, ∑ i, 2 * (1 / 2 * (D.M ↑x_1 ↑i ↑a * (D.c ↑i * x ↑x_1 ↑i)))
  exact sum_congr rfl fun _ _ => sum_congr rfl fun _ _ => by ring

theorem lift_mulVec (s : Fin D.q) (v : Fin D.chi → ℝ) (p : Fin D.q × Fin D.chi) :
    (D.trial.lift s *ᵥ v) p = D.tensor D.u p.1 s * v p.2 :=
  D.trial.lift_mul s (replicateCol Unit v) p ()

theorem liftT_mulVec (s : Fin D.q) (x : Fam) :
    ((D.trial.lift s)ᵀ *ᵥ fun p => x p.1 p.2) = fun a : Fin D.chi => D.kron D.ut x s a := by
  ext a
  --> a : Fin D.chi  ⊢ ((D.trial.lift s)ᵀ *ᵥ fun p => x ↑p.1 ↑p.2) a = D.kron D.ut x ↑s ↑a
  rw [D.kron_eq _ _ s.2, sum_range]
  --> ⊢ ((D.trial.lift s)ᵀ *ᵥ fun p => x ↑p.1 ↑p.2) a = ∑ i, D.tensor D.ut ↑s ↑i * x ↑i ↑a
  exact D.trial.liftT_mul s (replicateCol Unit fun p => x p.1 p.2) a ()

theorem C_mulVec {v : Fin D.q × Fin D.chi → ℝ} {y : Fam} (h : ∀ s, (D.trial.lift s)ᵀ *ᵥ v = fun a : Fin D.chi => y s a) :
    D.trial.C *ᵥ v = ∑ s, D.trial.lift s *ᵥ fun a => D.mulG D.c y s a := by
  simp only [Plane.Trial.C, sum_mulVec, smul_mulVec, ← mulVec_mulVec, h, E_mulVec, diagonal_mulVec_fam, ← mulVec_smul]
  --> ⊢ (∑ x, D.trial.lift x *ᵥ D.trial.w x • fun a => D.pass D.E (diag D.c (D.pass D.E y)) ↑x ↑a) = …
  rfl

theorem mulG_half (x : Fam) (s a : ℕ) : D.mulG D.c x s a = 2 * D.mulG D.ch x s a := by
  simp only [mulG, scale]
  --> ⊢ D.w s * D.pass D.E (diag D.c (D.pass D.E x)) s a = 2 * (D.w s * D.pass D.E (diag D.ch (D.pass D.E x)) s a)
  generalize D.pass D.E x = y
  --> y : Fam  ⊢ D.w s * D.pass D.E (diag D.c y) s a = 2 * (D.w s * D.pass D.E (diag D.ch y) s a)
  simp only [pass, diag, ch, mul_sum]
  --> ⊢ ∑ i ∈ range D.chi, D.w s * (D.E s a i * (D.c i * y s i)) = ∑ i ∈ range D.chi, 2 * (D.w s * (D.E s a i * (D.c i / 2 * y s i)))
  exact sum_congr rfl fun _ _ => by ring

theorem res0_mulVec (hM : ∀ α a b, D.M α a b = D.M α b a) (x : Fam) (a : Fin D.chi) :
    (D.trial.res0 *ᵥ fun b => x 0 b) a = 2 * (D.halfRT (D.mulR x) 0 a - diag D.ch (diag D.c x) 0 a) := by
  simp only [Plane.Trial.res0, sub_mulVec, ← mulVec_mulVec, R_mulVec, D.RT_mulVec hM, diagonal_mulVec_fam]
  --> ⊢ ((2 • fun a => D.halfRT (D.mulR x) 0 ↑a) - fun a => diag D.c (diag D.c x) 0 ↑a) a = …
  simp only [Pi.sub_apply, Pi.smul_apply, smul_eq_mul, diag, ch]
  --> ⊢ 2 * D.halfRT (D.mulR x) 0 ↑a - D.c ↑a * (D.c ↑a * x 0 ↑a) = 2 * (D.halfRT (D.mulR x) 0 ↑a - D.c ↑a / 2 * (D.c ↑a * x 0 ↑a))
  ring

theorem res2_mulVec (hM : ∀ α a b, D.M α a b = D.M α b a) (x : Fam) (p : Fin D.q × Fin D.chi) :
    (D.trial.res2 *ᵥ fun p => x p.1 p.2) p = 2 * (D.halfCC x p.1 p.2 - D.mulR (D.halfRT x) p.1 p.2) := by
  have h := D.C_mulVec (v := (1 / 2 : ℝ) • D.trial.C *ᵥ fun p => x p.1 p.2) (y := D.kron D.b (D.mulG D.ch (D.kron D.ut x))) fun s => by
    --> s : Fin D.q
    --> ⊢ ((D.trial.lift s)ᵀ *ᵥ (1 / 2) • D.trial.C *ᵥ fun p => x ↑p.1 ↑p.2) = fun a => D.kron D.b (D.mulG D.ch (D.kron D.ut x)) ↑s ↑a
    ext a
    --> a : Fin D.chi
    --> ⊢ ((D.trial.lift s)ᵀ *ᵥ (1 / 2) • D.trial.C *ᵥ fun p => x ↑p.1 ↑p.2) a = D.kron D.b (D.mulG D.ch (D.kron D.ut x)) ↑s ↑a
    simp only [D.C_mulVec fun s => D.liftT_mulVec s x, mulVec_smul, mulVec_sum, mulVec_mulVec, Plane.Trial.liftT_lift, smul_mulVec,
      one_mulVec, Pi.smul_apply, Finset.sum_apply, smul_eq_mul, B_eq, mulG_half, D.kron_eq _ _ s.2, sum_range, mul_sum]
    --> ⊢ ∑ i, 1 / 2 * (D.tensor D.b ↑s ↑i * (2 * D.mulG D.ch (D.kron D.ut x) ↑i ↑a)) = ∑ i, D.tensor D.b ↑s ↑i * D.mulG D.ch (D.kron D.ut x) ↑i ↑a
    exact sum_congr rfl fun _ _ => by ring
  --> h : (D.trial.C *ᵥ (1 / 2) • D.trial.C *ᵥ fun p => x ↑p.1 ↑p.2) = ∑ s, D.trial.lift s *ᵥ fun a => D.mulG D.c (D.kron D.b (D.mulG D.ch (D.kron D.ut x))) ↑s ↑a
  replace h := congrFun h p
  --> h : … p = (∑ s, …) p
  simp only [mulVec_smul, Pi.smul_apply, smul_eq_mul, Finset.sum_apply, lift_mulVec] at h
  --> h : 1 / 2 * (D.trial.C *ᵥ D.trial.C *ᵥ fun p => x ↑p.1 ↑p.2) p = ∑ x_1, D.tensor D.u ↑p.1 ↑x_1 * D.mulG D.c … ↑x_1 ↑p.2
  simp only [Plane.Trial.res2, sub_mulVec, ← mulVec_mulVec, D.RT_mulVec hM, mulVec_smul, R_mulVec, Pi.sub_apply, Pi.smul_apply,
    smul_eq_mul, halfCC, D.kron_eq _ _ p.1.2, sum_range, ← h]
  --> ⊢ (D.trial.C *ᵥ D.trial.C *ᵥ fun p => x ↑p.1 ↑p.2) p - 2 * D.mulR (D.halfRT x) ↑p.1 ↑p.2 = 2 * (1 / 2 * (D.trial.C *ᵥ D.trial.C *ᵥ fun p => x ↑p.1 ↑p.2) p - D.mulR (D.halfRT x) ↑p.1 ↑p.2)
  ring

/-! ### Peeling -/

def walks (n : ℕ) (c : ℕ → ℝ) (E : Fam) : ℝ :=
  ∑ i ∈ range n, ∑ j ∈ range n, c i * c j * (∑ k ∈ range n, E i k * (c k * E j k)) ^ 2

theorem trace_eq_walks (n : ℕ) (c : ℕ → ℝ) {E : Fam} (hE : ∀ a b, E a b = E b a) :
    ((diagonal (fun a : Fin n => c a) * of fun a b : Fin n => E a b) ^ 4).trace = walks n c E := by
  rw [show 4 = 2 * 2 from rfl, pow_mul, sq, sq, show (diagonal (fun a : Fin n => c a) * of fun a b : Fin n => E a b) =
    of fun a b : Fin n => c a * E a b from Matrix.ext fun _ _ => diagonal_mul ..]
  --> ⊢ (((of fun a b => c ↑a * E ↑a ↑b) * of fun a b => c ↑a * E ↑a ↑b) * ((of fun a b => c ↑a * E ↑a ↑b) * of fun a b => c ↑a * E ↑a ↑b)).trace = walks n c E
  simp only [walks, sum_range, trace, diag_apply, mul_apply, of_apply, sq, sum_mul, mul_sum]
  --> ⊢ ∑ i, ∑ x, ∑ x_1, ∑ i_1, c ↑i * E ↑i ↑i_1 * (c ↑i_1 * E ↑i_1 ↑x) * (c ↑x * E ↑x ↑x_1 * (c ↑x_1 * E ↑x_1 ↑i)) = ∑ i, ∑ i_1, ∑ x, ∑ i_2, c ↑i * c ↑i_1 * (E ↑i ↑i_2 * (c ↑i_2 * E ↑i_1 ↑i_2) * (E ↑i ↑x * (c ↑x * E ↑i_1 ↑x)))
  refine sum_congr rfl fun i _ => sum_congr rfl fun j _ => sum_congr rfl fun k _ => sum_congr rfl fun l _ => ?_
  --> i : Fin n;  x✝³ : i ∈ univ;  j : Fin n;  x✝² : j ∈ univ;  k : Fin n;  x✝¹ : k ∈ univ;  l : Fin n
  --> x✝ : l ∈ univ
  --> ⊢ c ↑i * E ↑i ↑l * (c ↑l * E ↑l ↑j) * (c ↑j * E ↑j ↑k * (c ↑k * E ↑k ↑i)) = c ↑i * c ↑j * (E ↑i ↑l * (c ↑l * E ↑j ↑l) * (E ↑i ↑k * (c ↑k * E ↑j ↑k)))
  rw [hE l, hE k]
  --> ⊢ c ↑i * E ↑i ↑l * (c ↑l * E ↑j ↑l) * (c ↑j * E ↑j ↑k * (c ↑k * E ↑i ↑k)) = …
  ring

theorem walks_succ (n : ℕ) (c : ℕ → ℝ) {E : Fam} (hE : ∀ a b, E a b = E b a) {p y : ℕ → ℝ} (p0 : p 0 = c 0 / 2)
    (p1 : ∀ j, p (j + 1) = c (j + 1)) (hy : ∀ j, y j = ∑ k ∈ range (n + 1), E j k * (p k * E 0 k)) :
    walks (n + 1) c E - walks n (fun i => c (i + 1)) (fun i j => E (i + 1) (j + 1)) =
      c 0 * (4 * ∑ j ∈ range (n + 1), p j * y j * y j + (c 0 * E 0 0) ^ 2 * y 0) := by
  obtain ⟨G, hG⟩ : ∃ G : Fam, ∀ i j, ∑ k ∈ range n, E i (k + 1) * (c (k + 1) * E j (k + 1)) = G i j := ⟨_, fun _ _ => rfl⟩
  have sym (j) : G 0 (j + 1) = G (j + 1) 0 := by rw [← hG, ← hG]; /-> ⊢ ∑ k ∈ range n, E 0 (k + 1) * (c (k + 1) * E (j + 1) (k + 1)) = ∑ k ∈ range n, E (j + 1) (k + 1) * (c (k + 1) * E 0 (k + 1)) -/ exact sum_congr rfl fun _ _ => by ring
  have h1 : ∑ i ∈ range n, ∑ j ∈ range n, c (i + 1) * E 0 (i + 1) * (c (j + 1) * E 0 (j + 1)) * G (i + 1) (j + 1) =
      ∑ k ∈ range n, c (k + 1) * G (k + 1) 0 * G (k + 1) 0 := by
    simp only [← hG, mul_sum, sum_mul]
    --> ⊢ ∑ x ∈ range n, ∑ x_1 ∈ range n, ∑ i ∈ range n, c (x + 1) * E 0 (x + 1) * (c (x_1 + 1) * E 0 (x_1 + 1)) * (E (x + 1) (i + 1) * (c (i + 1) * E (x_1 + 1) (i + 1))) = ∑ x ∈ range n, ∑ x_1 ∈ range n, ∑ i ∈ range n, c (x + 1) * (E (x + 1) (i + 1) * (c (i + 1) * E 0 (i + 1))) * (E (x + 1) (x_1 + 1) * (c (x_1 + 1) * E 0 (x_1 + 1)))
    rw [sum_comm_cycle]
    --> ⊢ ∑ z ∈ range n, ∑ x ∈ range n, ∑ y ∈ range n, c (x + 1) * E 0 (x + 1) * (c (y + 1) * E 0 (y + 1)) * (E (x + 1) (z + 1) * (c (z + 1) * E (y + 1) (z + 1))) = …
    exact sum_congr rfl fun k _ => sum_congr rfl fun i _ => sum_congr rfl fun j _ => by rw [hE (i + 1), hE (j + 1)]; /-> k : ℕ;  x✝² : k ∈ range n;  i : ℕ;  x✝¹ : i ∈ range n;  j : ℕ;  x✝ : j ∈ range n  ⊢ c (i + 1) * E 0 (i + 1) * (c (j + 1) * E 0 (j + 1)) * (E (k + 1) (i + 1) * (c (k + 1) * E (k + 1) (j + 1))) = c (k + 1) * (E (k + 1) (j + 1) * (c (j + 1) * E 0 (j + 1))) * (E (k + 1) (i + 1) * (c (i + 1) * E 0 (i + 1))) -/ ring
  simp only [walks, hy, sum_range_succ', p0, p1, hG, sym, hE (_ + 1) 0, sum_add_distrib]
  -- Normalise every summand, with the constants in front, and split the sums.
  have e1 (a b g u v : ℝ) : a * b * (g + u * (c 0 * v)) ^ 2 =
    a * b * g ^ 2 + 2 * c 0 * (a * u * (b * v) * g) + c 0 ^ 2 * (u * (a * u) * (v * (b * v))) := by ring
  have e2 (a g u : ℝ) : a * c 0 * (g + u * (c 0 * E 0 0)) ^ 2 =
    c 0 * (a * g * g) + 2 * c 0 ^ 2 * E 0 0 * (a * g * u) + c 0 ^ 3 * E 0 0 ^ 2 * (u * (a * u)) := by ring
  have e3 (a g u : ℝ) : a * (g + u * (c 0 / 2 * E 0 0)) * (g + u * (c 0 / 2 * E 0 0)) =
    a * g * g + c 0 * E 0 0 * (a * g * u) + (c 0 / 2 * E 0 0) ^ 2 * (u * (a * u)) := by ring
  have e4 (j) : E 0 0 * (c 0 * E 0 (j + 1)) = E 0 (j + 1) * (c 0 * E 0 0) := by ring
  simp only [mul_comm (c 0) (c (_ + 1)), e4, e1 _ _ (G (_ + 1) (_ + 1)), e2 (c (_ + 1)), e3 (c (_ + 1)), sum_add_distrib, ← mul_sum,
    ← sum_mul, h1, hG]
  ring

theorem z4_peel (hM : ∀ α a b, D.M α a b = D.M α b a) :
    D.trial.z4 = ∑ s ∈ range D.q, ∑ a ∈ range D.chi, D.w s * D.c a * D.peel s a := by
  rw [sum_range]
  --> ⊢ D.trial.z4 = ∑ i, ∑ a ∈ range D.chi, D.w ↑i * D.c a * D.peel (↑i) a
  refine sum_congr rfl fun s _ => ?_
  --> s : Fin D.q;  x✝ : s ∈ univ
  --> ⊢ D.trial.w s * ((diagonal D.trial.c * D.trial.E s) ^ 4).trace = ∑ a ∈ range D.chi, D.w ↑s * D.c a * D.peel (↑s) a
  have hE (a b) : D.E s a b = D.E s b a := by simp only [E, hM _ a b]
  rw [show D.trial.E s = of fun a b : Fin D.chi => D.E s a b from Matrix.ext (D.E_eq s)]
  --> ⊢ D.trial.w s * ((diagonal D.trial.c * of fun a b => D.E ↑s ↑a ↑b) ^ 4).trace = …
  simp only [mul_assoc, ← mul_sum]
  --> ⊢ … = D.w ↑s * ∑ i ∈ range D.chi, D.c i * D.peel (↑s) i
  refine congrArg _ ((trace_eq_walks _ D.c hE).trans (Eq.trans (by simp [walks]) ((sum_range_sub'
    (fun a => walks (D.chi - a) (fun i => D.c (a + i)) fun i j => D.E s (a + i) (a + j)) D.chi).symm.trans (sum_congr rfl fun a ha => ?_))))
  --> a : ℕ;  ha : a ∈ range D.chi
  --> ⊢ ((walks (D.chi - a) (fun i => D.c (a + i)) fun i j => D.E (↑s) (a + i) (a + j)) - walks (D.chi - (a + 1)) (fun i => D.c (a + 1 + i)) fun i j => D.E (↑s) (a + 1 + i) (a + 1 + j)) = D.c a * D.peel (↑s) a
  have e : D.chi - a = D.chi - (a + 1) + 1 := by have := mem_range.1 ha; /-> this : a < D.chi -/ omega
  simp only [e, add_right_comm a 1]
  --> ⊢ ((walks (D.chi - (a + 1) + 1) (fun i => D.c (a + i)) fun i j => D.E (↑s) (a + i) (a + j)) - walks (D.chi - (a + 1)) (fun i => D.c (a + i + 1)) fun i j => D.E (↑s) (a + i + 1) (a + j + 1)) = D.c a * D.peel (↑s) a
  have := walks_succ (D.chi - (a + 1)) (fun i => D.c (a + i)) (fun i j => hE (a + i) (a + j)) (p := D.pc a) (y := D.py s a) rfl
    (fun _ => rfl) fun j => by rw [← e]; /-> j : ℕ  ⊢ D.py (↑s) a j = ∑ k ∈ range (D.chi - a), D.E (↑s) (a + j) (a + k) * (D.pc a k * D.E (↑s) (a + 0) (a + k)) -/ rfl
  --> this : ((walks (D.chi - (a + 1) + 1) (fun i => D.c (a + i)) fun i j => D.E (↑s) (a + i) (a + j)) - walks (D.chi - (a + 1)) (fun i => D.c (a + (i + 1))) fun i j => D.E (↑s) (a + (i + 1)) (a + (j + 1))) = D.c (a + 0) * (4 * ∑ j ∈ range (D.chi - (a + 1) + 1), D.pc a j * D.py (↑s) a j * D.py (↑s) a j + (D.c (a + 0) * D.E (↑s) (a + 0) (a + 0)) ^ 2 * D.py (↑s) a 0)
  simpa only [add_zero, ← add_assoc a, peel, e] using this

end BC.Eng.Data
end

section -- BC.Eng.Step
/-! One lemma for each kind of table. -/

namespace BC.Eng

open Finset Numerics

variable {h l xh xl yh yl ah al Kh Kl off : ℕ → ℕ} {e xe ye ae norm : ℝ} {b xb yb rows st m mx o P : ℕ} {x y : Fam} {c : ℕ → ℝ} {D : Data}

/-- Unless the flag `b` is raised, the table `h, l` holds `x` to within `e`. -/
def Rep (h l : ℕ → ℕ) (e : ℝ) (b rows st m : ℕ) (x : Fam) : Prop := b = 0 → ∀ s < rows, ∀ a < m, Near (h (s * st + a)) (l (s * st + a)) e (x s a)

def Vec (h l : ℕ → ℕ) (e : ℝ) (o n : ℕ) (c : ℕ → ℝ) : Prop := ∀ k < n, Near (h (o + k)) (l (o + k)) e (c k)

structure Consts (D : Data) (K : ℕ → ℕ → Fam) (h l : ℕ → ℕ) (nu : Fam) : Prop where
  mat : ∀ kind < 3, ∀ f < 3, ∀ i < D.r f,
    ∑ k ∈ range (D.r f), |K kind f i k| ≤ nu kind f ∧ Vec h l en_ulp ((kind * 3 + f) * 1024 + i * 32) (D.r f) (K kind f i)
  c : Vec h l en_ulp 9216 D.chi D.c
  ch : Vec h l en_ulp 13312 D.chi D.ch
  w : Vec h l en_ulp 17408 D.q D.w
  half : Vec h l en_ulp 21504 D.q fun _ => 1 / 2

structure Stair (D : Data) (h l : ℕ → ℕ) (e norm : ℝ) (P : ℕ) (off : ℕ → ℕ) (len : ℕ → ℕ → ℕ) (A : ℕ → Fam) : Prop where
  nonneg : 0 ≤ e
  len_le (s) : ∀ a < D.chi, len s a ≤ D.chi
  zero (s a b) : len s a ≤ b → A s a b = 0
  row : ∀ s < D.q, ∀ a < D.chi, Vec h l e (s * P + off a) (len s a) (A s a)
  norm_le : ∀ s < D.q, ∀ a < D.chi, ∑ b ∈ range (len s a), |A s a b| ≤ norm

theorem sum_short (hm : m ≤ mx) (h : ∀ k, m ≤ k → c k = 0) : ∑ k ∈ range m, c k = ∑ k ∈ range mx, c k := (eventually_constant_sum h hm).symm

namespace Rep

theorem of (hb : b = if ∀ p < rows * m, InR (h p) then xb else 1)
    (H : xb = 0 → ∀ p, p / m < rows → p % m < m → InR (h p) → Near (h p) (l p) e (x (p / m) (p % m))) : Rep h l e b rows m m x := by
  intro b0 s hs a ha
  --> b0 : b = 0;  s : ℕ;  hs : s < rows;  a : ℕ;  ha : a < m
  --> ⊢ Near (h (s * m + a)) (l (s * m + a)) e (x s a)
  obtain ⟨ok, x0⟩ := flag (hb ▸ b0)
  --> ok : ∀ p < rows * m, InR (h p);  x0 : xb = 0
  have := H x0 (s * m + a)
  --> this : (s * m + a) / m < rows → (s * m + a) % m < m → InR (h (s * m + a)) → Near (h (s * m + a)) (l (s * m + a)) e (x ((s * m + a) / m) ((s * m + a) % m))
  rw [Data.pair_div ha, Nat.mul_add_mod_of_lt ha] at this
  --> this : s < rows → a < m → InR (h (s * m + a)) → Near (h (s * m + a)) (l (s * m + a)) e (x s a)
  exact this hs ha (ok _ (Data.pair_lt hs ha))

theorem exact (hb : b = if ∀ p < rows * m, InR (h p) then xb else 1) : Rep h (fun _ => 0) 0 b rows m m fun s a => en_val (h (s * m + a)) 0 :=
  fun b0 _ hs _ ha => ((flag (hb ▸ b0)).1 _ (Data.pair_lt hs ha)).near 0

theorem bcast (X : Rep h l e b 1 st m x) : Rep h l e b rows 0 m (bcast x) :=
  fun b0 s _ a ha => by simpa only [zero_mul, mul_zero, Eng.bcast] using X b0 0 one_pos a ha

theorem diag (X : Rep xh xl xe xb rows m m x) (C : Vec Kh Kl en_ulp o m c) (hl : l = fun p => en_lo (Kh (o + p % m)) (Kl (o + p % m)) (xh p) (xl p))
    (hh : h = fun p => en_hi (Kh (o + p % m)) (xh p) + l p / 2251799813685248 - 2) (he : e = xe + 3 * en_ulp)
    (hb : b = if ∀ p < rows * m, InR (h p) then xb else 1) : Rep h l e b rows m m (diag c x) :=
  of hb fun b0 p hs ha => (C _ ha).mul' (by simpa only [Nat.div_add_mod'] using X b0 _ hs _ ha) (congrFun hl p) (congrFun hh p) he

theorem scale (X : Rep xh xl xe xb rows m m x) (C : Vec Kh Kl en_ulp o rows c) (hl : l = fun p => en_lo (Kh (o + p / m)) (Kl (o + p / m)) (xh p) (xl p))
    (hh : h = fun p => en_hi (Kh (o + p / m)) (xh p) + l p / 2251799813685248 - 2) (he : e = xe + 3 * en_ulp)
    (hb : b = if ∀ p < rows * m, InR (h p) then xb else 1) : Rep h l e b rows m m (scale c x) :=
  of hb fun b0 p hs ha => (C _ hs).mul' (by simpa only [Nat.div_add_mod'] using X b0 _ hs _ ha) (congrFun hl p) (congrFun hh p) he

theorem pass {len A} (X : Rep xh xl xe xb D.q st D.chi x) (S : Stair D ah al ae norm P off len A)
    (hl : l = fun p => dotL ah al xh xl (p / D.chi * P + off (p % D.chi)) (p / D.chi * st) 1 (len (p / D.chi) (p % D.chi)))
    (hh : h = fun p => dotH ah xh (p / D.chi * P + off (p % D.chi)) (p / D.chi * st) 1 (len (p / D.chi) (p % D.chi)) (l p))
    (he : e = en_err norm D.chi ae xe) (hb : b = if ∀ p < D.q * D.chi, InR (h p) then xb else 1) : Rep h l e b D.q D.chi D.chi (D.pass A x) :=
  of hb fun b0 p hs ha ok => (near_dot (congrFun hl p) (congrFun hh p) he ok (S.row _ hs _ ha) (by simpa only [mul_one] using X b0 _ hs)
    (S.norm_le _ hs _ ha) (S.len_le _ _ ha) ha.pos S.nonneg).congr (sum_short (S.len_le _ _ ha) fun k hk => by rw [S.zero _ _ _ hk, zero_mul])

theorem halfSum (X : Rep xh xl xe xb D.q m m x) (C : Vec Kh Kl en_ulp o D.q fun _ => 1 / 2) (q0 : 0 < D.q)
    (hl : l = fun p => dotL Kh Kl xh xl o p m D.q) (hh : h = fun p => dotH Kh xh o p m D.q (l p))
    (he : e = en_err D.q D.q en_ulp xe) (hb : b = if ∀ p < 1 * m, InR (h p) then xb else 1) : Rep h l e b 1 m m (D.halfSum x) :=
  of hb fun b0 p hs ha ok => near_dot (congrFun hl p) (congrFun hh p) he ok C
    (fun k hk => by simpa only [Nat.mod_eq_of_lt (Nat.lt_of_div_eq_zero ha.pos (Nat.lt_one_iff.1 hs)), add_comm p] using X b0 k hk _ ha)
    (by norm_num [mul_one_div]) le_rfl q0 ulp_pos.le

theorem stage {K nu kind f} {ix : ℕ → ℕ} (X : Rep xh xl xe xb D.q mx mx x) (C : Consts D K Kh Kl nu) (hk : kind < 3) (hf : f < 3)
    (hi : ∀ a < m, ix a < mx) (hst : st = D.stride f * mx)
    (hl : l = fun p => dotL Kh Kl xh xl ((kind * 3 + f) * 1024 + D.dig f (p / m) * 32) ((p / m - D.dig f (p / m) * D.stride f) * mx + ix (p % m)) st (D.r f))
    (hh : h = fun p => dotH Kh xh ((kind * 3 + f) * 1024 + D.dig f (p / m) * 32) ((p / m - D.dig f (p / m) * D.stride f) * mx + ix (p % m)) st (D.r f) (l p))
    (he : e = en_err (nu kind f) (D.r f) en_ulp xe) (hb : b = if ∀ p < D.q * m, InR (h p) then xb else 1) :
    Rep h l e b D.q m m (D.stage (K kind f) f fun s a => x s (ix a)) :=
  of hb fun b0 p hs ha ok =>
    have hK := C.mat kind hk f hf _ (D.dig_lt hf hs)
    near_dot (congrFun hl p) (congrFun hh p) he ok hK.2 (fun k hk => by
      --> ⊢ Near (xh ((p / m - D.dig f (p / m) * D.stride f) * mx + ix (p % m) + k * st)) (xl ((p / m - D.dig f (p / m) * D.stride f) * mx + ix (p % m) + k * st)) xe ((fun s a => x s (ix a)) (p / m - D.dig f (p / m) * D.stride f + k * D.stride f) (p % m))
      rw [hst, add_right_comm, ← mul_assoc, ← add_mul]
      --> ⊢ Near (xh (… * mx + ix (p % m))) (xl ((p / m - D.dig f (p / m) * D.stride f + k * D.stride f) * mx + ix (p % m))) xe ((fun s a => x s (ix a)) (p / m - D.dig f (p / m) * D.stride f + k * D.stride f) (p % m))
      exact X b0 _ (D.index_lt hf hs hk) _ (hi _ ha)) hK.1 le_rfl (D.dig_lt hf hs).pos ulp_pos.le

theorem differ {S Q : ℕ} (X : Rep xh xl xe xb rows m m x) (Y : Rep yh yl ye yb rows m m y) (hS : S * Q = 2251799813685248)
    (hh : h = fun p => en_diff S Q (xh p) (xl p) (yh p) (yl p)) (he : e = S * (xe + ye) + 1 / 4503599627370496)
    (hn : norm = (∑ s ∈ range rows, ∑ a ∈ range m, en_sq (h (s * m + a)) : ℕ) / 4503599627370496)
    (hb : b = if ∀ p < rows * m, InR (h p) then xb + yb else 1) (b0 : b = 0) :
    (∀ (s : Fin rows) (a : Fin m), |en_val (h (s * m + a)) 0 - S / 2 * (2 * (x s a - y s a))| ≤ e) ∧
      ∑ s : Fin rows, ∑ a : Fin m, en_val (h (s * m + a)) 0 ^ 2 ≤ norm := by
  obtain ⟨ok, b0⟩ := flag (hb ▸ b0)
  --> ok : ∀ p < rows * m, InR (h p);  b0 : xb + yb = 0
  replace ok (s : Fin rows) (a : Fin m) := ok _ (Data.pair_lt s.2 a.2)
  --> ok : ∀ (s : Fin rows) (a : Fin m), InR (h (↑s * m + ↑a))
  simp only [hn, Nat.cast_sum, sum_div, sum_range, ← mul_assoc, div_mul_cancel₀ (S : ℝ) two_ne_zero, he]
  --> ⊢ (∀ (s : Fin rows) (a : Fin m), |en_val (h (↑s * m + ↑a)) 0 - ↑S * (x ↑s ↑a - y ↑s ↑a)| ≤ ↑S * (xe + ye) + 1 / 4503599627370496) ∧ … ≤ ∑ x, ∑ i, ↑(en_sq (h (↑x * m + ↑i))) / 4503599627370496
  exact ⟨fun s a => (X (by omega) s s.2 a a.2).diff (Y (by omega) s s.2 a a.2) hS (congrFun hh _) (ok s a),
    sum_le_sum fun s _ => sum_le_sum fun a _ => ((ok s a).near 0).le_sq (by norm_num)⟩

end Rep

end BC.Eng
end

section -- BC.Eng.Spec
/-! What the engine certifies about instance `n`. Owner: helper5. -/

namespace BC.Eng

open Numerics Matrix

noncomputable def data (n : ℕ) : Data where
  r := gn_r n
  chi := gn_chi n
  u := gn_u n
  w := gn_w n
  c := gn_c n
  M α a b := if b < min (gn_cut n α a) (gn_len n a) ∧ a < min (gn_cut n α b) (gn_len n b) then
    gn_M n α (min a b) (max a b) / 2 ^ 52 - 1 else 0

structure Claims {q χ : ℕ} (T : Plane.Trial (Fin q) (Fin q) (Fin χ)) (n : ℕ) (d : Chance.Draw) : Prop where
  symm (α) : (T.M α)ᵀ = T.M α
  fro0 : ∑ α, Plane.fro (T.M α) ≤ gn_F n
  fro2 : ∑ s, ∑ t, T.w s * Plane.nrm (T.E s) * T.B s t ^ 3 * (T.w t * Plane.nrm (T.E t)) ≤ gn_F n
  z2 : |T.z2 - gn_z2 n| ≤ gn_dz n
  z4 : |T.z4 - gn_z4 n| ≤ gn_dz n
  res0 : ∀ col < gn_k n 0, Kry T.res0 (fun a => pl_g d col a / 2 ^ 52 - 1) (gn_S n 0 / 2) (gn_t n 0 0) (gn_t n 0 1) (gn_t n 0 2)
  res2 : ∀ col < gn_k n 1,
    Kry T.res2 (fun p => pl_g d col (p.1 * χ + p.2) / 2 ^ 52 - 1) (gn_S n 1 / 2) (gn_t n 1 0) (gn_t n 1 1) (gn_t n 1 2)

abbrev Cert (n : ℕ) (d : Chance.Draw) : Prop := Claims (data n).trial n d

end BC.Eng
end

section -- BC.Eng.Sums
/-! The staircases, and the sums over them. -/

namespace BC.Eng

open Finset Numerics

variable {Mh Eh El Kh Kl off row pos half ln : ℕ → ℕ} {n P s a b m Mb Eb : ℕ} {e e' x y cs : ℝ} {D : Data}

theorem of_over (h : en_over n m x y = 0) : x ≤ y := (flag h).1

theorem of_far {z : ℝ} (h : en_far n m (x - y) e = 0) (hz : |x - z| ≤ e) : |z - y| ≤ gn_dz n := by
  linarith [(flag h).1, abs_sub_le z x y, abs_sub_comm x z]

theorem consts {nu : Fam} {holds : ℕ → ℝ → ℕ} (hh : holds = fun p x => if InR (Kh p) ∧ |en_val (Kh p) (Kl p) - x| ≤ en_ulp then 1 else 0)
    (H : (∀ kind < 3, ∀ f < 3, ∀ i < D.r f, ∑ k ∈ range (D.r f), |en_K n kind f i k| ≤ nu kind f ∧
      ∀ k < D.r f, holds ((kind * 3 + f) * 1024 + i * 32 + k) (en_K n kind f i k) = 1) ∧
      (∀ a < D.chi, holds (9216 + a) (D.c a) = 1 ∧ holds (13312 + a) (D.ch a) = 1) ∧
      ∀ s < D.q, holds (17408 + s) (D.w s) = 1 ∧ holds (21504 + s) (1 / 2) = 1) : Consts D (en_K n) Kh Kl nu := by
  simp only [hh, one_ne_zero.ite_eq_left_iff] at H
  exact ⟨H.1, fun a h => (H.2.1 a h).1, fun a h => (H.2.1 a h).2, fun a h => (H.2.2 a h).1, fun a h => (H.2.2 a h).2⟩

theorem M_symm (n s a b : ℕ) : (data n).M s a b = (data n).M s b a := if_congr and_comm (by rw [min_comm, max_comm]) rfl

theorem M_zero (h : min (gn_cut n s a) (gn_len n a) ≤ b) : (data n).M s a b = 0 := if_neg fun H => h.not_gt H.1

theorem sum_stair {g : Fam} (hl : ∀ a < m, ln a ≤ m) (h0 : ∀ a b, ln a ≤ b → g a b = 0) :
    ∑ a ∈ range m, ∑ b ∈ range (ln a), g a b = ∑ a : Fin m, ∑ b : Fin m, g a b :=
  (sum_range _).trans (sum_congr rfl fun a _ => (sum_short (hl a a.2) (h0 a)).trans (sum_range _))

structure Index (n P : ℕ) (off row pos half Mh : ℕ → ℕ) : Prop where
  ok : ∀ a < gn_chi n, ∀ b < gn_len n a, b < gn_chi n ∧ a < gn_len n b ∧ off a + b < P ∧ row (off a + b) = a ∧
    pos (half (off a + b)) = off (min a b) + max a b
  M : Mh = fun p => let s := p / P; let a := row (p % P); let b := p % P - off a
    if b < min (gn_cut n s a) (gn_len n a) ∧ a < min (gn_cut n s b) (gn_len n b) then gn_M n s (min a b) (max a b) else 4503599627370496

namespace Index

variable (I : Index n P off row pos half Mh)
include I

theorem len_le (a) (ha : a < (data n).chi) : gn_len n a ≤ (data n).chi := le_of_forall_lt fun b hb => (I.ok a ha b hb).1

theorem val (ha : a < (data n).chi) (hb : b < gn_len n a) (s) : en_val (Mh (s * P + (off a + b))) 0 = (data n).M s a b := by
  obtain ⟨-, -, h1, h2, -⟩ := I.ok a ha b hb
  --> h1 : off a + b < P;  h2 : row (off a + b) = a
  simp only [I.M, Data.pair_div h1, Nat.mul_add_mod_of_lt h1, h2, Nat.add_sub_cancel_left, val_zero, data]
  --> ⊢ ↑(if b < min (gn_cut n s a) (gn_len n a) ∧ a < min (gn_cut n s b) (gn_len n b) then gn_M n s (min a b) (max a b) else 4503599627370496) / 2 ^ 52 - 1 = if b < min (gn_cut n s a) (gn_len n a) ∧ a < min (gn_cut n s b) (gn_len n b) then ↑(gn_M n s (min a b) (max a b)) / 2 ^ 52 - 1 else 0
  split_ifs <;> norm_num

theorem stairM (M : Rep Mh (fun _ => 0) 0 Mb (data n).q P P fun s p => en_val (Mh (s * P + p)) 0) (b0 : Mb = 0) :
    Stair (data n) Mh (fun _ => 0) 0 (gn_chi n) P off (fun s a => min (gn_cut n s a) (gn_len n a)) (data n).M := by
  have hl (s a ha) := min_le_of_right_le (b := gn_cut n s a) (I.len_le a ha)
  --> hl : ∀ (s a : ℕ), a < (data n).chi → min (gn_cut n s a) (gn_len n a) ≤ (data n).chi
  have hr (s) (hs : s < (data n).q) (a) (ha : a < (data n).chi) : Vec Mh (fun _ => 0) 0 (s * P + off a) (min (gn_cut n s a) (gn_len n a)) ((data n).M s a) :=
    fun b hb => have hb := (lt_min_iff.1 hb).2; add_assoc _ _ b ▸ (M b0 s hs _ (I.ok a ha b hb).2.2.1).congr (I.val ha hb s)
  --> hr : ∀ s < (data n).q, ∀ a < (data n).chi, Vec Mh (fun x => 0) 0 (s * P + off a) (min (gn_cut n s a) (gn_len n a)) ((data n).M s a)
  refine ⟨le_rfl, hl, fun _ _ _ => M_zero, hr, fun s hs a ha => (sum_le_sum fun b hb => (hr s hs a ha b (mem_range.1 hb)).le_one (by norm_num)).trans ?_⟩
  --> s : ℕ;  hs : s < (data n).q;  a : ℕ;  ha : a < (data n).chi
  --> ⊢ ∑ i ∈ range (min (gn_cut n s a) (gn_len n a)), 1 ≤ ↑(gn_chi n)
  rw [sum_const, card_range, nsmul_one]
  --> ⊢ ↑(min (gn_cut n s a) (gn_len n a)) ≤ ↑(gn_chi n)
  exact Nat.cast_le.2 (hl s a ha)

theorem stairE (E : Rep Eh El e Eb (data n).q P P fun s p => (data n).kron (data n).ut (fun s p => en_val (Mh (s * P + pos p)) 0) s (half p))
    (b0 : Eb = 0) (hn : ∀ s < (data n).q, ∀ a < gn_chi n, ∑ b ∈ range (gn_len n a), en_mag (Eh (s * P + off a + b)) ≤ 100663296)
    (e0 : 0 ≤ e) (e1 : e ≤ 1 / 4503599627370496) : Stair (data n) Eh El e 1.5 P off (fun _ a => gn_len n a) (data n).E := by
  have hr (s) (hs : s < (data n).q) (a) (ha : a < (data n).chi) : Vec Eh El e (s * P + off a) (gn_len n a) ((data n).E s a) := by
    intro b hb
    --> b : ℕ;  hb : b < gn_len n a
    --> ⊢ Near (Eh (s * P + off a + b)) (El (s * P + off a + b)) e ((data n).E s a b)
    obtain ⟨h1, h2, h3, -, h4⟩ := I.ok a ha b hb
    --> h1 : b < gn_chi n;  h2 : a < gn_len n b;  h3 : off a + b < P
    --> h4 : pos (half (off a + b)) = off (min a b) + max a b
    refine add_assoc _ _ b ▸ (E b0 s hs _ h3).congr ((Data.kron_eq _ _ _ hs _).trans (sum_congr rfl fun t _ => congrArg _ ?_))
    --> t : ℕ;  x✝ : t ∈ range (data n).q
    --> ⊢ en_val (Mh (t * P + pos (half (off a + b)))) 0 = (data n).M t a b
    obtain h | h := le_total a b
    --> h : a ≤ b
    · rw [h4, min_eq_left h, max_eq_right h, I.val ha hb]
    --> h : b ≤ a
    · rw [h4, min_eq_right h, max_eq_left h, I.val h1 h2, M_symm]
  refine ⟨e0, fun _ => I.len_le, fun s a b h => sum_eq_zero fun t _ => by rw [M_zero (min_le_of_right_le h), mul_zero], hr,
    fun s hs a ha => (sum_le_sum fun b hb => (hr s hs a ha b (mem_range.1 hb)).le_mag e1).trans ?_⟩
  --> s : ℕ;  hs : s < (data n).q;  a : ℕ;  ha : a < (data n).chi
  --> ⊢ ∑ i ∈ range (gn_len n a), ↑(en_mag (Eh (s * P + off a + i))) / 2 ^ 26 ≤ 1.5
  grw [← sum_div, ← Nat.cast_sum, hn s hs a ha]
  --> ⊢ ↑100663296 / 2 ^ 26 ≤ 1.5
  norm_num

theorem squares {Msq : ℕ → ℝ} (h : Msq = fun p => (∑ i ∈ range 3, ((if i = 0 then 1 else if i = 1 then 134217728 else 4503599627370496 : ℕ) : ℝ) *
      (∑ s ∈ range (data n).q, en_limbs i (en_dist (Mh (s * P + p))) : ℕ)) / 20282409603651670423947251286016) :
    ∑ a ∈ range (gn_chi n), ∑ b ∈ range (gn_len n a), (gn_c n a * gn_c n b) ^ 2 * Msq (off a + b) = (data n).trial.z2 ∧
    ∑ a ∈ range (gn_chi n), ∑ b ∈ range (gn_len n a), Msq (off a + b) = ∑ α, Plane.fro ((data n).trial.M α) := by
  have key (g : Fam) : ∑ a ∈ range (gn_chi n), ∑ b ∈ range (gn_len n a), g a b * Msq (off a + b) =
      ∑ s : Fin (data n).q, ∑ a : Fin (data n).chi, ∑ b : Fin (data n).chi, g a b * (data n).M s a b ^ 2 := by
    rw [← sum_comm_cycle, ← sum_stair (g := fun a b => ∑ s : Fin _, g a b * (data n).M s a b ^ 2) I.len_le
      fun a b h => by simp [M_zero (min_le_of_right_le h)]]
    --> ⊢ … = ∑ a ∈ range (data n).chi, ∑ b ∈ range (gn_len n a), ∑ s, g a b * (data n).M (↑s) a b ^ 2
    refine sum_congr rfl fun a ha => sum_congr rfl fun b hb => ?_
    --> a : ℕ;  ha : a ∈ range (data n).chi;  b : ℕ;  hb : b ∈ range (gn_len n a)
    --> ⊢ g a b * Msq (off a + b) = ∑ s, g a b * (data n).M (↑s) a b ^ 2
    rw [← mul_sum]
    --> ⊢ g a b * Msq (off a + b) = g a b * ∑ i, (data n).M (↑i) a b ^ 2
    simp only [h, Nat.cast_sum, mul_sum]
    --> ⊢ g a b * ((∑ x ∈ range 3, ∑ i ∈ range (data n).q, ↑(if x = 0 then 1 else if x = 1 then 134217728 else 4503599627370496) * ↑(en_limbs x (en_dist (Mh (i * P + (off a + b)))))) / 20282409603651670423947251286016) = ∑ i, g a b * (data n).M (↑i) a b ^ 2
    rw [sum_comm, sum_range]
    --> ⊢ g a b * ((∑ i, ∑ x ∈ range 3, … * ↑(en_limbs x (en_dist (Mh (↑i * P + (off a + b)))))) / 20282409603651670423947251286016) = …
    simp only [sq_limbs, ← sum_mul, I.val (mem_range.1 ha) (mem_range.1 hb), ← mul_sum]
    --> ⊢ g a b * ((∑ i, (data n).M (↑i) a b ^ 2) * 2 ^ 104 / 20282409603651670423947251286016) = g a b * ∑ i, (data n).M (↑i) a b ^ 2
    ring
  refine ⟨(key _).trans (sum_congr rfl fun s _ => sum_congr rfl fun a _ => sum_congr rfl fun b _ => ?_), ?_⟩
  --> s : Fin (data n).q;  x✝² : s ∈ univ;  a : Fin (data n).chi;  x✝¹ : a ∈ univ;  b : Fin (data n).chi
  --> x✝ : b ∈ univ
  --> ⊢ (gn_c n ↑a * gn_c n ↑b) ^ 2 * (data n).M ↑s ↑a ↑b ^ 2 = ((data n).trial.c a * (data n).trial.M s a b * (data n).trial.c b) ^ 2
  · rw [← mul_pow, mul_right_comm]
    --> ⊢ (gn_c n ↑a * (data n).M ↑s ↑a ↑b * gn_c n ↑b) ^ 2 = …
    rfl
  --> ⊢ ∑ a ∈ range (gn_chi n), ∑ b ∈ range (gn_len n a), Msq (off a + b) = ∑ α, Plane.fro ((data n).trial.M α)
  · simpa only [one_mul, Plane.fro, Data.trial, Matrix.of_apply] using key fun _ _ => 1

end Index

variable (S : Stair D Eh El e x P off (fun _ a => ln a) D.E) (e1 : e ≤ 1 / 4503599627370496)

include S e1 in
theorem Stair.fro2 {En : ℕ → ℝ} {cube : ℕ → Fam}
    (hE : En = fun s => |D.w s| * √((∑ a ∈ range D.chi, ∑ b ∈ range (ln a), en_sq (Eh (s * P + off a + b)) : ℕ) / 4503599627370496))
    (hc : cube = fun f i k => if i < D.r f ∧ k < D.r f then |D.b f i k| ^ 3 else 0) :
    ∑ s, ∑ t, D.trial.w s * Plane.nrm (D.trial.E s) * D.trial.B s t ^ 3 * (D.trial.w t * Plane.nrm (D.trial.E t)) ≤
      ∑ s ∈ range D.q, En s * ∑ t ∈ range D.q,
        cube 0 (D.dig 0 s) (D.dig 0 t) * cube 1 (D.dig 1 s) (D.dig 1 t) * cube 2 (D.dig 2 s) (D.dig 2 t) * En t := by
  have h1 (s : Fin D.q) : |D.trial.w s * Plane.nrm (D.trial.E s)| ≤ En s := by
    rw [abs_mul, abs_of_nonneg (Plane.nrm_nonneg _), hE]
    --> ⊢ |D.trial.w s| * Plane.nrm (D.trial.E s) ≤ (fun s => |D.w s| * √(↑(∑ a ∈ range D.chi, ∑ b ∈ range (ln a), en_sq (Eh (s * P + off a + b))) / 4503599627370496)) ↑s
    refine mul_le_mul_of_nonneg_left (Real.sqrt_le_sqrt ?_) (abs_nonneg _)
    --> ⊢ Plane.fro (D.trial.E s) ≤ ↑(∑ a ∈ range D.chi, ∑ b ∈ range (ln a), en_sq (Eh (↑s * P + off a + b))) / 4503599627370496
    simp only [Plane.fro, D.E_eq, Nat.cast_sum, sum_div]
    --> ⊢ ∑ x, ∑ x_1, D.E ↑s ↑x ↑x_1 ^ 2 ≤ ∑ x ∈ range D.chi, ∑ i ∈ range (ln x), ↑(en_sq (Eh (↑s * P + off x + i))) / 4503599627370496
    rw [← sum_stair (g := fun a b => D.E s a b ^ 2) (S.len_le 0) fun a b h => by simp [S.zero s a b h]]
    --> ⊢ ∑ a ∈ range D.chi, ∑ b ∈ range (ln a), D.E (↑s) a b ^ 2 ≤ …
    exact sum_le_sum fun a ha => sum_le_sum fun b hb => (S.row s s.2 a (mem_range.1 ha) b (mem_range.1 hb)).le_sq e1
  have h2 (s t : Fin D.q) (f) (hf : f < 3) : cube f (D.dig f s) (D.dig f t) = |D.b f (D.dig f s) (D.dig f t)| ^ 3 :=
    hc ▸ if_pos ⟨D.dig_lt hf s.2, D.dig_lt hf t.2⟩
  simp only [sum_range, mul_sum, h2, Nat.reduceLT]
  --> ⊢ … ≤ ∑ x, ∑ x_1, En ↑x * (|D.b 0 (D.dig 0 ↑x) (D.dig 0 ↑x_1)| ^ 3 * |D.b 1 (D.dig 1 ↑x) (D.dig 1 ↑x_1)| ^ 3 * |D.b 2 (D.dig 2 ↑x) (D.dig 2 ↑x_1)| ^ 3 * En ↑x_1)
  gcongr 2 with s _ t _
  --> s : Fin D.q;  a✝¹ : s ∈ univ;  t : Fin D.q;  a✝ : t ∈ univ
  --> ⊢ … ≤ En ↑s * (|D.b 0 (D.dig 0 ↑s) (D.dig 0 ↑t)| ^ 3 * |D.b 1 (D.dig 1 ↑s) (D.dig 1 ↑t)| ^ 3 * |D.b 2 (D.dig 2 ↑s) (D.dig 2 ↑t)| ^ 3 * En ↑t)
  have := (abs_nonneg _).trans (h1 s)
  --> this : 0 ≤ En ↑s
  refine le_of_abs_le ?_
  --> ⊢ |D.trial.w s * Plane.nrm (D.trial.E s) * D.trial.B s t ^ 3 * (D.trial.w t * Plane.nrm (D.trial.E t))| ≤ En ↑s * (|D.b 0 (D.dig 0 ↑s) (D.dig 0 ↑t)| ^ 3 * |D.b 1 (D.dig 1 ↑s) (D.dig 1 ↑t)| ^ 3 * |D.b 2 (D.dig 2 ↑s) (D.dig 2 ↑t)| ^ 3 * En ↑t)
  rw [abs_mul, abs_mul]
  --> ⊢ |…| * |D.trial.B s t ^ 3| * |D.trial.w t * Plane.nrm (D.trial.E t)| ≤ …
  grw [h1 s, h1 t]
  --> ⊢ En ↑s * |D.trial.B s t ^ 3| * En ↑t ≤ …
  simp only [D.B_eq, Data.tensor, prod_range_succ, prod_range_zero, one_mul, abs_pow, abs_mul]
  --> ⊢ En ↑s * (|D.b 0 (D.dig 0 ↑s) (D.dig 0 ↑t)| * |D.b 1 (D.dig 1 ↑s) (D.dig 1 ↑t)| * |D.b 2 (D.dig 2 ↑s) (D.dig 2 ↑t)|) ^ 3 * En ↑t ≤ …
  linarith

/-- A dot product with weights `c`. -/
theorem near_weighted {vh vl xh xl yh yl : ℕ → ℕ} {c X Y : ℕ → ℝ} {h l j : ℕ}
    (hK : ∀ k < m, Near (Kh k) (Kl k) en_ulp (c k)) (hX : ∀ k < m, Near (xh k) (xl k) e (X k)) (hY : Vec yh yl e j n Y) (hn : n ≤ m) (hm : m ≤ b)
    (e1 : e ≤ 1 / 4503599627370496) (m0 : 0 < m) (hc : ∑ k ∈ range m, |c k| ≤ cs)
    (h1 : vl = fun k => en_lo (Kh k) (Kl k) (xh k) (xl k)) (h2 : vh = fun k => en_hi (Kh k) (xh k) + vl k / 2251799813685248 - 2) (h3 : ∀ k < m, InR (vh k))
    (hl : l = dotL vh vl yh yl 0 j 1 n) (hh : h = dotH vh yh 0 j 1 n l) (ok : InR h) :
    Near h l (2.01 * cs * e + 5 * b * en_ulp) (∑ k ∈ range n, c k * X k * Y k) := by
  simp only [dotL, dotH, zero_add, mul_one] at hl hh
  --> hl : l = ∑ x ∈ range n, en_lo (vh x) (vl x) (yh (j + x)) (yl (j + x))
  --> hh : h = ∑ x ∈ range n, en_hi (vh x) (yh (j + x)) + l / 2251799813685248 + 4503599627370496 - n * 4503599627370498
  have e0 := (abs_nonneg _).trans (hX 0 m0).2
  --> e0 : 0 ≤ e
  have u0 := ulp_pos
  --> u0 : 0 < en_ulp
  refine (near_sum hl hh ok (fun k hk => have hk := hk.trans_le hn; (hK k hk).mul (hX k hk) (congrFun h1 k) (congrFun h2 k) (h3 k hk)) hY).mono ?_
  --> ⊢ ∑ k ∈ range n, (2 * en_ulp + (|c k * X k| * e + (|c k| * e + 3 * en_ulp))) ≤ 2.01 * cs * e + 5 * ↑b * en_ulp
  refine (sum_le_sum_of_subset_of_nonneg (range_mono hn) fun _ _ _ => by positivity).trans
    ((sum_le_sum (g := fun k => 2.01 * |c k| * e + 5 * en_ulp) fun k hk => ?_).trans ?_)
  --> k : ℕ;  hk : k ∈ range m
  --> ⊢ 2 * en_ulp + (|c k * X k| * e + (|c k| * e + 3 * en_ulp)) ≤ 2.01 * |c k| * e + 5 * en_ulp
  · grw [abs_mul, (hX k (mem_range.1 hk)).le_one e1]
    --> ⊢ 2 * en_ulp + (|c k| * 1 * e + (|c k| * e + 3 * en_ulp)) ≤ 2.01 * |c k| * e + 5 * en_ulp
    linarith [mul_nonneg (abs_nonneg (c k)) e0]
  --> ⊢ ∑ i ∈ range m, (2.01 * |c i| * e + 5 * en_ulp) ≤ 2.01 * cs * e + 5 * ↑b * en_ulp
  · rw [sum_add_distrib, sum_const, ← sum_mul, ← mul_sum, card_range, nsmul_eq_mul]
    --> ⊢ (2.01 * ∑ i ∈ range m, |c i|) * e + ↑m * (5 * en_ulp) ≤ 2.01 * cs * e + 5 * ↑b * en_ulp
    grw [hc, hm]
    --> ⊢ 2.01 * cs * e + ↑b * (5 * en_ulp) ≤ 2.01 * cs * e + 5 * ↑b * en_ulp
    linarith

theorem sum_pc (D : Data) (h : a + m ≤ D.chi) : ∑ k ∈ range m, |D.pc a k| ≤ ∑ k ∈ range D.chi, |D.c k| := by
  refine le_trans ?_ (sum_le_sum_of_subset_of_nonneg (range_mono h) fun _ _ _ => abs_nonneg _)
  --> ⊢ ∑ k ∈ range m, |D.pc a k| ≤ ∑ i ∈ range (a + m), |D.c i|
  rw [sum_range_add]
  --> ⊢ ∑ k ∈ range m, |D.pc a k| ≤ ∑ x ∈ range a, |D.c x| + ∑ x ∈ range m, |D.c (a + x)|
  refine le_add_of_nonneg_of_le (by positivity) (sum_le_sum fun k _ => ?_)
  --> k : ℕ;  x✝ : k ∈ range m  ⊢ |D.pc a k| ≤ |D.c (a + k)|
  cases k <;> simp [Data.pc, Data.ch, abs_div]

abbrev pcAt (a p : ℕ) : ℕ := if p = 0 then 13312 + a else 9216 + (a + p)

include S e1 in
theorem Stair.peel {K nu} {vh vl yh yl uh ul : ℕ → ℕ} {zh zl : ℕ} (C : Consts D K Kh Kl nu) (hM : ∀ α a b, D.M α a b = D.M α b a)
    (hL : ∀ a < D.chi, ∀ b < ln a, a < ln b) (hs : s < D.q) (ha : a < D.chi)
    (hc : cs = ∑ k ∈ range D.chi, |D.c k|) (he : e' = 2.01 * cs * e + 5 * D.chi * en_ulp) (e2 : e' ≤ 1 / 4503599627370496) (al : a < ln a)
    (v1 : vl = fun p => en_lo (Kh (pcAt a p)) (Kl (pcAt a p)) (Eh (s * P + off a + a + p)) (El (s * P + off a + a + p)))
    (v2 : vh = fun p => en_hi (Kh (pcAt a p)) (Eh (s * P + off a + a + p)) + vl p / 2251799813685248 - 2) (v3 : ∀ p < ln a - a, InR (vh p))
    (y1 : yl = fun p => dotL vh vl Eh El 0 (s * P + off (a + p) + a) 1 (min (ln (a + p) - a) (ln a - a)))
    (y2 : yh = fun p => dotH vh Eh 0 (s * P + off (a + p) + a) 1 (min (ln (a + p) - a) (ln a - a)) (yl p)) (y3 : ∀ p < ln a - a, InR (yh p))
    (u1 : ul = fun p => en_lo (Kh (pcAt a p)) (Kl (pcAt a p)) (yh p) (yl p))
    (u2 : uh = fun p => en_hi (Kh (pcAt a p)) (yh p) + ul p / 2251799813685248 - 2) (u3 : ∀ p < ln a - a, InR (uh p))
    (z1 : zl = dotL uh ul yh yl 0 0 1 (ln a - a)) (z2 : zh = dotH uh yh 0 0 1 (ln a - a) zl) (z3 : InR zh) :
    |4 * en_val zh zl + (D.c a * en_val (Eh (s * P + off a + a)) (El (s * P + off a + a))) ^ 2 * en_val (yh 0) (yl 0) - D.peel s a| ≤
      4 * (2.01 * cs * e' + 5 * D.chi * en_ulp) + (3 * e + e') := by
  have hl : ln a ≤ D.chi := S.len_le s a ha
  have m0 := Nat.sub_pos_of_lt al
  --> m0 : 0 < ln a - a
  have hK (p) (hp : p < ln a - a) : Near (Kh (pcAt a p)) (Kl (pcAt a p)) en_ulp (D.pc a p) := by
    unfold pcAt Data.pc
    --> ⊢ Near (Kh (if p = 0 then 13312 + a else 9216 + (a + p))) (Kl (if p = 0 then 13312 + a else 9216 + (a + p))) en_ulp (if p = 0 then D.ch a else D.c (a + p))
    split_ifs
    --> h✝ : p = 0  ⊢ Near (Kh (13312 + a)) (Kl (13312 + a)) en_ulp (D.ch a)
    exacts [C.ch a ha, C.c _ (by omega)]
  have hE (i) (hi : i < D.chi) : Vec Eh El e (s * P + off i + a) (ln i - a) fun k => D.E s i (a + k) :=
    fun k hk => add_assoc _ a k ▸ S.row s hs i hi (a + k) (Nat.add_lt_of_lt_sub' hk)
  have hc' := (sum_pc D (a := a) (m := ln a - a) (by omega)).trans hc.ge
  --> hc' : ∑ k ∈ range (ln a - a), |D.pc a k| ≤ cs
  have Y (p) (hp : p < ln a - a) : Near (yh p) (yl p) e' (D.py s a p) := by
    refine he ▸ (near_weighted hK (hE a ha) (fun k hk => hE (a + p) (by omega) k (lt_min_iff.1 hk).1) (min_le_right ..) (by omega) e1 m0 hc' v1 v2 v3
      (congrFun y1 p) (congrFun y2 p) (y3 p hp)).congr ((sum_short (by omega) fun k hk => ?_).trans (sum_congr rfl fun _ _ => mul_comm ..))
    --> k : ℕ;  hk : min (ln (a + p) - a) (ln a - a) ≤ k
    --> ⊢ D.pc a k * D.E s a (a + k) * D.E s (a + p) (a + k) = 0
    obtain h | h := min_le_iff.1 hk <;> simp only [S.zero s _ _ (Nat.sub_le_iff_le_add'.1 h), mul_zero, zero_mul]
  have Z := (near_weighted (b := D.chi) hK Y (by simpa only [Vec, zero_add] using Y) le_rfl (by omega) e2 m0 hc' u1 u2 u3 z1 z2 z3).2
  --> Z : |en_val zh zl - ∑ k ∈ range (ln a - a), D.pc a k * D.py s a k * D.py s a k| ≤ 2.01 * cs * e' + 5 * ↑D.chi * en_ulp
  rw [sum_short (mx := D.chi - a) (Nat.sub_le_sub_right hl a) fun j hj => ?_] at Z
  --> Z : |en_val zh zl - ∑ k ∈ range (D.chi - a), D.pc a k * D.py s a k * D.py s a k| ≤ …
  · have E0 := S.row s hs a ha a al
    --> E0 : Near (Eh (s * P + off a + a)) (El (s * P + off a + a)) e (D.E s a a)
    have Y0 := Y 0 m0
    --> Y0 : Near (yh 0) (yl 0) e' (D.py s a 0)
    have h1 := mul_err (mul_err E0.2 E0.2 (E0.1.le_one _)) Y0.2 (Y0.1.le_one _)
    --> h1 : |en_val (Eh (s * P + off a + a)) (El (s * P + off a + a)) * en_val (Eh (s * P + off a + a)) (El (s * P + off a + a)) * en_val (yh 0) (yl 0) - D.E s a a * D.E s a a * D.py s a 0| ≤ |D.E s a a * D.E s a a| * e' + (|D.E s a a| * e + e)
    have e0 := S.nonneg
    --> e0 : 0 ≤ e
    have := (abs_nonneg _).trans Y0.2
    --> this : 0 ≤ e'
    grw [abs_mul, E0.le_one e1, E0.le_one e1] at h1
    --> h1 : … ≤ 1 * 1 * e' + (1 * e + e)
    have r (z c x y Z X Y : ℝ) : 4 * z + (c * x) ^ 2 * y - (4 * Z + (c * X) ^ 2 * Y) = 4 * (z - Z) + c ^ 2 * (x * x * y - X * X * Y) := by ring
    rw [Data.peel, r]
    --> ⊢ |4 * (en_val zh zl - ∑ j ∈ range (D.chi - a), D.pc a j * D.py s a j * D.py s a j) + D.c a ^ 2 * (… * en_val (Eh (s * P + off a + a)) (El (s * P + off a + a)) * en_val (yh 0) (yl 0) - D.E s a a * D.E s a a * D.py s a 0)| ≤ …
    grw [abs_add_le, abs_mul, abs_mul, Z, abs_pow, (C.c a ha).le_one ulp_le, h1, Nat.abs_ofNat]
    --> ⊢ … + 1 ^ 2 * (1 * 1 * e' + (1 * e + e)) ≤ 4 * (2.01 * cs * e' + 5 * ↑D.chi * en_ulp) + (3 * e + e')
    linarith only [e0]
  --> j : ℕ;  hj : ln a - a ≤ j  ⊢ D.pc a j * D.py s a j * D.py s a j = 0
  · refine mul_eq_zero_of_right _ (sum_eq_zero fun k hk => mul_eq_zero_of_left ?_ _)
    --> k : ℕ;  hk : k ∈ range (D.chi - a)  ⊢ D.E s (a + j) (a + k) = 0
    refine Eq.trans (by simp only [Data.E, hM _ (a + j)]) (S.zero s (a + k) (a + j) (not_lt.1 fun h => ?_))
    --> h : a + j < ln (a + k)  ⊢ False
    have hk := Nat.add_lt_of_lt_sub' (mem_range.1 hk)
    --> hk : a + k < D.chi
    have := hL _ (h.trans_le (S.len_le s _ hk)) a (Nat.lt_of_add_right_lt (hL _ hk _ h))
    --> this : a + j < ln a
    omega

include S in
theorem Stair.z4 {pl : Fam} (hM : ∀ α a b, D.M α a b = D.M α b a)
    (hz : y = ∑ s ∈ range D.q, ∑ a ∈ range D.chi, if a < ln a then pl s a else 0) (z2 : y < 2) (e0 : 0 ≤ e')
    (H : ∀ s < D.q, ∀ a < D.chi, a < ln a → ∀ v, pl s a = v → v = (D.q * D.chi + 2 : ℕ) ∨ -1 ≤ v ∧ ∃ t, v = D.w s * D.c a * t ∧ |t - D.peel s a| ≤ e') :
    |y - D.trial.z4| ≤ (∑ s ∈ range D.q, |D.w s|) * (∑ a ∈ range D.chi, |D.c a|) * e' := by
  rw [← sum_product'] at hz
  --> hz : y = ∑ x ∈ range D.q ×ˢ range D.chi, if x.2 < ln x.2 then pl x.1 x.2 else 0
  rw [hz, D.z4_peel hM, sum_mul_sum, ← sum_product', ← sum_product', sum_mul, ← sum_sub_distrib]
  --> ⊢ |∑ x ∈ range D.q ×ˢ range D.chi, ((if x.2 < ln x.2 then pl x.1 x.2 else 0) - D.w x.1 * D.c x.2 * D.peel x.1 x.2)| ≤ ∑ i ∈ range D.q ×ˢ range D.chi, |D.w i.1| * |D.c i.2| * e'
  replace H (p) (hp : p ∈ range D.q ×ˢ range D.chi) (h) := H _ (mem_range.1 (mem_product.1 hp).1) _ (mem_range.1 (mem_product.1 hp).2) h _ rfl
  --> H : ∀ p ∈ range D.q ×ˢ range D.chi, p.2 < ln p.2 → pl p.1 p.2 = ↑(D.q * D.chi + 2) ∨ -1 ≤ pl p.1 p.2 ∧ ∃ t, pl p.1 p.2 = D.w p.1 * D.c p.2 * t ∧ |t - D.peel p.1 p.2| ≤ e'
  refine (abs_sum_le_sum_abs _ _).trans (sum_le_sum fun p hp => ?_)
  --> p : ℕ × ℕ;  hp : p ∈ range D.q ×ˢ range D.chi
  --> ⊢ |(if p.2 < ln p.2 then pl p.1 p.2 else 0) - D.w p.1 * D.c p.2 * D.peel p.1 p.2| ≤ |D.w p.1| * |D.c p.2| * e'
  split_ifs with h
  --> h : p.2 < ln p.2  ⊢ |pl p.1 p.2 - D.w p.1 * D.c p.2 * D.peel p.1 p.2| ≤ |D.w p.1| * |D.c p.2| * e'
  · obtain big | ⟨-, t, h1, h2⟩ := H p hp h
    --> big : pl p.1 p.2 = ↑(D.q * D.chi + 2)
    · have := single_le_sum (f := fun p : ℕ × ℕ => (if p.2 < ln p.2 then pl p.1 p.2 else 0) + 1) (fun p hp => ?_) hp
      --> this : (if p.2 < ln p.2 then pl p.1 p.2 else 0) + 1 ≤ ∑ x ∈ range D.q ×ˢ range D.chi, ((if x.2 < ln x.2 then pl x.1 x.2 else 0) + 1)
      · rw [sum_add_distrib, ← hz] at this
        --> this : (if p.2 < ln p.2 then pl p.1 p.2 else 0) + 1 ≤ y + ∑ x ∈ range D.q ×ˢ range D.chi, 1
        simp [h, big] at this
        --> this : ↑D.q * ↑D.chi + 2 + 1 ≤ y + ↑D.q * ↑D.chi
        linarith
      --> hp✝ : p✝ ∈ range D.q ×ˢ range D.chi;  h : p✝.2 < ln p✝.2;  big : pl p✝.1 p✝.2 = ↑(D.q * D.chi + 2)
      --> ⊢ 0 ≤ (if p.2 < ln p.2 then pl p.1 p.2 else 0) + 1
      split_ifs with h
      --> h : p.2 < ln p.2  ⊢ 0 ≤ pl p.1 p.2 + 1
      · obtain h | h := H p hp h
        --> h : pl p.1 p.2 = ↑(D.q * D.chi + 2)
        exacts [h ▸ by positivity, by linarith [h.1]]
      --> h : ¬p.2 < ln p.2  ⊢ 0 ≤ 0 + 1
      · norm_num
    --> t : ℝ;  h1 : pl p.1 p.2 = D.w p.1 * D.c p.2 * t;  h2 : |t - D.peel p.1 p.2| ≤ e'
    · grw [h1, ← mul_sub, abs_mul, abs_mul, h2]
  --> h : ¬p.2 < ln p.2  ⊢ |0 - D.w p.1 * D.c p.2 * D.peel p.1 p.2| ≤ |D.w p.1| * |D.c p.2| * e'
  · have z (k) := S.zero p.1 p.2 (p.2 + k) (le_add_right (not_lt.1 h))
    --> z : ∀ (k : ℕ), D.E p.1 p.2 (p.2 + k) = 0
    simp [Data.peel, Data.py, z]
    --> ⊢ 0 ≤ |D.w p.1| * |D.c p.2| * e'
    positivity

end BC.Eng
end

section -- BC.Unlet
/-! Naming the local tables of a program. They get equations, not values, so that nothing unfolds a long chain of them. -/

namespace BC

open Lean Elab Tactic

/-- The new goal, and the lets around `k` applied to their variables and equations. -/
def unletCore (inline : Array Name) (goal : Expr → Expr) : ℕ → Expr → Expr → Expr × Expr
  | fuel + 1, .letE n t v b _, k =>
    if n ∈ inline then unletCore inline goal fuel (b.instantiate1 v) k else
    let (type, proof) := unletCore inline goal fuel b (mkApp2 (k.liftLooseBVars 0 1) (.bvar 0) (mkApp2 (.const ``Eq.refl [1]) t (.bvar 0)))
    (mkForall n .default t (mkForall (n.appendAfter "_def") .default (mkApp3 (.const ``Eq [1]) t (.bvar 0) (v.liftLooseBVars 0 1))
      (type.liftLooseBVars 0 1)), .letE n t v proof false)
  | _, e, k => (goal e, k)

/-- From `h : (let x := v; ...; b) = r`, gets `x`, `x_def : x = v`, ..., and `h : b = r`. The variables listed are substituted. -/
elab "unlet " id:ident " [" inline:ident,* "]" : tactic => do
  let h ← getFVarId id
  liftMetaTactic1 fun g => do
    let mkApp2 eq lhs rhs := (← instantiateMVars (← h.getType)).consumeMData | failure
    let target ← g.getType
    let core := unletCore (inline.getElems.map (·.getId)) (fun e => mkForall id.getId .default (mkApp2 eq e rhs) target) 10000 lhs.headBeta
    let type := (core rhs).1
    let next ← Meta.mkFreshExprSyntheticOpaqueMVar type
    g.assign (.app (core (Meta.mkExpectedPropHint next type)).2 (.fvar h))
    (← next.mvarId!.introNP (type.getForallArity - target.getForallArity)).2.tryClear h

end BC
end

section -- BC.Eng.Main
/-! The engine's program proves its claims. -/

namespace BC.Eng

open Finset Numerics

variable {n : ℕ} {d : Chance.Draw}

open Matrix in
theorem kry {I : Type} [Fintype I] {A : Matrix I I ℝ} {x y z : I → ℕ} {t col : ℕ} {S e1 e2 t1 t2 : ℝ} (h : en_krylov n t col e1 e2 t1 t2 = 0)
    {u v : I → ℝ} (hu : ∀ i, (A *ᵥ fun i => en_val (x i) 0) i = u i) (hv : ∀ i, (A *ᵥ fun i => en_val (y i) 0) i = v i)
    (hy : (∀ i, |en_val (y i) 0 - S * u i| ≤ e1) ∧ ∑ i, en_val (y i) 0 ^ 2 ≤ t1)
    (hz : (∀ i, |en_val (z i) 0 - S * v i| ≤ e2) ∧ ∑ i, en_val (z i) 0 ^ 2 ≤ t2) :
    Kry A (fun i => x i / 2 ^ 52 - 1) S (gn_t n t 0) (gn_t n t 1) (gn_t n t 2) := by
  simp only [en_krylov, Nat.add_eq_zero_iff] at h
  --> h : (en_over n (20 + 40 * t + 4 * col) (max e1 e2) (gn_t n t 0) = 0 ∧ en_over n (20 + 40 * t + 4 * col + 1) t1 (gn_t n t 1) = 0) ∧ en_over n (20 + 40 * t + 4 * col + 2) t2 (gn_t n t 2) = 0
  simp only [← val_zero]
  --> ⊢ Kry A (fun i => en_val (x i) 0) S (gn_t n t 0) (gn_t n t 1) (gn_t n t 2)
  have e := max_le_iff.1 (of_over h.1.1)
  --> e : e1 ≤ gn_t n t 0 ∧ e2 ≤ gn_t n t 0
  exact ⟨_, _, fun i => hu i ▸ (hy.1 i).trans e.1, fun i => hv i ▸ (hz.1 i).trans e.2, hy.2.trans (of_over h.1.2), hz.2.trans (of_over h.2)⟩

theorem cert_of_bad (h : en_bad n d = 0) : Cert n d := by
  delta en_bad at h
  unlet h [r0, r1, r2, sd0, sd1, sd2, q, chi, zero, same, ln, cut, full]
  --> off : ℕ → ℕ;  off_def : off = fun a => ∑ b ∈ range a, (fun a => gn_len n a) b;  hoff : ℕ → ℕ
  --> hoff_def : hoff = fun a => ∑ b ∈ range a, ((fun a => gn_len n a) b - b);  P : ℕ
  --> P_def : P = off (gn_chi n);  H : ℕ;  H_def : H = hoff (gn_chi n);  row : ℕ → ℕ
  --> row_def : row = fun p => have a := ∑ i ∈ range (gn_chi n / 32), if off (32 * i + 32) ≤ p then 32 else 0; a + ∑ i ∈ range (min 31 (gn_chi n - a)), if off (a + i + 1) ≤ p then 1 else 0
  --> half : ℕ → ℕ
  --> half_def : half = fun p => have a := row p; have b := p - off a; hoff (min a b) + (max a b - min a b)
  --> pos : ℕ → ℕ
  --> pos_def : pos = fun p => have a := ∑ i ∈ range (gn_chi n / 32), if hoff (32 * i + 32) ≤ p then 32 else 0; have b := a + ∑ i ∈ range (min 31 (gn_chi n - a)), if hoff (a + i + 1) ≤ p then 1 else 0; off b + b + (p - hoff b)
  --> st0chi : ℕ;  st0chi_def : st0chi = gn_r n 1 * gn_r n 2 * gn_chi n;  st1chi : ℕ
  --> st1chi_def : st1chi = gn_r n 2 * gn_chi n;  st2chi : ℕ;  st2chi_def : st2chi = 1 * gn_chi n;  st0P : ℕ
  --> st0P_def : st0P = gn_r n 1 * gn_r n 2 * P;  st1H : ℕ;  st1H_def : st1H = gn_r n 2 * H;  st2H : ℕ
  --> st2H_def : st2H = 1 * H;  K_x : ℕ → ℝ
  --> K_x_def : K_x = fun p => (en_const n (gn_r n 0 * (gn_r n 1 * gn_r n 2)) p + 1 + 0.5 * en_ulp) * 4503599627370496
  --> K_h : ℕ → ℕ
  --> K_h_def : K_h = fun p => if |K_x p - 4503599627370496| < 3e-16 ∧ 4503599627370496 < K_x p then 4503599627370496 else en_floor 53 (K_x p)
  --> K_l : ℕ → ℕ
  --> K_l_def : K_l = fun p => if K_x p - ↑(K_h p) < 3e-16 then 0 else en_floor 51 ((K_x p - ↑(K_h p)) * 2251799813685248)
  --> nu : ℕ → ℕ → ℝ
  --> nu_def : nu = fun kind f => 1.001 * Real.exp (Real.log (∑ i ∈ range (gn_r n f), (∑ k ∈ range (gn_r n f), |en_K n kind f i k|) ^ 64) / 64)
  --> holds : ℕ → ℝ → ℕ
  --> holds_def : holds = fun p x => if en_dist (K_h p) + 1 < 4503599627370496 ∧ |en_val (K_h p) (K_l p) - x| ≤ en_ulp then 1 else 0
  --> M_h : ℕ → ℕ
  --> M_h_def : M_h = fun p => have s := p / P; have a := row (p % P); have b := p % P - off a; if b < (fun s a => min (gn_cut n s a) ((fun a => gn_len n a) a)) s a ∧ a < (fun s a => min (gn_cut n s a) ((fun a => gn_len n a) a)) s b then gn_M n s (min a b) (max a b) else 4503599627370496
  --> M_b : ℕ
  --> M_b_def : M_b = if ∀ p < gn_r n 0 * (gn_r n 1 * gn_r n 2) * P, en_dist (M_h p) + 1 < 4503599627370496 then 0 else 1
  --> V_l V_h : ℕ → ℕ;  V_e : ℝ;  V_e_def : V_e = en_err (nu 0 0) (gn_r n 0) en_ulp 0;  V_b : ℕ
  --> V_b_def : V_b = if ∀ p < gn_r n 0 * (gn_r n 1 * gn_r n 2) * H, en_dist (V_h p) + 1 < 4503599627370496 then M_b else 1
  --> T_l T_h : ℕ → ℕ;  T_e : ℝ;  T_e_def : T_e = en_err (nu 0 1) (gn_r n 1) en_ulp V_e;  T_b : ℕ
  --> T_b_def : T_b = if ∀ p < gn_r n 0 * (gn_r n 1 * gn_r n 2) * H, en_dist (T_h p) + 1 < 4503599627370496 then V_b else 1
  --> E_l E_h : ℕ → ℕ;  E_e : ℝ;  E_e_def : E_e = en_err (nu 0 2) (gn_r n 2) en_ulp T_e;  E_b : ℕ
  --> E_b_def : E_b = if ∀ p < gn_r n 0 * (gn_r n 1 * gn_r n 2) * P, en_dist (E_h p) + 1 < 4503599627370496 then T_b else 1
  --> M_sq : ℕ → ℝ
  --> M_sq_def : M_sq = fun p => (∑ i ∈ range 3, ↑(if i = 0 then 1 else if i = 1 then 134217728 else 4503599627370496) * ↑(∑ s ∈ range (gn_r n 0 * (gn_r n 1 * gn_r n 2)), en_limbs i (en_dist (M_h (s * P + p))))) / 20282409603651670423947251286016
  --> E_norm : ℕ → ℝ
  --> E_norm_def : E_norm = fun s => |gn_w n s| * √(↑(∑ a ∈ range (gn_chi n), ∑ b ∈ range ((fun a => gn_len n a) a), en_sq (E_h (s * P + off a + b))) / 4503599627370496)
  --> cube : ℕ → ℕ → ℕ → ℝ
  --> cube_def : cube = fun f i k => if i < gn_r n f ∧ k < gn_r n f then |en_K n 1 f i k| ^ 3 else 0
  --> peel : ℕ → ℕ → ℝ;  try0 try1 : ℕ → ℕ;  z2 : ℝ
  --> z2_def : z2 = ∑ a ∈ range (gn_chi n), ∑ b ∈ range ((fun a => gn_len n a) a), (gn_c n a * gn_c n b) ^ 2 * M_sq (off a + b)
  --> z4 : ℝ
  --> z4_def : z4 = ∑ s ∈ range (gn_r n 0 * (gn_r n 1 * gn_r n 2)), ∑ a ∈ range (gn_chi n), if a < (fun a => gn_len n a) a then peel s a else 0
  --> c_sum : ℝ;  c_sum_def : c_sum = ∑ a ∈ range (gn_chi n), |gn_c n a|;  z4_y : ℝ
  --> z4_y_def : z4_y = 2.01 * c_sum * E_e + 5 * ↑(gn_chi n) * en_ulp;  z4_e : ℝ
  --> z4_e_def : z4_e = (∑ s ∈ range (gn_r n 0 * (gn_r n 1 * gn_r n 2)), |gn_w n s|) * c_sum * (4 * (2.01 * c_sum * z4_y + 5 * ↑(gn_chi n) * en_ulp) + (3 * E_e + z4_y))
  --> fro0 : ℝ
  --> fro0_def : fro0 = ∑ a ∈ range (gn_chi n), ∑ b ∈ range ((fun a => gn_len n a) a), M_sq (off a + b)
  --> fro2 : ℝ
  --> fro2_def : fro2 = ∑ s ∈ range (gn_r n 0 * (gn_r n 1 * gn_r n 2)), E_norm s * ∑ t ∈ range (gn_r n 0 * (gn_r n 1 * gn_r n 2)), cube 0 (s / (gn_r n 1 * gn_r n 2) % gn_r n 0) (t / (gn_r n 1 * gn_r n 2) % gn_r n 0) * cube 1 (s / gn_r n 2 % gn_r n 1) (t / gn_r n 2 % gn_r n 1) * cube 2 (s / 1 % gn_r n 2) (t / 1 % gn_r n 2) * E_norm t
  --> bad_index : ℕ
  --> bad_index_def : bad_index = if (∀ a < gn_chi n, ∀ b < (fun a => gn_len n a) a, b < gn_chi n ∧ a < (fun a => gn_len n a) b ∧ off a + b < P ∧ row (off a + b) = a ∧ pos (half (off a + b)) = off (min a b) + max a b) ∧ (∀ p < P, half p < H) ∧ (∀ p < H, pos p < P) ∧ 0 < gn_r n 0 * (gn_r n 1 * gn_r n 2) then 0 else 1
  --> bad_K : ℕ
  --> bad_K_def : bad_K = if (∀ kind < 3, ∀ f < 3, ∀ i < gn_r n f, ∑ k ∈ range (gn_r n f), |en_K n kind f i k| ≤ nu kind f ∧ ∀ k < gn_r n f, holds ((kind * 3 + f) * 1024 + i * 32 + k) (en_K n kind f i k) = 1) ∧ (∀ a < gn_chi n, holds (9216 + a) (gn_c n a) = 1 ∧ holds (13312 + a) (gn_c n a / 2) = 1) ∧ ∀ s < gn_r n 0 * (gn_r n 1 * gn_r n 2), holds (17408 + s) (gn_w n s) = 1 ∧ holds (21504 + s) (1 / 2) = 1 then 0 else 1
  --> bad_E : ℕ
  --> bad_E_def : bad_E = if (∀ s < gn_r n 0 * (gn_r n 1 * gn_r n 2), ∀ a < gn_chi n, ∑ b ∈ range ((fun a => gn_len n a) a), en_mag (E_h (s * P + off a + b)) ≤ 100663296) ∧ 0 ≤ E_e ∧ E_e ≤ 1 / 4503599627370496 ∧ z4_y ≤ 1 / 4503599627370496 ∧ z4 < 2 then E_b else 1
  --> h : bad_index + bad_K + bad_E + en_far n 0 (z2 - gn_z2 n) 0 + en_far n 2 (z4 - gn_z4 n) z4_e + en_over n 4 fro0 (gn_F n) + en_over n 5 fro2 (gn_F n) + ∑ col ∈ range (gn_k n 0), try0 col + ∑ col ∈ range (gn_k n 1), try1 col = 0
  simp only [Nat.add_eq_zero_iff, sum_eq_zero_iff, mem_range] at h
  --> h : (((((((bad_index = 0 ∧ bad_K = 0) ∧ bad_E = 0) ∧ en_far n 0 (z2 - gn_z2 n) 0 = 0) ∧ en_far n 2 (z4 - gn_z4 n) z4_e = 0) ∧ en_over n 4 fro0 (gn_F n) = 0) ∧ en_over n 5 fro2 (gn_F n) = 0) ∧ ∀ i < gn_k n 0, try0 i = 0) ∧ ∀ i < gn_k n 1, try1 i = 0
  obtain ⟨⟨⟨⟨⟨⟨⟨⟨b1, b2⟩, b3⟩, c1⟩, c2⟩, c3⟩, c4⟩, t0⟩, t1⟩ := h
  --> t1 : ∀ i < gn_k n 1, try1 i = 0;  t0 : ∀ i < gn_k n 0, try0 i = 0;  c4 : en_over n 5 fro2 (gn_F n) = 0
  --> c3 : en_over n 4 fro0 (gn_F n) = 0;  c2 : en_far n 2 (z4 - gn_z4 n) z4_e = 0
  --> c1 : en_far n 0 (z2 - gn_z2 n) 0 = 0;  b3 : bad_E = 0;  b1 : bad_index = 0;  b2 : bad_K = 0
  obtain ⟨ok, half_lt, pos_lt, q0⟩ := (flag (bad_index_def.symm.trans b1)).1
  --> ok : ∀ a < gn_chi n, ∀ b < (fun a => gn_len n a) a, b < gn_chi n ∧ a < (fun a => gn_len n a) b ∧ off a + b < P ∧ row (off a + b) = a ∧ pos (half (off a + b)) = off (min a b) + max a b
  --> half_lt : ∀ p < P, half p < H;  pos_lt : ∀ p < H, pos p < P
  --> q0 : 0 < gn_r n 0 * (gn_r n 1 * gn_r n 2)
  obtain ⟨⟨hn, e0, e1, e2, z2⟩, b0⟩ := flag (bad_E_def.symm.trans b3)
  --> z2_def : z2✝ = ∑ a ∈ range (gn_chi n), ∑ b ∈ range ((fun a => gn_len n a) a), (gn_c n a * gn_c n b) ^ 2 * M_sq (off a + b)
  --> c1 : en_far n 0 (z2✝ - gn_z2 n) 0 = 0;  b0 : E_b = 0
  --> hn : ∀ s < gn_r n 0 * (gn_r n 1 * gn_r n 2), ∀ a < gn_chi n, ∑ b ∈ range ((fun a => gn_len n a) a), en_mag (E_h (s * P + off a + b)) ≤ 100663296
  --> e0 : 0 ≤ E_e;  e1 : E_e ≤ 1 / 4503599627370496;  e2 : z4_y ≤ 1 / 4503599627370496;  z2 : z4 < 2
  obtain ⟨f0, f1, f2⟩ : 0 < 3 ∧ 1 < 3 ∧ 2 < 3 := by decide
  have same_lt {m : ℕ} (a) (h : a < m) := h
  --> same_lt : ∀ {m : ℕ}, ∀ a < m, a < m
  have C := consts (D := data n) holds_def (flag (bad_K_def.symm.trans b2)).1
  --> C : Consts (data n) (en_K n) K_h K_l nu
  have I : Index n P off row pos half M_h := ⟨ok, M_h_def⟩
  have M := Rep.exact (rows := (data n).q) M_b_def
  -- Written by tools/eng/gen.py.
  --> M : Rep M_h (fun x => 0) 0 M_b (data n).q P P fun s a => en_val (M_h (s * P + a)) 0
  have V := M.stage (D := data n) (m := H) (ix := pos) C f0 f0 pos_lt st0P_def V_l_def V_h_def V_e_def V_b_def
  --> V : Rep V_h V_l V_e V_b (data n).q H H ((data n).stage (en_K n 0 0) 0 fun s a => en_val (M_h (s * P + pos a)) 0)
  have T := V.stage (D := data n) (m := H) (ix := fun a => a) C f0 f1 same_lt st1H_def T_l_def T_h_def T_e_def T_b_def
  --> T : Rep T_h T_l T_e T_b (data n).q H H ((data n).stage (en_K n 0 1) 1 fun s a => (data n).stage (en_K n 0 0) 0 (fun s a => en_val (M_h (s * P + pos a)) 0) s a)
  have E := T.stage (D := data n) (m := P) (ix := half) C f0 f2 half_lt st2H_def E_l_def E_h_def E_e_def E_b_def
  -- End.
  --> E : Rep E_h E_l E_e E_b (data n).q P P ((data n).stage (en_K n 0 2) 2 fun s a => (data n).stage (en_K n 0 1) 1 (fun s a => (data n).stage (en_K n 0 0) 0 (fun s a => en_val (M_h (s * P + pos a)) 0) s a) s (half a))
  have sM := I.stairM M (flag (V_b_def.symm.trans (flag (T_b_def.symm.trans (flag (E_b_def.symm.trans b0)).2)).2)).2
  --> sM : Stair (data n) M_h (fun x => 0) 0 (↑(gn_chi n)) P off (fun s a => min (gn_cut n s a) (gn_len n a)) (data n).M
  have sE := I.stairE E b0 hn e0 e1
  --> sE : Stair (data n) E_h E_l E_e 1.5 P off (fun x a => gn_len n a) (data n).E
  have hM := I.squares M_sq_def
  --> hM : ∑ a ∈ range (gn_chi n), ∑ b ∈ range (gn_len n a), (gn_c n a * gn_c n b) ^ 2 * M_sq (off a + b) = (data n).trial.z2 ∧ ∑ a ∈ range (gn_chi n), ∑ b ∈ range (gn_len n a), M_sq (off a + b) = ∑ α, Plane.fro ((data n).trial.M α)
  refine ⟨fun s => Matrix.ext fun a b => M_symm n s b a, ?_, ?_, of_far c1 ?_, of_far c2 ?_, fun col hc => ?_, fun col hc => ?_⟩
  --> ⊢ ∑ α, Plane.fro ((data n).trial.M α) ≤ gn_F n
  · exact (fro0_def.trans hM.2).ge.trans (of_over c3)
  --> ⊢ ∑ s, ∑ t, (data n).trial.w s * Plane.nrm ((data n).trial.E s) * (data n).trial.B s t ^ 3 * ((data n).trial.w t * Plane.nrm ((data n).trial.E t)) ≤ gn_F n
  · have := sE.fro2 e1 E_norm_def cube_def
    --> this : ∑ s, ∑ t, (data n).trial.w s * Plane.nrm ((data n).trial.E s) * (data n).trial.B s t ^ 3 * ((data n).trial.w t * Plane.nrm ((data n).trial.E t)) ≤ ∑ s ∈ range (data n).q, E_norm s * ∑ t ∈ range (data n).q, cube 0 ((data n).dig 0 s) ((data n).dig 0 t) * cube 1 ((data n).dig 1 s) ((data n).dig 1 t) * cube 2 ((data n).dig 2 s) ((data n).dig 2 t) * E_norm t
    exact this.trans (fro2_def.ge.trans (of_over c4))
  --> ⊢ |z2✝ - (data n).trial.z2| ≤ 0
  · rw [z2_def.trans hM.1, sub_self, abs_zero]
  --> ⊢ |z4 - (data n).trial.z4| ≤ z4_e
  · have := ulp_pos
    --> this : 0 < en_ulp
    rw [z4_e_def]
    --> ⊢ |z4 - (data n).trial.z4| ≤ (∑ s ∈ range (gn_r n 0 * (gn_r n 1 * gn_r n 2)), |gn_w n s|) * c_sum * (4 * (2.01 * c_sum * z4_y + 5 * ↑(gn_chi n) * en_ulp) + (3 * E_e + z4_y))
    nth_rw 1 [c_sum_def]
    --> ⊢ |z4 - (data n).trial.z4| ≤ (… * ∑ a ∈ range (gn_chi n), |gn_c n a|) * …
    refine sE.z4 (M_symm n) z4_def z2 (by rw [z4_y_def, c_sum_def]; clear * - e0 this; positivity) fun s hs a ha al v h => ?_
    --> s : ℕ;  hs : s < (data n).q;  a : ℕ;  ha : a < (data n).chi;  al : a < gn_len n a;  v : ℝ
    --> h : peel s a = v
    --> ⊢ v = ↑((data n).q * (data n).chi + 2) ∨ -1 ≤ v ∧ ∃ t, v = (data n).w s * (data n).c a * t ∧ |t - (data n).peel s a| ≤ … + (3 * E_e + z4_y)
    rw [peel_def] at h
    unlet h [m, o, v_b, y_b, u_b, z_b]
    --> v_l : ℕ → ℕ
    --> v_l_def : v_l = fun p => en_lo (K_h (if p = 0 then 13312 + a else 9216 + (a + p))) (K_l (if p = 0 then 13312 + a else 9216 + (a + p))) (E_h (s * P + off a + a + p)) (E_l (s * P + off a + a + p))
    --> v_h : ℕ → ℕ
    --> v_h_def : v_h = fun p => en_hi (K_h (if p = 0 then 13312 + a else 9216 + (a + p))) (E_h (s * P + off a + a + p)) + v_l p / 2251799813685248 - 2
    --> y_l y_h u_l : ℕ → ℕ
    --> u_l_def : u_l = fun p => en_lo (K_h (if p = 0 then 13312 + a else 9216 + (a + p))) (K_l (if p = 0 then 13312 + a else 9216 + (a + p))) (y_h p) (y_l p)
    --> u_h : ℕ → ℕ
    --> u_h_def : u_h = fun p => en_hi (K_h (if p = 0 then 13312 + a else 9216 + (a + p))) (y_h p) + u_l p / 2251799813685248 - 2
    --> z_l z_h : ℕ → ℕ;  x : ℝ
    --> x_def : x = gn_w n s * gn_c n a * (4 * en_val (z_h 0) (z_l 0) + (gn_c n a * en_val (E_h (s * P + off a + a)) (E_l (s * P + off a + a))) ^ 2 * en_val (y_h 0) (y_l 0))
    obtain ⟨⟨h1, h2⟩, rfl⟩ | ⟨-, h⟩ := ite_eq_iff.1 h
    --> h1 : -1 ≤ x
    --> ⊢ x = ↑((data n).q * (data n).chi + 2) ∨ -1 ≤ x ∧ ∃ t, x = (data n).w s * (data n).c a * t ∧ …
    · simp only [Nat.add_eq_zero_iff] at h2
      --> h2 : ((if ∀ p < gn_len n a - a, en_dist (v_h p) + 1 < 4503599627370496 then E_b else 1) = 0 ∧ (if ∀ p < gn_len n a - a, en_dist (u_h p) + 1 < 4503599627370496 then if ∀ p < gn_len n a - a, en_dist (y_h p) + 1 < 4503599627370496 then E_b else 1 else 1) = 0) ∧ (if ∀ p < 1, en_dist (z_h p) + 1 < 4503599627370496 then if ∀ p < gn_len n a - a, en_dist (y_h p) + 1 < 4503599627370496 then E_b else 1 else 1) = 0
      exact .inr ⟨h1, _, x_def, sE.peel e1 C (M_symm n) (fun a ha b hb => (ok a ha b hb).2.1) hs ha c_sum_def z4_y_def e2 al
        v_l_def v_h_def (flag h2.1.1).1 y_l_def y_h_def (flag (flag h2.2).2).1 u_l_def u_h_def (flag h2.1.2).1
        (congrFun z_l_def 0) (congrFun z_h_def 0) ((flag h2.2).1 0 one_pos)⟩
    --> h : ↑(gn_r n 0 * (gn_r n 1 * gn_r n 2) * gn_chi n + 2) = v
    · exact .inl h.symm
  --> col : ℕ;  hc : col < gn_k n 0
  --> ⊢ Kry (data n).trial.res0 (fun a => ↑(pl_g d col ↑a) / 2 ^ 52 - 1) (↑(gn_S n 0) / 2) (gn_t n 0 0) (gn_t n 0 1) (gn_t n 0 2)
  · have h := t0 col hc
    --> h : try0 col = 0
    rw [try0_def] at h
    unlet h [S]
    --> D : ℕ;  D_def : D = 2251799813685248 / gn_S n 0;  x_h : ℕ → ℕ;  x_h_def : x_h = fun p => pl_g d col p
    --> x_b : ℕ;  x_b_def : x_b = if ∀ p < 1 * gn_chi n, en_dist (x_h p) + 1 < 4503599627370496 then 0 else 1
    --> ya0_l ya0_h : ℕ → ℕ;  ya0_e : ℝ;  ya0_e_def : ya0_e = en_err (↑(gn_chi n)) (gn_chi n) 0 0;  ya0_b : ℕ
    --> ya0_b_def : ya0_b = if ∀ p < gn_r n 0 * (gn_r n 1 * gn_r n 2) * gn_chi n, en_dist (ya0_h p) + 1 < 4503599627370496 then x_b else 1
    --> ya1_l : ℕ → ℕ
    --> ya1_l_def : ya1_l = fun p => en_lo (K_h (9216 + p % gn_chi n)) (K_l (9216 + p % gn_chi n)) (ya0_h p) (ya0_l p)
    --> ya1_h : ℕ → ℕ
    --> ya1_h_def : ya1_h = fun p => en_hi (K_h (9216 + p % gn_chi n)) (ya0_h p) + ya1_l p / 2251799813685248 - 2
    --> ya1_e : ℝ;  ya1_e_def : ya1_e = ya0_e + 3 * en_ulp;  ya1_b : ℕ
    --> ya1_b_def : ya1_b = if ∀ p < gn_r n 0 * (gn_r n 1 * gn_r n 2) * gn_chi n, en_dist (ya1_h p) + 1 < 4503599627370496 then ya0_b else 1
    --> yb0_l : ℕ → ℕ
    --> yb0_l_def : yb0_l = fun p => en_lo (K_h (9216 + p % gn_chi n)) (K_l (9216 + p % gn_chi n)) (ya1_h p) (ya1_l p)
    --> yb0_h : ℕ → ℕ
    --> yb0_h_def : yb0_h = fun p => en_hi (K_h (9216 + p % gn_chi n)) (ya1_h p) + yb0_l p / 2251799813685248 - 2
    --> yb0_e : ℝ;  yb0_e_def : yb0_e = ya1_e + 3 * en_ulp;  yb0_b : ℕ
    --> yb0_b_def : yb0_b = if ∀ p < gn_r n 0 * (gn_r n 1 * gn_r n 2) * gn_chi n, en_dist (yb0_h p) + 1 < 4503599627370496 then ya1_b else 1
    --> yb1_l yb1_h : ℕ → ℕ;  yb1_e : ℝ;  yb1_e_def : yb1_e = en_err (↑(gn_chi n)) (gn_chi n) 0 yb0_e
    --> yb1_b : ℕ
    --> yb1_b_def : yb1_b = if ∀ p < gn_r n 0 * (gn_r n 1 * gn_r n 2) * gn_chi n, en_dist (yb1_h p) + 1 < 4503599627370496 then yb0_b else 1
    --> yb2_l yb2_h : ℕ → ℕ;  yb2_e : ℝ
    --> yb2_e_def : yb2_e = en_err (↑(gn_r n 0 * (gn_r n 1 * gn_r n 2))) (gn_r n 0 * (gn_r n 1 * gn_r n 2)) en_ulp yb1_e
    --> yb2_b : ℕ
    --> yb2_b_def : yb2_b = if ∀ p < 1 * gn_chi n, en_dist (yb2_h p) + 1 < 4503599627370496 then yb1_b else 1
    --> yc_l : ℕ → ℕ
    --> yc_l_def : yc_l = fun p => en_lo (K_h (9216 + p % gn_chi n)) (K_l (9216 + p % gn_chi n)) (x_h p) ((fun p => 0) p)
    --> yc_h : ℕ → ℕ
    --> yc_h_def : yc_h = fun p => en_hi (K_h (9216 + p % gn_chi n)) (x_h p) + yc_l p / 2251799813685248 - 2
    --> yc_e : ℝ;  yc_e_def : yc_e = 0 + 3 * en_ulp;  yc_b : ℕ
    --> yc_b_def : yc_b = if ∀ p < 1 * gn_chi n, en_dist (yc_h p) + 1 < 4503599627370496 then x_b else 1
    --> yd_l : ℕ → ℕ
    --> yd_l_def : yd_l = fun p => en_lo (K_h (13312 + p % gn_chi n)) (K_l (13312 + p % gn_chi n)) (yc_h p) (yc_l p)
    --> yd_h : ℕ → ℕ
    --> yd_h_def : yd_h = fun p => en_hi (K_h (13312 + p % gn_chi n)) (yc_h p) + yd_l p / 2251799813685248 - 2
    --> yd_e : ℝ;  yd_e_def : yd_e = yc_e + 3 * en_ulp;  yd_b : ℕ
    --> yd_b_def : yd_b = if ∀ p < 1 * gn_chi n, en_dist (yd_h p) + 1 < 4503599627370496 then yc_b else 1
    --> y_h : ℕ → ℕ;  y_h_def : y_h = fun p => en_diff (gn_S n 0) D (yb2_h p) (yb2_l p) (yd_h p) (yd_l p)
    --> y_e : ℝ;  y_e_def : y_e = ↑(gn_S n 0) * (yb2_e + yd_e) + 1 / 4503599627370496;  y_n : ℝ
    --> y_n_def : y_n = ↑(∑ s ∈ range 1, ∑ a ∈ range (gn_chi n), en_sq (y_h (s * gn_chi n + a))) / 4503599627370496
    --> y_b : ℕ
    --> y_b_def : y_b = if ∀ p < 1 * gn_chi n, en_dist (y_h p) + 1 < 4503599627370496 then yb2_b + yd_b else 1
    --> za0_l za0_h : ℕ → ℕ;  za0_e : ℝ;  za0_e_def : za0_e = en_err (↑(gn_chi n)) (gn_chi n) 0 0;  za0_b : ℕ
    --> za0_b_def : za0_b = if ∀ p < gn_r n 0 * (gn_r n 1 * gn_r n 2) * gn_chi n, en_dist (za0_h p) + 1 < 4503599627370496 then y_b else 1
    --> za1_l : ℕ → ℕ
    --> za1_l_def : za1_l = fun p => en_lo (K_h (9216 + p % gn_chi n)) (K_l (9216 + p % gn_chi n)) (za0_h p) (za0_l p)
    --> za1_h : ℕ → ℕ
    --> za1_h_def : za1_h = fun p => en_hi (K_h (9216 + p % gn_chi n)) (za0_h p) + za1_l p / 2251799813685248 - 2
    --> za1_e : ℝ;  za1_e_def : za1_e = za0_e + 3 * en_ulp;  za1_b : ℕ
    --> za1_b_def : za1_b = if ∀ p < gn_r n 0 * (gn_r n 1 * gn_r n 2) * gn_chi n, en_dist (za1_h p) + 1 < 4503599627370496 then za0_b else 1
    --> zb0_l : ℕ → ℕ
    --> zb0_l_def : zb0_l = fun p => en_lo (K_h (9216 + p % gn_chi n)) (K_l (9216 + p % gn_chi n)) (za1_h p) (za1_l p)
    --> zb0_h : ℕ → ℕ
    --> zb0_h_def : zb0_h = fun p => en_hi (K_h (9216 + p % gn_chi n)) (za1_h p) + zb0_l p / 2251799813685248 - 2
    --> zb0_e : ℝ;  zb0_e_def : zb0_e = za1_e + 3 * en_ulp;  zb0_b : ℕ
    --> zb0_b_def : zb0_b = if ∀ p < gn_r n 0 * (gn_r n 1 * gn_r n 2) * gn_chi n, en_dist (zb0_h p) + 1 < 4503599627370496 then za1_b else 1
    --> zb1_l zb1_h : ℕ → ℕ;  zb1_e : ℝ;  zb1_e_def : zb1_e = en_err (↑(gn_chi n)) (gn_chi n) 0 zb0_e
    --> zb1_b : ℕ
    --> zb1_b_def : zb1_b = if ∀ p < gn_r n 0 * (gn_r n 1 * gn_r n 2) * gn_chi n, en_dist (zb1_h p) + 1 < 4503599627370496 then zb0_b else 1
    --> zb2_l zb2_h : ℕ → ℕ;  zb2_e : ℝ
    --> zb2_e_def : zb2_e = en_err (↑(gn_r n 0 * (gn_r n 1 * gn_r n 2))) (gn_r n 0 * (gn_r n 1 * gn_r n 2)) en_ulp zb1_e
    --> zb2_b : ℕ
    --> zb2_b_def : zb2_b = if ∀ p < 1 * gn_chi n, en_dist (zb2_h p) + 1 < 4503599627370496 then zb1_b else 1
    --> zc_l : ℕ → ℕ
    --> zc_l_def : zc_l = fun p => en_lo (K_h (9216 + p % gn_chi n)) (K_l (9216 + p % gn_chi n)) (y_h p) ((fun p => 0) p)
    --> zc_h : ℕ → ℕ
    --> zc_h_def : zc_h = fun p => en_hi (K_h (9216 + p % gn_chi n)) (y_h p) + zc_l p / 2251799813685248 - 2
    --> zc_e : ℝ;  zc_e_def : zc_e = 0 + 3 * en_ulp;  zc_b : ℕ
    --> zc_b_def : zc_b = if ∀ p < 1 * gn_chi n, en_dist (zc_h p) + 1 < 4503599627370496 then y_b else 1
    --> zd_l : ℕ → ℕ
    --> zd_l_def : zd_l = fun p => en_lo (K_h (13312 + p % gn_chi n)) (K_l (13312 + p % gn_chi n)) (zc_h p) (zc_l p)
    --> zd_h : ℕ → ℕ
    --> zd_h_def : zd_h = fun p => en_hi (K_h (13312 + p % gn_chi n)) (zc_h p) + zd_l p / 2251799813685248 - 2
    --> zd_e : ℝ;  zd_e_def : zd_e = zc_e + 3 * en_ulp;  zd_b : ℕ
    --> zd_b_def : zd_b = if ∀ p < 1 * gn_chi n, en_dist (zd_h p) + 1 < 4503599627370496 then zc_b else 1
    --> z_h : ℕ → ℕ;  z_h_def : z_h = fun p => en_diff (gn_S n 0) D (zb2_h p) (zb2_l p) (zd_h p) (zd_l p)
    --> z_e : ℝ;  z_e_def : z_e = ↑(gn_S n 0) * (zb2_e + zd_e) + 1 / 4503599627370496;  z_n : ℝ
    --> z_n_def : z_n = ↑(∑ s ∈ range 1, ∑ a ∈ range (gn_chi n), en_sq (z_h (s * gn_chi n + a))) / 4503599627370496
    --> z_b : ℕ
    --> z_b_def : z_b = if ∀ p < 1 * gn_chi n, en_dist (z_h p) + 1 < 4503599627370496 then zb2_b + zd_b else 1
    --> h : (if gn_S n 0 * D = 2251799813685248 ∧ y_b = 0 ∧ z_b = 0 then en_krylov n 0 col y_e z_e y_n z_n else 1) = 0
    obtain ⟨⟨hS, z0⟩, h⟩ := flag h
    --> h : en_krylov n 0 col y_e z_e y_n z_n = 0;  hS : gn_S n 0 * D = 2251799813685248
    --> z0 : y_b = 0 ∧ z_b = 0
    have x := Rep.exact x_b_def
    -- Written by tools/eng/gen.py.
    --> x : Rep x_h (fun x => 0) 0 x_b 1 (gn_chi n) (gn_chi n) fun s a => en_val (x_h (s * gn_chi n + a)) 0
    have ya0 := x.bcast.pass (D := data n) sM ya0_l_def ya0_h_def ya0_e_def ya0_b_def
    --> ya0 : Rep ya0_h ya0_l ya0_e ya0_b (data n).q (data n).chi (data n).chi ((data n).pass (data n).M (bcast fun s a => en_val (x_h (s * gn_chi n + a)) 0))
    have ya1 := ya0.diag C.c ya1_l_def ya1_h_def ya1_e_def ya1_b_def
    --> ya1 : Rep ya1_h ya1_l ya1_e ya1_b (data n).q (data n).chi (data n).chi (diag (data n).c ((data n).pass (data n).M (bcast fun s a => en_val (x_h (s * gn_chi n + a)) 0)))
    have yb0 := ya1.diag C.c yb0_l_def yb0_h_def yb0_e_def yb0_b_def
    --> yb0 : Rep yb0_h yb0_l yb0_e yb0_b (data n).q (data n).chi (data n).chi (diag (data n).c (diag (data n).c ((data n).pass (data n).M (bcast fun s a => en_val (x_h (s * gn_chi n + a)) 0))))
    have yb1 := yb0.pass (D := data n) sM yb1_l_def yb1_h_def yb1_e_def yb1_b_def
    --> yb1 : Rep yb1_h yb1_l yb1_e yb1_b (data n).q (data n).chi (data n).chi ((data n).pass (data n).M (diag (data n).c (diag (data n).c ((data n).pass (data n).M (bcast fun s a => en_val (x_h (s * gn_chi n + a)) 0)))))
    have yb2 := yb1.halfSum (D := data n) C.half q0 yb2_l_def yb2_h_def yb2_e_def yb2_b_def
    --> yb2 : Rep yb2_h yb2_l yb2_e yb2_b 1 (data n).chi (data n).chi ((data n).halfSum ((data n).pass (data n).M (diag (data n).c (diag (data n).c ((data n).pass (data n).M (bcast fun s a => en_val (x_h (s * gn_chi n + a)) 0))))))
    have yc := x.diag C.c yc_l_def yc_h_def yc_e_def yc_b_def
    --> yc : Rep yc_h yc_l yc_e yc_b 1 (gn_chi n) (gn_chi n) (diag (data n).c fun s a => en_val (x_h (s * gn_chi n + a)) 0)
    have yd := yc.diag C.ch yd_l_def yd_h_def yd_e_def yd_b_def
    --> yd : Rep yd_h yd_l yd_e yd_b 1 (gn_chi n) (gn_chi n) (diag (data n).ch (diag (data n).c fun s a => en_val (x_h (s * gn_chi n + a)) 0))
    have y_d := yb2.differ yd hS y_h_def y_e_def y_n_def y_b_def
    have y := Rep.exact y_b_def
    --> y : Rep y_h (fun x => 0) 0 y_b 1 (gn_chi n) (gn_chi n) fun s a => en_val (y_h (s * gn_chi n + a)) 0
    have za0 := y.bcast.pass (D := data n) sM za0_l_def za0_h_def za0_e_def za0_b_def
    --> za0 : Rep za0_h za0_l za0_e za0_b (data n).q (data n).chi (data n).chi ((data n).pass (data n).M (bcast fun s a => en_val (y_h (s * gn_chi n + a)) 0))
    have za1 := za0.diag C.c za1_l_def za1_h_def za1_e_def za1_b_def
    --> za1 : Rep za1_h za1_l za1_e za1_b (data n).q (data n).chi (data n).chi (diag (data n).c ((data n).pass (data n).M (bcast fun s a => en_val (y_h (s * gn_chi n + a)) 0)))
    have zb0 := za1.diag C.c zb0_l_def zb0_h_def zb0_e_def zb0_b_def
    --> zb0 : Rep zb0_h zb0_l zb0_e zb0_b (data n).q (data n).chi (data n).chi (diag (data n).c (diag (data n).c ((data n).pass (data n).M (bcast fun s a => en_val (y_h (s * gn_chi n + a)) 0))))
    have zb1 := zb0.pass (D := data n) sM zb1_l_def zb1_h_def zb1_e_def zb1_b_def
    --> zb1 : Rep zb1_h zb1_l zb1_e zb1_b (data n).q (data n).chi (data n).chi ((data n).pass (data n).M (diag (data n).c (diag (data n).c ((data n).pass (data n).M (bcast fun s a => en_val (y_h (s * gn_chi n + a)) 0)))))
    have zb2 := zb1.halfSum (D := data n) C.half q0 zb2_l_def zb2_h_def zb2_e_def zb2_b_def
    --> zb2 : Rep zb2_h zb2_l zb2_e zb2_b 1 (data n).chi (data n).chi ((data n).halfSum ((data n).pass (data n).M (diag (data n).c (diag (data n).c ((data n).pass (data n).M (bcast fun s a => en_val (y_h (s * gn_chi n + a)) 0))))))
    have zc := y.diag C.c zc_l_def zc_h_def zc_e_def zc_b_def
    --> zc : Rep zc_h zc_l zc_e zc_b 1 (gn_chi n) (gn_chi n) (diag (data n).c fun s a => en_val (y_h (s * gn_chi n + a)) 0)
    have zd := zc.diag C.ch zd_l_def zd_h_def zd_e_def zd_b_def
    --> zd : Rep zd_h zd_l zd_e zd_b 1 (gn_chi n) (gn_chi n) (diag (data n).ch (diag (data n).c fun s a => en_val (y_h (s * gn_chi n + a)) 0))
    have z_d := zb2.differ zd hS z_h_def z_e_def z_n_def z_b_def
    have z := Rep.exact z_b_def
    -- End.
    --> z : Rep z_h (fun x => 0) 0 z_b 1 (gn_chi n) (gn_chi n) fun s a => en_val (z_h (s * gn_chi n + a)) 0
    obtain ⟨y1, y2⟩ := y_d z0.1
    --> y1 : ∀ (s : Fin 1) (a : Fin (data n).chi), |en_val (y_h (↑s * (data n).chi + ↑a)) 0 - ↑(gn_S n 0) / 2 * (2 * ((data n).halfSum ((data n).pass (data n).M (diag (data n).c (diag (data n).c ((data n).pass (data n).M (bcast fun s a => en_val (x_h (s * gn_chi n + a)) 0))))) ↑s ↑a - diag (data n).ch (diag (data n).c fun s a => en_val (x_h (s * gn_chi n + a)) 0) ↑s ↑a))| ≤ y_e
    --> y2 : ∑ s, ∑ a, en_val (y_h (↑s * (data n).chi + ↑a)) 0 ^ 2 ≤ y_n
    obtain ⟨z1, z2⟩ := z_d z0.2
    --> z2_def : z2✝¹ = ∑ a ∈ range (gn_chi n), ∑ b ∈ range ((fun a => gn_len n a) a), (gn_c n a * gn_c n b) ^ 2 * M_sq (off a + b)
    --> c1 : en_far n 0 (z2✝¹ - gn_z2 n) 0 = 0
    --> z1 : ∀ (s : Fin 1) (a : Fin (data n).chi), |en_val (z_h (↑s * (data n).chi + ↑a)) 0 - ↑(gn_S n 0) / 2 * (2 * ((data n).halfSum ((data n).pass (data n).M (diag (data n).c (diag (data n).c ((data n).pass (data n).M (bcast fun s a => en_val (y_h (s * gn_chi n + a)) 0))))) ↑s ↑a - diag (data n).ch (diag (data n).c fun s a => en_val (y_h (s * gn_chi n + a)) 0) ↑s ↑a))| ≤ z_e
    --> z2 : ∑ s, ∑ a, en_val (z_h (↑s * (data n).chi + ↑a)) 0 ^ 2 ≤ z_n
    rw [Fin.sum_univ_one] at y2 z2
    --> y2 : ∑ a, en_val (y_h (↑0 * (data n).chi + ↑a)) 0 ^ 2 ≤ y_n
    --> z2 : ∑ a, en_val (z_h (↑0 * (data n).chi + ↑a)) 0 ^ 2 ≤ z_n
    simpa only [x_h_def, Fin.val_zero, zero_mul, zero_add] using kry h ((data n).res0_mulVec (M_symm n) fun s a => en_val (x_h (s * gn_chi n + a)) 0)
      ((data n).res0_mulVec (M_symm n) fun s a => en_val (y_h (s * gn_chi n + a)) 0) ⟨y1 0, y2⟩ ⟨z1 0, z2⟩
  --> col : ℕ;  hc : col < gn_k n 1
  --> ⊢ Kry (data n).trial.res2 (fun p => ↑(pl_g d col (↑p.1 * (data n).chi + ↑p.2)) / 2 ^ 52 - 1) (↑(gn_S n 1) / 2) (gn_t n 1 0) (gn_t n 1 1) (gn_t n 1 2)
  · have h := t1 col hc
    --> h : try1 col = 0
    rw [try1_def] at h
    unlet h [S]
    --> D : ℕ;  D_def : D = 2251799813685248 / gn_S n 1;  x_h : ℕ → ℕ;  x_h_def : x_h = fun p => pl_g d col p
    --> x_b : ℕ
    --> x_b_def : x_b = if ∀ p < gn_r n 0 * (gn_r n 1 * gn_r n 2) * gn_chi n, en_dist (x_h p) + 1 < 4503599627370496 then 0 else 1
    --> ya0_l ya0_h : ℕ → ℕ;  ya0_e : ℝ;  ya0_e_def : ya0_e = en_err (nu 0 0) (gn_r n 0) en_ulp 0;  ya0_b : ℕ
    --> ya0_b_def : ya0_b = if ∀ p < gn_r n 0 * (gn_r n 1 * gn_r n 2) * gn_chi n, en_dist (ya0_h p) + 1 < 4503599627370496 then x_b else 1
    --> ya1_l ya1_h : ℕ → ℕ;  ya1_e : ℝ;  ya1_e_def : ya1_e = en_err (nu 0 1) (gn_r n 1) en_ulp ya0_e
    --> ya1_b : ℕ
    --> ya1_b_def : ya1_b = if ∀ p < gn_r n 0 * (gn_r n 1 * gn_r n 2) * gn_chi n, en_dist (ya1_h p) + 1 < 4503599627370496 then ya0_b else 1
    --> ya2_l ya2_h : ℕ → ℕ;  ya2_e : ℝ;  ya2_e_def : ya2_e = en_err (nu 0 2) (gn_r n 2) en_ulp ya1_e
    --> ya2_b : ℕ
    --> ya2_b_def : ya2_b = if ∀ p < gn_r n 0 * (gn_r n 1 * gn_r n 2) * gn_chi n, en_dist (ya2_h p) + 1 < 4503599627370496 then ya1_b else 1
    --> yb0_l yb0_h : ℕ → ℕ;  yb0_e : ℝ;  yb0_e_def : yb0_e = en_err 1.5 (gn_chi n) E_e ya2_e;  yb0_b : ℕ
    --> yb0_b_def : yb0_b = if ∀ p < gn_r n 0 * (gn_r n 1 * gn_r n 2) * gn_chi n, en_dist (yb0_h p) + 1 < 4503599627370496 then ya2_b else 1
    --> yb1_l : ℕ → ℕ
    --> yb1_l_def : yb1_l = fun p => en_lo (K_h (13312 + p % gn_chi n)) (K_l (13312 + p % gn_chi n)) (yb0_h p) (yb0_l p)
    --> yb1_h : ℕ → ℕ
    --> yb1_h_def : yb1_h = fun p => en_hi (K_h (13312 + p % gn_chi n)) (yb0_h p) + yb1_l p / 2251799813685248 - 2
    --> yb1_e : ℝ;  yb1_e_def : yb1_e = yb0_e + 3 * en_ulp;  yb1_b : ℕ
    --> yb1_b_def : yb1_b = if ∀ p < gn_r n 0 * (gn_r n 1 * gn_r n 2) * gn_chi n, en_dist (yb1_h p) + 1 < 4503599627370496 then yb0_b else 1
    --> yb2_l yb2_h : ℕ → ℕ;  yb2_e : ℝ;  yb2_e_def : yb2_e = en_err 1.5 (gn_chi n) E_e yb1_e;  yb2_b : ℕ
    --> yb2_b_def : yb2_b = if ∀ p < gn_r n 0 * (gn_r n 1 * gn_r n 2) * gn_chi n, en_dist (yb2_h p) + 1 < 4503599627370496 then yb1_b else 1
    --> yb3_l : ℕ → ℕ
    --> yb3_l_def : yb3_l = fun p => en_lo (K_h (17408 + p / gn_chi n)) (K_l (17408 + p / gn_chi n)) (yb2_h p) (yb2_l p)
    --> yb3_h : ℕ → ℕ
    --> yb3_h_def : yb3_h = fun p => en_hi (K_h (17408 + p / gn_chi n)) (yb2_h p) + yb3_l p / 2251799813685248 - 2
    --> yb3_e : ℝ;  yb3_e_def : yb3_e = yb2_e + 3 * en_ulp;  yb3_b : ℕ
    --> yb3_b_def : yb3_b = if ∀ p < gn_r n 0 * (gn_r n 1 * gn_r n 2) * gn_chi n, en_dist (yb3_h p) + 1 < 4503599627370496 then yb2_b else 1
    --> yc0_l yc0_h : ℕ → ℕ;  yc0_e : ℝ;  yc0_e_def : yc0_e = en_err (nu 1 0) (gn_r n 0) en_ulp yb3_e
    --> yc0_b : ℕ
    --> yc0_b_def : yc0_b = if ∀ p < gn_r n 0 * (gn_r n 1 * gn_r n 2) * gn_chi n, en_dist (yc0_h p) + 1 < 4503599627370496 then yb3_b else 1
    --> yc1_l yc1_h : ℕ → ℕ;  yc1_e : ℝ;  yc1_e_def : yc1_e = en_err (nu 1 1) (gn_r n 1) en_ulp yc0_e
    --> yc1_b : ℕ
    --> yc1_b_def : yc1_b = if ∀ p < gn_r n 0 * (gn_r n 1 * gn_r n 2) * gn_chi n, en_dist (yc1_h p) + 1 < 4503599627370496 then yc0_b else 1
    --> yc2_l yc2_h : ℕ → ℕ;  yc2_e : ℝ;  yc2_e_def : yc2_e = en_err (nu 1 2) (gn_r n 2) en_ulp yc1_e
    --> yc2_b : ℕ
    --> yc2_b_def : yc2_b = if ∀ p < gn_r n 0 * (gn_r n 1 * gn_r n 2) * gn_chi n, en_dist (yc2_h p) + 1 < 4503599627370496 then yc1_b else 1
    --> yd0_l yd0_h : ℕ → ℕ;  yd0_e : ℝ;  yd0_e_def : yd0_e = en_err 1.5 (gn_chi n) E_e yc2_e;  yd0_b : ℕ
    --> yd0_b_def : yd0_b = if ∀ p < gn_r n 0 * (gn_r n 1 * gn_r n 2) * gn_chi n, en_dist (yd0_h p) + 1 < 4503599627370496 then yc2_b else 1
    --> yd1_l : ℕ → ℕ
    --> yd1_l_def : yd1_l = fun p => en_lo (K_h (9216 + p % gn_chi n)) (K_l (9216 + p % gn_chi n)) (yd0_h p) (yd0_l p)
    --> yd1_h : ℕ → ℕ
    --> yd1_h_def : yd1_h = fun p => en_hi (K_h (9216 + p % gn_chi n)) (yd0_h p) + yd1_l p / 2251799813685248 - 2
    --> yd1_e : ℝ;  yd1_e_def : yd1_e = yd0_e + 3 * en_ulp;  yd1_b : ℕ
    --> yd1_b_def : yd1_b = if ∀ p < gn_r n 0 * (gn_r n 1 * gn_r n 2) * gn_chi n, en_dist (yd1_h p) + 1 < 4503599627370496 then yd0_b else 1
    --> yd2_l yd2_h : ℕ → ℕ;  yd2_e : ℝ;  yd2_e_def : yd2_e = en_err 1.5 (gn_chi n) E_e yd1_e;  yd2_b : ℕ
    --> yd2_b_def : yd2_b = if ∀ p < gn_r n 0 * (gn_r n 1 * gn_r n 2) * gn_chi n, en_dist (yd2_h p) + 1 < 4503599627370496 then yd1_b else 1
    --> yd3_l : ℕ → ℕ
    --> yd3_l_def : yd3_l = fun p => en_lo (K_h (17408 + p / gn_chi n)) (K_l (17408 + p / gn_chi n)) (yd2_h p) (yd2_l p)
    --> yd3_h : ℕ → ℕ
    --> yd3_h_def : yd3_h = fun p => en_hi (K_h (17408 + p / gn_chi n)) (yd2_h p) + yd3_l p / 2251799813685248 - 2
    --> yd3_e : ℝ;  yd3_e_def : yd3_e = yd2_e + 3 * en_ulp;  yd3_b : ℕ
    --> yd3_b_def : yd3_b = if ∀ p < gn_r n 0 * (gn_r n 1 * gn_r n 2) * gn_chi n, en_dist (yd3_h p) + 1 < 4503599627370496 then yd2_b else 1
    --> ye0_l ye0_h : ℕ → ℕ;  ye0_e : ℝ;  ye0_e_def : ye0_e = en_err (nu 2 0) (gn_r n 0) en_ulp yd3_e
    --> ye0_b : ℕ
    --> ye0_b_def : ye0_b = if ∀ p < gn_r n 0 * (gn_r n 1 * gn_r n 2) * gn_chi n, en_dist (ye0_h p) + 1 < 4503599627370496 then yd3_b else 1
    --> ye1_l ye1_h : ℕ → ℕ;  ye1_e : ℝ;  ye1_e_def : ye1_e = en_err (nu 2 1) (gn_r n 1) en_ulp ye0_e
    --> ye1_b : ℕ
    --> ye1_b_def : ye1_b = if ∀ p < gn_r n 0 * (gn_r n 1 * gn_r n 2) * gn_chi n, en_dist (ye1_h p) + 1 < 4503599627370496 then ye0_b else 1
    --> ye2_l ye2_h : ℕ → ℕ;  ye2_e : ℝ;  ye2_e_def : ye2_e = en_err (nu 2 2) (gn_r n 2) en_ulp ye1_e
    --> ye2_b : ℕ
    --> ye2_b_def : ye2_b = if ∀ p < gn_r n 0 * (gn_r n 1 * gn_r n 2) * gn_chi n, en_dist (ye2_h p) + 1 < 4503599627370496 then ye1_b else 1
    --> yf0_l : ℕ → ℕ
    --> yf0_l_def : yf0_l = fun p => en_lo (K_h (9216 + p % gn_chi n)) (K_l (9216 + p % gn_chi n)) (x_h p) ((fun p => 0) p)
    --> yf0_h : ℕ → ℕ
    --> yf0_h_def : yf0_h = fun p => en_hi (K_h (9216 + p % gn_chi n)) (x_h p) + yf0_l p / 2251799813685248 - 2
    --> yf0_e : ℝ;  yf0_e_def : yf0_e = 0 + 3 * en_ulp;  yf0_b : ℕ
    --> yf0_b_def : yf0_b = if ∀ p < gn_r n 0 * (gn_r n 1 * gn_r n 2) * gn_chi n, en_dist (yf0_h p) + 1 < 4503599627370496 then x_b else 1
    --> yf1_l yf1_h : ℕ → ℕ;  yf1_e : ℝ;  yf1_e_def : yf1_e = en_err (↑(gn_chi n)) (gn_chi n) 0 yf0_e
    --> yf1_b : ℕ
    --> yf1_b_def : yf1_b = if ∀ p < gn_r n 0 * (gn_r n 1 * gn_r n 2) * gn_chi n, en_dist (yf1_h p) + 1 < 4503599627370496 then yf0_b else 1
    --> yf2_l yf2_h : ℕ → ℕ;  yf2_e : ℝ
    --> yf2_e_def : yf2_e = en_err (↑(gn_r n 0 * (gn_r n 1 * gn_r n 2))) (gn_r n 0 * (gn_r n 1 * gn_r n 2)) en_ulp yf1_e
    --> yf2_b : ℕ
    --> yf2_b_def : yf2_b = if ∀ p < 1 * gn_chi n, en_dist (yf2_h p) + 1 < 4503599627370496 then yf1_b else 1
    --> yg0_l yg0_h : ℕ → ℕ;  yg0_e : ℝ;  yg0_e_def : yg0_e = en_err (↑(gn_chi n)) (gn_chi n) 0 yf2_e
    --> yg0_b : ℕ
    --> yg0_b_def : yg0_b = if ∀ p < gn_r n 0 * (gn_r n 1 * gn_r n 2) * gn_chi n, en_dist (yg0_h p) + 1 < 4503599627370496 then yf2_b else 1
    --> yg1_l : ℕ → ℕ
    --> yg1_l_def : yg1_l = fun p => en_lo (K_h (9216 + p % gn_chi n)) (K_l (9216 + p % gn_chi n)) (yg0_h p) (yg0_l p)
    --> yg1_h : ℕ → ℕ
    --> yg1_h_def : yg1_h = fun p => en_hi (K_h (9216 + p % gn_chi n)) (yg0_h p) + yg1_l p / 2251799813685248 - 2
    --> yg1_e : ℝ;  yg1_e_def : yg1_e = yg0_e + 3 * en_ulp;  yg1_b : ℕ
    --> yg1_b_def : yg1_b = if ∀ p < gn_r n 0 * (gn_r n 1 * gn_r n 2) * gn_chi n, en_dist (yg1_h p) + 1 < 4503599627370496 then yg0_b else 1
    --> y_h : ℕ → ℕ;  y_h_def : y_h = fun p => en_diff (gn_S n 1) D (ye2_h p) (ye2_l p) (yg1_h p) (yg1_l p)
    --> y_e : ℝ;  y_e_def : y_e = ↑(gn_S n 1) * (ye2_e + yg1_e) + 1 / 4503599627370496;  y_n : ℝ
    --> y_n_def : y_n = ↑(∑ s ∈ range (gn_r n 0 * (gn_r n 1 * gn_r n 2)), ∑ a ∈ range (gn_chi n), en_sq (y_h (s * gn_chi n + a))) / 4503599627370496
    --> y_b : ℕ
    --> y_b_def : y_b = if ∀ p < gn_r n 0 * (gn_r n 1 * gn_r n 2) * gn_chi n, en_dist (y_h p) + 1 < 4503599627370496 then ye2_b + yg1_b else 1
    --> za0_l za0_h : ℕ → ℕ;  za0_e : ℝ;  za0_e_def : za0_e = en_err (nu 0 0) (gn_r n 0) en_ulp 0;  za0_b : ℕ
    --> za0_b_def : za0_b = if ∀ p < gn_r n 0 * (gn_r n 1 * gn_r n 2) * gn_chi n, en_dist (za0_h p) + 1 < 4503599627370496 then y_b else 1
    --> za1_l za1_h : ℕ → ℕ;  za1_e : ℝ;  za1_e_def : za1_e = en_err (nu 0 1) (gn_r n 1) en_ulp za0_e
    --> za1_b : ℕ
    --> za1_b_def : za1_b = if ∀ p < gn_r n 0 * (gn_r n 1 * gn_r n 2) * gn_chi n, en_dist (za1_h p) + 1 < 4503599627370496 then za0_b else 1
    --> za2_l za2_h : ℕ → ℕ;  za2_e : ℝ;  za2_e_def : za2_e = en_err (nu 0 2) (gn_r n 2) en_ulp za1_e
    --> za2_b : ℕ
    --> za2_b_def : za2_b = if ∀ p < gn_r n 0 * (gn_r n 1 * gn_r n 2) * gn_chi n, en_dist (za2_h p) + 1 < 4503599627370496 then za1_b else 1
    --> zb0_l zb0_h : ℕ → ℕ;  zb0_e : ℝ;  zb0_e_def : zb0_e = en_err 1.5 (gn_chi n) E_e za2_e;  zb0_b : ℕ
    --> zb0_b_def : zb0_b = if ∀ p < gn_r n 0 * (gn_r n 1 * gn_r n 2) * gn_chi n, en_dist (zb0_h p) + 1 < 4503599627370496 then za2_b else 1
    --> zb1_l : ℕ → ℕ
    --> zb1_l_def : zb1_l = fun p => en_lo (K_h (13312 + p % gn_chi n)) (K_l (13312 + p % gn_chi n)) (zb0_h p) (zb0_l p)
    --> zb1_h : ℕ → ℕ
    --> zb1_h_def : zb1_h = fun p => en_hi (K_h (13312 + p % gn_chi n)) (zb0_h p) + zb1_l p / 2251799813685248 - 2
    --> zb1_e : ℝ;  zb1_e_def : zb1_e = zb0_e + 3 * en_ulp;  zb1_b : ℕ
    --> zb1_b_def : zb1_b = if ∀ p < gn_r n 0 * (gn_r n 1 * gn_r n 2) * gn_chi n, en_dist (zb1_h p) + 1 < 4503599627370496 then zb0_b else 1
    --> zb2_l zb2_h : ℕ → ℕ;  zb2_e : ℝ;  zb2_e_def : zb2_e = en_err 1.5 (gn_chi n) E_e zb1_e;  zb2_b : ℕ
    --> zb2_b_def : zb2_b = if ∀ p < gn_r n 0 * (gn_r n 1 * gn_r n 2) * gn_chi n, en_dist (zb2_h p) + 1 < 4503599627370496 then zb1_b else 1
    --> zb3_l : ℕ → ℕ
    --> zb3_l_def : zb3_l = fun p => en_lo (K_h (17408 + p / gn_chi n)) (K_l (17408 + p / gn_chi n)) (zb2_h p) (zb2_l p)
    --> zb3_h : ℕ → ℕ
    --> zb3_h_def : zb3_h = fun p => en_hi (K_h (17408 + p / gn_chi n)) (zb2_h p) + zb3_l p / 2251799813685248 - 2
    --> zb3_e : ℝ;  zb3_e_def : zb3_e = zb2_e + 3 * en_ulp;  zb3_b : ℕ
    --> zb3_b_def : zb3_b = if ∀ p < gn_r n 0 * (gn_r n 1 * gn_r n 2) * gn_chi n, en_dist (zb3_h p) + 1 < 4503599627370496 then zb2_b else 1
    --> zc0_l zc0_h : ℕ → ℕ;  zc0_e : ℝ;  zc0_e_def : zc0_e = en_err (nu 1 0) (gn_r n 0) en_ulp zb3_e
    --> zc0_b : ℕ
    --> zc0_b_def : zc0_b = if ∀ p < gn_r n 0 * (gn_r n 1 * gn_r n 2) * gn_chi n, en_dist (zc0_h p) + 1 < 4503599627370496 then zb3_b else 1
    --> zc1_l zc1_h : ℕ → ℕ;  zc1_e : ℝ;  zc1_e_def : zc1_e = en_err (nu 1 1) (gn_r n 1) en_ulp zc0_e
    --> zc1_b : ℕ
    --> zc1_b_def : zc1_b = if ∀ p < gn_r n 0 * (gn_r n 1 * gn_r n 2) * gn_chi n, en_dist (zc1_h p) + 1 < 4503599627370496 then zc0_b else 1
    --> zc2_l zc2_h : ℕ → ℕ;  zc2_e : ℝ;  zc2_e_def : zc2_e = en_err (nu 1 2) (gn_r n 2) en_ulp zc1_e
    --> zc2_b : ℕ
    --> zc2_b_def : zc2_b = if ∀ p < gn_r n 0 * (gn_r n 1 * gn_r n 2) * gn_chi n, en_dist (zc2_h p) + 1 < 4503599627370496 then zc1_b else 1
    --> zd0_l zd0_h : ℕ → ℕ;  zd0_e : ℝ;  zd0_e_def : zd0_e = en_err 1.5 (gn_chi n) E_e zc2_e;  zd0_b : ℕ
    --> zd0_b_def : zd0_b = if ∀ p < gn_r n 0 * (gn_r n 1 * gn_r n 2) * gn_chi n, en_dist (zd0_h p) + 1 < 4503599627370496 then zc2_b else 1
    --> zd1_l : ℕ → ℕ
    --> zd1_l_def : zd1_l = fun p => en_lo (K_h (9216 + p % gn_chi n)) (K_l (9216 + p % gn_chi n)) (zd0_h p) (zd0_l p)
    --> zd1_h : ℕ → ℕ
    --> zd1_h_def : zd1_h = fun p => en_hi (K_h (9216 + p % gn_chi n)) (zd0_h p) + zd1_l p / 2251799813685248 - 2
    --> zd1_e : ℝ;  zd1_e_def : zd1_e = zd0_e + 3 * en_ulp;  zd1_b : ℕ
    --> zd1_b_def : zd1_b = if ∀ p < gn_r n 0 * (gn_r n 1 * gn_r n 2) * gn_chi n, en_dist (zd1_h p) + 1 < 4503599627370496 then zd0_b else 1
    --> zd2_l zd2_h : ℕ → ℕ;  zd2_e : ℝ;  zd2_e_def : zd2_e = en_err 1.5 (gn_chi n) E_e zd1_e;  zd2_b : ℕ
    --> zd2_b_def : zd2_b = if ∀ p < gn_r n 0 * (gn_r n 1 * gn_r n 2) * gn_chi n, en_dist (zd2_h p) + 1 < 4503599627370496 then zd1_b else 1
    --> zd3_l : ℕ → ℕ
    --> zd3_l_def : zd3_l = fun p => en_lo (K_h (17408 + p / gn_chi n)) (K_l (17408 + p / gn_chi n)) (zd2_h p) (zd2_l p)
    --> zd3_h : ℕ → ℕ
    --> zd3_h_def : zd3_h = fun p => en_hi (K_h (17408 + p / gn_chi n)) (zd2_h p) + zd3_l p / 2251799813685248 - 2
    --> zd3_e : ℝ;  zd3_e_def : zd3_e = zd2_e + 3 * en_ulp;  zd3_b : ℕ
    --> zd3_b_def : zd3_b = if ∀ p < gn_r n 0 * (gn_r n 1 * gn_r n 2) * gn_chi n, en_dist (zd3_h p) + 1 < 4503599627370496 then zd2_b else 1
    --> ze0_l ze0_h : ℕ → ℕ;  ze0_e : ℝ;  ze0_e_def : ze0_e = en_err (nu 2 0) (gn_r n 0) en_ulp zd3_e
    --> ze0_b : ℕ
    --> ze0_b_def : ze0_b = if ∀ p < gn_r n 0 * (gn_r n 1 * gn_r n 2) * gn_chi n, en_dist (ze0_h p) + 1 < 4503599627370496 then zd3_b else 1
    --> ze1_l ze1_h : ℕ → ℕ;  ze1_e : ℝ;  ze1_e_def : ze1_e = en_err (nu 2 1) (gn_r n 1) en_ulp ze0_e
    --> ze1_b : ℕ
    --> ze1_b_def : ze1_b = if ∀ p < gn_r n 0 * (gn_r n 1 * gn_r n 2) * gn_chi n, en_dist (ze1_h p) + 1 < 4503599627370496 then ze0_b else 1
    --> ze2_l ze2_h : ℕ → ℕ;  ze2_e : ℝ;  ze2_e_def : ze2_e = en_err (nu 2 2) (gn_r n 2) en_ulp ze1_e
    --> ze2_b : ℕ
    --> ze2_b_def : ze2_b = if ∀ p < gn_r n 0 * (gn_r n 1 * gn_r n 2) * gn_chi n, en_dist (ze2_h p) + 1 < 4503599627370496 then ze1_b else 1
    --> zf0_l : ℕ → ℕ
    --> zf0_l_def : zf0_l = fun p => en_lo (K_h (9216 + p % gn_chi n)) (K_l (9216 + p % gn_chi n)) (y_h p) ((fun p => 0) p)
    --> zf0_h : ℕ → ℕ
    --> zf0_h_def : zf0_h = fun p => en_hi (K_h (9216 + p % gn_chi n)) (y_h p) + zf0_l p / 2251799813685248 - 2
    --> zf0_e : ℝ;  zf0_e_def : zf0_e = 0 + 3 * en_ulp;  zf0_b : ℕ
    --> zf0_b_def : zf0_b = if ∀ p < gn_r n 0 * (gn_r n 1 * gn_r n 2) * gn_chi n, en_dist (zf0_h p) + 1 < 4503599627370496 then y_b else 1
    --> zf1_l zf1_h : ℕ → ℕ;  zf1_e : ℝ;  zf1_e_def : zf1_e = en_err (↑(gn_chi n)) (gn_chi n) 0 zf0_e
    --> zf1_b : ℕ
    --> zf1_b_def : zf1_b = if ∀ p < gn_r n 0 * (gn_r n 1 * gn_r n 2) * gn_chi n, en_dist (zf1_h p) + 1 < 4503599627370496 then zf0_b else 1
    --> zf2_l zf2_h : ℕ → ℕ;  zf2_e : ℝ
    --> zf2_e_def : zf2_e = en_err (↑(gn_r n 0 * (gn_r n 1 * gn_r n 2))) (gn_r n 0 * (gn_r n 1 * gn_r n 2)) en_ulp zf1_e
    --> zf2_b : ℕ
    --> zf2_b_def : zf2_b = if ∀ p < 1 * gn_chi n, en_dist (zf2_h p) + 1 < 4503599627370496 then zf1_b else 1
    --> zg0_l zg0_h : ℕ → ℕ;  zg0_e : ℝ;  zg0_e_def : zg0_e = en_err (↑(gn_chi n)) (gn_chi n) 0 zf2_e
    --> zg0_b : ℕ
    --> zg0_b_def : zg0_b = if ∀ p < gn_r n 0 * (gn_r n 1 * gn_r n 2) * gn_chi n, en_dist (zg0_h p) + 1 < 4503599627370496 then zf2_b else 1
    --> zg1_l : ℕ → ℕ
    --> zg1_l_def : zg1_l = fun p => en_lo (K_h (9216 + p % gn_chi n)) (K_l (9216 + p % gn_chi n)) (zg0_h p) (zg0_l p)
    --> zg1_h : ℕ → ℕ
    --> zg1_h_def : zg1_h = fun p => en_hi (K_h (9216 + p % gn_chi n)) (zg0_h p) + zg1_l p / 2251799813685248 - 2
    --> zg1_e : ℝ;  zg1_e_def : zg1_e = zg0_e + 3 * en_ulp;  zg1_b : ℕ
    --> zg1_b_def : zg1_b = if ∀ p < gn_r n 0 * (gn_r n 1 * gn_r n 2) * gn_chi n, en_dist (zg1_h p) + 1 < 4503599627370496 then zg0_b else 1
    --> z_h : ℕ → ℕ;  z_h_def : z_h = fun p => en_diff (gn_S n 1) D (ze2_h p) (ze2_l p) (zg1_h p) (zg1_l p)
    --> z_e : ℝ;  z_e_def : z_e = ↑(gn_S n 1) * (ze2_e + zg1_e) + 1 / 4503599627370496;  z_n : ℝ
    --> z_n_def : z_n = ↑(∑ s ∈ range (gn_r n 0 * (gn_r n 1 * gn_r n 2)), ∑ a ∈ range (gn_chi n), en_sq (z_h (s * gn_chi n + a))) / 4503599627370496
    --> z_b : ℕ
    --> z_b_def : z_b = if ∀ p < gn_r n 0 * (gn_r n 1 * gn_r n 2) * gn_chi n, en_dist (z_h p) + 1 < 4503599627370496 then ze2_b + zg1_b else 1
    --> h : (if gn_S n 1 * D = 2251799813685248 ∧ y_b = 0 ∧ z_b = 0 then en_krylov n 1 col y_e z_e y_n z_n else 1) = 0
    obtain ⟨⟨hS, z0⟩, h⟩ := flag h
    --> h : en_krylov n 1 col y_e z_e y_n z_n = 0;  hS : gn_S n 1 * D = 2251799813685248
    --> z0 : y_b = 0 ∧ z_b = 0
    have x := Rep.exact (rows := (data n).q) x_b_def
    -- Written by tools/eng/gen.py.
    --> x : Rep x_h (fun x => 0) 0 x_b (data n).q (gn_chi n) (gn_chi n) fun s a => en_val (x_h (s * gn_chi n + a)) 0
    have ya0 := x.stage (D := data n) (m := gn_chi n) (ix := fun a => a) C f0 f0 same_lt st0chi_def ya0_l_def ya0_h_def ya0_e_def ya0_b_def
    --> ya0 : Rep ya0_h ya0_l ya0_e ya0_b (data n).q (gn_chi n) (gn_chi n) ((data n).stage (en_K n 0 0) 0 fun s a => en_val (x_h (s * gn_chi n + a)) 0)
    have ya1 := ya0.stage (D := data n) (m := gn_chi n) (ix := fun a => a) C f0 f1 same_lt st1chi_def ya1_l_def ya1_h_def ya1_e_def ya1_b_def
    --> ya1 : Rep ya1_h ya1_l ya1_e ya1_b (data n).q (gn_chi n) (gn_chi n) ((data n).stage (en_K n 0 1) 1 fun s a => (data n).stage (en_K n 0 0) 0 (fun s a => en_val (x_h (s * gn_chi n + a)) 0) s a)
    have ya2 := ya1.stage (D := data n) (m := gn_chi n) (ix := fun a => a) C f0 f2 same_lt st2chi_def ya2_l_def ya2_h_def ya2_e_def ya2_b_def
    --> ya2 : Rep ya2_h ya2_l ya2_e ya2_b (data n).q (gn_chi n) (gn_chi n) ((data n).stage (en_K n 0 2) 2 fun s a => (data n).stage (en_K n 0 1) 1 (fun s a => (data n).stage (en_K n 0 0) 0 (fun s a => en_val (x_h (s * gn_chi n + a)) 0) s a) s a)
    have yb0 := ya2.pass (D := data n) sE yb0_l_def yb0_h_def yb0_e_def yb0_b_def
    --> yb0 : Rep yb0_h yb0_l yb0_e yb0_b (data n).q (data n).chi (data n).chi ((data n).pass (data n).E ((data n).stage (en_K n 0 2) 2 fun s a => (data n).stage (en_K n 0 1) 1 (fun s a => (data n).stage (en_K n 0 0) 0 (fun s a => en_val (x_h (s * gn_chi n + a)) 0) s a) s a))
    have yb1 := yb0.diag C.ch yb1_l_def yb1_h_def yb1_e_def yb1_b_def
    --> yb1 : Rep yb1_h yb1_l yb1_e yb1_b (data n).q (data n).chi (data n).chi (diag (data n).ch ((data n).pass (data n).E ((data n).stage (en_K n 0 2) 2 fun s a => (data n).stage (en_K n 0 1) 1 (fun s a => (data n).stage (en_K n 0 0) 0 (fun s a => en_val (x_h (s * gn_chi n + a)) 0) s a) s a)))
    have yb2 := yb1.pass (D := data n) sE yb2_l_def yb2_h_def yb2_e_def yb2_b_def
    --> yb2 : Rep yb2_h yb2_l yb2_e yb2_b (data n).q (data n).chi (data n).chi ((data n).pass (data n).E (diag (data n).ch ((data n).pass (data n).E ((data n).stage (en_K n 0 2) 2 fun s a => (data n).stage (en_K n 0 1) 1 (fun s a => (data n).stage (en_K n 0 0) 0 (fun s a => en_val (x_h (s * gn_chi n + a)) 0) s a) s a))))
    have yb3 := yb2.scale C.w yb3_l_def yb3_h_def yb3_e_def yb3_b_def
    --> yb3 : Rep yb3_h yb3_l yb3_e yb3_b (data n).q (data n).chi (data n).chi (scale (data n).w ((data n).pass (data n).E (diag (data n).ch ((data n).pass (data n).E ((data n).stage (en_K n 0 2) 2 fun s a => (data n).stage (en_K n 0 1) 1 (fun s a => (data n).stage (en_K n 0 0) 0 (fun s a => en_val (x_h (s * gn_chi n + a)) 0) s a) s a)))))
    have yc0 := yb3.stage (D := data n) (m := gn_chi n) (ix := fun a => a) C f1 f0 same_lt st0chi_def yc0_l_def yc0_h_def yc0_e_def yc0_b_def
    --> yc0 : Rep yc0_h yc0_l yc0_e yc0_b (data n).q (gn_chi n) (gn_chi n) ((data n).stage (en_K n 1 0) 0 fun s a => scale (data n).w ((data n).pass (data n).E (diag (data n).ch ((data n).pass (data n).E ((data n).stage (en_K n 0 2) 2 fun s a => (data n).stage (en_K n 0 1) 1 (fun s a => (data n).stage (en_K n 0 0) 0 (fun s a => en_val (x_h (s * gn_chi n + a)) 0) s a) s a)))) s a)
    have yc1 := yc0.stage (D := data n) (m := gn_chi n) (ix := fun a => a) C f1 f1 same_lt st1chi_def yc1_l_def yc1_h_def yc1_e_def yc1_b_def
    --> yc1 : Rep yc1_h yc1_l yc1_e yc1_b (data n).q (gn_chi n) (gn_chi n) ((data n).stage (en_K n 1 1) 1 fun s a => (data n).stage (en_K n 1 0) 0 (fun s a => scale (data n).w ((data n).pass (data n).E (diag (data n).ch ((data n).pass (data n).E ((data n).stage (en_K n 0 2) 2 fun s a => (data n).stage (en_K n 0 1) 1 (fun s a => (data n).stage (en_K n 0 0) 0 (fun s a => en_val (x_h (s * gn_chi n + a)) 0) s a) s a)))) s a) s a)
    have yc2 := yc1.stage (D := data n) (m := gn_chi n) (ix := fun a => a) C f1 f2 same_lt st2chi_def yc2_l_def yc2_h_def yc2_e_def yc2_b_def
    have yd0 := yc2.pass (D := data n) sE yd0_l_def yd0_h_def yd0_e_def yd0_b_def
    have yd1 := yd0.diag C.c yd1_l_def yd1_h_def yd1_e_def yd1_b_def
    have yd2 := yd1.pass (D := data n) sE yd2_l_def yd2_h_def yd2_e_def yd2_b_def
    have yd3 := yd2.scale C.w yd3_l_def yd3_h_def yd3_e_def yd3_b_def
    have ye0 := yd3.stage (D := data n) (m := gn_chi n) (ix := fun a => a) C f2 f0 same_lt st0chi_def ye0_l_def ye0_h_def ye0_e_def ye0_b_def
    have ye1 := ye0.stage (D := data n) (m := gn_chi n) (ix := fun a => a) C f2 f1 same_lt st1chi_def ye1_l_def ye1_h_def ye1_e_def ye1_b_def
    have ye2 := ye1.stage (D := data n) (m := gn_chi n) (ix := fun a => a) C f2 f2 same_lt st2chi_def ye2_l_def ye2_h_def ye2_e_def ye2_b_def
    have yf0 := x.diag C.c yf0_l_def yf0_h_def yf0_e_def yf0_b_def
    --> yf0 : Rep yf0_h yf0_l yf0_e yf0_b (data n).q (gn_chi n) (gn_chi n) (diag (data n).c fun s a => en_val (x_h (s * gn_chi n + a)) 0)
    have yf1 := yf0.pass (D := data n) sM yf1_l_def yf1_h_def yf1_e_def yf1_b_def
    --> yf1 : Rep yf1_h yf1_l yf1_e yf1_b (data n).q (data n).chi (data n).chi ((data n).pass (data n).M (diag (data n).c fun s a => en_val (x_h (s * gn_chi n + a)) 0))
    have yf2 := yf1.halfSum (D := data n) C.half q0 yf2_l_def yf2_h_def yf2_e_def yf2_b_def
    --> yf2 : Rep yf2_h yf2_l yf2_e yf2_b 1 (data n).chi (data n).chi ((data n).halfSum ((data n).pass (data n).M (diag (data n).c fun s a => en_val (x_h (s * gn_chi n + a)) 0)))
    have yg0 := yf2.bcast.pass (D := data n) sM yg0_l_def yg0_h_def yg0_e_def yg0_b_def
    --> yg0 : Rep yg0_h yg0_l yg0_e yg0_b (data n).q (data n).chi (data n).chi ((data n).pass (data n).M (bcast ((data n).halfSum ((data n).pass (data n).M (diag (data n).c fun s a => en_val (x_h (s * gn_chi n + a)) 0)))))
    have yg1 := yg0.diag C.c yg1_l_def yg1_h_def yg1_e_def yg1_b_def
    --> yg1 : Rep yg1_h yg1_l yg1_e yg1_b (data n).q (data n).chi (data n).chi (diag (data n).c ((data n).pass (data n).M (bcast ((data n).halfSum ((data n).pass (data n).M (diag (data n).c fun s a => en_val (x_h (s * gn_chi n + a)) 0))))))
    have y_d := ye2.differ yg1 hS y_h_def y_e_def y_n_def y_b_def
    have y := Rep.exact y_b_def
    --> y : Rep y_h (fun x => 0) 0 y_b (gn_r n 0 * (gn_r n 1 * gn_r n 2)) (gn_chi n) (gn_chi n) fun s a => en_val (y_h (s * gn_chi n + a)) 0
    have za0 := y.stage (D := data n) (m := gn_chi n) (ix := fun a => a) C f0 f0 same_lt st0chi_def za0_l_def za0_h_def za0_e_def za0_b_def
    --> za0 : Rep za0_h za0_l za0_e za0_b (data n).q (gn_chi n) (gn_chi n) ((data n).stage (en_K n 0 0) 0 fun s a => en_val (y_h (s * gn_chi n + a)) 0)
    have za1 := za0.stage (D := data n) (m := gn_chi n) (ix := fun a => a) C f0 f1 same_lt st1chi_def za1_l_def za1_h_def za1_e_def za1_b_def
    --> za1 : Rep za1_h za1_l za1_e za1_b (data n).q (gn_chi n) (gn_chi n) ((data n).stage (en_K n 0 1) 1 fun s a => (data n).stage (en_K n 0 0) 0 (fun s a => en_val (y_h (s * gn_chi n + a)) 0) s a)
    have za2 := za1.stage (D := data n) (m := gn_chi n) (ix := fun a => a) C f0 f2 same_lt st2chi_def za2_l_def za2_h_def za2_e_def za2_b_def
    --> za2 : Rep za2_h za2_l za2_e za2_b (data n).q (gn_chi n) (gn_chi n) ((data n).stage (en_K n 0 2) 2 fun s a => (data n).stage (en_K n 0 1) 1 (fun s a => (data n).stage (en_K n 0 0) 0 (fun s a => en_val (y_h (s * gn_chi n + a)) 0) s a) s a)
    have zb0 := za2.pass (D := data n) sE zb0_l_def zb0_h_def zb0_e_def zb0_b_def
    --> zb0 : Rep zb0_h zb0_l zb0_e zb0_b (data n).q (data n).chi (data n).chi ((data n).pass (data n).E ((data n).stage (en_K n 0 2) 2 fun s a => (data n).stage (en_K n 0 1) 1 (fun s a => (data n).stage (en_K n 0 0) 0 (fun s a => en_val (y_h (s * gn_chi n + a)) 0) s a) s a))
    have zb1 := zb0.diag C.ch zb1_l_def zb1_h_def zb1_e_def zb1_b_def
    --> zb1 : Rep zb1_h zb1_l zb1_e zb1_b (data n).q (data n).chi (data n).chi (diag (data n).ch ((data n).pass (data n).E ((data n).stage (en_K n 0 2) 2 fun s a => (data n).stage (en_K n 0 1) 1 (fun s a => (data n).stage (en_K n 0 0) 0 (fun s a => en_val (y_h (s * gn_chi n + a)) 0) s a) s a)))
    have zb2 := zb1.pass (D := data n) sE zb2_l_def zb2_h_def zb2_e_def zb2_b_def
    --> zb2 : Rep zb2_h zb2_l zb2_e zb2_b (data n).q (data n).chi (data n).chi ((data n).pass (data n).E (diag (data n).ch ((data n).pass (data n).E ((data n).stage (en_K n 0 2) 2 fun s a => (data n).stage (en_K n 0 1) 1 (fun s a => (data n).stage (en_K n 0 0) 0 (fun s a => en_val (y_h (s * gn_chi n + a)) 0) s a) s a))))
    have zb3 := zb2.scale C.w zb3_l_def zb3_h_def zb3_e_def zb3_b_def
    --> zb3 : Rep zb3_h zb3_l zb3_e zb3_b (data n).q (data n).chi (data n).chi (scale (data n).w ((data n).pass (data n).E (diag (data n).ch ((data n).pass (data n).E ((data n).stage (en_K n 0 2) 2 fun s a => (data n).stage (en_K n 0 1) 1 (fun s a => (data n).stage (en_K n 0 0) 0 (fun s a => en_val (y_h (s * gn_chi n + a)) 0) s a) s a)))))
    have zc0 := zb3.stage (D := data n) (m := gn_chi n) (ix := fun a => a) C f1 f0 same_lt st0chi_def zc0_l_def zc0_h_def zc0_e_def zc0_b_def
    --> zc0 : Rep zc0_h zc0_l zc0_e zc0_b (data n).q (gn_chi n) (gn_chi n) ((data n).stage (en_K n 1 0) 0 fun s a => scale (data n).w ((data n).pass (data n).E (diag (data n).ch ((data n).pass (data n).E ((data n).stage (en_K n 0 2) 2 fun s a => (data n).stage (en_K n 0 1) 1 (fun s a => (data n).stage (en_K n 0 0) 0 (fun s a => en_val (y_h (s * gn_chi n + a)) 0) s a) s a)))) s a)
    have zc1 := zc0.stage (D := data n) (m := gn_chi n) (ix := fun a => a) C f1 f1 same_lt st1chi_def zc1_l_def zc1_h_def zc1_e_def zc1_b_def
    --> zc1 : Rep zc1_h zc1_l zc1_e zc1_b (data n).q (gn_chi n) (gn_chi n) ((data n).stage (en_K n 1 1) 1 fun s a => (data n).stage (en_K n 1 0) 0 (fun s a => scale (data n).w ((data n).pass (data n).E (diag (data n).ch ((data n).pass (data n).E ((data n).stage (en_K n 0 2) 2 fun s a => (data n).stage (en_K n 0 1) 1 (fun s a => (data n).stage (en_K n 0 0) 0 (fun s a => en_val (y_h (s * gn_chi n + a)) 0) s a) s a)))) s a) s a)
    have zc2 := zc1.stage (D := data n) (m := gn_chi n) (ix := fun a => a) C f1 f2 same_lt st2chi_def zc2_l_def zc2_h_def zc2_e_def zc2_b_def
    have zd0 := zc2.pass (D := data n) sE zd0_l_def zd0_h_def zd0_e_def zd0_b_def
    have zd1 := zd0.diag C.c zd1_l_def zd1_h_def zd1_e_def zd1_b_def
    have zd2 := zd1.pass (D := data n) sE zd2_l_def zd2_h_def zd2_e_def zd2_b_def
    have zd3 := zd2.scale C.w zd3_l_def zd3_h_def zd3_e_def zd3_b_def
    have ze0 := zd3.stage (D := data n) (m := gn_chi n) (ix := fun a => a) C f2 f0 same_lt st0chi_def ze0_l_def ze0_h_def ze0_e_def ze0_b_def
    have ze1 := ze0.stage (D := data n) (m := gn_chi n) (ix := fun a => a) C f2 f1 same_lt st1chi_def ze1_l_def ze1_h_def ze1_e_def ze1_b_def
    have ze2 := ze1.stage (D := data n) (m := gn_chi n) (ix := fun a => a) C f2 f2 same_lt st2chi_def ze2_l_def ze2_h_def ze2_e_def ze2_b_def
    have zf0 := y.diag C.c zf0_l_def zf0_h_def zf0_e_def zf0_b_def
    --> zf0 : Rep zf0_h zf0_l zf0_e zf0_b (gn_r n 0 * (gn_r n 1 * gn_r n 2)) (gn_chi n) (gn_chi n) (diag (data n).c fun s a => en_val (y_h (s * gn_chi n + a)) 0)
    have zf1 := zf0.pass (D := data n) sM zf1_l_def zf1_h_def zf1_e_def zf1_b_def
    --> zf1 : Rep zf1_h zf1_l zf1_e zf1_b (data n).q (data n).chi (data n).chi ((data n).pass (data n).M (diag (data n).c fun s a => en_val (y_h (s * gn_chi n + a)) 0))
    have zf2 := zf1.halfSum (D := data n) C.half q0 zf2_l_def zf2_h_def zf2_e_def zf2_b_def
    --> zf2 : Rep zf2_h zf2_l zf2_e zf2_b 1 (data n).chi (data n).chi ((data n).halfSum ((data n).pass (data n).M (diag (data n).c fun s a => en_val (y_h (s * gn_chi n + a)) 0)))
    have zg0 := zf2.bcast.pass (D := data n) sM zg0_l_def zg0_h_def zg0_e_def zg0_b_def
    --> zg0 : Rep zg0_h zg0_l zg0_e zg0_b (data n).q (data n).chi (data n).chi ((data n).pass (data n).M (bcast ((data n).halfSum ((data n).pass (data n).M (diag (data n).c fun s a => en_val (y_h (s * gn_chi n + a)) 0)))))
    have zg1 := zg0.diag C.c zg1_l_def zg1_h_def zg1_e_def zg1_b_def
    --> zg1 : Rep zg1_h zg1_l zg1_e zg1_b (data n).q (data n).chi (data n).chi (diag (data n).c ((data n).pass (data n).M (bcast ((data n).halfSum ((data n).pass (data n).M (diag (data n).c fun s a => en_val (y_h (s * gn_chi n + a)) 0))))))
    have z_d := ze2.differ zg1 hS z_h_def z_e_def z_n_def z_b_def
    have z := Rep.exact z_b_def
    -- End.
    --> z : Rep z_h (fun x => 0) 0 z_b (gn_r n 0 * (gn_r n 1 * gn_r n 2)) (gn_chi n) (gn_chi n) fun s a => en_val (z_h (s * gn_chi n + a)) 0
    obtain ⟨y1, y2⟩ := y_d z0.1
    --> y2 : ∑ s, ∑ a, en_val (y_h (↑s * gn_chi n + ↑a)) 0 ^ 2 ≤ y_n
    obtain ⟨z1, z2⟩ := z_d z0.2
    --> z2_def : z2✝¹ = ∑ a ∈ range (gn_chi n), ∑ b ∈ range ((fun a => gn_len n a) a), (gn_c n a * gn_c n b) ^ 2 * M_sq (off a + b)
    --> c1 : en_far n 0 (z2✝¹ - gn_z2 n) 0 = 0;  z2 : ∑ s, ∑ a, en_val (z_h (↑s * gn_chi n + ↑a)) 0 ^ 2 ≤ z_n
    rw [← Fintype.sum_prod_type'] at y2 z2
    --> y2 : ∑ x, en_val (y_h (↑x.1 * gn_chi n + ↑x.2)) 0 ^ 2 ≤ y_n
    --> z2 : ∑ x, en_val (z_h (↑x.1 * gn_chi n + ↑x.2)) 0 ^ 2 ≤ z_n
    simpa only [x_h_def] using kry h ((data n).res2_mulVec (M_symm n) fun s a => en_val (x_h (s * (data n).chi + a)) 0)
      ((data n).res2_mulVec (M_symm n) fun s a => en_val (y_h (s * gn_chi n + a)) 0) ⟨fun p => y1 p.1 p.2, y2⟩ ⟨fun p => z1 p.1 p.2, z2⟩

theorem cert (h : Num.Passes d) (hn : n < 196) (hm : gn_mode n ≠ 0) : Cert n d := by
  simp only [Num.Passes, Nat.add_eq_zero_iff, sum_eq_zero_iff, mem_range, en_run, ite_eq_right_iff] at h
  --> h : ((∀ i < 196, min (gn_mode i) 2 = 1 + 0 → en_bad i d = 0) ∧ ∀ i < 7, ∀ i_1 < 7, ∀ i_2 < 4, min (gn_mode ((i * 7 + i_1) * 4 + i_2)) 2 = 1 + 1 → en_bad ((i * 7 + i_1) * 4 + i_2) d = 0) ∧ True
  have := h.1.2 (n / 4 / 7) (by omega) (n / 4 % 7) (by omega) (n % 4) (by omega)
  --> this : min (gn_mode ((n / 4 / 7 * 7 + n / 4 % 7) * 4 + n % 4)) 2 = 1 + 1 → en_bad ((n / 4 / 7 * 7 + n / 4 % 7) * 4 + n % 4) d = 0
  simp only [Nat.div_add_mod'] at this
  --> this : min (gn_mode n) 2 = 1 + 1 → en_bad n d = 0
  exact cert_of_bad (Or.elim (by omega) (h.1.1 n hn) this)

end BC.Eng
end

section -- BC.Fast.Run
/-! Names for the locals of `inst`, up to `test`. Under `variable [Run]` and `open Vars`, each is an opaque `x` with a
theorem `x_def : x a b = ...`, and `ok0`, ..., `ok9` are the checks. `verdict gauss` is the rest of `inst`. -/

namespace BC.Fast

open Lean Meta Elab Numerics

section Meta

/-- The function `inst` of the program, as a function of `gauss`. -/
def instExpr : MetaM Expr := do
  let e := (← getConstInfo ``fs_bad).value!.bindingBody!
  return .lam `gauss e.letType! e.letBody!.letValue! .default

/-- Opens the lets before `test`, and adds one for each recursive table. -/
def withLets {α : Type} (k : Array Expr → Expr → MetaM α) : ℕ → Array Expr → Expr → MetaM α
  | fuel + 1, xs, e@(.letE x t v b _) => do
    if x == `test then return ← k xs e
    if let some (.const f _) := v.find? fun c => c.isConst && c.constName!.getPrefix == ``fs_bad then
      let arity := (← getConstInfo f).type.getForallArity - if f == ``fs_bad.below then 2 else 1
      let some u := v.find? (·.isAppOfArity f arity) | failure
      withLetDecl (.mkSimple f.getString!) (← inferType u) u fun y => withLets k fuel (xs.push y) (e.replace fun t => if t == u then y else none)
    else withLetDecl x t v fun y => withLets k fuel (xs.push y) (b.instantiate1 y)
  | _, _, _ => failure

def withLocals {α : Type} (k : Expr → Array Expr → Expr → MetaM α) : MetaM α := do
  lambdaTelescope (← instExpr) fun a => withLets (fun xs e => do k a[1]! xs (← mkLambdaFVars #[a[0]!] e)) 1000 #[]

def addDef (name : Name) (type value : Expr) : MetaM Unit :=
  addDecl (.defnDecl { name := `BC.Fast ++ name, levelParams := [], type, value, hints := .regular 1000, safety := .safe })

def addThm (name : Name) (xs : Array Expr) (type value : Expr) : MetaM Unit := do
  addDecl (.thmDecl { name := `BC.Fast ++ name, levelParams := [], type := ← mkForallFVars xs type, value := ← mkLambdaFVars xs value })

def project (V : Expr) (xs : Array Expr) (e : Expr) : MetaM Expr :=
  e.replaceFVars xs <$> xs.mapM fun x => return .app (.const (`BC.Fast.Vars ++ (← x.fvarId!.getUserName)) []) V

def equations (xs : Array Expr) : MetaM (Expr × Expr) := xs.foldrM (init := (mkConst ``True, mkConst ``trivial)) fun x (p, h) => do
  let eq ← mkEq x (← x.fvarId!.getDecl).value
  return (mkAnd eq p, mkApp4 (mkConst ``And.intro) eq p (← mkEqRefl x) h)

end Meta

set_option genInjectivity false in
set_option genSizeOf false in
run_cmd do
  let fields ← Command.liftTermElabM <| liftM <| withLocals fun n xs _ => (#[n] ++ xs).mapM fun x => do
    `(Parser.Command.structExplicitBinder| ($(mkIdent (← x.fvarId!.getUserName)) : $(← PrettyPrinter.delab (← inferType x))))
  Command.elabCommand (← `(class $(mkIdent `Vars) where $fields:structExplicitBinder*))

open Qq in
run_meta withLocals fun n xs rest => withLocalDecl `V .instImplicit q(Vars) fun V => do
  addDef `inst q((ℕ → ℕ → ℕ) → ℕ → ℕ) (← instExpr)
  addDef `Eqs q([Vars] → Prop) (← mkLambdaFVars #[V] (← project V (xs.push n) (← equations xs).1))
  addDef `verdict q([Vars] → (ℕ → ℕ → ℕ) → ℕ) (← mkLambdaFVars #[V] (← project V (xs.push n) rest))

inductive Named (n : ℕ) (F : (ℕ → ℕ → ℕ) → ℕ) : Prop
  | mk (V : Vars) : Eqs → V.n = n → F = verdict → Named n F

-- `named_of` is about variables without values, so checking `named : Named n (inst · n)` compares only identical terms.
run_meta withLocals fun n xs rest => do
  let F := Expr.lam `gauss rest.bindingDomain! (mkApp2 (mkConst ``inst) (.bvar 0) n) .default
  let (eqs, refls) ← equations xs
  let all := #[n] ++ xs
  let lctx := xs.foldl (fun l x => l.modifyLocalDecl x.fvarId! fun d => .cdecl d.index d.fvarId d.userName d.type .default .default) (← getLCtx)
  withLCtx' lctx <| withLocalDeclD `h eqs fun h => do withLocalDeclD `F (← inferType F) fun f => do
    addThm `named_of (all ++ #[h, f]) (← mkArrow (← mkEq f rest) (mkApp2 (mkConst ``Named) n f))
      (mkApp5 (mkConst ``Named.mk) n f (mkAppN (mkConst ``Vars.mk) all) h (← mkEqRefl n))
  addThm `named #[n] (mkApp2 (mkConst ``Named) n F) (.app (← mkLetFVars xs (mkAppN (mkConst `BC.Fast.named_of) (all ++ #[refls, F]))) (← mkEqRefl F))

class Run extends Vars where
  eqs : Eqs
  checks : bad0 = 0 ∧ bad1 = 0 ∧ bad2 = 0 ∧ bad3 = 0 ∧ bad4 = 0 ∧ bad5 = 0 ∧ bad6 = 0 ∧ bad7 = 0 ∧ bad8 = 0 ∧ bad9 = 0 ∧ True

theorem of_check {p : Prop} (_ : Decidable p) {b n k : ℕ} (e : b = if p then 0 else fs_failed n k) (h : b = 0) : p :=
  not_not.1 fun hp => one_ne_zero ((e.trans (if_neg hp)).symm.trans h)

run_meta withLocals fun n xs _ => withLocalDecl `R .instImplicit (mkConst ``Run) fun R => do
  let project := project (.app (mkConst ``Run.toVars) R) (xs.push n)
  let mut eqs := mkApp (mkConst ``Run.eqs) R
  let mut checks := mkApp (mkConst ``Run.checks) R
  for x in xs do
    let d ← x.fvarId!.getDecl
    let (x, v, h) := (← project x, ← project d.value, Expr.proj ``And 0 eqs)
    lambdaTelescope v fun args body => do
      addThm (d.userName.appendAfter "_def") (#[R] ++ args) (← mkEq (mkAppN x args) body) (← args.foldlM mkCongrFun h)
    if d.userName.toString.startsWith "bad" then
      let #[_, p, dec, _, failed] := v.getAppArgs | failure
      addThm (.mkSimple (d.userName.toString.replace "bad" "ok")) #[R] p
        (mkAppN (mkConst ``of_check) (#[p, dec, x] ++ failed.getAppArgs ++ #[h, .proj ``And 0 checks]))
      checks := .proj ``And 1 checks
    eqs := .proj ``And 1 eqs

end BC.Fast
end

section -- BC.Fast.Word
/-! One-word fixed point arithmetic. `big` and `small` are definitionally the kernels of tools/fast/kernel.py. -/

namespace BC.Fast

open Finset Numerics

scoped notation "NAN" => (18446744073709551615 : ℕ)
local notation "B32" => (4294967296 : ℕ)

variable {h S n m i j : ℕ} {a b l x A X : ℕ → ℕ} {y z e : ℕ → ℝ} {u v ε ε' : ℝ}

def Rep (h : ℕ) (x e : ℝ) : Prop := h < NAN → |fs_val h - x| ≤ e

theorem Rep.exact (h : ℕ) : Rep h (fs_val h) 0 := fun _ => by rw [sub_self, abs_zero]

theorem Rep.mono (H : Rep h u ε) (hv : u = v) (he : ε ≤ ε') : Rep h v ε' := fun h => hv ▸ (H h).trans he

/-- The word `h` is `S` times the sum of the words `x k`, with the coefficients `y k`. -/
def Dot (h S n : ℕ) (y : ℕ → ℝ) (x : ℕ → ℕ) : Prop :=
  h < NAN → (∀ k < n, x k < NAN) ∧ |fs_val h - S * ∑ k ∈ range n, y k * fs_val (x k)| ≤ S * fs_kappa + 1 / 2 ^ 61

theorem kappa_pos : 0 < fs_kappa := by norm_num [fs_kappa]

theorem eps_eq : fs_eps = fs_kappa + 1 / 2 ^ 61 := by norm_num [fs_eps, add_comm]

theorem eps_pos : 0 < fs_eps := by norm_num [fs_eps, fs_kappa]

theorem Dot.rep' (H : Dot h S n y x) (hx : ∀ k < n, Rep (x k) (z k) (e k)) :
    Rep h (S * ∑ k ∈ range n, y k * z k) (S * (∑ k ∈ range n, |y k| * e k + fs_kappa) + 1 / 2 ^ 61) := by
  intro ok
  --> ok : h < 18446744073709551615
  --> ⊢ |fs_val h - ↑S * ∑ k ∈ range n, y k * z k| ≤ ↑S * (∑ k ∈ range n, |y k| * e k + fs_kappa) + 1 / 2 ^ 61
  obtain ⟨h1, h2⟩ := H ok
  --> h1 : ∀ k < n, x k < 18446744073709551615
  --> h2 : |fs_val h - ↑S * ∑ k ∈ range n, y k * fs_val (x k)| ≤ ↑S * fs_kappa + 1 / 2 ^ 61
  have := (abs_sum_le_sum_abs _ _).trans (sum_le_sum (s := range n) fun k hk =>
    (abs_mul _ _).trans_le (mul_le_mul_of_nonneg_left (hx k (mem_range.1 hk) (h1 k (mem_range.1 hk))) (abs_nonneg (y k))))
  --> this : |∑ i ∈ range n, y i * (fs_val (x i) - z i)| ≤ ∑ i ∈ range n, |y i| * e i
  simp only [mul_sub, sum_sub_distrib] at this
  --> this : |∑ x_1 ∈ range n, y x_1 * fs_val (x x_1) - ∑ x ∈ range n, y x * z x| ≤ ∑ i ∈ range n, |y i| * e i
  grw [abs_sub_le _ (S * ∑ k ∈ range n, y k * fs_val (x k)), h2, ← mul_sub, abs_mul, this, Nat.abs_cast]
  --> ⊢ ↑S * fs_kappa + 1 / 2 ^ 61 + ↑S * ∑ i ∈ range n, |y i| * e i ≤ …
  linarith only

theorem Dot.rep (H : Dot h 1 n y x) (hx : ∀ k < n, Rep (x k) (z k) (e k)) :
    Rep h (∑ k ∈ range n, y k * z k) (∑ k ∈ range n, |y k| * e k + fs_eps) := by
  simpa only [Nat.cast_one, one_mul, add_assoc, eps_eq] using H.rep' hx

/-- Renames the terms, and drops zeros at the end. -/
theorem Dot.congr (H : Dot h S n y x) (hm : m ≤ n) (h1 : ∀ k < m, y k = z k ∧ x k = X k) (h0 : ∀ k < n, m ≤ k → y k = 0) : Dot h S m z X := by
  intro ok
  --> ok : h < 18446744073709551615
  --> ⊢ (∀ k < m, X k < 18446744073709551615) ∧ |fs_val h - ↑S * ∑ k ∈ range m, z k * fs_val (X k)| ≤ ↑S * fs_kappa + 1 / 2 ^ 61
  obtain ⟨h2, h3⟩ := H ok
  --> h2 : ∀ k < n, x k < 18446744073709551615
  --> h3 : |fs_val h - ↑S * ∑ k ∈ range n, y k * fs_val (x k)| ≤ ↑S * fs_kappa + 1 / 2 ^ 61
  rw [← sum_subset_zero_on_sdiff (range_mono hm) (f := fun k => z k * fs_val (X k)) (by simp +contextual [h0]) (by simp +contextual [h1])] at h3
  --> h3 : |fs_val h - ↑S * ∑ i ∈ range m, z i * fs_val (X i)| ≤ ↑S * fs_kappa + 1 / 2 ^ 61
  exact ⟨fun k hk => (h1 k hk).2 ▸ h2 k (hk.trans_le hm), h3⟩

/-! ### Blocks -/

theorem split (x m : ℕ) (hm : 0 < m := by norm_num) :
    (x : ℝ) = (x / m : ℕ) * m + (x % m : ℕ) ∧ (0 : ℝ) ≤ (x % m : ℕ) ∧ ((x % m : ℕ) : ℝ) + 1 ≤ m :=
  ⟨mod_cast (Nat.div_add_mod' ..).symm, Nat.cast_nonneg _, mod_cast Nat.mod_lt x hm⟩

def hiT (a x : ℕ) : ℕ := a / B32 * (x / B32)

def loT (a x : ℕ) : ℕ := a / B32 * (x % B32) + a % B32 * (x / B32) + a % B32 * (x % B32) / B32

def loS (s a x : ℕ) : ℕ := s + a / B32 * (x % B32) + a % B32 * (x / B32) + a % B32 * (x % B32) / B32

def fineT (l x : ℕ) : ℕ := l * (x / B32) + (1152921504606846976 - l * 268435456)

def fineS (s l x : ℕ) : ℕ := s + l * (x / B32) + (1152921504606846976 - l * 268435456)

def hiR (c st sp : ℕ) : ℕ := if st < NAN ∧ st / 16 ≤ sp + c then sp + c - st / 16 else NAN

def loR (c st sp : ℕ) : ℕ := (sp + (c - st % 16 * 268435456)) / 256

theorem loS_eq (s a x : ℕ) : loS s a x = s + loT a x := by simp only [loS, loT, add_assoc]

theorem fineS_eq (s l x : ℕ) : fineS s l x = s + fineT l x := Nat.add_assoc ..

/-- The words `a`, `l` hold the coefficient `y`. -/
def Near (a l : ℕ) (y : ℝ) : Prop := l < B32 ∧ |fs_val a + l / 4951760157141521099596496896 - y| ≤ 2e-28

theorem term_le (a x : ℕ) : |fs_val a * fs_val x * 2 ^ 88 - (hiT a x * 2 ^ 32 + loT a x + 2 ^ 88 - (a + x : ℕ) * 2 ^ 28)| ≤ 1 := by
  obtain ⟨h1, h2, h3⟩ := split (a % B32 * (x % B32)) B32
  --> h1 : ↑(a % 4294967296 * (x % 4294967296)) = ↑(a % 4294967296 * (x % 4294967296) / 4294967296) * ↑4294967296 + ↑(a % 4294967296 * (x % 4294967296) % 4294967296)
  --> h2 : 0 ≤ ↑(a % 4294967296 * (x % 4294967296) % 4294967296)
  --> h3 : ↑(a % 4294967296 * (x % 4294967296) % 4294967296) + 1 ≤ ↑4294967296
  push_cast [fs_val, hiT, loT] at h1 h3 ⊢
  --> h3 : ↑(a % 4294967296 * (x % 4294967296) % 4294967296) + 1 ≤ 4294967296
  --> h1 : ↑(a % 4294967296) * ↑(x % 4294967296) = … * 4294967296 + …
  --> ⊢ |(↑a / 1152921504606846976 - 1) * (↑x / 1152921504606846976 - 1) * 2 ^ 88 - (↑(a / 4294967296) * ↑(x / 4294967296) * 2 ^ 32 + (↑(a / 4294967296) * ↑(x % 4294967296) + ↑(a % 4294967296) * ↑(x / 4294967296) + ↑(a % 4294967296 * (x % 4294967296) / 4294967296)) + 2 ^ 88 - (↑a + ↑x) * 2 ^ 28)| ≤ 1
  rw [(split a B32).1, (split x B32).1, abs_le, Nat.cast_ofNat]
  constructor <;> linarith

theorem Near.term_le {a l x : ℕ} (H : Near a l u) (hx : x < NAN) :
    |u * fs_val x * 2 ^ 88 - (hiT a x * 2 ^ 32 + loT a x + 2 ^ 88 - (a + x : ℕ) * 2 ^ 28) - (fineT l x / 2 ^ 32 - 2 ^ 28)| ≤ 3 := by
  obtain ⟨h1, h2, h3⟩ := split x B32
  --> h1 : ↑x = ↑(x / 4294967296) * ↑4294967296 + ↑(x % 4294967296);  h2 : 0 ≤ ↑(x % 4294967296)
  --> h3 : ↑(x % 4294967296) + 1 ≤ ↑4294967296
  obtain ⟨hl, H⟩ := H
  --> hl : l < 4294967296;  H : |fs_val a + ↑l / 4951760157141521099596496896 - u| ≤ 2e-28
  rw [fineT, Nat.cast_add (_ * _), Nat.cast_sub (by omega)]
  --> ⊢ |… - ((↑(l * (x / 4294967296)) + (↑1152921504606846976 - ↑(l * 268435456))) / 2 ^ 32 - 2 ^ 28)| ≤ 3
  rify at hx hl h1 h3
  --> h1 : ↑x = ↑(x / 4294967296) * 4294967296 + ↑(x % 4294967296);  h3 : ↑(x % 4294967296) + 1 ≤ 4294967296
  --> hx : ↑x < 18446744073709551615;  hl : ↑l < 4294967296
  have l0 := l.cast_nonneg (α := ℝ)
  --> l0 : 0 ≤ ↑l
  have h4 : |fs_val x| ≤ 15 := by rw [abs_le, fs_val]; /-> ⊢ -15 ≤ ↑x / 1152921504606846976 - 1 ∧ ↑x / 1152921504606846976 - 1 ≤ 15 -/ constructor <;> linarith only [hx, x.cast_nonneg (α := ℝ)]
  have h5 := abs_le.1 ((abs_mul _ _).trans_le (mul_le_mul H h4 (abs_nonneg _) (by norm_num)))
  --> h5 : -(2e-28 * 15) ≤ (fs_val a + ↑l / 4951760157141521099596496896 - u) * fs_val x ∧ (fs_val a + ↑l / 4951760157141521099596496896 - u) * fs_val x ≤ 2e-28 * 15
  have h6 := abs_le.1 (Fast.term_le a x)
  --> h6 : -1 ≤ fs_val a * fs_val x * 2 ^ 88 - (↑(hiT a x) * 2 ^ 32 + ↑(loT a x) + 2 ^ 88 - ↑(a + x) * 2 ^ 28) ∧ fs_val a * fs_val x * 2 ^ 88 - (↑(hiT a x) * 2 ^ 32 + ↑(loT a x) + 2 ^ 88 - ↑(a + x) * 2 ^ 28) ≤ 1
  have h7 := congrArg ((l : ℝ) * ·) h1
  --> h7 : ↑l * ↑x = ↑l * (↑(x / 4294967296) * 4294967296 + ↑(x % 4294967296))
  push_cast [fs_val, abs_le] at h5 h6 h7 ⊢
  --> h5 : -(2e-28 * 15) ≤ (↑a / 1152921504606846976 - 1 + ↑l / 4951760157141521099596496896 - u) * (↑x / 1152921504606846976 - 1) ∧ (↑a / 1152921504606846976 - 1 + ↑l / 4951760157141521099596496896 - u) * (↑x / 1152921504606846976 - 1) ≤ 2e-28 * 15
  --> h6 : -1 ≤ (↑a / 1152921504606846976 - 1) * (↑x / 1152921504606846976 - 1) * 2 ^ 88 - (… - (↑a + ↑x) * 2 ^ 28) ∧ (↑a / 1152921504606846976 - 1) * (↑x / 1152921504606846976 - 1) * 2 ^ 88 - (… - (↑a + ↑x) * 2 ^ 28) ≤ 1
  --> ⊢ -3 ≤ u * (↑x / 1152921504606846976 - 1) * 2 ^ 88 - (… - (↑a + ↑x) * 2 ^ 28) - ((↑l * ↑(x / 4294967296) + (1152921504606846976 - ↑l * 268435456)) / 2 ^ 32 - 2 ^ 28) ∧ u * (↑x / 1152921504606846976 - 1) * 2 ^ 88 - (↑(hiT a x) * 2 ^ 32 + ↑(loT a x) + 2 ^ 88 - (↑a + ↑x) * 2 ^ 28) - ((↑l * ↑(x / 4294967296) + (1152921504606846976 - ↑l * 268435456)) / 2 ^ 32 - 2 ^ 28) ≤ 3
  constructor
  --> ⊢ -3 ≤ u * (↑x / 1152921504606846976 - 1) * 2 ^ 88 - (↑(hiT a x) * 2 ^ 32 + ↑(loT a x) + 2 ^ 88 - (↑a + ↑x) * 2 ^ 28) - ((↑l * ↑(x / 4294967296) + (1152921504606846976 - ↑l * 268435456)) / 2 ^ 32 - 2 ^ 28)
  · linarith only [h5.2, h6.1, h7, mul_nonneg l0 h2]
  --> ⊢ u * (↑x / 1152921504606846976 - 1) * 2 ^ 88 - (↑(hiT a x) * 2 ^ 32 + ↑(loT a x) + 2 ^ 88 - (↑a + ↑x) * 2 ^ 28) - ((↑l * ↑(x / 4294967296) + (1152921504606846976 - ↑l * 268435456)) / 2 ^ 32 - 2 ^ 28) ≤ 3
  · linarith only [h5.1, h6.2, h7, mul_le_mul_of_nonneg_left h3 l0, hl]

def Blk (hi lo m : ℕ) (y : ℕ → ℝ) (x : ℕ → ℕ) : Prop :=
  hi < NAN → (∀ k < m, x k < NAN) ∧ |(∑ k ∈ range m, y k * fs_val (x k)) * 2 ^ 88 - ((hi - 72057594037927938) * 2 ^ 32 + lo * 256)| ≤ 280

theorem abs_sum_le (H : ∀ k < m, |y k| ≤ u) : |∑ k ∈ range m, y k| ≤ m * u := by
  simpa using (abs_sum_le_sum_abs _ _).trans (sum_le_sum fun k hk => H k (mem_range.1 hk))

theorem blk {c c' f : ℕ} (hm : m ≤ 6) (hc : c = (m + 1) * 72057594037927936) (hc' : B32 ≤ c')
    (H : ∀ k < m, x k < NAN → |y k * fs_val (x k) * 2 ^ 88 - (hiT (a k) (x k) * 2 ^ 32 + loT (a k) (x k) + 2 ^ 88 - (a k + x k : ℕ) * 2 ^ 28) - z k| ≤ 3)
    (hf : |∑ k ∈ range m, z k - (f + c' - 2 ^ 33)| ≤ 1) :
    Blk (hiR c (∑ k ∈ range m, (a k + x k)) (∑ k ∈ range m, hiT (a k) (x k))) (loR c' (∑ k ∈ range m, (a k + x k)) (∑ k ∈ range m, loT (a k) (x k) + f)) m y x := by
  intro ok
  --> ok : hiR c (∑ k ∈ range m, (a k + x k)) (∑ k ∈ range m, hiT (a k) (x k)) < 18446744073709551615
  --> ⊢ (∀ k < m, x k < 18446744073709551615) ∧ |(∑ k ∈ range m, y k * fs_val (x k)) * 2 ^ 88 - ((↑… - 72057594037927938) * 2 ^ 32 + ↑… * 256)| ≤ 280
  have h1 := (ite_ne_right_iff.1 ok.ne).1
  --> h1 : ∑ k ∈ range m, (a k + x k) < 18446744073709551615 ∧ (∑ k ∈ range m, (a k + x k)) / 16 ≤ ∑ k ∈ range m, hiT (a k) (x k) + c
  have h2 (k) (hk : k < m) : x k < NAN := Nat.lt_of_add_left_lt ((single_le_sum_of_canonicallyOrdered (f := fun k => a k + x k) (mem_range.2 hk)).trans_lt h1.1)
  have h3 := abs_sum_le fun k hk => H k hk (h2 k hk)
  --> h3 : |∑ k ∈ range m, (y k * fs_val (x k) * 2 ^ 88 - (↑(hiT (a k) (x k)) * 2 ^ 32 + ↑(loT (a k) (x k)) + 2 ^ 88 - ↑(a k + x k) * 2 ^ 28) - z k)| ≤ ↑m * 3
  simp only [sum_sub_distrib, sum_add_distrib (M := ℝ), ← sum_mul, ← Nat.cast_sum, sum_const, card_range, nsmul_eq_mul] at h3
  --> h3 : |(∑ i ∈ range m, y i * fs_val (x i)) * 2 ^ 88 - (↑(∑ x_1 ∈ range m, hiT (a x_1) (x x_1)) * 2 ^ 32 + ↑(∑ x_1 ∈ range m, loT (a x_1) (x x_1)) + ↑m * 2 ^ 88 - ↑(∑ x_1 ∈ range m, (a x_1 + x x_1)) * 2 ^ 28) - ∑ x ∈ range m, z x| ≤ ↑m * 3
  refine ⟨h2, ?_⟩
  --> ⊢ |(∑ k ∈ range m, y k * fs_val (x k)) * 2 ^ 88 - ((↑(hiR c (∑ k ∈ range m, (a k + x k)) (∑ k ∈ range m, hiT (a k) (x k))) - 72057594037927938) * 2 ^ 32 + ↑(loR c' (∑ k ∈ range m, (a k + x k)) (∑ k ∈ range m, loT (a k) (x k) + f)) * 256)| ≤ 280
  rw [hiR, if_pos h1, Nat.cast_sub h1.2, loR, hc]
  --> ⊢ |… - ((↑(∑ k ∈ range m, hiT (a k) (x k) + (m + 1) * 72057594037927936) - ↑((∑ k ∈ range m, (a k + x k)) / 16) - 72057594037927938) * 2 ^ 32 + ↑((∑ k ∈ range m, loT (a k) (x k) + f + (c' - (∑ k ∈ range m, (a k + x k)) % 16 * 268435456)) / 256) * 256)| ≤ 280
  generalize ∑ k ∈ range m, (a k + x k) = st, ∑ k ∈ range m, loT (a k) (x k) = sl, ∑ k ∈ range m, hiT (a k) (x k) = sp at h3 ⊢
  --> st sl sp : ℕ
  --> h3 : |… - (↑sp * 2 ^ 32 + ↑sl + ↑m * 2 ^ 88 - ↑st * 2 ^ 28) - ∑ x ∈ range m, z x| ≤ ↑m * 3
  --> ⊢ |… - ((↑(sp + (m + 1) * 72057594037927936) - ↑(st / 16) - 72057594037927938) * 2 ^ 32 + ↑((sl + f + (c' - st % 16 * 268435456)) / 256) * 256)| ≤ 280
  obtain ⟨h4, h5, h6⟩ := split (sl + f + (c' - st % 16 * 268435456)) 256
  --> h4 : ↑(sl + f + (c' - st % 16 * 268435456)) = ↑((sl + f + (c' - st % 16 * 268435456)) / 256) * ↑256 + ↑((sl + f + (c' - st % 16 * 268435456)) % 256)
  --> h5 : 0 ≤ ↑((sl + f + (c' - st % 16 * 268435456)) % 256)
  --> h6 : ↑((sl + f + (c' - st % 16 * 268435456)) % 256) + 1 ≤ ↑256
  have h7 := (split st 16).1
  --> h7 : ↑st = ↑(st / 16) * ↑16 + ↑(st % 16)
  rw [Nat.cast_add, Nat.cast_sub (by clear * - hc'; omega)] at h4
  --> h4 : ↑(sl + f) + (↑c' - ↑(st % 16 * 268435456)) = …
  rify at hm h4 h6 h7 ⊢
  --> h6 : ↑((sl + f + (c' - st % 16 * 268435456)) % 256) + 1 ≤ 256
  --> h7 : ↑st = ↑(st / 16) * 16 + ↑(st % 16);  hm : ↑m ≤ 6
  --> h4 : ↑sl + ↑f + (↑c' - ↑(st % 16) * 268435456) = … * 256 + …
  --> ⊢ |… - ((↑sp + (↑m + 1) * 72057594037927936 - ↑(st / 16) - 72057594037927938) * 2 ^ 32 + …)| ≤ 280
  rw [abs_le] at h3 hf ⊢
  --> hf : -1 ≤ ∑ k ∈ range m, z k - (↑f + ↑c' - 2 ^ 33) ∧ ∑ k ∈ range m, z k - (↑f + ↑c' - 2 ^ 33) ≤ 1
  --> h3 : -(↑m * 3) ≤ … ∧ (∑ i ∈ range m, y i * fs_val (x i)) * 2 ^ 88 - (↑sp * 2 ^ 32 + ↑sl + ↑m * 2 ^ 88 - ↑st * 2 ^ 28) - ∑ x ∈ range m, z x ≤ ↑m * 3
  --> ⊢ -280 ≤ … ∧ (∑ k ∈ range m, y k * fs_val (x k)) * 2 ^ 88 - ((↑sp + (↑m + 1) * 72057594037927936 - ↑(st / 16) - 72057594037927938) * 2 ^ 32 + ↑((sl + f + (c' - st % 16 * 268435456)) / 256) * 256) ≤ 280
  constructor
  --> ⊢ -280 ≤ (∑ k ∈ range m, y k * fs_val (x k)) * 2 ^ 88 - ((↑sp + (↑m + 1) * 72057594037927936 - ↑(st / 16) - 72057594037927938) * 2 ^ 32 + ↑((sl + f + (c' - st % 16 * 268435456)) / 256) * 256)
  · linarith only [h3.1, hf.1, h4, h5, h7, hm]
  --> ⊢ (∑ k ∈ range m, y k * fs_val (x k)) * 2 ^ 88 - ((↑sp + (↑m + 1) * 72057594037927936 - ↑(st / 16) - 72057594037927938) * 2 ^ 32 + ↑((sl + f + (c' - st % 16 * 268435456)) / 256) * 256) ≤ 280
  · linarith only [h3.2, hf.2, h4, h6, h7, hm]

theorem word_le {H L : ℕ} (ok : fs_word H L n S < NAN) :
    H < NAN ∧ |fs_val (fs_word H L n S) - S * ((H - n * 72057594037927938) * 2 ^ 32 + L * 256) / 2 ^ 88| ≤ 1 / 2 ^ 61 := by
  simp only [fs_word] at ok ⊢
  generalize hD : (if S = 1 then 72057594037927936 else 72057594037927936 / S) = D at ok ⊢
  --> D : ℕ;  hD : (if S = 1 then 72057594037927936 else 72057594037927936 / S) = D
  --> ok : (if H < 18446744073709551615 ∧ n * 72057594037927938 ≤ H + L / 16777216 + D then ((H + L / 16777216 + D - n * 72057594037927938) * S + (72057594037927936 - D * S)) * 16 + L % 16777216 * (S / 1048576) + (L % 16777216 * (S % 1048576) + 524288) / 1048576 else 18446744073709551615) < 18446744073709551615
  --> ⊢ H < 18446744073709551615 ∧ |fs_val (if H < 18446744073709551615 ∧ n * 72057594037927938 ≤ H + L / 16777216 + D then ((H + L / 16777216 + D - n * 72057594037927938) * S + (72057594037927936 - D * S)) * 16 + L % 16777216 * (S / 1048576) + (L % 16777216 * (S % 1048576) + 524288) / 1048576 else 18446744073709551615) - …| ≤ 1 / 2 ^ 61
  have h0 : D * S ≤ 72057594037927936 := by subst hD; split_ifs with h; /-> h : S = 1  ⊢ 72057594037927936 * S ≤ 72057594037927936 -/ exacts [by omega, Nat.div_mul_le_self ..]
  have h1 := (ite_ne_right_iff.1 ok.ne).1
  --> h1 : H < 18446744073709551615 ∧ n * 72057594037927938 ≤ H + L / 16777216 + D
  obtain ⟨h2, h3, h4⟩ := split (L % 16777216 * (S % 1048576) + 524288) 1048576
  --> h2 : ↑(L % 16777216 * (S % 1048576) + 524288) = ↑((L % 16777216 * (S % 1048576) + 524288) / 1048576) * ↑1048576 + ↑((L % 16777216 * (S % 1048576) + 524288) % 1048576)
  --> h3 : 0 ≤ ↑((L % 16777216 * (S % 1048576) + 524288) % 1048576)
  --> h4 : ↑((L % 16777216 * (S % 1048576) + 524288) % 1048576) + 1 ≤ ↑1048576
  refine ⟨h1.1, ?_⟩
  --> ⊢ |fs_val (if H < 18446744073709551615 ∧ n * 72057594037927938 ≤ H + L / 16777216 + D then ((H + L / 16777216 + D - n * 72057594037927938) * S + (72057594037927936 - D * S)) * 16 + L % 16777216 * (S / 1048576) + (L % 16777216 * (S % 1048576) + 524288) / 1048576 else 18446744073709551615) - ↑S * ((↑H - ↑n * 72057594037927938) * 2 ^ 32 + ↑L * 256) / 2 ^ 88| ≤ 1 / 2 ^ 61
  push_cast [if_pos h1, Nat.cast_sub h0, Nat.cast_sub h1.2, fs_val] at h2 h4 ⊢
  --> h4 : ↑((L % 16777216 * (S % 1048576) + 524288) % 1048576) + 1 ≤ 1048576
  --> h2 : ↑(L % 16777216) * ↑(S % 1048576) + 524288 = … * 1048576 + …
  --> ⊢ |(((↑H + ↑(L / 16777216) + ↑D - ↑n * 72057594037927938) * ↑S + (72057594037927936 - ↑D * ↑S)) * 16 + ↑(L % 16777216) * ↑(S / 1048576) + ↑(… / 1048576)) / 1152921504606846976 - 1 - …| ≤ 1 / 2 ^ 61
  rw [(split S 1048576).1, (split L 16777216).1, abs_le]
  push_cast
  constructor <;> linarith only [h2, h3, h4]

theorem word_blocks {hi lo : ℕ → ℕ} (hh : h = fs_word (∑ k ∈ range n, hi k) (∑ k ∈ range n, lo k) n S)
    (H : ∀ k < n, Blk (hi k) (lo k) m (fun t => y (k * m + t)) fun t => x (k * m + t)) (hn : n * 280 / 2 ^ 88 ≤ ε) (ok : h < NAN) :
    (∀ k < n * m, x k < NAN) ∧ |fs_val h - S * ∑ k ∈ range (n * m), y k * fs_val (x k)| ≤ S * ε + 1 / 2 ^ 61 := by
  obtain ⟨h1, h2⟩ := word_le (hh ▸ ok)
  --> h1 : ∑ k ∈ range n, hi k < 18446744073709551615
  --> h2 : |fs_val (fs_word (∑ k ∈ range n, hi k) (∑ k ∈ range n, lo k) n S) - ↑S * ((↑(∑ k ∈ range n, hi k) - ↑n * 72057594037927938) * 2 ^ 32 + ↑(∑ k ∈ range n, lo k) * 256) / 2 ^ 88| ≤ 1 / 2 ^ 61
  replace H (k hk) := H k hk ((single_le_sum_of_canonicallyOrdered (mem_range.2 hk)).trans_lt h1)
  --> H : ∀ k < n, (∀ k_1 < m, (fun t => x (k * m + t)) k_1 < 18446744073709551615) ∧ |(∑ k_1 ∈ range m, (fun t => y (k * m + t)) k_1 * fs_val ((fun t => x (k * m + t)) k_1)) * 2 ^ 88 - ((↑(hi k) - 72057594037927938) * 2 ^ 32 + ↑(lo k) * 256)| ≤ 280
  refine ⟨fun k hk => Nat.div_add_mod' k m ▸ (H _ (Fin.divNat ⟨k, hk⟩).2).1 _ (Fin.modNat ⟨k, hk⟩).2, ?_⟩
  --> ⊢ |fs_val h - ↑S * ∑ k ∈ range (n * m), y k * fs_val (x k)| ≤ ↑S * ε + 1 / 2 ^ 61
  have h3 := (abs_sum_le fun k hk => (H k hk).2).trans ((div_le_iff₀ (by norm_num)).1 hn)
  --> h3 : |∑ k ∈ range n, ((∑ k_1 ∈ range m, (fun t => y (k * m + t)) k_1 * fs_val ((fun t => x (k * m + t)) k_1)) * 2 ^ 88 - ((↑(hi k) - 72057594037927938) * 2 ^ 32 + ↑(lo k) * 256))| ≤ ε * 2 ^ 88
  simp only [sum_sub_distrib, sum_add_distrib, ← sum_mul, ← Nat.cast_sum, sum_const, card_range, nsmul_eq_mul] at h3
  --> h3 : |(∑ i ∈ range n, ∑ x_1 ∈ range m, y (i * m + x_1) * fs_val (x (i * m + x_1))) * 2 ^ 88 - ((↑(∑ x ∈ range n, hi x) - ↑n * 72057594037927938) * 2 ^ 32 + ↑(∑ x ∈ range n, lo x) * 256)| ≤ ε * 2 ^ 88
  rw [abs_le] at h2 h3 ⊢
  --> h2 : -(1 / 2 ^ 61) ≤ … ∧ fs_val (fs_word (∑ k ∈ range n, hi k) (∑ k ∈ range n, lo k) n S) - ↑S * ((↑(∑ k ∈ range n, hi k) - ↑n * 72057594037927938) * 2 ^ 32 + ↑(∑ k ∈ range n, lo k) * 256) / 2 ^ 88 ≤ 1 / 2 ^ 61
  --> h3 : -(ε * 2 ^ 88) ≤ … ∧ (∑ i ∈ range n, ∑ x_1 ∈ range m, y (i * m + x_1) * fs_val (x (i * m + x_1))) * 2 ^ 88 - ((↑(∑ x ∈ range n, hi x) - ↑n * 72057594037927938) * 2 ^ 32 + ↑(∑ x ∈ range n, lo x) * 256) ≤ ε * 2 ^ 88
  --> ⊢ -(↑S * ε + 1 / 2 ^ 61) ≤ … ∧ fs_val h - ↑S * ∑ k ∈ range (n * m), y k * fs_val (x k) ≤ ↑S * ε + 1 / 2 ^ 61
  rw [Eng.Data.sum_range_mul, hh]
  --> ⊢ -(↑S * ε + 1 / 2 ^ 61) ≤ fs_val (fs_word (∑ k ∈ range n, hi k) (∑ k ∈ range n, lo k) n S) - ↑S * ∑ i ∈ range n, ∑ j ∈ range m, y (i * m + j) * fs_val (x (i * m + j)) ∧ fs_val (fs_word (∑ k ∈ range n, hi k) (∑ k ∈ range n, lo k) n S) - ↑S * ∑ i ∈ range n, ∑ j ∈ range m, y (i * m + j) * fs_val (x (i * m + j)) ≤ ↑S * ε + 1 / 2 ^ 61
  constructor
  --> ⊢ -(↑S * ε + 1 / 2 ^ 61) ≤ fs_val (fs_word (∑ k ∈ range n, hi k) (∑ k ∈ range n, lo k) n S) - ↑S * ∑ i ∈ range n, ∑ j ∈ range m, y (i * m + j) * fs_val (x (i * m + j))
  · linarith only [h2.1, mul_le_mul_of_nonneg_left h3.2 S.cast_nonneg]
  --> ⊢ fs_val (fs_word (∑ k ∈ range n, hi k) (∑ k ∈ range n, lo k) n S) - ↑S * ∑ i ∈ range n, ∑ j ∈ range m, y (i * m + j) * fs_val (x (i * m + j)) ≤ ↑S * ε + 1 / 2 ^ 61
  · linarith only [h2.2, mul_le_mul_of_nonneg_left h3.1 S.cast_nonneg]

theorem blk_fine {c c' : ℕ} (hc : m ≤ 6 ∧ c = (m + 1) * 72057594037927936 ∧ c' + m * 268435456 = 8589934592) (H : ∀ k < m, Near (a k) (l k) (y k)) :
    Blk (hiR c (∑ k ∈ range m, (a k + x k)) (∑ k ∈ range m, hiT (a k) (x k)))
      (loR c' (∑ k ∈ range m, (a k + x k)) (∑ k ∈ range m, loT (a k) (x k) + (∑ k ∈ range m, fineT (l k) (x k)) / B32)) m y x := by
  obtain ⟨hm, hc, hc'⟩ := hc
  --> hm : m ≤ 6;  hc : c = (m + 1) * 72057594037927936;  hc' : c' + m * 268435456 = 8589934592
  refine blk hm hc (by omega) (fun k hk => (H k hk).term_le) ?_
  --> ⊢ |∑ k ∈ range m, (↑(fineT (l k) (x k)) / 2 ^ 32 - 2 ^ 28) - (↑((∑ k ∈ range m, fineT (l k) (x k)) / 4294967296) + ↑c' - 2 ^ 33)| ≤ 1
  obtain ⟨h1, h2, h3⟩ := split (∑ k ∈ range m, fineT (l k) (x k)) B32
  --> h1 : ↑(∑ k ∈ range m, fineT (l k) (x k)) = ↑((∑ k ∈ range m, fineT (l k) (x k)) / 4294967296) * ↑4294967296 + ↑((∑ k ∈ range m, fineT (l k) (x k)) % 4294967296)
  --> h2 : 0 ≤ ↑((∑ k ∈ range m, fineT (l k) (x k)) % 4294967296)
  --> h3 : ↑((∑ k ∈ range m, fineT (l k) (x k)) % 4294967296) + 1 ≤ ↑4294967296
  rify at hc' h1 h3
  --> h3 : ↑((∑ k ∈ range m, fineT (l k) (x k)) % 4294967296) + 1 ≤ 4294967296
  --> hc' : ↑c' + ↑m * 268435456 = 8589934592
  --> h1 : ∑ x_1 ∈ range m, ↑(fineT (l x_1) (x x_1)) = … * 4294967296 + …
  rw [sum_sub_distrib, ← sum_div, sum_const, card_range, nsmul_eq_mul, abs_le]
  --> ⊢ -1 ≤ (∑ i ∈ range m, ↑(fineT (l i) (x i))) / 2 ^ 32 - ↑m * 2 ^ 28 - … ∧ (∑ i ∈ range m, ↑(fineT (l i) (x i))) / 2 ^ 32 - ↑m * 2 ^ 28 - (↑((∑ k ∈ range m, fineT (l k) (x k)) / 4294967296) + ↑c' - 2 ^ 33) ≤ 1
  constructor <;> linarith only [hc', h1, h2, h3]

theorem Near.mul {a l x : ℕ} (H : Near a l u) (hx : Rep x v ε) (S : ℕ) :
    Rep (fs_mul a l x S) (S * (u * v)) (S * (|u| * ε + 1 / 2 ^ 79) + 1 / 2 ^ 61) := by
  intro ok
  --> ok : fs_mul a l x S < 18446744073709551615
  --> ⊢ |fs_val (fs_mul a l x S) - ↑S * (u * v)| ≤ ↑S * (|u| * ε + 1 / 2 ^ 79) + 1 / 2 ^ 61
  obtain ⟨h1, h2⟩ := word_blocks (n := 1) (S := S) (y := fun _ => u) (x := fun _ => x) (ε := 1 / 2 ^ 79)
    (by simp only [sum_range_one, fs_mul, Nat.mod_eq_of_lt H.1, hiR, loR, hiT, loT, fineT])
    (fun _ _ => blk_fine (m := 1) (c := 144115188075855872) (c' := 8321499136) (by decide) fun _ _ => H) (by norm_num) ok
  --> h1 : ∀ k < 1 * 1, x < 18446744073709551615
  --> h2 : |fs_val (fs_mul a l x S) - ↑S * ∑ k ∈ range (1 * 1), u * fs_val x| ≤ ↑S * (1 / 2 ^ 79) + 1 / 2 ^ 61
  rw [sum_range_one] at h2
  --> h2 : |fs_val (fs_mul a l x S) - ↑S * (u * fs_val x)| ≤ ↑S * (1 / 2 ^ 79) + 1 / 2 ^ 61
  grw [abs_sub_le _ (S * (u * fs_val x)), h2, ← mul_sub, ← mul_sub, abs_mul, abs_mul, hx (h1 0 one_pos), Nat.abs_cast]
  --> ⊢ ↑S * (1 / 2 ^ 79) + 1 / 2 ^ 61 + ↑S * (|u| * ε) ≤ ↑S * (|u| * ε + 1 / 2 ^ 79) + 1 / 2 ^ 61
  linarith only

theorem mul_mod (a l x S : ℕ) : fs_mul a (l % B32) x S = fs_mul a l x S := by simp only [fs_mul, Nat.mod_mod]

/-! ### The kernels -/

def top (i k : ℕ) : ℕ := max ((i + 5) % B32) 5 + k % 256 * 6

theorem top_eq {k : ℕ} (hi : i + 5 < B32) (hk : k < 256) : top i k = i + k * 6 + 5 := by unfold top; /-> ⊢ max ((i + 5) % 4294967296) 5 + k % 256 * 6 = i + k * 6 + 5 -/ omega

theorem le_kappa (h : n < 256) : n * 280 / 2 ^ 88 ≤ fs_kappa := by grw [h]; /-> ⊢ ↑256 * 280 / 2 ^ 88 ≤ fs_kappa -/ norm_num [fs_kappa]

def run6 (A X : ℕ → ℕ) (i j : ℕ) (g : ℕ → ℕ → ℕ) (f : ℕ → ℕ → ℕ → ℕ) : ℕ :=
  f (f (f (f (f (g (A i) (X j)) (A (i - 1)) (X (j - 1))) (A (i - 1 - 1)) (X (j - 1 - 1))) (A (i - 1 - 1 - 1)) (X (j - 1 - 1 - 1)))
    (A (i - 1 - 1 - 1 - 1)) (X (j - 1 - 1 - 1 - 1))) (A (i - 1 - 1 - 1 - 1 - 1)) (X (j - 1 - 1 - 1 - 1 - 1))

theorem run6_eq {f g} (h : ∀ s a x, f s a x = s + g a x) : run6 A X (i + 5) (j + 5) g f = ∑ t ∈ range 6, g (A (i + t)) (X (j + t)) := by
  simp [run6, h, sum_range_succ']

noncomputable def bigG (guard : ℕ → ℕ → ℕ) (A X : ℕ → ℕ) (i j n S : ℕ) : ℕ :=
  have run k := run6 A X (top i k) (top j k)
  if i + 5 < B32 ∧ j + 5 < B32 ∧ n < 256 then fs_word
    (∑ k ∈ range n, guard (top j k) (hiR 504403158265495552 (run k (· + ·) (· + · + ·)) (run k hiT (· + hiT · ·))))
    (∑ k ∈ range n, guard (top j k) (loR 8589934592 (run k (· + ·) (· + · + ·)) (run k loT loS))) n S else NAN

noncomputable def big (A X : ℕ → ℕ) (i j n S : ℕ) : ℕ := bigG (fun _ v => v) A X i j n S

theorem bigG_dot {guard} (hg : ∀ j v, guard j v < NAN → ∀ w, guard j w = w) (A X i j n S) :
    Dot (bigG guard A X i j n S) S (n * 6) (fun k => fs_val (A (i + k))) fun k => X (j + k) := by
  intro ok
  --> ok : bigG guard A X i j n S < 18446744073709551615
  --> ⊢ (∀ k < n * 6, (fun k => X (j + k)) k < 18446744073709551615) ∧ |fs_val (bigG guard A X i j n S) - ↑S * ∑ k ∈ range (n * 6), (fun k => fs_val (A (i + k))) k * fs_val ((fun k => X (j + k)) k)| ≤ ↑S * fs_kappa + 1 / 2 ^ 61
  have h := (ite_ne_right_iff.1 ok.ne).1
  --> h : i + 5 < 4294967296 ∧ j + 5 < 4294967296 ∧ n < 256
  refine word_blocks (if_pos h) (fun k hk ok => ?_) (le_kappa h.2.2) ok
  --> k : ℕ;  hk : k < n
  --> ok : guard (top j k) (hiR 504403158265495552 ((fun k => run6 A X (top i k) (top j k)) k (fun x1 x2 => x1 + x2) fun x1 x2 x3 => x1 + x2 + x3) ((fun k => run6 A X (top i k) (top j k)) k hiT fun x1 x2 x3 => x1 + hiT x2 x3)) < 18446744073709551615
  --> ⊢ (long)
  replace hg := hg _ _ ok
  --> hg : ∀ (w : ℕ), guard (top j k) w = w  ⊢ (long)
  simp only [hg] at ok ⊢
  --> ok : hiR 504403158265495552 (run6 A X (top i k) (top j k) (fun x1 x2 => x1 + x2) fun x1 x2 x3 => x1 + x2 + x3) (run6 A X (top i k) (top j k) hiT fun x1 x2 x3 => x1 + hiT x2 x3) < 18446744073709551615
  --> ⊢ (long)
  simp only [top_eq h.1 (hk.trans h.2.2), top_eq h.2.1 (hk.trans h.2.2), run6_eq add_assoc, run6_eq loS_eq,
    run6_eq (g := hiT) fun _ _ _ => rfl, ← add_assoc] at ok ⊢
  --> ok : hiR 504403158265495552 (∑ t ∈ range 6, (A (i + k * 6 + t) + X (j + k * 6 + t))) (∑ t ∈ range 6, hiT (A (i + k * 6 + t)) (X (j + k * 6 + t))) < 18446744073709551615
  --> ⊢ (long)
  exact blk (z := 0) (f := 0) le_rfl rfl (by decide) (fun k _ _ => by grw [Pi.zero_apply, sub_zero, term_le]; norm_num) (by norm_num) ok

theorem big_dot (A X i j n S) : Dot (big A X i j n S) S (n * 6) (fun k => fs_val (A (i + k))) fun k => X (j + k) :=
  bigG_dot (fun _ _ _ _ => rfl) A X i j n S

def run3 (A X : ℕ → ℕ) (i j : ℕ) (g : ℕ → ℕ → ℕ → ℕ) (f : ℕ → ℕ → ℕ → ℕ → ℕ) : ℕ :=
  have on (f : ℕ → ℕ → ℕ → ℕ) i := f (A (i - 1) / B32) (A i) (X (j + A (i - 1) % B32))
  on (f (on (f (on g i)) (i - 1 - 1))) (i - 1 - 1 - 1 - 1)

theorem run3_eq {f g} (h : ∀ s l a x, f s l a x = s + g l a x) :
    run3 A X (i + 5) j g f = ∑ t ∈ range 3, g (A (i + t * 2) / B32) (A (i + t * 2 + 1)) (X (j + A (i + t * 2) % B32)) := by
  simp [run3, h, sum_range_succ']

noncomputable def small (A X : ℕ → ℕ) (i j n S : ℕ) : ℕ :=
  have run k := run3 A X (top i k) j
  have st k := run k (fun _ a x => a + x) fun s _ a x => s + a + x
  if i + 5 < B32 ∧ n < 256 then fs_word (∑ k ∈ range n, hiR 288230376151711744 (st k) (run k (fun _ => hiT) fun s _ a x => s + hiT a x))
    (∑ k ∈ range n, loR 7784628224 (st k) (run k (fun _ => loT) (fun s _ => loS s) + run k (fun l _ => fineT l) (fun s l _ => fineS s l) / B32)) n S
  else NAN

theorem small_dot (X j S) (H : ∀ k < n * 3, Near (A (i + k * 2 + 1)) (A (i + k * 2) / B32) (y k)) :
    Dot (small A X i j n S) S (n * 3) y fun k => X (j + A (i + k * 2) % B32) := by
  intro ok
  --> ok : small A X i j n S < 18446744073709551615
  --> ⊢ (∀ k < n * 3, (fun k => X (j + A (i + k * 2) % 4294967296)) k < 18446744073709551615) ∧ |fs_val (small A X i j n S) - ↑S * ∑ k ∈ range (n * 3), y k * fs_val ((fun k => X (j + A (i + k * 2) % 4294967296)) k)| ≤ ↑S * fs_kappa + 1 / 2 ^ 61
  have h := (ite_ne_right_iff.1 ok.ne).1
  --> h : i + 5 < 4294967296 ∧ n < 256
  refine word_blocks (if_pos h) (fun k hk => ?_) (le_kappa h.2) ok
  --> k : ℕ;  hk : k < n  ⊢ (long)
  have e (t) : i + k * 6 + t * 2 = i + (k * 3 + t) * 2 := by ring
  simp only [top_eq h.1 (hk.trans h.2), run3_eq fun s _ => add_assoc s, run3_eq fun s _ => loS_eq s,
    run3_eq (g := fun _ => hiT) fun _ _ _ _ => rfl, run3_eq fun s l _ => fineS_eq s l, e]
  exact blk_fine (by decide) fun t ht => H _ (Eng.Data.pair_lt hk ht)

end BC.Fast
end

section -- BC.Fast.Tables
/-! The coefficients, the lists `TT` of short sums, the matrices `A`, and their norms. -/

namespace BC.Fast

open Finset Numerics Vars

/-- Removes the padding. Don't leave this to `rfl`: Lean's kernel would start to compute in unary. -/
macro "unpad " "[" ls:Lean.Parser.Tactic.simpLemma,* "]" : tactic => `(tactic| simp only [↓reduceIte, Nat.zero_max, Nat.zero_ne_one, false_and,
  (by decide : 0 ≠ 5), $ls,*])

/-- The fields of step `t`. -/
abbrev Is (t ty size kind f mode scale x : ℕ) : Prop :=
  t < 42 ∧ fs_ty t = ty ∧ fs_size t = size ∧ fs_kind t = kind ∧ fs_f t = f ∧ fs_mode t = mode ∧ fs_scale t = scale ∧ fs_from t 0 = x

theorem sum_short {k l : ℕ} {y : ℕ → ℝ} (hm : k ≤ l) (h : ∀ i, k ≤ i → y i = 0) : ∑ i ∈ range k, y i = ∑ i ∈ range l, y i :=
  (eventually_constant_sum h hm).symm

theorem abs_val (h : ℕ) : |fs_val h| = fs_dist h / 1152921504606846976 := by
  rw [fs_dist, Nat.cast_sub min_le_max, Nat.cast_max, Nat.cast_min, max_sub_min_eq_abs', Nat.cast_ofNat, fs_val, div_sub_one (by norm_num),
    abs_div, Nat.abs_ofNat]

theorem val_zero : fs_val 1152921504606846976 = 0 := by norm_num [fs_val]

noncomputable def mag (h : ℕ) : ℕ := fs_dist h / 17179869184 + 2

variable [Run] {f s k t i j e a b par kind : ℕ} {x : ℝ} {y : ℕ → ℝ}

theorem shape_eq {D : Eng.Data} (h : D.r = gn_r n) : D.r = r ∧ D.q = q ∧ D.stride = sd ∧ D.dig = dig := by
  simp [funext_iff, Eng.Data.q, Eng.Data.stride, Eng.Data.dig, h, r_def, q_def, sd_def, dig_def, fs_q]

theorem dig_lt (hf : f < 3) (hs : s < q) : dig f s < r f := by
  have h := shape_eq (D := ⟨gn_r n, 0, 0, 0, 0, 0⟩) rfl
  --> h : { r := gn_r n, chi := 0, u := 0, w := 0, c := 0, M := 0 }.r = r ∧ { r := gn_r n, chi := 0, u := 0, w := 0, c := 0, M := 0 }.q = q ∧ { r := gn_r n, chi := 0, u := 0, w := 0, c := 0, M := 0 }.stride = sd ∧ { r := gn_r n, chi := 0, u := 0, w := 0, c := 0, M := 0 }.dig = dig
  rw [← h.1, ← h.2.2.2]
  --> ⊢ { r := gn_r n, chi := 0, u := 0, w := 0, c := 0, M := 0 }.dig f s < { r := gn_r n, chi := 0, u := 0, w := 0, c := 0, M := 0 }.r f
  exact Eng.Data.dig_lt _ hf (h.2.1 ▸ hs)

theorem put_lt (hf : f < 3) (hs : s < q) (hk : k < r f) : put f s k < q := by
  have h := shape_eq (D := ⟨gn_r n, 0, 0, 0, 0, 0⟩) rfl
  --> h : { r := gn_r n, chi := 0, u := 0, w := 0, c := 0, M := 0 }.r = r ∧ { r := gn_r n, chi := 0, u := 0, w := 0, c := 0, M := 0 }.q = q ∧ { r := gn_r n, chi := 0, u := 0, w := 0, c := 0, M := 0 }.stride = sd ∧ { r := gn_r n, chi := 0, u := 0, w := 0, c := 0, M := 0 }.dig = dig
  rw [put_def, ← h.2.1, ← h.2.2.1, ← h.2.2.2]
  --> ⊢ s - { r := gn_r n, chi := 0, u := 0, w := 0, c := 0, M := 0 }.dig f s * { r := gn_r n, chi := 0, u := 0, w := 0, c := 0, M := 0 }.stride f + k * { r := gn_r n, chi := 0, u := 0, w := 0, c := 0, M := 0 }.stride f < { r := gn_r n, chi := 0, u := 0, w := 0, c := 0, M := 0 }.q
  exact Eng.Data.index_lt _ hf (h.2.1 ▸ hs) (h.1 ▸ hk)

theorem dig_put (hs : s < q) (hk : k < r 0) : dig 0 (put 0 s k) = k := by
  obtain ⟨D, h⟩ : ∃ D : Eng.Data, D.r = gn_r n := ⟨⟨_, 0, 0, 0, 0, 0⟩, rfl⟩
  replace h := shape_eq h
  --> h : D.r = r ∧ D.q = q ∧ D.stride = sd ∧ D.dig = dig
  obtain ⟨i, j, l, rfl⟩ := D.exists_enc (h.2.1 ▸ hs)
  --> i : Fin (D.r 0);  j : Fin (D.r 1);  l : Fin (D.r 2);  hs : D.enc ↑i ↑j ↑l < q
  --> ⊢ dig 0 (put 0 (D.enc ↑i ↑j ↑l) k) = k
  simp only [put_def, ← h.2.2.1, ← h.2.2.2, D.dig_enc, D.enc_set]
  --> ⊢ D.dig 0 (D.enc k ↑j ↑l) = k
  exact (D.dig_enc ⟨k, h.1 ▸ hk⟩ j l).1

theorem neg_lt_two (z s par : ℕ) : neg z s par < 2 := by rw [neg_def]; /-> ⊢ (if mir z s < s then (par + z * gn_sign n (dig 1 s)) % 2 else 0) < 2 -/ split_ifs <;> omega

theorem odd_lt (a : ℕ) : odd a < 2 := odd_def a ▸ Nat.mod_lt _ two_pos

theorem pair_odd_lt (e : ℕ) : pair_odd e < 2 := pair_odd_def e ▸ Nat.mod_lt _ two_pos

/-! ### Coefficients -/

def Coef (j : ℕ) (x : ℝ) : Prop := Near (Kh j) (Kl j % 4294967296) x

theorem coef (h : wrong i x = 0) (he : e < 2) : Coef (2 * i + e) ((-1) ^ e * x) := by
  simp only [wrong_def, Nat.add_eq_zero_iff, misses_def, zero_ne_one.ite_eq_left_iff] at h
  --> h : |fs_val (Kh (2 * i)) + ↑(Kl (2 * i) % 4294967296) / 4951760157141521099596496896 - x| ≤ 2e-28 ∧ |fs_val (Kh (2 * i + 1)) + ↑(Kl (2 * i + 1) % 4294967296) / 4951760157141521099596496896 - -x| ≤ 2e-28
  exact ⟨Nat.mod_lt _ (by norm_num), by interval_cases e <;> simp only [add_zero, pow_zero, pow_one, one_mul, neg_mul, h]⟩

theorem coef0 (h : wrong i x = 0) : Coef (2 * i) x := by simpa using coef h two_pos

theorem wrong_m (hK : kind < 3) (hf : f < 3) (hs : s < q) (hk : k < r f) : wrong (at_m kind f (dig f s) k) (Km kind f (dig f s) k) = 0 :=
  (ok3.2.2 kind hK f hf _ (dig_lt hf hs) k hk).1

theorem wrong_a (ha : a < chi) (hk : k < 4) : wrong (K1 + 4 * a + k) (by_a a k) = 0 := (ok4.1 a ha k hk).2.2

theorem Coef.mul {h : ℕ} {v ε : ℝ} (C : Coef j x) (hx : Rep h v ε) (S : ℕ) :
    Rep (fs_mul (Kh j) (Kl j) h S) (S * (x * v)) (S * (|x| * ε + 1 / 2 ^ 79) + 1 / 2 ^ 61) := mul_mod .. ▸ Near.mul C hx S

theorem TT_eq (ht : t < 42) (hs : s < rows t) (hp : par < 2) (hk : k < (terms t + 2) / 3 * 3) (he : e < 2) :
    TT ((2 * (base t + s) + par) * LW + k * 2 + e) = slot t s par k e := by
  obtain ⟨-, h1, h2⟩ := ok5.2 t ht
  --> h1 : (terms t + 2) / 3 * 6 ≤ LW;  h2 : ∀ s < rows t, step (base t + s) = t
  have h : k * 2 + e < (terms t + 2) / 3 * 6 := by omega
  simp only [TT_def, add_assoc, Eng.Data.pair_div (h.trans_le h1), Nat.mul_add_mod_of_lt (h.trans_le h1), mul_comm 2, Eng.Data.pair_div hp,
    Nat.mul_add_mod_of_lt hp, Eng.Data.pair_div he, Nat.mul_add_mod_of_lt he, h2 s hs, if_pos h, Nat.add_sub_cancel_left]

theorem list_dot (ht : t < 42) (hs : s < rows t) (hp : par < 2) (hK : ∀ k < terms t, Coef (term_K t s par k) (y k)) (X j S) :
    Dot (small TT X ((2 * (base t + s) + par) * LW) j ((terms t + 2) / 3) S) S (terms t) y fun k => X (j + term_X t s k) := by
  have h0 (k hk) := TT_eq (k := k) ht hs hp hk two_pos
  --> h0 : ∀ k < (terms t + 2) / 3 * 3, TT ((2 * (base t + s) + par) * LW + k * 2 + 0) = slot t s par k 0
  have lt (k) (hk : k < (terms t + 2) / 3 * 3) := ok6 t ht s hs (if k < terms t then k else 0) (by split_ifs <;> omega)
  --> lt : ∀ k < (terms t + 2) / 3 * 3, term_X t s (if k < terms t then k else 0) < 4294967296
  simp only [add_zero, slot_def, if_true] at h0
  --> h0 : ∀ k < (terms t + 2) / 3 * 3, TT ((2 * (base t + s) + par) * LW + k * 2) = Kl (if k < terms t then term_K t s par k else 2 * K3) % 4294967296 * 4294967296 + term_X t s (if k < terms t then k else 0)
  refine (small_dot (y := fun k => if k < terms t then y k else 0) X j S fun k hk => ?_).congr (by omega) (fun k hk => ⟨if_pos hk, ?_⟩)
    fun k _ hk => if_neg hk.not_gt
  --> k : ℕ;  hk : k < (terms t + 2) / 3 * 3
  --> ⊢ Near (TT ((2 * (base t + s) + par) * LW + k * 2 + 1)) (TT ((2 * (base t + s) + par) * LW + k * 2) / 4294967296) (if k < terms t then y k else 0)
  · simp only [h0 k hk, TT_eq ht hs hp hk one_lt_two, Eng.Data.pair_div (lt k hk), slot_def, if_neg Nat.one_ne_zero]
    --> ⊢ Near (Kh (if k < terms t then term_K t s par k else 2 * K3)) (Kl (if k < terms t then term_K t s par k else 2 * K3) % 4294967296) (if k < terms t then y k else 0)
    split_ifs with h
    --> h : k < terms t  ⊢ Near (Kh (term_K t s par k)) (Kl (term_K t s par k) % 4294967296) (y k)
    exacts [hK k h, coef0 ok3.1]
  --> k : ℕ;  hk : k < terms t
  --> ⊢ X (j + TT ((2 * (base t + s) + par) * LW + k * 2) % 4294967296) = X (j + term_X t s k)
  · rw [h0 k (by omega), Nat.mul_add_mod_of_lt (lt k (by omega)), if_pos hk]

theorem stage_dot {size mode scale x} (h : Is t 0 size kind f mode scale x) (hK : kind < 3) (hf : f < 3) (hm : mode = 3 → 0 < kind ∧ f = 0)
    (hi : i < rows t) (hs : s < q) (e : state t i = s) (hp : par < 2) (X j) :
    Dot (small TT X ((2 * (base t + i) + par) * LW) j ((terms t + 2) / 3) 1) 1 (r f)
      (fun k => (-1) ^ (if mode = 0 then 0 else if mode = 1 then neg 1 (put f s k) par else neg 0 (if mode = 4 then s else put f s k) par) *
        if mode = 3 then Km kind f (dig f s) k * gn_w n (put f s k) else Km kind f (dig f s) k)
      fun k => X ((if t < 2 then idx (1 - t) (put f s k) * H else if t = 2 then put f s k * H else place x + put f s k * chi) + j) := by
  have ht : terms t = r f := by simp only [terms_def, h, if_true]
  refine (list_dot h.1 hi hp (fun k hk => ?_) X j 1).congr ht.ge (fun k _ => ⟨rfl, by simp [term_X_def, h, e, add_comm j]⟩) (by omega)
  --> k : ℕ;  hk : k < terms t  ⊢ Coef (term_K t i par k) (… * …)
  simp only [term_K_def, stage_K_def, h, e, if_true]
  --> ⊢ Coef ((2 * if mode = 3 then at_w kind (dig f s) (put f s k) else at_m kind f (dig f s) k) + …) (((-1) ^ if mode = 0 then 0 else if mode = 1 then neg 1 (put f s k) par else neg 0 (if mode = 4 then s else put f s k) par) * …)
  refine coef ?_ (by split_ifs <;> simp only [neg_lt_two, two_pos])
  --> ⊢ wrong (if mode = 3 then at_w kind (dig f s) (put f s k) else at_m kind f (dig f s) k) (if mode = 3 then … else Km kind f (dig f s) k) = 0
  split_ifs with h3
  --> h3 : mode = 3
  --> ⊢ wrong (at_w kind (dig f s) (put f s k)) (Km kind f (dig f s) k * gn_w n (put f s k)) = 0
  · obtain ⟨h0, rfl⟩ := hm h3
    --> h0 : 0 < kind;  h : Is t 0 size kind 0 mode scale x;  hf : 0 < 3;  hm : mode = 3 → 0 < kind ∧ 0 = 0
    --> ht : terms t = r 0
    --> ⊢ wrong (at_w kind (dig 0 s) (put 0 s k)) (Km kind 0 (dig 0 s) k * gn_w n (put 0 s k)) = 0
    have := (ok4.2 _ (put_lt hf hs (ht ▸ hk)) _ (dig_lt hf hs)).2
    --> this : wrong (at_w 1 (dig 0 s) (put 0 s k)) (by_w 1 (dig 0 s) (put 0 s k)) = 0 ∧ wrong (at_w 2 (dig 0 s) (put 0 s k)) (by_w 2 (dig 0 s) (put 0 s k)) = 0
    rw [by_w_def, by_w_def, dig_put hs (ht ▸ hk)] at this
    --> this : wrong (at_w 1 (dig 0 s) (put 0 s k)) (Km 1 0 (dig 0 s) k * gn_w n (put 0 s k)) = 0 ∧ wrong (at_w 2 (dig 0 s) (put 0 s k)) (Km 2 0 (dig 0 s) k * gn_w n (put 0 s k)) = 0
    interval_cases kind
    --> hK : 1 < 3;  h0 : 0 < 1;  h : Is t 0 size 1 0 mode scale x;  hm : mode = 3 → 0 < 1 ∧ 0 = 0
    --> ⊢ wrong (at_w 1 (dig 0 s) (put 0 s k)) (Km 1 0 (dig 0 s) k * gn_w n (put 0 s k)) = 0
    exacts [this.1, this.2]
  --> h3 : ¬mode = 3  ⊢ wrong (at_m kind f (dig f s) k) (Km kind f (dig f s) k) = 0
  · exact wrong_m hK hf hs (ht ▸ hk)

theorem src_lt (hz : k < 2) (hi : i < below k q) : src k i < q ∧ idx k (src k i) = i := by
  have h (s) : below k s ≤ s := by
    rw [below_def]
    --> ⊢ fs_bad.below mir k s ≤ s
    induction s <;> rw [fs_bad.below] <;> grind
  exact (ok1 k hz i (hi.trans_le (h q))).2.2.resolve_left hi.not_ge

theorem V_dot (hi : i < nq) (he : e < H) : Dot (V (i * H + e)) 1 (r 1)
    (fun k => (-1) ^ neg 1 (put 1 (src 0 i) k) (pair_odd e) * Km 0 1 (dig 1 (src 0 i)) k) fun k => Mh (idx 1 (put 1 (src 0 i) k) * H + e) := by
  have h (p) : V p = small TT Mh ((2 * (g0 + p / H) + pair_odd (p % H)) * LW) (p % H) blocks0 1 := by unpad [V_def]; rfl
  rw [h, Eng.Data.pair_div he, Nat.mul_add_mod_of_lt he, g0_def, blocks0_def]
  --> ⊢ Dot (small TT Mh ((2 * (base 0 + i) + pair_odd e) * LW) e ((terms 0 + 2) / 3) 1) 1 (r 1) … …
  exact stage_dot (by decide : Is 0 0 1 0 1 1 0 0) (by decide) (by decide) (by decide) (rows_def 0 ▸ hi) (src_lt two_pos (nq_def ▸ hi)).1
    (state_def 0 i) (pair_odd_lt e) Mh e

theorem T_dot (hs : s < q) (he : e < H) : Dot (T (s * H + e)) 1 (r 2)
    (fun k => (-1) ^ neg 0 (put 2 s k) (pair_odd e) * Km 0 2 (dig 2 s) k) fun k => V (idx 0 (put 2 s k) * H + e) := by
  have h (p) : T p = small TT V ((2 * (g1 + p / H) + pair_odd (p % H)) * LW) (p % H) blocks1 1 := by unpad [T_def]; rfl
  rw [h, Eng.Data.pair_div he, Nat.mul_add_mod_of_lt he, g1_def, blocks1_def]
  --> ⊢ Dot (small TT V ((2 * (base 1 + s) + pair_odd e) * LW) e ((terms 1 + 2) / 3) 1) 1 (r 2) … …
  exact stage_dot (by decide : Is 1 0 0 0 2 2 0 0) (by decide) (by decide) (by decide) (rows_def 1 ▸ hs) hs (state_def 1 s) (pair_odd_lt e) V e

theorem Eh_dot (hi : i < nq) (he : e < H) : Dot (Eh (i * H + e)) 1 (r 0) (Km 0 0 (dig 0 (src 0 i))) fun k => T (put 0 (src 0 i) k * H + e) := by
  have h (p) : Eh p = small TT T ((2 * (g2 + p / H) + pair_odd (p % H)) * LW) (p % H) blocks2 1 := by unpad [Eh_def]; rfl
  rw [h, Eng.Data.pair_div he, Nat.mul_add_mod_of_lt he, g2_def, blocks2_def]
  --> ⊢ Dot (small TT T ((2 * (base 2 + i) + pair_odd e) * LW) e ((terms 2 + 2) / 3) 1) 1 (r 0) (Km 0 0 (dig 0 (src 0 i))) …
  simpa using stage_dot (s := src 0 i) (by decide : Is 2 0 1 0 0 0 0 1) (by decide) (by decide) (by decide) (rows_def 2 ▸ hi) (src_lt two_pos (nq_def ▸ hi)).1
    (state_def 2 i) (pair_odd_lt e) T e

/-! ### Matrices -/

def word (i e : ℕ) : ℕ := if i < nq then Eh (i * H + e) else Mh ((i - nq) * H + e)

noncomputable def mat (i a b : ℕ) : ℝ := if b < ln a then fs_val (word i (pair a b)) else 0

theorem stair (ha : a < chi) (hb : b < ln a) :
    b < chi ∧ a < ln b ∧ pair a b < H ∧ pair_a (pair a b) = min a b ∧ pair_b (pair a b) = max a b := (ok2 a ha b (by omega)).2.2.resolve_left hb.not_ge

theorem ln_le (ha : a < chi) : ln a ≤ chi := le_of_forall_lt fun _ hb => (stair ha hb).1

theorem A_eq (ha : a < chi) (hb : b < (ln a + 5) / 6 * 6) (i) : A (i * P + off a + b) = if b < ln a then word i (pair a b) else 1152921504606846976 := by
  have h (p) : A p = if half (p % P) < H then word (p / P) (half (p % P)) else 1152921504606846976 := by unpad [A_def, word]
  obtain ⟨h1, h2, -⟩ := ok2 a ha b hb
  --> h1 : off a + b < P;  h2 : half (off a + b) = if b < ln a then pair a b else H
  rw [h, add_assoc, Eng.Data.pair_div h1, Nat.mul_add_mod_of_lt h1, h2]
  --> ⊢ (if (if b < ln a then pair a b else H) < H then word i (if b < ln a then pair a b else H) else 1152921504606846976) = …
  by_cases h : b < ln a
  --> h : b < ln a
  · simp only [h, if_true, stair ha h]
  --> h : ¬b < ln a
  · simp only [h, if_false, lt_irrefl]

theorem A_val (ha : a < chi) (hb : b < (ln a + 5) / 6 * 6) (i) : fs_val (A (i * P + off a + b)) = mat i a b := by
  rw [A_eq ha hb, apply_ite fs_val, val_zero, mat]

theorem cut_eq (ha : a < chi) (i) : cut (i * chi + a) = if i < nq then ln a else min (gn_cut n (src 1 (i - nq)) a) (ln a) := by
  rw [cut_def, Eng.Data.pair_div ha, Nat.mul_add_mod_of_lt ha]

theorem cut_le (ha : a < chi) (i) : cut (i * chi + a) ≤ ln a := by rw [cut_eq ha]; /-> ⊢ (if i < nq then ln a else min (gn_cut n (src 1 (i - nq)) a) (ln a)) ≤ ln a -/ split_ifs <;> omega

theorem word_cut (ha : a < chi) (hb : b < ln a) (h : cut (i * chi + a) ≤ b) : word i (pair a b) = 1152921504606846976 := by
  have hi : ¬i < nq := fun hi => by rw [cut_eq ha, if_pos hi] at h; /-> h : ln a ≤ b;  hi : i < nq  ⊢ False -/ omega
  obtain ⟨-, -, h1, h2, h3⟩ := stair ha hb
  --> h1 : pair a b < H;  h2 : pair_a (pair a b) = min a b;  h3 : pair_b (pair a b) = max a b
  simp only [word, if_neg hi, Mh_def, Eng.Data.pair_div h1, Nat.mul_add_mod_of_lt h1, h2, h3, Nat.add_sub_cancel' (not_lt.1 hi)]
  --> ⊢ (if max a b < cut (i * chi + min a b) ∧ min a b < cut (i * chi + max a b) ∧ 0 < weight (i - nq) (pair_odd (pair a b)) then gn_M n (src 1 (i - nq)) (min a b) (max a b) * 256 else 1152921504606846976) = 1152921504606846976
  obtain l | l := le_total a b <;> simp [l, h.not_gt]

theorem mat_cut (ha : a < chi) (h : cut (i * chi + a) ≤ b) : mat i a b = 0 := ite_eq_right_iff.2 fun hb => by rw [word_cut ha hb h, val_zero]

theorem row_norm_eq (ha : a < chi) (i k) : row_norm i a k =
    ∑ b ∈ range (cut (i * chi + a)), if k = 0 then mag (word i (pair a b)) else mag (word i (pair a b)) * mag (word i (pair a b)) := by
  unpad [row_norm_def, mag, fs_dist]
  refine sum_congr rfl fun b hb => ?_
  --> b : ℕ;  hb : b ∈ range (cut (i * chi + a))  ⊢ (long)
  have hb := (mem_range.1 hb).trans_le (cut_le ha i)
  --> hb : b < ln a  ⊢ (long)
  rw [mul_one, A_eq ha (by omega), if_pos hb]

theorem rs_le (hi : i < nq + na) (ha : a < chi) : (rs i a / 67108864 : ℝ) ≤ 1.25 := by grw [(ok7.2 a ha).2 i hi]; /-> ⊢ ↑83886080 / 67108864 ≤ 1.25 -/ norm_num

theorem word_lt (hi : i < nq + na) (ha : a < chi) (hb : b < ln a) : word i (pair a b) < NAN := by
  obtain h | h := le_or_gt (cut (i * chi + a)) b
  --> h : cut (i * chi + a) ≤ b
  · norm_num [word_cut ha hb h]
  --> h : b < cut (i * chi + a)
  have := (ok7.2 a ha).2 i hi
  --> this : rs i a ≤ 83886080
  rw [rs_def, row_norm_eq ha] at this
  --> this : (∑ b ∈ range (cut (i * chi + a)), if 0 = 0 then mag (word i (pair a b)) else mag (word i (pair a b)) * mag (word i (pair a b))) ≤ 83886080
  replace := (single_le_sum_of_canonicallyOrdered (mem_range.2 h)).trans this
  --> this : (if 0 = 0 then mag (word i (pair a b)) else mag (word i (pair a b)) * mag (word i (pair a b))) ≤ 83886080
  simp only [if_true, mag, fs_dist] at this
  --> this : (max (word i (pair a b)) 1152921504606846976 - min (word i (pair a b)) 1152921504606846976) / 17179869184 + 2 ≤ 83886080
  omega

theorem delta_nonneg : 0 ≤ delta := by rw [delta_def]; /-> ⊢ 0 ≤ fs_eps * (1 + √↑(r 0) * (1 + √↑(r 2))) -/ positivity [eps_pos]

theorem le_mag {h : ℕ} (hx : |fs_val h - x| ≤ delta) : |x| ≤ mag h / 67108864 := by
  have : fs_dist h + 17179869184 ≤ mag h * 17179869184 := by unfold mag; /-> ⊢ fs_dist h + 17179869184 ≤ (fs_dist h / 17179869184 + 2) * 17179869184 -/ omega
  rify at this
  --> this : ↑(fs_dist h) + 17179869184 ≤ ↑(mag h) * 17179869184
  linarith [abs_val h, ok7.1, abs_sub_abs_le_abs_sub x (fs_val h), abs_sub_comm x (fs_val h)]

/-- `y` is within `delta` of row `a` of matrix `i`, and has the same support. -/
def Close (i a : ℕ) (y : ℕ → ℝ) : Prop := (∀ b < ln a, |mat i a b - y b| ≤ delta) ∧ ∀ b, cut (i * chi + a) ≤ b → y b = 0

theorem close_mat (i a) (ha : a < chi) : Close i a (mat i a) := ⟨by simp [delta_nonneg], fun _ => mat_cut ha⟩

theorem Close.le_mag (h : Close i a y) (ha : a < chi) (hb : b ∈ range (cut (i * chi + a))) : |y b| ≤ mag (word i (pair a b)) / 67108864 :=
  have hb := (mem_range.1 hb).trans_le (cut_le ha i)
  Fast.le_mag (by simpa only [mat, if_pos hb] using h.1 b hb)

theorem Close.le_rs (h : Close i a y) (ha : a < chi) : ∑ b ∈ range chi, |y b| ≤ rs i a / 67108864 := by
  rw [rs_def, row_norm_eq ha, Nat.cast_sum, sum_div, ← sum_short ((cut_le ha i).trans (ln_le ha)) fun b hb => by simp [h.2 b hb]]
  --> ⊢ ∑ i ∈ range (cut (i * chi + a)), |y i| ≤ ∑ i_1 ∈ range (cut (i * chi + a)), ↑(if 0 = 0 then mag (word i (pair a i_1)) else mag (word i (pair a i_1)) * mag (word i (pair a i_1))) / 67108864
  exact sum_le_sum fun _ => h.le_mag ha

theorem le_fro {Y : ℕ → ℕ → ℝ} (h : ∀ a < chi, Close i a (Y a)) : √(∑ a ∈ range chi, ∑ b ∈ range chi, Y a b ^ 2) ≤ fro i := by
  rw [fro_def, Real.sqrt_le_left (by positivity), div_pow, Real.sq_sqrt (by positivity), Nat.cast_sum, sum_div]
  --> ⊢ ∑ a ∈ range chi, ∑ b ∈ range chi, Y a b ^ 2 ≤ ∑ i_1 ∈ range chi, ↑(row_norm i i_1 1) / 67108864 ^ 2
  refine sum_le_sum fun a ha => ?_
  --> a : ℕ;  ha : a ∈ range chi  ⊢ ∑ b ∈ range chi, Y a b ^ 2 ≤ ↑(row_norm i a 1) / 67108864 ^ 2
  rw [mem_range] at ha
  --> ha : a < chi
  rw [row_norm_eq ha, Nat.cast_sum, sum_div, ← sum_short ((cut_le ha i).trans (ln_le ha)) fun b hb => by simp [(h a ha).2 b hb]]
  --> ⊢ ∑ i ∈ range (cut (i * chi + a)), Y a i ^ 2 ≤ ∑ i_1 ∈ range (cut (i * chi + a)), ↑(if 1 = 0 then mag (word i (pair a i_1)) else mag (word i (pair a i_1)) * mag (word i (pair a i_1))) / 67108864 ^ 2
  refine sum_le_sum fun b hb => ?_
  --> b : ℕ;  hb : b ∈ range (cut (i * chi + a))
  --> ⊢ Y a b ^ 2 ≤ ↑(if 1 = 0 then mag (word i (pair a b)) else mag (word i (pair a b)) * mag (word i (pair a b))) / 67108864 ^ 2
  grw [← sq_abs, (h a ha).le_mag ha hb, if_neg one_ne_zero, Nat.cast_mul, div_pow, sq]

theorem M_sq_eq (e) : M_sq e = ∑ i ∈ range na, orbit i * fs_val (Mh (i * H + e)) ^ 2 := by
  have h (x) : diagonal e x = ∑ i ∈ range na, have d := fs_dist (Mh (i * 1 * H + e))
      orbit (i * 1) * ((if 0 < x then d / 17179869184 else d / 256 % 67108864) * if 1 < x then d / 17179869184 else d / 256 % 67108864) := by
    unpad [diagonal_def, fs_dist]
  simp only [M_sq_def, h, mul_one, Nat.cast_sum, sum_mul, ← sum_add_distrib, sum_div, ← sq_abs (fs_val _), abs_val]
  refine sum_congr rfl fun i _ => ?_
  --> i : ℕ;  x✝ : i ∈ range na  ⊢ (long)
  have h1 (p) : fs_dist (Mh p) % 256 = 0 := by simp only [fs_dist, Mh_def]; split_ifs <;> omega
  specialize h1 (i * H + e)
  --> h1 : fs_dist (Mh (i * H + e)) % 256 = 0  ⊢ (long)
  generalize fs_dist _ = d at h1
  --> d : ℕ;  h1 : d % 256 = 0  ⊢ (long)
  have : (d : ℝ) = (d / 17179869184 * 17179869184 + d / 256 % 67108864 * 256 : ℕ) := congrArg _ (by omega)
  simp [this]
  --> ⊢ (↑(orbit i) * (↑(d / 17179869184) * ↑(d / 17179869184)) * 4503599627370496 + ↑(orbit i) * (↑(d / 17179869184) * ↑(d / 256 % 67108864)) * 134217728 + ↑(orbit i) * (↑(d / 256 % 67108864) * ↑(d / 256 % 67108864))) / 20282409603651670423947251286016 = ↑(orbit i) * ((↑(d / 17179869184) * 17179869184 + ↑(d / 256 % 67108864) * 256) / 1152921504606846976) ^ 2
  ring

end BC.Fast
end

section -- BC.Plane.Spec
/-! What an engine must certify about instance `n`. `P` is the event that the program passes. -/

namespace BC.Plane

open Numerics Matrix Chance

variable {I : Type} [Fintype I]

/-- Instance `n`, with the boundary state `M`. -/
noncomputable def model (n : ℕ) (M : ℕ → Eng.Fam) : Eng.Data := ⟨gn_r n, gn_chi n, gn_u n, gn_w n, gn_c n, M⟩

/-- Two products with `S • A`, starting from `x` and rounded with RMS error `η`, have squared norms at most `t1` and `t2`. -/
def Kry (A : Matrix I I ℝ) (x : I → ℝ) (S η t1 t2 : ℝ) : Prop :=
  ∃ y z : I → ℝ, ∑ i, (y i - S * (A *ᵥ x) i) ^ 2 ≤ Fintype.card I * η ^ 2 ∧ ∑ i, (z i - S * (A *ᵥ y) i) ^ 2 ≤ Fintype.card I * η ^ 2 ∧
    ∑ i, y i ^ 2 ≤ t1 ∧ ∑ i, z i ^ 2 ≤ t2

/-- `A` passes test `t`. Its indices are numbered by `idx`. -/
def Tested (A : Matrix I I ℝ) (idx : I → ℕ) (n t : ℕ) (P : Draw → Prop) : Prop :=
  ∀ d, P d → ∀ col < gn_k n t, Kry A (fun i => pl_g d col (idx i) / 2 ^ 52 - 1) (gn_S n t / 2) (gn_t n t 0) (gn_t n t 1) (gn_t n t 2)

structure Claims {q χ : ℕ} (T : Trial (Fin q) (Fin q) (Fin χ)) (n : ℕ) (P : Draw → Prop) (ε : ℝ) : Prop where
  symm (α) : (T.M α)ᵀ = T.M α
  fro0 : ∑ α, fro (T.M α) ≤ gn_F n
  fro2 : ∑ s, ∑ t, T.w s * nrm (T.E s) * T.B s t ^ 3 * (T.w t * nrm (T.E t)) ≤ gn_F n
  z2 : |T.z2 - gn_z2 n| ≤ gn_dz n
  z4 : |T.z4 - gn_z4 n| ≤ gn_dz n
  res0 : Tested T.res0 Fin.val n 0 P
  res2 : 0 < gn_k n 1 → ∃ A, A.IsSymm ∧ nrm (T.res2 - A) ≤ ε ∧ Tested A (fun p => p.1 * χ + p.2) n 1 P

end BC.Plane
end

section -- BC.Fast.Mirror
/-! Kronecker products, the mirror, the trial state, and the products with the residuals. Owner: helper6. -/

namespace BC.Fast

open Finset Numerics Vars
open Eng (Fam)
open scoped Matrix

noncomputable section

variable [Run] {z f s t i a b kind : ℕ}

/-! ### Digits -/

def enc (i : Fin (r 0)) (j : Fin (r 1)) (k : Fin (r 0)) : ℕ := i * (r 1 * r 2) + (j * r 2 + k)

abbrev shape : Eng.Data := ⟨r, 0, 0, 0, 0, 0⟩

theorem eq_shape : q = shape.q ∧ sd = shape.stride ∧ dig = shape.dig := by simp only [shape_eq (D := shape) (funext r_def) |>.2, and_self]

theorem dig_enc (i j k) : dig 0 (enc i j k) = i ∧ dig 1 (enc i j k) = j ∧ dig 2 (enc i j k) = k :=
  eq_shape.2.2 ▸ shape.dig_enc i j (k.cast ok0.1.symm)

theorem put_enc (i j k) : (∀ l : Fin _, put 0 (enc i j k) l = enc l j k) ∧ (∀ l : Fin _, put 1 (enc i j k) l = enc i l k) ∧
    ∀ l : Fin _, put 2 (enc i j k) l = enc i j l := by
  simp only [put_def, dig_enc, eq_shape.2.1]
  --> ⊢ (∀ (l : Fin (r 0)), enc i j k - ↑i * shape.stride 0 + ↑l * shape.stride 0 = enc l j k) ∧ (∀ (l : Fin (r 1)), enc i j k - ↑j * shape.stride 1 + ↑l * shape.stride 1 = enc i l k) ∧ ∀ (l : Fin (r 0)), enc i j k - ↑k * shape.stride 2 + ↑l * shape.stride 2 = enc i j l
  have h := shape.enc_set i j k
  --> h : ∀ (l : ℕ), shape.enc ↑i ↑j ↑k - ↑i * shape.stride 0 + l * shape.stride 0 = shape.enc l ↑j ↑k ∧ shape.enc ↑i ↑j ↑k - ↑j * shape.stride 1 + l * shape.stride 1 = shape.enc (↑i) l ↑k ∧ shape.enc ↑i ↑j ↑k - ↑k * shape.stride 2 + l * shape.stride 2 = shape.enc (↑i) (↑j) l
  exact ⟨(h · |>.1), (h · |>.2.1), (h · |>.2.2)⟩

theorem enc_lt (i j k) : enc i j k < q := eq_shape.1 ▸ Eng.Data.pair_lt i.2 (Eng.Data.pair_lt j.2 (k.cast ok0.1.symm).2)

theorem exists_enc (hs : s < q) : ∃ i j k, s = enc i j k :=
  have ⟨i, j, k, h⟩ := shape.exists_enc (eq_shape.1 ▸ hs)
  ⟨i, j, k.cast ok0.1, h⟩

theorem sum_enc (g : ℕ → ℝ) : ∑ s ∈ range q, g s = ∑ i, ∑ j, ∑ k, g (enc i j k) := by
  simp only [eq_shape.1, shape.sum_enc, enc, Eng.Data.enc, ok0.1]
  --> ⊢ ∑ x ∈ range (r 0), ∑ x_1 ∈ range (r 1), ∑ x_2 ∈ range (r 0), g (x * (r 1 * r 0) + (x_1 * r 0 + x_2)) = ∑ x, ∑ x_1, ∑ x_2, g (↑x * (r 1 * r 0) + (↑x_1 * r 0 + ↑x_2))
  simp only [sum_range]

/-! ### Kronecker products -/

def tensor (K : ℕ → Fam) : Fam := fun s t => K 0 (dig 0 s) (dig 0 t) * (K 1 (dig 1 s) (dig 1 t) * K 2 (dig 2 s) (dig 2 t))

def stage (K : ℕ → Fam) (f : ℕ) (x : Fam) : Fam := fun s a => ∑ k ∈ range (r f), K f (dig f s) k * x (put f s k) a

def kron (K : ℕ → Fam) (x : Fam) : Fam := stage K 2 (stage K 1 (stage K 0 x))

theorem stage_enc (K x i j k a) : stage K 0 x (enc i j k) a = ∑ l : Fin _, K 0 i l * x (enc l j k) a ∧
    stage K 1 x (enc i j k) a = ∑ l : Fin _, K 1 j l * x (enc i l k) a ∧ stage K 2 x (enc i j k) a = ∑ l : Fin _, K 2 k l * x (enc i j l) a := by
  simp only [stage, ok0.1, sum_range, dig_enc, put_enc, and_self]

theorem kron_eq (K x) (hs : s < q) (a) : kron K x s a = ∑ t ∈ range q, tensor K s t * x t a := by
  obtain ⟨i, j, k, rfl⟩ := exists_enc hs
  --> i : Fin (r 0);  j : Fin (r 1);  k : Fin (r 0);  hs : enc i j k < q
  --> ⊢ kron K x (enc i j k) a = ∑ t ∈ range q, tensor K (enc i j k) t * x t a
  rw [sum_enc, sum_comm, sum_comm_cycle]
  --> ⊢ kron K x (enc i j k) a = ∑ z, ∑ x_1, ∑ y, tensor K (enc i j k) (enc y x_1 z) * x (enc y x_1 z) a
  simp only [kron, stage_enc, tensor, dig_enc, mul_sum]
  --> ⊢ ∑ x_1, ∑ x_2, ∑ i_1, K 2 ↑k ↑x_1 * (K 1 ↑j ↑x_2 * (K 0 ↑i ↑i_1 * x (enc i_1 x_2 x_1) a)) = ∑ x_1, ∑ x_2, ∑ x_3, K 0 ↑i ↑x_3 * (K 1 ↑j ↑x_2 * K 2 ↑k ↑x_1) * x (enc x_3 x_2 x_1) a
  exact sum_congr rfl fun _ _ => sum_congr rfl fun _ _ => sum_congr rfl fun _ _ => by ring

theorem Km_eq {k} (hi : i < r f) (hk : k < r f) : Km kind f i k = fs_K n kind f i k := (Km_def ..).trans (if_pos ⟨hi, hk⟩)

theorem Km_zero (f i k) : Km 0 f i k = Km 2 f k i := by simp only [Km_def, and_comm]; /-> ⊢ (if i < r f ∧ k < r f then fs_K n 0 f i k else 0) = if i < r f ∧ k < r f then fs_K n 2 f k i else 0 -/ rfl

theorem Km_one {k} (hi : i < r f) (hk : k < r f) : Km 1 f i k = ∑ l ∈ range (r f), Km 2 f l i * Km 2 f l k := by
  simp only [sum_range fun l => Km 2 f l i * _, Km_eq, Fin.is_lt, hi, hk]
  --> ⊢ fs_K n 1 f i k = ∑ x, fs_K n 2 f (↑x) i * fs_K n 2 f (↑x) k
  exact r_def f ▸ sum_range _

theorem Km_le (hK : kind < 3) (hf : f < 3) (i k) : |Km kind f i k| ≤ 1 := by
  by_cases h : i < r f ∧ k < r f
  --> h : i < r f ∧ k < r f
  · exact (ok3.2.2 _ hK _ hf _ h.1 _ h.2).2
  --> h : ¬(i < r f ∧ k < r f)
  · simp [Km_def, h]

theorem tensor_one (hs : s < q) (ht : t < q) : ∑ α ∈ range q, tensor (Km 2) α s * tensor (Km 2) α t = tensor (Km 1) s t := by
  simp only [tensor, sum_enc, dig_enc, mul_mul_mul_comm _ _ (Km _ _ _ (dig _ t)), ← mul_sum, ← sum_mul]
  --> ⊢ (∑ i, Km 2 0 (↑i) (dig 0 s) * Km 2 0 (↑i) (dig 0 t)) * ((∑ i, Km 2 1 (↑i) (dig 1 s) * Km 2 1 (↑i) (dig 1 t)) * ∑ i, Km 2 2 (↑i) (dig 2 s) * Km 2 2 (↑i) (dig 2 t)) = Km 1 0 (dig 0 s) (dig 0 t) * (Km 1 1 (dig 1 s) (dig 1 t) * Km 1 2 (dig 2 s) (dig 2 t))
  simp only [Km_one, dig_lt, hs, ht, Nat.reduceLT]
  --> ⊢ … = (∑ l ∈ range (r 0), Km 2 0 l (dig 0 s) * Km 2 0 l (dig 0 t)) * ((∑ l ∈ range (r 1), Km 2 1 l (dig 1 s) * Km 2 1 l (dig 1 t)) * ∑ l ∈ range (r 2), Km 2 2 l (dig 2 s) * Km 2 2 l (dig 2 t))
  simp only [ok0.1, sum_range]

theorem col_U (hs : s < q) : ∑ α ∈ range q, tensor (Km 2) α s ^ 2 ≤ 1 := by
  refine le_of_abs_le ?_
  --> ⊢ |∑ α ∈ range q, tensor (Km 2) α s ^ 2| ≤ 1
  simp only [sq, tensor_one hs hs]
  --> ⊢ |tensor (Km 1) s s| ≤ 1
  grw [tensor, abs_mul, abs_mul, Km_le, Km_le, Km_le] <;> norm_num

theorem col_u (hf : f < 3) (hi : i < r f) : ∑ k ∈ range (r f), |Km 2 f k i| ^ 2 ≤ 1 := by
  simpa only [sq, abs_mul_abs_self, Km_one hi hi] using le_of_abs_le (Km_le (kind := 1) (by decide) hf i i)

def rowSum (kind f i : ℕ) : ℝ := ∑ k ∈ range (r f), |Km kind f i k|

theorem row_b (hK : kind < 3) (hf : f < 3) (i) : rowSum kind f i ≤ r f := by
  simpa [rowSum] using sum_le_sum (s := range (r f)) fun k _ => Km_le hK hf i k

theorem row_ut (hf : f < 3) (hs : s < q) : rowSum 0 f (dig f s) ≤ √(r f) := by
  refine Real.le_sqrt_of_sq_le ?_
  --> ⊢ rowSum 0 f (dig f s) ^ 2 ≤ ↑(r f)
  simp only [rowSum, Km_zero]
  --> ⊢ (∑ x ∈ range (r f), |Km 2 f x (dig f s)|) ^ 2 ≤ ↑(r f)
  grw [sq_sum_le_card_mul_sum_sq, col_u hf (dig_lt hf hs), card_range, mul_one]

theorem row_u : ∑ α ∈ range q, (1 + rowSum 2 2 (dig 2 α) * (1 + rowSum 2 1 (dig 1 α))) ^ 2 ≤ q * (1 + √(r 2) * (1 + √(r 1))) ^ 2 := by
  have key {f} (hf : f < 3) {u v : ℝ} (hu : 0 ≤ u) (hv : 0 ≤ v) : ∑ i : Fin (r f), (u + rowSum 2 f i * v) ^ 2 ≤ r f * (u + √(r f) * v) ^ 2 := by
    have h2 : ∑ i ∈ range (r f), rowSum 2 f i ^ 2 ≤ r f * √(r f) ^ 2 := by
      refine (sum_le_sum fun _ _ => sq_sum_le_card_mul_sum_sq).trans ?_
      --> ⊢ ∑ i ∈ range (r f), ↑(#(range (r f))) * ∑ i_1 ∈ range (r f), |Km 2 f i i_1| ^ 2 ≤ ↑(r f) * √↑(r f) ^ 2
      grw [← mul_sum, sum_comm, sum_le_sum fun _ h => col_u hf (mem_range.1 h)]
      --> ⊢ ↑(#(range (r f))) * ∑ i ∈ range (r f), 1 ≤ ↑(r f) * √↑(r f) ^ 2
      simp
    have h1 : ∑ i ∈ range (r f), rowSum 2 f i ≤ r f * √(r f) :=
      le_of_sq_le_sq (by grw [sq_sum_le_card_mul_sum_sq, h2, card_range]; linarith only) (by positivity)
    simp only [add_sq, mul_pow, sum_add_distrib, ← mul_sum, ← sum_mul, Fin.sum_const, nsmul_eq_mul, sum_range] at h1 h2 ⊢
    --> h1 : ∑ i, rowSum 2 f ↑i ≤ ↑(r f) * √↑(r f);  h2 : ∑ i, rowSum 2 f ↑i ^ 2 ≤ ↑(r f) * √↑(r f) ^ 2
    --> ⊢ ↑(r f) * u ^ 2 + 2 * u * ((∑ i, rowSum 2 f ↑i) * v) + (∑ i, rowSum 2 f ↑i ^ 2) * v ^ 2 ≤ ↑(r f) * (u ^ 2 + 2 * u * (√↑(r f) * v) + √↑(r f) ^ 2 * v ^ 2)
    grw [h1, h2]
    --> ⊢ ↑(r f) * u ^ 2 + 2 * u * (↑(r f) * √↑(r f) * v) + ↑(r f) * √↑(r f) ^ 2 * v ^ 2 ≤ …
    linarith only
  have k2 j := key (lt_add_one 2) zero_le_one (v := 1 + rowSum 2 1 j) (by unfold rowSum; /-> j : ℕ  ⊢ 0 ≤ 1 + ∑ k ∈ range (r 1), |Km 2 1 j k| -/ positivity)
  --> k2 : ∀ (j : ℕ), ∑ i, (1 + rowSum 2 2 ↑i * (1 + rowSum 2 1 j)) ^ 2 ≤ ↑(r 2) * (1 + √↑(r 2) * (1 + rowSum 2 1 j)) ^ 2
  simp only [sum_enc, dig_enc]
  --> ⊢ ∑ x, ∑ x, ∑ x_1, (1 + rowSum 2 2 ↑x_1 * (1 + rowSum 2 1 ↑x)) ^ 2 ≤ ↑q * (1 + √↑(r 2) * (1 + √↑(r 1))) ^ 2
  simp only [eq_shape.1, Eng.Data.q, ok0.1, Fin.sum_const, nsmul_eq_mul]
  --> ⊢ ↑(r 0) * … ≤ ↑(r 0 * (r 1 * r 0)) * (1 + √↑(r 0) * (1 + √↑(r 1))) ^ 2
  rw [ok0.1] at k2
  --> k2 : ∀ (j : ℕ), ∑ i, (1 + rowSum 2 2 ↑i * (1 + rowSum 2 1 j)) ^ 2 ≤ ↑(r 0) * (1 + √↑(r 0) * (1 + rowSum 2 1 j)) ^ 2
  grw [k2, ← mul_sum]
  --> ⊢ ↑(r 0) * (↑(r 0) * ∑ i, (1 + √↑(r 0) * (1 + rowSum 2 1 ↑i)) ^ 2) ≤ …
  simp only [one_add_mul, ← add_assoc, mul_comm √(r 0)]
  --> ⊢ ↑(r 0) * (↑(r 0) * ∑ x, (1 + √↑(r 0) + rowSum 2 1 ↑x * √↑(r 0)) ^ 2) ≤ ↑(r 0 * (r 1 * r 0)) * (1 + √↑(r 0) + √↑(r 1) * √↑(r 0)) ^ 2
  grw [key (by decide) (by positivity) (by positivity)]
  --> ⊢ ↑(r 0) * (↑(r 0) * (↑(r 1) * …)) ≤ ↑(r 0 * (r 1 * r 0)) * (1 + √↑(r 0) + √↑(r 1) * √↑(r 0)) ^ 2
  push_cast
  --> ⊢ … ≤ ↑(r 0) * (↑(r 1) * ↑(r 0)) * …
  linarith only

/-! ### The mirror -/

def mid (z : ℕ) (j : Fin (r 1)) : Fin (r 1) := if z = 0 then ⟨gn_mid n j, (ok0.2.2 j j.2 j j.2).1⟩ else j

theorem mir_enc (z i j k) : mir z (enc i j k) = enc k (mid z j) i := by
  simp only [mir_def, dig_enc, sd_def, mid]
  --> ⊢ (↑k * if True then r 1 * r 2 else if 0 = 1 then r 2 else 1) + (((if z = 0 then gn_mid n ↑j else ↑j) * if 1 = 0 then r 1 * r 2 else if True then r 2 else 1) + ↑i) = enc k (if z = 0 then ⟨gn_mid n ↑j, ⋯⟩ else j) i
  cases z <;> rfl

theorem mir_lt (z) (hs : s < q) : mir z s < q := by
  obtain ⟨i, j, k, rfl⟩ := exists_enc hs
  --> i : Fin (r 0);  j : Fin (r 1);  k : Fin (r 0);  hs : enc i j k < q  ⊢ mir z (enc i j k) < q
  exact mir_enc .. ▸ enc_lt ..

theorem mir_mir (z) (hs : s < q) : mir z (mir z s) = s := by
  obtain ⟨i, j, k, rfl⟩ := exists_enc hs
  --> i : Fin (r 0);  j : Fin (r 1);  k : Fin (r 0);  hs : enc i j k < q
  --> ⊢ mir z (mir z (enc i j k)) = enc i j k
  cases z <;> simp [mir_enc, mid, ok0.2.2 j j.2 j j.2]

theorem dig_mir (hs : s < q) : dig 1 (mir 1 s) = dig 1 s := by
  obtain ⟨i, j, k, rfl⟩ := exists_enc hs
  --> i : Fin (r 0);  j : Fin (r 1);  k : Fin (r 0);  hs : enc i j k < q
  --> ⊢ dig 1 (mir 1 (enc i j k)) = dig 1 (enc i j k)
  simp only [mir_enc, dig_enc]
  --> ⊢ ↑(mid 1 j) = ↑j
  rfl

theorem idx_mir (z) (hs : s < q) : idx z (mir z s) = idx z s := by rw [idx_def, idx_def, mir_mir z hs, min_comm]

theorem idx0_lt (hs : s < q) : idx 0 s < nq := nq_def ▸ (ok1 0 two_pos s hs).1

theorem idx1_lt (hs : s < q) : idx 1 s < na := na_def ▸ (ok1 1 one_lt_two s hs).1

theorem src0 (hi : i < nq) : src 0 i < q ∧ idx 0 (src 0 i) = i := src_lt two_pos (nq_def ▸ hi)

theorem src1 (hi : i < na) : src 1 i < q ∧ idx 1 (src 1 i) = i := src_lt one_lt_two (na_def ▸ hi)

theorem neg_src (hi : i < na) (par) : neg 1 (src 1 i) par = 0 := by
  have := (ok1 1 one_lt_two _ (src1 hi).1).2.1
  --> this : src 1 (idx 1 (src 1 i)) = min (src 1 i) (mir 1 (src 1 i))
  rw [(src1 hi).2] at this
  --> this : src 1 i = min (src 1 i) (mir 1 (src 1 i))
  rw [neg_def, if_neg (by omega)]

theorem sum_orbits (g : Fam) : ∑ s ∈ range q, g (idx 1 s) s =
    ∑ i ∈ range na, (g i (src 1 i) + if mir 1 (src 1 i) = src 1 i then 0 else g i (mir 1 (src 1 i))) := by
  rw [← sum_fiberwise_of_maps_to fun s hs => mem_range.2 (idx1_lt (mem_range.1 hs))]
  --> ⊢ ∑ j ∈ range na, ∑ i ∈ range q with idx 1 i = j, g (idx 1 i) i = …
  refine sum_congr rfl fun i hi => ?_
  --> i : ℕ;  hi : i ∈ range na  ⊢ ∑ i ∈ range q with idx 1 i = i, g (idx 1 i) i = g i (src 1 i) + …
  obtain ⟨h1, h2⟩ := src1 (mem_range.1 hi)
  --> h1 : src 1 i < q;  h2 : idx 1 (src 1 i) = i
  rw [show {s ∈ range q | idx 1 s = i} = {mir 1 (src 1 i), src 1 i} from ext fun s => ?_]
  --> ⊢ ∑ i ∈ {mir 1 (src 1 i), src 1 i}, g (idx 1 i) i = …
  · split_ifs with h <;> simp [h, idx_mir 1 h1, h2, add_comm]
  --> s : ℕ  ⊢ s ∈ {s ∈ range q | idx 1 s = i} ↔ s ∈ {mir 1 (src 1 i), src 1 i}
  simp only [mem_filter, mem_range, mem_insert, mem_singleton]
  --> ⊢ s < q ∧ idx 1 s = i ↔ s = mir 1 (src 1 i) ∨ s = src 1 i
  refine ⟨fun h => ?_, by rintro (rfl | rfl) <;> simp only [mir_lt, idx_mir, h1, h2, and_self]⟩
  --> h : s < q ∧ idx 1 s = i  ⊢ s = mir 1 (src 1 i) ∨ s = src 1 i
  rw [← h.2, (ok1 1 one_lt_two s h.1).2.1]
  --> ⊢ s = mir 1 (min s (mir 1 s)) ∨ s = min s (mir 1 s)
  obtain e | e := min_choice s (mir 1 s) <;> simp [e, mir_mir 1 h.1]

theorem neg_add_pow (z s a b) : (-1 : ℝ) ^ neg z s (a + b) = (-1) ^ neg z s a * (-1) ^ if mir z s < s then b else 0 := by
  simp only [neg_def]
  --> ⊢ ((-1) ^ if mir z s < s then (a + b + z * gn_sign n (dig 1 s)) % 2 else 0) = ((-1) ^ if mir z s < s then (a + z * gn_sign n (dig 1 s)) % 2 else 0) * (-1) ^ if mir z s < s then b else 0
  split_ifs <;> simp only [← neg_one_pow_eq_pow_mod_two, ← pow_add, add_right_comm]

/-! ### The trial state -/

def Mt (α : ℕ) : Fam := fun a b => (-1) ^ neg 1 α (odd a + odd b) * mat (nq + idx 1 α) a b

/-- The rounded `E`. -/
def Et (s : ℕ) : Fam := fun a b => (-1) ^ neg 0 s (odd a + odd b) * mat (idx 0 s) a b

def toMat (x : Fam) : Matrix (Fin chi) (Fin chi) ℝ := .of fun a b => x a b

def trial : Plane.Trial (Fin q) (Fin q) (Fin chi) := ⟨(gn_w n ·), (tensor (Km 2) · ·), (toMat <| Mt ·), (c ·)⟩

def corner (E : Fin q → Matrix (Fin chi) (Fin chi) ℝ) : Matrix (Fin q × Fin chi) (Fin q × Fin chi) ℝ :=
  ∑ s, trial.w s • (trial.lift s * (E s * .diagonal trial.c * E s) * (trial.lift s)ᵀ)

/-- The matrix that is tested in place of `res2`. -/
def res2t : Matrix (Fin q × Fin chi) (Fin q × Fin chi) ℝ := corner (toMat <| Et ·) * corner (toMat <| Et ·) - trial.R * trial.Rᵀ

theorem c_nonneg (ha : a < chi) : 0 ≤ c a := (ok4.1 a ha 0 four_pos).1

theorem c_le_one (ha : a < chi) : c a ≤ 1 := (ok4.1 a ha 0 four_pos).2.1

theorem w_nonneg (hs : s < q) : 0 ≤ gn_w n s := (ok4.2 s hs _ (dig_lt three_pos hs)).1

theorem pair_swap (a b) : pair a b = pair b a := by rw [pair_def, pair_def, min_comm, max_comm]

theorem lt_ln (ha : a < chi) (hb : b < chi) : b < ln a ↔ a < ln b := ⟨(stair ha · |>.2.1), (stair hb · |>.2.1)⟩

theorem mat_symm (i) (a b : Fin chi) : mat i a b = mat i b a := if_congr (lt_ln a.2 b.2) (by rw [pair_swap]) rfl

theorem Mt_symm (α) (a b : Fin chi) : Mt α b a = Mt α a b := by rw [Mt, Mt, mat_symm, add_comm]

theorem res2t_symm : res2t.IsSymm := by
  have h s : (toMat (Et s))ᵀ = toMat (Et s) := Matrix.ext fun a b => show Et .. = Et .. by rw [Et, Et, mat_symm, add_comm]
  open Matrix in simp only [Matrix.IsSymm, res2t, corner, transpose_sub, transpose_mul, transpose_sum, transpose_smul, transpose_transpose,
    diagonal_transpose, h, Matrix.mul_assoc]

def pass (Y : ℕ → Fam) (x : Fam) : Fam := fun s a => ∑ k ∈ range chi, Y s a k * x s k

def twist (x : Fam) : Fam := fun s a => (-1) ^ neg 0 s (odd a) * x s a

def passE : Fam → Fam := pass fun s => mat (idx 0 s)

def mulG (x : Fam) : Fam := Eng.scale (gn_w n) (twist (passE (Eng.diag c (passE (twist x)))))

def gather (x : Fam) (a : ℕ) : ℝ := ∑ α ∈ range q, pass Mt x α a

def spread (y : ℕ → ℝ) : Fam := pass Mt fun _ => y

theorem gather_eq (x a) : gather x a = ∑ i ∈ range na, ∑ b ∈ range chi, mat (nq + i) a b *
    (x (src 1 i) b + (if mir 1 (src 1 i) = src 1 i then 0 else (-1) ^ neg 1 (mir 1 (src 1 i)) (odd b + odd a)) * x (mir 1 (src 1 i)) b) := by
  rw [sum_comm]
  --> ⊢ gather x a = ∑ y ∈ range chi, ∑ x_1 ∈ range na, mat (nq + x_1) a y * (x (src 1 x_1) y + (if mir 1 (src 1 x_1) = src 1 x_1 then 0 else (-1) ^ neg 1 (mir 1 (src 1 x_1)) (odd y + odd a)) * x (mir 1 (src 1 x_1)) y)
  refine sum_comm.trans (sum_congr rfl fun b _ =>
    (sum_orbits fun i α => (-1) ^ neg 1 α (odd a + odd b) * mat (nq + i) a b * x α b).trans (sum_congr rfl fun i hi => ?_))
  --> b : ℕ;  x✝ : b ∈ range chi;  i : ℕ;  hi : i ∈ range na
  --> ⊢ ((-1) ^ neg 1 (src 1 i) (odd a + odd b) * mat (nq + i) a b * x (src 1 i) b + if mir 1 (src 1 i) = src 1 i then 0 else (-1) ^ neg 1 (mir 1 (src 1 i)) (odd a + odd b) * mat (nq + i) a b * x (mir 1 (src 1 i)) b) = mat (nq + i) a b * (x (src 1 i) b + (if mir 1 (src 1 i) = src 1 i then 0 else (-1) ^ neg 1 (mir 1 (src 1 i)) (odd b + odd a)) * x (mir 1 (src 1 i)) b)
  rw [neg_src (mem_range.1 hi), add_comm (odd a)]
  --> ⊢ ((-1) ^ 0 * mat (nq + i) a b * x (src 1 i) b + if mir 1 (src 1 i) = src 1 i then 0 else … * mat (nq + i) a b * x (mir 1 (src 1 i)) b) = mat (nq + i) a b * (x (src 1 i) b + (if mir 1 (src 1 i) = src 1 i then 0 else (-1) ^ neg 1 (mir 1 (src 1 i)) (odd b + odd a)) * x (mir 1 (src 1 i)) b)
  split_ifs <;> ring

theorem spread_eq (y α a) : spread y α a =
    (-1) ^ neg 1 α (odd a) * ∑ b ∈ range chi, mat (nq + idx 1 α) a b * ((-1) ^ (if mir 1 α < α then odd b else 0) * y b) := by
  simp only [spread, pass, Mt, neg_add_pow, mul_sum, mul_assoc, mul_left_comm (mat ..)]

theorem pass_Et (x) : pass Et x = twist (passE (twist x)) := by
  ext s a
  --> s a : ℕ  ⊢ pass Et x s a = twist (passE (twist x)) s a
  simp only [twist, passE, pass, Et, mul_sum, neg_def, zero_mul, add_zero, pow_ite, ← neg_one_pow_eq_pow_mod_two]
  --> ⊢ ∑ x_1 ∈ range chi, (if mir 0 s < s then (-1) ^ (odd a + odd x_1) else (-1) ^ 0) * mat (idx 0 s) a x_1 * x s x_1 = ∑ i ∈ range chi, (if mir 0 s < s then (-1) ^ odd a else (-1) ^ 0) * (mat (idx 0 s) a i * ((if mir 0 s < s then (-1) ^ odd i else (-1) ^ 0) * x s i))
  exact sum_congr rfl fun _ _ => by split_ifs <;> ring

theorem twist_diag (x) : twist (Eng.diag c (twist x)) = Eng.diag c x := by
  ext s a
  --> s a : ℕ  ⊢ twist (Eng.diag c (twist x)) s a = Eng.diag c x s a
  simp only [twist, Eng.diag, mul_left_comm _ (c a), ← mul_assoc (_ ^ _), ← mul_pow, neg_mul_neg, one_mul, one_pow]

theorem toMat_mulVec (Y : ℕ → Fam) (x : Fam) (s) : (toMat (Y s) *ᵥ fun b => x s b) = fun a : Fin chi => pass Y x s a :=
  funext fun a => (sum_range fun b => Y s a b * x s b).symm

theorem diag_mulVec (x : Fam) (s) : (.diagonal trial.c *ᵥ fun b => x s b) = fun a : Fin chi => Eng.diag c x s a :=
  funext fun _ => Matrix.mulVec_diagonal ..

theorem R_mulVec (y : ℕ → ℝ) : (trial.R *ᵥ fun b => y b) = fun p => Eng.diag c (spread y) p.1 p.2 := by
  simp only [spread, Eng.diag, pass, sum_range, mul_sum, ← mul_assoc]
  --> ⊢ (trial.R *ᵥ fun b => y ↑b) = fun p => ∑ x, c ↑p.2 * Mt ↑p.1 ↑p.2 ↑x * y ↑x
  rfl

theorem RT_mulVec (x : Fam) : (trial.Rᵀ *ᵥ fun p => x p.1 p.2) = fun a : Fin chi => gather (Eng.diag c x) a := by
  ext a
  --> a : Fin chi  ⊢ (trial.Rᵀ *ᵥ fun p => x ↑p.1 ↑p.2) a = gather (Eng.diag c x) ↑a
  simp only [gather, Eng.diag, pass, sum_range, Mt_symm _ _ a, ← mul_assoc, mul_comm (Mt ..) (c _), Matrix.mulVec, dotProduct, Fintype.sum_prod_type]
  --> ⊢ ∑ x_1, ∑ x_2, trial.Rᵀ a (x_1, x_2) * x ↑x_1 ↑x_2 = ∑ i, ∑ x_1, c ↑x_1 * Mt ↑i ↑x_1 ↑a * x ↑i ↑x_1
  rfl

theorem corner_mulVec {v} {y : Fam} (h : ∀ s, (trial.lift s)ᵀ *ᵥ v = fun a : Fin chi => y s a) :
    corner (toMat <| Et ·) *ᵥ v = ∑ s, trial.lift s *ᵥ fun a => mulG y s a := by
  open Matrix in simp only [corner, sum_mulVec, smul_mulVec, ← mulVec_mulVec, h, toMat_mulVec, diag_mulVec, ← mulVec_smul, pass_Et, twist_diag]
  --> ⊢ (∑ x, trial.lift x *ᵥ trial.w x • fun a => twist (passE (Eng.diag c (passE (twist y)))) ↑x ↑a) = …
  rfl

theorem res0_mulVec (y : ℕ → ℝ) (a : Fin chi) : (trial.res0 *ᵥ fun b => y b) a = gather (Eng.diag (c · ^ 2) (spread y)) a - c a ^ 2 * y a := by
  open Matrix in simp only [Plane.Trial.res0, sub_mulVec, ← mulVec_mulVec, R_mulVec, RT_mulVec, Pi.sub_apply, mulVec_diagonal]
  --> ⊢ gather (Eng.diag c (Eng.diag c (spread y))) ↑a - trial.c a * (trial.c a * y ↑a) = …
  unfold Eng.diag
  --> ⊢ gather (fun s a => c a * (c a * spread y s a)) ↑a - trial.c a * (trial.c a * y ↑a) = gather (fun s a => (fun x => c x ^ 2) a * spread y s a) ↑a - c ↑a ^ 2 * y ↑a
  simp only [sq, mul_assoc, trial]

theorem res2t_mulVec (x : Fam) (p : Fin q × Fin chi) : (res2t *ᵥ fun p => x p.1 p.2) p =
    kron (Km 2) (mulG (kron (Km 1) (mulG (kron (Km 0) x)))) p.1 p.2 - c p.2 * spread (gather (Eng.diag c x)) p.1 p.2 := by
  have h (s : Fin q) : ((trial.lift s)ᵀ *ᵥ fun p => x p.1 p.2) = fun a : Fin chi => kron (Km 0) x s a := by
    simp only [kron_eq _ _ s.2, sum_range, tensor, Km_zero]
    --> ⊢ … = fun a => ∑ i, Km 2 0 (dig 0 ↑i) (dig 0 ↑s) * (Km 2 1 (dig 1 ↑i) (dig 1 ↑s) * Km 2 2 (dig 2 ↑i) (dig 2 ↑s)) * x ↑i ↑a
    exact funext fun a => trial.liftT_mul s (.replicateCol Unit fun p => x p.1 p.2) a ()
  open Matrix in simp only [res2t, sub_mulVec, ← mulVec_mulVec, RT_mulVec, R_mulVec, corner_mulVec h, Pi.sub_apply]
  --> ⊢ ((corner fun x => toMat (Et ↑x)) *ᵥ ∑ s, trial.lift s *ᵥ fun a => mulG (kron (Km 0) x) ↑s ↑a) p - Eng.diag c (spread (gather (Eng.diag c x))) ↑p.1 ↑p.2 = …
  rw [corner_mulVec (y := kron (Km 1) (mulG (kron (Km 0) x))) fun s => funext fun a => ?_, kron_eq _ _ p.1.2, sum_range, Finset.sum_apply]
  --> ⊢ ∑ c, (trial.lift c *ᵥ fun a => mulG … ↑c ↑a) p - Eng.diag c (spread (gather (Eng.diag c x))) ↑p.1 ↑p.2 = ∑ i, tensor (Km 2) ↑p.1 ↑i * mulG (kron (Km 1) (mulG (kron (Km 0) x))) ↑i ↑p.2 - …
  · exact congrArg (· - _) (sum_congr rfl fun s _ => trial.lift_mul s (.replicateCol Unit _) p ())
  --> s : Fin q;  a : Fin chi  ⊢ ((trial.lift s)ᵀ *ᵥ …) a = kron (Km 1) (mulG (kron (Km 0) x)) ↑s ↑a
  open Matrix in simp only [mulVec_sum, mulVec_mulVec, Plane.Trial.liftT_lift, smul_mulVec, one_mulVec, Finset.sum_apply, kron_eq _ _ s.2,
    sum_range, ← tensor_one s.2 (Fin.is_lt _)]
  --> ⊢ ∑ c, (trial.B s c • fun a => mulG (kron (Km 0) x) ↑c ↑a) a = ∑ x_1, (∑ i, tensor (Km 2) ↑i ↑s * tensor (Km 2) ↑i ↑x_1) * mulG (kron (Km 0) x) ↑x_1 ↑a
  rfl

end

end BC.Fast
end

section -- BC.Fast.Exact
/-! The tables hold `E`. Its norms, `z2`, and the effect of its rounding on `res2`. Owner: helper6. -/

namespace BC.Fast

open Finset Numerics Vars
open Eng (Fam)
open Plane (nrm)
open scoped Matrix

theorem nrm_mul {X : Type} [Fintype X] {F G : Matrix X X ℝ} {u v : ℝ} (hF : nrm F ≤ u) (hG : nrm G ≤ v) : nrm (F * G) ≤ u * v := by
  refine le_trans ?_ (mul_le_mul_of_nonneg' hF hG (Plane.nrm_nonneg _) ((Plane.nrm_nonneg _).trans hF))
  --> ⊢ nrm (F * G) ≤ nrm F * nrm G
  rw [nrm, nrm, nrm, ← Real.sqrt_mul (Plane.fro_nonneg _), ← Plane.fro_transpose G, Plane.fro, Plane.fro, Plane.fro, sum_mul_sum]
  --> ⊢ √(∑ a, ∑ b, (F * G) a b ^ 2) ≤ √(∑ i, ∑ j, (∑ b, F i b ^ 2) * ∑ b, Gᵀ j b ^ 2)
  exact Real.sqrt_le_sqrt (sum_le_sum fun a _ => sum_le_sum fun b _ => sum_mul_sq_le_sq_mul_sq _ (F a) (G · b))

noncomputable section

variable [Run] {z f s i e a b : ℕ} {x : Fam}

/-- `x` gets a sign under the mirror `z`. Its second index is a pair. -/
def Equi (z : ℕ) (x : Fam) : Prop := ∀ e < H, ∀ i j k, x (enc k (mid z j) i) e = (-1) ^ (pair_odd e + z * gn_sign n j) * x (enc i j k) e

theorem Equi.eq (h : Equi z x) (hz : z < 2) (he : e < H) (s) (hs : s < q) : (-1) ^ neg z s (pair_odd e) * x (src z (idx z s)) e = x s e := by
  rw [(ok1 z hz s hs).2.1, neg_def]
  --> ⊢ ((-1) ^ if mir z s < s then (pair_odd e + z * gn_sign n (dig 1 s)) % 2 else 0) * x (min s (mir z s)) e = x s e
  obtain ⟨i, j, k, rfl⟩ := exists_enc hs
  --> i : Fin (r 0);  j : Fin (r 1);  k : Fin (r 0);  hs : enc i j k < q
  --> ⊢ ((-1) ^ if mir z (enc i j k) < enc i j k then (pair_odd e + z * gn_sign n (dig 1 (enc i j k))) % 2 else 0) * x (min (enc i j k) (mir z (enc i j k))) e = x (enc i j k) e
  split_ifs with l
  --> l : mir z (enc i j k) < enc i j k  ⊢ (-1) ^ (… % 2) * … = x (enc i j k) e
  · rw [min_eq_right l.le, mir_enc, h e he, ← neg_one_pow_eq_pow_mod_two]
    --> ⊢ (-1) ^ … * ((-1) ^ (pair_odd e + z * gn_sign n ↑j) * x (enc i j k) e) = x (enc i j k) e
    simp [dig_enc, ← mul_assoc, ← mul_pow]
  --> l : ¬mir z (enc i j k) < enc i j k
  --> ⊢ (-1) ^ 0 * x (min (enc i j k) (mir z (enc i j k))) e = x (enc i j k) e
  · rw [min_eq_left (not_lt.1 l), pow_zero, one_mul]

def Me : Fam := fun α e => (-1) ^ neg 1 α (pair_odd e) * fs_val (Mh (idx 1 α * H + e))

def Ve : Fam := stage (Km 0) 1 Me

def Ee : Fam := stage (Km 0) 0 (stage (Km 0) 2 Ve)

theorem Me_equi : Equi 1 Me := by
  intro e he i j k
  --> e : ℕ;  he : e < H;  i : Fin (r 0);  j : Fin (r 1);  k : Fin (r 0)
  --> ⊢ Me (enc k (mid 1 j) i) e = (-1) ^ (pair_odd e + 1 * gn_sign n ↑j) * Me (enc i j k) e
  rw [← mir_enc, ← (dig_enc i j k).2.1]
  --> ⊢ Me (mir 1 (enc i j k)) e = (-1) ^ (pair_odd e + 1 * gn_sign n (dig 1 (enc i j k))) * Me (enc i j k) e
  have hs := enc_lt i j k
  --> hs : enc i j k < q
  generalize enc i j k = s at hs
  --> s : ℕ;  hs : s < q  ⊢ Me (mir 1 s) e = (-1) ^ (pair_odd e + 1 * gn_sign n (dig 1 s)) * Me s e
  rw [Me, Me, neg_def, neg_def, idx_mir 1 hs, mir_mir 1 hs, dig_mir hs, neg_one_pow_eq_pow_mod_two (n := _ + _), one_mul]
  --> ⊢ ((-1) ^ if s < mir 1 s then (pair_odd e + gn_sign n (dig 1 s)) % 2 else 0) * fs_val (Mh (idx 1 s * H + e)) = (-1) ^ ((pair_odd e + gn_sign n (dig 1 s)) % 2) * (((-1) ^ if mir 1 s < s then (pair_odd e + gn_sign n (dig 1 s)) % 2 else 0) * fs_val (Mh (idx 1 s * H + e)))
  obtain p | p := Nat.mod_two_eq_zero_or_one (pair_odd e + gn_sign n (dig 1 s))
  --> p : (pair_odd e + gn_sign n (dig 1 s)) % 2 = 0
  · simp [p]
  --> p : (pair_odd e + gn_sign n (dig 1 s)) % 2 = 1
  obtain h | h | h := lt_trichotomy (mir 1 s) s
  --> h : mir 1 s < s
  · simp [p, h, h.not_gt]
  --> h : mir 1 s = s
  · simp [Mh_def, weight_def, Eng.Data.pair_div he, Nat.mod_eq_of_lt he, ok1 1 one_lt_two s hs, h, p, val_zero]
  --> h : s < mir 1 s
  · simp [p, h, h.not_gt]

theorem Ve_equi : Equi 0 Ve := by
  intro e he i j k
  --> e : ℕ;  he : e < H;  i : Fin (r 0);  j : Fin (r 1);  k : Fin (r 0)
  --> ⊢ Ve (enc k (mid 0 j) i) e = (-1) ^ (pair_odd e + 0 * gn_sign n ↑j) * Ve (enc i j k) e
  simp only [Ve, stage_enc, mul_sum, Km_eq, Fin.is_lt, fs_K, if_true]
  --> ⊢ ∑ x, gn_u n 1 ↑x ↑(mid 0 j) * Me (enc k x i) e = ∑ i_1, … * (gn_u n 1 ↑i_1 ↑j * Me (enc i i_1 k) e)
  refine sum_congr rfl fun l _ => (congrArg₂ _ (ok0.2.2 l l.2 j j.2).2.2 (Me_equi e he i l k)).trans ?_
  --> l : Fin (r 1);  x✝ : l ∈ univ
  --> ⊢ fs_signed (gn_sign n ↑l % 2) (gn_u n 1 ↑l ↑j) * ((-1) ^ (pair_odd e + 1 * gn_sign n ↑l) * Me (enc i l k) e) = … * (gn_u n 1 ↑l ↑j * Me (enc i l k) e)
  rw [pow_add, neg_one_pow_eq_pow_mod_two (n := _ * _)]
  --> ⊢ … * ((-1) ^ pair_odd e * (-1) ^ (1 * gn_sign n ↑l % 2) * Me (enc i l k) e) = …
  obtain p | p := Nat.mod_two_eq_zero_or_one (gn_sign n l) <;> simp [p, fs_signed, mul_left_comm]

theorem Ee_equi : Equi 0 Ee := by
  intro e he i j k
  --> e : ℕ;  he : e < H;  i : Fin (r 0);  j : Fin (r 1);  k : Fin (r 0)
  --> ⊢ Ee (enc k (mid 0 j) i) e = (-1) ^ (pair_odd e + 0 * gn_sign n ↑j) * Ee (enc i j k) e
  have h (i k : Fin (r 0)) : Km 0 2 i k = Km 0 0 i k := by simp only [Km_def, ok0.1, fs_K, if_true, ok0.2.1 k k.2 i i.2]
  simp only [Ee, stage_enc, mul_sum, Ve_equi e he, h]
  --> ⊢ ∑ x, ∑ i_1, Km 0 0 ↑k ↑x * (Km 0 0 ↑i ↑i_1 * (… * Ve (enc i_1 j x) e)) = ∑ x, ∑ i_1, (-1) ^ (pair_odd e + 0 * gn_sign n ↑j) * (Km 0 0 ↑i ↑x * (Km 0 0 ↑k ↑i_1 * Ve (enc x j i_1) e))
  exact sum_comm.trans (sum_congr rfl fun _ _ => sum_congr rfl fun _ _ => by ring)

theorem rep_stage {h} {σ w : ℕ → ℕ} {y : ℕ → ℝ} {ε : ℝ} (hf : f < 3) (hs : s < q) (hw : ∀ u < q, Rep (w u) (y u) (fs_eps * ε))
    (hy : ∀ u < q, (-1) ^ σ u * y u = x u e) (hε : 0 ≤ ε) (D : Dot h 1 (r f) (fun k => (-1) ^ σ (put f s k) * Km 0 f (dig f s) k) fun k => w (put f s k)) :
    Rep h (stage (Km 0) f x s e) (fs_eps * (1 + √(r f) * ε)) := by
  refine (D.rep fun k hk => hw _ (put_lt hf hs hk)).mono (sum_congr rfl fun k hk => ?_) ?_
  --> k : ℕ;  hk : k ∈ range (r f)
  --> ⊢ (-1) ^ σ (put f s k) * Km 0 f (dig f s) k * y (put f s k) = Km 0 f (dig f s) k * x (put f s k) e
  · rw [← hy _ (put_lt hf hs (mem_range.1 hk))]
    --> ⊢ … = Km 0 f (dig f s) k * ((-1) ^ σ (put f s k) * y (put f s k))
    ring
  --> ⊢ ∑ k ∈ range (r f), |(-1) ^ σ (put f s k) * Km 0 f (dig f s) k| * (fs_eps * ε) + fs_eps ≤ fs_eps * (1 + √↑(r f) * ε)
  have := eps_pos
  --> this : 0 < fs_eps
  simp only [abs_mul, abs_neg_one_pow, one_mul, ← sum_mul]
  --> ⊢ (∑ i ∈ range (r f), |Km 0 f (dig f s) i|) * (fs_eps * ε) + fs_eps ≤ fs_eps * (1 + √↑(r f) * ε)
  grw [← row_ut hf hs, rowSum]
  --> ⊢ … ≤ fs_eps * (1 + (∑ k ∈ range (r f), |Km 0 f (dig f s) k|) * ε)
  linarith only

theorem Eh_rep (hi : i < nq) (he : e < H) : Rep (Eh (i * H + e)) (Ee (src 0 i) e) delta := by
  have hV {i} (hi : i < nq) := rep_stage (x := Me) (e := e) (σ := (neg 1 · (pair_odd e))) (by decide) (src0 hi).1
    (fun u _ => (Rep.exact (Mh (idx 1 u * H + e))).mono rfl (mul_zero _).ge) (fun _ _ => rfl) le_rfl (V_dot hi he)
  --> hV : ∀ {i : ℕ}, i < nq → Rep (V (i * H + e)) (stage (Km 0) 1 Me (src 0 i) e) (fs_eps * (1 + √↑(r 1) * 0))
  have hT s (hs : s < q) := rep_stage (by decide) hs (fun u hu => hV (idx0_lt hu)) (Ve_equi.eq two_pos he) (by positivity) (T_dot hs he)
  --> hT : ∀ s < q, Rep (T (s * H + e)) (stage (Km 0) 2 Ve s e) (fs_eps * (1 + √↑(r 2) * (1 + √↑(r 1) * 0)))
  simpa only [mul_zero, add_zero, mul_one, delta_def, Ee] using
    rep_stage (σ := 0) (x := stage (Km 0) 2 Ve) (e := e) three_pos (src0 hi).1 hT (by simp) (by positivity) (by simpa using Eh_dot hi he)

theorem XE_eq (hi : i < nq) (he : xpair e < H) : XE i e = Ee (src 0 i) (xpair e) := by
  have h (z u p) (y v : ℝ) : (if neg z u p = 0 then y * v else -y * v) = y * ((-1) ^ neg z u p * v) := by
    obtain h | h := Nat.le_one_iff_eq_zero_or_eq_one.1 (Nat.le_of_lt_succ (neg_lt_two z u p)) <;> simp [h]
  simp only [XE_def, XT_def, XV_def, XM_def, h]
  exact sum_congr rfl fun k hk => congrArg _ (sum_congr rfl fun l hl => congrArg _
    (Ve_equi.eq two_pos he _ (put_lt (lt_add_one 2) (put_lt three_pos (src0 hi).1 (mem_range.1 hk)) (mem_range.1 hl))))

theorem Ee_eq (hs : s < q) (e) : Ee s e = ∑ α ∈ range q, tensor (Km 2) α s * Me α e := by
  obtain ⟨i, j, k, rfl⟩ := exists_enc hs
  --> i : Fin (r 0);  j : Fin (r 1);  k : Fin (r 0);  hs : enc i j k < q
  --> ⊢ Ee (enc i j k) e = ∑ α ∈ range q, tensor (Km 2) α (enc i j k) * Me α e
  simp only [sum_enc, Ee, Ve, stage_enc, tensor, dig_enc, mul_sum, Km_zero]
  --> ⊢ ∑ x, ∑ x_1, ∑ i_1, Km 2 0 ↑x ↑i * (Km 2 2 ↑x_1 ↑k * (Km 2 1 ↑i_1 ↑j * Me (enc x i_1 x_1) e)) = ∑ x, ∑ x_1, ∑ x_2, Km 2 0 ↑x ↑i * (Km 2 1 ↑x_1 ↑j * Km 2 2 ↑x_2 ↑k) * Me (enc x x_1 x_2) e
  exact sum_congr rfl fun _ _ => sum_comm.trans (sum_congr rfl fun _ _ => sum_congr rfl fun _ _ => by ring)

theorem M_sq_sum (e) : M_sq e = ∑ α ∈ range q, Me α e ^ 2 := by
  simp only [M_sq_eq, Me, mul_pow, pow_right_comm _ _ 2, neg_one_sq, one_pow, one_mul, sum_orbits fun i _ => fs_val (Mh (i * H + e)) ^ 2, orbit_def]
  --> ⊢ ∑ x ∈ range na, ↑(if mir 1 (src 1 x) = src 1 x then 1 else 2) * fs_val (Mh (x * H + e)) ^ 2 = ∑ i ∈ range na, (fs_val (Mh (i * H + e)) ^ 2 + if mir 1 (src 1 i) = src 1 i then 0 else fs_val (Mh (i * H + e)) ^ 2)
  exact sum_congr rfl fun _ _ => by split_ifs <;> simp [two_mul]

theorem abs_Ee (hs : s < q) (e) : |Ee s e| ≤ √(M_sq e) :=
  Real.abs_le_sqrt (by grw [Ee_eq hs, sum_mul_sq_le_sq_mul_sq, col_U hs, one_mul, M_sq_sum])

/-- The exact `E`. -/
def Ex (s : ℕ) : Fam := fun a b => if b < ln a ∧ a < ln b then Ee s (pair a b) else 0

theorem Ex_eq (ha : a < chi) (s b) : Ex s a b = if b < ln a then Ee s (pair a b) else 0 :=
  if_congr (and_iff_left_of_imp (stair ha · |>.2.1)) rfl rfl

theorem Ex_zero (h : ln a ≤ b) : Ex s a b = 0 := if_neg (h.not_gt ·.1)

theorem neg_pair (ha : a < chi) (hb : b < ln a) (z s) : neg z s (odd a + odd b) = neg z s (pair_odd (pair a b)) := by
  obtain h | h := le_total a b <;> simp [neg_def, pair_odd_def, stair ha hb, h, add_comm (odd b)]

theorem Mt_eq (ha : a < chi) (α b) : Mt α a b = if b < ln a then Me α (pair a b) else 0 := by
  simp +contextual [Mt, mat, word, Me, neg_pair ha]

theorem E_eq (s) : trial.E s = toMat (Ex s) := by
  ext a b
  --> a b : Fin chi  ⊢ trial.E s a b = toMat (Ex ↑s) a b
  simp [Plane.Trial.E, Matrix.sum_apply, trial, toMat, Mt_eq a.2, Ex_eq a.2, Ee_eq s.2, sum_range]

theorem Ex_src (hs : s < q) (ha : a < chi) (b) : Ex s a b = (-1) ^ neg 0 s (odd a + odd b) * Ex (src 0 (idx 0 s)) a b := by
  rw [Ex_eq ha, Ex_eq ha]
  --> ⊢ (if b < ln a then Ee s (pair a b) else 0) = (-1) ^ neg 0 s (odd a + odd b) * if b < ln a then Ee (src 0 (idx 0 s)) (pair a b) else 0
  split_ifs with h
  --> h : b < ln a  ⊢ Ee s (pair a b) = (-1) ^ neg 0 s (odd a + odd b) * Ee (src 0 (idx 0 s)) (pair a b)
  · rw [neg_pair ha h, Ee_equi.eq two_pos (stair ha h).2.2.1 s hs]
  --> h : ¬b < ln a  ⊢ 0 = (-1) ^ neg 0 s (odd a + odd b) * 0
  · rw [mul_zero]

theorem close_Ex (hi : i < nq) (a) (ha : a < chi) : Close i a (Ex (src 0 i) a) := by
  refine ⟨fun b hb => ?_, fun b hb => Ex_zero (by rwa [cut_eq ha, if_pos hi] at hb)⟩
  --> b : ℕ;  hb : b < ln a  ⊢ |mat i a b - Ex (src 0 i) a b| ≤ delta
  have := word_lt (Nat.lt_add_right _ hi) ha hb
  --> this : word i (pair a b) < 18446744073709551615
  simp only [mat, Ex_eq ha, if_pos hb, word, if_pos hi] at this ⊢
  --> this : Eh (i * H + pair a b) < 18446744073709551615
  --> ⊢ |fs_val (Eh (i * H + pair a b)) - Ee (src 0 i) (pair a b)| ≤ delta
  exact Eh_rep hi (stair ha hb).2.2.1 this

/-! ### Norms -/

theorem sum_M_sq (g : Fam) : ∑ a ∈ range chi, ∑ b ∈ range (ln a), g a b * M_sq (pair a b) =
    ∑ α : Fin q, ∑ a : Fin chi, ∑ b : Fin chi, g a b * Mt α a b ^ 2 := by
  rw [← sum_comm_cycle, sum_range]
  --> ⊢ ∑ i, ∑ b ∈ range (ln ↑i), g (↑i) b * M_sq (pair (↑i) b) = ∑ x, ∑ y, ∑ z, g ↑x ↑y * Mt ↑z ↑x ↑y ^ 2
  refine sum_congr rfl fun a _ => ?_
  --> a : Fin chi;  x✝ : a ∈ univ
  --> ⊢ ∑ b ∈ range (ln ↑a), g (↑a) b * M_sq (pair (↑a) b) = ∑ y, ∑ z, g ↑a ↑y * Mt ↑z ↑a ↑y ^ 2
  rw [← sum_range fun b => ∑ α : Fin q, g a b * Mt α a b ^ 2, ← sum_short (ln_le a.2) fun b h => by simp [Mt_eq a.2, h.not_gt]]
  --> ⊢ ∑ b ∈ range (ln ↑a), g (↑a) b * M_sq (pair (↑a) b) = ∑ i ∈ range (ln ↑a), ∑ α, g (↑a) i * Mt (↑α) (↑a) i ^ 2
  simp only [M_sq_sum, sum_range, Mt_eq, Fin.is_lt, if_true, mul_sum]

theorem z2_eq : trial.z2 = z2 := by
  rw [z2_def, sum_M_sq]
  --> ⊢ trial.z2 = ∑ α, ∑ a, ∑ b, (c ↑a * c ↑b) ^ 2 * Mt ↑α ↑a ↑b ^ 2
  simp only [← mul_pow, mul_right_comm _ (c _) (Mt ..)]
  --> ⊢ trial.z2 = ∑ x, ∑ x_1, ∑ x_2, (c ↑x_1 * Mt ↑x ↑x_1 ↑x_2 * c ↑x_2) ^ 2
  rfl

theorem fro0_eq : ∑ α, Plane.fro (trial.M α) = fro0 := by
  have := sum_M_sq fun _ _ => 1
  --> this : ∑ a ∈ range chi, ∑ b ∈ range (ln a), 1 * M_sq (pair a b) = ∑ α, ∑ a, ∑ b, 1 * Mt ↑α ↑a ↑b ^ 2
  simp only [one_mul] at this
  --> this : ∑ x ∈ range chi, ∑ x_1 ∈ range (ln x), M_sq (pair x x_1) = ∑ x, ∑ x_1, ∑ x_2, Mt ↑x ↑x_1 ↑x_2 ^ 2
  exact (fro0_def.trans this).symm

theorem nrm_E (s : Fin q) : nrm (trial.E s) ≤ fro (idx 0 s) := by
  simpa [E_eq, nrm, Plane.fro, toMat, Ex_src s.2, mul_pow, pow_right_comm _ _ 2, sum_range] using le_fro (close_Ex (idx0_lt s.2))

theorem nrm_Et (s : Fin q) : nrm (toMat (Et s)) ≤ fro (idx 0 s) := by
  simpa [nrm, Plane.fro, toMat, Et, mul_pow, pow_right_comm _ _ 2, sum_range] using le_fro (close_mat (idx 0 s))

theorem le_fro2 : ∑ s, ∑ t, trial.w s * nrm (trial.E s) * trial.B s t ^ 3 * (trial.w t * nrm (trial.E t)) ≤ fro2 := by
  trans ∑ s ∈ range q, wf s * kron (fun f i k => |Km 1 f i k| ^ 3) (fun t _ => wf t) s 0
  swap
  --> ⊢ ∑ s ∈ range q, wf s * kron (fun f i k => |Km 1 f i k| ^ 3) (fun t x => wf t) s 0 ≤ fro2
  · simp only [fro2_def, cube1_def, cube0_def, kron, stage, le_rfl]
  --> ⊢ … ≤ ∑ s ∈ range q, wf s * kron (fun f i k => |Km 1 f i k| ^ 3) (fun t x => wf t) s 0
  have h0 s : 0 ≤ trial.w s * nrm (trial.E s) := mul_nonneg (w_nonneg s.2) (Plane.nrm_nonneg _)
  have h1 s : trial.w s * nrm (trial.E s) ≤ wf s := wf_def s ▸ mul_le_mul_of_nonneg_left (nrm_E s) (w_nonneg s.2)
  simp only [sum_range, kron_eq, Fin.is_lt, mul_sum, tensor, ← mul_pow, ← abs_mul, ← mul_assoc (wf _)]
  --> ⊢ … ≤ ∑ x, ∑ x_1, wf ↑x * |Km 1 0 (dig 0 ↑x) (dig 0 ↑x_1) * (Km 1 1 (dig 1 ↑x) (dig 1 ↑x_1) * Km 1 2 (dig 2 ↑x) (dig 2 ↑x_1))| ^ 3 * wf ↑x_1
  refine sum_le_sum fun s _ => sum_le_sum fun t _ => ?_
  --> s : Fin q;  x✝¹ : s ∈ univ;  t : Fin q;  x✝ : t ∈ univ
  --> ⊢ … ≤ wf ↑s * |Km 1 0 (dig 0 ↑s) (dig 0 ↑t) * (Km 1 1 (dig 1 ↑s) (dig 1 ↑t) * Km 1 2 (dig 2 ↑s) (dig 2 ↑t))| ^ 3 * wf ↑t
  have := (h0 s).trans (h1 s)
  --> this : 0 ≤ wf ↑s
  have := h0 t
  --> this : 0 ≤ trial.w t * nrm (trial.E t)
  rw [show trial.B s t = _ from (sum_range _).symm.trans (tensor_one s.2 t.2)]
  --> ⊢ trial.w s * nrm (trial.E s) * tensor (Km 1) ↑s ↑t ^ 3 * (trial.w t * nrm (trial.E t)) ≤ …
  grw [← h1 t, ← h1 s, ← abs_pow, ← le_abs_self, tensor]
  --> ⊢ 0 ≤ trial.w s * nrm (trial.E s)
  exact h0 s

theorem nrm_lifts {G : Fin q → Matrix (Fin chi) (Fin chi) ℝ} {g : ℕ → ℝ} (h : ∀ s, nrm (G s) ≤ g s) :
    nrm (∑ s, trial.w s • (trial.lift s * G s * (trial.lift s)ᵀ)) ≤ ∑ s ∈ range q, gn_w n s * g s := by
  grw [sum_range, le_sum_of_subadditive nrm (by simp [nrm, Plane.fro]) Plane.nrm_add]
  --> ⊢ ∑ i, nrm (trial.w i • (trial.lift i * G i * (trial.lift i)ᵀ)) ≤ ∑ i, gn_w n ↑i * g ↑i
  refine sum_le_sum fun s _ => ?_
  --> s : Fin q;  x✝ : s ∈ univ
  --> ⊢ nrm (trial.w s • (trial.lift s * G s * (trial.lift s)ᵀ)) ≤ gn_w n ↑s * g ↑s
  have w0 := w_nonneg s.2
  --> w0 : 0 ≤ gn_w n ↑s
  have h1 : ∑ α, trial.U α s ^ 2 ≤ 1 := (sum_range _).ge.trans (col_U s.2)
  grw [← h, ← Real.sqrt_sq w0, nrm, nrm, ← Real.sqrt_mul (sq_nonneg _)]
  --> ⊢ √(Plane.fro (trial.w s • (trial.lift s * G s * (trial.lift s)ᵀ))) ≤ √(gn_w n ↑s ^ 2 * Plane.fro (G s))
  simp only [Plane.fro, Matrix.smul_apply, smul_eq_mul, trial.mul_liftT, trial.lift_mul, Fintype.sum_prod_type, mul_pow, ← mul_sum, ← sum_mul]
  --> ⊢ √(trial.w s ^ 2 * (((∑ i, trial.U i s ^ 2) * ∑ i, ∑ x, G s i x ^ 2) * ∑ i, trial.U i s ^ 2)) ≤ √(gn_w n ↑s ^ 2 * ∑ a, ∑ b, G s a b ^ 2)
  grw [h1, one_mul, h1, mul_one]
  --> ⊢ √(trial.w s ^ 2 * ∑ i, ∑ x, G s i x ^ 2) ≤ √(gn_w n ↑s ^ 2 * ∑ a, ∑ b, G s a b ^ 2)
  rfl

theorem nrm_mul_c {G : Matrix (Fin chi) (Fin chi) ℝ} (h : ∀ a b, |G a b| ≤ delta) : nrm (G * .diagonal trial.c) ≤ delta * root * c_norm := by
  rw [root_def, c_norm_def, ← Real.sqrt_sq delta_nonneg, ← Real.sqrt_mul (sq_nonneg _), ← Real.sqrt_mul (by positivity)]
  --> ⊢ nrm (G * Matrix.diagonal trial.c) ≤ √(delta ^ 2 * ↑chi * ∑ a ∈ range chi, c a ^ 2)
  simp only [nrm, Plane.fro, Matrix.mul_diagonal, mul_pow, ← sq_abs (G ..)]
  --> ⊢ √(∑ x, ∑ x_1, |G x x_1| ^ 2 * trial.c x_1 ^ 2) ≤ √(delta ^ 2 * ↑chi * ∑ a ∈ range chi, c a ^ 2)
  grw [h, ← mul_sum, Fin.sum_const, nsmul_eq_mul, mul_left_comm, mul_assoc, sum_range]
  --> ⊢ √(delta ^ 2 * (↑chi * ∑ i, trial.c i ^ 2)) ≤ √(delta ^ 2 * (↑chi * ∑ i, c ↑i ^ 2))
  rfl

theorem le_res2_e : nrm (trial.res2 - res2t) ≤ res2_e := by
  have h0 (s : Fin q) (a b) : |(trial.E s - toMat (Et s)) a b| ≤ delta := by
    rw [E_eq, Matrix.sub_apply, toMat, toMat, Matrix.of_apply, Matrix.of_apply, Ex_src s.2 a.2, Et, ← mul_sub, abs_mul, abs_neg_one_pow,
      one_mul, abs_sub_comm]
    --> ⊢ |mat (idx 0 ↑s) ↑a ↑b - Ex (src 0 (idx 0 ↑s)) ↑a ↑b| ≤ delta
    obtain h | h := lt_or_ge b.1 (ln a)
    --> h : ↑b < ln ↑a
    exacts [(close_Ex (idx0_lt s.2) a a.2).1 b h, by simp [Ex_zero h, mat, h.not_gt, delta_nonneg]]
  have h1 {E} (h : ∀ s : Fin q, nrm (E s) ≤ fro (idx 0 s)) : nrm (corner E) ≤ ∑ s ∈ range q, wf s * fro (idx 0 s) := by
    simp only [wf_def, corner, mul_assoc]
    --> ⊢ nrm (∑ x, trial.w x • (trial.lift x * (E x * (Matrix.diagonal trial.c * E x)) * (trial.lift x)ᵀ)) ≤ ∑ x ∈ range q, gn_w n x * (fro (idx 0 x) * fro (idx 0 x))
    refine nrm_lifts fun s => nrm_mul (h s) ((Plane.nrm_diagonal_mul _ zero_le_one fun a => ?_).trans ((one_mul _).trans_le (h s)))
    --> s : Fin q;  a : Fin chi  ⊢ |trial.c a| ≤ 1
    exact (abs_of_nonneg (c_nonneg a.2)).trans_le (c_le_one a.2)
  have e {X : Type} [Fintype X] (F G D : Matrix X X ℝ) : F * D * F - G * D * G = (F - G) * D * F + G * (D * (F - G)) := by
    simp only [sub_mul, mul_sub, mul_assoc, sub_add_sub_cancel]
  have h2 : nrm (corner trial.E - corner (toMat <| Et ·)) ≤ C_e := by
    simp only [C_e_def, wf_def, mul_sum, mul_left_comm _ (gn_w ..), corner, ← sum_sub_distrib, ← smul_sub, ← Matrix.sub_mul, ← Matrix.mul_sub, e]
    --> ⊢ nrm (∑ x, trial.w x • (trial.lift x * ((trial.E x - toMat (Et ↑x)) * Matrix.diagonal trial.c * trial.E x + toMat (Et ↑x) * (Matrix.diagonal trial.c * (trial.E x - toMat (Et ↑x)))) * (trial.lift x)ᵀ)) ≤ ∑ x ∈ range q, gn_w n x * (delta * root * c_norm * 2 * fro (idx 0 x))
    refine nrm_lifts fun s => (Plane.nrm_add ..).trans ?_
    --> s : Fin q
    --> ⊢ nrm ((trial.E s - toMat (Et ↑s)) * Matrix.diagonal trial.c * trial.E s) + nrm (toMat (Et ↑s) * (Matrix.diagonal trial.c * (trial.E s - toMat (Et ↑s)))) ≤ delta * root * c_norm * 2 * fro (idx 0 ↑s)
    have := nrm_mul_c (G := (trial.E s - toMat (Et s))ᵀ) fun a b => h0 s b a
    --> this : nrm ((trial.E s - toMat (Et ↑s))ᵀ * Matrix.diagonal trial.c) ≤ delta * root * c_norm
    rw [← Matrix.diagonal_transpose, ← Matrix.transpose_mul, nrm, Plane.fro_transpose] at this
    --> this : √(Plane.fro (Matrix.diagonal trial.c * (trial.E s - toMat (Et ↑s)))) ≤ delta * root * c_norm
    linarith only [nrm_mul (nrm_mul_c (h0 s)) (nrm_E s), nrm_mul (nrm_Et s) this]
  have := (Plane.nrm_add ..).trans (add_le_add (nrm_mul h2 (h1 nrm_E)) (nrm_mul (h1 nrm_Et) h2))
  --> this : nrm ((corner trial.E - corner fun x => toMat (Et ↑x)) * corner trial.E + (corner fun s => toMat (Et ↑s)) * (corner trial.E - corner fun x => toMat (Et ↑x))) ≤ C_e * ∑ s ∈ range q, wf s * fro (idx 0 s) + (∑ s ∈ range q, wf s * fro (idx 0 s)) * C_e
  rw [sub_mul, mul_sub, sub_add_sub_cancel] at this
  --> this : nrm (corner trial.E * corner trial.E - (corner fun s => toMat (Et ↑s)) * corner fun x => toMat (Et ↑x)) ≤ …
  rw [Plane.Trial.res2, res2t, sub_sub_sub_cancel_right, res2_e_def]
  --> ⊢ nrm (trial.C * trial.C - (corner fun x => toMat (Et ↑x)) * corner fun x => toMat (Et ↑x)) ≤ C_e * 2 * ∑ s ∈ range q, wf s * fro (idx 0 s)
  exact this.trans_eq (by ring)

end

end BC.Fast
end

section -- BC.Fast.Bands
/-! The bands give `z4`. All the claims but the random tests. Owner: helper6. -/

namespace BC.Fast

open Finset Numerics Vars

theorem mul_err {x X y Y e ε : ℝ} (hx : |x - X| ≤ e) (hy : |y - Y| ≤ ε) : |x * y - X * Y| ≤ e * |Y| + |x| * ε := by
  grw [abs_sub_le _ (x * Y), ← mul_sub, ← sub_mul, abs_mul, abs_mul, hx, hy, add_comm]

theorem sq_err {y Y e : ℝ} (h : |y - Y| ≤ e) : |Y| ≤ |y| + e ∧ |y ^ 2 - Y ^ 2| ≤ e * (2 * |y| + e) := by
  have h1 : |Y| ≤ |y| + e := by linarith [abs_sub_abs_le_abs_sub Y y, abs_sub_comm y Y]
  rw [sq, sq]
  --> ⊢ |Y| ≤ |y| + e ∧ |y * y - Y * Y| ≤ e * (2 * |y| + e)
  exact ⟨h1, by linarith [mul_err h h, mul_le_mul_of_nonneg_left h1 ((abs_nonneg _).trans h)]⟩

theorem sum_err {S : Finset ℕ} {y Y e : ℕ → ℝ} (h : ∀ k ∈ S, |y k - Y k| ≤ e k) : |∑ k ∈ S, y k - ∑ k ∈ S, Y k| ≤ ∑ k ∈ S, e k :=
  sum_sub_distrib y Y ▸ (abs_sum_le_sum_abs _ _).trans (sum_le_sum h)

theorem smul_err {w y Y e : ℝ} (hw : 0 ≤ w) (h : |y - Y| ≤ e) : |w * y - w * Y| ≤ w * e := by grw [← mul_sub, abs_mul, h, abs_of_nonneg hw]

theorem sum_sq_err {K : ℕ} {w y Y e : ℕ → ℝ} {u v : ℝ} (hu : u = ∑ k ∈ range K, w k * y k ^ 2) (hv : v = √(∑ k ∈ range K, w k * e k ^ 2))
    (hw : ∀ k < K, 0 ≤ w k) (h : ∀ k < K, |y k - Y k| ≤ e k) : |u - ∑ k ∈ range K, w k * Y k ^ 2| ≤ v * (2 * √u + v) := by
  simp only [← mem_range] at hw h
  --> hw : ∀ k ∈ range K, 0 ≤ w k;  h : ∀ k ∈ range K, |y k - Y k| ≤ e k
  have h0 (y : ℕ → ℝ) k hk := mul_nonneg (hw k hk) (sq_nonneg (y k))
  --> h0 : ∀ (y : ℕ → ℝ), ∀ k ∈ range K, 0 ≤ w k * y k ^ 2
  have := Real.le_sqrt_of_sq_le (sum_sq_le_sum_mul_sum_of_sq_le_mul _ (r := fun k => w k * e k * |y k|) (h0 e) (h0 y) fun k _ => by
    --> k : ℕ;  x✝ : k ∈ range K  ⊢ (w k * e k * |y k|) ^ 2 ≤ w k * e k ^ 2 * (w k * y k ^ 2)
    rw [mul_pow, sq_abs]; /-> ⊢ (w k * e k) ^ 2 * y k ^ 2 ≤ w k * e k ^ 2 * (w k * y k ^ 2) -/ linarith only)
  --> this : ∑ i ∈ range K, w i * e i * |y i| ≤ √((∑ i ∈ range K, w i * e i ^ 2) * ∑ i ∈ range K, w i * y i ^ 2)
  rw [Real.sqrt_mul (sum_nonneg (h0 e)), ← hu, ← hv] at this
  --> this : ∑ i ∈ range K, w i * e i * |y i| ≤ v * √u
  grw [mul_add, mul_left_comm, ← this, hv, Real.mul_self_sqrt (sum_nonneg (h0 e)), mul_sum, ← sum_add_distrib, hu]
  --> ⊢ |∑ k ∈ range K, w k * y k ^ 2 - ∑ k ∈ range K, w k * Y k ^ 2| ≤ ∑ x ∈ range K, (2 * (w x * e x * |y x|) + w x * e x ^ 2)
  exact sum_err fun k hk => (smul_err (hw k hk) (sq_err (h k hk)).2).trans_eq (by ring)

noncomputable section

variable [Run] {s i j k k0 t a b S : ℕ} {v : ℕ → ℕ} {out y : ℝ}

def pc (a k : ℕ) : ℝ := by_a k (if k = a then 2 else 0)

def py (s a j : ℕ) : ℝ := ∑ k ∈ Ico a (ln j), Ex s j k * (pc a k * Ex s a k)

/-- The closed walks whose least index is `a`. -/
def peeled (s a : ℕ) : ℝ := 2 * c a * py s a a ^ 2 + (c a * Ex s a a) ^ 2 * py s a a + 4 * ∑ j ∈ Ico (a + 1) (ln a), c j * py s a j ^ 2

theorem pc_add (a k) : pc a (a + k) = if k = 0 then c a / 2 else c (a + k) := by cases k <;> simp [pc, by_a_def]

theorem abs_pc (hk : k < chi) (a) : |pc a k| ≤ c k := by
  unfold pc
  --> ⊢ |by_a k (if k = a then 2 else 0)| ≤ c k
  split_ifs <;> simp [by_a_def, abs_div, abs_of_nonneg, c_nonneg hk]

theorem ln_anti (ha : a ≤ j) (hj : j < chi) : ln j ≤ ln a :=
  le_of_forall_lt fun _ hb => have h := stair hj hb; (stair h.1 (ha.trans_lt h.2.1)).2.1

theorem py_zero (hj : j < chi) (h : ln a ≤ j) : py s a j = 0 := sum_eq_zero fun _ hk =>
  have l := stair hj (mem_Ico.1 hk).2
  (h.not_gt (l.2.1.trans_le (ln_anti (mem_Ico.1 hk).1 l.1))).elim

theorem Ex_symm (s a b) : Ex s a b = Ex s b a := if_congr and_comm (by rw [pair_swap]) rfl

theorem walks_eq (s) : Eng.Data.walks chi c (Ex s) = ∑ a ∈ range chi, c a * peeled s a := by
  refine Eq.trans (by simp [Eng.Data.walks]) ((sum_range_sub' (fun a => Eng.Data.walks (chi - a) (fun i => c (a + i)) fun i j => Ex s (a + i) (a + j))
    chi).symm.trans (sum_congr rfl fun a ha => ?_))
  --> a : ℕ;  ha : a ∈ range chi
  --> ⊢ ((Eng.Data.walks (chi - a) (fun i => c (a + i)) fun i j => Ex s (a + i) (a + j)) - Eng.Data.walks (chi - (a + 1)) (fun i => c (a + 1 + i)) fun i j => Ex s (a + 1 + i) (a + 1 + j)) = c a * peeled s a
  rw [mem_range] at ha
  --> ha : a < chi
  have e : chi - a = chi - (a + 1) + 1 := by omega
  have h {j} (hj : j < chi) : ∑ k ∈ range (chi - a), Ex s j (a + k) * (pc a (a + k) * Ex s a (a + k)) = py s a j := by
    rw [py, sum_Ico_eq_sum_range, sum_short (Nat.sub_le_sub_right (ln_le hj) a) fun k hk => by rw [Ex_zero (by omega), zero_mul]]
  simp only [e, add_right_comm a 1 _]
  --> ⊢ ((Eng.Data.walks (chi - (a + 1) + 1) (fun i => c (a + i)) fun i j => Ex s (a + i) (a + j)) - Eng.Data.walks (chi - (a + 1)) (fun i => c (a + i + 1)) fun i j => Ex s (a + i + 1) (a + j + 1)) = c a * peeled s a
  refine (Eng.Data.walks_succ _ (fun i => c (a + i)) (fun i j => Ex_symm s (a + i) (a + j)) (p := fun k => pc a (a + k)) (pc_add a 0)
    (fun k => pc_add a _) fun j => rfl).trans (congrArg _ ?_)
  --> ⊢ 4 * ∑ j ∈ range (chi - (a + 1) + 1), (pc a (a + j) * ∑ k ∈ range (chi - (a + 1) + 1), Ex s (a + j) (a + k) * (pc a (a + k) * Ex s (a + 0) (a + k))) * ∑ k ∈ range (chi - (a + 1) + 1), Ex s (a + j) (a + k) * (pc a (a + k) * Ex s (a + 0) (a + k)) + (c (a + 0) * Ex s (a + 0) (a + 0)) ^ 2 * ∑ k ∈ range (chi - (a + 1) + 1), Ex s (a + 0) (a + k) * (pc a (a + k) * Ex s (a + 0) (a + k)) = peeled s a
  rw [sum_range_succ', peeled, sum_subset (Ico_subset_Ico_right (ln_le ha)) fun j h1 h2 => by simp_all [py_zero], sum_Ico_eq_sum_range, ← e,
    sum_congr rfl (g := fun k => c (a + 1 + k) * py s a (a + 1 + k) ^ 2) fun k hk => ?_]
  · rw [pc_add, add_zero, h ha, if_pos rfl]
    --> ⊢ 4 * (∑ k ∈ range (chi - (a + 1)), c (a + 1 + k) * py s a (a + 1 + k) ^ 2 + c a / 2 * py s a a * py s a a) + (c a * Ex s a a) ^ 2 * py s a a = 2 * c a * py s a a ^ 2 + (c a * Ex s a a) ^ 2 * py s a a + 4 * ∑ k ∈ range (chi - (a + 1)), c (a + 1 + k) * py s a (a + 1 + k) ^ 2
    ring
  --> k : ℕ;  hk : k ∈ range (chi - (a + 1))
  --> ⊢ (pc a (a + (k + 1)) * ∑ k_1 ∈ range (chi - a), Ex s (a + (k + 1)) (a + k_1) * (pc a (a + k_1) * Ex s (a + 0) (a + k_1))) * ∑ k_1 ∈ range (chi - a), Ex s (a + (k + 1)) (a + k_1) * (pc a (a + k_1) * Ex s (a + 0) (a + k_1)) = c (a + 1 + k) * py s a (a + 1 + k) ^ 2
  · rw [pc_add, add_zero, h (by rw [mem_range] at hk; omega), if_neg k.add_one_ne_zero, mul_assoc, sq, add_right_comm, add_assoc]

theorem z4_eq : trial.z4 = ∑ s ∈ range q, gn_w n s * ∑ a ∈ range chi, c a * peeled (src 0 (idx 0 s)) a := by
  rw [sum_range]
  --> ⊢ trial.z4 = ∑ i, gn_w n ↑i * ∑ a ∈ range chi, c a * peeled (src 0 (idx 0 ↑i)) a
  refine sum_congr rfl fun s _ => congrArg _ ?_
  --> s : Fin q;  x✝ : s ∈ univ
  --> ⊢ ((Matrix.diagonal trial.c * trial.E s) ^ 4).trace = ∑ a ∈ range chi, c a * peeled (src 0 (idx 0 ↑s)) a
  rw [E_eq, ← walks_eq]
  --> ⊢ ((Matrix.diagonal trial.c * toMat (Ex ↑s)) ^ 4).trace = Eng.Data.walks chi c (Ex (src 0 (idx 0 ↑s)))
  refine (Eng.Data.trace_eq_walks _ c (Ex_symm s)).trans (sum_congr rfl fun a ha => sum_congr rfl fun b hb => congrArg _ ?_)
  --> a : ℕ;  ha : a ∈ range chi;  b : ℕ;  hb : b ∈ range chi
  --> ⊢ (∑ k ∈ range chi, Ex (↑s) a k * (c k * Ex (↑s) b k)) ^ 2 = (∑ k ∈ range chi, Ex (src 0 (idx 0 ↑s)) a k * (c k * Ex (src 0 (idx 0 ↑s)) b k)) ^ 2
  simp only [Ex_src s.2 (mem_range.1 ha), Ex_src s.2 (mem_range.1 hb), neg_add_pow]
  --> ⊢ (∑ x ∈ range chi, ((-1) ^ neg 0 (↑s) (odd a) * (-1) ^ if mir 0 ↑s < ↑s then odd x else 0) * Ex (src 0 (idx 0 ↑s)) a x * (c x * (((-1) ^ neg 0 (↑s) (odd b) * (-1) ^ if mir 0 ↑s < ↑s then odd x else 0) * Ex (src 0 (idx 0 ↑s)) b x))) ^ 2 = …
  have e (k : ℕ) (u v x c y : ℝ) : u * (-1) ^ k * x * (c * (v * (-1) ^ k * y)) = u * v * (x * (c * y)) := by
    obtain h | h := neg_one_pow_eq_or ℝ k <;> rw [h] <;> ring
  simp only [e, ← mul_sum, mul_pow, pow_right_comm _ _ 2, neg_one_sq, one_pow, one_mul]

/-! ### Rows -/

theorem best_err (hi : i < nq) (ha : a < chi) (hb : b < ln a) : |best i a b - Ex (src 0 i) a b| ≤ delta * inexact a b := by
  have h := inexact_def a b
  --> h : inexact a b = if xnumber a b < xoff (min a b + 1) ∧ xpair (xnumber a b) = pair a b then 0 else 1
  split_ifs at h with e
  --> e : xnumber a b < xoff (min a b + 1) ∧ xpair (xnumber a b) = pair a b;  h : inexact a b = 0
  · simp [best_def, h, XE_eq hi (e.2 ▸ (stair ha hb).2.2.1), e.2, Ex_eq ha, hb]
  --> e : ¬(xnumber a b < xoff (min a b + 1) ∧ xpair (xnumber a b) = pair a b);  h : inexact a b = 1
  · simpa [best_def, h, mat, word, hi, hb] using (close_Ex hi a ha).1 b hb

theorem le_m (hi : i < nq) (ha : a < chi) (hb : b < ln a) : |Ex (src 0 i) a b| ≤ m (pair a b) ∧ |mat i a b| ≤ m (pair a b) ∧ |best i a b| ≤ m (pair a b) := by
  have key {y} (h : |y - Ex (src 0 i) a b| ≤ delta) : |y| ≤ m (pair a b) := by
    grw [(sq_err (abs_sub_comm y _ ▸ h)).1, Ex_eq ha, if_pos hb, abs_Ee (src0 hi).1, m_def]
  exact ⟨key (by simp [delta_nonneg]), key ((close_Ex hi a ha).1 b hb),
    key ((best_err hi ha hb).trans (by rw [inexact_def]; /-> ⊢ delta * ↑(if xnumber a b < xoff (min a b + 1) ∧ xpair (xnumber a b) = pair a b then 0 else 1) ≤ delta -/ split_ifs <;> simp [delta_nonneg]))⟩

theorem big_window {y e : ℕ → ℝ} (hj : j < chi) (h0 : ∀ p, k0 / 6 * 6 + p < k0 → v p = 1152921504606846976)
    (h1 : ∀ p, k0 / 6 * 6 + p ∈ Ico k0 (ln j) → Rep (v p) (y (k0 / 6 * 6 + p)) (e (k0 / 6 * 6 + p))) :
    Rep (big A v (i * P + off j + k0 / 6 * 6) 0 ((ln j + 5) / 6 - k0 / 6) 1)
      (∑ k ∈ Ico k0 (ln j), mat i j k * y k) (∑ k ∈ Ico k0 (ln j), |mat i j k| * e k + fs_eps) := by
  have h (g : ℕ → ℝ) : ∑ k ∈ Ico k0 (ln j), g k = ∑ k ∈ Ico (k0 / 6 * 6) ((ln j + 5) / 6 * 6), if k ∈ Ico k0 (ln j) then g k else 0 := by
    rw [sum_ite_mem, inter_eq_right.2 (Ico_subset_Ico (Nat.div_mul_le_self ..) (by omega))]
  rw [h, h, sum_Ico_eq_sum_range, sum_Ico_eq_sum_range, ← Nat.sub_mul]
  --> ⊢ Rep … (∑ k ∈ range (((ln j + 5) / 6 - k0 / 6) * 6), if k0 / 6 * 6 + k ∈ Ico k0 (ln j) then mat i j (k0 / 6 * 6 + k) * y (k0 / 6 * 6 + k) else 0) ((∑ k ∈ range (((ln j + 5) / 6 - k0 / 6) * 6), if k0 / 6 * 6 + k ∈ Ico k0 (ln j) then |mat i j (k0 / 6 * 6 + k)| * e (k0 / 6 * 6 + k) else 0) + fs_eps)
  have hA p (hp : p ∈ range (((ln j + 5) / 6 - k0 / 6) * 6)) := A_val hj (Nat.add_lt_of_lt_sub' (Nat.sub_mul .. ▸ mem_range.1 hp)) i
  --> hA : ∀ p ∈ range (((ln j + 5) / 6 - k0 / 6) * 6), fs_val (A (i * P + off j + (k0 / 6 * 6 + p))) = mat i j (k0 / 6 * 6 + p)
  refine ((big_dot A v _ 0 _ 1).rep (z := fun p => if k0 / 6 * 6 + p ∈ Ico k0 (ln j) then y (k0 / 6 * 6 + p) else fs_val (v p))
    (e := fun p => if k0 / 6 * 6 + p ∈ Ico k0 (ln j) then e (k0 / 6 * 6 + p) else 0) fun p _ => ?_).mono
    (sum_congr rfl fun p hp => ?_) (congrArg (· + _) (sum_congr rfl fun p hp => by rw [add_assoc, hA p hp, mul_ite_zero])).le
  --> p : ℕ;  x✝ : p < ((ln j + 5) / 6 - k0 / 6) * 6
  --> ⊢ Rep (v (0 + p)) (if k0 / 6 * 6 + p ∈ Ico k0 (ln j) then y (k0 / 6 * 6 + p) else fs_val (v p)) (if k0 / 6 * 6 + p ∈ Ico k0 (ln j) then e (k0 / 6 * 6 + p) else 0)
  · rw [zero_add]
    --> ⊢ Rep (v p) (if k0 / 6 * 6 + p ∈ Ico k0 (ln j) then y (k0 / 6 * 6 + p) else fs_val (v p)) (if k0 / 6 * 6 + p ∈ Ico k0 (ln j) then e (k0 / 6 * 6 + p) else 0)
    split_ifs with l
    --> l : k0 / 6 * 6 + p ∈ Ico k0 (ln j)  ⊢ Rep (v p) (y (k0 / 6 * 6 + p)) (e (k0 / 6 * 6 + p))
    exacts [h1 p l, .exact _]
  --> p : ℕ;  hp : p ∈ range (((ln j + 5) / 6 - k0 / 6) * 6)
  --> ⊢ (fs_val (A (i * P + off j + k0 / 6 * 6 + p)) * if k0 / 6 * 6 + p ∈ Ico k0 (ln j) then y (k0 / 6 * 6 + p) else fs_val (v p)) = if k0 / 6 * 6 + p ∈ Ico k0 (ln j) then mat i j (k0 / 6 * 6 + p) * y (k0 / 6 * 6 + p) else 0
  rw [add_assoc, hA p hp]
  --> ⊢ (mat i j (k0 / 6 * 6 + p) * …) = …
  split_ifs with l
  --> l : k0 / 6 * 6 + p ∈ Ico k0 (ln j)
  --> ⊢ mat i j (k0 / 6 * 6 + p) * y (k0 / 6 * 6 + p) = mat i j (k0 / 6 * 6 + p) * y (k0 / 6 * 6 + p)
  · rfl
  --> l : k0 / 6 * 6 + p ∉ Ico k0 (ln j)  ⊢ mat i j (k0 / 6 * 6 + p) * fs_val (v p) = 0
  rw [mem_Ico, not_and_or, not_le, not_lt] at l
  --> l : k0 / 6 * 6 + p < k0 ∨ ln j ≤ k0 / 6 * 6 + p
  obtain l | l := l
  --> l : k0 / 6 * 6 + p < k0
  exacts [by rw [h0 p l, val_zero, mul_zero], by rw [mat, if_neg l.not_gt, zero_mul]]

/-- `y` approximates the terms of `py` from `k0` on. -/
def Tail (i a k0 j : ℕ) (out y : ℝ) : Prop := |y - ∑ k ∈ Ico k0 (ln j), Ex (src 0 i) j k * (pc a k * Ex (src 0 i) a k)| ≤
  ∑ k ∈ Ico k0 (ln j), (c k * delta * (|Ex (src 0 i) a k| + |mat i j k|) + (out + 1 / 604462909807314587353088) * |mat i j k|) + out

theorem tail_of_big {h} (hi : i < nq) (ha : a ≤ j) (hj : j < chi) (hS : 0 < S)
    (hv : v = fun p => have k := k0 / 6 * 6 + p; have u := 2 * (K1 + 4 * k + if k = a then 2 else 0)
      if k0 ≤ k ∧ k < ln a then fs_mul (Kh u) (Kl u) (A (i * P + off a + k)) S else 1152921504606846976)
    (hh : h = big A v (i * P + off j + k0 / 6 * 6) 0 ((ln j + 5) / 6 - k0 / 6) 1) (ok : h < NAN) : Tail i a k0 j (fs_eps / S) (fs_val h / S) := by
  have ha' := ha.trans_lt hj
  --> ha' : a < chi
  have S0 : (0 : ℝ) < S := Nat.cast_pos.2 hS
  subst hh
  --> ok : big A v (i * P + off j + k0 / 6 * 6) 0 ((ln j + 5) / 6 - k0 / 6) 1 < 18446744073709551615
  --> ⊢ Tail i a k0 j (fs_eps / ↑S) (fs_val (big A v (i * P + off j + k0 / 6 * 6) 0 ((ln j + 5) / 6 - k0 / 6) 1) / ↑S)
  have h1 := big_window (y := fun k => S * (pc a k * Ex (src 0 i) a k)) (e := fun k => S * (c k * delta + 1 / 2 ^ 79) + fs_eps) hj
    (fun p h => by simp only [hv, h.not_ge, false_and, if_false]) (fun p hp => ?_) ok
  --> h1 : |fs_val (big A v (i * P + off j + k0 / 6 * 6) 0 ((ln j + 5) / 6 - k0 / 6) 1) - ∑ k ∈ Ico k0 (ln j), mat i j k * (↑S * (pc a k * Ex (src 0 i) a k))| ≤ ∑ k ∈ Ico k0 (ln j), |mat i j k| * (↑S * (c k * delta + 1 / 2 ^ 79) + fs_eps) + fs_eps
  · replace h1 := div_le_div_of_nonneg_right h1 (abs_nonneg (S : ℝ))
    --> h1 : … / |↑S| ≤ (… + fs_eps) / |↑S|
    rw [← abs_div, sub_div] at h1
    --> h1 : |… / ↑S - (∑ k ∈ Ico k0 (ln j), …) / ↑S| ≤ …
    refine (abs_sub_le ..).trans (add_le_of_add_le_right ?_ h1)
    --> ⊢ (∑ k ∈ Ico k0 (ln j), |mat i j k| * (↑S * (c k * delta + 1 / 2 ^ 79) + fs_eps) + fs_eps) / |↑S| + |(∑ k ∈ Ico k0 (ln j), mat i j k * (↑S * (pc a k * Ex (src 0 i) a k))) / ↑S - ∑ k ∈ Ico k0 (ln j), Ex (src 0 i) j k * (pc a k * Ex (src 0 i) a k)| ≤ ∑ k ∈ Ico k0 (ln j), (c k * delta * (|Ex (src 0 i) a k| + |mat i j k|) + (fs_eps / ↑S + 1 / 604462909807314587353088) * |mat i j k|) + fs_eps / ↑S
    grw [Nat.abs_cast, add_div, add_right_comm, sum_div, sum_div, ← sum_sub_distrib, abs_sum_le_sum_abs, ← sum_add_distrib]
    --> ⊢ ∑ x ∈ Ico k0 (ln j), (|mat i j x| * (↑S * (c x * delta + 1 / 2 ^ 79) + fs_eps) / ↑S + |mat i j x * (↑S * (pc a x * Ex (src 0 i) a x)) / ↑S - Ex (src 0 i) j x * (pc a x * Ex (src 0 i) a x)|) + fs_eps / ↑S ≤ …
    gcongr 2 with k hk
    --> k : ℕ;  hk : k ∈ Ico k0 (ln j)
    --> ⊢ |mat i j k| * (↑S * (c k * delta + 1 / 2 ^ 79) + fs_eps) / ↑S + |mat i j k * (↑S * (pc a k * Ex (src 0 i) a k)) / ↑S - Ex (src 0 i) j k * (pc a k * Ex (src 0 i) a k)| ≤ … + …
    replace hk := (mem_Ico.1 hk).2
    --> hk : k < ln j
    have := delta_nonneg
    --> this : 0 ≤ delta
    grw [mul_left_comm, mul_div_cancel_left₀ _ S0.ne', ← sub_mul, abs_mul, abs_mul, (close_Ex hi j hj).1 k hk, abs_pc (stair hj hk).1]
    --> ⊢ … + delta * (c k * |Ex (src 0 i) a k|) ≤ …
    exact le_of_eq (by field)
  --> p : ℕ;  hp : k0 / 6 * 6 + p ∈ Ico k0 (ln j)
  --> ⊢ Rep (v p) (↑S * (pc a (k0 / 6 * 6 + p) * Ex (src 0 i) a (k0 / 6 * 6 + p))) (↑S * (c (k0 / 6 * 6 + p) * delta + 1 / 2 ^ 79) + fs_eps)
  rw [mem_Ico] at hp
  --> hp : k0 ≤ k0 / 6 * 6 + p ∧ k0 / 6 * 6 + p < ln j
  have l := hp.2.trans_le (ln_anti ha hj)
  --> l : k0 / 6 * 6 + p < ln a
  simp only [hv, if_pos (And.intro hp.1 l)]
  --> ⊢ Rep (fs_mul (Kh (2 * (K1 + 4 * (k0 / 6 * 6 + p) + if k0 / 6 * 6 + p = a then 2 else 0))) (Kl (2 * (K1 + 4 * (k0 / 6 * 6 + p) + if k0 / 6 * 6 + p = a then 2 else 0))) (A (i * P + off a + (k0 / 6 * 6 + p))) S) … …
  refine ((coef0 (wrong_a (stair ha' l).1 (by split_ifs <;> decide))).mul (fun _ => A_val ha' (l.trans_le (by omega)) i ▸ (close_Ex hi a ha').1 _ l) S).mono rfl ?_
  --> ⊢ ↑S * (|by_a (k0 / 6 * 6 + p) (if k0 / 6 * 6 + p = a then 2 else 0)| * delta + 1 / 2 ^ 79) + 1 / 2 ^ 61 ≤ … + fs_eps
  have := delta_nonneg
  --> this : 0 ≤ delta
  grw [← abs_pc (stair ha' l).1 a, eps_eq, ← kappa_pos.le, zero_add, pc]

theorem Tail.crude (h : Tail i a a j out y) (hi : i < nq) (ha : a ≤ j) (hj : j < chi) (h0 : 0 ≤ out) :
    |y - py (src 0 i) a j| ≤ 1.25 * (2 * delta * √(∑ k ∈ range (chi - a), c (a + k) ^ 2) + (out + 1 / 604462909807314587353088)) + out := by
  have h1 {b y} (hb : b < chi) (h : Close i b y) : ∑ k ∈ Ico a (ln j), |y k| ≤ 1.25 := by
    grw [← rs_le (Nat.lt_add_right _ hi) hb, ← h.le_rs hb, range_eq_Ico, ln_le hj, ← a.zero_le]
  have h2 k (hk : k ∈ Ico a (ln j)) : c k ≤ √(∑ k ∈ Ico a chi, c k ^ 2) :=
    Real.le_sqrt_of_sq_le (single_le_sum (fun k _ => sq_nonneg (c k)) (Ico_subset_Ico_right (ln_le hj) hk))
  have := delta_nonneg
  --> this : 0 ≤ delta
  refine le_trans h (add_le_add_left ((sum_le_sum fun k hk => add_le_add_left (mul_le_mul_of_nonneg_right
    (mul_le_mul_of_nonneg_right (h2 k hk) this) (by positivity)) _).trans ?_) _)
  --> ⊢ ∑ i_1 ∈ Ico a (ln j), (√(∑ k ∈ Ico a chi, c k ^ 2) * delta * (|Ex (src 0 i) a i_1| + |mat i j i_1|) + … * |mat i j i_1|) ≤ 1.25 * (2 * delta * √(∑ k ∈ range (chi - a), c (a + k) ^ 2) + (out + 1 / 604462909807314587353088))
  simp only [sum_add_distrib, ← mul_sum]
  --> ⊢ √(∑ k ∈ Ico a chi, c k ^ 2) * delta * (∑ x ∈ Ico a (ln j), |Ex (src 0 i) a x| + ∑ x ∈ Ico a (ln j), |mat i j x|) + … * ∑ x ∈ Ico a (ln j), |mat i j x| ≤ …
  grw [h1 hj (close_mat i j hj), h1 (ha.trans_lt hj) (close_Ex hi a (ha.trans_lt hj)), sum_Ico_eq_sum_range]
  --> ⊢ … * delta * (1.25 + 1.25) + … * 1.25 ≤ 1.25 * (2 * delta * √(∑ k ∈ range (chi - a), c (a + k) ^ 2) + (out + 1 / 604462909807314587353088))
  linarith only

theorem Tail.fine (h : Tail i a k0 j out y) (hi : i < nq) (ha : a ≤ j) (hj : j < chi) (h0 : 0 ≤ out) (hk : a ≤ k0) :
    |∑ k ∈ Ico a (min k0 (ln j)), best i j k * (pc a k * best i a k) + y - py (src 0 i) a j| ≤
      ∑ k ∈ Ico a (ln j), (if k < k0 then c k * delta * (inexact j k * m (pair a k) + inexact a k * m (pair j k))
        else c k * delta * (m (pair a k) + m (pair j k)) + (out + 1 / 604462909807314587353088) * m (pair j k)) + out := by
  rw [sum_ite, py, ← sum_filter_add_sum_filter_not (Ico a (ln j)) (· < k0), add_sub_add_comm, add_assoc, min_comm]
  simp only [not_lt, Ico_filter_lt, Ico_filter_le, max_eq_right hk]
  have ha' := ha.trans_lt hj
  --> ha' : a < chi  ⊢ (long)
  have := delta_nonneg
  --> this : 0 ≤ delta  ⊢ (long)
  refine (abs_add_le ..).trans (add_le_add (sum_err fun k hk => ?_) (le_trans h (add_le_add_left (sum_le_sum fun k hk => ?_) _)))
  --> k : ℕ;  hk : k ∈ Ico a (min (ln j) k0)
  --> ⊢ |best i j k * (pc a k * best i a k) - Ex (src 0 i) j k * (pc a k * Ex (src 0 i) a k)| ≤ …
  all_goals
    replace hk : k < ln j := by rw [mem_Ico] at hk; omega
    have hk' := hk.trans_le (ln_anti ha hj)
    have := c_nonneg (stair hj hk).1
  --> hk : k < ln j;  hk' : k < ln a;  this : 0 ≤ c k
  · rw [mul_left_comm, mul_left_comm (Ex ..), ← mul_sub, abs_mul]
    --> ⊢ |pc a k| * |best i j k * best i a k - Ex (src 0 i) j k * Ex (src 0 i) a k| ≤ …
    grw [abs_pc (stair hj hk).1, mul_err (best_err hi hj hk) (best_err hi ha' hk'), (le_m hi ha' hk').1, (le_m hi hj hk).2.2]
    --> ⊢ c k * (delta * ↑(inexact j k) * m (pair a k) + m (pair j k) * (delta * ↑(inexact a k))) ≤ …
    linarith only
  --> hk : k < ln j;  hk' : k < ln a;  this : 0 ≤ c k
  --> ⊢ c k * delta * (|Ex (src 0 i) a k| + |mat i j k|) + (out + 1 / 604462909807314587353088) * |mat i j k| ≤ c k * delta * (m (pair a k) + m (pair j k)) + (out + 1 / 604462909807314587353088) * m (pair j k)
  · grw [(le_m hi ha' hk').1, (le_m hi hj hk).2.1]

/-! ### Bands -/

theorem band_err (hi : i < nq) (ha : a < chi) (ht : t < first (a + 1)) (e : band_a t = a) (hk : a ≤ band_head t) (hl : band_end t ≤ ln a) :
    (t = first a → a < band_end t → |band i t - py (src 0 i) a a| ≤ band_e t) ∧ (t ≠ first a → a ≤ band_end (t - 1) →
      |band i t - ∑ j ∈ Ico (band_end (t - 1)) (band_end t), c j * py (src 0 i) a j ^ 2| ≤ band_e t * (2 * √(band i t) + band_e t)) := by
  subst e
  --> ha : band_a t < chi;  ht : t < first (band_a t + 1);  hk : band_a t ≤ band_head t
  --> hl : band_end t ≤ ln (band_a t)
  --> ⊢ (t = first (band_a t) → band_a t < band_end t → |band i t - py (src 0 i) (band_a t) (band_a t)| ≤ band_e t) ∧ (t ≠ first (band_a t) → band_a t ≤ band_end (t - 1) → |band i t - ∑ j ∈ Ico (band_end (t - 1)) (band_end t), c j * py (src 0 i) (band_a t) j ^ 2| ≤ …)
  have h := (band_def i t).symm
  unlet h [a, k0, S, count, k1, length, o]
  --> j0 : ℕ;  j0_def : j0 = if t = first (band_a t) then band_a t else band_end (t - 1);  v : ℕ → ℕ
  --> v_def : v = fun p => have j := 2 * (K1 + 4 * (band_head t / 6 * 6 + p) + if band_head t / 6 * 6 + p = band_a t then 2 else 0); if band_head t ≤ band_head t / 6 * 6 + p ∧ band_head t / 6 * 6 + p < ln (band_a t) then fs_mul (Kh j) (Kl j) (A (i * P + off (band_a t) + (band_head t / 6 * 6 + p))) (band_S t) else 1152921504606846976
  --> tail : ℕ → ℕ;  head : ℕ → ℝ
  --> head_def : head = fun k => (if k = 0 then c (band_a t) / 2 else c (band_a t + k)) * best i (band_a t) (band_a t + k)
  --> y : ℕ → ℝ
  --> y_def : y = fun p => ∑ k ∈ range (min (band_head t) (ln (j0 + p)) - band_a t), best i (j0 + p) (band_a t + k) * head k + fs_val (tail p) / ↑(band_S t)
  --> h : (if 0 < ∑ p ∈ range (band_end t - j0), tail p / 18446744073709551615 then 2 else if t = first (band_a t) then y 0 else if band_head t = band_a t then (∑ p ∈ range (band_end t - j0), c (j0 + p) * ↑(fs_dist (tail p)) ^ 2) / (↑(band_S t) * 1152921504606846976) ^ 2 else ∑ p ∈ range (band_end t - j0), c (j0 + p) * y p ^ 2) = band i t
  replace tail_def p : tail p = big A v (i * P + off (j0 + p) + band_head t / 6 * 6) 0 ((ln (j0 + p) + 5) / 6 - band_head t / 6) 1 := by
    unpad [tail_def]; rfl
  obtain ⟨-, h⟩ | ⟨ok, h⟩ := ite_eq_iff.1 h
  --> h : 2 = band i t
  · exact ((ok9.1 i hi t (ht.trans_le (ok9.2 _ ha))).ne' h).elim
  --> ok : ¬0 < ∑ p ∈ range (band_end t - j0), tail p / 18446744073709551615
  --> h : (if t = first (band_a t) then y 0 else …) = band i t
  have S0 : 0 < band_S t := band_S_def t ▸ Nat.two_pow_pos _
  have o0 : 0 ≤ fs_eps / band_S t := div_nonneg eps_pos.le (Nat.cast_nonneg _)
  have hj {p} (hp : p < band_end t - j0) : j0 + p < chi := (Nat.add_lt_of_lt_sub' hp).trans_le (hl.trans (ln_le ha))
  have h1 {p} hp (l : band_a t ≤ j0) := tail_of_big hi (le_add_right l) (hj hp) S0 v_def (tail_def p)
    (Nat.lt_of_div_eq_zero (by norm_num) (sum_eq_zero_iff.1 (Nat.eq_zero_of_not_pos ok) p (mem_range.2 hp)))
  --> h1 : ∀ {p : ℕ}, p < band_end t - j0 → band_a t ≤ j0 → Tail i (band_a t) (band_head t) (j0 + p) (fs_eps / ↑(band_S t)) (fs_val (tail p) / ↑(band_S t))
  have h2 p hp l := (@h1 p hp l).fine hi (le_add_right l) (hj hp) o0 hk
  simp only [sum_Ico_eq_sum_range, pc_add] at h2
  subst y_def head_def
  refine ⟨fun e l => ?_, fun e l => ?_⟩
  --> e : t = first (band_a t);  l : band_a t < band_end t
  --> ⊢ |band i t - py (src 0 i) (band_a t) (band_a t)| ≤ band_e t
  · rw [if_pos e] at h j0_def
    --> j0_def : j0 = band_a t
    --> h : (fun p => ∑ k ∈ range (min (band_head t) (ln (j0 + p)) - band_a t), best i (j0 + p) (band_a t + k) * (fun k => (if k = 0 then c (band_a t) / 2 else c (band_a t + k)) * best i (band_a t) (band_a t + k)) k + fs_val (tail p) / ↑(band_S t)) 0 = band i t
    subst j0_def
    --> tail_def : ∀ (p : ℕ), tail p = big A v (i * P + off (band_a t + p) + band_head t / 6 * 6) 0 ((ln (band_a t + p) + 5) / 6 - band_head t / 6) 1
    --> ok : ¬0 < ∑ p ∈ range (band_end t - band_a t), tail p / 18446744073709551615
    --> hj : ∀ {p : ℕ}, p < band_end t - band_a t → band_a t + p < chi
    --> h1 : ∀ {p : ℕ}, p < band_end t - band_a t → band_a t ≤ band_a t → Tail i (band_a t) (band_head t) (band_a t + p) (fs_eps / ↑(band_S t)) (fs_val (tail p) / ↑(band_S t))
    --> h : (fun p => ∑ k ∈ range (min (band_head t) (ln (band_a t + p)) - band_a t), best i (band_a t + p) (band_a t + k) * … + fs_val (tail p) / ↑(band_S t)) 0 = band i t
    exact h ▸ (h2 0 (Nat.sub_pos_of_lt l) le_rfl).trans ((band_e_def t).trans (if_pos e)).ge
  --> e : t ≠ first (band_a t);  l : band_a t ≤ band_end (t - 1)
  --> ⊢ |band i t - ∑ j ∈ Ico (band_end (t - 1)) (band_end t), c j * py (src 0 i) (band_a t) j ^ 2| ≤ band_e t * (2 * √(band i t) + band_e t)
  rw [if_neg e] at h j0_def
  --> j0_def : j0 = band_end (t - 1)
  --> h : (if band_head t = band_a t then … else ∑ p ∈ range (band_end t - j0), c (j0 + p) * (fun p => ∑ k ∈ range (min (band_head t) (ln (j0 + p)) - band_a t), best i (j0 + p) (band_a t + k) * (fun k => (if k = 0 then c (band_a t) / 2 else c (band_a t + k)) * best i (band_a t) (band_a t + k)) k + fs_val (tail p) / ↑(band_S t)) p ^ 2) = band i t
  subst j0_def
  --> tail_def : ∀ (p : ℕ), tail p = big A v (i * P + off (band_end (t - 1) + p) + band_head t / 6 * 6) 0 ((ln (band_end (t - 1) + p) + 5) / 6 - band_head t / 6) 1
  --> ok : ¬0 < ∑ p ∈ range (band_end t - band_end (t - 1)), tail p / 18446744073709551615
  --> hj : ∀ {p : ℕ}, p < band_end t - band_end (t - 1) → band_end (t - 1) + p < chi
  --> h1 : ∀ {p : ℕ}, p < band_end t - band_end (t - 1) → band_a t ≤ band_end (t - 1) → Tail i (band_a t) (band_head t) (band_end (t - 1) + p) (fs_eps / ↑(band_S t)) (fs_val (tail p) / ↑(band_S t))
  --> h : (if band_head t = band_a t then (∑ p ∈ range (band_end t - band_end (t - 1)), c (band_end (t - 1) + p) * ↑(fs_dist (tail p)) ^ 2) / … else ∑ p ∈ range (band_end t - band_end (t - 1)), c (band_end (t - 1) + p) * (fun p => ∑ k ∈ range (min (band_head t) (ln (band_end (t - 1) + p)) - band_a t), best i (band_end (t - 1) + p) (band_a t + k) * … + fs_val (tail p) / ↑(band_S t)) p ^ 2) = band i t
  rw [sum_Ico_eq_sum_range]
  --> ⊢ |band i t - ∑ k ∈ range (band_end t - band_end (t - 1)), c (band_end (t - 1) + k) * py (src 0 i) (band_a t) (band_end (t - 1) + k) ^ 2| ≤ …
  split_ifs at h with k
  --> k : band_head t = band_a t;  h : … = band i t
  · simp only [sum_div, mul_div_assoc, ← div_pow, div_mul_eq_div_div_swap, ← abs_val] at h
    --> h : ∑ x ∈ …, c (band_end (t - 1) + x) * (|fs_val (tail x)| / ↑(band_S t)) ^ 2 = band i t
    rw [← Nat.abs_cast (band_S t)] at h
    --> h : ∑ x ∈ …, c (band_end (t - 1) + x) * (|fs_val (tail x)| / |↑(band_S t)|) ^ 2 = band i t
    simp only [← abs_div, sq_abs] at h
    --> h : ∑ x ∈ …, c (band_end (t - 1) + x) * (fs_val (tail x) / ↑(band_S t)) ^ 2 = band i t
    exact sum_sq_err h.symm ((band_e_def t).trans (if_neg e)) (fun _ hp => c_nonneg (hj hp)) fun p hp =>
      (Tail.crude (k ▸ h1 hp l) hi (le_add_right l) (hj hp) o0).trans (if_pos k).ge
  --> k : ¬band_head t = band_a t;  h : … = band i t
  · exact sum_sq_err h.symm ((band_e_def t).trans (if_neg e)) (fun _ hp => c_nonneg (hj hp)) fun p hp => (h2 p hp l).trans (if_neg k).ge

theorem peel_err (hi : i < nq) (ha : a < chi) (hl : a < ln a) : |peel i a 0 - peeled (src 0 i) a| ≤ peel i a 1 := by
  obtain ⟨f1, f2, f3, f4⟩ := (if_pos hl).mp (ok8 a ha)
  --> f1 : first a < first (a + 1);  f2 : band_end (first a) = a + 1
  --> f3 : band_end (first (a + 1) - 1) = ln a
  --> f4 : ∀ t < first (a + 1) - first a, band_a (first a + t) = a ∧ a ≤ band_head (first a + t) ∧ (t = 0 ∨ band_end (first a + t - 1) ≤ band_end (first a + t))
  have key K (hK : first a + K < first (a + 1)) (l : band_end (first a + K) ≤ ln a) : a + 1 ≤ band_end (first a + K) ∧
      |∑ k ∈ range K, band i (first a + 1 + k) - ∑ j ∈ Ico (a + 1) (band_end (first a + K)), c j * py (src 0 i) a j ^ 2| ≤
        ∑ k ∈ range K, band_e (first a + 1 + k) * (2 * √(band i (first a + 1 + k)) + band_e (first a + 1 + k)) := by
    induction K with
    --> hK : first a + 0 < first (a + 1);  l : band_end (first a + 0) ≤ ln a
    --> ⊢ a + 1 ≤ band_end (first a + 0) ∧ |∑ k ∈ range 0, band i (first a + 1 + k) - ∑ j ∈ Ico (a + 1) (band_end (first a + 0)), c j * py (src 0 i) a j ^ 2| ≤ ∑ k ∈ range 0, …
    | zero => simp [f2]
    | succ K ih =>
      --> ih : first a + K < first (a + 1) → band_end (first a + K) ≤ ln a → a + 1 ≤ band_end (first a + K) ∧ |∑ k ∈ range K, band i (first a + 1 + k) - ∑ j ∈ Ico (a + 1) (band_end (first a + K)), c j * py (src 0 i) a j ^ 2| ≤ ∑ k ∈ range K, band_e (first a + 1 + k) * (2 * √(band i (first a + 1 + k)) + band_e (first a + 1 + k))
      --> hK : first a + (K + 1) < first (a + 1);  l : band_end (first a + (K + 1)) ≤ ln a
      --> ⊢ a + 1 ≤ band_end (first a + (K + 1)) ∧ |∑ k ∈ range (K + 1), band i (first a + 1 + k) - ∑ j ∈ Ico (a + 1) (band_end (first a + (K + 1))), c j * py (src 0 i) a j ^ 2| ≤ ∑ k ∈ range (K + 1), …
      obtain ⟨g1, g2, ⟨⟨⟩⟩ | (g3 : band_end (first a + K) ≤ _)⟩ := f4 _ (Nat.lt_sub_iff_add_lt'.2 hK)
      --> g1 : band_a (first a + (K + 1)) = a;  g2 : a ≤ band_head (first a + (K + 1))
      --> g3 : band_end (first a + K) ≤ band_end (first a + (K + 1))
      obtain ⟨g4, ih⟩ := ih (Nat.lt_of_succ_lt hK) (g3.trans l)
      --> g4 : a + 1 ≤ band_end (first a + K)
      --> ih : |∑ k ∈ range K, band i (first a + 1 + k) - ∑ j ∈ Ico (a + 1) (band_end (first a + K)), c j * py (src 0 i) a j ^ 2| ≤ ∑ k ∈ range K, band_e (first a + 1 + k) * (2 * √(band i (first a + 1 + k)) + band_e (first a + 1 + k))
      rw [sum_range_succ, sum_range_succ, ← sum_Ico_consecutive _ g4 g3, add_sub_add_comm, add_right_comm _ 1 K]
      exact ⟨g4.trans g3, (abs_add_le ..).trans (add_le_add ih ((band_err hi ha hK g1 g2 l).2 (by simp) (Nat.le_of_succ_le g4)))⟩
  have h1 := key (first (a + 1) - (first a + 1))
  rw [show first a + (first (a + 1) - (first a + 1)) = first (a + 1) - 1 by omega, f3] at h1
  --> h1 : first (a + 1) - 1 < first (a + 1) → ln a ≤ ln a → a + 1 ≤ ln a ∧ |∑ k ∈ range (first (a + 1) - (first a + 1)), band i (first a + 1 + k) - ∑ j ∈ Ico (a + 1) (ln a), c j * py (src 0 i) a j ^ 2| ≤ ∑ k ∈ range (first (a + 1) - (first a + 1)), band_e (first a + 1 + k) * (2 * √(band i (first a + 1 + k)) + band_e (first a + 1 + k))
  replace h1 := (h1 (Nat.sub_one_lt_of_lt f1) le_rfl).2
  --> h1 : |∑ k ∈ range (first (a + 1) - (first a + 1)), band i (first a + 1 + k) - ∑ j ∈ Ico (a + 1) (ln a), c j * py (src 0 i) a j ^ 2| ≤ ∑ k ∈ range (first (a + 1) - (first a + 1)), band_e (first a + 1 + k) * (2 * √(band i (first a + 1 + k)) + band_e (first a + 1 + k))
  obtain ⟨g1, g2, -⟩ := f4 0 (Nat.sub_pos_of_lt f1)
  --> g1 : band_a (first a + 0) = a;  g2 : a ≤ band_head (first a + 0)
  have hy := (band_err hi ha f1 g1 g2 (f2 ▸ hl)).1 rfl f2.ge
  --> hy : |band i (first a) - py (src 0 i) a a| ≤ band_e (first a)
  have c0 := c_nonneg ha
  --> c0 : 0 ≤ c a
  obtain ⟨x1, x2⟩ := sq_err (smul_err c0 (best_err hi ha hl))
  --> x1 : |c a * Ex (src 0 i) a a| ≤ |c a * best i a a| + c a * (delta * ↑(inexact a a))
  --> x2 : |(c a * best i a a) ^ 2 - (c a * Ex (src 0 i) a a) ^ 2| ≤ c a * (delta * ↑(inexact a a)) * (2 * |c a * best i a a| + c a * (delta * ↑(inexact a a)))
  have h2 := mul_err hy x2
  --> h2 : |band i (first a) * (c a * best i a a) ^ 2 - py (src 0 i) a a * (c a * Ex (src 0 i) a a) ^ 2| ≤ band_e (first a) * |(c a * Ex (src 0 i) a a) ^ 2| + |band i (first a)| * (c a * (delta * ↑(inexact a a)) * (2 * |c a * best i a a| + c a * (delta * ↑(inexact a a))))
  have := (abs_nonneg _).trans hy
  --> this : 0 ≤ band_e (first a)
  grw [abs_pow, x1] at h2
  --> h2 : … ≤ band_e (first a) * (|c a * best i a a| + c a * (delta * ↑(inexact a a))) ^ 2 + …
  simp only [peel_def, if_true, if_neg Nat.one_ne_zero, peeled, add_sub_add_comm, mul_comm (_ ^ 2)]
  grw [abs_add_three, smul_err zero_le_four h1, smul_err (mul_nonneg zero_le_two c0) (sq_err hy).2, h2]
  linarith only

theorem z4_err : |z4 0 - trial.z4| ≤ z4 1 := by
  simp only [z4_def, z4_eq, walks_def]
  --> ⊢ |(∑ x ∈ range q, gn_w n x * ∑ a ∈ range chi, if a < ln a then c a * peel (idx 0 x) a 0 else 0) - ∑ s ∈ range q, gn_w n s * ∑ a ∈ range chi, c a * peeled (src 0 (idx 0 s)) a| ≤ ∑ x ∈ range q, gn_w n x * ∑ a ∈ range chi, if a < ln a then c a * peel (idx 0 x) a 1 else 0
  refine sum_err fun s hs => smul_err (w_nonneg (mem_range.1 hs)) (sum_err fun a ha => ?_)
  --> s : ℕ;  hs : s ∈ range q;  a : ℕ;  ha : a ∈ range chi
  --> ⊢ |(if a < ln a then c a * peel (idx 0 s) a 0 else 0) - c a * peeled (src 0 (idx 0 s)) a| ≤ if a < ln a then c a * peel (idx 0 s) a 1 else 0
  rw [mem_range] at hs ha
  --> hs : s < q;  ha : a < chi
  split_ifs with h
  --> h : a < ln a
  --> ⊢ |c a * peel (idx 0 s) a 0 - c a * peeled (src 0 (idx 0 s)) a| ≤ c a * peel (idx 0 s) a 1
  · exact smul_err (c_nonneg ha) (peel_err (idx0_lt hs) ha h)
  --> h : ¬a < ln a  ⊢ |0 - c a * peeled (src 0 (idx 0 s)) a| ≤ 0
  · simp [peeled, py_zero ha (not_lt.1 h), le_add_right (not_lt.1 h)]

theorem claims {Q ε} (h2 : |z2 - gn_z2 n| + 0 ≤ gn_dz n) (h4 : |z4 0 - gn_z4 n| + z4 1 ≤ gn_dz n) (f0 : fro0 ≤ gn_F n) (f2 : fro2 ≤ gn_F n)
    (he : 0 < gn_k n 1 → res2_e ≤ ε) (t0 : Plane.Tested trial.res0 Fin.val n 0 Q) (t2 : Plane.Tested res2t (fun p => p.1 * chi + p.2) n 1 Q) :
    Plane.Claims (Plane.model n Mt).trial n Q ε := by
  have C : Plane.Claims trial n Q ε := ⟨fun α => Matrix.ext (Mt_symm α), fro0_eq.trans_le f0, le_fro2.trans f2, by rwa [z2_eq, ← add_zero |_|],
    by grw [abs_sub_le _ (z4 0), abs_sub_comm, z4_err, add_comm, h4], t0, fun h => ⟨_, res2t_symm, le_res2_e.trans (he h), t2⟩⟩
  have key (D : Eng.Data) {q χ c} (U : Eng.Fam) : q = D.q → χ = D.chi → c = D.c → (∀ α s : Fin q, U α s = D.tensor D.u α s) →
      @Plane.Claims q χ ⟨(D.w ·), (U · ·), fun α => .of (D.M α · ·), (c ·)⟩ n Q ε → Plane.Claims D.trial n Q ε := by
    rintro rfl rfl rfl h
    --> h : ∀ (α s : Fin D.q), U ↑α ↑s = D.tensor D.u ↑α ↑s
    --> ⊢ Plane.Claims { w := fun x => D.w ↑x, U := fun x1 x2 => U ↑x1 ↑x2, M := …, c := fun x => D.c ↑x } n Q ε → Plane.Claims D.trial n Q ε
    simp only [h]
    --> ⊢ Plane.Claims { w := fun x => D.w ↑x, U := fun x1 x2 => D.tensor D.u ↑x1 ↑x2, M := …, c := fun x => D.c ↑x } n Q ε → Plane.Claims D.trial n Q ε
    exact id
  obtain ⟨-, e1, -, e2⟩ := shape_eq (D := Plane.model n Mt) rfl
  --> e1 : (Plane.model n Mt).q = q;  e2 : (Plane.model n Mt).dig = dig
  refine key _ (tensor (Km 2)) e1.symm chi_def (funext c_def) (fun α s => ?_) C
  --> α s : Fin q  ⊢ tensor (Km 2) ↑α ↑s = (Plane.model n Mt).tensor (Plane.model n Mt).u ↑α ↑s
  simp only [tensor, Eng.Data.tensor, prod_range_succ, prod_range_zero, one_mul, mul_assoc, e2, Km_eq, dig_lt, Fin.is_lt, Nat.reduceLT]
  --> ⊢ fs_K n 2 0 (dig 0 ↑α) (dig 0 ↑s) * (fs_K n 2 1 (dig 1 ↑α) (dig 1 ↑s) * fs_K n 2 2 (dig 2 ↑α) (dig 2 ↑s)) = (Plane.model n Mt).u 0 (dig 0 ↑α) (dig 0 ↑s) * ((Plane.model n Mt).u 1 (dig 1 ↑α) (dig 1 ↑s) * (Plane.model n Mt).u 2 (dig 2 ↑α) (dig 2 ↑s))
  rfl

end

end BC.Fast
end

section -- BC.Fast.Tape
/-! The recursive table `X` runs the steps of a product twice. -/

namespace BC.Fast

open Finset Numerics Vars

def guarded (X : ℕ → ℕ) (p i : ℕ) : ℕ := if i < p then X i else NAN

theorem Rep.guarded {X : ℕ → ℕ} {p i j x e} (h : Rep (X i) x e) (hi : j = i) : Rep (guarded X p j) x e := by
  rw [Fast.guarded, hi]
  --> ⊢ Rep (if i < p then X i else 18446744073709551615) x e
  split_ifs
  --> h✝ : i < p  ⊢ Rep (X i) x e
  exacts [h, fun h => absurd h (lt_irrefl _)]

variable [Run] {lo hi t s a : ℕ}

noncomputable def cell (S : ℕ) (X input : ℕ → ℕ) (shift p : ℕ) (d : ℕ → ℕ) (a : ℕ) : ℕ :=
  have scale := if d 0 < 4 then 1 else if d 0 < 8 then Sa a else S
  if d 0 % 4 < 2 then small TT (guarded X p) ((d 2 + d 0 % 2 * (2 * a)) * LW) (shift + d 3 + a) (d 1) scale
  else if d 0 % 4 < 3 then bigG (fun j v => if p ≤ j then NAN else v) A (guarded X p) (d 1 * P + off a) (shift + d 3) ((cut (d 1 * chi + a) + 5) / 6) scale
  else input p

def IsTape (X input : ℕ → ℕ) (S g G N : ℕ) : Prop := ∀ p shift a, shift = (if p < G + N then 0 else G) → a = (p - shift) % chi →
  X p = cell S X input shift p (fun k => DS (8 * (g + (p - shift) / chi) + 4 * odd a + k)) a

theorem isTape (gauss col S g G N) : IsTape (fs_bad.X gauss chi odd Sa ln P LW TT cut A DS col S g G N) (gauss col) S g G N := by
  intro p shift a h1 h2
  --> p shift a : ℕ;  h1 : shift = if p < G + N then 0 else G;  h2 : a = (p - shift) % chi
  --> ⊢ fs_bad.X gauss chi odd Sa ln P LW TT cut A DS col S g G N p = cell S … (gauss col) shift p (fun k => DS (8 * (g + (p - shift) / chi) + 4 * odd a + k)) a
  have h := fs_bad.X.eq_def gauss chi odd Sa ln P LW TT cut A DS col S g G N p
  generalize fs_bad.X gauss chi odd Sa ln P LW TT cut A DS col S g G N = X at h
  --> X : ℕ → ℕ
  --> ⊢ X p = cell S X (gauss col) shift p (fun k => DS (8 * (g + (p - shift) / chi) + 4 * odd a + k)) a
  refine h.trans ?_
  unpad [← off_def, ← h1, ← h2]
  rfl

/-- One run of the steps `lo < t ≤ hi`, on the input at `shift`. -/
structure Tape (lo hi : ℕ) where
  (X input : ℕ → ℕ)
  (shift S : ℕ)
  run {t s a : ℕ} : lo < t → t ≤ hi → s < rows t → a < chi → ∃ p, X (shift + (place t + s * chi) + a) = cell S X input shift p (describe t s (odd a)) a

theorem base_succ (t) : base (t + 1) = base t + rows t := by rw [base_def, fs_bad.base, if_neg t.add_one_ne_zero, Nat.add_sub_cancel]

theorem base_mono : Monotone base := monotone_nat_of_le_succ fun t => base_succ t ▸ Nat.le_add_right ..

theorem IsTape.entry {X input S G N shift} (h : IsTape X input S (base lo) G N) (h1 : lo ≤ t) (h2 : t < 42) (hs : s < rows t) (ha : a < chi)
    (hp : place t = (base t - base lo) * chi) (e : shift = if shift + (place t + s * chi) + a < G + N then 0 else G) :
    X (shift + (place t + s * chi) + a) = cell S X input shift (shift + (place t + s * chi) + a) (describe t s (odd a)) a := by
  have e1 : shift + (place t + s * chi) + a - shift = (base t - base lo + s) * chi + a := by rw [hp, add_mul, add_assoc, Nat.add_sub_cancel_left]
  have e2 (k) (hk : k < 4) : DS (8 * (base t + s) + 4 * odd a + k) = describe t s (odd a) k := by
    have := odd_lt a
    --> this : odd a < 2
    rw [DS_def, show (8 * (base t + s) + 4 * odd a + k) / 8 = base t + s by clear * - this hk; omega, (ok5.2 t h2).2.2 s hs]
    --> ⊢ describe t (base t + s - base t) ((8 * (base t + s) + 4 * odd a + k) / 4 % 2) ((8 * (base t + s) + 4 * odd a + k) % 4) = describe t s (odd a) k
    clear * - this hk
    congr <;> omega
  rw [h _ _ a e (by rw [e1, Nat.mul_add_mod_of_lt ha]), e1, Eng.Data.pair_div ha, ← add_assoc (base lo), Nat.add_sub_cancel' (base_mono h1)]
  --> ⊢ cell S X input shift (shift + (place t + s * chi) + a) (fun k => DS (8 * (base t + s) + 4 * odd a + k)) a = …
  unfold cell
  beta_reduce
  rw [e2 0, e2 1, e2 2, e2 3] <;> decide

theorem IsTape.tapes {X input S} (h : IsTape X input S (base lo) (place hi) (rows lo * chi)) (h1 : lo ≤ hi ∧ hi < 42 ∧ fs_ty lo = 9) (h2 : rows hi = rows lo)
    (h3 : ∀ t ≤ hi, lo ≤ t → (if t < 32 then 7 else 32) = lo) : (∀ s < rows lo, ∀ a < chi, X (s * chi + a) = input (s * chi + a)) ∧
      ∀ k < 2, ∃ C : Tape lo hi, C.X = X ∧ C.shift = k * place hi ∧ C.S = S := by
  have hp {t} (l : lo ≤ t) (u : t ≤ hi) := h3 t u l ▸ place_def t
  --> hp : ∀ {t : ℕ}, lo ≤ t → t ≤ hi → place t = (base t - base lo) * chi
  have first {t s a} (l : lo ≤ t) (u : t ≤ hi) (hs : s < rows t) (ha : a < chi) := h.entry (shift := 0) l (u.trans_lt h1.2.1) hs ha (hp l u) <| by
    --> t s a : ℕ;  l : lo ≤ t;  u : t ≤ hi;  hs : s < rows t;  ha : a < chi
    --> ⊢ 0 = if 0 + (place t + s * chi) + a < place hi + rows lo * chi then 0 else place hi
    rw [hp l u, hp h1.1 le_rfl, zero_add, ← add_mul, ← add_mul, if_pos (Eng.Data.pair_lt ?_ ha)]
    --> ⊢ base t - base lo + s < base hi - base lo + rows lo
    have := base_mono (Nat.add_le_add_right u 1)
    --> this : base (t + 1) ≤ base (hi + 1)
    have := base_mono l
    --> this : base lo ≤ base t
    simp only [base_succ] at *
    --> this : base t + rows t ≤ base hi + rows hi
    omega
  --> first : ∀ {t s a : ℕ}, lo ≤ t → t ≤ hi → s < rows t → a < chi → X (0 + (place t + s * chi) + a) = cell S X input 0 (0 + (place t + s * chi) + a) (describe t s (odd a)) a
  refine ⟨fun s hs a ha => by simpa [hp le_rfl h1.1, cell, describe_def, h1] using first le_rfl h1.1 hs ha,
    fun k hk => ⟨⟨X, input, _, S, fun {t s a} l u hs ha => ?_⟩, rfl, rfl, rfl⟩⟩
  --> k : ℕ;  hk : k < 2;  t s a : ℕ;  l : lo < t;  u : t ≤ hi;  hs : s < rows t;  ha : a < chi
  --> ⊢ ∃ p, X (k * place hi + (place t + s * chi) + a) = cell S X input (k * place hi) p (describe t s (odd a)) a
  interval_cases k
  --> hk : 0 < 2
  --> ⊢ ∃ p, X (0 * place hi + (place t + s * chi) + a) = cell S X input (0 * place hi) p (describe t s (odd a)) a
  · exact (zero_mul (place hi)).symm ▸ ⟨_, first l.le u hs ha⟩
  --> hk : 1 < 2
  --> ⊢ ∃ p, X (1 * place hi + (place t + s * chi) + a) = cell S X input (1 * place hi) p (describe t s (odd a)) a
  have : rows lo * chi ≤ place t := hp l.le u ▸ Nat.mul_le_mul_right _ (Nat.le_sub_of_add_le' (base_succ lo ▸ base_mono l))
  exact ⟨_, h.entry l.le (u.trans_lt h1.2.1) hs ha (hp l.le u) (by rw [one_mul, if_neg (by omega)])⟩

end BC.Fast
end

section -- BC.Fast.Steps
/-! One lemma for each kind of step. -/

namespace BC.Fast

open Finset Numerics Vars
open Eng (Fam)

abbrev At (lo hi t ty size kind f mode scale x : ℕ) : Prop := (lo < t ∧ ¬t < 2 ∧ t ≠ 2) ∧ t ≤ hi ∧ Is t ty size kind f mode scale x

variable [Run] {lo hi t ty sz kind f mode sc x s a i u R : ℕ} {C : Tape lo hi} {v e v' e' : Fam} {y z ε : ℕ → ℝ} {E : ℝ}

def Tape.get (C : Tape lo hi) (t s a : ℕ) : ℕ := C.X (C.shift + (place t + s * chi) + a)

def Tape.scale (C : Tape lo hi) : ℕ → ℕ → ℕ
  | 0, _ => 1
  | 1, a => Sa a
  | _, _ => C.S

/-- The first `R` rows of step `t` hold `v`, to within `e`. -/
def Holds (C : Tape lo hi) (t R : ℕ) (v e : Fam) : Prop := ∀ s < R, ∀ a < chi, Rep (C.get t s a) (v s a) (e s a)

theorem Holds.mono (X : Holds C t R v e) (h : ∀ s < R, ∀ a < chi, e s a ≤ e' s a) : Holds C t R v e' :=
  fun s hs a ha => (X s hs a ha).mono rfl (h s hs a ha)

theorem Tape.scale_eq (C : Tape lo hi) (hi : i < 4) : (if i + 4 * sc < 4 then 1 else if i + 4 * sc < 8 then Sa a else C.S) = C.scale sc a := by
  rcases sc with _ | _ | sc
  --> ⊢ (if i + 4 * 0 < 4 then 1 else if i + 4 * 0 < 8 then Sa a else C.S) = C.scale 0 a
  exacts [if_pos hi, (if_neg (by omega)).trans (if_pos (by omega)), (if_neg (by omega)).trans (if_neg (by omega))]

theorem Rep.read {w : ℝ} (X : Rep (C.get t s a) w E) (h : i = C.shift + (place t + s * chi) + a) : Rep (Fast.guarded C.X u i) w E :=
  Rep.guarded (X := C.X) X h

theorem Rep.unscaled {h : ℕ} {w : ℝ} (X : Rep h (C.scale 0 a * w) (C.scale 0 a * (E + fs_kappa) + 1 / 2 ^ 61)) : Rep h w (E + fs_eps) := by
  simpa only [Tape.scale, Nat.cast_one, one_mul, add_assoc, eps_eq] using X

theorem Tape.short (C : Tape lo hi) (h : At lo hi t ty sz kind f mode 0 x) (ht : ty < 5) (hs : s < rows t) (ha : a < chi) :
    ∃ p, C.get t s a = small TT (guarded C.X p) ((2 * (base t + s) + odd a) * LW) (C.shift + a) ((terms t + 2) / 3) 1 :=
  (C.run h.1.1 h.2.1 hs ha).imp fun p e => e.trans (by simp [cell, describe_def, h, ht, Nat.lt_succ_of_lt ht])

theorem Tape.sum (C : Tape lo hi) (h : At lo hi t ty sz 0 f 0 0 x) (ht : ty < 4 ∧ ty ≠ 0) (hs : s < rows t) (ha : a < chi) (hR : terms t = R) {w : ℕ → ℕ}
    (hK : ∀ k < R, Coef (term_K t s (odd a) k) (y k))
    (hw : ∀ k, (if ty = 1 then if k = 0 then src 1 (s / 2) else mir 1 (src 1 (s / 2)) else if ty = 2 then s * R + k else 0) = w k)
    (X : ∀ k < R, Rep (C.get x (w k) a) (z k) (ε k)) :
    Rep (C.get t s a) (∑ k ∈ range R, y k * z k) (∑ k ∈ range R, |y k| * ε k + fs_eps) := by
  obtain ⟨p, e⟩ := C.short h (Nat.lt_succ_of_lt ht.1) hs ha
  --> p : ℕ
  --> e : C.get t s a = small TT (guarded C.X p) ((2 * (base t + s) + odd a) * LW) (C.shift + a) ((terms t + 2) / 3) 1
  subst hR
  --> hK : ∀ k < terms t, Coef (term_K t s (odd a) k) (y k)
  --> hw : ∀ (k : ℕ), (if ty = 1 then … else if ty = 2 then s * terms t + k else 0) = w k
  --> X : ∀ k < terms t, Rep (C.get x (w k) a) (z k) (ε k)
  --> ⊢ Rep (C.get t s a) (∑ k ∈ range (terms t), y k * z k) (∑ k ∈ range (terms t), |y k| * ε k + fs_eps)
  rw [e]
  --> ⊢ Rep (small TT (guarded C.X p) ((2 * (base t + s) + odd a) * LW) (C.shift + a) ((terms t + 2) / 3) 1) (∑ k ∈ range (terms t), y k * z k) …
  exact (list_dot h.2.2.1 hs (odd_lt a) hK _ _ _).rep fun k hk => (X k hk).read (by simp only [term_X_def, h, ht, ht.1.ne, if_false, hw, add_right_comm])

theorem Tape.diag (C : Tape lo hi) (h : At lo hi t 5 sz kind 0 mode sc x) (hk : kind < 4 ∧ mode < 2) (hs : s < rows t) (ha : a < chi)
    (hK : ∀ k < 1 + kind / 2, Coef (term_K (3 + kind) a (mode * neg 1 s (odd a)) k) (y k))
    (X : ∀ k < 1 + kind / 2, ∃ u, place u = place x + place (fs_from (3 + kind) k) ∧ Rep (C.get u s a) (z k) (ε k)) :
    Rep (C.get t s a) (C.scale sc a * ∑ k ∈ range (1 + kind / 2), y k * z k)
      (C.scale sc a * (∑ k ∈ range (1 + kind / 2), |y k| * ε k + fs_kappa) + 1 / 2 ^ 61) := by
  obtain ⟨p, e⟩ := C.run h.1.1 h.2.1 hs ha
  --> p : ℕ
  --> e : C.X (C.shift + (place t + s * chi) + a) = cell C.S C.X C.input C.shift p (describe t s (odd a)) a
  have l := (by decide : ∀ k < 4, 3 + k < 42 ∧ fs_ty (3 + k) = 4 ∧ fs_size (3 + k) = 8 ∧ fs_kind (3 + k) = k ∧ ¬3 + k ≤ 1 ∧ 3 + k ≠ 2) kind hk.1
  --> l : 3 + kind < 42 ∧ fs_ty (3 + kind) = 4 ∧ fs_size (3 + kind) = 8 ∧ fs_kind (3 + kind) = kind ∧ ¬3 + kind ≤ 1 ∧ 3 + kind ≠ 2
  have ht : terms (3 + kind) = 1 + kind / 2 := by simp [terms_def, l]
  have := list_dot l.1 (s := a) (by simpa [rows_def, l]) (Nat.lt_succ_of_le (Nat.mul_le_mul (Nat.le_of_lt_succ hk.2) (Nat.le_of_lt_succ (neg_lt_two ..))))
    (fun k h => hK k (ht ▸ h)) (guarded C.X p) (C.shift + (place x + s * chi) + a) (C.scale sc a)
  --> this : Dot (small TT (guarded C.X p) ((2 * (base (3 + kind) + a) + mode * neg 1 s (odd a)) * LW) (C.shift + (place x + s * chi) + a) ((terms (3 + kind) + 2) / 3) (C.scale sc a)) (C.scale sc a) (terms (3 + kind)) y fun k => guarded C.X p (C.shift + (place x + s * chi) + a + term_X (3 + kind) a k)
  rw [ht, mul_add, add_right_comm _ (2 * a)] at this
  --> this : Dot (small TT (guarded C.X p) ((2 * base (3 + kind) + mode * neg 1 s (odd a) + 2 * a) * LW) (C.shift + (place x + s * chi) + a) ((1 + kind / 2 + 2) / 3) (C.scale sc a)) (C.scale sc a) (1 + kind / 2) y …
  refine (congrArg (Rep · _ _) (e.trans ?_)).mpr (this.rep' fun k hk => ?_)
  --> ⊢ cell C.S C.X C.input C.shift p (describe t s (odd a)) a = small TT (guarded C.X p) ((2 * base (3 + kind) + mode * neg 1 s (odd a) + 2 * a) * LW) (C.shift + (place x + s * chi) + a) ((1 + kind / 2 + 2) / 3) (C.scale sc a)
  · simp [cell, describe_def, terms_def, h, C.scale_eq, Nat.add_mod, Nat.mul_mod]
  --> k : ℕ;  hk : k < 1 + kind / 2
  --> ⊢ Rep (guarded C.X p (C.shift + (place x + s * chi) + a + term_X (3 + kind) a k)) (z k) (ε k)
  obtain ⟨u, hu, X⟩ := X k hk
  --> u : ℕ;  hu : place u = place x + place (fs_from (3 + kind) k);  X : Rep (C.get u s a) (z k) (ε k)
  exact X.read (by simp [term_X_def, l, hu]; /-> ⊢ C.shift + (place x + s * chi) + a + place (fs_from (3 + kind) k) = C.shift + (place x + place (fs_from (3 + kind) k) + s * chi) + a -/ ring)

theorem Tape.pass (C : Tape lo hi) (h : At lo hi t ty sz 0 0 0 sc x) (hs : s < rows t) (ha : a < chi) (X : ∀ b < chi, Rep (C.get x u b) (z b) (ε b)) (i)
    (hd : describe t s (odd a) 0 = 2 + 4 * sc ∧ describe t s (odd a) 1 = i ∧ describe t s (odd a) 3 = place x + u * chi) :
    Rep (C.get t s a) (C.scale sc a * ∑ b ∈ range chi, mat i a b * z b) (C.scale sc a * (∑ b ∈ range chi, |mat i a b| * ε b + fs_kappa) + 1 / 2 ^ 61) := by
  obtain ⟨p, e⟩ := C.run h.1.1 h.2.1 hs ha
  --> p : ℕ
  --> e : C.X (C.shift + (place t + s * chi) + a) = cell C.S C.X C.input C.shift p (describe t s (odd a)) a
  have h1 := cut_le ha i
  --> h1 : cut (i * chi + a) ≤ ln a
  have h2 := h1.trans (ln_le ha)
  --> h2 : cut (i * chi + a) ≤ chi
  rw [← sum_short h2 fun b hb => by simp [mat_cut ha hb], ← sum_short h2 fun b hb => by simp [mat_cut ha hb], Tape.get, e]
  --> ⊢ Rep (cell C.S C.X C.input C.shift p (describe t s (odd a)) a) (↑(C.scale sc a) * ∑ i_1 ∈ range (cut (i * chi + a)), mat i a i_1 * z i_1) (↑(C.scale sc a) * (∑ i_1 ∈ range (cut (i * chi + a)), |mat i a i_1| * ε i_1 + fs_kappa) + 1 / 2 ^ 61)
  simp only [cell, hd, Nat.add_mul_mod_self_left, Nat.reduceMod, Nat.reduceLT, if_true, if_false, C.scale_eq]
  --> ⊢ Rep (bigG (fun j v => if p ≤ j then 18446744073709551615 else v) A (guarded C.X p) (i * P + off a) (C.shift + (place x + u * chi)) ((cut (i * chi + a) + 5) / 6) (C.scale sc a)) … …
  refine ((bigG_dot (guard := fun j v => if p ≤ j then NAN else v) (fun _ _ h _ => if_neg (ite_ne_left_iff.1 h.ne).1)
    A (guarded C.X p) _ (C.shift + (place x + u * chi)) _ _).congr ?_
    (fun k hk => ⟨A_val ha ?_ i, rfl⟩) fun k hk h => (A_val ha ?_ i).trans (mat_cut ha h)).rep' (fun b hb => (X b (hb.trans_le h2)).read rfl) <;> omega

noncomputable def rowE (i : ℕ) (e : ℕ → ℝ) (a : ℕ) : ℝ := ∑ b ∈ range chi, |mat i a b| * e b

theorem rowE_const (ha : a < chi) (hE : 0 ≤ E) : rowE i (fun _ => E) a ≤ rs i a / 67108864 * E := by
  grw [rowE, ← sum_mul, (close_mat i a ha).le_rs ha]

theorem place_zero : place 7 = 0 ∧ place 32 = 0 := by simp [place_def]

namespace Holds

theorem stage (X : Holds C x q v e) (h : At lo hi t 0 0 kind f mode 0 x) (hk : kind < 3 ∧ f < 3 ∧ mode ≠ 1 ∧ (mode = 3 → 0 < kind ∧ f = 0))
    (hs : s < q) (ha : a < chi) :
    have y k := (-1) ^ (if mode = 0 then 0 else neg 0 (if mode = 4 then s else put f s k) (odd a)) *
      if mode = 3 then Km kind f (dig f s) k * gn_w n (put f s k) else Km kind f (dig f s) k
    Rep (C.get t s a) (∑ k ∈ range (r f), y k * v (put f s k) a) (∑ k ∈ range (r f), |y k| * e (put f s k) a + fs_eps) := by
  have hs' : s < rows t := by simpa only [rows_def, h, if_true]
  obtain ⟨p, e⟩ := C.short h (by decide) hs' ha
  --> X : Holds C x q v e✝;  p : ℕ
  --> e : C.get t s a = small TT (guarded C.X p) ((2 * (base t + s) + odd a) * LW) (C.shift + a) ((terms t + 2) / 3) 1
  --> ⊢ have y := …; Rep (C.get t s a) … (∑ k ∈ range (r f), |y k| * e✝ (put f s k) a + fs_eps)
  have := stage_dot h.2.2 hk.1 hk.2.1 hk.2.2.2 hs' hs (by simp [state_def, h]) (odd_lt a) (guarded C.X p) (C.shift + a)
  simp only [← e, h.1, hk.2.2.1, if_false] at this
  --> this : Dot (C.get t s a) 1 (r f) (fun k => ((-1) ^ if mode = 0 then 0 else neg 0 (if mode = 4 then s else put f s k) (odd a)) * if mode = 3 then Km kind f (dig f s) k * gn_w n (put f s k) else Km kind f (dig f s) k) fun k => guarded C.X p (place x + put f s k * chi + (C.shift + a))
  exact this.rep fun k l => (X _ (put_lt hk.2.1 hs l) a ha).read (by ring)

theorem kron (X : Holds C t q v e) (kind : ℕ) (h : kind < 3 := by decide)
    (h0 : At lo hi (t + 1) 0 0 kind 0 (if kind = 0 then 0 else 3) 0 t := by decide) (h1 : At lo hi (t + 2) 0 0 kind 1 0 0 (t + 1) := by decide)
    (h2 : At lo hi (t + 3) 0 0 kind 2 (if kind = 2 then 0 else 4) 0 (t + 2) := by decide) :
    Holds C (t + 3) q ((if kind = 2 then id else twist) (kron (Km kind) (if kind = 0 then v else Eng.scale (gn_w n) (twist v)))) fun s a =>
      ∑ u ∈ range q, |tensor (Km kind) s u| * (if kind = 0 then e u a else |gn_w n u| * e u a) +
        (1 + rowSum kind 2 (dig 2 s) * (1 + rowSum kind 1 (dig 1 s))) * fs_eps := by
  obtain ⟨e', he⟩ : ∃ e' : Fam, ∀ u a, (if kind = 0 then e u a else |gn_w n u| * e u a) = e' u a := ⟨_, fun _ _ => rfl⟩
  let F f (e : Fam) : Fam := fun s a => Fast.stage (|Km kind · · ·|) f e s a + fs_eps
  have X0 : Holds C (t + 1) q (Fast.stage (Km kind) 0 (if kind = 0 then v else Eng.scale (gn_w n) (twist v))) (F 0 e') := fun s hs a ha =>
    (X.stage h0 (by clear * - h; grind) hs ha).mono (sum_congr rfl fun k _ => by cases kind <;> simp [Eng.scale, twist]; ring)
      (by cases kind <;> simp [F, Fast.stage, mul_assoc, ← he])
  generalize (if kind = 0 then v else Eng.scale (gn_w n) (twist v)) = w at X0
  --> w : Fam;  X0 : Holds C (t + 1) q (Fast.stage (Km kind) 0 w) (F 0 e')
  --> ⊢ Holds C (t + 3) q ((if kind = 2 then id else twist) (Fast.kron (Km kind) w)) …
  have X1 : Holds C (t + 2) q (Fast.stage (Km kind) 1 (Fast.stage (Km kind) 0 w)) (F 1 (F 0 e')) :=
    fun s hs a ha => by simpa [F, Fast.stage] using X0.stage h1 (by omega) hs ha
  refine fun s hs a ha => (X1.stage h2 (by clear * - h; grind) hs ha).mono ?_ (le_of_eq (Eq.trans (b := F 2 (F 1 (F 0 e')) s a) ?_ ?_))
  --> s : ℕ;  hs : s < q;  a : ℕ;  ha : a < chi
  --> ⊢ ∑ k ∈ range (r 2), (fun k => ((-1) ^ if (if kind = 2 then 0 else 4) = 0 then 0 else neg 0 (if (if kind = 2 then 0 else 4) = 4 then s else put 2 s k) (odd a)) * if (if kind = 2 then 0 else 4) = 3 then Km kind 2 (dig 2 s) k * gn_w n (put 2 s k) else Km kind 2 (dig 2 s) k) k * Fast.stage (Km kind) 1 (Fast.stage (Km kind) 0 w) (put 2 s k) a = (if kind = 2 then id else twist) (Fast.kron (Km kind) w) s a
  · by_cases l : kind = 2 <;> simp [l, twist, Fast.kron, Fast.stage.eq_1 _ 2, mul_sum, mul_assoc]
  --> s : ℕ;  hs : s < q;  a : ℕ;  ha : a < chi
  --> ⊢ ∑ k ∈ range (r 2), |(fun k => ((-1) ^ if (if kind = 2 then 0 else 4) = 0 then 0 else neg 0 (if (if kind = 2 then 0 else 4) = 4 then s else put 2 s k) (odd a)) * if (if kind = 2 then 0 else 4) = 3 then Km kind 2 (dig 2 s) k * gn_w n (put 2 s k) else Km kind 2 (dig 2 s) k) k| * F 1 (F 0 e') (put 2 s k) a + fs_eps = F 2 (F 1 (F 0 e')) s a
  · exact congrArg (· + _) (sum_congr rfl fun k _ => congrArg (· * _) (by by_cases l : kind = 2 <;> simp [l]))
  --> s : ℕ;  hs : s < q;  a : ℕ;  ha : a < chi  ⊢ F 2 (F 1 (F 0 e')) s a = (fun s a => …) s a
  have := kron_eq (|Km kind · · ·|) e' hs a
  --> this : Fast.kron (fun x1 x2 x3 => |Km kind x1 x2 x3|) e' s a = ∑ t ∈ range q, tensor (fun x1 x2 x3 => |Km kind x1 x2 x3|) s t * e' t a
  obtain ⟨i, j, k, rfl⟩ := exists_enc hs
  --> i : Fin (r 0);  j : Fin (r 1);  k : Fin (r 0);  hs : enc i j k < q
  --> this : Fast.kron … e' (enc i j k) a = ∑ t ∈ range q, tensor … (enc i j k) t * e' t a
  --> ⊢ F 2 (F 1 (F 0 e')) (enc i j k) a = … (enc i j k) a
  simp only [tensor, abs_mul, he] at this ⊢
  --> this : … = ∑ t ∈ range q, |Km kind 0 (dig 0 (enc i j k)) (dig 0 t)| * (|Km kind 1 (dig 1 (enc i j k)) (dig 1 t)| * |Km kind 2 (dig 2 (enc i j k)) (dig 2 t)|) * e' t a
  --> ⊢ F 2 (F 1 (F 0 e')) (enc i j k) a = ∑ x ∈ range q, |Km kind 0 (dig 0 (enc i j k)) (dig 0 x)| * (|Km kind 1 (dig 1 (enc i j k)) (dig 1 x)| * |Km kind 2 (dig 2 (enc i j k)) (dig 2 x)|) * e' x a + (1 + rowSum kind 2 (dig 2 (enc i j k)) * (1 + rowSum kind 1 (dig 1 (enc i j k)))) * fs_eps
  rw [← this]
  --> ⊢ F 2 (F 1 (F 0 e')) (enc i j k) a = Fast.kron (fun x1 x2 x3 => |Km kind x1 x2 x3|) e' (enc i j k) a + …
  simp only [F, Fast.kron, stage_enc, dig_enc, rowSum, ok0.1, sum_range, mul_add, sum_add_distrib, ← sum_mul]
  --> ⊢ ∑ x, |Km kind 2 ↑k ↑x| * ∑ x_1, |Km kind 1 ↑j ↑x_1| * ∑ l, |Km kind 0 ↑i ↑l| * e' (enc l x_1 x) a + (∑ i, |Km kind 2 ↑k ↑i|) * ((∑ i, |Km kind 1 ↑j ↑i|) * fs_eps) + (∑ i, |Km kind 2 ↑k ↑i|) * fs_eps + fs_eps = ∑ x, |Km kind 2 ↑k ↑x| * ∑ x_1, |Km kind 1 ↑j ↑x_1| * ∑ l, |Km kind 0 ↑i ↑l| * e' (enc l x_1 x) a + (1 + ((∑ i, |Km kind 2 ↑k ↑i|) * 1 + (∑ i, |Km kind 2 ↑k ↑i|) * ∑ i, |Km kind 1 ↑j ↑i|)) * fs_eps
  ring

theorem passE (X : Holds C t q v e) (sc) (h : At lo hi (t + 1) 6 0 0 0 0 sc t := by decide) :
    Holds C (t + 1) q (fun s a => C.scale sc a * passE v s a) fun s a => C.scale sc a * (rowE (idx 0 s) (e s) a + fs_kappa) + 1 / 2 ^ 61 :=
  fun s hs a ha => C.pass h (by simpa only [rows_def, h, if_true]) ha (X s hs) (idx 0 s) (by simp [describe_def, h])

theorem unscaled (X : Holds C t R (fun s a => C.scale 0 a * v s a) fun s a => C.scale 0 a * (e s a + fs_kappa) + 1 / 2 ^ 61) :
    Holds C t R v fun s a => e s a + fs_eps := fun s hs a ha => (X s hs a ha).unscaled

theorem diag (X : Holds C x q v e) (t) (h : At lo hi t 5 0 0 0 0 0 x := by decide) : Holds C t q (Eng.diag c v) fun s a => c a * e s a + fs_eps := by
  intro s hs a ha
  --> s : ℕ;  hs : s < q;  a : ℕ;  ha : a < chi
  --> ⊢ Rep (C.get t s a) (Eng.diag c v s a) ((fun s a => c a * e s a + fs_eps) s a)
  simpa [by_a_def, abs_of_nonneg (c_nonneg ha), Eng.diag] using (C.diag h (by decide) (by simpa only [rows_def, h, if_true]) ha (y := fun _ => by_a a 0)
    (fun k _ => by rw [zero_mul, term_K_def]; /-> k : ℕ;  x✝ : k < 1 + 0 / 2  ⊢ (long) -/ exact coef0 (wrong_a ha (by decide)))
    fun k hk => ⟨x, by rw [Nat.lt_one_iff.1 hk, left_eq_add]; exact place_zero.1, X s hs a ha⟩).unscaled

theorem diag2 (X : Holds C t q (fun s a => (-1) ^ neg 1 s (odd a) * v s a) e) (h : At lo hi (t + 1) 5 0 1 0 1 0 t := by decide) :
    Holds C (t + 1) q (Eng.diag (c · ^ 2) v) fun s a => c a ^ 2 * e s a + fs_eps := by
  intro s hs a ha
  --> s : ℕ;  hs : s < q;  a : ℕ;  ha : a < chi
  --> ⊢ Rep (C.get (t + 1) s a) (Eng.diag (fun x => c x ^ 2) v s a) ((fun s a => c a ^ 2 * e s a + fs_eps) s a)
  simpa [by_a_def, Eng.diag, mul_mul_mul_comm _ (c a ^ 2), ← mul_pow] using (C.diag h (by decide) (by simpa only [rows_def, h, if_true]) ha
    (y := fun _ => (-1) ^ neg 1 s (odd a) * by_a a 1) (fun k _ => by rw [one_mul, term_K_def]; /-> k : ℕ;  x✝ : k < 1 + 1 / 2  ⊢ (long) -/ exact coef (wrong_a ha (by decide)) (neg_lt_two ..))
    fun k hk => ⟨t, by rw [Nat.lt_one_iff.1 hk, left_eq_add]; exact place_zero.1, X s hs a ha⟩).unscaled

theorem output (X : Holds C x R v e) (Y : Holds C u R v' e') (t sz k mode i) (hR : rows t = R) (hi' : place i = 0)
    (h : At lo hi t 5 sz (k + 2) 0 mode 2 i := by decide) (l : k < 2 ∧ mode < 2 ∧ fs_from (3 + (k + 2)) 0 = x ∧ fs_from (3 + (k + 2)) 1 = u := by decide) :
    Holds C t R (fun s a => C.S * (1 / Sa a * v s a - (-1) ^ (mode * neg 1 s (odd a)) * c a ^ (k + 1) * v' s a))
      fun s a => C.S * (1 / Sa a * e s a + c a ^ (k + 1) * e' s a + fs_kappa) + 1 / 2 ^ 61 := by
  intro s hs a ha
  --> s : ℕ;  hs : s < R;  a : ℕ;  ha : a < chi  ⊢ Rep (C.get t s a) (… s a) ((fun s a => …) s a)
  have h2 : 1 + (k + 2) / 2 = 2 := by omega
  have hp : mode * neg 1 s (odd a) ≤ 1 := Nat.mul_le_mul (Nat.le_of_lt_succ l.2.1) (Nat.le_of_lt_succ (neg_lt_two ..))
  have hk := l.1
  --> hk : k < 2
  have := C.diag h (by omega) (hR ▸ hs) ha (y := fun j => if j = 0 then by_a a 3 else (-1) ^ (1 - mode * neg 1 s (odd a)) * by_a a k)
    (z := fun j => if j = 0 then v s a else v' s a) (ε := fun j => if j = 0 then e s a else e' s a) (fun j _ => ?_) fun j hj => ?_
  --> this : Rep (C.get t s a) (↑(C.scale 2 a) * ∑ k_1 ∈ range (1 + (k + 2) / 2), (if k_1 = 0 then by_a a 3 else (-1) ^ (1 - mode * neg 1 s (odd a)) * by_a a k) * if k_1 = 0 then v s a else v' s a) (↑(C.scale 2 a) * ((∑ k_1 ∈ range (1 + (k + 2) / 2), |if k_1 = 0 then by_a a 3 else (-1) ^ (1 - mode * neg 1 s (odd a)) * by_a a k| * if k_1 = 0 then e s a else e' s a) + fs_kappa) + 1 / 2 ^ 61)
  · beta_reduce
    --> ⊢ Rep (C.get t s a) (↑C.S * …) (… + 1 / 2 ^ 61)
    generalize mode * neg 1 s (odd a) = par at hp this ⊢
    --> par : ℕ;  hp : par ≤ 1
    --> this : Rep (C.get t s a) (↑(C.scale 2 a) * ∑ k_1 ∈ range (1 + (k + 2) / 2), (if k_1 = 0 then by_a a 3 else (-1) ^ (1 - par) * by_a a k) * if k_1 = 0 then v s a else v' s a) (↑(C.scale 2 a) * ((∑ k_1 ∈ range (1 + (k + 2) / 2), |if k_1 = 0 then by_a a 3 else (-1) ^ (1 - par) * by_a a k| * if k_1 = 0 then e s a else e' s a) + fs_kappa) + 1 / 2 ^ 61)
    --> ⊢ Rep (C.get t s a) (↑C.S * (1 / ↑(Sa a) * v s a - (-1) ^ par * c a ^ (k + 1) * v' s a)) …
    have e1 : (-1 : ℝ) ^ (1 - par) = -(-1) ^ par := by interval_cases par <;> norm_num
    have e2 : by_a a k = c a ^ (k + 1) := by interval_cases k <;> simp [by_a_def]
    rw [h2, e1, e2] at this
    --> this : Rep (C.get t s a) (↑(C.scale 2 a) * ∑ k_1 ∈ range 2, (if k_1 = 0 then by_a a 3 else -(-1) ^ par * c a ^ (k + 1)) * if k_1 = 0 then v s a else v' s a) (↑(C.scale 2 a) * ((∑ k_1 ∈ range 2, |if k_1 = 0 then by_a a 3 else -(-1) ^ par * c a ^ (k + 1)| * if k_1 = 0 then e s a else e' s a) + fs_kappa) + 1 / 2 ^ 61)
    simpa [sum_range_succ, by_a_def, abs_of_nonneg (c_nonneg ha), Tape.scale, sub_eq_add_neg] using this
  --> j : ℕ;  x✝ : j < 1 + (k + 2) / 2
  --> ⊢ Coef (term_K (3 + (k + 2)) a (mode * neg 1 s (odd a)) j) (if j = 0 then by_a a 3 else (-1) ^ (1 - mode * neg 1 s (odd a)) * by_a a k)
  · rw [term_K_def]
    cases j
    --> x✝ : 0 < 1 + (k + 2) / 2  ⊢ (long)
    · interval_cases k <;> exact coef0 (wrong_a ha (by decide))
    --> x✝ : n✝ + 1 < 1 + (k + 2) / 2  ⊢ (long)
    · interval_cases k <;> exact coef (wrong_a ha (by decide)) (Nat.sub_lt_succ ..)
  --> j : ℕ;  hj : j < 1 + (k + 2) / 2
  --> ⊢ ∃ u, place u = place i + place (fs_from (3 + (k + 2)) j) ∧ Rep (C.get u s a) (if j = 0 then v s a else v' s a) (if j = 0 then e s a else e' s a)
  · obtain rfl | rfl : j = 0 ∨ j = 1 := by omega
    --> ⊢ ∃ u, place u = place i + place (fs_from (3 + (k + 2)) 0) ∧ Rep (C.get u s a) (if 0 = 0 then v s a else v' s a) (if 0 = 0 then e s a else e' s a)
    exacts [⟨x, by simp only [l, hi', zero_add], X s hs a ha⟩, ⟨u, by simp only [l, hi', zero_add], Y s hs a ha⟩]

theorem sum (X : Holds C x (R * fan f) v e) (h : At lo hi t 2 sz 0 f 0 0 x) (hR : rows t = R) :
    Holds C t R (fun s a => ∑ k ∈ range (fan f), v (s * fan f + k) a) fun s a => ∑ k ∈ range (fan f), e (s * fan f + k) a + fs_eps := by
  have ht : terms t = fan f := by simp [terms_def, h]
  intro s hs a ha
  --> s : ℕ;  hs : s < R;  a : ℕ;  ha : a < chi  ⊢ Rep (C.get t s a) (… s a) ((fun s a => …) s a)
  simpa using C.sum h (by decide) (hR ▸ hs) ha ht (y := 1) (fun k _ => by simpa [term_K_def, h] using coef0 ok3.2.1)
    (fun _ => rfl) fun k hk => X _ (Eng.Data.pair_lt hs hk) a ha

theorem gather (X : Holds C t q v fun _ _ => E) (hE : 0 ≤ E) (sc) (h1 : At lo hi (t + 1) 1 3 0 0 0 0 t := by decide)
    (h2 : At lo hi (t + 2) 7 2 0 0 0 sc (t + 1) := by decide) (h3 : At lo hi (t + 3) 2 4 0 0 0 0 (t + 2) := by decide)
    (h4 : At lo hi (t + 4) 2 5 0 1 0 0 (t + 3) := by decide) (h5 : At lo hi (t + 5) 2 6 0 2 0 0 (t + 4) := by decide) :
    Holds C (t + 5) 1 (fun _ a => C.scale sc a * gather v a) fun _ a =>
      C.scale sc a * (column a / 67108864 * (2 * E + fs_eps) + na * fs_kappa) + (sums - 1) * fs_eps - na * fs_kappa := by
  have X2 : Holds C (t + 2) na (fun i a => C.scale sc a * ∑ b ∈ range chi, mat (nq + i) a b *
      (v (src 1 i) b + (if mir 1 (src 1 i) = src 1 i then 0 else (-1) ^ neg 1 (mir 1 (src 1 i)) (odd b + odd a)) * v (mir 1 (src 1 i)) b))
      fun i a => C.scale sc a * (rowE (nq + i) (fun _ => 2 * E + fs_eps) a + fs_kappa) + 1 / 2 ^ 61 := by
    refine fun i l a ha => C.pass h2 (u := 2 * i + odd a) (by simpa [rows_def, h2]) ha (fun b hb => ?_) _ (by simp [describe_def, h2])
    --> i : ℕ;  l : i < na;  a : ℕ;  ha : a < chi;  b : ℕ;  hb : b < chi
    --> ⊢ Rep (C.get (t + 1) (2 * i + odd a) b) … (2 * E + fs_eps)
    obtain ⟨e1, e2, e3⟩ : (2 * i + odd a) / 2 = i ∧ (2 * i + odd a) % 2 = odd a ∧ 2 * i + odd a < 2 * na := by have := odd_lt a; clear * - this l; /-> this : odd a < 2 -/ omega
    refine (C.sum h1 (by decide) (by simpa [rows_def, h1]) hb (R := 2) (by simp [terms_def, h1]) (w := fun k => if k = 0 then src 1 i else mir 1 (src 1 i))
      (y := fun k => if k = 0 then 1 else if mir 1 (src 1 i) = src 1 i then 0 else (-1) ^ neg 1 (mir 1 (src 1 i)) (odd b + odd a) * 1)
      (fun k _ => ?_) (by simp [e1]) fun k _ => X _ (by split_ifs <;> simp only [mir_lt, src1 l]) b hb).mono (by simp [sum_range_succ]) ?_
    --> k : ℕ;  x✝ : k < 2
    --> ⊢ Coef (term_K (t + 1) (2 * i + odd a) (odd b) k) (if k = 0 then 1 else if mir 1 (src 1 i) = src 1 i then 0 else … * 1)
    · simp only [term_K_def, h1, e1, e2, if_true, one_ne_zero, if_false]
      --> ⊢ Coef (if k = 0 then 2 * (K3 + 1) else if mir 1 (src 1 i) = src 1 i then 2 * K3 else 2 * (K3 + 1) + …) (if k = 0 then 1 else if mir 1 (src 1 i) = src 1 i then 0 else (-1) ^ neg 1 (mir 1 (src 1 i)) (odd b + odd a) * 1)
      split_ifs
      --> h✝ : k = 0  ⊢ Coef (2 * (K3 + 1)) 1
      exacts [coef0 ok3.2.1, coef0 ok3.1, coef ok3.2.1 (neg_lt_two ..)]
    --> ⊢ ∑ k ∈ range 2, |if k = 0 then 1 else if mir 1 (src 1 i) = src 1 i then 0 else … * 1| * (fun x x_1 => E) (if k = 0 then src 1 i else mir 1 (src 1 i)) b + fs_eps ≤ 2 * E + fs_eps
    · split_ifs <;> simp [sum_range_succ, two_mul, hE]
  --> X2 : Holds C (t + 2) na (fun i a => ↑(C.scale sc a) * ∑ b ∈ range chi, mat (nq + i) a b * (v (src 1 i) b + (if mir 1 (src 1 i) = src 1 i then 0 else (-1) ^ neg 1 (mir 1 (src 1 i)) (odd b + odd a)) * v (mir 1 (src 1 i)) b)) fun i a => ↑(C.scale sc a) * (rowE (nq + i) (fun x => 2 * E + fs_eps) a + fs_kappa) + 1 / 2 ^ 61
  replace X2 := X2.mono (e' := fun i a => C.scale sc a * (rs (nq + i) a / 67108864 * (2 * E + fs_eps) + fs_kappa) + 1 / 2 ^ 61)
    fun i _ a ha => by grw [rowE_const ha (by positivity [eps_pos])]
  --> X2 : Holds C (t + 2) na … fun i a => ↑(C.scale sc a) * (↑(rs (nq + i) a) / 67108864 * (2 * E + fs_eps) + fs_kappa) + 1 / 2 ^ 61
  rw [ok5.1] at X2
  --> X2 : Holds C (t + 2) (fan 2 * fan 1 * fan 0) … …
  have X4 := (X2.sum h3 (by simp [rows_def, h3])).sum h4 (by simp [rows_def, h4])
  rw [← one_mul (fan 2)] at X4
  intro s hs a ha
  --> s : ℕ;  hs : s < 1;  a : ℕ;  ha : a < chi  ⊢ Rep (C.get (t + 5) s a) (… s a) ((fun x a => …) s a)
  refine (X4.sum h5 (by simp [rows_def, h5]) s hs a ha).mono ?_ (le_of_eq ?_)
  · simp only [gather_eq, ok5.1, Eng.Data.sum_range_mul, Nat.lt_one_iff.1 hs, zero_mul, zero_add, ← mul_sum]
  --> ⊢ (fun s a => ∑ k ∈ range (fan 2), (∑ k_1 ∈ range (fan 1), (∑ k_2 ∈ range (fan 0), (↑(C.scale sc a) * (↑(rs (nq + (((s * fan 2 + k) * fan 1 + k_1) * fan 0 + k_2)) a) / 67108864 * (2 * E + fs_eps) + fs_kappa) + 1 / 2 ^ 61) + fs_eps) + fs_eps) + fs_eps) s a = … s a
  · simp only [column_def, Nat.cast_sum, sums_def, ok5.1, Eng.Data.sum_range_mul, Nat.lt_one_iff.1 hs, zero_mul, zero_add, sum_add_distrib,
      ← mul_sum, ← sum_mul, ← sum_div, sum_const, card_range, nsmul_eq_mul, eps_eq]
    push_cast
    ring

theorem spread (X : Holds C t 1 (fun _ => y) fun _ _ => E) (hE : 0 ≤ E + fs_eps) (h1 : At lo hi (t + 1) 3 7 0 0 0 0 t := by decide)
    (h2 : At lo hi (t + 2) 8 0 0 0 0 0 (t + 1) := by decide) :
    Holds C (t + 2) q (fun s a => (-1) ^ neg 1 s (odd a) * spread y s a) fun s a => rs (nq + idx 1 s) a / 67108864 * (E + fs_eps) + fs_eps := by
  have X1 : Holds C (t + 1) 8 (fun s a => (-1) ^ (s % 2 * odd a) * y a) fun _ _ => E + fs_eps := fun s hs a ha => by
    --> s : ℕ;  hs : s < 8;  a : ℕ;  ha : a < chi
    --> ⊢ Rep (C.get (t + 1) s a) ((fun s a => (-1) ^ (s % 2 * odd a) * y a) s a) ((fun x x_1 => E + fs_eps) s a)
    simpa using C.sum h1 (by decide) (s := s) (by simpa [rows_def, h1]) ha (R := 1) (by simp [terms_def, h1]) (y := fun _ => (-1) ^ (s % 2 * odd a))
      (fun k _ => by simpa [term_K_def, h1] using coef ok3.2.1 (e := s % 2 * odd a) (by obtain h | h := s.mod_two_eq_zero_or_one <;> simp only [h, zero_mul, one_mul, two_pos, odd_lt]))
      (fun _ => rfl) fun k _ => X 0 one_pos a ha
  --> X1 : Holds C (t + 1) 8 (fun s a => (-1) ^ (s % 2 * odd a) * y a) fun x x_1 => E + fs_eps
  intro s hs a ha
  --> s : ℕ;  hs : s < q;  a : ℕ;  ha : a < chi  ⊢ Rep (C.get (t + 2) s a) (… s a) ((fun s a => …) s a)
  refine (C.pass h2 (by simpa [rows_def, h2]) ha (X1 (if mir 1 s < s then 1 else 0) (by split_ifs <;> decide)) (nq + idx 1 s)
    (by simp [describe_def, h2])).unscaled.mono ?_ (add_le_add_left (rowE_const ha hE) _)
  --> ⊢ ∑ b ∈ range chi, mat (nq + idx 1 s) a b * (fun s a => (-1) ^ (s % 2 * odd a) * y a) (if mir 1 s < s then 1 else 0) b = … s a
  beta_reduce
  --> ⊢ ∑ b ∈ range chi, mat (nq + idx 1 s) a b * ((-1) ^ ((if mir 1 s < s then 1 else 0) % 2 * odd b) * y b) = …
  rw [spread_eq, ← mul_assoc, ← mul_pow]
  --> ⊢ … = (-1 * -1) ^ neg 1 s (odd a) * ∑ b ∈ range chi, mat (nq + idx 1 s) a b * (((-1) ^ if mir 1 s < s then odd b else 0) * y b)
  split_ifs <;> simp

end Holds

end BC.Fast
end

section -- BC.Fast.Test
/-! The rounding errors of the products with the residuals, and the random tests. -/

namespace BC.Fast

open Finset Numerics Vars
open Eng (Fam)
open scoped Matrix

variable {I J : Type} [Fintype I] [Fintype J] {f g : I → ℝ} {E F : ℝ}

def L2 (f : I → ℝ) (E : ℝ) : Prop := √(∑ i, f i ^ 2) ≤ E

namespace L2

theorem nonneg (h : L2 f E) : 0 ≤ E := (Real.sqrt_le_iff.1 h).1

theorem sq_le (h : L2 f E) : ∑ i, f i ^ 2 ≤ E ^ 2 := (Real.sqrt_le_iff.1 h).2

theorem le (h : L2 f E) (i) : f i ≤ E := (Real.le_sqrt_of_sq_le (single_le_sum (fun i _ => sq_nonneg (f i)) (mem_univ i))).trans h

theorem of_eq {k} {f : ℕ → ℝ} (h : E = √(∑ i ∈ range k, f i ^ 2)) : L2 (fun i : Fin k => f i) E := by rw [L2, h, sum_range]

theorem congr (h : L2 f E) (hf : ∀ i, f i = g i) (hE : E = F) : L2 g F := funext hf ▸ hE ▸ h

theorem dot (hf : L2 f E) (hg : L2 g F) : ∑ i, f i * g i ≤ E * F :=
  (Real.sum_mul_le_sqrt_mul_sqrt ..).trans (mul_le_mul hf hg (Real.sqrt_nonneg _) hf.nonneg)

theorem add (hf : L2 f E) (hg : L2 g F) : L2 (fun i => f i + g i) (E + F) := by
  refine Real.sqrt_le_iff.2 ⟨add_nonneg hf.nonneg hg.nonneg, ?_⟩
  --> ⊢ ∑ i, (fun i => f i + g i) i ^ 2 ≤ (E + F) ^ 2
  simp only [add_sq, sum_add_distrib, mul_assoc, ← mul_sum]
  --> ⊢ ∑ x, f x ^ 2 + 2 * ∑ i, f i * g i + ∑ x, g x ^ 2 ≤ E ^ 2 + 2 * (E * F) + F ^ 2
  grw [hf.sq_le, hg.sq_le, hf.dot hg]

theorem smul (hf : L2 f E) (hF : 0 ≤ F) : L2 (fun i => F * f i) (F * E) := by
  refine Real.sqrt_le_iff.2 ⟨mul_nonneg hF hf.nonneg, ?_⟩
  --> ⊢ ∑ i, (fun i => F * f i) i ^ 2 ≤ (F * E) ^ 2
  simp only [mul_pow, ← mul_sum]
  --> ⊢ F ^ 2 * ∑ i, f i ^ 2 ≤ F ^ 2 * E ^ 2
  grw [hf.sq_le]

theorem sum {f : J → I → ℝ} {E : J → ℝ} (h : ∀ j, L2 (f j) (E j)) : L2 (fun i => ∑ j, f j i) (∑ j, E j) := by
  induction (univ : Finset J) using cons_induction with
  --> ⊢ L2 (fun i => ∑ j ∈ ∅, f j i) (∑ j ∈ ∅, E j)
  | empty => simp [L2]
  --> j : J;  s✝ : Finset J;  h✝ : j ∉ s✝;  ih : L2 (fun i => ∑ j ∈ s✝, f j i) (∑ j ∈ s✝, E j)
  --> ⊢ L2 (fun i => ∑ j ∈ cons j s✝ h✝, f j i) (∑ j ∈ cons j s✝ h✝, E j)
  | cons j _ _ ih => simpa only [sum_cons] using (h j).add ih

theorem one : L2 (fun _ : I => 1) √(Fintype.card I) := by simp [L2]

theorem rows {e : I → J → ℝ} (h : ∀ i, L2 (e i) |f i|) (hf : L2 f E) : L2 (fun p : I × J => e p.1 p.2) E :=
  (Real.sqrt_le_sqrt ((Fintype.sum_prod_type _).trans_le (sum_le_sum fun i _ => sq_abs (f i) ▸ (h i).sq_le))).trans hf

theorem prod {g : J → ℝ} (hf : L2 f E) (hg : L2 g F) : L2 (fun p : I × J => f p.1 * g p.2) (E * F) := by
  simp only [L2, Fintype.sum_prod_type, mul_pow, ← sum_mul_sum]
  --> ⊢ √((∑ i, f i ^ 2) * ∑ j, g j ^ 2) ≤ E * F
  exact (Real.sqrt_mul (by positivity) _).trans_le (mul_le_mul hf hg (Real.sqrt_nonneg _) hf.nonneg)

end L2

variable [Run] {lo hi t s a : ℕ} {C : Tape lo hi} {x : Fam} {y : ℕ → ℝ}

theorem l2_one : L2 (fun _ : Fin chi => 1) root := by simp [L2, root_def]

theorem l2_rho (i) : L2 (fun a : Fin chi => c a * (rs i a / 67108864)) (rho i) :=
  ((L2.of_eq (f := fun a => c a * rs i a) rfl).smul (F := 1 / 67108864) (by norm_num)).congr (fun _ => by ring) (by rw [rho_def]; /-> ⊢ 1 / 67108864 * √(∑ i_1 ∈ range chi, (c i_1 * ↑(rs i i_1)) ^ 2) = √(∑ a ∈ range chi, (c a * ↑(rs i a)) ^ 2) / 67108864 -/ ring)

theorem L2.rowE (h : L2 (fun a : Fin chi => y a) E) (i) : L2 (fun a : Fin chi => rowE i y a) (fro i * E) := by
  obtain ⟨h0, h1⟩ := Real.sqrt_le_iff.1 (le_fro (close_mat i))
  --> h0 : 0 ≤ fro i;  h1 : ∑ a ∈ range chi, ∑ b ∈ range chi, mat i a b ^ 2 ≤ fro i ^ 2
  refine Real.sqrt_le_iff.2 ⟨mul_nonneg h0 h.nonneg, ?_⟩
  --> ⊢ ∑ i_1, (fun a => Fast.rowE i y ↑a) i_1 ^ 2 ≤ (fro i * E) ^ 2
  grw [mul_pow, ← h1, ← h.sq_le, sum_mul]
  --> ⊢ … ≤ ∑ i_1 ∈ range chi, (∑ b ∈ range chi, mat i i_1 b ^ 2) * ∑ i, y ↑i ^ 2
  simp only [Fast.rowE, sum_range, ← sq_abs (mat ..)]
  --> ⊢ ∑ x, (∑ i_1, |mat i ↑x ↑i_1| * y ↑i_1) ^ 2 ≤ ∑ i_1, (∑ i_2, |mat i ↑i_1 ↑i_2| ^ 2) * ∑ i, y ↑i ^ 2
  exact sum_le_sum fun _ _ => sum_mul_sq_le_sq_mul_sq ..

noncomputable def cornerE (E : ℝ) (s : ℕ) : ℕ → ℝ := rowE (idx 0 s) fun a => c a * (rs (idx 0 s) a / 67108864 * E + fs_eps) + fs_eps

theorem l2_corner (hE : 0 ≤ E) (s : Fin q) :
    L2 (fun a : Fin chi => gn_w n s * cornerE E s a) (wf s * (rho (idx 0 s) * E + fs_eps * (c_norm + root))) := by
  rw [wf_def, mul_assoc]
  --> ⊢ L2 … (gn_w n ↑s * (fro (idx 0 ↑s) * …))
  exact (L2.rowE ((((l2_rho (idx 0 s)).smul hE).add (((L2.of_eq c_norm_def).add l2_one).smul eps_pos.le)).congr (fun _ => by ring) (by ring)) _).smul
    (w_nonneg s.2)

theorem Holds.corner (X : Holds C t q x fun _ _ => E) (hE : 0 ≤ E) (sc) (h1 : At lo hi (t + 1) 6 0 0 0 0 0 t := by decide)
    (h2 : At lo hi (t + 2) 5 0 0 0 0 0 (t + 1) := by decide) (h3 : At lo hi (t + 3) 6 0 0 0 0 sc (t + 2) := by decide) :
    Holds C (t + 3) q (fun s a => C.scale sc a * Fast.passE (Eng.diag c (Fast.passE x)) s a) fun s a => C.scale sc a * (cornerE E s a + fs_kappa) + 1 / 2 ^ 61 :=
  (((X.passE 0 h1).unscaled.mono fun _ _ _ ha => add_le_add_left (rowE_const ha hE) _).diag _ h2).passE sc h3

theorem Sa_pos (a) : (0 : ℝ) < Sa a := Nat.cast_pos.2 (Sa_def a ▸ le_max_left 1 _)

theorem res2_steps {C : Tape 7 31} (X : Holds C 7 q x fun _ _ => 0) : ∃ e, L2 e eta2 ∧ ∀ p : Fin q × Fin chi,
    Rep (C.get 31 p.1 p.2) (C.S * (res2t *ᵥ fun p => x p.1 p.2) p) (C.S * (e p + fs_kappa) + 1 / 2 ^ 61) := by
  have e0 := eps_pos.le
  --> e0 : 0 ≤ fs_eps
  have e1 : 0 ≤ fs_eps * (1 + √(r 2) * (1 + √(r 1))) := by positivity
  have r0 (kind f i) : 0 ≤ rowSum kind f i := sum_nonneg fun _ _ => abs_nonneg _
  have e2 : 0 ≤ mid_e := by
    rw [mid_e_def, corner_e_def, W_def, sum_range, sum_range]
    --> ⊢ 0 ≤ ∑ i, wf ↑i * (rho (idx 0 ↑i) * (fs_eps * (1 + √↑(r 2) * (1 + √↑(r 1)))) + fs_eps * (c_norm + root)) + fs_eps * (∑ i, gn_w n ↑i + 1 + ↑(r 2 * (1 + r 1)))
    positivity [univ.sum_nonneg fun s _ => (l2_corner e1 s).nonneg, univ.sum_nonneg fun (s : Fin q) _ => w_nonneg s.2]
  have X13 := (((X.kron 0).mono fun s hs a _ => by
    --> s : ℕ;  hs : s < q;  a : ℕ;  x✝ : a < chi
    --> ⊢ (∑ u ∈ range q, |tensor (Km 0) s u| * if 0 = 0 then 0 else |gn_w n u| * 0) + (1 + rowSum 0 2 (dig 2 s) * (1 + rowSum 0 1 (dig 1 s))) * fs_eps ≤ fs_eps * (1 + √↑(r 2) * (1 + √↑(r 1)))
    simp only [if_true, mul_zero, sum_const_zero, zero_add]
    --> ⊢ (1 + rowSum 0 2 (dig 2 s) * (1 + rowSum 0 1 (dig 1 s))) * fs_eps ≤ fs_eps * (1 + √↑(r 2) * (1 + √↑(r 1)))
    grw [row_ut (f := 1) (by decide) hs, row_ut (by decide) hs, mul_comm]
    --> ⊢ 0 ≤ rowSum 0 2 (dig 2 s)
    apply r0).corner e1 0).unscaled
  --> X13 : Holds C (7 + 3 + 3) q (passE (Eng.diag c (passE ((if 0 = 2 then id else twist) (kron (Km 0) (if 0 = 0 then x else Eng.scale (gn_w n) (twist x))))))) fun s a => cornerE (fs_eps * (1 + √↑(r 2) * (1 + √↑(r 1)))) s a + fs_eps
  have X22 := (((X13.kron 1).mono fun s hs a ha => by
    --> s : ℕ;  hs : s < q;  a : ℕ;  ha : a < chi
    --> ⊢ (∑ u ∈ range q, |tensor (Km 1) s u| * if 1 = 0 then cornerE (fs_eps * (1 + √↑(r 2) * (1 + √↑(r 1)))) u a + fs_eps else |gn_w n u| * (cornerE (fs_eps * (1 + √↑(r 2) * (1 + √↑(r 1)))) u a + fs_eps)) + (1 + rowSum 1 2 (dig 2 s) * (1 + rowSum 1 1 (dig 1 s))) * fs_eps ≤ mid_e
    simp only [one_ne_zero, if_false, mid_e_def, corner_e_def, add_assoc W, mul_add _ W]
    --> ⊢ ∑ x ∈ range q, |tensor (Km 1) s x| * (|gn_w n x| * (cornerE … x a + fs_eps)) + … ≤ ∑ s ∈ range q, wf s * (rho (idx 0 s) * (fs_eps * (1 + √↑(r 2) * (1 + √↑(r 1)))) + fs_eps * (c_norm + root)) + (fs_eps * W + fs_eps * (1 + ↑(r 2 * (1 + r 1))))
    rw [W_def, mul_sum, ← add_assoc, ← sum_add_distrib]
    --> ⊢ … ≤ ∑ x ∈ range q, (wf x * (rho (idx 0 x) * … + fs_eps * (c_norm + root)) + fs_eps * gn_w n x) + fs_eps * (1 + ↑(r 2 * (1 + r 1)))
    refine add_le_add (sum_le_sum fun u hu => ?_) (by grw [row_b (f := 1) (by decide) (by decide), row_b (by decide) (by decide)]; /-> ⊢ (1 + ↑(r 2) * (1 + ↑(r 1))) * fs_eps ≤ fs_eps * (1 + ↑(r 2 * (1 + r 1))) -/ exacts [by simp [mul_comm], r0 ..])
    --> u : ℕ;  hu : u ∈ range q
    --> ⊢ |tensor (Km 1) s u| * (|gn_w n u| * (cornerE … u a + fs_eps)) ≤ wf u * (rho (idx 0 u) * … + fs_eps * (c_norm + root)) + fs_eps * gn_w n u
    have h := l2_corner e1 ⟨u, mem_range.1 hu⟩
    --> h : L2 (fun a => gn_w n ↑⟨u, ⋯⟩ * cornerE (fs_eps * (1 + √↑(r 2) * (1 + √↑(r 1)))) ↑⟨u, ⋯⟩ ↑a) (wf ↑⟨u, ⋯⟩ * (rho (idx 0 ↑⟨u, ⋯⟩) * (fs_eps * (1 + √↑(r 2) * (1 + √↑(r 1)))) + fs_eps * (c_norm + root)))
    have w0 := w_nonneg (mem_range.1 hu)
    --> w0 : 0 ≤ gn_w n u
    grw [abs_of_nonneg w0, mul_add (gn_w n u), h.le ⟨a, ha⟩, mul_comm (gn_w n u)]
    --> ⊢ |tensor (Km 1) s u| * (wf ↑⟨u, ⋯⟩ * (rho (idx 0 ↑⟨u, ⋯⟩) * … + fs_eps * (c_norm + root)) + fs_eps * gn_w n u) ≤ …
    refine mul_le_of_le_one_left (add_nonneg h.nonneg (mul_nonneg e0 w0)) ?_
    --> ⊢ |tensor (Km 1) s u| ≤ 1
    grw [tensor, abs_mul, abs_mul, Km_le, Km_le, Km_le] <;> norm_num).corner e2 1).kron 2
  have X23 := (X.diag 23).mono (e' := fun _ _ => fs_eps) (by simp)
  --> X23 : Holds C 23 q (Eng.diag c x) fun x x_1 => fs_eps
  have e3 : 0 ≤ fs_eps * (3 * col_max / 67108864 + sums) := by positivity
  have X28 := ((X23.gather e0 0).mono (e' := fun _ _ => fs_eps * (3 * col_max / 67108864 + sums) - fs_eps) fun _ _ a ha => by
    --> x✝¹ : ℕ;  x✝ : x✝¹ < 1;  a : ℕ;  ha : a < chi
    --> ⊢ ↑(C.scale 0 a) * (↑(column a) / 67108864 * (2 * fs_eps + fs_eps) + ↑na * fs_kappa) + (↑sums - 1) * fs_eps - ↑na * fs_kappa ≤ fs_eps * (3 * ↑col_max / 67108864 + ↑sums) - fs_eps
    grw [(ok7.2 a ha).1, Tape.scale, Nat.cast_one]
    --> ⊢ 1 * (↑col_max / 67108864 * (2 * fs_eps + fs_eps) + ↑na * fs_kappa) + (↑sums - 1) * fs_eps - ↑na * fs_kappa ≤ …
    linarith only)
  --> X28 : Holds C (23 + 5) 1 (fun x_1 a => ↑(C.scale 0 a) * gather (Eng.diag c x) a) fun x x_1 => fs_eps * (3 * ↑col_max / 67108864 + ↑sums) - fs_eps
  have X31 := X22.output (X28.spread (by rwa [sub_add_cancel])) 31 0 0 1 7 (rows_def 31) place_zero.1
  have inv := L2.of_eq inv_norm_def
  --> inv : L2 (fun i => 1 / ↑(Sa ↑i)) inv_norm
  have L1 := L2.sum fun s : Fin q => L2.prod (f := fun α : Fin q => |tensor (Km 2) α s|) (E := 1)
    (by simpa only [L2, sq_abs, Real.sqrt_le_one, sum_range] using col_U s.2)
    ((l2_corner e2 s).add (((l2_one.smul kappa_pos.le).add (inv.smul e0)).smul (w_nonneg s.2)))
  --> L1 : L2 (fun i => ∑ j, |tensor (Km 2) ↑i.1 ↑j| * (gn_w n ↑j * cornerE mid_e ↑j ↑i.2 + gn_w n ↑j * (fs_kappa * 1 + fs_eps * (1 / ↑(Sa ↑i.2))))) (∑ j, 1 * (wf ↑j * (rho (idx 0 ↑j) * mid_e + fs_eps * (c_norm + root)) + gn_w n ↑j * (fs_kappa * root + fs_eps * inv_norm)))
  have L3 := L2.prod (Real.sqrt_le_sqrt ((sum_range _).ge.trans row_u)) (inv.smul e0)
  --> L3 : L2 (fun p => (1 + rowSum 2 2 (dig 2 ↑p.1) * (1 + rowSum 2 1 (dig 1 ↑p.1))) * (fs_eps * (1 / ↑(Sa ↑p.2)))) (√(↑q * (1 + √↑(r 2) * (1 + √↑(r 1))) ^ 2) * (fs_eps * inv_norm))
  have L4 := ((L2.rows (fun s : Fin q => (l2_rho (nq + idx 1 s)).trans (le_abs_self _)) (L2.of_eq (f := fun s => rho (nq + idx 1 s)) rfl)).smul e3).add
    ((L2.one.prod (L2.of_eq c_norm_def)).smul e0)
  --> L4 : L2 (fun i => fs_eps * (3 * ↑col_max / 67108864 + ↑sums) * (c ↑i.2 * (↑(rs (nq + idx 1 ↑i.1) ↑i.2) / 67108864)) + fs_eps * (1 * c ↑i.2)) (fs_eps * (3 * ↑col_max / 67108864 + ↑sums) * √(∑ i ∈ range q, rho (nq + idx 1 i) ^ 2) + fs_eps * (√↑(Fintype.card (Fin q)) * c_norm))
  refine ⟨_, ((L1.add L3).add L4).congr (fun _ => rfl) ?_, fun p => (X31 _ p.1.2 _ p.2.2).mono (congrArg _ ?_) ?_⟩ <;> clear * -
  --> ⊢ ∑ j, 1 * (wf ↑j * (rho (idx 0 ↑j) * mid_e + fs_eps * (c_norm + root)) + gn_w n ↑j * (fs_kappa * root + fs_eps * inv_norm)) + √(↑q * (1 + √↑(r 2) * (1 + √↑(r 1))) ^ 2) * (fs_eps * inv_norm) + (fs_eps * (3 * ↑col_max / 67108864 + ↑sums) * √(∑ i ∈ range q, rho (nq + idx 1 i) ^ 2) + fs_eps * (√↑(Fintype.card (Fin q)) * c_norm)) = eta2
  · rw [eta2_def, corner_e_def, W_def, Real.sqrt_mul q.cast_nonneg, Real.sqrt_sq (by positivity)]
    --> ⊢ … + √↑q * (1 + √↑(r 2) * (1 + √↑(r 1))) * (fs_eps * inv_norm) + … = ∑ s ∈ range q, wf s * (rho (idx 0 s) * mid_e + fs_eps * (c_norm + root)) + (fs_kappa * ∑ s ∈ range q, gn_w n s) * root + fs_eps * inv_norm * (∑ s ∈ range q, gn_w n s + √↑q * (1 + √↑(r 2) * (1 + √↑(r 1)))) + fs_eps * (√(∑ s ∈ range q, rho (nq + idx 1 s) ^ 2) * (↑(3 * col_max) / 67108864 + ↑sums) + c_norm * √↑q)
    simp only [sum_range, one_mul, sum_add_distrib, ← sum_mul, Fintype.card_fin, Nat.cast_mul]
    ring
  --> p : Fin q × Fin chi  ⊢ (long)
  · simp only [res2t_mulVec, Nat.reduceEqDiff, if_true, if_false, id, kron_eq _ _ p.1.2, mul_sum, Tape.scale, mulG]
    refine congrArg₂ _ (sum_congr rfl fun s _ => ?_) (by simp [mul_mul_mul_comm _ (c _), ← mul_pow])
    --> s : ℕ;  x✝ : s ∈ range q  ⊢ (long)
    simp only [Eng.scale, twist]
    field [(Sa_pos p.2).ne']
  --> p : Fin q × Fin chi  ⊢ (long)
  · gcongr _ * (?_ + ?_ + _) + _
    · simp only [Nat.reduceEqDiff, if_false, sum_range, abs_of_nonneg (w_nonneg (Fin.is_lt _)), mul_add (1 / (Sa _ : ℝ)), mul_sum]
      refine add_le_add (sum_le_sum fun s _ => ?_) (by linarith only)
      --> s : Fin q;  x✝ : s ∈ univ
      --> ⊢ 1 / ↑(Sa ↑p.2) * (|tensor (Km 2) ↑p.1 ↑s| * (gn_w n ↑s * (↑(C.scale 1 ↑p.2) * (cornerE mid_e ↑s ↑p.2 + fs_kappa) + 1 / 2 ^ 61))) ≤ |tensor (Km 2) ↑p.1 ↑s| * (gn_w n ↑s * cornerE mid_e ↑s ↑p.2 + gn_w n ↑s * (fs_kappa * 1 + fs_eps * (1 / ↑(Sa ↑p.2))))
      have := w_nonneg s.2
      --> this : 0 ≤ gn_w n ↑s
      grw [show 1 / 2 ^ 61 ≤ fs_eps by linarith only [eps_eq, kappa_pos], Tape.scale]
      --> ⊢ 1 / ↑(Sa ↑p.2) * (|tensor (Km 2) ↑p.1 ↑s| * (gn_w n ↑s * (↑(Sa ↑p.2) * (cornerE mid_e ↑s ↑p.2 + fs_kappa) + fs_eps))) ≤ …
      exact le_of_eq (by field [(Sa_pos p.2).ne'])
    --> ⊢ c ↑p.2 ^ (0 + 1) * (↑(rs (nq + idx 1 ↑p.1) ↑p.2) / 67108864 * (fs_eps * (3 * ↑col_max / 67108864 + ↑sums) - fs_eps + fs_eps) + fs_eps) ≤ fs_eps * (3 * ↑col_max / 67108864 + ↑sums) * (c ↑p.2 * (↑(rs (nq + idx 1 ↑p.1) ↑p.2) / 67108864)) + fs_eps * (1 * c ↑p.2)
    · linarith only

theorem res0_steps {C : Tape 32 41} (X : Holds C 32 1 (fun _ => y) fun _ _ => 0) : ∃ e, L2 e eta0 ∧ ∀ a : Fin chi,
    Rep (C.get 41 0 a) (C.S * (trial.res0 *ᵥ fun a => y a) a) (C.S * (e a + fs_kappa) + 1 / 2 ^ 61) := by
  have e0 := eps_pos.le
  --> e0 : 0 ≤ fs_eps
  have X35 := (X.spread (by positivity)).diag2.mono (e' := fun _ _ => 3.25 * fs_eps) fun s hs a ha => by
    --> s : ℕ;  hs : s < q;  a : ℕ;  ha : a < chi
    --> ⊢ c a ^ 2 * (↑(rs (nq + idx 1 s) a) / 67108864 * (0 + fs_eps) + fs_eps) + fs_eps ≤ 3.25 * fs_eps
    have := c_nonneg ha
    --> this : 0 ≤ c a
    grw [rs_le (Nat.add_lt_add_left (idx1_lt hs) _) ha, c_le_one ha]
    --> ⊢ 1 ^ 2 * (1.25 * (0 + fs_eps) + fs_eps) + fs_eps ≤ 3.25 * fs_eps
    linarith only
  --> X35 : Holds C (32 + 2 + 1) q (Eng.diag (fun x => c x ^ 2) (spread y)) fun x x_1 => 3.25 * fs_eps
  have X41 := (X35.gather (by positivity) 1).output X 41 6 1 0 32 (rows_def 41) place_zero.2
  --> X41 : Holds C 41 1 (fun s a => ↑C.S * (1 / ↑(Sa a) * (↑(C.scale 1 a) * gather (Eng.diag (fun x => c x ^ 2) (spread y)) a) - (-1) ^ (0 * neg 1 s (odd a)) * c a ^ (1 + 1) * y a)) fun s a => ↑C.S * (1 / ↑(Sa a) * (↑(C.scale 1 a) * (↑(column a) / 67108864 * (2 * (3.25 * fs_eps) + fs_eps) + ↑na * fs_kappa) + (↑sums - 1) * fs_eps - ↑na * fs_kappa) + c a ^ (1 + 1) * 0 + fs_kappa) + 1 / 2 ^ 61
  refine ⟨_, (((((L2.of_eq (f := fun a => column a) rfl).smul (F := 7.5 / 67108864) (by norm_num)).add
    ((L2.of_eq inv_norm_def).smul sums.cast_nonneg)).smul e0).add (l2_one.smul (mul_nonneg kappa_pos.le na.cast_nonneg))).congr (fun _ => rfl)
    (by rw [eta0_def]; ring), fun a => (X41 _ one_pos _ a.2).mono (congrArg _ ?_) ?_⟩ <;> clear * - e0
  --> a : Fin chi
  --> ⊢ 1 / ↑(Sa ↑a) * (↑(C.scale 1 ↑a) * gather (Eng.diag (fun x => c x ^ 2) (spread y)) ↑a) - (-1) ^ (0 * neg 1 0 (odd ↑a)) * c ↑a ^ (1 + 1) * y ↑a = (trial.res0 *ᵥ fun a => y ↑a) a
  · rw [res0_mulVec, Tape.scale]
    --> ⊢ 1 / ↑(Sa ↑a) * (↑(Sa ↑a) * …) - … = gather (Eng.diag (fun x => c x ^ 2) (spread y)) ↑a - c ↑a ^ 2 * y ↑a
    field [(Sa_pos a).ne']
  --> a : Fin chi
  --> ⊢ (fun s a => ↑C.S * (1 / ↑(Sa a) * (↑(C.scale 1 a) * (↑(column a) / 67108864 * (2 * (3.25 * fs_eps) + fs_eps) + ↑na * fs_kappa) + (↑sums - 1) * fs_eps - ↑na * fs_kappa) + c a ^ (1 + 1) * 0 + fs_kappa) + 1 / 2 ^ 61) 0 ↑a ≤ ↑C.S * (fs_eps * (7.5 / 67108864 * ↑(column ↑a) + ↑sums * (1 / ↑(Sa ↑a))) + fs_kappa * ↑na * 1 + fs_kappa) + 1 / 2 ^ 61
  · beta_reduce
    --> ⊢ ↑C.S * (1 / ↑(Sa ↑a) * (↑(C.scale 1 ↑a) * (↑(column ↑a) / 67108864 * (2 * (3.25 * fs_eps) + fs_eps) + ↑na * fs_kappa) + (↑sums - 1) * fs_eps - ↑na * fs_kappa) + c ↑a ^ (1 + 1) * 0 + fs_kappa) + 1 / 2 ^ 61 ≤ …
    grw [sub_le_self _ (mul_nonneg na.cast_nonneg kappa_pos.le), sub_le_self _ zero_le_one, Tape.scale]
    --> ⊢ ↑C.S * (1 / ↑(Sa ↑a) * (↑(Sa ↑a) * … + ↑sums * fs_eps) + c ↑a ^ (1 + 1) * 0 + fs_kappa) + 1 / 2 ^ 61 ≤ …
    exact le_of_eq (by norm_num only; /-> ⊢ ↑C.S * (1 / ↑(Sa ↑a) * (↑(Sa ↑a) * (↑(column ↑a) / 67108864 * (2 * (13 / 4 * fs_eps) + fs_eps) + ↑na * fs_kappa) + ↑sums * fs_eps) + c ↑a ^ 2 * 0 + fs_kappa) + 1 / 2305843009213693952 = ↑C.S * (fs_eps * (15 / 134217728 * ↑(column ↑a) + ↑sums * (1 / ↑(Sa ↑a))) + fs_kappa * ↑na * 1 + fs_kappa) + 1 / 2305843009213693952 -/ field [(Sa_pos a).ne'])

/-! ### The tests -/

omit [Run] in
theorem of_over {n k} (h : fs_over n k E F = 0) : E ≤ F := zero_ne_one.ite_eq_left_iff.1 h

omit [Run] in
theorem norm_le {w : I → ℕ} (h : (∑ i, (fs_dist (w i) / 17179869184 + 1) ^ 2 : ℕ) / 4503599627370496 ≤ min E 50) :
    (∀ i, w i < NAN) ∧ ∑ i, fs_val (w i) ^ 2 ≤ E := by
  rw [Nat.cast_sum, sum_div] at h
  --> h : ∑ i, ↑((fs_dist (w i) / 17179869184 + 1) ^ 2) / 4503599627370496 ≤ min E 50
  replace h := le_min_iff.1 <| h.trans' <| sum_le_sum (f := fun i => fs_val (w i) ^ 2) fun i _ => by
    --> i : I;  x✝ : i ∈ univ
    --> ⊢ fs_val (w i) ^ 2 ≤ ↑((fs_dist (w i) / 17179869184 + 1) ^ 2) / 4503599627370496
    rw [← sq_abs, abs_val]
    --> ⊢ (↑(fs_dist (w i)) / 1152921504606846976) ^ 2 ≤ ↑((fs_dist (w i) / 17179869184 + 1) ^ 2) / 4503599627370496
    nth_grw 1 [(Nat.lt_mul_div_succ (fs_dist (w i)) (by norm_num : 0 < 17179869184)).le]
    --> ⊢ (↑(17179869184 * (fs_dist (w i) / 17179869184 + 1)) / 1152921504606846976) ^ 2 ≤ …
    push_cast
    --> ⊢ (17179869184 * (↑(fs_dist (w i) / 17179869184) + 1) / 1152921504606846976) ^ 2 ≤ (↑(fs_dist (w i) / 17179869184) + 1) ^ 2 / 4503599627370496
    linarith only
  --> h : ∑ i, fs_val (w i) ^ 2 ≤ E ∧ ∑ i, fs_val (w i) ^ 2 ≤ 50
  refine ⟨fun i => not_le.1 fun l => ?_, h.1⟩
  --> i : I;  l : 18446744073709551615 ≤ w i  ⊢ False
  have h1 := (single_le_sum (fun i _ => sq_nonneg (fs_val (w i))) (mem_univ i)).trans h.2
  --> h1 : fs_val (w i) ^ 2 ≤ 50
  grw [← show 14.5 ≤ fs_val (w i) by grw [fs_val, ← l]; norm_num] at h1
  --> h1 : 14.5 ^ 2 ≤ 50
  norm_num at h1

/-- One run multiplies its input by `S • B`. -/
def Runs (lo hi N : ℕ) (B : Matrix I I ℝ) (ix : I → ℕ) (E : ℝ) : Prop :=
  ∀ (C : Tape lo hi) (y : ℕ → ℝ), (∀ p < N, Rep (C.X (C.shift + p)) (y p) 0) →
    ∃ e, L2 e E ∧ ∀ i, Rep (C.X (C.shift + place hi + ix i)) (C.S * (B *ᵥ fun i => y (ix i)) i) (C.S * (e i + fs_kappa) + 1 / 2 ^ 61)

theorem runs2 : Runs 7 31 (q * chi) res2t (fun p => p.1 * chi + p.2) eta2 := fun C y h => by
  --> ⊢ ∃ e, L2 e eta2 ∧ ∀ (i : Fin q × Fin chi), Rep (C.X (C.shift + place 31 + (fun p => ↑p.1 * chi + ↑p.2) i)) (↑C.S * (res2t *ᵥ fun i => y ((fun p => ↑p.1 * chi + ↑p.2) i)) i) (↑C.S * (e i + fs_kappa) + 1 / 2 ^ 61)
  simpa only [Tape.get, add_assoc] using res2_steps (C := C) (x := fun s a => y (s * chi + a)) fun _ hs _ ha => by
    --> x✝¹ : ℕ;  hs : x✝¹ < q;  x✝ : ℕ;  ha : x✝ < chi
    --> ⊢ Rep (C.get 7 x✝¹ x✝) ((fun s a => y (s * chi + a)) x✝¹ x✝) ((fun x x_1 => 0) x✝¹ x✝)
    simpa only [Tape.get, place_zero, zero_add, add_assoc] using h _ (Eng.Data.pair_lt hs ha)

theorem runs0 : Runs 32 41 (1 * chi) trial.res0 Fin.val eta0 := fun C y h => by
  --> ⊢ ∃ e, L2 e eta0 ∧ ∀ (i : Fin chi), Rep (C.X (C.shift + place 41 + ↑i)) (↑C.S * (trial.res0 *ᵥ fun i => y ↑i) i) (↑C.S * (e i + fs_kappa) + 1 / 2 ^ 61)
  simpa only [Tape.get, zero_mul, add_zero] using res0_steps (C := C) (y := y) (by simpa [Holds, Tape.get, place_zero] using h)

theorem Runs.kry {B : Matrix I I ℝ} {ix : I → ℕ} {X input : ℕ → ℕ} {S R : ℕ} {η t1 t2 : ℝ} (runs : Runs lo hi (R * chi) B ix E)
    (π : I ≃ Fin (R * chi)) (he : ∀ i, π i = ix i) (h : IsTape X input (S / 2) (base lo) (place hi) (R * chi)) (hl : rows lo = R) (hh : rows hi = R)
    (hx : ∀ p, Rep (input p) (y p) 0) (hS : S % 2 = 0) (hη : S / 2 * (E / √(R * chi : ℕ) + fs_kappa) + fs_eps ≤ η)
    (n1 : (∑ p ∈ range (R * chi), (fs_dist (X (1 * place hi + p)) / 17179869184 + 1) ^ 2 : ℕ) / 4503599627370496 ≤ min t1 50)
    (n2 : (∑ p ∈ range (R * chi), (fs_dist (X (2 * place hi + p)) / 17179869184 + 1) ^ 2 : ℕ) / 4503599627370496 ≤ min t2 50)
    (h1 : lo ≤ hi ∧ hi < 42 ∧ fs_ty lo = 9 := by decide) (h3 : ∀ t ≤ hi, lo ≤ t → (if t < 32 then 7 else 32) = lo := by decide) :
    Plane.Kry B (fun i => y (ix i)) (S / 2) η t1 t2 := by
  simp only [sum_range, ← π.sum_comp, he] at n1 n2
  --> n1 : ↑(∑ x, (fs_dist (X (1 * place hi + ix x)) / 17179869184 + 1) ^ 2) / 4503599627370496 ≤ min t1 50
  --> n2 : ↑(∑ x, (fs_dist (X (2 * place hi + ix x)) / 17179869184 + 1) ^ 2) / 4503599627370496 ≤ min t2 50
  subst hl
  --> runs : Runs lo hi (rows lo * chi) B ix E;  π : I ≃ Fin (rows lo * chi)
  --> h : IsTape X input (S / 2) (base lo) (place hi) (rows lo * chi);  hh : rows hi = rows lo
  --> hη : ↑S / 2 * (E / √↑(rows lo * chi) + fs_kappa) + fs_eps ≤ η
  obtain ⟨x0, tapes⟩ := h.tapes h1 hh h3
  --> x0 : ∀ s < rows lo, ∀ a < chi, X (s * chi + a) = input (s * chi + a)
  --> tapes : ∀ k < 2, ∃ C, C.X = X ∧ C.shift = k * place hi ∧ C.S = S / 2
  have key (k) (hk : k < 2) (y : ℕ → ℝ) (hy : ∀ p < rows lo * chi, Rep (X (k * place hi + p)) (y p) 0) (ok : ∀ i, X ((k + 1) * place hi + ix i) < NAN) :
      ∑ i, (fs_val (X ((k + 1) * place hi + ix i)) - S / 2 * (B *ᵥ fun i => y (ix i)) i) ^ 2 ≤ Fintype.card I * η ^ 2 := by
    obtain ⟨C, e1, e2, e3⟩ := tapes k hk
    --> C : Tape lo hi;  e1 : C.X = X;  e2 : C.shift = k * place hi;  e3 : C.S = S / 2
    obtain ⟨e, l, H⟩ := runs C y (e1 ▸ e2 ▸ hy)
    --> e : I → ℝ;  l : L2 e E
    --> H : ∀ (i : I), Rep (C.X (C.shift + place hi + ix i)) (↑C.S * (B *ᵥ fun i => y (ix i)) i) (↑C.S * (e i + fs_kappa) + 1 / 2 ^ 61)
    rw [e1, e2, e3, ← add_one_mul, Nat.cast_div_charZero (Nat.dvd_of_mod_eq_zero hS), Nat.cast_ofNat] at H
    --> H : ∀ (i : I), Rep (X ((k + 1) * place hi + ix i)) (↑S / 2 * (B *ᵥ fun i => y (ix i)) i) (↑S / 2 * (e i + fs_kappa) + 1 / 2 ^ 61)
    rw [← Fintype.card_fin (_ * chi), ← Fintype.card_congr π] at hη
    --> hη : ↑S / 2 * (E / √↑(Fintype.card I) + fs_kappa) + fs_eps ≤ η
    clear * - H hη ok l
    cases isEmpty_or_nonempty I
    --> h✝ : IsEmpty I
    · simp
    --> h✝ : Nonempty I
    have L := ((l.add (L2.one.smul kappa_pos.le)).smul (F := S / 2) (by positivity)).add (L2.one.smul eps_pos.le)
    --> L : L2 (fun i => ↑S / 2 * (e i + fs_kappa * 1) + fs_eps * 1) (↑S / 2 * (E + fs_kappa * √↑(Fintype.card I)) + fs_eps * √↑(Fintype.card I))
    refine le_trans (sum_le_sum fun i _ => ?_) ((L2.sq_le (E := √(Fintype.card I) * η) (L.trans ?_)).trans_eq (by simp [mul_pow]))
    --> i : I;  x✝ : i ∈ univ  ⊢ … ≤ (↑S / 2 * (e i + fs_kappa * 1) + fs_eps * 1) ^ 2
    · have := abs_le.1 (H i (ok i))
      --> this : -(↑S / 2 * (e i + fs_kappa) + 1 / 2 ^ 61) ≤ fs_val (X ((k + 1) * place hi + ix i)) - ↑S / 2 * (B *ᵥ fun i => y (ix i)) i ∧ fs_val (X ((k + 1) * place hi + ix i)) - ↑S / 2 * (B *ᵥ fun i => y (ix i)) i ≤ ↑S / 2 * (e i + fs_kappa) + 1 / 2 ^ 61
      exact sq_le_sq' (by linarith only [this.1, eps_eq, kappa_pos]) (by linarith only [this.2, eps_eq, kappa_pos])
    --> ⊢ ↑S / 2 * (E + fs_kappa * √↑(Fintype.card I)) + fs_eps * √↑(Fintype.card I) ≤ √↑(Fintype.card I) * η
    · grw [← hη]
      --> ⊢ … ≤ √↑(Fintype.card I) * (↑S / 2 * (E / √↑(Fintype.card I) + fs_kappa) + fs_eps)
      exact le_of_eq (by field)
  refine ⟨_, _, key 0 two_pos y (fun p hp => ?_) (norm_le n1).1, key 1 one_lt_two (fun p => fs_val (X (1 * place hi + p)))
    (fun _ _ => Rep.exact _) (norm_le n2).1, (norm_le n1).2, (norm_le n2).2⟩
  --> p : ℕ;  hp : p < rows lo * chi  ⊢ Rep (X (0 * place hi + p)) (y p) 0
  rw [zero_mul, zero_add, show X p = input p from Nat.div_add_mod' p chi ▸ x0 _ (Fin.divNat ⟨p, hp⟩).2 _ (Fin.modNat ⟨p, hp⟩).2]
  --> ⊢ Rep (input p) (y p) 0
  exact hx p

theorem tested {gauss} {x : Fam} (h : verdict gauss = 0) (hx : ∀ col p, Rep (gauss col p) (x col p) 0) :
    (∀ col < gn_k n 0, Plane.Kry trial.res0 (x col ·) (gn_S n 0 / 2) (gn_t n 0 0) (gn_t n 0 1) (gn_t n 0 2)) ∧
    ∀ col < gn_k n 1, Plane.Kry res2t (fun p => x col (p.1 * chi + p.2)) (gn_S n 1 / 2) (gn_t n 1 0) (gn_t n 1 1) (gn_t n 1 2) := by
  delta verdict at h
  unlet h [rounding, tests]
  --> test : ℕ → ℕ → ℕ
  --> test_def : test = fun z col => have S := gn_S n z / 2; have g := base (if z = 0 then 32 else 7); have G := place (if z = 0 then 41 else 31); have N := size z; have norm := fun k => have x := ↑(∑ p ∈ range N, (fs_dist (fs_bad.X gauss chi odd Sa ln P LW TT cut A DS col S g G N (k * G + p)) / 17179869184 + 1) ^ 2) / 4503599627370496; fs_over n (20 + 40 * z + col % 10 * 4 + k) x (min (gn_t n z k) 50); norm 1 + norm 2
  simp only [Nat.add_eq_zero_iff, Nat.mul_eq_zero, sum_eq_zero_iff, mem_range, size_def] at h
  obtain ⟨⟨⟨-, r0⟩, r1⟩, h⟩ := h
  --> h : ∀ i < gn_k n 1 + gn_k n 0, (if i < gn_k n 1 then test 1 i else if i < gn_k n 1 + gn_k n 0 then test 0 (i - gn_k n 1) else 0) = 0
  --> r1 : gn_k n 1 = 0 ∨ (gn_S n 1 % 2 = 0 ∧ fs_over n (20 + 40 * 1) (↑(gn_S n 1) / 2 * (eta2 / √↑((if 1 = 0 then 1 else q) * chi) + fs_kappa) + fs_eps) (gn_t n 1 0) = 0) ∧ fs_over n 6 res2_e (gn_t n 1 3) = 0
  --> r0 : gn_k n 0 = 0 ∨ gn_S n 0 % 2 = 0 ∧ fs_over n (20 + 40 * 0) (↑(gn_S n 0) / 2 * (eta0 / √↑((if True then 1 else q) * chi) + fs_kappa) + fs_eps) (gn_t n 0 0) = 0
  refine ⟨fun col hc => ?_, fun col hc => ?_⟩
  --> col : ℕ;  hc : col < gn_k n 0
  --> ⊢ Plane.Kry trial.res0 (fun x_1 => x col ↑x_1) (↑(gn_S n 0) / 2) (gn_t n 0 0) (gn_t n 0 1) (gn_t n 0 2)
  · have h : test 0 col = 0 := by simpa [hc] using h (gn_k n 1 + col)
    simp only [test_def, size_def, Nat.add_eq_zero_iff, if_true] at h
    obtain ⟨hS, r⟩ := r0.resolve_left hc.pos.ne'
    --> hS : gn_S n 0 % 2 = 0
    --> r : fs_over n (20 + 40 * 0) (↑(gn_S n 0) / 2 * (eta0 / √↑((if True then 1 else q) * chi) + fs_kappa) + fs_eps) (gn_t n 0 0) = 0
    exact runs0.kry (finCongr (one_mul _).symm) (fun _ => rfl) (isTape gauss col _ _ _ _) (rows_def 32) (rows_def 41) (hx col) hS (of_over r) (of_over h.1) (of_over h.2)
  --> col : ℕ;  hc : col < gn_k n 1
  · have h := (if_pos hc).symm.trans (h col (Nat.lt_add_right _ hc))
    --> h : test 1 col = 0
    simp only [test_def, size_def, Nat.add_eq_zero_iff, one_ne_zero, if_false] at h
    obtain ⟨⟨hS, r⟩, -⟩ := r1.resolve_left hc.pos.ne'
    --> hS : gn_S n 1 % 2 = 0
    --> r : fs_over n (20 + 40 * 1) (↑(gn_S n 1) / 2 * (eta2 / √↑((if 1 = 0 then 1 else q) * chi) + fs_kappa) + fs_eps) (gn_t n 1 0) = 0
    exact runs2.kry finProdFinEquiv (by simp [add_comm, mul_comm]) (isTape gauss col _ _ _ _) (rows_def 7) (rows_def 31) (hx col) hS (of_over r) (of_over h.1) (of_over h.2)

end BC.Fast
end

section -- BC.Fast.Outer
/-! From the program's one assertion to a `Run` for each instance. -/

namespace BC.Fast

open Finset Numerics

variable {d : Chance.Draw} {n : ℕ}

noncomputable def gauss (d : Chance.Draw) (col i : ℕ) : ℕ := pl_g d col i * 256

theorem gauss_rep (d col i) : Rep (gauss d col i) (pl_g d col i / 2 ^ 52 - 1) 0 :=
  (Rep.exact _).mono (by push_cast [fs_val, gauss]; ring) le_rfl

theorem inst_zero (h : Num.Passes d) (hn : n < 196) (hm : gn_mode n ≠ 0) : inst (gauss d) n = 0 := by
  replace h : fs_bad d = 0 := h.1
  delta fs_bad at h
  unlet h [run, small]
  --> gauss : ℕ → ℕ → ℕ;  gauss_def : gauss = fun col i => pl_g d col i * 256;  inst : ℕ → ℕ
  --> h : ∑ n ∈ range 196, (fun n => (fun n large => if min (gn_mode n) 2 = 1 + large then inst n else 0) n 0) n + ∑ i ∈ range 7, ∑ j ∈ range 7, ∑ k ∈ range 4, (fun n large => if min (gn_mode n) 2 = 1 + large then inst n else 0) ((i * 7 + j) * 4 + k) 1 = 0
  rw [← show gauss = Fast.gauss d from gauss_def, ← show inst = Fast.inst gauss from inst_def]
  --> ⊢ inst n = 0
  clear inst_def
  simp only [Nat.add_eq_zero_iff, sum_eq_zero_iff, mem_range, ite_eq_right_iff] at h
  --> h : (∀ i < 196, min (gn_mode i) 2 = 1 + 0 → inst i = 0) ∧ ∀ i < 7, ∀ i_1 < 7, ∀ i_2 < 4, min (gn_mode ((i * 7 + i_1) * 4 + i_2)) 2 = 1 + 1 → inst ((i * 7 + i_1) * 4 + i_2) = 0
  have := h.2 (n / 4 / 7) (by omega) (n / 4 % 7) (by omega) (n % 4) (by omega)
  --> this : min (gn_mode ((n / 4 / 7 * 7 + n / 4 % 7) * 4 + n % 4)) 2 = 1 + 1 → inst ((n / 4 / 7 * 7 + n / 4 % 7) * 4 + n % 4) = 0
  simp only [Nat.div_add_mod'] at this
  --> this : min (gn_mode n) 2 = 1 + 1 → inst n = 0
  exact Or.elim (by omega) (h.1 n hn) this

theorem exists_run (h : Num.Passes d) (hn : n < 196) (hm : gn_mode n ≠ 0) : ∃ R : Run, R.n = n ∧ ∀ d, Num.Passes d → verdict (gauss d) = 0 := by
  obtain ⟨V, eqs, e, hv⟩ := named n
  --> V : Vars;  eqs : Eqs;  e : Vars.n = n;  hv : (fun gauss => inst gauss n) = verdict
  have H (d h) := (congrFun hv (gauss d)).symm.trans (inst_zero h hn hm)
  --> H : ∀ (d : Chance.Draw), Num.Passes d → verdict (gauss d) = 0
  refine ⟨{ eqs, checks := ?_ }, e, H⟩
  --> ⊢ Vars.bad0 = 0 ∧ Vars.bad1 = 0 ∧ Vars.bad2 = 0 ∧ Vars.bad3 = 0 ∧ Vars.bad4 = 0 ∧ Vars.bad5 = 0 ∧ Vars.bad6 = 0 ∧ Vars.bad7 = 0 ∧ Vars.bad8 = 0 ∧ Vars.bad9 = 0 ∧ True
  replace h : verdict (gauss d) = 0 := H d h
  delta verdict at h
  unlet h []
  --> test : ℕ → ℕ → ℕ;  tests : ℕ → ℕ
  --> tests_def : tests = fun k => if k < gn_k Vars.n 1 then test 1 k else if k < gn_k Vars.n 1 + gn_k Vars.n 0 then test 0 (k - gn_k Vars.n 1) else 0
  --> rounding : ℕ → ℝ → ℕ
  --> rounding_def : rounding = fun z e => gn_S Vars.n z % 2 + fs_over Vars.n (20 + 40 * z) (↑(gn_S Vars.n z) / 2 * (e / √↑(Vars.size z) + fs_kappa) + fs_eps) (gn_t Vars.n z 0)
  simp only [Nat.add_eq_zero_iff] at h
  simp only [h, and_self]

end BC.Fast
end

section -- BC.Fast.Main
/-! The fast engine is sound. -/

namespace BC.Fast

open Numerics

theorem cert {d n} (h : Num.Passes d) (hn : n < 196) (hm : gn_mode n ≠ 0) : ∃ M, Plane.Claims (Plane.model n M).trial n Num.Passes (gn_t n 1 3) := by
  obtain ⟨R, rfl, H⟩ := exists_run h hn hm
  --> R : Run;  H : ∀ (d : Chance.Draw), Num.Passes d → verdict (gauss d) = 0;  hn : Vars.n < 196
  --> hm : gn_mode Vars.n ≠ 0
  --> ⊢ ∃ M, Plane.Claims (Plane.model Vars.n M).trial Vars.n Num.Passes (gn_t Vars.n 1 3)
  have T d hd := tested (H d hd) (gauss_rep d)
  --> T : ∀ (d : Chance.Draw), Num.Passes d → (∀ col < gn_k Vars.n 0, Plane.Kry trial.res0 (fun x => ↑(pl_g d col ↑x) / 2 ^ 52 - 1) (↑(gn_S Vars.n 0) / 2) (gn_t Vars.n 0 0) (gn_t Vars.n 0 1) (gn_t Vars.n 0 2)) ∧ ∀ col < gn_k Vars.n 1, Plane.Kry res2t (fun p => ↑(pl_g d col (↑p.1 * Vars.chi + ↑p.2)) / 2 ^ 52 - 1) (↑(gn_S Vars.n 1) / 2) (gn_t Vars.n 1 0) (gn_t Vars.n 1 1) (gn_t Vars.n 1 2)
  replace h : verdict (gauss d) = 0 := H d h
  delta verdict at h
  unlet h []
  --> test : ℕ → ℕ → ℕ;  tests : ℕ → ℕ
  --> tests_def : tests = fun k => if k < gn_k Vars.n 1 then test 1 k else if k < gn_k Vars.n 1 + gn_k Vars.n 0 then test 0 (k - gn_k Vars.n 1) else 0
  --> rounding : ℕ → ℝ → ℕ
  --> rounding_def : rounding = fun z e => gn_S Vars.n z % 2 + fs_over Vars.n (20 + 40 * z) (↑(gn_S Vars.n z) / 2 * (e / √↑(Vars.size z) + fs_kappa) + fs_eps) (gn_t Vars.n z 0)
  simp only [Nat.add_eq_zero_iff, Nat.mul_eq_zero, fs_far, fs_over, zero_ne_one.ite_eq_left_iff] at h
  obtain ⟨⟨⟨⟨⟨⟨⟨-, h2⟩, h4⟩, f0⟩, f2⟩, -⟩, he⟩, -⟩ := h
  --> he : gn_k Vars.n 1 = 0 ∨ rounding 1 Vars.eta2 = 0 ∧ Vars.res2_e ≤ gn_t Vars.n 1 3
  --> f2 : Vars.fro2 ≤ gn_F Vars.n;  f0 : Vars.fro0 ≤ gn_F Vars.n
  --> h4 : |Vars.z4 0 - gn_z4 Vars.n| + Vars.z4 1 ≤ gn_dz Vars.n
  --> h2 : |Vars.z2 - gn_z2 Vars.n| + 0 ≤ gn_dz Vars.n
  exact ⟨_, claims h2 h4 f0 f2 (fun l => (he.resolve_left l.ne').2) (T · · |>.1) (T · · |>.2)⟩

end BC.Fast
end

section -- BC.Small.Contract
/-! The order in which `BC/Small/Num.py` contracts the 3 × 3 torus. -/

namespace BC.Small

open Finset

noncomputable section

variable (R : ℕ) (A G : ℕ → ℕ → ℝ)

/-- A site summed out, with its four neighbours fixed. -/
def tD (s a b c d : ℕ) : ℝ := ∑ i ∈ range R, G i s * A i a * A i b * (A i c * A i d)

def tX (s b c d a : ℕ) : ℝ := tD R A G s a b c d * A a c

def tY (s t b c d a : ℕ) : ℝ := tX R A G s b c d a * G a t

def tZ (s a b i : ℕ) : ℝ := G i s * A i a * A i b

def t1 (s0 s1 sa d e f c b : ℕ) : ℝ := ∑ a ∈ range R, tX R A G s0 b c d a * tY R A G s1 sa b f e a

def t2 (s0 s1 sa sb d e f c : ℕ) : ℝ := ∑ b ∈ range R, t1 R A G s0 s1 sa d e f c b * tZ A G sb d e b

def t3 (s0 s1 sa sb s2 sc e f d : ℕ) : ℝ :=
  ∑ c ∈ range R, t2 R A G s0 s1 sa sb d e f c * tY R A G s2 sc d e f c

def t4 (s0 s1 sa sb s2 sc sd f e : ℕ) : ℝ :=
  ∑ d ∈ range R, t3 R A G s0 s1 sa sb s2 sc e f d * (G d sd * A d f)

def t5 (s0 s1 sa sb s2 sc sd se f : ℕ) : ℝ := ∑ e ∈ range R, t4 R A G s0 s1 sa sb s2 sc sd f e * G e se

/-- The cap's vector, with each row of three spins coded in base 3. -/
def t6 (x y z : ℕ) : ℝ :=
  ∑ f ∈ range R, t5 R A G (x % 3) (y / 3 % 3) (x / 3 % 3) (y % 3) (z / 9) (x / 9) (z % 3) (y / 9) f * G f (z / 3 % 3)

def row (r : Fin 3 → Fin 3) : ℕ := r 0 + 3 * r 1 + 9 * r 2

theorem row0 (r : Fin 3 → Fin 3) : row r % 3 = r 0 := by unfold row; /-> ⊢ (↑(r 0) + 3 * ↑(r 1) + 9 * ↑(r 2)) % 3 = ↑(r 0) -/ omega

theorem row1 (r : Fin 3 → Fin 3) : row r / 3 % 3 = r 1 := by unfold row; /-> ⊢ (↑(r 0) + 3 * ↑(r 1) + 9 * ↑(r 2)) / 3 % 3 = ↑(r 1) -/ omega

theorem row2 (r : Fin 3 → Fin 3) : row r / 9 = r 2 := by unfold row; /-> ⊢ (↑(r 0) + 3 * ↑(r 1) + 9 * ↑(r 2)) / 9 = ↑(r 2) -/ omega

theorem row_lt (r : Fin 3 → Fin 3) : row r < 27 := by unfold row; /-> ⊢ ↑(r 0) + 3 * ↑(r 1) + 9 * ↑(r 2) < 27 -/ omega

def nine (α : Type*) : α × α × α × α × α × α × α × α × α ≃ (Fin 3 → Fin 3 → α) where
  toFun := fun (f, e, d, c, i2, b, a, i1, i0) => ![![i0, a, c], ![b, i1, e], ![d, f, i2]]
  invFun i := (i 2 1, i 1 2, i 2 0, i 0 2, i 2 2, i 1 0, i 0 1, i 1 1, i 0 0)
  left_inv _ := rfl
  right_inv i := by funext x y; /-> x y : Fin 3  ⊢ (fun x => match (motive := α × α × α × α × α × α × α × α × α → Fin 3 → Fin 3 → α) x with | (f, e, d, c, i2, b, a, i1, i0) => ![![i0, a, c], ![b, i1, e], ![d, f, i2]]) ((fun i => (i 2 1, i 1 2, i 2 0, i 0 2, i 2 2, i 1 0, i 0 1, i 1 1, i 0 0)) i) x y = i x y -/ fin_cases x <;> fin_cases y <;> rfl

theorem ringW_three {α : Type*} (w : α → ℝ) (B : α → α → ℝ) (r : Fin 3 → α) :
    ringW w B 3 r = w (r 0) * B (r 0) (r 1) * (w (r 1) * B (r 1) (r 2)) * (w (r 2) * B (r 2) (r 0)) := by
  rw [ringW, Fin.prod_univ_three]; /-> ⊢ w (r 0) * B (r 0) (r ((finRotate 3) 0)) * (w (r 1) * B (r 1) (r ((finRotate 3) 1))) * (w (r 2) * B (r 2) (r ((finRotate 3) 2))) = … -/ rfl

theorem ringV_three {α β : Type*} (B : α → β → ℝ) (r : Fin 3 → α) (t : Fin 3 → β) :
    ringV B 3 r t = B (r 0) (t 0) * B (r 1) (t 1) * B (r 2) (t 2) := by
  rw [ringV, Fin.prod_univ_three]

theorem t6_eq (hA : ∀ i j : Fin R, A i j = A j i) (σ : Layer 3 3) :
    t6 R A G (row (σ 0)) (row (σ 1)) (row (σ 2)) =
      ∑ i, layerW (fun _ => 1) (fun i j : Fin R => A i j) 3 3 i *
        layerV (fun (i : Fin R) (s : Fin 3) => G i s) 3 3 i σ := by
  rw [← (nine (Fin R)).sum_comp]
  --> ⊢ … = ∑ i, layerW (fun x => 1) (fun i j => A ↑i ↑j) 3 3 ((nine (Fin R)) i) * layerV (fun i s => G ↑i ↑s) 3 3 ((nine (Fin R)) i) σ
  simp only [Fintype.sum_prod_type]
  --> ⊢ … = ∑ x, ∑ x_1, ∑ x_2, ∑ x_3, ∑ x_4, ∑ x_5, ∑ x_6, ∑ x_7, ∑ y, layerW (fun x => 1) (fun i j => A ↑i ↑j) 3 3 ((nine (Fin R)) (x, x_1, x_2, x_3, x_4, x_5, x_6, x_7, y)) * layerV (fun i s => G ↑i ↑s) 3 3 ((nine (Fin R)) (x, x_1, x_2, x_3, x_4, x_5, x_6, x_7, y)) σ
  simp only [t6, row0, row1, row2, t5, t4, t3, sum_range, sum_mul]
  --> ⊢ ∑ i, ∑ x, ∑ x_1, ∑ i_1, t2 R A G ↑(σ 0 0) ↑(σ 1 1) ↑(σ 0 1) ↑(σ 1 0) ↑x_1 ↑x ↑i ↑i_1 * tY R A G ↑(σ 2 2) ↑(σ 0 2) ↑x_1 ↑x ↑i ↑i_1 * (G ↑x_1 ↑(σ 2 0) * A ↑x_1 ↑i) * G ↑x ↑(σ 1 2) * G ↑i ↑(σ 2 1) = …
  refine sum_congr rfl fun f _ => sum_congr rfl fun e _ => sum_congr rfl fun d _ => sum_congr rfl fun c _ => ?_
  --> f : Fin R;  x✝³ : f ∈ univ;  e : Fin R;  x✝² : e ∈ univ;  d : Fin R;  x✝¹ : d ∈ univ;  c : Fin R
  --> x✝ : c ∈ univ
  --> ⊢ t2 R A G ↑(σ 0 0) ↑(σ 1 1) ↑(σ 0 1) ↑(σ 1 0) ↑d ↑e ↑f ↑c * tY R A G ↑(σ 2 2) ↑(σ 0 2) ↑d ↑e ↑f ↑c * (G ↑d ↑(σ 2 0) * A ↑d ↑f) * G ↑e ↑(σ 1 2) * G ↑f ↑(σ 2 1) = ∑ x, ∑ x_1, ∑ x_2, ∑ x_3, ∑ y, layerW (fun x => 1) (fun i j => A ↑i ↑j) 3 3 ((nine (Fin R)) (f, e, d, c, x, x_1, x_2, x_3, y)) * layerV (fun i s => G ↑i ↑s) 3 3 ((nine (Fin R)) (f, e, d, c, x, x_1, x_2, x_3, y)) σ
  simp only [tY, tX, tD, sum_range, sum_mul, mul_sum]
  --> ⊢ ∑ i, … * (G ↑i ↑(σ 2 2) * A ↑i ↑c * A ↑i ↑d * (A ↑i ↑e * A ↑i ↑f) * A ↑c ↑e * G ↑c ↑(σ 0 2)) * (G ↑d ↑(σ 2 0) * A ↑d ↑f) * G ↑e ↑(σ 1 2) * G ↑f ↑(σ 2 1) = …
  refine sum_congr rfl fun i2 _ => ?_
  --> i2 : Fin R;  x✝ : i2 ∈ univ
  --> ⊢ … * (G ↑i2 ↑(σ 2 2) * A ↑i2 ↑c * A ↑i2 ↑d * (A ↑i2 ↑e * A ↑i2 ↑f) * A ↑c ↑e * G ↑c ↑(σ 0 2)) * (G ↑d ↑(σ 2 0) * A ↑d ↑f) * G ↑e ↑(σ 1 2) * G ↑f ↑(σ 2 1) = ∑ x, ∑ x_1, ∑ x_2, ∑ y, layerW (fun x => 1) (fun i j => A ↑i ↑j) 3 3 ((nine (Fin R)) (f, e, d, c, i2, x, x_1, x_2, y)) * layerV (fun i s => G ↑i ↑s) 3 3 ((nine (Fin R)) (f, e, d, c, i2, x, x_1, x_2, y)) σ
  simp only [t2, t1, sum_range, sum_mul]
  --> ⊢ ∑ x, ∑ i, tX R A G ↑(σ 0 0) ↑x ↑c ↑d ↑i * tY R A G ↑(σ 1 1) ↑(σ 0 1) ↑x ↑f ↑e ↑i * tZ A G ↑(σ 1 0) ↑d ↑e ↑x * … * (G ↑d ↑(σ 2 0) * A ↑d ↑f) * G ↑e ↑(σ 1 2) * G ↑f ↑(σ 2 1) = …
  refine sum_congr rfl fun b _ => sum_congr rfl fun a _ => ?_
  --> b : Fin R;  x✝¹ : b ∈ univ;  a : Fin R;  x✝ : a ∈ univ
  --> ⊢ tX R A G ↑(σ 0 0) ↑b ↑c ↑d ↑a * tY R A G ↑(σ 1 1) ↑(σ 0 1) ↑b ↑f ↑e ↑a * tZ A G ↑(σ 1 0) ↑d ↑e ↑b * … * (G ↑d ↑(σ 2 0) * A ↑d ↑f) * G ↑e ↑(σ 1 2) * G ↑f ↑(σ 2 1) = ∑ x, ∑ y, layerW (fun x => 1) (fun i j => A ↑i ↑j) 3 3 ((nine (Fin R)) (f, e, d, c, i2, b, a, x, y)) * layerV (fun i s => G ↑i ↑s) 3 3 ((nine (Fin R)) (f, e, d, c, i2, b, a, x, y)) σ
  rw [tY, tX.eq_1 R A G (σ 1 1)]
  --> ⊢ tX R A G ↑(σ 0 0) ↑b ↑c ↑d ↑a * (tD R A G ↑(σ 1 1) ↑a ↑b ↑f ↑e * A ↑a ↑f * G ↑a ↑(σ 0 1)) * tZ A G ↑(σ 1 0) ↑d ↑e ↑b * … * (G ↑d ↑(σ 2 0) * A ↑d ↑f) * G ↑e ↑(σ 1 2) * G ↑f ↑(σ 2 1) = …
  simp only [tD, sum_range, sum_mul, mul_sum]
  --> ⊢ ∑ i, tX R A G ↑(σ 0 0) ↑b ↑c ↑d ↑a * (G ↑i ↑(σ 1 1) * A ↑i ↑a * A ↑i ↑b * (A ↑i ↑f * A ↑i ↑e) * A ↑a ↑f * G ↑a ↑(σ 0 1)) * tZ A G ↑(σ 1 0) ↑d ↑e ↑b * … * (G ↑d ↑(σ 2 0) * A ↑d ↑f) * G ↑e ↑(σ 1 2) * G ↑f ↑(σ 2 1) = …
  refine sum_congr rfl fun i1 _ => ?_
  --> i1 : Fin R;  x✝ : i1 ∈ univ
  --> ⊢ tX R A G ↑(σ 0 0) ↑b ↑c ↑d ↑a * (G ↑i1 ↑(σ 1 1) * A ↑i1 ↑a * A ↑i1 ↑b * (A ↑i1 ↑f * A ↑i1 ↑e) * A ↑a ↑f * G ↑a ↑(σ 0 1)) * tZ A G ↑(σ 1 0) ↑d ↑e ↑b * … * (G ↑d ↑(σ 2 0) * A ↑d ↑f) * G ↑e ↑(σ 1 2) * G ↑f ↑(σ 2 1) = ∑ y, layerW (fun x => 1) (fun i j => A ↑i ↑j) 3 3 ((nine (Fin R)) (f, e, d, c, i2, b, a, i1, y)) * layerV (fun i s => G ↑i ↑s) 3 3 ((nine (Fin R)) (f, e, d, c, i2, b, a, i1, y)) σ
  simp only [tX, tD, sum_range, sum_mul]
  --> ⊢ ∑ i, G ↑i ↑(σ 0 0) * A ↑i ↑a * A ↑i ↑b * (A ↑i ↑c * A ↑i ↑d) * A ↑a ↑c * … * tZ A G ↑(σ 1 0) ↑d ↑e ↑b * … * (G ↑d ↑(σ 2 0) * A ↑d ↑f) * G ↑e ↑(σ 1 2) * G ↑f ↑(σ 2 1) = …
  refine sum_congr rfl fun i0 _ => ?_
  --> i0 : Fin R;  x✝ : i0 ∈ univ
  --> ⊢ G ↑i0 ↑(σ 0 0) * A ↑i0 ↑a * A ↑i0 ↑b * (A ↑i0 ↑c * A ↑i0 ↑d) * A ↑a ↑c * … * tZ A G ↑(σ 1 0) ↑d ↑e ↑b * … * (G ↑d ↑(σ 2 0) * A ↑d ↑f) * G ↑e ↑(σ 1 2) * G ↑f ↑(σ 2 1) = layerW (fun x => 1) (fun i j => A ↑i ↑j) 3 3 ((nine (Fin R)) (f, e, d, c, i2, b, a, i1, i0)) * layerV (fun i s => G ↑i ↑s) 3 3 ((nine (Fin R)) (f, e, d, c, i2, b, a, i1, i0)) σ
  rw [show nine _ (f, e, d, c, i2, b, a, i1, i0) = ![![i0, a, c], ![b, i1, e], ![d, f, i2]] from rfl]
  --> ⊢ … = layerW (fun x => 1) (fun i j => A ↑i ↑j) 3 3 ![![i0, a, c], ![b, i1, e], ![d, f, i2]] * layerV (fun i s => G ↑i ↑s) 3 3 ![![i0, a, c], ![b, i1, e], ![d, f, i2]] σ
  simp only [tZ, layerW, layerV, ringW_three, ringV_three, Matrix.cons_val,
    hA c i0, hA b i1, hA e b, hA f i2, hA a i1, hA e i2, hA d i0, hA f a]
  ring

end

end BC.Small
end

section -- BC.Small.Main
/-! Part H: `BC/Small/Num.py` bounds the slabs' partition functions on the 3 × 3 torus. -/

namespace BC.Small

open Finset Matrix Numerics BC.Slab
open BC.Boot (Fix code)

noncomputable section

variable {k : ℕ}

def vec (k : ℕ) : ℕ → Layer 3 3 → ℝ
  | 0 => capVec cap_R (cap_A k) (cap_G k) 3
  | 1 => halfV 3 *ᵥ capVec cap_R (cap_A k) (cap_G k) 3
  | _ + 2 => of (layerV B0 3 3) *ᵥ (fieldW 3 (cap_field k) * halfV 3 *ᵥ capVec cap_R (cap_A k) (cap_G k) 3)

theorem slab_eq (k q : ℕ) :
    Z k q 3 = (vec k (min (q % 4) 2) * if q % 4 = 0 then 1 else fieldW 3 (cap_h k q (q % 4 / 2))) ⬝ᵥ vec k ((q % 4 + 1) / 2) := by
  have hh (l : ℕ) (hl : l ≠ q % 4 / 2) : cap_h k q l = cap_field k := by rw [cap_h, if_neg fun h => hl h.2, add_zero]
  have e1 (u v : Layer 3 3 → ℝ) : halfV 3 *ᵥ u ⬝ᵥ v = u ⬝ᵥ halfV 3 *ᵥ v := by rw [dotProduct_mulVec, ← mulVec_transpose, halfV_symm]
  have e2 (w u v : Layer 3 3 → ℝ) : (w * u) ⬝ᵥ v = u ⬝ᵥ (w * v) := sum_congr rfl fun _ _ => (mul_assoc ..).trans (mul_left_comm ..)
  rw [Z_eq, cap_j, mul_comm]
  --> ⊢ stack k q 3 (q % 4) ⬝ᵥ stack k q 3 0 = ((if q % 4 = 0 then 1 else fieldW 3 (cap_h k q (q % 4 / 2))) * vec k (min (q % 4) 2)) ⬝ᵥ vec k ((q % 4 + 1) / 2)
  obtain h | h | h | h : q % 4 = 0 ∨ q % 4 = 1 ∨ q % 4 = 2 ∨ q % 4 = 3 := by omega
  all_goals
    rw [h] at hh ⊢
    simp (disch := decide) only [stack, addLayer, hh, Nat.min_def, Nat.reduceLeDiff, Nat.reduceAdd, Nat.reduceDiv, Nat.reduceEqDiff, if_true, if_false,
      le_refl, Nat.zero_le, vec, ← halfV_sq, ← mulVec_mulVec, e1, e2, one_mul]

theorem code_row (σ : Layer 3 3) : code σ % 27 = row (σ 0) ∧ code σ / 27 % 27 = row (σ 1) ∧ code σ / 729 = row (σ 2) := by
  have : code σ < 19683 := Fin.is_lt _
  simp only [row, ← Boot.digit_code, Fin.val_zero, Fin.val_one, Fin.val_two, Nat.reduceMul, Nat.reduceAdd, Nat.reducePow]
  --> ⊢ code σ % 27 = code σ / 1 % 3 + 3 * (code σ / 3 % 3) + 9 * (code σ / 9 % 3) ∧ code σ / 27 % 27 = code σ / 27 % 3 + 3 * (code σ / 81 % 3) + 9 * (code σ / 243 % 3) ∧ code σ / 729 = code σ / 729 % 3 + 3 * (code σ / 2187 % 3) + 9 * (code σ / 6561 % 3)
  have e (n : ℕ) : n % 27 = n % 3 + 3 * (n / 3 % 3) + 9 * (n / 9 % 3) := by omega
  refine ⟨?_, ?_, (Nat.mod_eq_of_lt (b := 27) (Nat.div_lt_of_lt_mul this)).symm.trans ?_⟩ <;> simp only [e, Nat.div_div_eq_div_mul, Nat.div_one]

theorem rW_eq (h : ℝ) (σ : Layer 3 3) :
    sm_rW h (row (σ 0)) (row (σ 1)) * sm_rW h (row (σ 1)) (row (σ 2)) * sm_rW h (row (σ 2)) (row (σ 0)) = fieldW 3 h σ := by
  have (r t : Fin 3 → Fin 3) : sm_rW h (row r) (row t) = ringW (fun s : Fin 3 => cap_site h s) (fun s t => cap_B0 s t) 3 r * ringV (fun s t : Fin 3 => cap_B0 s t) 3 r t := by
    simp only [sm_rW, sm_site, row0, row1, row2, ringW_three, ringV_three]
    --> ⊢ cap_site h ↑(r 0) * cap_B0 ↑(r 0) ↑(r 1) * cap_B0 ↑(r 0) ↑(t 0) * (cap_site h ↑(r 1) * cap_B0 ↑(r 1) ↑(r 2) * cap_B0 ↑(r 1) ↑(t 1)) * (cap_site h ↑(r 2) * cap_B0 ↑(r 2) ↑(r 0) * cap_B0 ↑(r 2) ↑(t 2)) = cap_site h ↑(r 0) * cap_B0 ↑(r 0) ↑(r 1) * (cap_site h ↑(r 1) * cap_B0 ↑(r 1) ↑(r 2)) * (cap_site h ↑(r 2) * cap_B0 ↑(r 2) ↑(r 0)) * (cap_B0 ↑(r 0) ↑(t 0) * cap_B0 ↑(r 1) ↑(t 1) * cap_B0 ↑(r 2) ↑(t 2))
    ring
  rw [this, this, this, fieldW, layerW, ringW_three (ringW _ _ 3)]

theorem gauge (k : ℕ) (σ : Layer 3 3) : t6 cap_R (sm_in k 2) (sm_in k 3) (row (σ 0)) (row (σ 1)) (row (σ 2)) = sm_g k ^ 9 * vec k 0 σ := by
  have hA i j : sm_in k 2 i j = cap_A k i j / (sm_d k i * sm_d k j) := rfl
  have hG i j : sm_in k 3 i j = sm_g k * cap_G k i j * sm_d k i ^ 4 := rfl
  rw [t6_eq _ _ _ fun i j => by rw [hA, hA, A_symm, mul_comm], vec, capVec, mul_sum]
  --> ⊢ ∑ i, layerW (fun x => 1) (fun i j => sm_in k 2 ↑i ↑j) 3 3 i * layerV (fun i s => sm_in k 3 ↑i ↑s) 3 3 i σ = ∑ i, sm_g k ^ 9 * (layerW (fun x => 1) (fun i j => cap_A k ↑i ↑j) 3 3 i * layerV (fun i s => cap_G k ↑i ↑s) 3 3 i σ)
  refine sum_congr rfl fun i _ => ?_
  --> i : Fin 3 → Fin 3 → Fin cap_R;  x✝ : i ∈ univ
  --> ⊢ layerW (fun x => 1) (fun i j => sm_in k 2 ↑i ↑j) 3 3 i * layerV (fun i s => sm_in k 3 ↑i ↑s) 3 3 i σ = sm_g k ^ 9 * (layerW (fun x => 1) (fun i j => cap_A k ↑i ↑j) 3 3 i * layerV (fun i s => cap_G k ↑i ↑s) 3 3 i σ)
  have : 0 < ∏ x, ∏ y, sm_d k (i x y) := prod_pos fun _ _ => prod_pos fun _ _ => Real.sqrt_pos.2 (Real.exp_pos _)
  simp only [hA, hG, layerW_eq, layerV_eq, one_mul, prod_mul_distrib, prod_div_distrib, prod_pow, Fin.prod_const,
    fun x => Equiv.prod_comp (finRotate 3) fun y => sm_d k (i x y), Equiv.prod_comp (finRotate 3) fun x => ∏ y, sm_d k (i x y)]
  field_simp

theorem layers {K : ℕ → ℕ → ℕ → ℕ} {t : ℕ → ℕ} (hK : ∀ m < 5, ∀ i < sm_rows m, ∀ j < sm_cols m, Fix 1 (K m i j) (sm_in k m i j))
    (ht : ∀ σ : Layer 3 3, Fix 1 (t (sm_order (row (σ 0)) (row (σ 1)) (row (σ 2)))) (sm_g k ^ 9 * vec k 0 σ)) {l : ℕ} (hl : l < 3) (σ : Layer 3 3) :
    Fix 1 (sm_ok.v K t (10 * l - 1) (code σ)) (sm_c k l * vec k l σ) := by
  have pass (l i) (hi : i < 3 * 3) (x) : sm_ok.v K t (10 * l + (i + 1)) x =
      ∑ s : Fin 3, fx_mul 1 (K l (x % 3) s) (sm_ok.v K t (10 * l + i) (x / 3 + s * 3 ^ (3 * 3 - 1))) := by
    rw [sm_ok.v, if_neg (by omega), if_neg (by omega), show (10 * l + (i + 1)) / 10 = l by omega, Fin.sum_univ_three]
    rfl
  have h0 σ : Fix 1 (sm_ok.v K t 0 (code σ)) (sm_g k ^ 9 * vec k 0 σ) := by
    rw [sm_ok.v, if_pos rfl]
    --> ⊢ Boot.Fix 1 (t (sm_order (code σ % 27) (code σ / 27 % 27) (code σ / 729))) (sm_g k ^ 9 * vec k 0 σ)
    simpa only [code_row] using ht σ
  have h1 : ∀ σ, Fix 1 (sm_ok.v K t 9 (code σ)) (0.7 ^ 9 * (halfV 3 *ᵥ sm_g k ^ 9 • vec k 0) σ) :=
    Fix.passes (v := fun i => sm_ok.v K t (10 * 0 + i)) (b := 3) (c := 3) (fun s t => hK 0 (by decide) s s.2 t t.2) (pass 0) h0
  rw [mulVec_smul] at h1
  --> h1 : ∀ (σ : Layer 3 3), Boot.Fix 1 (sm_ok.v K t 9 (code σ)) (0.7 ^ 9 * (sm_g k ^ 9 • halfV 3 *ᵥ vec k 0) σ)
  obtain rfl | rfl | rfl : l = 0 ∨ l = 1 ∨ l = 2 := by omega
  --> ⊢ Boot.Fix 1 (sm_ok.v K t (10 * 0 - 1) (code σ)) (sm_c k 0 * vec k 0 σ)
  all_goals simp only [sm_c, Nat.reduceEqDiff, if_true, if_false, mul_one]
  --> ⊢ Boot.Fix 1 (sm_ok.v K t (10 * 0 - 1) (code σ)) (sm_g k ^ 9 * vec k 0 σ)
  · exact h0 σ
  --> hl : 1 < 3  ⊢ Boot.Fix 1 (sm_ok.v K t (10 - 1) (code σ)) (sm_g k ^ 9 * 0.7 ^ 9 * vec k 1 σ)
  · exact (h1 σ).congr ((mul_left_comm ..).trans (mul_assoc ..).symm)
  --> hl : 2 < 3
  --> ⊢ Boot.Fix 1 (sm_ok.v K t (10 * 2 - 1) (code σ)) (sm_g k ^ 9 * 0.7 ^ 9 * (sm_kappa k ^ 3 * 0.5 ^ 9) * vec k 2 σ)
  refine (Fix.passes (v := fun i => sm_ok.v K t (10 * 1 + i)) (κ := 0.5) (B := B0)
    (f := (sm_g k ^ 9 * 0.7 ^ 9 * sm_kappa k ^ 3) • (fieldW 3 (cap_field k) * halfV 3 *ᵥ vec k 0))
    (fun s t => hK 1 (by decide) s s.2 t t.2) (pass 1) (fun σ => ?_) σ).congr ?_
  --> ⊢ Boot.Fix 1 (sm_ok.v K t (10 * 1 + 0) (code σ)) (((sm_g k ^ 9 * 0.7 ^ 9 * sm_kappa k ^ 3) • (fieldW 3 (cap_field k) * halfV 3 *ᵥ vec k 0)) σ)
  · have r (x y) : Fix 1 (K 4 (row x) (row y)) (sm_kappa k * sm_rW (cap_field k) (row x) (row y)) := hK 4 (by decide) _ (row_lt x) _ (row_lt y)
    rw [sm_ok.v, if_neg (by decide), if_pos rfl]
    --> ⊢ Boot.Fix 1 (sm_mul (sm_mul (sm_mul (K 4 (code σ % 27) (code σ / 27 % 27)) (K 4 (code σ / 27 % 27) (code σ / 729))) (K 4 (code σ / 729) (code σ % 27))) (sm_ok.v K t (10 * 1 + 0 - 1) (code σ))) …
    simp only [code_row]
    --> ⊢ Boot.Fix 1 (sm_mul (sm_mul (sm_mul (K 4 (row (σ 0)) (row (σ 1))) (K 4 (row (σ 1)) (row (σ 2)))) (K 4 (row (σ 2)) (row (σ 0)))) …) …
    refine ((((r ..).mul (r ..)).mul (r ..)).mul (h1 σ)).congr ?_
    --> ⊢ sm_kappa k * sm_rW (cap_field k) (row (σ 0)) (row (σ 1)) * (sm_kappa k * sm_rW (cap_field k) (row (σ 1)) (row (σ 2))) * (sm_kappa k * sm_rW (cap_field k) (row (σ 2)) (row (σ 0))) * (0.7 ^ 9 * (sm_g k ^ 9 • halfV 3 *ᵥ vec k 0) σ) = … σ
    simp only [Pi.smul_apply, Pi.mul_apply, smul_eq_mul, ← rW_eq]
    --> ⊢ … * (0.7 ^ 9 * (sm_g k ^ 9 * (halfV 3 *ᵥ vec k 0) σ)) = sm_g k ^ 9 * 0.7 ^ 9 * sm_kappa k ^ 3 * (sm_rW (cap_field k) (row (σ 0)) (row (σ 1)) * sm_rW (cap_field k) (row (σ 1)) (row (σ 2)) * sm_rW (cap_field k) (row (σ 2)) (row (σ 0)) * (halfV 3 *ᵥ vec k 0) σ)
    ring
  --> ⊢ 0.5 ^ (3 * 3) * ∑ τ, layerV B0 3 3 σ τ * ((sm_g k ^ 9 * 0.7 ^ 9 * sm_kappa k ^ 3) • (fieldW 3 (cap_field k) * halfV 3 *ᵥ vec k 0)) τ = … * vec k 2 σ
  · rw [← dotProduct, dotProduct_smul, smul_eq_mul, mul_left_comm, ← mul_assoc _ (_ ^ 3), mul_assoc _ (0.5 ^ 9)]
    --> ⊢ sm_g k ^ 9 * 0.7 ^ 9 * sm_kappa k ^ 3 * (0.5 ^ (3 * 3) * layerV B0 3 3 σ ⬝ᵥ …) = sm_g k ^ 9 * 0.7 ^ 9 * sm_kappa k ^ 3 * (0.5 ^ 9 * vec k 2 σ)
    rfl

theorem seeds (F : BC.Small.Num.Facts) : Seeds := fun k hk q hq => by
  --> ⊢ Z k q 3 ≤ Real.exp (9 * cap_bound k q)
  have h : sm_ok k = 1 := F.1 k hk
  delta sm_ok at h
  extract_lets +onlyGivenNames K nZ nX nY n1 n2 n3 n4 n5 n6 slab at h
  --> K : ℕ → ℕ → ℕ → ℕ;  nZ : ℕ → ℕ → ℕ → ℕ → ℕ;  nX nY : ℕ → ℕ → ℕ → ℕ → ℕ → ℕ
  --> n1 : ℕ → ℕ → ℕ → ℕ → ℕ → ℕ → ℕ;  n2 : ℕ → ℕ → ℕ → ℕ → ℕ → ℕ;  n3 : ℕ → ℕ → ℕ → ℕ → ℕ
  --> n4 : ℕ → ℕ → ℕ → ℕ;  n5 : ℕ → ℕ → ℕ;  n6 : ℕ → ℕ;  slab : ℕ → ℝ → ℝ
  --> h : (if (∀ m < 5, ∀ i < sm_rows m, ∀ j < sm_cols m, sm_fits (sm_in k m i j) = 1) ∧ ∀ q < cap_nq k, slab (q % 4) (cap_h k q (q % 4 / 2)) ≤ Real.exp (9 * cap_bound k q) then 1 else 0) = 1
  obtain ⟨fits, h⟩ := (Ne.ite_eq_left_iff one_ne_zero).1 h
  --> fits : ∀ m < 5, ∀ i < sm_rows m, ∀ j < sm_cols m, sm_fits (sm_in k m i j) = 1
  --> h : ∀ q < cap_nq k, slab (q % 4) (cap_h k q (q % 4 / 2)) ≤ Real.exp (9 * cap_bound k q)
  have hK m (hm : m < 5) i (hi : i < sm_rows m) j (hj : j < sm_cols m) : Fix 1 (K m i j) (sm_in k m i j) := by
    rw [show K m i j = _ from if_pos ⟨hi, hj⟩]
    --> ⊢ Boot.Fix 1 (fx_of 1 (sm_in k m i j)) (sm_in k m i j)
    exact .of ((Ne.ite_eq_left_iff one_ne_zero).1 (fits m hm i hi j hj))
  let R := range cap_R
  have A {i j} hi hj := hK 2 (by decide) i (mem_range (n := cap_R).1 hi) j (mem_range (n := cap_R).1 hj)
  --> A : ∀ {i j : ℕ}, i ∈ range cap_R → j ∈ range cap_R → Boot.Fix 1 (K 2 i j) (sm_in k 2 i j)
  have G {i} hi (s : Fin 3) := hK 3 (by decide) i (mem_range (n := cap_R).1 hi) s s.2
  --> G : ∀ {i : ℕ}, i ∈ range cap_R → ∀ (s : Fin 3), Boot.Fix 1 (K 3 i ↑s) (sm_in k 3 i ↑s)
  have d3 (n : ℕ) (s : Fin 3) : (n * 3 + s) / 3 = n ∧ (n * 3 + s) % 3 = s.val := by omega
  have d9 (n : ℕ) (s t : Fin 3) : (n * 9 + (s * 3 + t)) / 9 = n ∧ (n * 9 + (s * 3 + t)) % 9 = s.val * 3 + t := by omega
  have hZ (s : Fin 3) {a b i} (ha : a ∈ R) (hb : b ∈ R) (hi : i ∈ R) : Fix 1 (nZ s a b i) (tZ (sm_in k 2) (sm_in k 3) s a b i) :=
    ((G hi s).mul (A hi ha)).mul (A hi hb)
  have hX (s : Fin 3) {b c d a} (hb : b ∈ R) (hc : c ∈ R) (hd : d ∈ R) (ha : a ∈ R) :
      Fix 1 (nX s b c d a) (tX cap_R (sm_in k 2) (sm_in k 3) s b c d a) :=
    .mul (.sum fun i hi => (hZ s ha hb hi).mul ((A hi hc).mul (A hi hd))) (A ha hc)
  have hY (s t : Fin 3) {b c d a} (hb : b ∈ R) (hc : c ∈ R) (hd : d ∈ R) (ha : a ∈ R) :
      Fix 1 (nY (s * 3 + t) b c d a) (tY cap_R (sm_in k 2) (sm_in k 3) s t b c d a) :=
    Eq.subst (motive := (Fix 1 · _)) (by simp only [nY, d3, sm_mul]) ((hX s hb hc hd ha).mul (G ha t))
  have h6 (σ : Layer 3 3) : Fix 1 (n6 (sm_order (row (σ 0)) (row (σ 1)) (row (σ 2)))) (sm_g k ^ 9 * vec k 0 σ) := by
    rw [← gauge, t6, sm_order, show ∀ a b, a * 9 + b * 3 = (a * 3 + b) * 3 by omega]
    simp only [row0, row1, row2, n6, n5, n4, n3, n2, n1, d3, d9]
    exact .sum fun f hf => .mul (.sum fun e he => .mul (.sum fun d hd => .congr (.mul (.mul (.sum fun c hc => .mul (.sum fun b hb => .mul
      (.sum fun a ha => (hX _ hb hc hd ha).mul (hY _ _ hb hf he ha)) (hZ _ hd he hb)) (hY _ _ hd he hf hc)) (A hd hf)) (G hd _))
      ((mul_right_comm ..).trans (mul_assoc ..))) (G he _)) (G hf _)
  have p l : 0 < sm_c k l := by unfold sm_c sm_g sm_kappa; /-> ⊢ 0 < (Real.exp (-cap_bound k 0 / 2) ^ 9 * if l = 0 then 1 else 0.7 ^ 9) * if l = 2 then Real.exp (-1 - 3 * |cap_field k|) ^ 3 * 0.5 ^ 9 else 1 -/ positivity
  refine le_trans ?_ (h q hq)
  --> ⊢ Z k q 3 ≤ slab (q % 4) (cap_h k q (q % 4 / 2))
  simp only [slab, sum_div, slab_eq]
  refine le_of_le_of_eq (sum_le_sum fun σ _ => ?_) (Boot.sum_code (b := 3) (c := 3) _).symm
  --> σ : Layer 3 3;  x✝ : σ ∈ univ  ⊢ (long)
  have h1 := layers hK h6 (l := min (q % 4) 2) (by omega) σ
  --> h1 : Boot.Fix 1 (sm_ok.v K n6 (10 * min (q % 4) 2 - 1) (code σ)) (sm_c k (min (q % 4) 2) * vec k (min (q % 4) 2) σ)
  --> ⊢ (long)
  have h2 := layers hK h6 (l := (q % 4 + 1) / 2) (by omega) σ
  --> h2 : Boot.Fix 1 (sm_ok.v K n6 (10 * ((q % 4 + 1) / 2) - 1) (code σ)) (sm_c k ((q % 4 + 1) / 2) * vec k ((q % 4 + 1) / 2) σ)
  --> ⊢ (long)
  have w : 0 ≤ (if q % 4 = 0 then 1 else fieldW 3 (cap_h k q (q % 4 / 2))) σ := by
    split_ifs
    --> h✝ : q % 4 = 0  ⊢ 0 ≤ 1 σ
    exacts [zero_le_one, (layerW_pos (fun _ => Real.exp_pos _) (fun _ _ => Real.exp_pos _) σ).le]
  refine (mul_le_mul_of_nonneg (mul_le_mul_of_nonneg_right (h1.up (p _)) w) (h2.up (p _)) (mul_nonneg (nonneg_of_mul_nonneg_right h1.1 (p _)) w)
    ((nonneg_of_mul_nonneg_right h2.1 (p _)).trans (h2.up (p _)))).trans_eq ?_
  rw [div_mul_eq_mul_div, div_mul_div_comm]
  simp only [code_row]
  split_ifs <;> simp only [rW_eq, mul_one, Pi.one_apply]

end

end BC.Small
end

section -- BC.Final.Join
/-! Everything but the engine. -/

namespace BC.Final

open Numerics

theorem of_brackets (cap : Cap.Num.Facts) (deriv : Deriv.Num.Facts) (fin : Final.Num.Facts) (small : Small.Num.Facts)
    (boot : Boot.Num.Facts) (brackets : Slab.Brackets) : dv_lower ≤ value ∧ value ≤ dv_upper :=
  Deriv.bracket cap deriv (Small.seeds small) brackets (Boot.bulk boot fin.1.1 fin.1.2) fin.2.1

end BC.Final
end

section -- BC.Plane.Normal
/-! Independent Gaussians. Only translations and scalings are used, because Mathlib's change of variables is slow to replay. -/

namespace BC.Plane

open Real MeasureTheory ProbabilityTheory Chance Set

noncomputable section

variable {J : Type*} [Fintype J] {P : Draw → Prop}

def fall (t : ℝ) : ENNReal := .ofReal (exp (-2⁻¹ * t))

@[fun_prop] theorem measurable_fall : Measurable fall := (measurable_const_mul _).exp.ennreal_ofReal

theorem fall_add (s t : ℝ) : fall (s + t) = fall s * fall t := by rw [fall, mul_add, exp_add, ENNReal.ofReal_mul (exp_nonneg _)]; /-> ⊢ ENNReal.ofReal (rexp (-2⁻¹ * s)) * ENNReal.ofReal (rexp (-2⁻¹ * t)) = fall s * fall t -/ rfl

theorem fall_sum (t : J → ℝ) : fall (∑ j, t j) = ∏ j, fall (t j) := by
  rw [fall, Finset.mul_sum, exp_sum, ENNReal.ofReal_prod_of_nonneg fun _ _ => exp_nonneg _]; /-> ⊢ ∏ i, ENNReal.ofReal (rexp (-2⁻¹ * t i)) = ∏ j, fall (t j) -/ rfl

theorem fall_le {s t : ℝ} : fall s ≤ fall t ↔ t ≤ s := by
  rw [fall, fall, ENNReal.ofReal_le_ofReal_iff (exp_nonneg _), exp_le_exp, mul_le_mul_left_of_neg (by norm_num)]

def mass : ENNReal := ∫⁻ x, fall (x ^ 2)

theorem mass_ne_zero : mass ≠ 0 := by
  refine ((lintegral_pos_iff_support (by fun_prop)).2 ?_).ne'
  --> ⊢ 0 < ℙ (Function.support fun x => fall (x ^ 2))
  simp [Function.support, fall, exp_pos]

theorem mass_ne_top : mass ≠ ⊤ := by
  have h (x : ℝ) : fall (x ^ 2) ≤ ∑' n, (Icc (-2 ^ (n + 1)) (2 ^ (n + 1))).indicator (fun _ => .ofReal (4 / (2 ^ n) ^ 2)) x := by
    obtain ⟨n, h1, h2⟩ := exists_nat_pow_near (le_add_of_nonneg_left (abs_nonneg x)) one_lt_two
    --> n : ℕ;  h1 : 2 ^ n ≤ |x| + 1;  h2 : |x| + 1 < 2 ^ (n + 1)
    refine le_trans ?_ (ENNReal.le_tsum n)
    --> ⊢ fall (x ^ 2) ≤ (Icc (-2 ^ (n + 1)) (2 ^ (n + 1))).indicator (fun x => ENNReal.ofReal (4 / (2 ^ n) ^ 2)) x
    rw [indicator_of_mem (mem_Icc.2 (abs_le.1 (by linarith only [h2])))]
    --> ⊢ fall (x ^ 2) ≤ ENNReal.ofReal (4 / (2 ^ n) ^ 2)
    refine ENNReal.ofReal_le_ofReal ((le_div_iff₀ (by positivity)).2 ?_)
    --> ⊢ rexp (-2⁻¹ * x ^ 2) * (2 ^ n) ^ 2 ≤ 4
    grw [h1, neg_mul, exp_neg, inv_mul_le_iff₀ (exp_pos _), ← add_one_le_exp, ← sq_abs x]
    --> ⊢ (|x| + 1) ^ 2 ≤ (2⁻¹ * |x| ^ 2 + 1) * 4
    linarith only [sq_nonneg (|x| - 1)]
  --> h : ∀ (x : ℝ), fall (x ^ 2) ≤ ∑' (n : ℕ), (Icc (-2 ^ (n + 1)) (2 ^ (n + 1))).indicator (fun x => ENNReal.ofReal (4 / (2 ^ n) ^ 2)) x
  refine ne_top_of_le_ne_top (summable_geometric_two.mul_left 16).tsum_ofReal_ne_top ((lintegral_mono h).trans_eq ?_)
  --> ⊢ ∫⁻ (a : ℝ), ∑' (n : ℕ), (Icc (-2 ^ (n + 1)) (2 ^ (n + 1))).indicator (fun x => ENNReal.ofReal (4 / (2 ^ n) ^ 2)) a = ∑' (i : ℕ), ENNReal.ofReal (16 * (1 / 2) ^ i)
  rw [lintegral_tsum fun _ => (measurable_const.indicator measurableSet_Icc).aemeasurable]
  --> ⊢ ∑' (i : ℕ), ∫⁻ (a : ℝ), (Icc (-2 ^ (i + 1)) (2 ^ (i + 1))).indicator (fun x => ENNReal.ofReal (4 / (2 ^ i) ^ 2)) a = …
  refine tsum_congr fun n => ?_
  --> n : ℕ
  --> ⊢ ∫⁻ (a : ℝ), (Icc (-2 ^ (n + 1)) (2 ^ (n + 1))).indicator (fun x => ENNReal.ofReal (4 / (2 ^ n) ^ 2)) a = ENNReal.ofReal (16 * (1 / 2) ^ n)
  rw [lintegral_indicator_const measurableSet_Icc, volume_Icc, ← ENNReal.ofReal_mul (by positivity), one_div_pow]
  --> ⊢ ENNReal.ofReal (4 / (2 ^ n) ^ 2 * (2 ^ (n + 1) - -2 ^ (n + 1))) = ENNReal.ofReal (16 * (1 / 2 ^ n))
  exact congrArg _ (by field)

def normal : Measure ℝ := volume.withDensity fun x => mass⁻¹ * fall (x ^ 2)

theorem lintegral_fall {κ : ℝ} (hκ : 0 ≤ κ) : ∫⁻ x, fall (κ * x ^ 2) ∂normal = fall (log (1 + κ)) := by
  have e (x : ℝ) : x ^ 2 + κ * x ^ 2 = (exp (2⁻¹ * log (1 + κ)) * x) ^ 2 := by
    rw [mul_pow, ← exp_nat_mul, Nat.cast_two, mul_inv_cancel_left₀ two_ne_zero, exp_log (by positivity), one_add_mul]
  rw [normal, lintegral_withDensity_eq_lintegral_mul _ (by fun_prop) (by fun_prop)]
  --> ⊢ ∫⁻ (a : ℝ), ((fun x => mass⁻¹ * fall (x ^ 2)) * fun x => fall (κ * x ^ 2)) a ∂ℙ = fall (log (1 + κ))
  simp only [Pi.mul_apply, mul_assoc, ← fall_add, e]
  --> ⊢ ∫⁻ (a : ℝ), mass⁻¹ * fall ((rexp (2⁻¹ * log (1 + κ)) * a) ^ 2) ∂ℙ = fall (log (1 + κ))
  rw [lintegral_const_mul _ (by fun_prop), ← lintegral_map (f := fun x => fall (x ^ 2)) (by fun_prop) (measurable_const_mul _),
    map_volume_mul_left (exp_ne_zero _), lintegral_smul_measure, ← mass, smul_eq_mul, mul_left_comm,
    ENNReal.inv_mul_cancel mass_ne_zero mass_ne_top, mul_one, ← exp_neg, abs_exp, fall, neg_mul]

instance : IsProbabilityMeasure normal := ⟨by simpa [fall] using lintegral_fall le_rfl⟩

instance : SigmaFinite normal := IsFiniteMeasure.toSigmaFinite _

theorem lintegral_pi_prod (μ : J → Measure ℝ) [∀ j, SigmaFinite (μ j)] (f : J → ℝ → ENNReal) (hf : ∀ j, Measurable (f j)) :
    ∫⁻ x, ∏ j, f j (x j) ∂.pi μ = ∏ j, ∫⁻ x, f j x ∂μ j := by
  classical
  suffices ∀ s x, (∫⋯∫⁻_s, (fun x => ∏ j, f j (x j)) ∂μ) x = ∏ j, if j ∈ s then ∫⁻ x, f j x ∂μ j else f j (x j) by
    --> this : ∀ (s : Finset J) (x : J → ℝ), (∫⋯∫⁻_s, fun x => ∏ j, f j (x j) ∂μ) x = ∏ j, if j ∈ s then ∫⁻ (x : ℝ), f j x ∂μ j else f j (x j)
    simpa only [lmarginal_univ, Finset.mem_univ, if_true] using this .univ 0
  refine Finset.induction (by simp) fun i s hi ih x => ?_
  --> i : J;  s : Finset J;  hi : i ∉ s
  --> ih : ∀ (x : J → ℝ), (∫⋯∫⁻_s, fun x => ∏ j, f j (x j) ∂μ) x = ∏ j, if j ∈ s then ∫⁻ (x : ℝ), f j x ∂μ j else f j (x j)
  --> x : J → ℝ
  --> ⊢ (∫⋯∫⁻_insert i s, fun x => ∏ j, f j (x j) ∂μ) x = ∏ j, if j ∈ insert i s then ∫⁻ (x : ℝ), f j x ∂μ j else f j (x j)
  rw [lmarginal_insert _ (by fun_prop) hi]
  --> ⊢ ∫⁻ (xᵢ : ℝ), (∫⋯∫⁻_s, fun x => ∏ j, f j (x j) ∂μ) (Function.update x i xᵢ) ∂μ i = …
  simp only [ih]
  --> ⊢ ∫⁻ (xᵢ : ℝ), ∏ j, if j ∈ s then ∫⁻ (x : ℝ), f j x ∂μ j else f j (Function.update x i xᵢ j) ∂μ i = …
  rw [Fintype.prod_eq_mul_prod_compl i, if_pos (s.mem_insert_self i), ← lintegral_mul_const _ (hf i)]
  --> ⊢ … = ∫⁻ (a : ℝ), f i a * ∏ i_1 ∈ {i}ᶜ, if i_1 ∈ insert i s then ∫⁻ (x : ℝ), f i_1 x ∂μ i_1 else f i_1 (x i_1) ∂μ i
  refine lintegral_congr fun y => ?_
  --> y : ℝ  ⊢ (∏ j, if j ∈ s then ∫⁻ (x : ℝ), f j x ∂μ j else f j (Function.update x i y j)) = f i y * …
  rw [Fintype.prod_eq_mul_prod_compl i, if_neg hi, Function.update_self]
  --> ⊢ (f i y * ∏ i_1 ∈ {i}ᶜ, if i_1 ∈ s then ∫⁻ (x : ℝ), f i_1 x ∂μ i_1 else f i_1 (Function.update x i y i_1)) = …
  refine congrArg _ (Finset.prod_congr rfl fun j hj => ?_)
  --> j : J;  hj : j ∈ {i}ᶜ
  --> ⊢ (if j ∈ s then ∫⁻ (x : ℝ), f j x ∂μ j else f j (Function.update x i y j)) = if j ∈ insert i s then ∫⁻ (x : ℝ), f j x ∂μ j else f j (x j)
  rw [Finset.mem_compl, Finset.mem_singleton] at hj
  --> hj : ¬j = i
  simp only [Finset.mem_insert, hj, false_or, Function.update_of_ne hj]

theorem lintegral_normal {f : (J → ℝ) → ENNReal} (hf : Measurable f) :
    ∫⁻ x, f x ∂.pi (fun _ => normal) = mass⁻¹ ^ Fintype.card J * ∫⁻ x, fall (∑ j, x j ^ 2) * f x := by
  rw [Measure.pi_eq (μ' := volume.withDensity fun x : J → ℝ => ∏ j, mass⁻¹ * fall (x j ^ 2)) fun s hs => ?_,
    lintegral_withDensity_eq_lintegral_mul _ (by fun_prop) hf, ← lintegral_const_mul _ (by fun_prop)]
  --> ⊢ ∫⁻ (a : J → ℝ), ((fun x => ∏ j, mass⁻¹ * fall (x j ^ 2)) * f) a ∂ℙ = ∫⁻ (a : J → ℝ), mass⁻¹ ^ Fintype.card J * (fall (∑ j, a j ^ 2) * f a)
  · simp only [Pi.mul_apply, Finset.prod_mul_distrib, Finset.prod_const, Finset.card_univ, fall_sum, mul_assoc]
  --> s : J → Set ℝ;  hs : ∀ (i : J), MeasurableSet (s i)
  --> ⊢ (ℙ.withDensity fun x => ∏ j, mass⁻¹ * fall (x j ^ 2)) (univ.pi s) = ∏ i, normal (s i)
  rw [withDensity_apply _ (.univ_pi hs), volume_pi, Measure.restrict_pi_pi, lintegral_pi_prod _ (fun _ x => mass⁻¹ * fall (x ^ 2)) (by fun_prop)]
  --> ⊢ ∏ j, ∫⁻ (x : ℝ) in s j, mass⁻¹ * fall (x ^ 2) ∂ℙ = ∏ i, normal (s i)
  simp only [normal, withDensity_apply _ (hs _)]

theorem normal_rotate (f : (J → ℝ) →ₗ[ℝ] J → ℝ) (hf : ∀ x, ∑ j, f x j ^ 2 = ∑ j, x j ^ 2) :
    MeasurePreserving f (.pi fun _ => normal) (.pi fun _ => normal) := by
  let e := LinearEquiv.ofInjectiveEndo f ((injective_iff_map_eq_zero f).2 fun x hx => by
    --> x : J → ℝ;  hx : f x = 0  ⊢ x = 0
    simpa [hx, Finset.sum_eq_zero_iff_of_nonneg, sq_nonneg, funext_iff] using (hf x).symm)
  have m (f : (J → ℝ) →ₗ[ℝ] J → ℝ) : Measurable f := f.continuous_on_pi.measurable
  have : SigmaFinite (volume.map f) := MeasurableEquiv.sigmaFinite_map ⟨e.toEquiv, m f, m e.symm⟩
  have : (volume.map f).IsAddLeftInvariant := isAddLeftInvariant_map f.toAddHom (m f) e.surjective
  obtain ⟨k, hk⟩ : ∃ k : ENNReal, volume.map f = k • volume :=
    ⟨_, measure_eq_sub_vadd _ _ (s := Icc 0 1) (by simp [volume_Icc_pi]) (by simp [volume_Icc_pi])⟩
  have h {g : (J → ℝ) → ENNReal} (hg : Measurable g) : ∫⁻ x, g (f x) ∂.pi (fun _ => normal) = k * ∫⁻ x, g x ∂.pi fun _ => normal := by
    rw [lintegral_normal hg, lintegral_normal (hg.fun_comp (m f)), mul_left_comm, ← smul_eq_mul k, ← lintegral_smul_measure, ← hk,
      lintegral_map (by fun_prop) (m f)]
    --> ⊢ mass⁻¹ ^ Fintype.card J * ∫⁻ (x : J → ℝ), fall (∑ j, x j ^ 2) * g (f x) = mass⁻¹ ^ Fintype.card J * ∫⁻ (a : J → ℝ), fall (∑ j, f a j ^ 2) * g (f a) ∂ℙ
    simp only [hf]
  --> h : ∀ {g : (J → ℝ) → ENNReal}, Measurable g → (∫⁻ (x : J → ℝ), g (f x) ∂Measure.pi fun x => normal) = k * ∫⁻ (x : J → ℝ), g x ∂Measure.pi fun x => normal
  obtain rfl : 1 = k := by simpa using h (measurable_const (a := 1))
  exact ⟨m f, Measure.ext_of_lintegral _ fun g hg => by rw [lintegral_map hg (m f), h hg, one_mul]⟩

theorem volume_disc (t : ℝ) : volume {x : Fin 2 → ℝ | ∑ j, x j ^ 2 < t} = .ofReal t * volume {x : Fin 2 → ℝ | ∑ j, x j ^ 2 < 1} := by
  rcases le_or_gt t 0 with h | h
  --> h : t ≤ 0
  · rw [ENNReal.ofReal_of_nonpos h, zero_mul]
    --> ⊢ ℙ {x | ∑ j, x j ^ 2 < t} = 0
    exact measure_mono_null (fun x hx => (hx.out.trans_le h).not_ge (by positivity)) measure_empty
  --> h : 0 < t
  have m : Measurable fun (x : Fin 2 → ℝ) j => √t * x j := by fun_prop
  have e : volume = ENNReal.ofReal t • volume.map fun (x : Fin 2 → ℝ) j => √t * x j := Measure.pi_eq fun s hs => by
    --> s : Fin 2 → Set ℝ;  hs : ∀ (i : Fin 2), MeasurableSet (s i)
    --> ⊢ (ENNReal.ofReal t • Measure.map (fun x j => √t * x j) ℙ) (univ.pi s) = ∏ i, ℙ (s i)
    rw [Measure.smul_apply, Measure.map_apply m (.univ_pi hs)]
    --> ⊢ ENNReal.ofReal t • ℙ ((fun x j => √t * x j) ⁻¹' univ.pi s) = ∏ i, ℙ (s i)
    change _ * volume (univ.pi fun j => (√t * ·) ⁻¹' s j) = _
    --> ⊢ ENNReal.ofReal t * ℙ (univ.pi fun j => (fun x => √t * x) ⁻¹' s j) = ∏ i, ℙ (s i)
    simp only [volume_pi_pi, volume_preimage_mul_left (sqrt_ne_zero'.2 h), Finset.prod_mul_distrib, Fin.prod_const]
    --> ⊢ ENNReal.ofReal t * (ENNReal.ofReal |(√t)⁻¹| ^ 2 * ∏ x, ℙ (s x)) = ∏ x, ℙ (s x)
    rw [← mul_assoc, ← ENNReal.ofReal_pow (abs_nonneg _), ← ENNReal.ofReal_mul h.le, sq_abs, inv_pow, sq_sqrt h.le, mul_inv_cancel₀ h.ne',
      ENNReal.ofReal_one, one_mul]
  conv_lhs => rw [e]
  --> ⊢ (ENNReal.ofReal t • Measure.map (fun x j => √t * x j) ℙ) {x | ∑ j, x j ^ 2 < t} = …
  rw [Measure.smul_apply, Measure.map_apply m (measurableSet_lt (by fun_prop) measurable_const)]
  --> ⊢ ENNReal.ofReal t • ℙ ((fun x j => √t * x j) ⁻¹' {a | ∑ j, a j ^ 2 < t}) = …
  simp only [preimage_ofPred_eq, mul_pow, sq_sqrt h.le, ← Finset.mul_sum, mul_lt_iff_lt_one_right h, smul_eq_mul]

theorem volume_radius : ∃ c : ENNReal, volume.map (fun x : Fin 2 → ℝ => ∑ j, x j ^ 2) = c • volume.restrict (Ici 0) := by
  obtain ⟨c, hc, h⟩ : ∃ c ≠ ⊤, ∀ t, volume.map (fun x : Fin 2 → ℝ => ∑ j, x j ^ 2) (Iio t) = .ofReal t * c := by
    refine ⟨_, measure_ne_top_of_subset (s := Icc (-1) 1) (fun x hx => ?_) (by simp [volume_Icc_pi]),
      fun t => (Measure.map_apply (by fun_prop) measurableSet_Iio).trans (volume_disc t)⟩
    --> x : Fin 2 → ℝ;  hx : x ∈ {x | ∑ j, x j ^ 2 < 1}  ⊢ x ∈ Icc (-1) 1
    exact forall_and.1 fun j => abs_le.1 ((sq_le_one_iff_abs_le_one _).1
      ((Finset.single_le_sum (fun j _ => sq_nonneg (x j)) (Finset.mem_univ j)).trans hx.out.le))
  have e {a b : ℝ} (ab : a < b) (μ : Measure ℝ) (h : ∀ t, μ (Iio t) = .ofReal t * c) : μ (Ico a b) = .ofReal b * c - .ofReal a * c := by
    rw [← Iio_sdiff_Iio, measure_sdiff (Iio_subset_Iio ab.le) measurableSet_Iio.nullMeasurableSet (h a ▸ ENNReal.mul_ne_top ENNReal.ofReal_ne_top hc), h, h]
  refine ⟨c, Measure.ext_of_Ico' _ _ (fun a b ab => e ab _ h ▸ ENNReal.sub_ne_top (ENNReal.mul_ne_top ENNReal.ofReal_ne_top hc))
    fun a b ab => (e ab _ h).trans (e ab _ fun t => ?_).symm⟩
  --> a b : ℝ;  ab : a < b;  t : ℝ  ⊢ (c • ℙ.restrict (Ici 0)) (Iio t) = ENNReal.ofReal t * c
  rw [Measure.smul_apply, Measure.restrict_apply measurableSet_Iio, Iio_inter_Ici, volume_Ico, sub_zero, smul_eq_mul, mul_comm]

theorem normal_tail {t : ℝ} (ht : 0 ≤ t) : Measure.pi (fun _ : Fin 2 => normal) {x | t ≤ ∑ j, x j ^ 2} = fall t := by
  obtain ⟨c, hc⟩ := volume_radius
  --> c : ENNReal;  hc : Measure.map (fun x => ∑ j, x j ^ 2) ℙ = c • ℙ.restrict (Ici 0)
  have m : Measurable fun x : Fin 2 → ℝ => ∑ j, x j ^ 2 := by fun_prop
  have h {t : ℝ} (ht : 0 ≤ t) : Measure.pi (fun _ : Fin 2 => normal) {x | t ≤ ∑ j, x j ^ 2} = mass⁻¹ ^ 2 * (c * ∫⁻ s in Ici t, fall s) := by
    have m' := measurableSet_le (measurable_const (a := t)) m
    --> m' : MeasurableSet {a | t ≤ ∑ j, a j ^ 2}
    rw [← lintegral_indicator_one m', lintegral_normal (measurable_one.indicator m'), ← Measure.restrict_restrict_of_subset (Ici_subset_Ici.2 ht),
      ← smul_eq_mul c, ← setLIntegral_smul_measure, ← hc, setLIntegral_map measurableSet_Ici measurable_fall m]
    --> ⊢ mass⁻¹ ^ Fintype.card (Fin 2) * ∫⁻ (x : Fin 2 → ℝ), fall (∑ j, x j ^ 2) * {a | t ≤ ∑ j, a j ^ 2}.indicator 1 x = mass⁻¹ ^ 2 * ∫⁻ (x : Fin 2 → ℝ) in (fun x => ∑ j, x j ^ 2) ⁻¹' Ici t, fall (∑ j, x j ^ 2) ∂ℙ
    simp only [← indicator_mul_right _ fun x : Fin 2 → ℝ => fall (∑ j, x j ^ 2), Pi.one_apply, mul_one, lintegral_indicator m']
    --> ⊢ mass⁻¹ ^ Fintype.card (Fin 2) * ∫⁻ (j : Fin 2 → ℝ) in {a | t ≤ ∑ j, a j ^ 2}, fall (∑ j_1, j j_1 ^ 2) ∂ℙ = mass⁻¹ ^ 2 * ∫⁻ (j : Fin 2 → ℝ) in (fun x => ∑ j, x j ^ 2) ⁻¹' Ici t, fall (∑ j_1, j j_1 ^ 2) ∂ℙ
    rfl
  --> h : ∀ {t : ℝ}, 0 ≤ t → (Measure.pi fun x => normal) {x | t ≤ ∑ j, x j ^ 2} = mass⁻¹ ^ 2 * (c * ∫⁻ (s : ℝ) in Ici t, fall s)
  rw [h ht, ← (measurePreserving_add_right volume t).setLIntegral_comp_preimage measurableSet_Ici measurable_fall, preimage_add_const_Ici, sub_self]
  --> ⊢ mass⁻¹ ^ 2 * (c * ∫⁻ (a : ℝ) in Ici 0, fall (a + t)) = fall t
  simp only [fall_add, lintegral_mul_const _ measurable_fall]
  --> ⊢ mass⁻¹ ^ 2 * (c * ((∫⁻ (a : ℝ) in Ici 0, fall a ∂ℙ) * fall t)) = fall t
  rw [← mul_assoc c, ← mul_assoc, ← h le_rfl]
  --> ⊢ (Measure.pi fun x => normal) {x | 0 ≤ ∑ j, x j ^ 2} * fall t = fall t
  simp only [Finset.sum_nonneg fun _ _ => sq_nonneg (_ : ℝ), ofPred_true, measure_univ, one_mul]

theorem normal_radius : MeasurePreserving (fun x : Fin 2 → ℝ => exp (-2⁻¹ * ∑ j, x j ^ 2)) (.pi fun _ => normal) (volume.restrict (Icc 0 1)) := by
  refine ⟨by fun_prop, Measure.ext_of_Iic _ _ fun u => ?_⟩
  --> u : ℝ  ⊢ (Measure.map … (Measure.pi fun x => normal)) (Iic u) = (ℙ.restrict (Icc 0 1)) (Iic u)
  rw [Measure.map_apply (by fun_prop) measurableSet_Iic, Measure.restrict_apply measurableSet_Iic, ← Iic_inter_Ici, ← inter_assoc, Iic_inter_Iic,
    Iic_inter_Ici, volume_Icc, sub_zero]
  --> ⊢ (Measure.pi fun x => normal) ((fun x => rexp (-2⁻¹ * ∑ j, x j ^ 2)) ⁻¹' Iic u) = ENNReal.ofReal (min u 1)
  have e (x : Fin 2 → ℝ) : exp (-2⁻¹ * ∑ j, x j ^ 2) ≤ u ↔ exp (-2⁻¹ * ∑ j, x j ^ 2) ≤ min u 1 := by
    rw [le_min_iff, exp_le_one_iff, neg_mul, neg_nonpos, and_iff_left (by positivity)]
  rcases le_or_gt (min u 1) 0 with h | h
  --> h : min u 1 ≤ 0
  · rw [ENNReal.ofReal_of_nonpos h]
    --> ⊢ (Measure.pi fun x => normal) ((fun x => rexp (-2⁻¹ * ∑ j, x j ^ 2)) ⁻¹' Iic u) = 0
    exact measure_mono_null (fun x hx => (exp_pos _).not_ge (((e x).1 hx).trans h)) measure_empty
  --> h : 0 < min u 1
  refine (congrArg _ (ext fun x => (e x).trans ?_)).trans ((normal_tail (t := -2 * log (min u 1)) ?_).trans ?_)
  --> x : Fin 2 → ℝ  ⊢ rexp (-2⁻¹ * ∑ j, x j ^ 2) ≤ min u 1 ↔ x ∈ {x | -2 * log (min u 1) ≤ ∑ j, x j ^ 2}
  · rw [← le_log_iff_exp_le h, mem_ofPred]
    --> ⊢ -2⁻¹ * ∑ j, x j ^ 2 ≤ log (min u 1) ↔ -2 * log (min u 1) ≤ ∑ j, x j ^ 2
    constructor <;> intro h <;> linarith only [h]
  --> ⊢ 0 ≤ -2 * log (min u 1)
  · linarith only [log_nonpos h.le (min_le_right u 1)]
  --> ⊢ fall (-2 * log (min u 1)) = ENNReal.ofReal (min u 1)
  · rw [fall, ← mul_assoc, neg_mul_neg, inv_mul_cancel₀ two_ne_zero, one_mul, exp_log h]

theorem lintegral_periodic {f : ℝ → ENNReal} (m : Measurable f) (h : f.Periodic 1) (a : ℝ) : ∫⁻ v in Icc 0 1, f (v + a) = ∫⁻ v in Icc 0 1, f v := by
  have : VAddInvariantMeasure (AddSubgroup.zmultiples (1 : ℝ)) ℝ volume := ⟨fun _ _ _ => measure_preimage_add _ _ _⟩
  have := (isAddFundamentalDomain_Ioc one_pos a).setLIntegral_eq (isAddFundamentalDomain_Ioc one_pos 0) f h.map_vadd_zmultiples
  --> this : ∫⁻ (x : ℝ) in Ioc a (a + 1), f x ∂ℙ = ∫⁻ (x : ℝ) in Ioc 0 (0 + 1), f x ∂ℙ
  rwa [← (measurePreserving_add_right volume a).setLIntegral_comp_preimage measurableSet_Ioc m, preimage_add_const_Ioc, sub_self,
    add_sub_cancel_left, zero_add, restrict_Ioc_eq_restrict_Icc] at this

theorem lintegral_circle {f : ℝ → ENNReal} (m : Measurable f) (x y : ℝ) : ∫⁻ v in Icc 0 1, f (√(x ^ 2 + y ^ 2) * cos (π * (2 * v - 1))) =
    ∫⁻ v in Icc 0 1, f (cos (π * (2 * v - 1)) * x - sin (π * (2 * v - 1)) * y) := by
  rw [← lintegral_periodic (by fun_prop) (fun v => ?_) (Complex.arg ⟨x, y⟩ / (2 * π)), ← Complex.norm_eq_sqrt_sq_add_sq ⟨x, y⟩]
  --> ⊢ ∫⁻ (v : ℝ) in Icc 0 1, f (‖{ re := x, im := y }‖ * cos (π * (2 * (v + { re := x, im := y }.arg / (2 * π)) - 1))) = …
  · refine lintegral_congr fun v => congrArg f ?_
    --> v : ℝ  ⊢ ‖{ re := x, im := y }‖ * … = cos (π * (2 * v - 1)) * x - sin (π * (2 * v - 1)) * y
    rw [show ∀ a, π * (2 * (v + a / (2 * π)) - 1) = π * (2 * v - 1) + a from fun a => by field, cos_add, mul_sub, mul_left_comm,
      Complex.norm_mul_cos_arg, mul_left_comm, Complex.norm_mul_sin_arg]
  --> v : ℝ
  --> ⊢ f (√(x ^ 2 + y ^ 2) * cos (π * (2 * (v + 1) - 1))) = f (√(x ^ 2 + y ^ 2) * cos (π * (2 * v - 1)))
  · exact congrArg (fun c => f (_ * c)) (.trans (congrArg cos (by ring)) (cos_add_two_pi _))

/-- Box–Muller. -/
def gauss (d : Draw) : ℝ := √(-2 * log (uniform d 0)) * cos (π * (2 * uniform d 1 - 1))

theorem law_gauss : MeasurePreserving gauss law normal := by
  have hu : MeasurePreserving (fun d => (uniform d 0, uniform d 1)) law _ :=
    ⟨by fun_prop, (indepFun_iff_map_prod_eq_prod_map_map (by fun_prop) (by fun_prop)).1 (indep_uniform.indepFun zero_ne_one)⟩
  --> hu : MeasurePreserving (fun d => (uniform d 0, uniform d 1)) law ((Measure.map (fun d => uniform d 0) law).prod (Measure.map (fun d => uniform d 1) law))
  rw [(law_uniform 0).map_eq, (law_uniform 1).map_eq] at hu
  --> hu : MeasurePreserving … law ((ℙ.restrict (Icc 0 1)).prod (ℙ.restrict (Icc 0 1)))
  have m : Measurable fun p : ℝ × ℝ => √(-2 * log p.1) * cos (π * (2 * p.2 - 1)) := by fun_prop
  refine (MeasurePreserving.mk m (Measure.ext_of_lintegral _ fun f hf => ?_)).comp hu
  --> f : ℝ → ENNReal;  hf : Measurable f
  --> ⊢ ∫⁻ (a : ℝ), f a ∂Measure.map (fun p => √(-2 * log p.1) * cos (π * (2 * p.2 - 1))) ((ℙ.restrict (Icc 0 1)).prod (ℙ.restrict (Icc 0 1))) = ∫⁻ (a : ℝ), f a ∂normal
  rw [lintegral_map hf m, lintegral_prod _ (hf.fun_comp m).aemeasurable, ← normal_radius.lintegral_comp (hf.fun_comp m).lintegral_prod_right']
  --> ⊢ (∫⁻ (a : Fin 2 → ℝ), ∫⁻ (y : ℝ) in Icc 0 1, f (√(-2 * log (rexp (-2⁻¹ * ∑ j, a j ^ 2), y).1) * cos (π * (2 * (rexp (-2⁻¹ * ∑ j, a j ^ 2), y).2 - 1))) ∂ℙ ∂Measure.pi fun x => normal) = ∫⁻ (a : ℝ), f a ∂normal
  simp only [log_exp, neg_mul, mul_neg, neg_neg, mul_inv_cancel_left₀ (two_ne_zero' ℝ), Fin.sum_univ_two, lintegral_circle hf]
  --> ⊢ (∫⁻ (a : Fin 2 → ℝ), ∫⁻ (v : ℝ) in Icc 0 1, f (cos (π * (2 * v - 1)) * a 0 - sin (π * (2 * v - 1)) * a 1) ∂Measure.pi fun x => normal) = ∫⁻ (a : ℝ), f a ∂normal
  rw [lintegral_lintegral_swap (hf.fun_comp (by fun_prop)).aemeasurable]
  --> ⊢ (∫⁻ (y : ℝ) in Icc 0 1, ∫⁻ (x : Fin 2 → ℝ), f (cos (π * (2 * y - 1)) * x 0 - sin (π * (2 * y - 1)) * x 1) ∂Measure.pi fun x => normal) = ∫⁻ (a : ℝ), f a ∂normal
  have h (θ : ℝ) : ∫⁻ x, f (cos θ * x 0 - sin θ * x 1) ∂.pi (fun _ : Fin 2 => normal) = ∫⁻ x, f x ∂normal :=
    ((measurePreserving_eval _ 0).comp (normal_rotate (.pi ![cos θ • .proj 0 - sin θ • .proj 1, sin θ • .proj 0 + cos θ • .proj 1]) fun x => by
      --> θ : ℝ;  x : Fin (Nat.succ 0).succ → ℝ
      --> ⊢ ∑ j, (LinearMap.pi ![cos θ • LinearMap.proj 0 - sin θ • LinearMap.proj 1, sin θ • LinearMap.proj 0 + cos θ • LinearMap.proj 1]) x j ^ 2 = ∑ j, x j ^ 2
      simp only [Fin.sum_univ_two]
      --> ⊢ … x 0 ^ 2 + (LinearMap.pi ![cos θ • LinearMap.proj 0 - sin θ • LinearMap.proj 1, sin θ • LinearMap.proj 0 + cos θ • LinearMap.proj 1]) x 1 ^ 2 = x 0 ^ 2 + x 1 ^ 2
      change (cos θ * x 0 - sin θ * x 1) ^ 2 + (sin θ * x 0 + cos θ * x 1) ^ 2 = _
      --> ⊢ (cos θ * x 0 - sin θ * x 1) ^ 2 + (sin θ * x 0 + cos θ * x 1) ^ 2 = x 0 ^ 2 + x 1 ^ 2
      linear_combination (x 0 ^ 2 + x 1 ^ 2) * sin_sq_add_cos_sq θ)).lintegral_comp hf
  --> h : ∀ (θ : ℝ), (∫⁻ (x : Fin 2 → ℝ), f (cos θ * x 0 - sin θ * x 1) ∂Measure.pi fun x => normal) = ∫⁻ (x : ℝ), f x ∂normal
  simp only [h, setLIntegral_const, volume_Icc, sub_zero, ENNReal.ofReal_one, mul_one]

/-- The coordinates of `g` are independent standard Gaussians. -/
def IsStd (g : Draw → J → ℝ) : Prop := MeasurePreserving g law (.pi fun _ => normal)

theorem isStd_gauss {idx : J → ℕ} (h : idx.Injective) : IsStd fun d j => gauss (part d (idx j)) := by
  refine (measurePreserving_pi _ _ fun _ => law_gauss).comp (f := fun d j => part d (idx j)) ⟨by fun_prop, ?_⟩
  --> ⊢ Measure.map (fun d j => part d (idx j)) law = Measure.pi fun x => law
  simp only [(indep_part.precomp h).map_fun_eq_pi_map fun _ => (measurable_part _).aemeasurable, (law_part _).map_eq]

theorem IsStd.part {g : Draw → J → ℝ} (h : IsStd g) (i : ℕ) : IsStd fun d => g (part d i) := h.comp (law_part i)

theorem IsStd.rotate {g : Draw → J → ℝ} (h : IsStd g) (f : (J → ℝ) →ₗ[ℝ] J → ℝ) (hf : ∀ x, ∑ j, f x j ^ 2 = ∑ j, x j ^ 2) :
    IsStd fun d => f (g d) := (normal_rotate f hf).comp h

/-- An ellipsoid that a Gaussian vector has a chance of lying in is not small. -/
theorem IsStd.ellipsoid {g : Draw → J → ℝ} (hg : IsStd g) (hP : ((2 : ℝ) ^ 30)⁻¹ ≤ law.real {d | P d}) (κ : J → ℝ)
    (hκ : ∀ j, 0 ≤ κ j) {t : ℝ} (h : ∀ d, P d → ∑ j, κ j * g d j ^ 2 ≤ t) : ∑ j, log (1 + κ j) ≤ t + 41.6 := by
  have m : Measurable fun x : J → ℝ => fall (∑ j, κ j * x j ^ 2) := by fun_prop
  have h1 := mul_meas_ge_le_lintegral (μ := law) (m.fun_comp hg.1) (fall t)
  --> h1 : fall t * law {x | fall t ≤ fall (∑ j, κ j * g x j ^ 2)} ≤ ∫⁻ (a : Draw), fall (∑ j, κ j * g a j ^ 2) ∂law
  rw [hg.lintegral_comp m] at h1
  --> h1 : … ≤ ∫⁻ (b : J → ℝ), fall (∑ j, κ j * b j ^ 2) ∂Measure.pi fun x => normal
  simp only [fall_le] at h1
  --> h1 : fall t * law {x | ∑ j, κ j * g x j ^ 2 ≤ t} ≤ …
  simp only [fall_sum] at h1
  --> h1 : … ≤ ∫⁻ (b : J → ℝ), ∏ j, fall (κ j * b j ^ 2) ∂Measure.pi fun x => normal
  rw [lintegral_pi_prod _ (fun j x => fall (κ j * x ^ 2)) (by fun_prop)] at h1
  --> h1 : fall t * law {x | ∑ j, κ j * g x j ^ 2 ≤ t} ≤ ∏ j, ∫⁻ (x : ℝ), fall (κ j * x ^ 2) ∂normal
  simp only [lintegral_fall (hκ _)] at h1
  --> h1 : fall t * law {x | ∑ j, κ j * g x j ^ 2 ≤ t} ≤ ∏ x, fall (log (1 + κ x))
  rw [← fall_le, fall_add, fall_sum]
  --> ⊢ fall t * fall 41.6 ≤ ∏ j, fall (log (1 + κ j))
  refine le_trans (mul_le_mul' le_rfl (le_trans (ENNReal.ofReal_le_of_le_toReal (le_trans ?_ hP)) (measure_mono h))) h1
  --> ⊢ rexp (-2⁻¹ * 41.6) ≤ (2 ^ 30)⁻¹
  have : 2 ≤ exp (20.8 / 30) := le_trans (by norm_num [Finset.sum_range_succ, Nat.factorial]) (sum_le_exp_of_nonneg (by norm_num) 6)
  rw [neg_mul, exp_neg]
  --> ⊢ (rexp (2⁻¹ * 41.6))⁻¹ ≤ (2 ^ 30)⁻¹
  exact inv_anti₀ (by positivity) ((pow_le_pow_left₀ zero_le_two this 30).trans_eq (by rw [← exp_nat_mul]; /-> ⊢ rexp (↑30 * (20.8 / 30)) = rexp (2⁻¹ * 41.6) -/ norm_num))

end

end BC.Plane
end

section -- BC.Plane.Gauss
/-! A randomised bound on the Frobenius norm of a symmetric matrix, from a few matrix-vector products. -/

namespace BC.Plane

open Real MeasureTheory ProbabilityTheory Chance Set Matrix

noncomputable section

variable {I K : Type*} [Fintype I] [Fintype K] {P : Draw → Prop}

theorem exp_le_two_powers {Λ m : ℝ} (hΛ : 0 < Λ) (h0 : 0 ≤ m) (h1 : m ≤ 1) : exp (Λ * m) - 1 ≤ Λ * m + exp Λ * m ^ 2 := by
  have h (x : ℝ) := (hasSum_nat_add_iff' 2).2 (NormedSpace.expSeries_div_hasSum_exp x)
  --> h : ∀ (x : ℝ), HasSum (fun n => x ^ (n + 2) / ↑(n + 2).factorial) (NormedSpace.exp x - ∑ i ∈ Finset.range 2, x ^ i / ↑i.factorial)
  have := hasSum_le (fun n => by grw [mul_pow, mul_div_right_comm, pow_le_pow_of_le_one h0 h1 le_add_self]) (h (Λ * m))
    ((h Λ).mul_right (m ^ 2))
  --> this : NormedSpace.exp (Λ * m) - ∑ i ∈ Finset.range 2, (Λ * m) ^ i / ↑i.factorial ≤ (NormedSpace.exp Λ - ∑ i ∈ Finset.range 2, Λ ^ i / ↑i.factorial) * m ^ 2
  simp [← exp_eq_exp_ℝ, Finset.sum_range_succ] at this
  --> this : rexp (Λ * m) ≤ (rexp Λ - (1 + Λ)) * m ^ 2 + (1 + Λ * m)
  linarith [show 0 ≤ (1 + Λ) * m ^ 2 by positivity]

/-- `y` approximates `A ^ j * G`. The rounding errors add up to `η`, if each later product multiplies them by `s`. -/
inductive Chain (A : Matrix I I ℝ) (s : ℝ) (G : Matrix I K ℝ) : ℕ → Matrix I K ℝ → ℝ → Prop
  | start : Chain A s G 0 G 0
  | mul {j y η} : Chain A s G j y η → Chain A s G (j + 1) (A * y) (s * η)
  | round {j y η y' η'} : Chain A s G j y η → η + nrm (y - y') ≤ η' → Chain A s G j y' η'

variable {A : Matrix I I ℝ} {s η : ℝ} {G y : Matrix I K ℝ} {j : ℕ}

theorem Chain.finish (h : Chain A s G j y η) {t : ℝ} (ht : η + nrm y ≤ t) : Chain A s G j 0 t := h.round (by rwa [sub_zero])

variable [DecidableEq I]

theorem fro_rotate (E : Eigen A) (y : Matrix I K ℝ) : fro (of E.vec * y) = fro y := by
  rw [fro_eq, ip_mul_left, ← Matrix.mul_assoc, show (of E.vec)ᵀ * of E.vec = 1 from Matrix.ext E.complete, Matrix.one_mul, fro_eq]

theorem Chain.bound (h : Chain A s G j y η) (E : Eigen A) (hs : 0 ≤ s) {ρ : I → ℝ} (h1 : ∀ i, |ρ i| ≤ 1) (h2 : ∀ i, |ρ i * E.lam i| ≤ s) :
    nrm (diagonal (fun i => (ρ i * E.lam i) ^ j) * (of E.vec * G) - diagonal (fun i => ρ i ^ j) * (of E.vec * y)) ≤ η := by
  induction h with
  --> ⊢ nrm ((Matrix.diagonal fun i => (ρ i * E.lam i) ^ 0) * (of E.vec * G) - (Matrix.diagonal fun i => ρ i ^ 0) * (of E.vec * G)) ≤ 0
  | start => simp [nrm, fro]
  | mul _ ih =>
    --> a✝ : Chain A s G j✝ y✝ η✝
    --> ih : nrm ((Matrix.diagonal fun i => (ρ i * E.lam i) ^ j✝) * (of E.vec * G) - (Matrix.diagonal fun i => ρ i ^ j✝) * (of E.vec * y✝)) ≤ η✝
    --> ⊢ nrm ((Matrix.diagonal fun i => (ρ i * E.lam i) ^ (j✝ + 1)) * (of E.vec * G) - (Matrix.diagonal fun i => ρ i ^ (j✝ + 1)) * (of E.vec * (A * y✝))) ≤ s * η✝
    have e (y : Matrix I K ℝ) i c : (of E.vec * (A * y)) i c = E.lam i * (of E.vec * y) i c := E.coeff i (y · c)
    grw [← ih, ← nrm_diagonal_mul _ hs h2]
    --> ⊢ … ≤ nrm ((Matrix.diagonal fun a => ρ a * E.lam a) * ((Matrix.diagonal fun i => (ρ i * E.lam i) ^ j✝) * (of E.vec * G) - (Matrix.diagonal fun i => ρ i ^ j✝) * (of E.vec * y✝)))
    refine (congrArg nrm (Matrix.ext fun i c => ?_)).le
    --> i : I;  c : K
    --> ⊢ ((Matrix.diagonal fun i => (ρ i * E.lam i) ^ (j✝ + 1)) * (of E.vec * G) - (Matrix.diagonal fun i => ρ i ^ (j✝ + 1)) * (of E.vec * (A * y✝))) i c = ((Matrix.diagonal fun a => ρ a * E.lam a) * ((Matrix.diagonal fun i => (ρ i * E.lam i) ^ j✝) * (of E.vec * G) - (Matrix.diagonal fun i => ρ i ^ j✝) * (of E.vec * y✝))) i c
    simp only [Matrix.sub_apply, diagonal_mul, e]
    --> ⊢ (ρ i * E.lam i) ^ (j✝ + 1) * (of E.vec * G) i c - ρ i ^ (j✝ + 1) * (E.lam i * (of E.vec * y✝) i c) = ρ i * E.lam i * ((ρ i * E.lam i) ^ j✝ * (of E.vec * G) i c - ρ i ^ j✝ * (of E.vec * y✝) i c)
    ring
  | @round j y η y' η' _ h ih =>
    --> y' : Matrix I K ℝ;  η' : ℝ;  h : η + nrm (y - y') ≤ η'
    --> ih : nrm ((Matrix.diagonal fun i => (ρ i * E.lam i) ^ j) * (of E.vec * G) - (Matrix.diagonal fun i => ρ i ^ j) * (of E.vec * y)) ≤ η
    --> ⊢ nrm (… - (Matrix.diagonal fun i => ρ i ^ j) * (of E.vec * y')) ≤ η'
    grw [← h, ← ih, ← one_mul (nrm (y - y')), nrm.eq_1 (y - y'), ← fro_rotate E (y - y'), ← nrm,
      ← nrm_diagonal_mul _ zero_le_one fun i => (abs_pow _ j).trans_le (pow_le_one₀ (abs_nonneg _) (h1 i)), ← nrm_add,
      Matrix.mul_sub, Matrix.mul_sub, sub_add_sub_cancel]

/-- If `A * G` and `A ^ 2 * G` have a chance of being small, then so is `A`. Take `Λ` near `1 + 41.6 / card K`. -/
theorem fro_le_of_chain {G : Draw → Matrix I K ℝ} (hG : IsStd fun d => flat (G d)) (hP : ((2 : ℝ) ^ 30)⁻¹ ≤ law.real {d | P d})
    (hA : A.IsSymm) (hs : 0 < s) {t1 t2 Λ : ℝ} (h : ∀ d, P d → Chain A s (G d) 1 0 t1 ∧ Chain A s (G d) 2 0 t2)
    (hΛ : exp Λ * (t2 / s ^ 2) ^ 2 + 41.6 < Fintype.card K * Λ) : fro A ≤ s ^ 2 + t1 ^ 2 / Fintype.card K := by
  obtain ⟨E⟩ := exists_eigen hA
  --> E : Eigen A
  have kΛ : 0 < Fintype.card K * Λ := lt_trans (by positivity) hΛ
  have Λ0 := pos_of_mul_pos_right kΛ (Nat.cast_nonneg _)
  --> Λ0 : 0 < Λ
  have k0 := pos_of_mul_pos_left kΛ Λ0.le
  --> k0 : 0 < ↑(Fintype.card K)
  have hg : IsStd fun d => flat (of E.vec * G d) := hG.rotate
    (.pi fun p => (dotProductBilin ℝ ℝ (E.vec p.1)).comp (LinearMap.funLeft ℝ ℝ (·, p.2))) fun x => by
      --> x : I × K → ℝ
      --> ⊢ ∑ j, (LinearMap.pi fun p => (dotProductBilin ℝ ℝ) (E.vec p.1) ∘ₗ LinearMap.funLeft ℝ ℝ fun x => (x, p.2)) x j ^ 2 = ∑ j, x j ^ 2
      simp only [Fintype.sum_prod_type]; /-> ⊢ ∑ x_1, ∑ y, … x (x_1, y) ^ 2 = ∑ x_1, ∑ y, x (x_1, y) ^ 2 -/ exact fro_rotate E (of fun i c => x (i, c))
  have ell (κ : I → ℝ) (hκ : ∀ i, 0 ≤ κ i) {t} := hg.ellipsoid hP (fun p => κ p.1) (fun _ => hκ _) (t := t)
  --> ell : ∀ (κ : I → ℝ), (∀ (i : I), 0 ≤ κ i) → ∀ {t : ℝ}, (∀ (d : Draw), P d → ∑ j, κ j.1 * flat (of E.vec * G d) j ^ 2 ≤ t) → ∑ j, log (1 + κ j.1) ≤ t + 41.6
  simp only [Fintype.sum_prod_type, flat, Finset.sum_const, Finset.card_univ, nsmul_eq_mul, ← Finset.mul_sum] at ell
  --> ell : ∀ (κ : I → ℝ), (∀ (i : I), 0 ≤ κ i) → ∀ {t : ℝ}, (∀ (d : Draw), P d → ∑ x, κ x * ∑ i, (of E.vec * G d) x i ^ 2 ≤ t) → ↑(Fintype.card K) * ∑ i, log (1 + κ i) ≤ t + 41.6
  let ν i := E.lam i / max s |E.lam i|
  have m0 i : 0 < max s |E.lam i| := lt_max_of_lt_left hs
  have ν1 i : |ν i| ≤ 1 := by rw [abs_div, abs_of_pos (m0 i), div_le_one (m0 i)]; /-> ⊢ |E.lam i| ≤ max s |E.lam i| -/ exact le_max_right _ _
  have obs {d j t} (h : Chain A s (G d) j 0 t) : ∑ i, (ν i ^ 2) ^ j * ∑ c, (of E.vec * G d) i c ^ 2 ≤ (t / s ^ j) ^ 2 := by
    have e i : s / max s |E.lam i| * E.lam i = ν i * s := div_mul_comm _ _ _
    have := fro_le_of_nrm _ (h.bound E hs.le (ρ := fun i => s / max s |E.lam i|)
      (fun i => by rw [abs_of_pos (div_pos hs (m0 i)), div_le_one (m0 i)]; /-> i : I  ⊢ s ≤ max s |E.lam i| -/ exact le_max_left _ _)
      fun i => by grw [e, abs_mul, ν1, abs_of_pos hs, one_mul])
    --> this : fro ((Matrix.diagonal fun i => (s / max s |E.lam i| * E.lam i) ^ j) * (of E.vec * G d) - (Matrix.diagonal fun i => (s / max s |E.lam i|) ^ j) * (of E.vec * 0)) ≤ t ^ 2
    grw [div_pow t, le_div_iff₀ (by positivity), ← this]
    --> ⊢ (∑ i, …) * (s ^ j) ^ 2 ≤ fro ((Matrix.diagonal fun i => (s / max s |E.lam i| * E.lam i) ^ j) * (of E.vec * G d) - (Matrix.diagonal fun i => (s / max s |E.lam i|) ^ j) * (of E.vec * 0))
    simp only [fro, Matrix.mul_zero, sub_zero, diagonal_mul, e, Finset.sum_mul, Finset.mul_sum]
    --> ⊢ ∑ x, ∑ i, (ν x ^ 2) ^ j * (of E.vec * G d) x i ^ 2 * (s ^ j) ^ 2 ≤ ∑ x, ∑ x_1, ((ν x * s) ^ j * (of E.vec * G d) x x_1) ^ 2
    gcongr 2
    --> x : I;  a✝¹ : x ∈ Finset.univ;  i : K;  a✝ : i ∈ Finset.univ
    --> ⊢ (ν x ^ 2) ^ j * (of E.vec * G d) x i ^ 2 * (s ^ j) ^ 2 ≤ ((ν x * s) ^ j * (of E.vec * G d) x i) ^ 2
    exact le_of_eq (by ring)
  have hν i : ν i = E.lam i / s := by
    refine congrArg (E.lam i / ·) (max_eq_left (b := |E.lam i|) (not_lt.1 fun hi => hΛ.not_ge ?_))
    --> hi : s < |E.lam i|  ⊢ ↑(Fintype.card K) * Λ ≤ rexp Λ * (t2 / s ^ 2) ^ 2 + 41.6
    have e : ν i ^ 2 = 1 := by rw [div_pow, ← sq_abs, max_eq_right hi.le, div_self (pow_pos (hs.trans hi) 2).ne']
    have κ0 i : 0 ≤ exp Λ * (ν i ^ 2) ^ 2 := by positivity
    refine le_trans ?_ (ell _ κ0 fun d hd => by simp only [mul_assoc, ← Finset.mul_sum]; /-> d : Draw;  hd : P d  ⊢ rexp Λ * ∑ i, (ν i ^ 2) ^ 2 * ∑ i_1, (of E.vec * G d) i i_1 ^ 2 ≤ rexp Λ * (t2 / s ^ 2) ^ 2 -/ grw [obs (h d hd).2])
    --> ⊢ ↑(Fintype.card K) * Λ ≤ ↑(Fintype.card K) * ∑ i, log (1 + rexp Λ * (ν i ^ 2) ^ 2)
    gcongr
    --> ⊢ Λ ≤ ∑ i, log (1 + rexp Λ * (ν i ^ 2) ^ 2)
    refine le_trans ?_ (Finset.single_le_sum (fun i _ => log_nonneg (le_add_of_nonneg_right (κ0 i))) (Finset.mem_univ i))
    --> ⊢ Λ ≤ log (1 + rexp Λ * (ν i ^ 2) ^ 2)
    simp [e, le_log_iff_exp_le (show 0 < 1 + exp Λ by positivity)]
  have := ell (fun i => exp (Λ * ν i ^ 2) - 1) (fun i => sub_nonneg.2 (one_le_exp (by positivity)))
    (t := Λ * (t1 / s ^ 1) ^ 2 + exp Λ * (t2 / s ^ 2) ^ 2) fun d hd => by
      --> d : Draw;  hd : P d
      --> ⊢ ∑ x, (rexp (Λ * ν x ^ 2) - 1) * ∑ i, (of E.vec * G d) x i ^ 2 ≤ Λ * (t1 / s ^ 1) ^ 2 + rexp Λ * (t2 / s ^ 2) ^ 2
      grw [← obs (h d hd).1, ← obs (h d hd).2, Finset.mul_sum, Finset.mul_sum, ← Finset.sum_add_distrib]
      --> ⊢ … ≤ ∑ x, (Λ * ((ν x ^ 2) ^ 1 * ∑ c, (of E.vec * G d) x c ^ 2) + rexp Λ * ((ν x ^ 2) ^ 2 * ∑ c, (of E.vec * G d) x c ^ 2))
      gcongr with i
      --> i : I;  a✝ : i ∈ Finset.univ
      --> ⊢ (rexp (Λ * ν i ^ 2) - 1) * ∑ i_1, (of E.vec * G d) i i_1 ^ 2 ≤ Λ * ((ν i ^ 2) ^ 1 * ∑ c, (of E.vec * G d) i c ^ 2) + rexp Λ * ((ν i ^ 2) ^ 2 * ∑ c, (of E.vec * G d) i c ^ 2)
      grw [exp_le_two_powers Λ0 (sq_nonneg _) ((sq_le_one_iff_abs_le_one _).2 (ν1 i))]
      --> ⊢ (Λ * ν i ^ 2 + rexp Λ * (ν i ^ 2) ^ 2) * ∑ i_1, (of E.vec * G d) i i_1 ^ 2 ≤ …
      exact le_of_eq (by ring)
  --> this : ↑(Fintype.card K) * ∑ i, log (1 + (rexp (Λ * ν i ^ 2) - 1)) ≤ Λ * (t1 / s ^ 1) ^ 2 + rexp Λ * (t2 / s ^ 2) ^ 2 + 41.6
  simp only [add_sub_cancel, log_exp, hν, div_pow (E.lam _), ← Finset.mul_sum, ← Finset.sum_div, ← E.trace_pow, pow_one] at this
  --> this : ↑(Fintype.card K) * (Λ * ((A ^ 2).trace / s ^ 2)) ≤ Λ * (t1 / s) ^ 2 + rexp Λ * (t2 / s ^ 2) ^ 2 + 41.6
  rw [fro_eq, ip_eq_trace, hA, ← sq]
  --> ⊢ (A ^ 2).trace ≤ s ^ 2 + t1 ^ 2 / ↑(Fintype.card K)
  refine le_of_mul_le_mul_left ?_ (div_pos kΛ (sq_pos_of_pos hs))
  --> ⊢ ↑(Fintype.card K) * Λ / s ^ 2 * (A ^ 2).trace ≤ ↑(Fintype.card K) * Λ / s ^ 2 * (s ^ 2 + t1 ^ 2 / ↑(Fintype.card K))
  grw [add_assoc, hΛ.le] at this
  --> this : ↑(Fintype.card K) * (Λ * ((A ^ 2).trace / s ^ 2)) ≤ Λ * (t1 / s) ^ 2 + ↑(Fintype.card K) * Λ
  convert this using 1 <;> field

end

end BC.Plane
end

section -- BC.Plane.Kry
/-! What the engine's random test proves. -/

namespace BC.Plane

open Real MeasureTheory Chance Matrix Numerics

theorem pl_floor_spec {x : ℝ} (h0 : 0 ≤ x) (b step : ℕ) (h : x < 2 ^ b * step) :
    pl_floor x step b ≤ x ∧ x < pl_floor x step b + step := by
  induction b generalizing step with
  --> h : x < 2 ^ 0 * ↑step  ⊢ ↑(pl_floor x step 0) ≤ x ∧ x < ↑(pl_floor x step 0) + ↑step
  | zero => rw [pl_floor]; /-> ⊢ ↑(if 0 = 0 then 0 else pl_bit x (pl_floor x (2 * step) (0 - 1)) step) ≤ x ∧ x < ↑(if 0 = 0 then 0 else pl_bit x (pl_floor x (2 * step) (0 - 1)) step) + ↑step -/ simpa [h0] using h
  | succ b ih =>
    --> ih : ∀ (step : ℕ), x < 2 ^ b * ↑step → ↑(pl_floor x step b) ≤ x ∧ x < ↑(pl_floor x step b) + ↑step
    --> h : x < 2 ^ (b + 1) * ↑step
    --> ⊢ ↑(pl_floor x step (b + 1)) ≤ x ∧ x < ↑(pl_floor x step (b + 1)) + ↑step
    have := ih (2 * step) (h.trans_eq (by push_cast; /-> ⊢ 2 ^ (b + 1) * ↑step = 2 ^ b * (2 * ↑step) -/ ring))
    --> this : ↑(pl_floor x (2 * step) b) ≤ x ∧ x < ↑(pl_floor x (2 * step) b) + ↑(2 * step)
    rw [pl_floor, if_neg b.succ_ne_zero, Nat.add_sub_cancel, pl_bit]
    --> ⊢ ↑(if x < ↑(pl_floor x (2 * step) b + step) then pl_floor x (2 * step) b else pl_floor x (2 * step) b + step) ≤ x ∧ x < ↑(if x < ↑(pl_floor x (2 * step) b + step) then pl_floor x (2 * step) b else pl_floor x (2 * step) b + step) + ↑step
    split_ifs with c <;> push_cast at * <;> constructor <;> linarith [this.1, this.2]

theorem pl_g_spec (d : Draw) (col i : ℕ) (h : exp (-100) < uniform (part d (64 * i + col)) 0) :
    |gauss (part d (64 * i + col)) - 16 * (pl_g d col i / 2 ^ 52 - 1)| ≤ 1.5e-8 := by
  have key (g : ℝ) (m : ℕ) (hg : |g| ≤ 15) : |g - 16 * (pl_round ((g + 16) * 281474976710656) m / 2 ^ 52 - 1)| ≤ 1.5e-8 := by
    rw [abs_le] at hg ⊢
    --> hg : -15 ≤ g ∧ g ≤ 15
    --> ⊢ -15e-9 ≤ … ∧ g - 16 * (↑(pl_round ((g + 16) * 281474976710656) m) / 2 ^ 52 - 1) ≤ 15e-9
    have := pl_floor_spec (x := (g + 16) * 281474976710656) (by linarith [hg.1]) 31 4194304 (by push_cast; /-> ⊢ (g + 16) * 281474976710656 < 2 ^ 31 * 4194304 -/ linarith [hg.2])
    --> this : ↑(pl_floor ((g + 16) * 281474976710656) 4194304 31) ≤ (g + 16) * 281474976710656 ∧ (g + 16) * 281474976710656 < ↑(pl_floor ((g + 16) * 281474976710656) 4194304 31) + ↑4194304
    push_cast at this
    --> this : … ∧ (g + 16) * 281474976710656 < … + 4194304
    rw [pl_round]
    --> ⊢ -15e-9 ≤ g - 16 * (↑(if |(g + 16) * 281474976710656 - ↑m| < 4194304 then m else pl_floor ((g + 16) * 281474976710656) 4194304 31) / 2 ^ 52 - 1) ∧ g - 16 * (↑(if |(g + 16) * 281474976710656 - ↑m| < 4194304 then m else pl_floor ((g + 16) * 281474976710656) 4194304 31) / 2 ^ 52 - 1) ≤ 15e-9
    split_ifs with c
    --> c : |(g + 16) * 281474976710656 - ↑m| < 4194304
    --> ⊢ -15e-9 ≤ g - 16 * (↑m / 2 ^ 52 - 1) ∧ g - 16 * (↑m / 2 ^ 52 - 1) ≤ 15e-9
    · constructor <;> linarith [abs_lt.1 c]
    --> c : ¬|(g + 16) * 281474976710656 - ↑m| < 4194304
    --> ⊢ -15e-9 ≤ g - 16 * (↑(pl_floor ((g + 16) * 281474976710656) 4194304 31) / 2 ^ 52 - 1) ∧ g - 16 * (↑(pl_floor ((g + 16) * 281474976710656) 4194304 31) / 2 ^ 52 - 1) ≤ 15e-9
    · constructor <;> linarith [this.1, this.2]
  refine key _ _ ?_
  --> ⊢ |gauss (part d (64 * i + col))| ≤ 15
  grw [gauss, abs_mul, abs_cos_le_one, mul_one, abs_of_nonneg (sqrt_nonneg _), sqrt_le_left (by norm_num)]
  --> ⊢ -2 * log (uniform (part d (64 * i + col)) 0) ≤ 15 ^ 2
  linarith [(lt_log_iff_exp_lt ((exp_pos _).trans h)).2 h]

variable {P : Draw → Prop}

/-- The chance that one of the Gaussians overflows is negligible. -/
theorem chance_no_overflow {J : Type} [Fintype J] (idx : J → ℕ) (hJ : Fintype.card J ≤ 2 ^ 60)
    (hP : (1 : ℝ) / 10 ^ 9 < law.real {d | P d}) :
    ((2 : ℝ) ^ 30)⁻¹ ≤ law.real {d | P d ∧ ∀ j, exp (-100) < uniform (part d (idx j)) 0} := by
  have h1 i : law.real {d | uniform (part d i) 0 ≤ exp (-100)} ≤ (2 ^ 100)⁻¹ := by
    refine (((law_uniform 0).comp (law_part i)).measureReal_preimage (s := .Iic _) nullMeasurableSet_Iic).trans_le ?_
    --> ⊢ (volume.restrict (Set.Icc 0 1)).real (Set.Iic (rexp (-100))) ≤ (2 ^ 100)⁻¹
    rw [measureReal_restrict_apply measurableSet_Iic]
    --> ⊢ volume.real (Set.Iic (rexp (-100)) ∩ Set.Icc 0 1) ≤ (2 ^ 100)⁻¹
    refine (measureReal_mono (s₂ := .Icc 0 (exp (-100))) (fun x hx => ⟨hx.2.1, hx.1⟩) (by simp)).trans ?_
    --> ⊢ volume.real (Set.Icc 0 (rexp (-100))) ≤ (2 ^ 100)⁻¹
    grw [volume_real_Icc_of_le (exp_nonneg _), sub_zero, exp_neg, exp_one_gt_two.le, exp_one_pow, Nat.cast_ofNat]
  have h2 := (measureReal_iUnion_fintype_le _).trans (Finset.sum_le_card_nsmul _ _ _ fun j _ => h1 (idx j))
  --> h2 : law.real (⋃ b, {d | uniform (part d (idx b)) 0 ≤ rexp (-100)}) ≤ Finset.univ.card • (2 ^ 100)⁻¹
  grw [Finset.card_univ, hJ, nsmul_eq_mul] at h2
  --> h2 : law.real (⋃ b, {d | uniform (part d (idx b)) 0 ≤ rexp (-100)}) ≤ ↑(2 ^ 60) * (2 ^ 100)⁻¹
  have h3 := (measureReal_mono (μ := law) (s₁ := {d | P d}) fun d hd => ?_).trans
    ((measureReal_union_le {d | P d ∧ ∀ j, exp (-100) < uniform (part d (idx j)) 0} _).trans (add_le_add le_rfl h2))
  --> h3 : law.real {d | P d} ≤ law.real {d | P d ∧ ∀ (j : J), rexp (-100) < uniform (part d (idx j)) 0} + ↑(2 ^ 60) * (2 ^ 100)⁻¹
  · push_cast at h3
    --> h3 : law.real {d | P d} ≤ … + 1152921504606846976 * (2 ^ 100)⁻¹
    linarith
  --> d : Draw;  hd : d ∈ {d | P d}  ⊢ d ∈ … ∪ ⋃ b, {d | uniform (part d (idx b)) 0 ≤ rexp (-100)}
  simpa [hd.out] using em (∀ j, exp (-100) < uniform (part d (idx j)) 0)

theorem nrm_le_of_columns {I K : Type} [Fintype I] [Fintype K] {y : Matrix I K ℝ} {t : ℝ} (ht : 0 ≤ t)
    (h : ∀ c, ∑ i, y i c ^ 2 ≤ t ^ 2) : nrm y ≤ √(Fintype.card K) * t := by
  rw [nrm, sqrt_le_left (by positivity), mul_pow, sq_sqrt (by positivity), fro, Finset.sum_comm, ← nsmul_eq_mul]
  --> ⊢ ∑ y_1, ∑ x, y x y_1 ^ 2 ≤ Fintype.card K • t ^ 2
  exact Finset.sum_le_card_nsmul _ _ _ fun c _ => h c

theorem sum_sq_le_card {I : Type} [Fintype I] {y : I → ℝ} {t : ℝ} (h : ∀ i, |y i| ≤ t) : ∑ i, y i ^ 2 ≤ Fintype.card I * t ^ 2 :=
  nsmul_eq_mul _ (t ^ 2) ▸ Finset.sum_le_card_nsmul _ _ _ fun i _ => by grw [← sq_abs, h]

theorem fro_le_of_kry {I : Type} [Fintype I] [DecidableEq I] {A : Matrix I I ℝ} (hA : A.IsSymm)
    (hP : (1 : ℝ) / 10 ^ 9 < law.real {d | P d}) {idx : I → ℕ} (hi : idx.Injective) {k : ℕ} {S η t1 t2 r s : ℝ}
    (h : ∀ d, P d → ∀ col < k, Kry A (fun i => pl_g d col (idx i) / 2 ^ 52 - 1) S η t1 t2) (hr : √(Fintype.card I) = r)
    (hc : 0 < k ∧ k ≤ 64 ∧ r ≤ 100000 ∧ 0 < S ∧ 0 ≤ η ∧ 0 < s ∧
      exp (1 + 41.6 / k) * (r * 1.5e-8 + 16 * (r * η * (s + 1) + √t2) / s ^ 2) ^ 2 < 1) :
    fro A ≤ (s ^ 2 + (s * r * 1.5e-8 + 16 * (r * η + √t1)) ^ 2) / S ^ 2 := by
  obtain ⟨k0, k1, r1, hS, hη, hs, hΛ⟩ := hc
  --> k0 : 0 < k;  k1 : k ≤ 64;  r1 : r ≤ 100000;  hS : 0 < S;  hη : 0 ≤ η;  hs : 0 < s
  --> hΛ : rexp (1 + 41.6 / ↑k) * (r * 15e-9 + 16 * (r * η * (s + 1) + √t2) / s ^ 2) ^ 2 < 1
  obtain ⟨r0, r2⟩ := sqrt_le_iff.1 hr.le
  --> r0 : 0 ≤ r;  r2 : ↑(Fintype.card I) ≤ r ^ 2
  have hI : Fintype.card I ≤ 100000 ^ 2 := by exact_mod_cast r2.trans (pow_le_pow_left₀ r0 r1 2)
  have small {y : Matrix I (Fin k) ℝ} {t} (ht : 0 ≤ t) (h : ∀ c, ∑ i, y i c ^ 2 ≤ Fintype.card I * t ^ 2) :=
    nrm_le_of_columns (y := y) (mul_nonneg r0 ht) fun c => by grw [mul_pow, ← r2, h]
  --> small : ∀ {y : Matrix I (Fin k) ℝ} {t : ℝ}, 0 ≤ t → (∀ (c : Fin k), ∑ i, y i c ^ 2 ≤ ↑(Fintype.card I) * t ^ 2) → nrm y ≤ √↑(Fintype.card (Fin k)) * (r * t)
  have short {y : Fin k → I → ℝ} {t} (h : ∀ c, ∑ i, y c i ^ 2 ≤ t) :=
    nrm_le_of_columns (y := of fun i c => 16 * y c i) (t := 16 * √t) (by positivity) fun c => by
      --> y : Fin k → I → ℝ;  t : ℝ;  h : ∀ (c : Fin k), ∑ i, y c i ^ 2 ≤ t;  c : Fin k
      --> ⊢ ∑ i, of (fun i c => 16 * y c i) i c ^ 2 ≤ (16 * √t) ^ 2
      simp only [of_apply, mul_pow, ← Finset.mul_sum, sq_sqrt']
      --> ⊢ 16 ^ 2 * ∑ i, y c i ^ 2 ≤ 16 ^ 2 * max t 0
      grw [h, ← le_max_left]
  --> short : ∀ {y : Fin k → I → ℝ} {t : ℝ}, (∀ (c : Fin k), ∑ i, y c i ^ 2 ≤ t) → nrm (of fun i c => 16 * y c i) ≤ √↑(Fintype.card (Fin k)) * (16 * √t)
  have step {x y : Fin k → I → ℝ} (h : ∀ c, ∑ i, (y c i - S * (A *ᵥ x c) i) ^ 2 ≤ Fintype.card I * η ^ 2) :=
    small (y := S • A * (of fun i c => 16 * x c i) - of fun i c => 16 * y c i) (t := 16 * η) (by positivity) fun c => by
      --> x y : Fin k → I → ℝ
      --> h : ∀ (c : Fin k), ∑ i, (y c i - S * (A *ᵥ x c) i) ^ 2 ≤ ↑(Fintype.card I) * η ^ 2;  c : Fin k
      --> ⊢ ∑ i, ((S • A * of fun i c => 16 * x c i) - of fun i c => 16 * y c i) i c ^ 2 ≤ ↑(Fintype.card I) * (16 * η) ^ 2
      change ∑ i, (((S • A) *ᵥ (16 : ℝ) • x c) i - 16 * y c i) ^ 2 ≤ _
      --> ⊢ ∑ i, (((S • A) *ᵥ 16 • x c) i - 16 * y c i) ^ 2 ≤ ↑(Fintype.card I) * (16 * η) ^ 2
      simp only [mulVec_smul, smul_mulVec, Pi.smul_apply, smul_eq_mul, ← mul_sub, mul_pow, ← Finset.mul_sum, sub_sq_comm _ (y c _)]
      --> ⊢ 16 ^ 2 * ∑ i, (y c i - S * (A *ᵥ x c) i) ^ 2 ≤ ↑(Fintype.card I) * (16 ^ 2 * η ^ 2)
      grw [h, mul_left_comm]
  --> step : ∀ {x y : Fin k → I → ℝ}, (∀ (c : Fin k), ∑ i, (y c i - S * (A *ᵥ x c) i) ^ 2 ≤ ↑(Fintype.card I) * η ^ 2) → nrm ((S • A * of fun i c => 16 * x c i) - of fun i c => 16 * y c i) ≤ √↑(Fintype.card (Fin k)) * (r * (16 * η))
  have sk : √k ^ 2 = k := sq_sqrt k.cast_nonneg
  have := fro_le_of_chain (G := fun d => of fun i (c : Fin k) => gauss (part d (64 * idx i + c))) (Λ := 1 + 41.6 / k)
    (t1 := √k * (s * r * 1.5e-8 + 16 * (r * η + √t1))) (t2 := √k * (r * 1.5e-8 + 16 * (r * η * (s + 1) + √t2) / s ^ 2) * s ^ 2)
    (isStd_gauss (idx := fun p : I × Fin k => 64 * idx p.1 + p.2) fun p q (e : _ + _ = _ + _) => Prod.ext (hi (by omega)) (by omega))
    (chance_no_overflow (fun p : I × Fin k => 64 * idx p.1 + p.2) (by grw [Fintype.card_prod, Fintype.card_fin, hI, k1]; decide) hP)
    (hA.smul S) hs (fun d ⟨hd, hg⟩ => ?_) ?_
  --> this : fro (S • A) ≤ s ^ 2 + (√↑k * (s * r * 15e-9 + 16 * (r * η + √t1))) ^ 2 / ↑(Fintype.card (Fin k))
  · rw [mul_pow, sk, Fintype.card_fin, mul_div_cancel_left₀ _ (by positivity)] at this
    --> this : fro (S • A) ≤ s ^ 2 + (s * r * 15e-9 + 16 * (r * η + √t1)) ^ 2
    refine (le_div_iff₀' (by positivity)).2 (le_of_eq_of_le ?_ this)
    --> ⊢ S ^ 2 * fro A = fro (S • A)
    simp only [fro, Matrix.smul_apply, smul_eq_mul, mul_pow, Finset.mul_sum]
  --> d : Draw;  x✝ : P d ∧ ∀ (j : I × Fin k), rexp (-100) < uniform (part d (64 * idx j.1 + ↑j.2)) 0
  --> hd : P d;  hg : ∀ (j : I × Fin k), rexp (-100) < uniform (part d (64 * idx j.1 + ↑j.2)) 0
  --> ⊢ Chain (S • A) s (of fun i c => gauss (part d (64 * idx i + ↑c))) 1 0 (√↑k * …) ∧ Chain (S • A) s (of fun i c => gauss (part d (64 * idx i + ↑c))) 2 0 (√↑k * (r * 15e-9 + 16 * (r * η * (s + 1) + √t2) / s ^ 2) * s ^ 2)
  · choose y z hy hz ny nz using fun c : Fin k => h d hd c c.2
    --> y z : Fin k → I → ℝ
    --> hy : ∀ (c : Fin k), ∑ i, (y c i - S * (A *ᵥ fun i => ↑(pl_g d (↑c) (idx i)) / 2 ^ 52 - 1) i) ^ 2 ≤ ↑(Fintype.card I) * η ^ 2
    --> hz : ∀ (c : Fin k), ∑ i, (z c i - S * (A *ᵥ y c) i) ^ 2 ≤ ↑(Fintype.card I) * η ^ 2
    --> ny : ∀ (c : Fin k), ∑ i, y c i ^ 2 ≤ t1;  nz : ∀ (c : Fin k), ∑ i, z c i ^ 2 ≤ t2
    have start {G x : I → Fin k → ℝ} (h : ∀ i c, |G i c - x i c| ≤ 1.5e-8) :=
      (Chain.start (A := S • A) (s := s) (G := of G)).round (y' := of x)
        (add_le_add le_rfl (small (t := 1.5e-8) (by norm_num) fun c => sum_sq_le_card (h · c)))
    --> start : ∀ {G x : I → Fin k → ℝ}, (∀ (i : I) (c : Fin k), |G i c - x i c| ≤ 15e-9) → Chain (S • A) s (of G) 0 (of x) (0 + √↑(Fintype.card (Fin k)) * (r * 15e-9))
    have c0 := start fun i c => pl_g_spec d c (idx i) (hg (i, c))
    --> c0 : Chain (S • A) s (of fun i c => gauss (part d (64 * idx i + ↑c))) 0 (of fun i c => 16 * (↑(pl_g d (↑c) (idx i)) / 2 ^ 52 - 1)) (0 + √↑(Fintype.card (Fin k)) * (r * 15e-9))
    have c1 := c0.mul.round (add_le_add le_rfl (step hy))
    --> c1 : Chain (S • A) s (of fun i c => gauss (part d (64 * idx i + ↑c))) (0 + 1) (of fun i c => 16 * y c i) (s * (0 + √↑(Fintype.card (Fin k)) * (r * 15e-9)) + √↑(Fintype.card (Fin k)) * (r * (16 * η)))
    have c2 := c1.mul.round (add_le_add le_rfl (step hz))
    --> c2 : Chain (S • A) s (of fun i c => gauss (part d (64 * idx i + ↑c))) (0 + 1 + 1) (of fun i c => 16 * z c i) (s * (s * (0 + √↑(Fintype.card (Fin k)) * (r * 15e-9)) + √↑(Fintype.card (Fin k)) * (r * (16 * η))) + √↑(Fintype.card (Fin k)) * (r * (16 * η)))
    refine ⟨c1.finish ((add_le_add le_rfl (short ny)).trans_eq ?_), c2.finish ((add_le_add le_rfl (short nz)).trans_eq ?_)⟩ <;>
      rw [Fintype.card_fin] <;> field
  --> ⊢ rexp (1 + 41.6 / ↑k) * (√↑k * (r * 15e-9 + 16 * (r * η * (s + 1) + √t2) / s ^ 2) * s ^ 2 / s ^ 2) ^ 2 + 41.6 < ↑(Fintype.card (Fin k)) * (1 + 41.6 / ↑k)
  · rw [mul_div_cancel_right₀ _ (by positivity), mul_pow, sk, Fintype.card_fin, mul_add (k : ℝ), mul_div_cancel₀ _ (by positivity),
      mul_left_comm]
    --> ⊢ ↑k * (rexp (1 + 41.6 / ↑k) * (r * 15e-9 + 16 * (r * η * (s + 1) + √t2) / s ^ 2) ^ 2) + 41.6 < ↑k * 1 + 41.6
    gcongr

end BC.Plane
end

section -- BC.Plane.Lower
/-! The lower bound needs only the first residual. Nearby models have nearby free energies. -/

namespace BC.Plane

open Real Matrix

variable {S A X : Type*} [Fintype S] [Fintype A] [Fintype X] [DecidableEq X] [DecidableEq A] [Nonempty S] {a b n : ℕ}

theorem Trial.Valid.lower {T : Trial S A X} {F γ e0 lo : ℝ} (h : T.Valid F) (K : ChanConst (F / 2) F n γ) (hn : 0 < n)
    (r0 : fro T.res0 ≤ e0 * T.z0) (he : e0 ≤ 1e-8) (h4 : 0 < T.z4)
    (hlo : lo ≤ log T.z4 - 2 * log T.z2 + log T.z0 - 1.01 * γ * e0 - 1e-27) (ha : 0 < a) (hb : 0 < b) :
    exp (a * b * lo) ≤ Z2 T.w T.B a b := by
  have H := h.corner
  --> H : Corner (Z2 T.w T.B) T.M T.N (diagonal T.c) T.R T.C
  have h0 := h.z0_pos
  --> h0 : 0 < T.z0
  have i2 : ip (diagonal T.c * diagonal T.c) (T.Rᵀ * T.R) = T.z2 := by rw [← z2_eq, fro_mul, diagonal_transpose, ip_comm]
  obtain ⟨u0, v0, -, s0⟩ := near h0 (by linarith only [h0, T.z0_eq]) r0 (by linarith only [he])
  --> u0 : 0.999 * fro (diagonal T.c * diagonal T.c) ≤ ip (diagonal T.c * diagonal T.c) (T.Rᵀ * T.R)
  --> v0 : 0.998 * fro (diagonal T.c * diagonal T.c) ≤ fro (T.Rᵀ * T.R)
  --> s0 : log (fro (T.Rᵀ * T.R)) - 2 * log (ip (diagonal T.c * diagonal T.c) (T.Rᵀ * T.R)) + log (fro (diagonal T.c * diagonal T.c)) ≤ 1.01 * e0
  simp only [i2, z0_eq] at u0 v0 s0
  --> u0 : 0.999 * T.z0 ≤ T.z2;  v0 : 0.998 * T.z0 ≤ fro (T.Rᵀ * T.R)
  --> s0 : log (fro (T.Rᵀ * T.R)) - 2 * log T.z2 + log T.z0 ≤ 1.01 * e0
  have h2 : 0 < T.z2 := by linarith only [h0, u0]
  have hq : 0 < fro (T.Rᵀ * T.R) := by linarith only [h0, v0]
  have cs := ip_sq_le (T.R * diagonal T.c) (T.C * T.R)
  --> cs : ip (T.R * diagonal T.c) (T.C * T.R) ^ 2 ≤ fro (T.R * diagonal T.c) * fro (T.C * T.R)
  rw [h.z4_eq, z2_eq] at cs
  --> cs : T.z4 ^ 2 ≤ T.z2 * fro (T.C * T.R)
  have h6 := pos_of_mul_pos_right ((sq_pos_of_pos h4).trans_le cs) h2.le
  --> h6 : 0 < fro (T.C * T.R)
  have ev := even_two_mul (n + b)
  --> ev : Even (2 * (n + b))
  have hM := (H.moments _ (by omega)).mono
    ((tame_chan (.refl A) h.symm h.fro0).trace_le K (v := flat (diagonal T.c * diagonal T.c))
      (.trans (by rw [flat_dot, ← fro_eq, z0_eq]) (exp_log h0).symm) (.trans (by rw [chan_mulVec, H.eq0, flat_dot, i2]) (exp_log h2).symm)
      (.trans (by rw [chan_mulVec, H.eq0, flat_dot, fro_eq]) (exp_log hq).symm) (by rwa [exp_log h0, exp_log h2]) hn (by omega) ev)
    (le_trace_pow H.symm (v := flat (T.R * diagonal T.c)) (.trans (by rw [flat_dot, ← fro_eq, z2_eq]) (exp_log h2).symm)
      (.trans (by rw [chan_mulVec, H.eq1, flat_dot, fro_eq]) (exp_log h6).symm) ev) le_rfl
  --> hM : Moments (Z2 T.w T.B (2 * (n + b))) (rexp (↑(2 * (n + b)) * (log T.z2 - log T.z0 + γ * (log (fro (T.Rᵀ * T.R)) - 2 * log T.z2 + log T.z0) + 1e-27))) (rexp (↑(2 * (n + b)) * ((log (fro (T.C * T.R)) - log T.z2) / 2))) (chan T.N T.N ^ (2 * (n + b))).trace
  have l6 := log_le_log (sq_pos_of_pos h4) cs
  --> l6 : log (T.z4 ^ 2) ≤ log (T.z2 * fro (T.C * T.R))
  rw [log_pow, log_mul h2.ne' h6.ne', Nat.cast_ofNat] at l6
  --> l6 : 2 * log T.z4 ≤ log T.z2 + log (fro (T.C * T.R))
  have := exp_le_exp.1 (hM.1.trans (exp_add _ _).ge)
  --> this : ↑(2 * (n + b)) * ((log (fro (T.C * T.R)) - log T.z2) / 2) ≤ rate (Z2 T.w T.B (2 * (n + b))) + ↑(2 * (n + b)) * (log T.z2 - log T.z0 + γ * (log (fro (T.Rᵀ * T.R)) - 2 * log T.z2 + log T.z0) + 1e-27)
  rw [← sub_le_iff_le_add, ← mul_sub] at this
  --> this : ↑(2 * (n + b)) * ((log (fro (T.C * T.R)) - log T.z2) / 2 - …) ≤ rate (Z2 T.w T.B (2 * (n + b)))
  rw [mul_assoc, Z2_comm]
  --> ⊢ rexp (↑a * (↑b * lo)) ≤ Z2 T.w T.B b a
  refine H.tori.exp_le (le_trans (mul_le_mul_of_nonneg_left ?_ (Nat.cast_nonneg _)) this) ha hb (by omega)
  --> ⊢ lo ≤ (log (fro (T.C * T.R)) - log T.z2) / 2 - (log T.z2 - log T.z0 + γ * (log (fro (T.Rᵀ * T.R)) - 2 * log T.z2 + log T.z0) + 1e-27)
  linarith only [hlo, l6, mul_le_mul_of_nonneg_left s0 (zero_le_one.trans K.1)]

theorem ratio_close {x y : ℝ} (hy : 0 < y) (h : (x / y - 1) ^ 2 ≤ 1e-54) : x ≤ exp 2e-27 * y ∧ y ≤ exp 2e-27 * x := by
  obtain ⟨h1, h2⟩ := abs_le_of_sq_le_sq' (b := 1e-27) (h.trans (by norm_num)) (by norm_num)
  --> h1 : -1e-27 ≤ x / y - 1;  h2 : x / y - 1 ≤ 1e-27
  rw [le_sub_iff_add_le, le_div_iff₀ hy] at h1
  --> h1 : (-1e-27 + 1) * y ≤ x
  rw [sub_le_iff_le_add, div_le_iff₀ hy] at h2
  --> h2 : x ≤ (1e-27 + 1) * y
  have : 0 ≤ x := by linarith
  constructor <;> grw [← add_one_le_exp] <;> linarith

theorem Z2_close {w w' g : S → ℝ} {B B' : S → S → ℝ} {f : ℝ} (hw : ∀ s, 0 < w s) (hB : ∀ s t, 0 < B s t) (hg : ∀ s, 0 < g s)
    (h : ∑ s, ((exp f * w' s / (w s * g s ^ 4) - 1) ^ 2 + ∑ t, (g s * B' s t * g t / B s t - 1) ^ 2) ≤ 1e-54) :
    (∀ s, 0 < w' s) ∧ (∀ s t, 0 < B' s t) ∧ ∀ a b : ℕ,
      Z2 w B a b ≤ exp (a * b * (f + 6e-27)) * Z2 w' B' a b ∧ Z2 w' B' a b ≤ exp (a * b * (6e-27 - f)) * Z2 w B a b := by
  have h1 s := le_trans (Finset.single_le_sum (fun _ _ => by positivity) (Finset.mem_univ s)) h
  --> h1 : ∀ (s : S), (rexp f * w' s / (w s * g s ^ 4) - 1) ^ 2 + ∑ t, (g s * B' s t * g t / B s t - 1) ^ 2 ≤ 1e-54
  have p s := mul_pos (hw s) (pow_pos (hg s) 4)
  --> p : ∀ (s : S), 0 < w s * g s ^ 4
  have cw s := ratio_close (p s) (le_of_add_le_of_nonneg_left (h1 s) (by positivity))
  --> cw : ∀ (s : S), rexp f * w' s ≤ rexp 2e-27 * (w s * g s ^ 4) ∧ w s * g s ^ 4 ≤ rexp 2e-27 * (rexp f * w' s)
  have cB s t := ratio_close (hB s t) (le_trans (Finset.single_le_sum (fun t _ => sq_nonneg (g s * B' s t * g t / B s t - 1))
    (Finset.mem_univ t)) (le_of_add_le_of_nonneg_right (h1 s) (sq_nonneg _)))
  --> cB : ∀ (s t : S), g s * B' s t * g t ≤ rexp 2e-27 * B s t ∧ B s t ≤ rexp 2e-27 * (g s * B' s t * g t)
  have pw s := pos_of_mul_pos_right (pos_of_mul_pos_right ((p s).trans_le (cw s).2) (exp_nonneg _)) (exp_nonneg _)
  --> pw : ∀ (s : S), 0 < w' s
  have pg s t := pos_of_mul_pos_right ((hB s t).trans_le (cB s t).2) (exp_nonneg _)
  --> pg : ∀ (s t : S), 0 < g s * B' s t * g t
  have pB s t := pos_of_mul_pos_right (pos_of_mul_pos_left (pg s t) (hg t).le) (hg s).le
  --> pB : ∀ (s t : S), 0 < B' s t
  refine ⟨pw, pB, fun a b => ?_⟩
  --> a b : ℕ
  have e x : exp (a * b * (x + 6e-27)) = (exp 2e-27 * exp x * exp 2e-27 ^ 2) ^ (a * b) := by
    simp only [← exp_nat_mul, ← exp_add]; congr 1; push_cast; /-> ⊢ ↑a * ↑b * (x + 6e-27) = ↑a * ↑b * (2e-27 + x + 2 * 2e-27) -/ ring
  rw [sub_eq_neg_add, e, e]
  --> ⊢ Z2 w B a b ≤ (rexp 2e-27 * rexp f * rexp 2e-27 ^ 2) ^ (a * b) * Z2 w' B' a b ∧ Z2 w' B' a b ≤ (rexp 2e-27 * rexp (-f) * rexp 2e-27 ^ 2) ^ (a * b) * Z2 w B a b
  refine ⟨Z2_compare g (fun s => (hw s).le) (fun s t => (hB s t).le) (fun s t => (mul_pos (exp_pos _) (pB s t)).le)
    (fun s => (cw s).2.trans_eq (mul_assoc ..).symm) (fun s t => (cB s t).2.trans_eq (by ring)) a b,
    Z2_compare (fun s => (g s)⁻¹) (fun s => (pw s).le) (fun s t => (pB s t).le) (fun s t => (mul_pos (exp_pos _) (hB s t)).le)
    (fun s => ?_) (fun s t => ?_) a b⟩
  --> s : S  ⊢ w' s * (g s)⁻¹ ^ 4 ≤ rexp 2e-27 * rexp (-f) * w s
  · rw [inv_pow, mul_inv_le_iff₀ (pow_pos (hg s) 4), exp_neg]
    --> ⊢ w' s ≤ rexp 2e-27 * (rexp f)⁻¹ * w s * g s ^ 4
    exact ((le_inv_mul_iff₀ (exp_pos f)).2 (cw s).1).trans_eq (by ring)
  --> s t : S  ⊢ B' s t ≤ (g s)⁻¹ * (rexp 2e-27 * B s t) * (g t)⁻¹
  · rw [le_mul_inv_iff₀ (hg t), le_inv_mul_iff₀ (hg s), ← mul_assoc]
    --> ⊢ g s * B' s t * g t ≤ rexp 2e-27 * B s t
    exact (cB s t).1

end BC.Plane
end

section -- BC.Plane.Main
/-! From the engine's claims to the brackets on the slabs' free energies. -/

namespace BC.Plane

open Real Numerics Chance

variable {k j n i : ℕ}

theorem of_flag {p : Prop} {_ : Decidable p} (h : (if p then 1 else 0 : ℕ) = 1) : p := by simpa using h

theorem le_root_pow (t : ℝ) {a : ℕ} (ha : 0 < a) : t + t ^ 2 ≤ pl_root t a ^ a := by
  rw [pl_root, ← exp_nat_mul, mul_div_cancel₀ _ (by positivity)]
  --> ⊢ t + t ^ 2 ≤ rexp (log (t + t ^ 2))
  exact le_exp_log _

theorem Bd.gain {Z P a b a' b' u v} (h : Bd Z n P a b u) (hv : rate (Z b') ≤ b' * (P + v)) (hu : 0 ≤ u)
    (hN : a ≤ a' ∧ b ≤ b' ∧ b' ≤ n) : Bd Z n P a' b' (v + pl_gain a a' b' u) := by
  have ha := h.a_pos.trans_le hN.1
  --> ha : 0 < a'
  have hb := h.b_pos.trans_le hN.2.1
  --> hb : 0 < b'
  have e (x : ℝ) : x ≤ a' * b' * (v + x / (a' * b') - v) := by rw [add_sub_cancel_left, mul_div_cancel₀ _ (by positivity)]
  rw [pl_gain]
  --> ⊢ Bd Z n P a' b' (v + (if ↑a * ↑b' * u ≤ 0.5 then pl_root (↑a * ↑b' * u) a ^ a' else ↑a * ↑b' * u) / (↑a' * ↑b'))
  split_ifs with c
  --> c : ↑a * ↑b' * u ≤ 0.5  ⊢ Bd Z n P a' b' (v + pl_root (↑a * ↑b' * u) a ^ a' / (↑a' * ↑b'))
  exacts [h.step hv _ _ _ hN ⟨e _, exp_nonneg _, hu, by linarith, le_root_pow _ h.a_pos⟩, h.flat hv _ _ hN (e _)]

theorem bd_steps (F : Num.Facts) {Z P} (h : Bd Z 200 P 3 3 (pl_seed k j)) (h0 : 0 ≤ pl_seed k j) (hi : i < pl_step 0 2 + 1) :
    0 ≤ pl_u k j i ∧ Bd Z 200 P (pl_side i 0) (pl_side i 1) (pl_u k j i) := by
  induction i using Nat.strong_induction_on with | _ i ih
  --> ih : ∀ m < i, m < pl_step 0 2 + 1 → 0 ≤ pl_u k j m ∧ Bd Z 200 P (pl_side m 0) (pl_side m 1) (pl_u k j m)
  rw [pl_u]
  by_cases c : i = 0
  --> c : i = 0  ⊢ (long)
  · rw [if_pos c, c, F.1.1, F.1.2.1]; /-> ⊢ 0 ≤ pl_seed k j ∧ Bd Z 200 P 3 3 (pl_seed k j) -/ exact ⟨h0, h⟩
  --> c : ¬i = 0  ⊢ (long)
  obtain ⟨s1, s2, s3, s4, -⟩ := F.1.2.2 i hi
  --> s1 : pl_side (i - 1 - pl_step i 2) 0 ≤ pl_side i 0
  --> s2 : pl_side (i - 1 - pl_step i 2) 1 ≤ pl_side i 1;  s3 : pl_side i 1 ≤ 200
  --> s4 : pl_side (i - 1 - pl_step i 3) 0 ≤ pl_side i 1  ⊢ (long)
  have ih x := ih (i - 1 - pl_step i x) (by omega) (by omega)
  --> ih : ∀ (x : ℕ), 0 ≤ pl_u k j (i - 1 - pl_step i x) ∧ Bd Z 200 P (pl_side (i - 1 - pl_step i x) 0) (pl_side (i - 1 - pl_step i x) 1) (pl_u k j (i - 1 - pl_step i x))
  --> ⊢ (long)
  have u2 := (ih 2).1
  --> u2 : 0 ≤ pl_u k j (i - 1 - pl_step i 2)  ⊢ (long)
  have u3 := (ih 3).1
  --> u3 : 0 ≤ pl_u k j (i - 1 - pl_step i 3)  ⊢ (long)
  rw [if_neg c]
  --> ⊢ 0 ≤ (if pl_side i 1 = 200 then 0 else pl_u k j (i - 1 - pl_step i 3)) + pl_gain (pl_side (i - 1 - pl_step i 2) 0) (pl_side i 0) (pl_side i 1) (pl_u k j (i - 1 - pl_step i 2)) ∧ Bd Z 200 P (pl_side i 0) (pl_side i 1) ((if pl_side i 1 = 200 then 0 else pl_u k j (i - 1 - pl_step i 3)) + pl_gain (pl_side (i - 1 - pl_step i 2) 0) (pl_side i 0) (pl_side i 1) (pl_u k j (i - 1 - pl_step i 2)))
  refine ⟨by unfold pl_gain pl_root; positivity, (ih 2).2.gain ?_ u2 ⟨s1, s2, s3⟩⟩
  --> ⊢ rate (Z (pl_side i 1)) ≤ ↑(pl_side i 1) * (P + if pl_side i 1 = 200 then 0 else pl_u k j (i - 1 - pl_step i 3))
  split_ifs with e
  --> e : pl_side i 1 = 200  ⊢ rate (Z (pl_side i 1)) ≤ ↑(pl_side i 1) * (P + 0)
  exacts [e.symm ▸ h.last, (ih 3).2.inf _ s4]

theorem chanConst_of_ok (h : pl_lo_ok k j n = 1) : ChanConst (gn_F n / 2) (gn_F n) 200 (pl_gamma n) := by
  obtain ⟨-, -, -, -, -, -, -, -, -, -, -, h1, h2, h3⟩ := of_flag h
  --> h1 : 1 ≤ pl_gamma n;  h2 : pl_gamma n * (gn_F n / 2) ≤ (pl_gamma n - 1) * 0.999
  --> h3 : 0 ≤ pl_tau n ∧ pl_tau n ≤ 1 ∧ pl_tau n ^ 100 ≤ 200 * 1e-27
  exact ⟨h1, h2, pl_tau n, by rw [pl_tau, add_sub_cancel, mul_div_cancel₀ _ (by norm_num)], h3⟩

theorem const_of_ok (F : Num.Facts) (h : pl_lo_ok k j n = 1) (h' : pl_hi_ok k j n = 1) :
    Const 3 3 (pl_seed k j) (gn_F n / 2) (gn_F n) cap_L (1.01 * pl_gamma n)
      (max 1.01 (1.01 * (1 + pl_kappa k j * (pl_gamma n - 1) - pl_gamma n))) (1.01 * (1 + pl_kappa k j * pl_gamma n)) (pl_eps k j) := by
  obtain ⟨-, -, h1, h2, h3⟩ := of_flag h'
  --> h1 : pl_gamma n ≤ 10;  h2 : pl_excess k j ≤ 1
  --> h3 : 0 ≤ pl_seed k j ∧ 200 * pl_seed k j ≤ 1 ∧ pl_gap k j * (1 + 200 * pl_seed k j + (200 * pl_seed k j) ^ 2) ≤ 0.95 ∧ 1 ≤ pl_kappa k j ∧ pl_kappa k j * pl_gap k j * 1.01 ≤ pl_kappa k j - 1
  refine ⟨200, pl_kappa k j, _, _, ⟨by decide, pl_gap k j, fun Z P hZ => ?_, exp_nonneg _, h3⟩, chanConst_of_ok h, h1, le_rfl,
    le_max_left _ _, le_max_right _ _, le_rfl, le_rfl⟩
  --> Z : ℕ → ℕ → ℝ;  P : ℝ;  hZ : Bd Z 200 P 3 3 (pl_seed k j)
  --> ⊢ excess (Z 200) 200 ≤ pl_gap k j ^ 200 ∧ Bd Z 200 P cap_L cap_L (pl_u k j (pl_step 0 2))
  obtain ⟨e0, e1, hg⟩ := F.2.1
  --> e0 : pl_side (pl_step 0 2) 0 = cap_L;  e1 : pl_side (pl_step 0 2) 1 = cap_L
  --> hg : pl_step 0 3 < pl_step 0 2 + 1
  obtain ⟨u0, bd⟩ := bd_steps F hZ h3.1 hg
  --> u0 : 0 ≤ pl_u k j (pl_step 0 3)
  --> bd : Bd Z 200 P (pl_side (pl_step 0 3) 0) (pl_side (pl_step 0 3) 1) (pl_u k j (pl_step 0 3))
  obtain ⟨-, -, s3, -, s5⟩ := F.1.2.2 _ hg
  --> s3 : pl_side (pl_step 0 3) 1 ≤ 200;  s5 : pl_side (pl_step 0 3) 0 ≤ 200
  exact ⟨bd.gap _ ⟨s5, s3, le_rfl⟩ ⟨exp_nonneg _, u0, h2, le_root_pow _ bd.a_pos⟩,
    by simpa only [e0, e1] using (bd_steps F hZ h3.1 (lt_add_one _)).2⟩

variable {P : Draw → Prop}

theorem nrm_sub_self {I : Type} [Fintype I] (A : Matrix I I ℝ) : nrm (A - A) = 0 := by simp [nrm, fro]

theorem fro_le_of_tested {I : Type} [Fintype I] [DecidableEq I] {R : Matrix I I ℝ} {t : ℕ} {ε : ℝ}
    (hP : (1 : ℝ) / 10 ^ 9 < law.real {d | P d}) {idx : I → ℕ} (hi : idx.Injective) (hz : 0 < pl_z0 n) (ht : pl_tested n t = 1)
    (h : 0 < gn_k n t → ∃ A, A.IsSymm ∧ nrm (R - A) ≤ ε ∧ Tested A idx n t P) (hε : ε ≤ if t = 0 then 0 else |pl_shift n|)
    (hr : Fintype.card I = if t = 0 then gn_chi n else pl_q n * gn_chi n) : fro R ≤ pl_e n t * pl_z0 n := by
  obtain ⟨A, hA, hR, h⟩ := h (of_flag ht).1
  --> A : Matrix I I ℝ;  hA : A.IsSymm;  hR : nrm (R - A) ≤ ε;  h : Tested A idx n t P
  rw [pl_e, div_mul_cancel₀ _ hz.ne', ← sub_add_cancel R A]
  --> ⊢ fro (R - A + A) ≤ ((if t = 0 then 0 else |pl_shift n|) + √((pl_s n t ^ 2 + (pl_s n t * pl_r n t * 15e-9 + 16 * (pl_r n t * gn_t n t 0 + √(gn_t n t 1))) ^ 2) / (↑(gn_S n t) / 2) ^ 2)) ^ 2
  exact fro_le_of_nrm _ ((nrm_add _ _).trans (add_le_add (hR.trans hε) (sqrt_le_sqrt (fro_le_of_kry hA hP hi h (by rw [hr, pl_r]) (of_flag ht)))))

theorem misfit_eq (k j n M) : ∑ s : Fin (model n M).q,
    ((exp (pl_f0 k j n) * (model n M).trial.w s / (cap_w k j s * pl_gauge k j n s ^ 4) - 1) ^ 2 +
      ∑ t : Fin (model n M).q, (pl_gauge k j n s * (model n M).trial.B s t * pl_gauge k j n t / cap_B k j s t - 1) ^ 2) = pl_misfit k j n := by
  simp only [pl_misfit, Finset.sum_range, Eng.Data.B_eq, Eng.Data.tensor, Finset.prod_range_succ, Finset.prod_range_zero, one_mul]
  rfl

theorem brackets_of_claims (FC : Cap.Num.Facts) (F : Num.Facts) (H : Slab.Seeds) (hP : (1 : ℝ) / 10 ^ 9 < law.real {d | P d})
    (cert : ∀ d, P d → ∀ n < 196, gn_mode n ≠ 0 → ∃ M : ℕ → Eng.Fam, ∃ ε ≤ |pl_shift n|, Claims (model n M).trial n P ε) : Slab.Brackets := by
  intro k hk j hj
  --> k : ℕ;  hk : k < cap_nn;  j : ℕ;  hj : j < 4
  --> ⊢ (1 ≤ cap_use k j → cap_lo k j ≤ log (Slab.Z k j cap_L) / ↑cap_L ^ 2) ∧ (2 ≤ cap_use k j → log (Slab.Z k j cap_L) / ↑cap_L ^ 2 ≤ cap_hi k j)
  rcases lt_or_ge (cap_use k j) 1 with u | u
  --> u : cap_use k j < 1
  · constructor <;> omega
  --> u : 1 ≤ cap_use k j
  have ok := (F.2.2.1 k hk j hj).resolve_left u.not_gt
  --> ok : pl_lo_ok k j (4 * k + j) = 1
  obtain ⟨hn, hm, hq, q0, fit, hc, z0, z2, z4, t0, e0, -⟩ := of_flag ok
  --> hn : 4 * k + j < 196;  hm : gn_mode (4 * k + j) ≠ 0;  hq : cap_q k j = pl_q (4 * k + j)
  --> q0 : 0 < pl_q (4 * k + j);  fit : pl_misfit k j (4 * k + j) ≤ 1e-54
  --> hc : ∀ a < gn_chi (4 * k + j), 0 ≤ gn_c (4 * k + j) a;  z0 : 0 < pl_z0 (4 * k + j)
  --> z2 : 0 < gn_z2 (4 * k + j) - gn_dz (4 * k + j);  z4 : 0 < gn_z4 (4 * k + j) - gn_dz (4 * k + j)
  --> t0 : pl_tested (4 * k + j) 0 = 1;  e0 : pl_e (4 * k + j) 0 ≤ 1e-8
  obtain ⟨d, hd⟩ := MeasureTheory.nonempty_of_measureReal_ne_zero (lt_trans (by positivity) hP).ne'
  --> d : Draw;  hd : d ∈ {d | P d}
  obtain ⟨M, ε, hε, C⟩ := cert d hd _ hn hm
  --> M : ℕ → Eng.Fam;  ε : ℝ;  hε : ε ≤ |pl_shift (4 * k + j)|
  --> C : Claims (model (4 * k + j) M).trial (4 * k + j) P ε
  have : Nonempty (Fin (model (4 * k + j) M).q) := ⟨0, q0⟩
  have ez : (model (4 * k + j) M).trial.z0 = pl_z0 (4 * k + j) := by rw [pl_z0, Finset.sum_range]; /-> ⊢ (model (4 * k + j) M).trial.z0 = ∑ i, gn_c (4 * k + j) ↑i ^ 4 -/ rfl
  have eZ L : Slab.Z k j L = Z2 (fun s : Fin (model (4 * k + j) M).q => cap_w k j s) (fun s t => cap_B k j s t) L L :=
    congrArg (fun q => Z2 (fun s : Fin q => cap_w k j s) (fun s t => cap_B k j s t) L L) hq
  obtain ⟨pw, pB, cmp⟩ := Z2_close (fun _ => Slab.w_pos FC _) (fun _ _ => Slab.B_pos _ _) (fun _ => by exact exp_pos _)
    (((misfit_eq k j _ M).trans_le fit).trans (by norm_num))
  --> pw : ∀ (s : Fin (model (4 * k + j) M).q), 0 < (model (4 * k + j) M).trial.w s
  --> pB : ∀ (s t : Fin (model (4 * k + j) M).q), 0 < (model (4 * k + j) M).trial.B s t
  --> cmp : ∀ (a b : ℕ), Z2 (fun x => cap_w k j ↑x) (fun x x_1 => cap_B k j ↑x ↑x_1) a b ≤ rexp (↑a * ↑b * (pl_f0 k j (4 * k + j) + 6e-27)) * Z2 (model (4 * k + j) M).trial.w (model (4 * k + j) M).trial.B a b ∧ Z2 (model (4 * k + j) M).trial.w (model (4 * k + j) M).trial.B a b ≤ rexp (↑a * ↑b * (6e-27 - pl_f0 k j (4 * k + j))) * Z2 (fun x => cap_w k j ↑x) (fun x x_1 => cap_B k j ↑x ↑x_1) a b
  replace hc a : 0 ≤ (model (4 * k + j) M).trial.c a := hc a a.2
  generalize (model (4 * k + j) M).trial = T at C ez pw pB cmp hc
  --> T : Trial (Fin (model (4 * k + j) M).q) (Fin (model (4 * k + j) M).q) (Fin (model (4 * k + j) M).chi)
  --> C : Claims T (4 * k + j) P ε;  ez : T.z0 = pl_z0 (4 * k + j)
  --> pw : ∀ (s : Fin (model (4 * k + j) M).q), 0 < T.w s
  --> pB : ∀ (s t : Fin (model (4 * k + j) M).q), 0 < T.B s t
  --> cmp : ∀ (a b : ℕ), … ≤ … * Z2 T.w T.B a b ∧ Z2 T.w T.B a b ≤ …
  --> hc : ∀ (a : Fin (model (4 * k + j) M).chi), 0 ≤ T.c a
  have V : T.Valid _ := ⟨pw, pB, C.symm, hc, ez ▸ z0, C.fro0, C.fro2⟩
  --> V : T.Valid (gn_F (4 * k + j))
  have r0 := ez ▸ fro_le_of_tested hP Fin.val_injective z0 t0 (fun _ => ⟨_, Trial.res0_symm, (nrm_sub_self _).le, C.res0⟩) le_rfl (Fintype.card_fin _)
  --> r0 : fro T.res0 ≤ pl_e (4 * k + j) 0 * T.z0
  have l2 := sub_le_of_abs_sub_le_left C.z2
  --> l2 : gn_z2 (4 * k + j) - gn_dz (4 * k + j) ≤ T.z2
  have l4 := sub_le_of_abs_sub_le_left C.z4
  --> l4 : gn_z4 (4 * k + j) - gn_dz (4 * k + j) ≤ T.z4
  have u2 := sub_le_iff_le_add'.1 (le_of_abs_le C.z2)
  --> u2 : T.z2 ≤ gn_z2 (4 * k + j) + gn_dz (4 * k + j)
  have u4 := sub_le_iff_le_add'.1 (le_of_abs_le C.z4)
  --> u4 : T.z4 ≤ gn_z4 (4 * k + j) + gn_dz (4 * k + j)
  have L0 : 0 < cap_L := three_pos.trans_le FC.2.2.1.2
  have N0 : (0 : ℝ) < cap_L ^ 2 := by positivity
  have hlo : pl_lo k j - pl_f0 k j (4 * k + j) + 6e-27 ≤
      log T.z4 - 2 * log T.z2 + log T.z0 - 1.01 * pl_gamma (4 * k + j) * pl_e (4 * k + j) 0 - 1e-27 := by
    rw [pl_lo, ez]
    --> ⊢ pl_f0 k j (4 * k + j) + log (gn_z4 (4 * k + j) - gn_dz (4 * k + j)) - 2 * log (gn_z2 (4 * k + j) + gn_dz (4 * k + j)) + log (pl_z0 (4 * k + j)) - … - 7e-27 - pl_f0 k j (4 * k + j) + 6e-27 ≤ log T.z4 - 2 * log T.z2 + log (pl_z0 (4 * k + j)) - 1.01 * pl_gamma (4 * k + j) * pl_e (4 * k + j) 0 - 1e-27
    linarith only [log_le_log z4 l4, log_le_log (z2.trans_le l2) u2]
  obtain ⟨c1, c2⟩ := F.2.2.2.2.1 k hk j hj
  --> c1 : cap_use k j < 1 ∨ cap_lo k j ≤ pl_lo k j;  c2 : cap_use k j < 2 ∨ pl_hi k j ≤ cap_hi k j
  refine ⟨fun _ => (c1.resolve_left u.not_gt).trans ?_, fun u' => le_trans ?_ (c2.resolve_left u'.not_gt)⟩
  --> ⊢ pl_lo k j ≤ log (Slab.Z k j cap_L) / ↑cap_L ^ 2
  · have := (V.lower (chanConst_of_ok ok) (by decide) r0 e0 (z4.trans_le l4) hlo L0 L0).trans (cmp _ _).2
    --> this : rexp (↑cap_L * ↑cap_L * (pl_lo k j - pl_f0 k j (4 * k + j) + 6e-27)) ≤ rexp (↑cap_L * ↑cap_L * (6e-27 - pl_f0 k j (4 * k + j))) * Z2 (fun x => cap_w k j ↑x) (fun x x_1 => cap_B k j ↑x ↑x_1) cap_L cap_L
    rw [← eZ, ← exp_log (Slab.Z_pos FC k j cap_L), ← exp_add, exp_le_exp] at this
    --> this : ↑cap_L * ↑cap_L * … ≤ ↑cap_L * ↑cap_L * (6e-27 - pl_f0 k j (4 * k + j)) + log (Slab.Z k j cap_L)
    rw [le_div_iff₀ N0]
    --> ⊢ pl_lo k j * ↑cap_L ^ 2 ≤ log (Slab.Z k j cap_L)
    linarith only [this]
  --> u' : 2 ≤ cap_use k j  ⊢ log (Slab.Z k j cap_L) / ↑cap_L ^ 2 ≤ pl_hi k j
  have ok' := (F.2.2.2.1 k hk j hj).resolve_left u'.not_gt
  --> ok' : pl_hi_ok k j (4 * k + j) = 1
  obtain ⟨t2, e2, -⟩ := of_flag ok'
  --> t2 : pl_tested (4 * k + j) 1 = 1;  e2 : pl_e (4 * k + j) 0 + pl_e (4 * k + j) 1 ≤ 1e-8
  have r2 := ez ▸ fro_le_of_tested hP (fun p q e => finProdFinEquiv.injective (Fin.ext (by
    --> p q : Fin (model (4 * k + j) M).q × Fin (model (4 * k + j) M).chi
    --> e : ↑p.1 * (model (4 * k + j) M).chi + ↑p.2 = ↑q.1 * (model (4 * k + j) M).chi + ↑q.2
    --> ⊢ ↑(finProdFinEquiv p) = ↑(finProdFinEquiv q)
    simp only [finProdFinEquiv_apply_val] at e ⊢; linarith only [e]))) z0 t2 C.res2 hε
    (by simp only [Fintype.card_prod, Fintype.card_fin]; /-> ⊢ (model (4 * k + j) M).q * (model (4 * k + j) M).chi = if 1 = 0 then gn_chi (4 * k + j) else pl_q (4 * k + j) * gn_chi (4 * k + j) -/ rfl)
  --> r2 : fro T.res2 ≤ pl_e (4 * k + j) 1 * T.z0
  have := (V.bounds (hi := pl_hi k j - pl_f0 k j (4 * k + j) - 6e-27) (const_of_ok F ok ok') r0 r2 e2 hlo ?_ L0 L0).2 ?_ le_rfl le_rfl
  --> this : Z2 T.w T.B cap_L cap_L ≤ rexp (↑cap_L * ↑cap_L * (pl_hi k j - pl_f0 k j (4 * k + j) - 6e-27))
  · grw [div_le_iff₀ N0, log_le_iff_le_exp (Slab.Z_pos FC ..), eZ, (cmp _ _).1, this, ← exp_add, exp_le_exp]
    --> ⊢ ↑cap_L * ↑cap_L * (pl_f0 k j (4 * k + j) + 6e-27) + ↑cap_L * ↑cap_L * (pl_hi k j - pl_f0 k j (4 * k + j) - 6e-27) ≤ pl_hi k j * ↑cap_L ^ 2
    exact le_of_eq (by ring)
  --> ⊢ log T.z4 - 2 * log T.z2 + log T.z0 + max 1.01 (1.01 * (1 + pl_kappa k j * (pl_gamma (4 * k + j) - 1) - pl_gamma (4 * k + j))) * pl_e (4 * k + j) 0 + 1.01 * (1 + pl_kappa k j * pl_gamma (4 * k + j)) * pl_e (4 * k + j) 1 + pl_eps k j ≤ pl_hi k j - pl_f0 k j (4 * k + j) - 6e-27
  · rw [pl_hi, ez]
    linarith only [log_le_log z2 l2, log_le_log (z4.trans_le l4) u4]
  --> ⊢ Z2 T.w T.B 3 3 ≤ rexp (↑3 * ↑3 * (pl_lo k j - pl_f0 k j (4 * k + j) + 6e-27 + pl_seed k j))
  · grw [(cmp _ _).2, ← eZ, H k (Nat.lt_add_right _ hk) j ((FC.2.2.2.1 k hk j hj).resolve_left (by omega)), ← exp_add, exp_le_exp,
      pl_seed, if_pos u']
    --> ⊢ ↑3 * ↑3 * (6e-27 - pl_f0 k j (4 * k + j)) + 9 * cap_bound k j ≤ ↑3 * ↑3 * (… + (cap_bound k j - pl_lo k j))
    exact le_of_eq (by push_cast; /-> ⊢ 3 * 3 * (6e-27 - pl_f0 k j (4 * k + j)) + 9 * cap_bound k j = 3 * 3 * … -/ ring)

theorem Kry.of_slow {I : Type} [Fintype I] {A : Matrix I I ℝ} {x S η t1 t2} : Eng.Kry A x S η t1 t2 → Kry A x S η t1 t2
  | ⟨y, z, hy, hz, h⟩ => ⟨y, z, sum_sq_le_card hy, sum_sq_le_card hz, h⟩

open Matrix in
theorem Claims.of_slow {q χ} {T : Trial (Fin q) (Fin q) (Fin χ)} {d} (C : Eng.Claims T n d) (h : ∀ d, P d → Eng.Claims T n d) : Claims T n P 0 := by
  refine ⟨C.symm, C.fro0, C.fro2, C.z2, C.z4, fun d hd _ hc => .of_slow ((h d hd).res0 _ hc),
    fun _ => ⟨_, ?_, (nrm_sub_self _).le, fun d hd _ hc => .of_slow ((h d hd).res2 _ hc)⟩⟩
  --> x✝ : 0 < gn_k n 1  ⊢ T.res2.IsSymm
  simp only [Matrix.IsSymm, Trial.res2, Trial.C, Trial.E, transpose_sub, transpose_mul, transpose_sum, transpose_smul, transpose_transpose,
    diagonal_transpose, C.symm, Matrix.mul_assoc]

/-- The case of the slow engine. -/
theorem brackets (FC : Cap.Num.Facts) (F : Num.Facts) (H : Slab.Seeds) (hP : (1 : ℝ) / 10 ^ 9 < law.real {d | P d})
    (cert : ∀ d, P d → ∀ n < 196, gn_mode n ≠ 0 → Eng.Cert n d) : Slab.Brackets :=
  brackets_of_claims FC F H hP fun d hd n hn hm => ⟨(Eng.data n).M, 0, abs_nonneg _, .of_slow (cert d hd n hn hm) (cert · · n hn hm)⟩

end BC.Plane
end

section -- BC.Final.Main
namespace BC.Final

open Numerics

theorem bounds (cap : Cap.Num.Facts) (deriv : Deriv.Num.Facts) (fin : Final.Num.Facts) (small : Small.Num.Facts)
    (boot : Boot.Num.Facts) (plane : Plane.Num.Facts) (eng : Fast.Num.Facts) : dv_lower ≤ value ∧ value ≤ dv_upper :=
  of_brackets cap deriv fin small boot <|
    Plane.brackets_of_claims cap plane (Small.seeds small) eng.1 fun _ h _ hn hm => (Fast.cert h hn hm).imp fun _ C => ⟨_, le_abs_self _, C⟩

end BC.Final
end

section -- BC.Final.Slow
/-! The whole argument. `tools/handin.py` adds the comparison of one side with a decimal. -/

namespace BC.Final

open Numerics

theorem bounds (cap : Cap.Num.Facts) (deriv : Deriv.Num.Facts) (fin : Final.Num.Facts) (small : Small.Num.Facts)
    (boot : Boot.Num.Facts) (plane : Plane.Num.Facts) (eng : Eng.Num.Facts) : dv_lower ≤ value ∧ value ≤ dv_upper :=
  of_brackets cap deriv fin small boot (Plane.brackets cap plane (Small.seeds small) eng.1 fun _ h _ => Eng.cert h)

end BC.Final
end

section -- BC.Row.Boot
/-! The free energy of a plane model with reflection positivity in both directions, and the bootstrap
that gets a spectral gap and the finite-size correction from one small torus. -/

namespace BC.Row

open Real

variable {Z : ℕ → ℕ → ℝ} {f : ℕ → ℝ} {a b a' b' a₂ b₂ : ℕ} {P u v θ : ℝ}

theorem le_mul_exp_rate (hf : IsPowerSum f) (h1 : 0 < f 1) (ha : 0 < a) (d : ℕ) : f (a + d) ≤ f a * exp (d * rate f) := by
  obtain ⟨k, lam, h0, hf⟩ := hf
  --> k : ℕ;  lam : Fin k → ℝ;  h0 : ∀ (i : Fin k), 0 ≤ lam i;  hf : ∀ (a : ℕ), 0 < a → f a = ∑ i, lam i ^ a
  obtain ⟨i, he, hmax⟩ := exists_top lam h0 hf h1
  --> i : Fin k;  he : lam i = rexp (rate f);  hmax : ∀ (i_1 : Fin k), lam i_1 ≤ lam i
  rw [hf a ha, hf _ (by omega), exp_nat_mul, ← he]
  --> ⊢ ∑ i, lam i ^ (a + d) ≤ (∑ i, lam i ^ a) * lam i ^ d
  exact powerSum_le h0 hmax a d

/-- Every base of the power sum `f` but the largest is at most `g` times the largest. -/
def Gapped (f : ℕ → ℝ) (g : ℝ) : Prop := ∃ a, 0 < a ∧ excess f a ≤ g ^ a

/-- `Z a b` is the partition function of the torus of `a × b` unit cells. -/
structure Tori (Z : ℕ → ℕ → ℝ) : Prop where
  low : ∃ P : ℝ, ∀ a b : ℕ, exp (a * b * P) ≤ Z a b
  left : ∀ b, IsPowerSum (Z · b)
  right : ∀ a, IsPowerSum (Z a)

/-- The free energy per unit cell of the infinite plane. -/
noncomputable def free (Z : ℕ → ℕ → ℝ) : ℝ := sSup {P | ∀ a b : ℕ, exp (a * b * P) ≤ Z a b}

theorem free_flip (Z : ℕ → ℕ → ℝ) : free (flip Z) = free Z :=
  congrArg sSup (Set.ext fun _ => forall_comm.trans (forall₂_congr fun a _ => by rw [mul_comm (a : ℝ)]; /-> ⊢ rexp (↑x✝ * ↑a * x✝¹) ≤ flip Z x✝ a ↔ rexp (↑x✝ * ↑a * x✝¹) ≤ Z a x✝ -/ rfl))

namespace Tori

variable (h : Tori Z)
include h

theorem pos (a b : ℕ) : 0 < Z a b := h.low.elim fun _ hP => (exp_pos _).trans_le (hP a b)

theorem flip : Tori (flip Z) := ⟨h.low.imp fun _ hP a b => mul_comm (b : ℝ) a ▸ hP b a, h.right, h.left⟩

omit h in
theorem bddAbove : BddAbove {P | ∀ a b : ℕ, exp (a * b * P) ≤ Z a b} :=
  ⟨Z 1 1, fun P hP => by linarith [add_one_le_exp P, show exp P ≤ Z 1 1 by simpa using hP 1 1]⟩

theorem exp_free_le : ∀ a b : ℕ, exp (a * b * free Z) ≤ Z a b := by
  refine IsClosed.csSup_mem (s := {P | ∀ a b : ℕ, exp (a * b * P) ≤ Z a b}) ?_ h.low bddAbove
  --> ⊢ IsClosed {P | ∀ (a b : ℕ), rexp (↑a * ↑b * P) ≤ Z a b}
  simp only [Set.ofPred_forall]
  --> ⊢ IsClosed (⋂ i, ⋂ i_1, {x | rexp (↑i * ↑i_1 * x) ≤ Z i i_1})
  exact isClosed_iInter fun a => isClosed_iInter fun b => isClosed_le (by fun_prop) continuous_const

theorem exp_le (hP : P ≤ free Z) (a b : ℕ) : exp (a * b * P) ≤ Z a b := by grw [hP, h.exp_free_le]

theorem le_rate (b : ℕ) : b * free Z ≤ rate (Z · b) := by
  refine ge_of_tendsto ((h.left b).tendsto (h.pos _ _)) ?_
  --> ⊢ ∀ᶠ (c : ℕ) in Filter.atTop, ↑b * free Z ≤ log (Z c b) / ↑c
  filter_upwards [Filter.eventually_gt_atTop 0] with a ha
  --> a : ℕ;  ha : 0 < a  ⊢ ↑b * free Z ≤ log (Z a b) / ↑a
  rw [le_div_iff₀' (Nat.cast_pos.2 ha), le_log_iff_exp_le (h.pos _ _), ← mul_assoc]
  --> ⊢ rexp (↑a * ↑b * free Z) ≤ Z a b
  exact h.exp_free_le a b

/-- A bound on one torus bounds every larger one. -/
theorem le_exp (ha : 0 < a) (hb : 0 < b) (haa : a ≤ a') (hbb : b ≤ b') (hZ : Z a b ≤ exp (a * b * P)) :
    Z a' b' ≤ exp (a' * b' * P) := by
  rw [mul_assoc] at hZ ⊢
  --> hZ : Z a b ≤ rexp (↑a * (↑b * P))  ⊢ Z a' b' ≤ rexp (↑a' * (↑b' * P))
  refine (h.left b').le_exp ha haa ?_
  --> ⊢ Z a b' ≤ rexp (↑a * (↑b' * P))
  rw [mul_left_comm] at hZ ⊢
  --> hZ : Z a b ≤ rexp (↑b * (↑a * P))  ⊢ Z a b' ≤ rexp (↑b' * (↑a * P))
  exact (h.right a).le_exp hb hbb hZ

end Tori

/-- The free energy per cell of the `a × b` torus exceeds that of the plane by at most `u`. -/
structure Bd (Z : ℕ → ℕ → ℝ) (a b : ℕ) (u : ℝ) : Prop where
  tori : Tori Z
  a_pos : 0 < a
  b_pos : 0 < b
  le : Z a b ≤ exp (a * b * (free Z + u))

theorem Tori.exists_bd (h : Tori Z) (hu : 0 < u) : ∃ a b, Bd Z a b u := by
  by_contra hn
  --> hn : ¬∃ a b, Bd Z a b u  ⊢ False
  refine (lt_add_of_pos_right (free Z) hu).not_ge (le_csSup Tori.bddAbove fun a b => ?_)
  --> a b : ℕ  ⊢ rexp (↑a * ↑b * (free Z + u)) ≤ Z a b
  by_cases h0 : (a * b : ℝ) = 0
  --> h0 : ↑a * ↑b = 0
  · simpa only [h0, zero_mul] using h.exp_free_le a b
  --> h0 : ¬↑a * ↑b = 0
  simp only [mul_eq_zero, Nat.cast_eq_zero] at h0
  --> h0 : ¬(a = 0 ∨ b = 0)
  exact le_of_not_ge fun hZ => hn ⟨a, b, h, by omega, by omega, hZ⟩

namespace Bd

variable (h : Bd Z a b u)
include h

theorem flip : Bd (flip Z) b a u := ⟨h.tori.flip, h.b_pos, h.a_pos, by rw [free_flip, mul_comm (b : ℝ)]; /-> ⊢ _root_.flip Z b a ≤ rexp (↑a * ↑b * (free Z + u)) -/ exact h.le⟩

theorem le_exp (haa : a ≤ a') (hbb : b ≤ b') (hP : free Z + u ≤ P) : Z a' b' ≤ exp (a' * b' * P) :=
  h.tori.le_exp h.a_pos h.b_pos haa hbb (by grw [h.le, hP])

theorem rate_le (hbb : b ≤ b') : rate (Z · b') ≤ b' * (free Z + u) :=
  le_of_mul_le_mul_left (mul_assoc (a : ℝ) _ _ ▸ exp_le_exp.1
    (((h.tori.left b').exp_rate_le (h.tori.pos _ _) h.a_pos).trans (h.le_exp le_rfl hbb le_rfl))) (Nat.cast_pos.2 h.a_pos)

/-- The finite-size energy of a ring decreases with its length. -/
theorem rate_le_add (hbb : b ≤ b') : rate (Z · b') ≤ b' * free Z + b * u := by
  obtain ⟨d, rfl⟩ := Nat.exists_eq_add_of_le hbb
  --> d : ℕ;  hbb : b ≤ b + d  ⊢ (rate fun x => Z x (b + d)) ≤ ↑(b + d) * free Z + ↑b * u
  refine le_of_forall_pos_le_add fun ε hε => ?_
  --> ε : ℝ;  hε : 0 < ε  ⊢ (rate fun x => Z x (b + d)) ≤ ↑(b + d) * free Z + ↑b * u + ε
  obtain ⟨v, hv, hd⟩ := exists_pos_mul_lt hε (d : ℝ)
  --> v : ℝ;  hv : 0 < v;  hd : ↑d * v < ε
  obtain ⟨a₂, b₂, h₂⟩ := h.tori.exists_bd hv
  --> a₂ b₂ : ℕ;  h₂ : Bd Z a₂ b₂ v
  obtain ⟨k, hk, hk₂⟩ := exists_ge_ge a a₂
  --> k : ℕ;  hk : a ≤ k;  hk₂ : a₂ ≤ k
  have k0 := h.a_pos.trans_le hk
  --> k0 : 0 < k
  have := ((h.tori.left _).exp_rate_le (h.tori.pos _ _) k0).trans (le_mul_exp_rate (h.tori.right k) (h.tori.pos _ _) h.b_pos d)
  --> this : rexp (↑k * rate fun x => Z x (b + d)) ≤ Z k b * rexp (↑d * rate (Z k))
  grw [h.le_exp hk le_rfl le_rfl, show rate (Z k) ≤ _ from h₂.flip.rate_le hk₂, ← exp_add, exp_le_exp, free_flip] at this
  --> this : (↑k * rate fun x => Z x (b + d)) ≤ ↑k * ↑b * (free Z + u) + ↑d * (↑k * (free Z + v))
  grw [← hd]
  --> ⊢ (rate fun x => Z x (b + d)) ≤ ↑(b + d) * free Z + ↑b * u + ↑d * v
  exact le_of_mul_le_mul_left (by push_cast; linarith) (Nat.cast_pos.2 k0)

theorem excess_le (hbb : b ≤ b') (ht : |a * b' * u| ≤ 1) : excess (Z · b') a ≤ a * b' * u + (a * b' * u) ^ 2 := by
  grw [excess, h.le_exp le_rfl hbb le_rfl, ← h.tori.le_rate, ← exp_sub, mul_add, ← mul_assoc, add_sub_cancel_left]
  --> ⊢ rexp (↑a * ↑b' * u) - 1 ≤ ↑a * ↑b' * u + (↑a * ↑b' * u) ^ 2
  linarith [le_of_abs_le (abs_exp_sub_one_sub_id_le ht)]

/-- Lengthen a torus, using that the weight of the excited states decays. -/
theorem step (hbb : b ≤ b') (ha : 0 < a₂) (haa : a₂ ≤ a') (hθ : 0 ≤ θ) (hx : excess (Z · b') a₂ ≤ θ ^ a₂)
    (hv : θ ^ a' + a' * b * u ≤ a' * b' * v) : Bd Z a' b' v := by
  refine ⟨h.tori, ha.trans_le haa, h.b_pos.trans_le hbb, ?_⟩
  --> ⊢ Z a' b' ≤ rexp (↑a' * ↑b' * (free Z + v))
  have := ((h.tori.left b').excess (h.tori.pos _ _)).le_pow hθ ha haa hx
  --> this : excess (fun x => Z x b') a' ≤ θ ^ a'
  grw [excess, sub_le_iff_le_add, add_one_le_exp, div_le_iff₀ (exp_pos _), ← exp_add, h.rate_le_add hbb] at this
  --> this : Z a' b' ≤ rexp (θ ^ a' + ↑a' * (↑b' * free Z + ↑b * u))
  exact this.trans (exp_le_exp.2 (by linarith))

end Bd

theorem Tori.le_free (h : Tori Z) (hP : ∀ b, ∃ n : ℕ, b ≤ n ∧ n * P ≤ rate (Z · n)) : P ≤ free Z := by
  refine le_of_forall_pos_le_add fun ε hε => ?_
  --> ε : ℝ;  hε : 0 < ε  ⊢ P ≤ free Z + ε
  obtain ⟨a, b, h⟩ := h.exists_bd hε
  --> a b : ℕ;  h : Bd Z a b ε
  obtain ⟨n, hn, hP⟩ := hP b
  --> n : ℕ;  hn : b ≤ n;  hP : ↑n * P ≤ rate fun x => Z x n
  exact le_of_mul_le_mul_left (hP.trans (h.rate_le hn)) (Nat.cast_pos.2 (h.b_pos.trans_le hn))

/-! ### Certificates, which tools/plane2/boot.py writes -/

abbrev Claim := ℕ × ℕ × ℚ

def Claim.Holds (Z : ℕ → ℕ → ℝ) (c : Claim) : Prop := Bd Z c.1 c.2.1 c.2.2

def Claim.flip : Claim → Claim | (a, b, u) => (b, a, u)

def Claim.gap (n : ℕ) (θ : ℚ) : Claim → Bool
  | (a, b, u) => b ≤ n ∧ 0 ≤ θ ∧ |a * n * u| ≤ 1 ∧ a * n * u + (a * n * u) ^ 2 ≤ θ ^ a

def Claim.step (θ : ℚ) (x : Claim) : Claim → Claim → Bool
  | (_, b, u), (a', b', v) => x.gap b' θ ∧ b ≤ b' ∧ x.1 ≤ a' ∧ θ ^ a' + a' * b * u ≤ a' * b' * v

variable {x y z : Claim} {n : ℕ} {g : ℚ}

theorem Claim.Holds.flip (h : x.Holds Z) : x.flip.Holds (_root_.flip Z) := (show Bd .. from h).flip

theorem Claim.Holds.excess_le (h : x.Holds Z) (hg : x.gap n g) : (0 : ℝ) ≤ g ∧ excess (Z · n) x.1 ≤ g ^ x.1 := by
  obtain ⟨hn, h0, h1, h2⟩ := of_decide_eq_true hg
  --> hn : x.2.1 ≤ n;  h0 : 0 ≤ g;  h1 : |↑x.1 * ↑n * x.2.2| ≤ 1
  --> h2 : ↑x.1 * ↑n * x.2.2 + (↑x.1 * ↑n * x.2.2) ^ 2 ≤ g ^ x.1
  exact ⟨mod_cast h0, (Bd.excess_le h hn (mod_cast h1)).trans (mod_cast h2)⟩

theorem Claim.Holds.step (hx : x.Holds Z) (hy : y.Holds Z) (h : step g x y z) : z.Holds Z := by
  obtain ⟨hg, hb, ha, hv⟩ := of_decide_eq_true h
  --> hg : gap z.2.1 g x = true;  hb : y.2.1 ≤ z.2.1;  ha : x.1 ≤ z.1
  --> hv : g ^ z.1 + ↑z.1 * ↑y.2.1 * y.2.2 ≤ ↑z.1 * ↑z.2.1 * z.2.2
  exact Bd.step hy hb hx.a_pos ha (hx.excess_le hg).1 (hx.excess_le hg).2 (mod_cast hv)

/-- Each entry has a claim, a rate of decay, and the positions among the later entries of the two claims it uses. -/
abbrev Steps := List (Claim × ℚ × ℕ × ℕ)

def Steps.get (seed : Claim) : Steps → ℕ → Claim
  | [], _ => seed
  | s :: _, 0 => s.1
  | _ :: l, i + 1 => get seed l i

def Steps.ok (seed : Claim) : Steps → Bool
  | [] => true
  | (z, g, i, j) :: l =>
    ok seed l && (Claim.step g (get seed l i) (get seed l j) z || Claim.step g (get seed l i).flip (get seed l j).flip z.flip)

theorem Steps.holds (h : x.Holds Z) : ∀ l : Steps, l.ok x → ∀ k, (Steps.get x l k).Holds Z
  | [], _, _ => h
  | (z, g, i, j) :: l, hl, k => by
    --> ⊢ Claim.Holds Z (get x ((z, g, i, j) :: l) k)
    simp only [ok, Bool.and_eq_true, Bool.or_eq_true] at hl
    --> hl : ok x l = true ∧ (Claim.step g (get x l i) (get x l j) z = true ∨ Claim.step g (get x l i).flip (get x l j).flip z.flip = true)
    have ih := holds h l hl.1
    --> ih : ∀ (k : ℕ), Claim.Holds Z (get x l k)
    obtain _ | k := k
    --> ⊢ Claim.Holds Z (get x ((z, g, i, j) :: l) 0)
    · exact hl.2.elim ((ih i).step (ih j)) fun hs => ((ih i).flip.step (ih j).flip hs).flip
    --> ⊢ Claim.Holds Z (get x ((z, g, i, j) :: l) (k + 1))
    · exact ih k

/-- A bound `u` on the `a × b` torus gives the ring of length `n` the gap `g`, and the `a' × b'` torus the bound `v`. -/
def Boots (a b : ℕ) (u : ℝ) (n : ℕ) (g : ℝ) (a' b' : ℕ) (v : ℝ) : Prop :=
  ∀ Z, Bd Z a b u → Gapped (Z · n) g ∧ Bd Z a' b' v

theorem Boots.of_steps (u g v : ℚ) (l : Steps) (k : ℕ)
    (h : l.ok (a, b, u) ∧ (Steps.get (a, b, u) l k).gap n (g ^ 2) ∧ Steps.get (a, b, u) l 0 = (a', b', v)) : Boots a b u n (g ^ 2) a' b' v := by
  intro Z hZ
  --> Z : ℕ → ℕ → ℝ;  hZ : Bd Z a b ↑u  ⊢ Gapped (fun x => Z x n) (↑g ^ 2) ∧ Bd Z a' b' ↑v
  have := Steps.holds (x := (a, b, u)) hZ l h.1
  --> this : ∀ (k : ℕ), Claim.Holds Z (Steps.get (a, b, u) l k)
  exact ⟨⟨_, (this k).a_pos, mod_cast ((this k).excess_le h.2.1).2⟩, show Claim.Holds Z (a', b', v) from h.2.2 ▸ this 0⟩

end BC.Row
end

section -- BC.Row.Temple
/-! Temple's inequality, for a symmetric matrix with an eigenvalue near 1, and for a pair of trial vectors of a rectangular matrix. -/

namespace BC.Row

open Real Matrix

variable {I J : Type*} [Fintype I] [Fintype J] {m0 m1 m2 e θ γ : ℝ} {k : ℕ}

theorem dot_self_nonneg (v : I → ℝ) : 0 ≤ v ⬝ᵥ v := Finset.sum_nonneg fun _ _ => mul_self_nonneg _

theorem dot_sq_le (u v : I → ℝ) : (u ⬝ᵥ v) ^ 2 ≤ u ⬝ᵥ u * (v ⬝ᵥ v) := by
  simpa only [dotProduct, sq] using Finset.sum_mul_sq_le_sq_mul_sq .univ u v

/-- The inner products of two vectors whose relative distance is at most `√e`. -/
structure Near (m0 m1 m2 e : ℝ) : Prop where
  pos : 0 < m0
  cs : m1 ^ 2 ≤ m0 * m2
  le : m2 - 2 * m1 + m0 ≤ e * m0
  small : e ≤ 1e-10

namespace Near

variable (h : Near m0 m1 m2 e)
include h

theorem sq_le : m0 * m2 - m1 ^ 2 + (m0 - m1) ^ 2 ≤ e * m0 ^ 2 := by linarith [mul_le_mul_of_nonneg_left h.le h.pos.le]

theorem nonneg : 0 ≤ e := nonneg_of_mul_nonneg_left (by linarith [h.sq_le, h.cs, sq_nonneg (m0 - m1)]) (sq_pos_of_pos h.pos)

theorem ratio : (m1 / m0 - 1) ^ 2 ≤ e := by
  rw [div_sub_one h.pos.ne', div_pow, div_le_iff₀ (sq_pos_of_pos h.pos)]
  --> ⊢ (m1 - m0) ^ 2 ≤ e * m0 ^ 2
  linarith [h.sq_le, h.cs]

theorem close : 0.99999 * m0 ≤ m1 ∧ m1 ≤ 1.00001 * m0 := by
  have := abs_le_of_sq_le_sq' (a := m0 - m1) (b := 1e-5 * m0)
    (by linarith [h.sq_le, h.cs, mul_le_mul_of_nonneg_right h.small (sq_nonneg m0)]) (by linarith [h.pos])
  --> this : -(1e-5 * m0) ≤ m0 - m1 ∧ m0 - m1 ≤ 1e-5 * m0
  constructor <;> linarith [this.1, this.2]

theorem le₂ : 0.99998 * m0 ≤ m2 :=
  le_of_mul_le_mul_left (by linarith [h.cs, sq_nonneg (m0 - m1), mul_le_mul_of_nonneg_left h.close.1 h.pos.le]) h.pos

theorem pos₁ : 0 < m1 := by linarith [h.close.1, h.pos]

theorem pos₂ : 0 < m2 := by linarith [h.le₂, h.pos]

theorem le_log : -2e-5 ≤ log m1 - log m0 := by
  grw [← log_div h.pos₁.ne' h.pos.ne', ← (le_div_iff₀ h.pos).2 h.close.1, ← one_sub_inv_le_log_of_pos (by norm_num)]
  --> ⊢ -2e-5 ≤ 1 - 0.99999⁻¹
  norm_num

theorem log_le : log m1 - log m0 ≤ 1e-5 := by
  grw [← log_div h.pos₁.ne' h.pos.ne', log_le_sub_one_of_pos (div_pos h.pos₁ h.pos), (div_le_iff₀ h.pos).2 h.close.2]
  --> ⊢ 1.00001 - 1 ≤ 1e-5
  norm_num

theorem angle : log m2 - 2 * log m1 + log m0 ∈ Set.Icc 0 (1.0001 * e) := by
  have p0 := h.pos; have p1 := h.pos₁; have p2 := h.pos₂; have he := h.nonneg
  --> p0 : 0 < m0;  p1 : 0 < m1;  p2 : 0 < m2;  he : 0 ≤ e
  rw [show log m2 - 2 * log m1 + log m0 = log (m0 * m2 / m1 ^ 2) by
    rw [log_div (by positivity) (by positivity), log_mul p0.ne' p2.ne', log_pow]; push_cast; ring]
  --> ⊢ log (m0 * m2 / m1 ^ 2) ∈ Set.Icc 0 (1.0001 * e)
  refine ⟨log_nonneg ((one_le_div (by positivity)).2 h.cs), (log_le_sub_one_of_pos (by positivity)).trans ?_⟩
  --> ⊢ m0 * m2 / m1 ^ 2 - 1 ≤ 1.0001 * e
  rw [sub_le_iff_le_add, div_le_iff₀ (by positivity)]
  --> ⊢ m0 * m2 ≤ (1.0001 * e + 1) * m1 ^ 2
  linarith [h.sq_le, sq_nonneg (m0 - m1), mul_nonneg he (sq_nonneg m0), show e * (0.99999 * m0) ^ 2 ≤ e * m1 ^ 2 by grw [h.close.1]]

end Near

variable [DecidableEq I] {Φ : Matrix I I ℝ} {v : I → ℝ}

theorem form_sq (h : Φ.IsSymm) (v : I → ℝ) : v ⬝ᵥ Φ ^ 2 *ᵥ v = (Φ *ᵥ v) ⬝ᵥ Φ *ᵥ v := by
  rw [sq, ← mulVec_mulVec, dotProduct_mulVec, ← mulVec_transpose, h]

theorem le_trace_pow (h : Φ.IsSymm) (h0 : 0 < v ⬝ᵥ v) (h1 : 0 < v ⬝ᵥ Φ *ᵥ v) (hk : Even k) :
    exp (k * (log (v ⬝ᵥ Φ *ᵥ v) - log (v ⬝ᵥ v))) ≤ (Φ ^ k).trace := by
  obtain ⟨E⟩ := exists_eigen h
  --> E : Eigen Φ
  cases isEmpty_or_nonempty I
  --> h✝ : IsEmpty I
  · simp [dotProduct] at h0
  --> h✝ : Nonempty I
  obtain ⟨i, hmax⟩ := Finite.exists_max E.lam
  --> i : I;  hmax : ∀ (x : I), E.lam x ≤ E.lam i
  grw [exp_nat_mul, exp_sub, exp_log h0, exp_log h1, (div_le_iff₀ h0).2 (E.form_le hmax v), E.trace_pow]
  --> ⊢ E.lam i ^ k ≤ ∑ i, E.lam i ^ k
  exact Finset.single_le_sum (fun i _ => hk.pow_nonneg (E.lam i)) (Finset.mem_univ i)

/-- The symmetric matrix `Φ` nearly fixes a vector, whose Rayleigh quotient is `m1 / m0`. -/
def Fixes (Φ : Matrix I I ℝ) (m0 m1 e : ℝ) : Prop :=
  Φ.IsSymm ∧ ∃ v, v ⬝ᵥ v = m0 ∧ v ⬝ᵥ Φ *ᵥ v = m1 ∧ Near m0 m1 ((Φ *ᵥ v) ⬝ᵥ Φ *ᵥ v) e

theorem Fixes.exists_lam (h : Fixes Φ m0 m1 e) (E : Eigen Φ) : ∃ i, 0.99999 ≤ E.lam i ∧ E.lam i ≤ 1.00001 := by
  obtain ⟨hΦ, v, rfl, rfl, h0, -, h, he⟩ := h
  --> hΦ : Φ.IsSymm;  v : I → ℝ;  h0 : 0 < v ⬝ᵥ v
  --> h : Φ *ᵥ v ⬝ᵥ Φ *ᵥ v - 2 * v ⬝ᵥ Φ *ᵥ v + v ⬝ᵥ v ≤ e * v ⬝ᵥ v;  he : e ≤ 1e-10
  cases isEmpty_or_nonempty I
  --> h✝ : IsEmpty I
  · simp [dotProduct] at h0
  --> h✝ : Nonempty I
  obtain ⟨i, hmin⟩ := Finite.exists_min fun i => (E.lam i - 1) ^ 2
  --> i : I;  hmin : ∀ (x : I), (E.lam i - 1) ^ 2 ≤ (E.lam x - 1) ^ 2
  have : (E.lam i - 1) ^ 2 ≤ e := by
    refine le_of_mul_le_mul_right (le_trans ?_ h) h0
    --> ⊢ (E.lam i - 1) ^ 2 * v ⬝ᵥ v ≤ Φ *ᵥ v ⬝ᵥ Φ *ᵥ v - 2 * v ⬝ᵥ Φ *ᵥ v + v ⬝ᵥ v
    rw [← form_sq hΦ, E.form_pow, E.form, E.parseval v v]
    --> ⊢ (E.lam i - 1) ^ 2 * ∑ i, E.vec i ⬝ᵥ v * E.vec i ⬝ᵥ v ≤ ∑ i, E.lam i ^ 2 * (E.vec i ⬝ᵥ v * E.vec i ⬝ᵥ v) - 2 * ∑ i, E.lam i * (E.vec i ⬝ᵥ v * E.vec i ⬝ᵥ v) + ∑ i, E.vec i ⬝ᵥ v * E.vec i ⬝ᵥ v
    simp only [Finset.mul_sum, ← Finset.sum_sub_distrib, ← Finset.sum_add_distrib]
    --> ⊢ ∑ i_1, (E.lam i - 1) ^ 2 * (E.vec i_1 ⬝ᵥ v * E.vec i_1 ⬝ᵥ v) ≤ ∑ x, (E.lam x ^ 2 * (E.vec x ⬝ᵥ v * E.vec x ⬝ᵥ v) - 2 * (E.lam x * (E.vec x ⬝ᵥ v * E.vec x ⬝ᵥ v)) + E.vec x ⬝ᵥ v * E.vec x ⬝ᵥ v)
    exact Finset.sum_le_sum fun j _ => by linarith [mul_le_mul_of_nonneg_right (hmin j) (mul_self_nonneg (E.vec j ⬝ᵥ v))]
  have := abs_le_of_sq_le_sq' (a := E.lam i - 1) (b := 1e-5) (by linarith) (by norm_num)
  --> this : -1e-5 ≤ E.lam i - 1 ∧ E.lam i - 1 ≤ 1e-5
  exact ⟨i, by linarith [this.1], by linarith [this.2]⟩

theorem trace_pow_le_add (E : Eigen Φ) (i : I) {a : ℕ} (ha : Even a) (hk : 0 < k) {τ : ℝ} (h : (Φ ^ a).trace ≤ E.lam i ^ a + τ) :
    (Φ ^ (a * k)).trace ≤ E.lam i ^ (a * k) + τ ^ k := by
  rw [E.trace_pow, Fintype.sum_eq_add_sum_subtype_ne _ i, add_le_add_iff_left] at h ⊢
  --> h : ∑ i_1, E.lam ↑i_1 ^ a ≤ τ  ⊢ ∑ i_1, E.lam ↑i_1 ^ (a * k) ≤ τ ^ k
  simp only [pow_mul]
  --> ⊢ ∑ x, (E.lam ↑x ^ a) ^ k ≤ τ ^ k
  exact (IsPowerSum.of_sum (fun j : {j // j ≠ i} => E.lam j ^ a) (fun _ => ha.pow_nonneg _) fun _ _ => rfl).le_pow
    (le_trans (Finset.sum_nonneg fun _ _ => ha.pow_nonneg _) h) one_pos hk (by simpa only [pow_one] using h)

theorem Fixes.trace_four (h : Fixes Φ m0 m1 e) {τ : ℝ} (h2 : (Φ ^ 2).trace ≤ 0.9999 + τ) : (Φ ^ 4).trace ≤ 1.0001 + τ ^ 2 := by
  obtain ⟨E⟩ := exists_eigen h.1
  --> E : Eigen Φ
  obtain ⟨i, lo, hi⟩ := h.exists_lam E
  --> i : I;  lo : 0.99999 ≤ E.lam i;  hi : E.lam i ≤ 1.00001
  have : 0 ≤ E.lam i := by linarith
  refine (trace_pow_le_add E i even_two two_pos (τ := τ) (by grw [h2, ← lo]; norm_num)).trans ?_
  --> ⊢ E.lam i ^ (2 * 2) + τ ^ 2 ≤ 1.0001 + τ ^ 2
  grw [hi]
  --> ⊢ 1.00001 ^ (2 * 2) + τ ^ 2 ≤ 1.0001 + τ ^ 2
  norm_num

theorem Fixes.trace_le (h : Fixes Φ m0 m1 e) (h4 : (Φ ^ 4).trace ≤ 0.9999 + θ ^ 4) (θ0 : 0 ≤ θ) (θ1 : θ ≤ 0.9) (hγ : 1.001 ≤ γ * (1 - θ))
    (hk : 0 < k) (he : θ ^ (4 * k) ≤ 1e-4 * e) : (Φ ^ (4 * k)).trace ≤ exp ((4 * k : ℕ) * (log m1 - log m0 + (γ * e - (m1 / m0 - 1) ^ 2))) := by
  obtain ⟨E⟩ := exists_eigen h.1
  --> E : Eigen Φ
  obtain ⟨i, lo, -⟩ := h.exists_lam E
  --> i : I;  lo : 0.99999 ≤ E.lam i
  obtain ⟨hΦ, v, h0, h1, h⟩ := h
  --> hΦ : Φ.IsSymm;  v : I → ℝ;  h0 : v ⬝ᵥ v = m0;  h1 : v ⬝ᵥ Φ *ᵥ v = m1
  --> h : Near m0 m1 (Φ *ᵥ v ⬝ᵥ Φ *ᵥ v) e
  have l4 := pow_le_pow_left₀ (by norm_num) lo 4
  --> l4 : 0.99999 ^ 4 ≤ E.lam i ^ 4
  have hT := E.temple (θ := θ) (Λ := E.lam i) (fun j => by
    --> j : I  ⊢ 0 ≤ (E.lam j - θ) * (E.lam j - E.lam i)
    rcases eq_or_ne j i with rfl | hj
    --> lo : 0.99999 ≤ E.lam j;  l4 : 0.99999 ^ 4 ≤ E.lam j ^ 4  ⊢ 0 ≤ (E.lam j - θ) * (E.lam j - E.lam j)
    · simp
    --> hj : j ≠ i
    have : E.lam j ≤ θ := le_of_pow_le_pow_left₀ four_ne_zero θ0 (by
      --> ⊢ E.lam j ^ 4 ≤ θ ^ 4
      linarith [E.trace_pow 4, Finset.add_le_sum (f := (E.lam · ^ 4)) (fun _ _ => by positivity) (Finset.mem_univ j) (Finset.mem_univ i) hj])
    exact mul_nonneg_of_nonpos_of_nonpos (by linarith) (by linarith)) v
  --> hT : (θ + E.lam i) * v ⬝ᵥ Φ *ᵥ v ≤ v ⬝ᵥ Φ ^ 2 *ᵥ v + θ * E.lam i * v ⬝ᵥ v
  rw [form_sq hΦ, h0, h1] at hT
  --> hT : (θ + E.lam i) * m1 ≤ Φ *ᵥ v ⬝ᵥ Φ *ᵥ v + θ * E.lam i * m0
  obtain ⟨ρ, rfl⟩ : ∃ ρ, m1 = ρ * m0 := ⟨_, (div_mul_cancel₀ _ h.pos.ne').symm⟩
  --> ⊢ (Φ ^ (4 * k)).trace ≤ rexp (↑(4 * k) * (log (ρ * m0) - log m0 + (γ * e - (ρ * m0 / m0 - 1) ^ 2)))
  have hρ := le_of_mul_le_mul_right h.close.1 h.pos
  --> hρ : 0.99999 ≤ ρ
  have ρ0 : 0 < ρ := by linarith
  have l0 : 0 ≤ E.lam i := by linarith
  have e0 := h.nonneg
  --> e0 : 0 ≤ e
  have γ1 : 1 ≤ γ - 1e-4 := le_of_mul_le_mul_right (a := 1 - θ) (by linarith) (by linarith)
  have hv : (E.lam i - ρ) * (ρ - θ) ≤ e - (ρ - 1) ^ 2 := le_of_mul_le_mul_right (by linarith [h.le]) h.pos
  have v0 := sub_nonneg.2 h.ratio
  --> v0 : 0 ≤ e - (ρ * m0 / m0 - 1) ^ 2
  rw [mul_div_cancel_right₀ _ h.pos.ne'] at v0 ⊢
  --> v0 : 0 ≤ e - (ρ - 1) ^ 2
  --> ⊢ (Φ ^ (4 * k)).trace ≤ rexp (↑(4 * k) * (log (ρ * m0) - log m0 + (γ * e - (ρ - 1) ^ 2)))
  have hc : 1 ≤ (γ - 1e-4) * ρ * (ρ - θ) :=
    le_trans (b := (γ - 1e-4) * 0.99999 * (0.9999 * (1 - θ))) (by linarith) (by gcongr <;> linarith)
  have hl : E.lam i ≤ ρ * exp (γ * e - (ρ - 1) ^ 2 - 1e-4 * e) := by
    grw [← add_one_le_exp]
    --> ⊢ E.lam i ≤ ρ * (γ * e - (ρ - 1) ^ 2 - 1e-4 * e + 1)
    exact le_of_mul_le_mul_right (a := ρ - θ) (by
      --> ⊢ E.lam i * (ρ - θ) ≤ ρ * (γ * e - (ρ - 1) ^ 2 - 1e-4 * e + 1) * (ρ - θ)
      linarith [mul_le_mul_of_nonneg_left hc v0,
        mul_le_mul_of_nonneg_left γ1 (mul_nonneg (mul_pos ρ0 (show 0 < ρ - θ by linarith)).le (sq_nonneg (ρ - 1)))]) (by linarith)
  grw [trace_pow_le_add E i (by decide) hk (τ := (E.lam i * θ) ^ 4) (by
    --> ⊢ (Φ ^ 4).trace ≤ E.lam i ^ 4 + (E.lam i * θ) ^ 4
    linarith [mul_le_mul_of_nonneg_left l4 (pow_nonneg θ0 4), pow_le_pow_left₀ θ0 θ1 4]), ← pow_mul, mul_pow, ← mul_one_add, he, add_comm 1,
    add_one_le_exp, le_self_pow₀ (one_le_exp (x := 1e-4 * e) (by positivity)) (show 4 * k ≠ 0 by omega), hl, ← mul_pow, exp_nat_mul,
    log_mul ρ0.ne' h.pos.ne', add_sub_cancel_right, exp_add, exp_log ρ0, mul_assoc, ← exp_add, sub_add_cancel]

/-! ### A pair of trial vectors -/

theorem trace_mul_pow_comm [DecidableEq J] (P : Matrix I J ℝ) (Q : Matrix J I ℝ) (hk : 0 < k) : ((P * Q) ^ k).trace = ((Q * P) ^ k).trace := by
  have h (k : ℕ) : (P * Q) ^ k * P = P * (Q * P) ^ k := by
    induction k with
    | zero => simp
    | succ k ih => simp only [pow_succ, ← Matrix.mul_assoc, ih]
  obtain ⟨k, rfl⟩ := Nat.exists_eq_add_one.2 hk
  rw [pow_succ, ← Matrix.mul_assoc, h, trace_mul_cycle, pow_succ']

/-- `f a` is the sum of the `2a`-th powers of the singular values of `S`. -/
structure Singular (S : Matrix I J ℝ) (f : ℕ → ℝ) : Prop where
  pos : 0 < f 1
  eq : ∀ a, 0 < a → f a = ((S * Sᵀ) ^ a).trace

namespace Singular

variable {S : Matrix I J ℝ} {f : ℕ → ℝ} {g : ℝ} (h : Singular S f)
include h

theorem transpose [DecidableEq J] : Singular Sᵀ f := ⟨h.pos, fun a ha => (h.eq a ha).trans (trace_mul_pow_comm _ _ ha)⟩

theorem top : ∃ (E : Eigen (S * Sᵀ)) (i : I), E.lam i = exp (rate f) ∧ (∀ j, E.lam j ≤ E.lam i) ∧
    ∀ g, Gapped f (g ^ 2) → ∀ j, j ≠ i → E.lam j ≤ g ^ 2 * E.lam i := by
  have hP : (S * Sᵀ).PosSemidef := posSemidef_self_mul_conjTranspose S
  obtain ⟨E⟩ := exists_eigen_of_psd hP
  --> E : Eigen (S * Sᵀ)
  have hf a ha := (h.eq a ha).trans (E.trace_pow a)
  --> hf : ∀ (a : ℕ), 0 < a → f a = ∑ i, E.lam i ^ a
  obtain ⟨i, he, hmax⟩ := exists_top E.lam (E.lam_nonneg hP) hf h.pos
  --> i : I;  he : E.lam i = rexp (rate f);  hmax : ∀ (i_1 : I), E.lam i_1 ≤ E.lam i
  refine ⟨E, i, he, hmax, fun g ⟨a, ha, hx⟩ j hj => le_of_pow_le_pow_left₀ ha.ne' (by rw [he]; positivity) ?_⟩
  --> g : ℝ;  x✝ : Gapped f (g ^ 2);  j : I;  hj : j ≠ i;  a : ℕ;  ha : 0 < a
  --> hx : excess f a ≤ (g ^ 2) ^ a  ⊢ E.lam j ^ a ≤ (g ^ 2 * E.lam i) ^ a
  rw [excess, sub_le_iff_le_add, div_le_iff₀ (exp_pos _), exp_nat_mul, hf a ha, ← he] at hx
  --> hx : ∑ i, E.lam i ^ a ≤ ((g ^ 2) ^ a + 1) * E.lam i ^ a
  rw [mul_pow]
  --> ⊢ E.lam j ^ a ≤ (g ^ 2) ^ a * E.lam i ^ a
  linarith [Finset.add_le_sum (fun i _ => pow_nonneg (E.lam_nonneg hP i) a) (Finset.mem_univ j) (Finset.mem_univ i) hj]

theorem norm_le (φ : I → ℝ) : (Sᵀ *ᵥ φ) ⬝ᵥ Sᵀ *ᵥ φ ≤ exp (rate f) * (φ ⬝ᵥ φ) := by
  obtain ⟨E, i, he, hmax, -⟩ := h.top
  --> E : Eigen (S * Sᵀ);  i : I;  he : E.lam i = rexp (rate f);  hmax : ∀ (j : I), E.lam j ≤ E.lam i
  have := E.form_le hmax φ
  --> this : φ ⬝ᵥ (S * Sᵀ) *ᵥ φ ≤ E.lam i * φ ⬝ᵥ φ
  rwa [← mulVec_mulVec, dotProduct_mulVec, ← mulVec_transpose, he] at this

theorem temple (hg : Gapped f (g ^ 2)) (g0 : 0 ≤ g) (g1 : g ≤ 1) {σ : ℝ} (σ0 : 0 ≤ σ) (hσ : σ ^ 2 = exp (rate f)) (φ : I → ℝ) (ψ : J → ℝ) :
    2 * (g * σ + σ) * (φ ⬝ᵥ S *ᵥ ψ) ≤ (S *ᵥ ψ) ⬝ᵥ S *ᵥ ψ + (Sᵀ *ᵥ φ) ⬝ᵥ Sᵀ *ᵥ φ + g * σ * σ * (φ ⬝ᵥ φ + ψ ⬝ᵥ ψ) := by
  classical
  obtain ⟨E, i, he, -, gap⟩ := h.top
  --> E : Eigen (S * Sᵀ);  i : I;  he : E.lam i = rexp (rate f)
  --> gap : ∀ (g : ℝ), Gapped f (g ^ 2) → ∀ (j : I), j ≠ i → E.lam j ≤ g ^ 2 * E.lam i
  have hH : (fromBlocks 0 S Sᵀ 0).IsSymm := isSymm_zero.fromBlocks rfl isSymm_zero
  obtain ⟨F⟩ := exists_eigen hH
  --> F : Eigen (fromBlocks 0 S Sᵀ 0)
  have := F.temple (θ := g * σ) (Λ := σ) (fun k => ?_) (Sum.elim φ ψ)
  --> this : (g * σ + σ) * (φ ⊕ᵥ ψ) ⬝ᵥ fromBlocks 0 S Sᵀ 0 *ᵥ (φ ⊕ᵥ ψ) ≤ (φ ⊕ᵥ ψ) ⬝ᵥ fromBlocks 0 S Sᵀ 0 ^ 2 *ᵥ (φ ⊕ᵥ ψ) + g * σ * σ * (φ ⊕ᵥ ψ) ⬝ᵥ (φ ⊕ᵥ ψ)
  · simp only [form_sq hH, fromBlocks_mulVec, zero_mulVec, zero_add, add_zero, Sum.elim_comp_inl, Sum.elim_comp_inr,
      sumElim_dotProduct_sumElim] at this
    --> this : (g * σ + σ) * (φ ⬝ᵥ S *ᵥ ψ + ψ ⬝ᵥ Sᵀ *ᵥ φ) ≤ S *ᵥ ψ ⬝ᵥ S *ᵥ ψ + Sᵀ *ᵥ φ ⬝ᵥ Sᵀ *ᵥ φ + g * σ * σ * (φ ⬝ᵥ φ + ψ ⬝ᵥ ψ)
    linear_combination this - (g * σ + σ) * dotProduct_transpose_mulVec S ψ φ
  --> k : I ⊕ J  ⊢ 0 ≤ (F.lam k - g * σ) * (F.lam k - σ)
  suffices F.lam k ≤ g * σ ∨ F.lam k = σ from this.elim
    (fun hk => mul_nonneg_of_nonpos_of_nonpos (sub_nonpos.2 hk) (sub_nonpos.2 (hk.trans (mul_le_of_le_one_left σ0 g1)))) (by simp [·])
  rcases le_or_gt (F.lam k) 0 with hk | hk
  --> hk : F.lam k ≤ 0
  · exact .inl (hk.trans (mul_nonneg g0 σ0))
  --> hk : 0 < F.lam k
  have e1 : S *ᵥ (F.vec k ∘ .inr) = F.lam k • (F.vec k ∘ .inl) := funext fun x => by simpa [fromBlocks_mulVec] using congrFun (F.eig k) (.inl x)
  have e2 : Sᵀ *ᵥ (F.vec k ∘ .inl) = F.lam k • (F.vec k ∘ .inr) := funext fun x => by simpa [fromBlocks_mulVec] using congrFun (F.eig k) (.inr x)
  obtain ⟨j, hj⟩ : ∃ j, E.vec j ⬝ᵥ (F.vec k ∘ .inl) ≠ 0 := by
    by_contra! hn
    --> hn : ∀ (j : I), E.vec j ⬝ᵥ F.vec k ∘ Sum.inl = 0  ⊢ False
    have z1 : F.vec k ∘ .inl = 0 := by simpa [hn] using (E.expand (F.vec k ∘ .inl)).symm
    have z2 : F.vec k ∘ .inr = 0 := by simpa [z1, hk.ne'] using e2.symm
    have := F.unit k
    --> this : F.vec k ⬝ᵥ F.vec k = 1
    rw [← Sum.elim_comp_inl_inr (F.vec k), z1, z2] at this
    --> this : (0 ⊕ᵥ 0) ⬝ᵥ (0 ⊕ᵥ 0) = 1
    simp at this
  have := E.coeff j (F.vec k ∘ .inl)
  --> this : E.vec j ⬝ᵥ (S * Sᵀ) *ᵥ F.vec k ∘ Sum.inl = E.lam j * E.vec j ⬝ᵥ F.vec k ∘ Sum.inl
  rw [← mulVec_mulVec, e2, mulVec_smul, e1, smul_smul, dotProduct_smul, smul_eq_mul, mul_left_inj' hj, ← sq] at this
  --> this : F.lam k ^ 2 = E.lam j
  rcases eq_or_ne j i with rfl | hi
  --> he : E.lam j = rexp (rate f)
  --> gap : ∀ (g : ℝ), Gapped f (g ^ 2) → ∀ (j_1 : I), j_1 ≠ j → E.lam j_1 ≤ g ^ 2 * E.lam j
  · exact .inr ((sq_eq_sq₀ hk.le σ0).1 (by rw [this, he, hσ]))
  --> hi : j ≠ i
  · exact .inl (le_of_sq_le_sq (by grw [this, gap g hg j hi, he, mul_pow, hσ]) (mul_nonneg g0 σ0))

variable {φ : I → ℝ} {ψ : J → ℝ} {a b l y z κ : ℝ} (hφ : φ ⬝ᵥ φ ≤ exp a) (hψ : ψ ⬝ᵥ ψ ≤ exp b) (hl : exp l ≤ φ ⬝ᵥ S *ᵥ ψ)
include hφ hψ hl

theorem le_rate : 2 * l - a - b ≤ rate f := by
  have := dot_sq_le ψ (Sᵀ *ᵥ φ)
  --> this : (ψ ⬝ᵥ Sᵀ *ᵥ φ) ^ 2 ≤ ψ ⬝ᵥ ψ * Sᵀ *ᵥ φ ⬝ᵥ Sᵀ *ᵥ φ
  have h0 := dot_self_nonneg (Sᵀ *ᵥ φ)
  --> h0 : 0 ≤ Sᵀ *ᵥ φ ⬝ᵥ Sᵀ *ᵥ φ
  grw [hψ, h.norm_le, hφ, dotProduct_transpose_mulVec, ← hl, sq, ← exp_add, ← exp_add, ← exp_add, exp_le_exp] at this
  --> this : l + l ≤ b + (rate f + a)
  linarith

theorem rate_le (hy : (S *ᵥ ψ) ⬝ᵥ S *ᵥ ψ ≤ exp (2 * l - a + y)) (hz : (Sᵀ *ᵥ φ) ⬝ᵥ Sᵀ *ᵥ φ ≤ exp (2 * l - b + z)) (y0 : 0 ≤ y) (z0 : 0 ≤ z)
    (small : y + z ≤ 5e-6) (hg : Gapped f (g ^ 2)) (g0 : 0 ≤ g) (crude : g * exp ((rate f - (2 * l - a - b)) / 2) ≤ 0.9)
    (hκ : 1.001 ≤ κ * (1 - g)) : rate f ≤ 2 * l - a - b + κ * (y + z) := by
  have t0 := h.le_rate hφ hψ hl
  --> t0 : 2 * l - a - b ≤ rate f
  obtain ⟨a, rfl⟩ : ∃ x, a = x + x := ⟨a / 2, by ring⟩
  --> ⊢ rate f ≤ 2 * l - (a + a) - b + κ * (y + z)
  obtain ⟨b, rfl⟩ : ∃ x, b = x + x := ⟨b / 2, by ring⟩
  --> ⊢ rate f ≤ 2 * l - (a + a) - (b + b) + κ * (y + z)
  obtain ⟨r, rfl⟩ : ∃ r, l = r + a + b := ⟨l - a - b, by ring⟩
  --> ⊢ rate f ≤ 2 * (r + a + b) - (a + a) - (b + b) + κ * (y + z)
  obtain ⟨t, ht⟩ : ∃ t, rate f = (r + t) + (r + t) := ⟨rate f / 2 - r, by ring⟩
  rw [show (rate f - _) / 2 = t by linarith] at crude
  --> crude : g * rexp t ≤ 0.9
  rw [show 2 * _ - _ = r + r + b + b by ring] at hy
  --> hy : S *ᵥ ψ ⬝ᵥ S *ᵥ ψ ≤ rexp (r + r + b + b + y)
  rw [show 2 * _ - _ = r + r + a + a by ring] at hz
  --> hz : Sᵀ *ᵥ φ ⬝ᵥ Sᵀ *ᵥ φ ≤ rexp (r + r + a + a + z)
  have s1 : 0 ≤ exp t - 1 := sub_nonneg.2 (one_le_exp (by linarith))
  have g1 : g ≤ 0.9 := by linarith [mul_nonneg g0 s1]
  have T := h.temple hg g0 (by linarith) (exp_nonneg (r + t)) (by rw [ht, exp_add (r + t), sq]) (exp b • φ) (exp a • ψ)
  --> T : 2 * (g * rexp (r + t) + rexp (r + t)) * rexp b • φ ⬝ᵥ S *ᵥ rexp a • ψ ≤ S *ᵥ rexp a • ψ ⬝ᵥ S *ᵥ rexp a • ψ + Sᵀ *ᵥ rexp b • φ ⬝ᵥ Sᵀ *ᵥ rexp b • φ + g * rexp (r + t) * rexp (r + t) * (rexp b • φ ⬝ᵥ rexp b • φ + rexp a • ψ ⬝ᵥ rexp a • ψ)
  simp only [mulVec_smul, smul_dotProduct, dotProduct_smul, smul_eq_mul] at T
  --> T : … * (rexp a * (rexp b * φ ⬝ᵥ S *ᵥ ψ)) ≤ rexp a * (rexp a * S *ᵥ ψ ⬝ᵥ S *ᵥ ψ) + rexp b * (rexp b * Sᵀ *ᵥ φ ⬝ᵥ Sᵀ *ᵥ φ) + g * rexp (r + t) * rexp (r + t) * (rexp b * (rexp b * φ ⬝ᵥ φ) + rexp a * (rexp a * ψ ⬝ᵥ ψ))
  grw [hφ, hψ, hy, hz, ← hl] at T
  --> T : … * (rexp a * (rexp b * rexp (r + a + b))) ≤ rexp a * (rexp a * rexp (r + r + b + b + y)) + rexp b * (rexp b * rexp (r + r + a + a + z)) + g * rexp (r + t) * rexp (r + t) * (rexp b * (rexp b * rexp (a + a)) + rexp a * (rexp a * rexp (b + b)))
  simp only [exp_add] at T
  --> T : 2 * (g * (rexp r * rexp t) + rexp r * rexp t) * (rexp a * (rexp b * (rexp r * rexp a * rexp b))) ≤ rexp a * (rexp a * (rexp r * rexp r * rexp b * rexp b * rexp y)) + rexp b * (rexp b * (rexp r * rexp r * rexp a * rexp a * rexp z)) + g * (rexp r * rexp t) * (rexp r * rexp t) * (rexp b * (rexp b * (rexp a * rexp a)) + rexp a * (rexp a * (rexp b * rexp b)))
  have lin {x : ℝ} (x0 : 0 ≤ x) (x1 : x ≤ 1e-5) : exp x ≤ 1 + 1.0001 * x := by
    linarith [le_of_abs_le (abs_exp_sub_one_sub_id_le (x := x) (by rw [abs_of_nonneg x0]; linarith)), mul_le_mul_of_nonneg_left x1 x0]
  have v : 2 * (exp t - 1) * (1 - g * exp t) ≤ 1.0001 * (y + z) := le_trans (b := exp y + exp z - 2)
    (le_of_mul_le_mul_left (a := (exp r * exp a * exp b) ^ 2) (by linarith only [T]) (by positivity))
    (by linarith [lin y0 (by linarith), lin z0 (by linarith)])
  have s2 : g * (exp t - 1) ≤ 0.0005 * (1 - g) := by linarith [mul_le_mul_of_nonneg_left crude s1, mul_le_mul_of_nonneg_left g1 s1]
  have : 2 * (exp t - 1) ≤ κ * (y + z) := le_of_mul_le_mul_right (a := 1 - g)
    (by linarith [mul_le_mul_of_nonneg_left s2 s1, mul_le_mul_of_nonneg_left hκ (add_nonneg y0 z0)]) (by linarith)
  linarith [add_one_le_exp t]

end Singular

end BC.Row
end

section -- BC.Row.Model
/-! The plane model whose columns are of two alternating kinds. -/

namespace BC.Row

open Real Matrix

variable {S T I J : Type*} {A : S → S → ℝ} {V : S → T → ℝ} {B : T → T → ℝ} {a n : ℕ}

def loop (A : S → S → ℝ) (n : ℕ) (σ : Fin n → S) : ℝ := ∏ j, A (σ j) (σ (finRotate n j))

theorem loop_nonneg (h : 0 ≤ A) (σ : Fin n → S) : 0 ≤ loop A n σ := Finset.prod_nonneg fun _ _ => h _ _

/-- The transfer matrix from a ring of the second kind to a ring of the first. -/
noncomputable def half (A : S → S → ℝ) (V : S → T → ℝ) (B : T → T → ℝ) (n : ℕ) : Matrix (Fin n → S) (Fin n → T) ℝ :=
  of fun σ τ => √(loop A n σ) * ringV V n σ τ * √(loop B n τ)

theorem half_transpose : (half A V B n)ᵀ = half B (flip V) A n :=
  Matrix.ext fun _ _ => (mul_rotate ..).trans (congrArg (· * _) (mul_comm ..))

structure Weights (A : S → S → ℝ) (V : S → T → ℝ) (B : T → T → ℝ) : Prop where
  left : 0 ≤ A
  mid : 0 ≤ V
  right : 0 ≤ B
  pos : ∃ s t, 0 < A s s * B t t * V s t * V s t

variable [Fintype S] [Fintype T]

/-- The partition function of a torus of `2 * a` rings of `n` sites. The bonds in a ring are alternately `A` and `B`, and those between rings are `V`. -/
def Zc (A : S → S → ℝ) (V : S → T → ℝ) (B : T → T → ℝ) (a n : ℕ) : ℝ :=
  ∑ σ : Fin a → Fin n → S, ∑ τ : Fin a → Fin n → T, ∏ i, ∏ j,
    A (σ i j) (σ i (finRotate n j)) * B (τ i j) (τ i (finRotate n j)) * V (σ i j) (τ i j) * V (σ (finRotate a i) j) (τ i j)

theorem sum_arrow_prod (F : (Fin n → S × T) → ℝ) : ∑ x, F x = ∑ σ : Fin n → S, ∑ τ : Fin n → T, F fun j => (σ j, τ j) := by
  rw [← (Equiv.arrowProdEquivProdArrow _ _ _).symm.sum_comp, Fintype.sum_prod_type]
  rfl

theorem Zc_eq_Z1 : Zc A V B a n = Z1 (fun p : (Fin a → S) × (Fin a → T) => ∏ i, V (p.1 i) (p.2 i) * V (p.1 (finRotate a i)) (p.2 i))
    (fun p q => ringV A a p.1 q.1 * ringV B a p.2 q.2) n := by
  rw [Z1, sum_arrow_prod]
  --> ⊢ Zc A V B a n = ∑ σ, ∑ τ, ringW … … n fun j => (σ j, τ j)
  refine Fintype.sum_equiv (.piComm _) _ _ fun σ => Fintype.sum_equiv (.piComm _) _ _ fun τ => ?_
  --> σ : Fin a → Fin n → S;  τ : Fin a → Fin n → T
  --> ⊢ ∏ i, ∏ j, A (σ i j) (σ i ((finRotate n) j)) * B (τ i j) (τ i ((finRotate n) j)) * V (σ i j) (τ i j) * V (σ ((finRotate a) i) j) (τ i j) = ringW … … n fun j => ((Equiv.piComm fun a b => S) σ j, (Equiv.piComm fun a b => T) τ j)
  rw [Finset.prod_comm]
  --> ⊢ ∏ y, ∏ x, A (σ x y) (σ x ((finRotate n) y)) * B (τ x y) (τ x ((finRotate n) y)) * V (σ x y) (τ x y) * V (σ ((finRotate a) x) y) (τ x y) = …
  simp only [ringW, ringV, Finset.prod_mul_distrib, Equiv.piComm_apply, Function.swap]
  --> ⊢ (((∏ x, ∏ x_1, A (σ x_1 x) (σ x_1 ((finRotate n) x))) * ∏ x, ∏ x_1, B (τ x_1 x) (τ x_1 ((finRotate n) x))) * ∏ x, ∏ x_1, V (σ x_1 x) (τ x_1 x)) * ∏ x, ∏ x_1, V (σ ((finRotate a) x_1) x) (τ x_1 x) = ((∏ x, ∏ x_1, V (σ x_1 x) (τ x_1 x)) * ∏ x, ∏ x_1, V (σ ((finRotate a) x_1) x) (τ x_1 x)) * ((∏ x, ∏ x_1, A (σ x_1 x) (σ x_1 ((finRotate n) x))) * ∏ x, ∏ x_1, B (τ x_1 x) (τ x_1 ((finRotate n) x)))
  ring

namespace Weights

variable (h : Weights A V B)
include h

theorem low : ∃ P : ℝ, ∀ a n : ℕ, exp (a * n * P) ≤ Zc A V B a n := by
  obtain ⟨hA, hV, hB, s, t, h⟩ := h
  --> hA : 0 ≤ A;  hV : 0 ≤ V;  hB : 0 ≤ B;  s : S;  t : T;  h : 0 < A s s * B t t * V s t * V s t
  refine ⟨log (A s s * B t t * V s t * V s t), fun a n => ?_⟩
  --> a n : ℕ  ⊢ rexp (↑a * ↑n * log (A s s * B t t * V s t * V s t)) ≤ Zc A V B a n
  have this s s' s'' t t' : 0 ≤ A s s' * B t t' * V s t * V s'' t := mul_nonneg (mul_nonneg (mul_nonneg (hA _ _) (hB _ _)) (hV _ _)) (hV _ _)
  rw [Zc, ← Fintype.sum_prod_type']
  --> ⊢ … ≤ ∑ x, ∏ i, ∏ j, A (x.1 i j) (x.1 i ((finRotate n) j)) * B (x.2 i j) (x.2 i ((finRotate n) j)) * V (x.1 i j) (x.2 i j) * V (x.1 ((finRotate a) i) j) (x.2 i j)
  refine ge_trans (Finset.single_le_sum (fun _ _ => ?_) (Finset.mem_univ (fun _ _ => s, fun _ _ => t))) ?_
  --> x✝¹ : (Fin a → Fin n → S) × (Fin a → Fin n → T);  x✝ : x✝¹ ∈ Finset.univ
  --> ⊢ 0 ≤ ∏ i, ∏ j, A (x✝¹.1 i j) (x✝¹.1 i ((finRotate n) j)) * B (x✝¹.2 i j) (x✝¹.2 i ((finRotate n) j)) * V (x✝¹.1 i j) (x✝¹.2 i j) * V (x✝¹.1 ((finRotate a) i) j) (x✝¹.2 i j)
  · exact Finset.prod_nonneg fun _ _ => Finset.prod_nonneg fun _ _ => this ..
  --> ⊢ … ≤ ∏ i, ∏ j, A ((fun x x_1 => s, fun x x_1 => t).1 i j) ((fun x x_1 => s, fun x x_1 => t).1 i ((finRotate n) j)) * B ((fun x x_1 => s, fun x x_1 => t).2 i j) ((fun x x_1 => s, fun x x_1 => t).2 i ((finRotate n) j)) * V ((fun x x_1 => s, fun x x_1 => t).1 i j) ((fun x x_1 => s, fun x x_1 => t).2 i j) * V ((fun x x_1 => s, fun x x_1 => t).1 ((finRotate a) i) j) ((fun x x_1 => s, fun x x_1 => t).2 i j)
  simp only [mul_assoc (a : ℝ), exp_nat_mul, exp_log h, Fin.prod_const, le_rfl]

theorem singular [DecidableEq S] (n : ℕ) : Singular (half A V B n) (Zc A V B · n) := by
  refine ⟨h.low.elim fun _ hP => (exp_pos _).trans_le (hP 1 n), fun a ha => ?_⟩
  --> a : ℕ;  ha : 0 < a  ⊢ Zc A V B a n = ((half A V B n * (half A V B n)ᵀ) ^ a).trace
  have : half A V B n * (half A V B n)ᵀ = transfer (loop A n) fun σ σ' => ∑ τ, loop B n τ * ringV V n σ τ * ringV V n σ' τ := by
    ext σ σ'
    --> σ σ' : Fin n → S  ⊢ (half A V B n * (half A V B n)ᵀ) σ σ' = transfer (loop A n) (fun σ σ' => …) σ σ'
    simp only [half, transfer, mul_apply, transpose_apply, of_apply, Finset.mul_sum, Finset.sum_mul]
    --> ⊢ ∑ j, √(loop A n σ) * ringV V n σ j * √(loop B n j) * (√(loop A n σ') * ringV V n σ' j * √(loop B n j)) = ∑ i, √(loop A n σ) * (loop B n i * ringV V n σ i * ringV V n σ' i) * √(loop A n σ')
    refine Finset.sum_congr rfl fun τ _ => ?_
    --> τ : Fin n → T;  x✝ : τ ∈ Finset.univ
    --> ⊢ √(loop A n σ) * ringV V n σ τ * √(loop B n τ) * (√(loop A n σ') * ringV V n σ' τ * √(loop B n τ)) = √(loop A n σ) * (loop B n τ * ringV V n σ τ * ringV V n σ' τ) * √(loop A n σ')
    nth_rw 3 [← mul_self_sqrt (loop_nonneg h.right τ)]
    --> ⊢ … = √(loop A n σ) * (√(loop B n τ) * √(loop B n τ) * ringV V n σ τ * ringV V n σ' τ) * √(loop A n σ')
    ring
  rw [this, ← Z1_eq_trace (loop_nonneg h.left) _ ha]
  --> ⊢ Zc A V B a n = Z1 (loop A n) (fun σ σ' => ∑ τ, loop B n τ * ringV V n σ τ * ringV V n σ' τ) a
  simp only [Z1, ringW, Finset.mul_sum, Fintype.prod_sum]
  --> ⊢ Zc A V B a n = ∑ σ, ∑ x, ∏ i, loop A n (σ i) * (loop B n (x i) * ringV V n (σ i) (x i) * ringV V n (σ ((finRotate a) i)) (x i))
  simp only [Zc, loop, ringV, Finset.prod_mul_distrib, mul_assoc]

theorem tori (hA : (of A).PosSemidef) (hB : (of B).PosSemidef) : Tori (Zc A V B) := by
  classical
  exact ⟨h.low, fun n => .of_trace (posSemidef_self_mul_conjTranspose _) (h.singular n).eq, fun a =>
    .of_trace (transfer_psd _ (psd_mul (psd_comp (ringV_psd hA a) Prod.fst) (psd_comp (ringV_psd hB a) Prod.snd))) fun n hn =>
      Zc_eq_Z1.trans (Z1_eq_trace (fun _ => Finset.prod_nonneg fun _ _ => mul_nonneg (h.mid _ _) (h.mid _ _)) _ hn)⟩

end Weights

end BC.Row
end

section -- BC.Rot.Defs
/-! The transfer matrix along (1,0,1), and what is known about its spectrum. See docs/Rot.md. -/

namespace BC.Rot

noncomputable section

variable {α β : Type*}

/-- The weight of a diagonal layer: `a` rings of length `n` that don't touch. -/
def diagW (w : α → ℝ) (B : α → α → ℝ) (a n : ℕ) (σ : Fin a → Fin n → α) : ℝ := ∏ i, ringW w B n (σ i)

/-- The coupling between diagonal layers. They are numbered in opposite directions, which makes it symmetric. -/
def diagV (B : α → β → ℝ) (a n : ℕ) (σ : Fin a → Fin n → α) (τ : Fin a → Fin n → β) : ℝ :=
  ∏ i, ringV B n (σ i) (τ i.rev) * ringV B n (σ (finRotate a i)) (τ i.rev)

def S3 (a n : ℕ) : Matrix (Layer a n) (Layer a n) ℝ := transfer (diagW w0 B0 a n) (diagV B0 a n)

open Matrix in
/-- `S3 a n` has an even and an odd leading eigenvector, nearly degenerate, and then a gap. -/
structure TwoState (a n : ℕ) (gap split : ℝ) where
  (Λ₀ Λ₁ : ℝ)
  (Ω₀ Ω₁ : Layer a n → ℝ)
  pos : 0 < Λ₀
  le : Λ₁ ≤ Λ₀
  near : (1 - split) * Λ₀ ≤ Λ₁
  eig₀ : S3 a n *ᵥ Ω₀ = Λ₀ • Ω₀
  eig₁ : S3 a n *ᵥ Ω₁ = Λ₁ • Ω₁
  unit₀ : Ω₀ ⬝ᵥ Ω₀ = 1
  unit₁ : Ω₁ ⬝ᵥ Ω₁ = 1
  even : ∀ σ, Ω₀ (layerFlip σ) = Ω₀ σ
  odd : ∀ σ, Ω₁ (layerFlip σ) = -Ω₁ σ
  rest : ∀ v, v ⬝ᵥ Ω₀ = 0 → v ⬝ᵥ Ω₁ = 0 → (S3 a n *ᵥ v) ⬝ᵥ S3 a n *ᵥ v ≤ (gap * Λ₀) ^ 2 * (v ⬝ᵥ v)
  sign : 0 ≤ ∑ σ, Ω₀ σ * layerMag σ * Ω₁ σ

def TwoState.m {a n : ℕ} {gap split : ℝ} (S : TwoState a n gap split) : ℝ :=
  (∑ σ, S.Ω₀ σ * layerMag σ * S.Ω₁ σ) / (a * n)

def Bulk (a n : ℕ) (gap split pHi err : ℝ) : Prop :=
  ∃ S : TwoState a n gap split, S.Λ₀ ≤ Real.exp (a * n * pHi) ∧ (0.7 ≤ S.m → |S.m - value| ≤ err)

end

end BC.Rot
end

section -- BC.Mix.Defs
/-! Caps, the plane models that they make, and what the other parts prove about those. -/

namespace BC.Mix

open Real Numerics Row

noncomputable section

/-- A plane model whose first kind of site shows a spin. -/
structure Cap (I J : Type*) where
  spin : I → Fin 3
  Ye : I → I → ℝ
  Z : I → J → ℝ
  Yo : J → J → ℝ

variable {I J I' J' : Type*} [Fintype I] [Fintype J] [Fintype I'] [Fintype J']

def Cap.vec (C : Cap I J) (a n : ℕ) (s : Layer a n) : ℝ :=
  ∑ σ : Fin a → Fin n → I with (fun i y => C.spin (σ i y)) = s, ∑ τ : Fin a → Fin n → J, ∏ i, ∏ y,
    C.Ye (σ i y) (σ i (finRotate n y)) * C.Yo (τ i y) (τ i (finRotate n y)) * C.Z (σ i y) (τ i y) * C.Z (σ (finRotate a i) y) (τ i y)

/-- This is `C.vec a n ⬝ᵥ D.vec a n`. -/
def Cap.slab (C : Cap I J) (D : Cap I' J') : ℕ → ℕ → ℝ :=
  Zc (S := {x : I × I' // C.spin x.1 = D.spin x.2}) (T := J × J') (fun s t => C.Ye s.1.1 t.1.1 * D.Ye s.1.2 t.1.2)
    (fun s t => C.Z s.1.1 t.1 * D.Z s.1.2 t.2) fun s t => C.Yo s.1 t.1 * D.Yo s.2 t.2

def Cap.tilt (C : Cap I J) (t : ℝ) : Cap I J := { C with Ye := fun x y => exp (t / 2 * ((C.spin x).val + (C.spin y).val)) * C.Ye x y }

theorem sp_lt (b j x : ℕ) : cp_sp b j x < 3 := by
  unfold cp_sp
  --> ⊢ (if x < cp_dim b j 2 then 0 else if x < cp_dim b j 3 then 1 else 2) < 3
  split_ifs <;> decide

def cap (k c : ℕ) : Cap (Fin (cp_q c 0)) (Fin (cp_q c 1)) :=
  ⟨fun x => ⟨cp_spin c x, sp_lt ..⟩, (cp_Y k c 0 · ·), (cp_Y k c 1 · ·), (cp_Y k c 2 · ·)⟩

/-- The partition function of an instance. -/
def Zi (i : ℕ) : ℕ → ℕ → ℝ := (cap (cp_node i) (cp_cap i 0)).slab (cap (cp_node i) (cp_cap i 1))

/-- The states of column `v` of an instance. -/
abbrev Live (i v : ℕ) (x : ℕ × ℕ) : Prop :=
  x.1 < cp_q (cp_cap i 0) v ∧ x.2 < cp_q (cp_cap i 1) v ∧ (v = 0 → cp_spin (cp_cap i 0) x.1 = cp_spin (cp_cap i 1) x.2)

def bond (i w : ℕ) (x y : ℕ × ℕ) : ℝ :=
  if Live i (w / 2) x ∧ Live i ((4 - w) % 4 / 2) y then cp_Y (cp_node i) (cp_cap i 0) w x.1 y.1 * cp_Y (cp_node i) (cp_cap i 1) w x.2 y.2 else 0

/-- SEED proves this and `Stagger`. -/
def Seeds : Prop := ∀ k < cp_np, ∀ u < 2, cp_nn ≤ k ∨ k < u * cp_nv → ∀ c < cp_nc,
  ((cap k c).tilt (u * cp_t k)).slab ((cap k c).tilt (u * cp_t k)) cp_a cp_n ≤ exp (cp_a * cp_n * cp_bound k c u)

def Stagger : Prop := ∀ v : Layer cp_a cp_n → ℝ,
  ∑ σ, (∑ τ, exp (cp_stag 0 * (layerMag σ - layerMag τ)) * Rot.S3 cp_a cp_n σ τ * v τ) ^ 2 ≤ exp (cp_a * cp_n * cp_stag 1) ^ 2 * ∑ τ, v τ ^ 2

/-- What ROW proves. -/
def Totals : Prop := ∀ g < cp_ng,
  ∑ i ∈ Finset.range cp_ni with cp_group i = g, cp_weight i * (Zi i cp_a cp_n * exp (-(cp_a * cp_n) * cp_f i) - 1) ≤ cp_total g

end

end BC.Mix
end

section -- BC.Mix.Slab
/-! Slabs are inner products of caps, and don't depend on how their states are numbered. -/

namespace BC.Mix

open Real Numerics Row Matrix Finset

variable {I J I' J' S T : Type*} [Fintype I] [Fintype J] [Fintype I'] [Fintype J'] [Fintype S] [Fintype T] {a n i w : ℕ}

theorem sum_embed {e : I → S} (he : e.Injective) {F : (Fin a → Fin n → S) → ℝ} (h : ∀ σ i y, σ i y ∉ Set.range e → F σ = 0) :
    ∑ σ, F σ = ∑ σ : Fin a → Fin n → I, F fun i y => e (σ i y) := by
  refine (Fintype.sum_of_injective _ he.comp_left.comp_left _ _ (fun σ hσ => by_contra fun h0 => hσ ?_) fun _ => rfl).symm
  --> σ : Fin a → Fin n → S;  hσ : σ ∉ Set.range fun x => (fun x => e ∘ x) ∘ x;  h0 : ¬F σ = 0
  --> ⊢ σ ∈ Set.range fun x => (fun x => e ∘ x) ∘ x
  choose τ hτ using fun i y => not_not.1 (mt (h σ i y) h0)
  --> τ : Fin a → Fin n → I;  hτ : ∀ (i : Fin a) (y : Fin n), e (τ i y) = σ i y
  exact ⟨τ, funext₂ hτ⟩

theorem Zc_embed {e : I → S} {f : J → T} (he : e.Injective) (hf : f.Injective) {A : S → S → ℝ} {V : S → T → ℝ} {B : T → T → ℝ}
    (h : ∀ s t, ¬(s ∈ Set.range e ∧ t ∈ Set.range f) → V s t = 0) :
    Zc A V B = Zc (fun s t => A (e s) (e t)) (fun s t => V (e s) (f t)) fun s t => B (f s) (f t) := by
  refine funext₂ fun a n => (sum_embed he fun σ i y hi => sum_eq_zero fun τ _ => ?_).trans
    (sum_congr rfl fun σ _ => sum_embed hf fun τ i y hi => ?_)
  --> a n : ℕ;  σ : Fin a → Fin n → S;  i : Fin a;  y : Fin n;  hi : σ i y ∉ Set.range e
  --> τ : Fin a → Fin n → T;  x✝ : τ ∈ univ
  --> ⊢ ∏ i, ∏ j, A (σ i j) (σ i ((finRotate n) j)) * B (τ i j) (τ i ((finRotate n) j)) * V (σ i j) (τ i j) * V (σ ((finRotate a) i) j) (τ i j) = 0
  all_goals exact prod_eq_zero (mem_univ i) (prod_eq_zero (mem_univ y) (mul_eq_zero_of_left (mul_eq_zero_of_right _ (h _ _ (by tauto))) _))

theorem Cap.dot_vec (C : Cap I J) (v : Layer a n → ℝ) : v ⬝ᵥ C.vec a n = ∑ σ : Fin a → Fin n → I, (v fun i y => C.spin (σ i y)) *
    ∑ τ : Fin a → Fin n → J, ∏ i, ∏ y,
      C.Ye (σ i y) (σ i (finRotate n y)) * C.Yo (τ i y) (τ i (finRotate n y)) * C.Z (σ i y) (τ i y) * C.Z (σ (finRotate a i) y) (τ i y) := by
  rw [← sum_fiberwise univ fun (σ : Fin a → Fin n → I) i y => C.spin (σ i y)]
  --> ⊢ v ⬝ᵥ C.vec a n = ∑ j, ∑ i with (fun i_1 y => C.spin (i i_1 y)) = j, (v fun i_1 y => C.spin (i i_1 y)) * ∑ τ, ∏ i_1, ∏ y, C.Ye (i i_1 y) (i i_1 ((finRotate n) y)) * C.Yo (τ i_1 y) (τ i_1 ((finRotate n) y)) * C.Z (i i_1 y) (τ i_1 y) * C.Z (i ((finRotate a) i_1) y) (τ i_1 y)
  exact sum_congr rfl fun s _ => (mul_sum ..).trans (sum_congr rfl fun σ h => by rw [(mem_filter.1 h).2])

theorem sum_pairs (F : (Fin a → Fin n → S × T) → ℝ) :
    ∑ x, F x = ∑ τ : Fin a → Fin n → T, ∑ σ : Fin a → Fin n → S, F fun i y => (σ i y, τ i y) := by
  rw [← Fintype.sum_prod_type']
  --> ⊢ ∑ x, F x = ∑ x, F fun i y => (x.2 i y, x.1 i y)
  exact Fintype.sum_equiv ⟨fun x => (fun i y => (x i y).2, fun i y => (x i y).1), fun x i y => (x.2 i y, x.1 i y), fun _ => rfl, fun _ => rfl⟩ _ _
    fun _ => rfl

theorem Cap.slab_eq (C : Cap I J) (D : Cap I' J') (a n : ℕ) : C.slab D a n = C.vec a n ⬝ᵥ D.vec a n := by
  have h := sum_embed (Subtype.val_injective (p := fun x : I × I' => C.spin x.1 = D.spin x.2))
    (F := fun σ => if (fun i y => C.spin (σ i y).1) = fun i y => D.spin (σ i y).2 then ∑ τ : Fin a → Fin n → J × J', ∏ i, ∏ y,
      C.Ye (σ i y).1 (σ i (finRotate n y)).1 * D.Ye (σ i y).2 (σ i (finRotate n y)).2 *
      (C.Yo (τ i y).1 (τ i (finRotate n y)).1 * D.Yo (τ i y).2 (τ i (finRotate n y)).2) * (C.Z (σ i y).1 (τ i y).1 * D.Z (σ i y).2 (τ i y).2) *
      (C.Z (σ (finRotate a i) y).1 (τ i y).1 * D.Z (σ (finRotate a i) y).2 (τ i y).2) else 0)
    fun σ i y h => if_neg fun e => h ⟨⟨_, congrFun₂ e i y⟩, rfl⟩
  refine (h.trans (sum_congr rfl fun σ _ => if_pos (funext₂ fun i y => (σ i y).2))).symm.trans ?_
  rw [D.dot_vec, sum_pairs]
  refine sum_congr rfl fun σ' _ => ?_
  --> σ' : Fin a → Fin n → I';  x✝ : σ' ∈ univ  ⊢ (long)
  rw [vec, sum_mul, sum_filter]
  refine sum_congr rfl fun σ _ => if_congr .rfl ?_ rfl
  --> σ : Fin a → Fin n → I;  x✝ : σ ∈ univ  ⊢ (long)
  rw [sum_pairs, sum_mul_sum, sum_comm]
  simp only [← prod_mul_distrib]
  exact sum_congr rfl fun _ _ => sum_congr rfl fun _ _ => prod_congr rfl fun _ _ => prod_congr rfl fun _ _ => by ring

theorem Cap.slab_sq_le (C : Cap I J) (D : Cap I' J') (a n : ℕ) : C.slab D a n ^ 2 ≤ C.slab C a n * D.slab D a n := by
  simpa only [slab_eq, dotProduct, sq] using sum_mul_sq_le_sq_mul_sq univ (C.vec a n) (D.vec a n)

theorem rec_pos (k b j w x y : ℕ) : 0 < cp_rec k b j w x y := by
  fun_induction cp_rec k b j w x y
  --> ⊢ 0 < cp_base k b w✝ x✝ y✝
  · exact exp_pos _
  --> h✝ : ¬j✝ = 0;  ih1✝ : 0 < cp_rec k b (j✝ - 1) 2 (x✝ % q✝) (y✝ % q✝)
  --> ⊢ 0 < cp_H k (x✝ / q✝) (y✝ / q✝) * cp_rec k b (j✝ - 1) 2 (x✝ % q✝) (y✝ % q✝)
  all_goals exact mul_pos (exp_pos _) ‹_›

theorem rec_symm (k b j x y : ℕ) (hw : w ≠ 1) : cp_rec k b j w x y = cp_rec k b j w y x := by
  have H s t : cp_H k s t = cp_H k t s := congrArg exp (by ring)
  induction j generalizing w x y with
  --> ⊢ cp_rec k b 0 w x y = cp_rec k b 0 w y x
  | zero => unfold cp_rec; simp only [if_true, cp_base, cp_log, if_neg hw, min_comm, max_comm]
  | succ j ih =>
    --> ih : ∀ {w : ℕ} (x y : ℕ), w ≠ 1 → cp_rec k b j w x y = cp_rec k b j w y x
    --> ⊢ cp_rec k b (j + 1) w x y = cp_rec k b (j + 1) w y x
    unfold cp_rec
    simp only [if_neg hw, if_neg j.succ_ne_zero]
    split_ifs <;> exact congrArg₂ _ (H ..) (ih _ _ (by decide))

theorem Y_pos (k c w x y : ℕ) : 0 < cp_Y k c w x y := by
  unfold cp_Y
  --> ⊢ 0 < if w = 3 then cp_rec k (c % cp_nb) (c / cp_nb) 1 y x else cp_rec k (c % cp_nb) (c / cp_nb) w x y
  split_ifs <;> simp only [rec_pos]

theorem Y_flip (hw : w < 4) (k c x y : ℕ) : cp_Y k c w x y = cp_Y k c ((4 - w) % 4) y x := by
  interval_cases w <;> simp [cp_Y, rec_symm k _ _ x y (w := 0), rec_symm k _ _ x y (w := 2)]

/-- Any numbering of the states will do, with any padding. -/
theorem Zi_eq (e : S → ℕ × ℕ) (f : T → ℕ × ℕ) (he : ∀ x, Live i 0 x → ∃! s, e s = x) (hf : ∀ x, Live i 1 x → ∃! t, f t = x) :
    Zi i = Zc (fun s t => bond i 0 (e s) (e t)) (fun s t => bond i 1 (e s) (f t)) fun s t => bond i 2 (f s) (f t) := by
  have l0 (x : {x : _ × _ // (cap (cp_node i) (cp_cap i 0)).spin x.1 = (cap (cp_node i) (cp_cap i 1)).spin x.2}) : Live i 0 (x.1.1, x.1.2) :=
    ⟨x.1.1.2, x.1.2.2, fun _ => congrArg Fin.val x.2⟩
  have l1 (x : Fin (cp_q (cp_cap i 0) 1) × Fin (cp_q (cp_cap i 1) 1)) : Live i 1 (x.1, x.2) := ⟨x.1.2, x.2.2, nofun⟩
  choose e' e1 e2 using fun x => he _ (l0 x)
  --> e' : { x // (cap (cp_node i) (cp_cap i 0)).spin x.1 = (cap (cp_node i) (cp_cap i 1)).spin x.2 } → S
  --> e1 : ∀ (x : { x // (cap (cp_node i) (cp_cap i 0)).spin x.1 = (cap (cp_node i) (cp_cap i 1)).spin x.2 }), (fun s => e s = (↑(↑x).1, ↑(↑x).2)) (e' x)
  --> e2 : ∀ (x : { x // (cap (cp_node i) (cp_cap i 0)).spin x.1 = (cap (cp_node i) (cp_cap i 1)).spin x.2 }) (y : S), (fun s => e s = (↑(↑x).1, ↑(↑x).2)) y → y = e' x
  choose f' f1 f2 using fun x => hf _ (l1 x)
  --> f' : Fin (cp_q (cp_cap i 0) 1) × Fin (cp_q (cp_cap i 1) 1) → T
  --> f1 : ∀ (x : Fin (cp_q (cp_cap i 0) 1) × Fin (cp_q (cp_cap i 1) 1)), (fun t => f t = (↑x.1, ↑x.2)) (f' x)
  --> f2 : ∀ (x : Fin (cp_q (cp_cap i 0) 1) × Fin (cp_q (cp_cap i 1) 1)) (y : T), (fun t => f t = (↑x.1, ↑x.2)) y → y = f' x
  dsimp only at e1 f1
  --> e1 : ∀ (x : …), e (e' x) = (↑(↑x).1, ↑(↑x).2)
  --> f1 : ∀ (x : Fin (cp_q (cp_cap i 0) 1) × Fin (cp_q (cp_cap i 1) 1)), f (f' x) = (↑x.1, ↑x.2)
  rw [Zc_embed (e := e') (f := f')]
  --> ⊢ Zi i = Zc (fun s t => bond i 0 (e (e' s)) (e (e' t))) (fun s t => bond i 1 (e (e' s)) (f (f' t))) fun s t => bond i 2 (f (f' s)) (f (f' t))
  · simp only [e1, f1, bond, Nat.reduceSub, Nat.reduceMod, Nat.reduceDiv, fun x => eq_true (l0 x), fun x => eq_true (l1 x), and_self, if_true]
    --> ⊢ Zi i = Zc (fun s t => cp_Y (cp_node i) (cp_cap i 0) 0 ↑(↑s).1 ↑(↑t).1 * cp_Y (cp_node i) (cp_cap i 1) 0 ↑(↑s).2 ↑(↑t).2) (fun s t => cp_Y (cp_node i) (cp_cap i 0) 1 ↑(↑s).1 ↑t.1 * cp_Y (cp_node i) (cp_cap i 1) 1 ↑(↑s).2 ↑t.2) fun s t => cp_Y (cp_node i) (cp_cap i 0) 2 ↑s.1 ↑t.1 * cp_Y (cp_node i) (cp_cap i 1) 2 ↑s.2 ↑t.2
    rfl
  --> ⊢ Function.Injective e'
  · exact fun x y h => Subtype.ext (Fin.val_injective.prodMap Fin.val_injective ((e1 x).symm.trans (h ▸ e1 y)))
  --> ⊢ Function.Injective f'
  · exact fun x y h => Fin.val_injective.prodMap Fin.val_injective ((f1 x).symm.trans (h ▸ f1 y))
  --> ⊢ ∀ (s : S) (t : T), ¬(s ∈ Set.range e' ∧ t ∈ Set.range f') → bond i 1 (e s) (f t) = 0
  · exact fun s t h => if_neg fun ⟨p, q⟩ => h ⟨⟨_, (e2 ⟨(⟨_, p.1⟩, ⟨_, p.2.1⟩), Fin.ext (p.2.2 rfl)⟩ s rfl).symm⟩,
      _, (f2 (⟨_, q.1⟩, ⟨_, q.2.1⟩) t rfl).symm⟩

theorem dim_pos (F : Num.Facts) (c j : ℕ) : ∀ v < 3, 0 < cp_dim (c % cp_nb) j v := by
  induction j with
  --> ⊢ ∀ v < 3, 0 < cp_dim (c % cp_nb) 0 v
  | zero => unfold cp_dim; /-> ⊢ ∀ v < 3, 0 < if 0 = 0 then cp_shape (c % cp_nb) v else if v = 1 then cp_dim (c % cp_nb) (0 - 1) 0 else (if v = 0 then 3 else v - 1) * cp_dim (c % cp_nb) (0 - 1) 1 -/ exact F.1.2.2.2 _ (c.mod_lt F.1.2.2.1)
  | succ j ih =>
    --> ih : ∀ v < 3, 0 < cp_dim (c % cp_nb) j v  ⊢ ∀ v < 3, 0 < cp_dim (c % cp_nb) (j + 1) v
    intro v hv
    --> v : ℕ;  hv : v < 3
    rw [cp_dim]
    --> ⊢ 0 < if j + 1 = 0 then cp_shape (c % cp_nb) v else if v = 1 then cp_dim (c % cp_nb) (j + 1 - 1) 0 else (if v = 0 then 3 else v - 1) * cp_dim (c % cp_nb) (j + 1 - 1) 1
    interval_cases v <;> simp [ih]

theorem live_zero (F : Num.Facts) (i : ℕ) {v : ℕ} (hv : v < 2) : Live i v (0, 0) :=
  have h c : cp_spin c 0 = 0 := if_pos (dim_pos F _ _ 2 (by decide))
  ⟨dim_pos F _ _ v (by omega), dim_pos F _ _ v (by omega), fun _ => (h _).trans (h _).symm⟩

theorem Y_psd (F : Num.Facts) {k c : ℕ} (hk : k < cp_nn) (hc : c < cp_nc) {v : ℕ} (hv : v < 2) :
    (of fun x y : Fin (cp_q c v) => cp_Y k c (2 * v) x y).PosSemidef := by
  refine .of_dotProduct_mulVec_nonneg (Matrix.ext fun x y => (Y_flip (by omega) ..).trans (congrArg (cp_Y k c · x y) (by omega))) fun u => ?_
  --> u : Fin (cp_q c v) → ℝ  ⊢ 0 ≤ star u ⬝ᵥ (of fun x y => cp_Y k c (2 * v) ↑x ↑y) *ᵥ u
  simpa [sum_range, dotProduct, mulVec, mul_sum, mul_assoc] using F.2.2.1 k hk c hc v hv fun x => if h : x < cp_q c v then u ⟨x, h⟩ else 0

theorem Cap.tori {C : Cap I J} {D : Cap I' J'} (hC : (∀ x y, 0 < C.Ye x y) ∧ (∀ x y, 0 < C.Z x y) ∧ ∀ x y, 0 < C.Yo x y)
    (hD : (∀ x y, 0 < D.Ye x y) ∧ (∀ x y, 0 < D.Z x y) ∧ ∀ x y, 0 < D.Yo x y) (x : I) (x' : I') (e : C.spin x = D.spin x') (y : J × J')
    (h0 : (of C.Ye).PosSemidef) (h1 : (of D.Ye).PosSemidef) (h2 : (of C.Yo).PosSemidef) (h3 : (of D.Yo).PosSemidef) : Tori (C.slab D) := by
  have p x y x' y' := mul_pos (hC.1 x y) (hD.1 x' y')
  --> p : ∀ (x y : I) (x' y' : I'), 0 < C.Ye x y * D.Ye x' y'
  have q x y x' y' := mul_pos (hC.2.1 x y) (hD.2.1 x' y')
  --> q : ∀ (x : I) (y : J) (x' : I') (y' : J'), 0 < C.Z x y * D.Z x' y'
  have r x y x' y' := mul_pos (hC.2.2 x y) (hD.2.2 x' y')
  --> r : ∀ (x y : J) (x' y' : J'), 0 < C.Yo x y * D.Yo x' y'
  refine Weights.tori ⟨fun _ _ => (p ..).le, fun _ _ => (q ..).le, fun _ _ => (r ..).le, ⟨(x, x'), e⟩, y, ?_⟩ (psd_mul ?_ ?_) (psd_mul ?_ ?_)
  --> ⊢ 0 < C.Ye (↑⟨(x, x'), e⟩).1 (↑⟨(x, x'), e⟩).1 * D.Ye (↑⟨(x, x'), e⟩).2 (↑⟨(x, x'), e⟩).2 * (C.Yo y.1 y.1 * D.Yo y.2 y.2) * (C.Z (↑⟨(x, x'), e⟩).1 y.1 * D.Z (↑⟨(x, x'), e⟩).2 y.2) * (C.Z (↑⟨(x, x'), e⟩).1 y.1 * D.Z (↑⟨(x, x'), e⟩).2 y.2)
  exacts [mul_pos (mul_pos (mul_pos (p ..) (r ..)) (q ..)) (q ..), psd_comp h0 _, psd_comp h1 _, psd_comp h2 _, psd_comp h3 _]

theorem tori (F : Num.Facts) (hi : i < cp_ni) : Tori (Zi i) := by
  obtain ⟨hk, hc⟩ := F.2.1 i hi
  --> hk : cp_node i < cp_nn;  hc : ∀ t < 2, cp_cap i t < cp_nc
  obtain ⟨a, b, c⟩ := live_zero F i two_pos
  --> a : (0, 0).1 < cp_q (cp_cap i 0) 0;  b : (0, 0).2 < cp_q (cp_cap i 1) 0
  --> c : 0 = 0 → cp_spin (cp_cap i 0) (0, 0).1 = cp_spin (cp_cap i 1) (0, 0).2
  obtain ⟨d, e, -⟩ := live_zero F i one_lt_two
  --> d : (0, 0).1 < cp_q (cp_cap i 0) 1;  e : (0, 0).2 < cp_q (cp_cap i 1) 1
  refine Cap.tori ?_ ?_ ⟨0, a⟩ ⟨0, b⟩ (Fin.ext (c rfl)) (⟨0, d⟩, ⟨0, e⟩) (Y_psd F hk (hc 0 two_pos) two_pos) (Y_psd F hk (hc 1 one_lt_two) two_pos)
    (Y_psd F hk (hc 0 two_pos) one_lt_two) (Y_psd F hk (hc 1 one_lt_two) one_lt_two)
  --> ⊢ (∀ (x y : Fin (cp_q (cp_cap i 0) 0)), 0 < (cap (cp_node i) (cp_cap i 0)).Ye x y) ∧ (∀ (x : Fin (cp_q (cp_cap i 0) 0)) (y : Fin (cp_q (cp_cap i 0) 1)), 0 < (cap (cp_node i) (cp_cap i 0)).Z x y) ∧ ∀ (x y : Fin (cp_q (cp_cap i 0) 1)), 0 < (cap (cp_node i) (cp_cap i 0)).Yo x y
  all_goals exact ⟨fun _ _ => Y_pos _ _ 0 _ _, fun _ _ => Y_pos _ _ 1 _ _, fun _ _ => Y_pos _ _ 2 _ _⟩

end BC.Mix
end

section -- BC.Mix.Step
/-! The transfer matrix maps caps to caps. -/

namespace BC.Mix

open Real Numerics Matrix Finset

noncomputable section

variable {I J I' J' : Type*} [Fintype I] [Fintype J] [Fintype I'] [Fintype J'] {a n : ℕ}

def tilt (t : ℝ) (σ : Layer a n) : ℝ := exp (t * (a * n - layerMag σ))

def along (H : Fin 3 → Fin 3 → ℝ) (σ : Layer a n) : ℝ := ∏ i, ∏ y, H (σ i y) (σ i (finRotate n y))

theorem rotate_rev (i : Fin a) : finRotate a (finRotate a i).rev = i.rev := by
  obtain _ | a := a
  · exact i.elim0
  simp only [finRotate_apply, Fin.rev_add, sub_add_cancel]

theorem Cap.step {C : Cap I J} {D : Cap I' J'} (H B : Fin 3 → Fin 3 → ℝ) (e : Fin 3 × J ≃ I') (f : I ≃ J') (h0 : ∀ p, D.spin (e p) = p.1)
    (h1 : ∀ p q, D.Ye (e p) (e q) = H p.1 q.1 * C.Yo p.2 q.2) (h2 : ∀ p x, D.Z (e p) (f x) = B p.1 (C.spin x) * C.Z x p.2)
    (h3 : ∀ x y, D.Yo (f x) (f y) = H (C.spin x) (C.spin y) * C.Ye x y) (s : Layer a n) :
    D.vec a n s = (fun t => along H s * Rot.diagV B a n s t * along H t) ⬝ᵥ C.vec a n := by
  simp only [C.dot_vec, mul_sum]
  --> ⊢ D.vec a n s = ∑ x, ∑ i, ((along H s * Rot.diagV B a n s fun i y => C.spin (x i y)) * along H fun i y => C.spin (x i y)) * ∏ i_1, ∏ y, C.Ye (x i_1 y) (x i_1 ((finRotate n) y)) * C.Yo (i i_1 y) (i i_1 ((finRotate n) y)) * C.Z (x i_1 y) (i i_1 y) * C.Z (x ((finRotate a) i_1) y) (i i_1 y)
  rw [sum_comm, vec, eq_comm]
  --> ⊢ ∑ y, ∑ x, … * ∏ i, ∏ y_1, C.Ye (x i y_1) (x i ((finRotate n) y_1)) * C.Yo (y i y_1) (y i ((finRotate n) y_1)) * C.Z (x i y_1) (y i y_1) * C.Z (x ((finRotate a) i) y_1) (y i y_1) = ∑ σ with (fun i y => D.spin (σ i y)) = s, ∑ τ, ∏ i, ∏ y, D.Ye (σ i y) (σ i ((finRotate n) y)) * D.Yo (τ i y) (τ i ((finRotate n) y)) * D.Z (σ i y) (τ i y) * D.Z (σ ((finRotate a) i) y) (τ i y)
  refine sum_nbij' (fun τ i y => e (s i y, τ i.rev y)) (fun σ i y => (e.symm (σ i.rev y)).2) (by simp [h0]) (by simp) (by simp) (fun σ h => ?_)
    fun τ _ => Fintype.sum_equiv ⟨fun σ i y => f (σ i.rev y), fun σ i y => f.symm (σ i.rev y), fun _ => by simp, fun _ => by simp⟩ _ _ fun σ => ?_
  --> σ : Fin a → Fin n → I';  h : σ ∈ {σ | (fun i y => D.spin (σ i y)) = s}
  --> ⊢ (fun i y => e (s i y, (fun i y => (e.symm (σ i.rev y)).2) i.rev y)) = σ
  · simp only [← (mem_filter.1 h).2, Fin.rev_rev, fun x => (e.apply_symm_apply x ▸ h0 (e.symm x) : D.spin x = _), e.apply_symm_apply]
  --> τ : Fin a → Fin n → J;  x✝ : τ ∈ univ;  σ : Fin a → Fin n → I  ⊢ (long)
  have r (g : Fin a → ℝ) : ∏ i, g i = ∏ i : Fin a, g i.rev := (Equiv.prod_comp Fin.revPerm g).symm
  have z : ∏ i, ∏ y, C.Z (σ (finRotate a i) y) (τ i y) = ∏ i : Fin a, ∏ y, C.Z (σ i.rev y) (τ (finRotate a i).rev y) := by
    rw [r, ← Equiv.prod_comp (finRotate a)]
    --> ⊢ ∏ i, ∏ y, C.Z (σ ((finRotate a) ((finRotate a) i).rev) y) (τ ((finRotate a) i).rev y) = …
    simp only [rotate_rev]
  simp only [Equiv.coe_fn_mk, h1, h2, h3, along, Rot.diagV, ringV, prod_mul_distrib]
  rw [z, r fun i => ∏ y, C.Z (σ i y) (τ i y), r fun i => ∏ y, C.Ye (σ i y) (σ i (finRotate n y)),
    r fun i => ∏ y, C.Yo (τ i y) (τ i (finRotate n y)), r fun i => ∏ y, H (C.spin (σ i y)) (C.spin (σ i (finRotate n y)))]
  ring

theorem along_exp (g : Fin 3 → ℝ) (H : Fin 3 → Fin 3 → ℝ) (σ : Layer a n) :
    along (fun s t => exp (H s t + g s - g t)) σ = exp (∑ i, ∑ y, H (σ i y) (σ i (finRotate n y))) := by
  simp only [along, ← exp_sum, sum_sub_distrib, sum_add_distrib, fun i => Equiv.sum_comp (finRotate n) fun y => g (σ i y), add_sub_cancel_right]

theorem tilt_eq (t : ℝ) (σ : Layer a n) : tilt t σ = exp (∑ i, ∑ y, t * (σ i y).val) := by
  simp [tilt, layerMag, sp, mul_sum]

/-- The transfer matrix in the field `h`, scaled so that the plus configuration has weight 1. -/
def gas (h : ℝ) : Matrix (Layer a n) (Layer a n) ℝ := of fun s t => tilt (-h / 2) s * (exp (-(a * n)) * Rot.S3 a n s t) * tilt (-h / 2) t

theorem gas_eq (k : ℕ) (s t : Layer a n) : gas (∑ p ∈ range (cp_d + 1), cp_lh p * cp_x k p) s t =
    along (cp_H k · ·) s * Rot.diagV (fun s t : Fin 3 => cp_B s t) a n s t * along (cp_H k · ·) t := by
  simp only [cp_H]
  --> ⊢ … = along (fun x1 x2 => rexp (↑↑x1 * ↑↑x2 / 3 - (↑↑x1 ^ 2 + ↑↑x2 ^ 2 + (2 + ∑ p ∈ range (cp_d + 1), cp_lh p * cp_x k p) * (↑↑x1 + ↑↑x2)) / 4)) s * … * along (fun x1 x2 => rexp (↑↑x1 * ↑↑x2 / 3 - (↑↑x1 ^ 2 + ↑↑x2 ^ 2 + (2 + ∑ p ∈ range (cp_d + 1), cp_lh p * cp_x k p) * (↑↑x1 + ↑↑x2)) / 4)) t
  generalize ∑ p ∈ range (cp_d + 1), cp_lh p * cp_x k p = h
  --> h : ℝ
  --> ⊢ gas h s t = along (fun x1 x2 => rexp (↑↑x1 * ↑↑x2 / 3 - (↑↑x1 ^ 2 + ↑↑x2 ^ 2 + (2 + h) * (↑↑x1 + ↑↑x2)) / 4)) s * … * along (fun x1 x2 => rexp (↑↑x1 * ↑↑x2 / 3 - (↑↑x1 ^ 2 + ↑↑x2 ^ 2 + (2 + h) * (↑↑x1 + ↑↑x2)) / 4)) t
  have e (s : Layer a n) := along_exp (fun s => (s.val ^ 2 + (2 / 3 + h) * s.val) / 4)
    (fun s t => -h / 2 * s.val + (-sp s ^ 2 + 2 / 3 * (sp s * sp t)) / 2 + (1 / 6 - 4 / 3 * s.val)) s
  --> e : ∀ (s : Layer a n), along (fun s t => rexp (-h / 2 * ↑↑s + (-sp s ^ 2 + 2 / 3 * (sp s * sp t)) / 2 + (1 / 6 - 4 / 3 * ↑↑s) + (↑↑s ^ 2 + (2 / 3 + h) * ↑↑s) / 4 - (↑↑t ^ 2 + (2 / 3 + h) * ↑↑t) / 4)) s = rexp (∑ i, ∑ y, (-h / 2 * ↑↑(s i y) + (-sp (s i y) ^ 2 + 2 / 3 * (sp (s i y) * sp (s i ((finRotate n) y)))) / 2 + (1 / 6 - 4 / 3 * ↑↑(s i y))))
  have v : exp (-(a * n)) * Rot.diagV B0 a n s t = exp (∑ i, ∑ y, (1 / 6 - 4 / 3 * (s i y).val)) *
      Rot.diagV (fun s t : Fin 3 => cp_B s t) a n s t * exp (∑ i, ∑ y, (1 / 6 - 4 / 3 * (t i y).val)) := by
    have : -(a * n : ℝ) = ∑ i, ∑ y, (2 / 3 * (s (finRotate a i) y).val - 2 / 3 * (s i y).val - 1 : ℝ) := by
      simp only [sum_sub_distrib, Equiv.sum_comp (finRotate a) fun i => ∑ y, (2 / 3 * (s i y).val : ℝ)]
      --> ⊢ -(↑a * ↑n) = ∑ i, ∑ y, 2 / 3 * ↑↑(s i y) - ∑ x, ∑ x_1, 2 / 3 * ↑↑(s x x_1) - ∑ x, ∑ x, 1
      simp
    rw [this, ← Equiv.sum_comp Fin.revPerm fun i => ∑ y, (1 / 6 - 4 / 3 * (t i y).val : ℝ)]
    --> ⊢ rexp (∑ i, ∑ y, (2 / 3 * ↑↑(s ((finRotate a) i) y) - 2 / 3 * ↑↑(s i y) - 1)) * Rot.diagV B0 a n s t = … * rexp (∑ i, ∑ y, (1 / 6 - 4 / 3 * ↑↑(t (Fin.revPerm i) y)))
    simp only [Rot.diagV, ringV, B0, cp_B, sp, ← exp_sum, ← exp_add, ← sum_add_distrib, Fin.revPerm_apply]
    --> ⊢ rexp (∑ x, ∑ x_1, (2 / 3 * ↑↑(s ((finRotate a) x) x_1) - 2 / 3 * ↑↑(s x x_1) - 1 + (2 / 3 * ((1 - ↑↑(s x x_1)) * (1 - ↑↑(t x.rev x_1))) + 2 / 3 * ((1 - ↑↑(s ((finRotate a) x) x_1)) * (1 - ↑↑(t x.rev x_1)))))) = rexp (∑ x, ∑ x_1, (1 / 6 - 4 / 3 * ↑↑(s x x_1) + (2 / 3 * (↑↑(s x x_1) * ↑↑(t x.rev x_1)) + 2 / 3 * (↑↑(s ((finRotate a) x) x_1) * ↑↑(t x.rev x_1))) + (1 / 6 - 4 / 3 * ↑↑(t x.rev x_1))))
    exact congrArg _ (sum_congr rfl fun _ _ => sum_congr rfl fun _ _ => by ring)
  refine Eq.trans ?_ ((congrArg₂ (· * _ * ·) (e s) (e t)).symm.trans
    (congrArg (fun H => along H s * _ * along H t) (funext₂ fun s t => congrArg exp (by simp only [sp]; ring))))
  --> ⊢ gas h s t = rexp (∑ i, ∑ y, (-h / 2 * ↑↑(s i y) + (-sp (s i y) ^ 2 + 2 / 3 * (sp (s i y) * sp (s i ((finRotate n) y)))) / 2 + (1 / 6 - 4 / 3 * ↑↑(s i y)))) * … * rexp (∑ i, ∑ y, (-h / 2 * ↑↑(t i y) + (-sp (t i y) ^ 2 + 2 / 3 * (sp (t i y) * sp (t i ((finRotate n) y)))) / 2 + (1 / 6 - 4 / 3 * ↑↑(t i y))))
  simp only [gas, Rot.S3, transfer, of_apply, Rot.diagW, ringW, w0, B0.eq_1 _ _, ← exp_add, ← exp_sum, ← exp_half, tilt_eq, sum_div]
  --> ⊢ rexp (∑ i, ∑ y, -h / 2 * ↑↑(s i y)) * (rexp (-(↑a * ↑n)) * (rexp (∑ x, ∑ i, (-sp (s x i) ^ 2 + 2 / 3 * (sp (s x i) * sp (s x ((finRotate n) i)))) / 2) * Rot.diagV B0 a n s t * rexp (∑ x, ∑ i, (-sp (t x i) ^ 2 + 2 / 3 * (sp (t x i) * sp (t x ((finRotate n) i)))) / 2))) * rexp (∑ i, ∑ y, -h / 2 * ↑↑(t i y)) = …
  simp only [sum_add_distrib, exp_add]
  --> ⊢ … = rexp (∑ x, ∑ x_1, -h / 2 * ↑↑(s x x_1)) * rexp (∑ x, ∑ x_1, (-sp (s x x_1) ^ 2 + 2 / 3 * (sp (s x x_1) * sp (s x ((finRotate n) x_1)))) / 2) * rexp (∑ x, ∑ x_1, (1 / 6 - 4 / 3 * ↑↑(s x x_1))) * … * (rexp (∑ x, ∑ x_1, -h / 2 * ↑↑(t x x_1)) * rexp (∑ x, ∑ x_1, (-sp (t x x_1) ^ 2 + 2 / 3 * (sp (t x x_1) * sp (t x ((finRotate n) x_1)))) / 2) * rexp (∑ x, ∑ x_1, (1 / 6 - 4 / 3 * ↑↑(t x x_1))))
  grind

def raw (k b j : ℕ) : Cap (Fin (cp_dim b j 0)) (Fin (cp_dim b j 1)) :=
  ⟨fun x => ⟨cp_sp b j x, sp_lt ..⟩, (cp_rec k b j 0 · ·), (cp_rec k b j 1 · ·), (cp_rec k b j 2 · ·)⟩

theorem raw_succ (k b j : ℕ) : (raw k b (j + 1)).vec a n = gas (∑ p ∈ range (cp_d + 1), cp_lh p * cp_x k p) *ᵥ (raw k b j).vec a n := by
  have d v := (cp_dim.eq_1 b (j + 1) v).trans (if_neg j.succ_ne_zero)
  --> d : ∀ (v : ℕ), cp_dim b (j + 1) v = if v = 1 then cp_dim b (j + 1 - 1) 0 else (if v = 0 then 3 else v - 1) * cp_dim b (j + 1 - 1) 1
  have r w x y := (cp_rec.eq_1 k b (j + 1) w x y).trans (if_neg j.succ_ne_zero)
  obtain ⟨e, he⟩ : ∃ e : Fin 3 × Fin (cp_dim b j 1) ≃ Fin (cp_dim b (j + 1) 0), ∀ p, (e p).val = p.2 + cp_dim b j 1 * p.1 :=
    ⟨finProdFinEquiv.trans (finCongr (d 0).symm), fun _ => rfl⟩
  have e1 p : (e p).val / cp_dim b j 1 = p.1 := by rw [he, Nat.add_mul_div_left _ _ p.2.pos, Nat.div_eq_of_lt p.2.2, zero_add]
  have e2 p : (e p).val % cp_dim b j 1 = p.2 := by rw [he, Nat.add_mul_mod_self_left, Nat.mod_eq_of_lt p.2.2]
  ext s
  --> s : Layer a n
  --> ⊢ (raw k b (j + 1)).vec a n s = (gas (∑ p ∈ range (cp_d + 1), cp_lh p * cp_x k p) *ᵥ (raw k b j).vec a n) s
  simp only [mulVec, gas_eq]
  --> ⊢ (raw k b (j + 1)).vec a n s = (fun j => along (fun x1 x2 => cp_H k ↑x1 ↑x2) s * Rot.diagV (fun s t => cp_B ↑s ↑t) a n s j * along (fun x1 x2 => cp_H k ↑x1 ↑x2) j) ⬝ᵥ (raw k b j).vec a n
  refine Cap.step _ _ e (finCongr (d 1).symm) (fun ⟨s, x⟩ => Fin.ext ?_) (fun p q => ?_) (fun p x => ?_) (fun x y => r 2 x y) s
  --> x✝ : Fin 3 × Fin (cp_dim b j 1);  s : Fin 3;  x : Fin (cp_dim b j 1)
  --> ⊢ ↑((raw k b (j + 1)).spin (e (s, x))) = ↑(s, x).1
  · simp only [raw, cp_sp, he, d]
    --> ⊢ (if ↑x + cp_dim b j 1 * ↑s < if 2 = 1 then cp_dim b (j + 1 - 1) 0 else (if 2 = 0 then 3 else 2 - 1) * cp_dim b (j + 1 - 1) 1 then 0 else if ↑x + cp_dim b j 1 * ↑s < if 3 = 1 then cp_dim b (j + 1 - 1) 0 else (if 3 = 0 then 3 else 3 - 1) * cp_dim b (j + 1 - 1) 1 then 1 else 2) = ↑s
    fin_cases s <;> simp <;> grind
  --> p q : Fin 3 × Fin (cp_dim b j 1)
  --> ⊢ (raw k b (j + 1)).Ye (e p) (e q) = cp_H k ↑p.1 ↑q.1 * (raw k b j).Yo p.2 q.2
  · exact (r 0 _ _).trans (by simp only [Nat.add_sub_cancel, e1, e2]; /-> ⊢ (if True then cp_H k ↑p.1 ↑q.1 * cp_rec k b j 2 ↑p.2 ↑q.2 else if 0 = 1 then cp_B (↑p.1) (cp_sp b j ↑(e q)) * cp_rec k b j 1 ↑(e q) ↑p.2 else cp_H k (cp_sp b j ↑(e p)) (cp_sp b j ↑(e q)) * cp_rec k b j 0 ↑(e p) ↑(e q)) = … -/ rfl)
  --> p : Fin 3 × Fin (cp_dim b j 1)
  --> x : Fin (if 1 = 1 then cp_dim b (j + 1 - 1) 0 else (if 1 = 0 then 3 else 1 - 1) * cp_dim b (j + 1 - 1) 1)
  --> ⊢ (raw k b (j + 1)).Z (e p) ((finCongr ⋯) x) = cp_B ↑p.1 ↑((raw k b j).spin x) * (raw k b j).Z x p.2
  · exact (r 1 _ _).trans (by simp only [Nat.add_sub_cancel, e1, e2]; /-> ⊢ (if 1 = 0 then cp_H k (↑p.1) (↑((finCongr ⋯) x) / cp_dim b j 1) * cp_rec k b j 2 (↑p.2) (↑((finCongr ⋯) x) % cp_dim b j 1) else if True then cp_B (↑p.1) (cp_sp b j ↑((finCongr ⋯) x)) * cp_rec k b j 1 ↑((finCongr ⋯) x) ↑p.2 else cp_H k (cp_sp b j ↑(e p)) (cp_sp b j ↑((finCongr ⋯) x)) * cp_rec k b j 0 ↑(e p) ↑((finCongr ⋯) x)) = … -/ rfl)

theorem cap_vec (k c : ℕ) : (cap k c).vec a n = (raw k (c % cp_nb) (c / cp_nb)).vec a n := rfl

theorem Cap.tilt_vec (C : Cap I J) (t : ℝ) : (C.tilt t).vec a n = Mix.tilt t * C.vec a n := by
  ext s
  --> s : Layer a n  ⊢ (C.tilt t).vec a n s = (Mix.tilt t * C.vec a n) s
  rw [Pi.mul_apply, Cap.vec, Cap.vec, mul_sum, tilt_eq, ← along_exp (fun s => -t / 2 * s.val) fun s _ => t * s.val]
  refine sum_congr rfl fun σ h => ?_
  --> σ : Fin a → Fin n → I;  h : σ ∈ {σ | (fun i y => C.spin (σ i y)) = s}
  --> ⊢ ∑ τ, ∏ i, ∏ y, (C.tilt t).Ye (σ i y) (σ i ((finRotate n) y)) * (C.tilt t).Yo (τ i y) (τ i ((finRotate n) y)) * (C.tilt t).Z (σ i y) (τ i y) * (C.tilt t).Z (σ ((finRotate a) i) y) (τ i y) = along (fun s t_1 => rexp (t * ↑↑s + -t / 2 * ↑↑s - -t / 2 * ↑↑t_1)) s * ∑ τ, ∏ i, ∏ y, C.Ye (σ i y) (σ i ((finRotate n) y)) * C.Yo (τ i y) (τ i ((finRotate n) y)) * C.Z (σ i y) (τ i y) * C.Z (σ ((finRotate a) i) y) (τ i y)
  simp only [← (mem_filter.1 h).2, mul_sum, along, ← prod_mul_distrib, ← mul_assoc]
  --> ⊢ … = ∑ x, ∏ x_1, ∏ x_2, rexp (t * ↑↑(C.spin (σ x_1 x_2)) + -t / 2 * ↑↑(C.spin (σ x_1 x_2)) - -t / 2 * ↑↑(C.spin (σ x_1 ((finRotate n) x_2)))) * C.Ye (σ x_1 x_2) (σ x_1 ((finRotate n) x_2)) * C.Yo (x x_1 x_2) (x x_1 ((finRotate n) x_2)) * C.Z (σ x_1 x_2) (x x_1 x_2) * C.Z (σ ((finRotate a) x_1) x_2) (x x_1 x_2)
  refine sum_congr rfl fun τ _ => prod_congr rfl fun i _ => prod_congr rfl fun y _ => congrArg (· * _ * _ * _) (congrArg (exp · * _) ?_)
  --> τ : Fin a → Fin n → J;  x✝² : τ ∈ univ;  i : Fin a;  x✝¹ : i ∈ univ;  y : Fin n;  x✝ : y ∈ univ
  --> ⊢ t / 2 * (↑↑(C.spin (σ i y)) + ↑↑(C.spin (σ i ((finRotate n) y)))) = t * ↑↑(C.spin (σ i y)) + -t / 2 * ↑↑(C.spin (σ i y)) - -t / 2 * ↑↑(C.spin (σ i ((finRotate n) y)))
  ring

end

end BC.Mix
end

section -- BC.Mix.Cauchy
/-! Finite differences of exponential sums along the path, with Cauchy's bound on the remainder. -/

namespace BC.Mix

open Finset Numerics Deriv

noncomputable section

variable {f g F G : (ℕ → ℝ) → ℝ} {M : ℝ}

/-- The polynomial with coefficients `a`, when `x p` stands for the `p`-th power. -/
def lin (a x : ℕ → ℝ) : ℝ := ∑ p ∈ range (cp_d + 1), a p * x p

def pw (s : ℝ) (p : ℕ) : ℝ := s ^ p

/-- The derivative along the path, at 0. -/
def der (f : (ℕ → ℝ) → ℝ) : ℝ := deriv (fun s => f (pw s)) 0

theorem lin_zero (a : ℕ → ℝ) : lin a (pw 0) = a 0 := by simp [lin, pw, sum_range_succ']

theorem lin_hasDerivAt (hd : 0 < cp_d) (a : ℕ → ℝ) : HasDerivAt (fun s => lin a (pw s)) (a 1) 0 := …  -- left out, as it's much like another proof

theorem x_node {k : ℕ} (hk : k < cp_nn) : cp_x k = pw (cp_s k) := funext fun _ => if_pos hk

-- Left out here: 12 repetitive declarations (Dom, congr, const, …, jensen).

theorem cheb_eq_zero (n : ℕ) : ∀ p i, n < i → cp_cheb n p i = 0 := by
  induction n with
  --> ⊢ ∀ (p i : ℕ), 0 < i → cp_cheb 0 p i = 0
  | zero => intro p i h; rw [cp_cheb, if_pos rfl, if_neg h.ne']
  | succ n ih =>
    --> ih : ∀ (p i : ℕ), n < i → cp_cheb n p i = 0  ⊢ ∀ (p i : ℕ), n + 1 < i → cp_cheb (n + 1) p i = 0
    intro p i h
    --> p i : ℕ;  h : n + 1 < i
    rw [cp_cheb]
    --> ⊢ (if n + 1 = 0 then if i = 0 then 1 else 0 else cp_chebstep p (cp_cheb (n + 1 - 1) (p - 1) i) (cp_cheb (n + 1 - 1) (p - 2) i) + if i = 0 then 0 else cp_chebstep p (-cp_cheb (n + 1 - 1) (p - 1) (i - 1)) (cp_cheb (n + 1 - 1) (p - 2) (i - 1))) = 0
    simp [cp_chebstep, fun p => ih p i (by omega), fun p => ih p (i - 1) (by omega)]

theorem cheb_sum (x : ℝ) (n : ℕ) : ∀ p ≤ n, Real.cos (p * x) =
    ∑ i ∈ range (n + 1), cp_cheb n p i * (((1 + Real.cos x) / 2) ^ (n - i) * ((1 - Real.cos x) / 2) ^ i) := by
  induction n with
  --> ⊢ ∀ p ≤ 0, Real.cos (↑p * x) = ∑ i ∈ range (0 + 1), cp_cheb 0 p i * (((1 + Real.cos x) / 2) ^ (0 - i) * ((1 - Real.cos x) / 2) ^ i)
  | zero => intro p hp; rw [sum_range_one, cp_cheb]; /-> p : ℕ;  hp : p ≤ 0  ⊢ Real.cos (↑p * x) = (if 0 = 0 then if 0 = 0 then 1 else 0 else cp_chebstep p (cp_cheb (0 - 1) (p - 1) 0) (cp_cheb (0 - 1) (p - 2) 0) + if 0 = 0 then 0 else cp_chebstep p (-cp_cheb (0 - 1) (p - 1) (0 - 1)) (cp_cheb (0 - 1) (p - 2) (0 - 1))) * (((1 + Real.cos x) / 2) ^ (0 - 0) * ((1 - Real.cos x) / 2) ^ 0) -/ simp [Nat.le_zero.1 hp]
  | succ n ih =>
    --> ih : ∀ p ≤ n, Real.cos (↑p * x) = ∑ i ∈ range (n + 1), cp_cheb n p i * (((1 + Real.cos x) / 2) ^ (n - i) * ((1 - Real.cos x) / 2) ^ i)
    --> ⊢ ∀ p ≤ n + 1, Real.cos (↑p * x) = ∑ i ∈ range (n + 1 + 1), cp_cheb (n + 1) p i * (((1 + Real.cos x) / 2) ^ (n + 1 - i) * ((1 - Real.cos x) / 2) ^ i)
    intro p hp
    --> p : ℕ;  hp : p ≤ n + 1
    have e : Real.cos (p * x) = cp_chebstep p (Real.cos x * Real.cos ((p - 1 : ℕ) * x)) (Real.cos ((p - 2 : ℕ) * x)) := by
      rcases p with _ | _ | p <;> simp [cp_chebstep]
      --> hp : p + 1 + 1 ≤ n + 1
      --> ⊢ Real.cos ((↑p + 1 + 1) * x) = 2 * (Real.cos x * Real.cos ((↑p + 1) * x) - Real.cos (↑p * x)) + Real.cos (↑p * x)
      simp only [add_mul, one_mul, Real.cos_add, Real.sin_add]
      --> ⊢ (Real.cos (↑p * x) * Real.cos x - Real.sin (↑p * x) * Real.sin x) * Real.cos x - (Real.sin (↑p * x) * Real.cos x * Real.sin x + Real.cos (↑p * x) * Real.sin x * Real.sin x) = 2 * (Real.cos x * (Real.cos (↑p * x) * Real.cos x - Real.sin (↑p * x) * Real.sin x) - Real.cos (↑p * x)) + Real.cos (↑p * x)
      linear_combination -Real.cos (p * x) * Real.sin_sq_add_cos_sq x
    simp only [cp_cheb.eq_1 (n + 1), if_neg n.succ_ne_zero, add_mul, sum_add_distrib, Nat.add_sub_cancel]
    --> ⊢ Real.cos (↑p * x) = ∑ x_1 ∈ range (n + 1 + 1), cp_chebstep p (cp_cheb n (p - 1) x_1) (cp_cheb n (p - 2) x_1) * (((1 + Real.cos x) / 2) ^ (n + 1 - x_1) * ((1 - Real.cos x) / 2) ^ x_1) + ∑ x_1 ∈ range (n + 1 + 1), (if x_1 = 0 then 0 else cp_chebstep p (-cp_cheb n (p - 1) (x_1 - 1)) (cp_cheb n (p - 2) (x_1 - 1))) * (((1 + Real.cos x) / 2) ^ (n + 1 - x_1) * ((1 - Real.cos x) / 2) ^ x_1)
    rw [e, ih _ (by omega), ih _ (by omega), sum_range_succ _ (n + 1), sum_range_succ' _ (n + 1)]
    simp only [cheb_eq_zero n _ _ n.lt_add_one, cp_chebstep, Nat.add_one_ne_zero, if_true, if_false, sub_zero, mul_zero, zero_mul,
      add_zero, mul_sum, ← sum_sub_distrib, ← sum_add_distrib, Nat.add_sub_cancel, Nat.add_sub_add_right]
    refine sum_congr rfl fun i hi => ?_
    --> i : ℕ;  hi : i ∈ range (n + 1)  ⊢ (long)
    rw [Nat.sub_add_comm (mem_range_succ_iff.1 hi)]
    ring

/-- What the numerics check about the nodes and the circle. -/
def Nodes : Prop := 0 < cp_d ∧ 0 < cp_rad ∧ (∀ k < cp_nn, |cp_s k| < cp_rad) ∧ ∀ i < cp_d + 1, 0 < cp_cheb cp_d 0 i

theorem Dom.circle (h : Dom f F) (N : Nodes) (hM : ∀ i < cp_d + 1, F (cp_x (cp_nn + i)) ≤ M) {z : ℂ} (hz : ‖z‖ = cp_rad) :
    F (fun p => (z ^ p).re) ≤ M := by
  have h1 := (cheb_sum z.arg cp_d 0 (Nat.zero_le _)).symm
  --> h1 : ∑ i ∈ range (cp_d + 1), cp_cheb cp_d 0 i * (((1 + Real.cos z.arg) / 2) ^ (cp_d - i) * ((1 - Real.cos z.arg) / 2) ^ i) = Real.cos (↑0 * z.arg)
  rw [Nat.cast_zero, zero_mul, Real.cos_zero] at h1
  --> h1 : ∑ i ∈ range (cp_d + 1), cp_cheb cp_d 0 i * (((1 + Real.cos z.arg) / 2) ^ (cp_d - i) * ((1 - Real.cos z.arg) / 2) ^ i) = 1
  have c1 : 0 ≤ 1 + Real.cos z.arg := by linarith only [Real.neg_one_le_cos z.arg]
  have c2 := sub_nonneg.2 (Real.cos_le_one z.arg)
  --> c2 : 0 ≤ 1 - Real.cos z.arg
  have c3 i hi := N.2.2.2 i (mem_range.1 hi)
  --> c3 : ∀ i ∈ range (cp_d + 1), 0 < cp_cheb cp_d 0 i
  refine (h.jensen (v := fun i => cp_x (cp_nn + i)) (fun i hi => ?_) h1 fun p hp => ?_).trans ?_
  --> i : ℕ;  hi : i ∈ range (cp_d + 1)
  --> ⊢ 0 ≤ cp_cheb cp_d 0 i * (((1 + Real.cos z.arg) / 2) ^ (cp_d - i) * ((1 - Real.cos z.arg) / 2) ^ i)
  · have := c3 i hi
    --> this : 0 < cp_cheb cp_d 0 i
    positivity
  --> p : ℕ;  hp : p ≤ cp_d
  --> ⊢ (z ^ p).re = ∑ i ∈ range (cp_d + 1), cp_cheb cp_d 0 i * (((1 + Real.cos z.arg) / 2) ^ (cp_d - i) * ((1 - Real.cos z.arg) / 2) ^ i) * cp_x (cp_nn + i) p
  · conv_lhs => rw [← Complex.norm_mul_exp_arg_mul_I z, mul_pow, ← Complex.exp_nat_mul, ← mul_assoc, ← Complex.ofReal_pow,
      ← Complex.ofReal_natCast, ← Complex.ofReal_mul]
    --> ⊢ (↑(‖z‖ ^ p) * Complex.exp (↑(↑p * z.arg) * Complex.I)).re = …
    rw [Complex.re_ofReal_mul, Complex.exp_ofReal_mul_I_re, cheb_sum _ _ p hp, mul_sum, hz]
    --> ⊢ ∑ i ∈ range (cp_d + 1), cp_rad ^ p * (cp_cheb cp_d p i * …) = ∑ i ∈ range (cp_d + 1), cp_cheb cp_d 0 i * (((1 + Real.cos z.arg) / 2) ^ (cp_d - i) * ((1 - Real.cos z.arg) / 2) ^ i) * cp_x (cp_nn + i) p
    refine sum_congr rfl fun i hi => ?_
    --> i : ℕ;  hi : i ∈ range (cp_d + 1)
    --> ⊢ cp_rad ^ p * (cp_cheb cp_d p i * (((1 + Real.cos z.arg) / 2) ^ (cp_d - i) * ((1 - Real.cos z.arg) / 2) ^ i)) = cp_cheb cp_d 0 i * (((1 + Real.cos z.arg) / 2) ^ (cp_d - i) * ((1 - Real.cos z.arg) / 2) ^ i) * cp_x (cp_nn + i) p
    have := c3 i hi
    --> this : 0 < cp_cheb cp_d 0 i
    rw [cp_x, if_neg (by omega), if_neg (by rw [mem_range] at hi; omega), Nat.add_sub_cancel_left]
    --> ⊢ … = … * (cp_rad ^ p * cp_cheb cp_d p i / cp_cheb cp_d 0 i)
    field_simp
  --> ⊢ ∑ i ∈ range (cp_d + 1), cp_cheb cp_d 0 i * (((1 + Real.cos z.arg) / 2) ^ (cp_d - i) * ((1 - Real.cos z.arg) / 2) ^ i) * F (cp_x (cp_nn + i)) ≤ M
  · refine (sum_le_sum fun i hi => mul_le_mul_of_nonneg_left (hM i (mem_range.1 hi)) ?_).trans (by rw [← sum_mul, h1, one_mul])
    --> i : ℕ;  hi : i ∈ range (cp_d + 1)
    --> ⊢ 0 ≤ cp_cheb cp_d 0 i * (((1 + Real.cos z.arg) / 2) ^ (cp_d - i) * ((1 - Real.cos z.arg) / 2) ^ i)
    have := c3 i hi
    --> this : 0 < cp_cheb cp_d 0 i
    positivity

theorem parseval {a : ℕ → ℂ} {N : ℕ} (hN : 0 < N) (h : ∀ z : ℂ, ‖z‖ = 1 → ‖∑ n ∈ range N, z ^ n * a n‖ ≤ M) :
    ∑ n ∈ range N, ‖a n‖ ^ 2 ≤ M ^ 2 := by
  have hω := Complex.isPrimitiveRoot_exp N hN.ne'
  --> hω : IsPrimitiveRoot (Complex.exp (2 * ↑Real.pi * Complex.I / ↑N)) N
  generalize Complex.exp _ = ω at hω
  --> ω : ℂ;  hω : IsPrimitiveRoot ω N
  have n1 k : ‖ω ^ k‖ = 1 := by rw [norm_pow, hω.norm'_eq_one hN.ne', one_pow]
  have e : ∑ k ∈ range N, ‖∑ n ∈ range N, (ω ^ k) ^ n * a n‖ ^ 2 = N * ∑ n ∈ range N, ‖a n‖ ^ 2 := by
    refine Complex.ofReal_injective ?_
    --> ⊢ ↑(∑ k ∈ range N, ‖∑ n ∈ range N, (ω ^ k) ^ n * a n‖ ^ 2) = ↑(↑N * ∑ n ∈ range N, ‖a n‖ ^ 2)
    push_cast
    --> ⊢ ∑ x ∈ range N, ↑‖∑ n ∈ range N, (ω ^ x) ^ n * a n‖ ^ 2 = ↑N * ∑ x ∈ range N, ↑‖a x‖ ^ 2
    simp only [← Complex.mul_conj', map_sum, map_mul, map_pow, ← Complex.inv_eq_conj (hω.norm'_eq_one hN.ne'), sum_mul_sum,
      mul_mul_mul_comm _ (a _), show ∀ k p n, (ω ^ k) ^ p * (ω⁻¹ ^ k) ^ n = (ω ^ p / ω ^ n) ^ k from fun k p n => by ring]
    --> ⊢ ∑ x ∈ range N, ∑ x_1 ∈ range N, ∑ x_2 ∈ range N, (ω ^ x_1 / ω ^ x_2) ^ x * (a x_1 * (starRingEnd ℂ) (a x_2)) = ↑N * ∑ x ∈ range N, a x * (starRingEnd ℂ) (a x)
    rw [sum_comm, mul_sum]
    --> ⊢ ∑ y ∈ range N, ∑ x ∈ range N, ∑ x_1 ∈ range N, (ω ^ y / ω ^ x_1) ^ x * (a y * (starRingEnd ℂ) (a x_1)) = ∑ i ∈ range N, ↑N * (a i * (starRingEnd ℂ) (a i))
    refine sum_congr rfl fun p hp => ?_
    --> p : ℕ;  hp : p ∈ range N
    --> ⊢ ∑ x ∈ range N, ∑ x_1 ∈ range N, (ω ^ p / ω ^ x_1) ^ x * (a p * (starRingEnd ℂ) (a x_1)) = ↑N * (a p * (starRingEnd ℂ) (a p))
    rw [sum_comm, sum_eq_single_of_mem p hp fun n hn ne => ?_]
    --> ⊢ ∑ x ∈ range N, (ω ^ p / ω ^ p) ^ x * (a p * (starRingEnd ℂ) (a p)) = ↑N * (a p * (starRingEnd ℂ) (a p))
    · simp only [div_self (pow_ne_zero p (hω.ne_zero hN.ne')), one_pow, one_mul, sum_const, card_range, nsmul_eq_mul]
    --> n : ℕ;  hn : n ∈ range N;  ne : n ≠ p
    --> ⊢ ∑ x ∈ range N, (ω ^ p / ω ^ n) ^ x * (a p * (starRingEnd ℂ) (a n)) = 0
    rw [← sum_mul, geom_sum_eq fun e => ne (hω.pow_inj (mem_range.1 hn) (mem_range.1 hp) (eq_of_div_eq_one e).symm)]
    --> ⊢ ((ω ^ p / ω ^ n) ^ N - 1) / (ω ^ p / ω ^ n - 1) * (a p * (starRingEnd ℂ) (a n)) = 0
    simp only [div_pow, pow_right_comm ω _ N, hω.pow_eq_one, one_pow, div_one, sub_self, zero_div, zero_mul]
  have := sum_le_card_nsmul (range N) _ _ fun k _ => pow_le_pow_left₀ (norm_nonneg _) (h _ (n1 k)) 2
  --> this : ∑ k ∈ range N, ‖∑ n ∈ range N, (ω ^ k) ^ n * a n‖ ^ 2 ≤ #(range N) • M ^ 2
  rw [e, card_range, nsmul_eq_mul] at this
  --> this : ↑N * ∑ n ∈ range N, ‖a n‖ ^ 2 ≤ ↑N * M ^ 2
  exact le_of_mul_le_mul_left this (Nat.cast_pos.2 hN)

theorem bessel {g : ℂ → ℂ} {R : ℝ} (h : Series g) (hR : 0 < R) (hM : ∀ z, ‖z‖ = R → ‖g z‖ ≤ M) :
    ∃ a : ℕ → ℝ, (∀ n, √(∑ p ∈ range n, (R ^ p * a p) ^ 2) ≤ M) ∧ ∀ s : ℝ, HasSum (fun p => s ^ p * a p) (g s).re := by
  obtain ⟨a, h⟩ := h
  --> a : ℕ → ℂ;  h : ∀ (z : ℂ), (Summable fun p => ‖z ^ p * a p‖) ∧ HasSum (fun p => z ^ p * a p) (g z)
  have nR := Complex.norm_of_nonneg hR.le
  --> nR : ‖↑R‖ = R
  have re (s : ℝ) p : s ^ p * (a p).re = (s ^ p * a p).re := by rw [← Complex.ofReal_pow, Complex.re_ofReal_mul]
  refine ⟨fun p => (a p).re, ?_⟩
  --> ⊢ (∀ (n : ℕ), √(∑ p ∈ range n, (R ^ p * (fun p => (a p).re) p) ^ 2) ≤ M) ∧ ∀ (s : ℝ), HasSum (fun p => s ^ p * (fun p => (a p).re) p) (g ↑s).re
  simp only [re]
  --> ⊢ (∀ (n : ℕ), √(∑ x ∈ range n, (↑R ^ x * a x).re ^ 2) ≤ M) ∧ ∀ (s : ℝ), HasSum (fun p => (↑s ^ p * a p).re) (g ↑s).re
  refine ⟨fun n => add_zero M ▸ ge_of_tendsto ((tendsto_sum_nat_add fun n => ‖R ^ n * a n‖).const_add M)
    ((Filter.eventually_gt_atTop n).mono fun N hN => ?_), fun s => Complex.hasSum_re (h s).2⟩
  --> n N : ℕ;  hN : n < N
  --> ⊢ √(∑ x ∈ range n, (↑R ^ x * a x).re ^ 2) ≤ M + ∑' (k : ℕ), ‖↑R ^ (k + N) * a (k + N)‖
  have key (z : ℂ) (hz : ‖z‖ = 1) : ‖∑ n ∈ range N, z ^ n * (R ^ n * a n)‖ ≤ M + ∑' k, ‖R ^ (k + N) * a (k + N)‖ := by
    have e : ‖z * R‖ = R := by rw [norm_mul, hz, nR, one_mul]
    simp only [← mul_assoc, ← mul_pow]
    --> ⊢ ‖∑ x ∈ range N, (z * ↑R) ^ x * a x‖ ≤ M + ∑' (k : ℕ), ‖↑R ^ (k + N) * a (k + N)‖
    refine (norm_le_insert (g (z * R)) _).trans (add_le_add (hM _ e) (((hasSum_nat_add_iff' N).2 (h _).2).norm_le_of_bounded
      ((summable_nat_add_iff N).2 (h R).1).hasSum fun n => ?_))
    --> hN : n✝ < N  ⊢ ‖(z * ↑R) ^ (n + N) * a (n + N)‖ ≤ ‖↑R ^ (n + N) * a (n + N)‖
    rw [norm_mul, norm_mul, norm_pow, norm_pow, e, nR]
  refine Real.sqrt_le_iff.2 ⟨(norm_nonneg _).trans (key 1 norm_one), le_trans ?_ (parseval hN.pos key)⟩
  --> ⊢ ∑ x ∈ range n, (↑R ^ x * a x).re ^ 2 ≤ ∑ n ∈ range N, ‖↑R ^ n * a n‖ ^ 2
  exact (sum_le_sum fun p _ => sq_le_sq.2 ((Complex.abs_re_le_norm _).trans (le_abs_self _))).trans
    (sum_le_sum_of_subset_of_nonneg (range_mono hN.le) fun _ _ _ => sq_nonneg _)

/-- The error of the weights `c` as a formula for `a * f 0 + b * f' 0`, if `f` is bounded by 1 on the circle. -/
def rem (a b : ℝ) (c : ℕ → ℝ) : ℝ :=
  √(∑ p ∈ range 200, (((if p = 0 then a else 0) + (if p = 1 then b else 0) - ∑ k ∈ range cp_nn, c k * cp_s k ^ p) / cp_rad ^ p) ^ 2) +
    ∑ k ∈ range cp_nn, |c k| * ((|cp_s k| / cp_rad) ^ 200 / (1 - |cp_s k| / cp_rad))

theorem Dom.diff (h : Dom f F) (N : Nodes) (hM : ∀ i < cp_d + 1, F (cp_x (cp_nn + i)) ≤ M) (u v : ℝ) (c : ℕ → ℝ) :
    u * f (pw 0) + v * der f ≤ ∑ k ∈ range cp_nn, c k * f (cp_x k) + M * rem u v c := by
  obtain ⟨g, hd, hr, hb⟩ := h.entire
  --> g : ℂ → ℂ;  hd : Differentiable ℂ g ∧ Series g;  hr : ∀ (s : ℝ), (g ↑s).re = f (pw s)
  --> hb : ∀ (z : ℂ), ‖g z‖ ≤ F fun p => (z ^ p).re
  obtain ⟨a, h2, hs⟩ := bessel hd.2 N.2.1 fun z hz => (hb z).trans (h.circle N hM hz)
  --> a : ℕ → ℝ;  h2 : ∀ (n : ℕ), √(∑ p ∈ range n, (cp_rad ^ p * a p) ^ 2) ≤ M
  --> hs : ∀ (s : ℝ), HasSum (fun p => s ^ p * a p) (g ↑s).re
  simp only [hr] at hs
  --> hs : ∀ (s : ℝ), HasSum (fun p => s ^ p * a p) (f (pw s))
  have R0 := pow_pos N.2.1
  --> R0 : ∀ (n : ℕ), 0 < cp_rad ^ n
  have hb p : |a p| ≤ M / cp_rad ^ p := by
    rw [le_div_iff₀' (R0 p), ← abs_of_pos (R0 p), ← abs_mul]
    --> ⊢ |cp_rad ^ p * a p| ≤ M
    exact (Real.abs_le_sqrt (single_le_sum (f := fun p => (cp_rad ^ p * a p) ^ 2) (fun _ _ => sq_nonneg _) (self_mem_range_succ p))).trans (h2 _)
  have e : u * a 0 + v * a 1 = ∑ k ∈ range cp_nn, c k * f (cp_x k) + (∑ p ∈ range 200, cp_rad ^ p * a p *
      (((if p = 0 then u else 0) + (if p = 1 then v else 0) - ∑ k ∈ range cp_nn, c k * cp_s k ^ p) / cp_rad ^ p) +
        ∑ k ∈ range cp_nn, c k * (∑ p ∈ range 200, cp_s k ^ p * a p - f (cp_x k))) := by
    simp only [mul_comm _ (_ / _), ← mul_assoc, div_mul_cancel₀ _ (R0 _).ne']
    --> ⊢ u * a 0 + v * a 1 = ∑ k ∈ range cp_nn, c k * f (cp_x k) + (∑ x ∈ range 200, (((if x = 0 then u else 0) + if x = 1 then v else 0) - ∑ k ∈ range cp_nn, c k * cp_s k ^ x) * a x + …)
    simp only [sub_mul, add_mul, mul_sub, sum_sub_distrib, sum_add_distrib, ite_mul, zero_mul, sum_ite_eq', sum_mul, mul_sum, mul_assoc]
    --> ⊢ u * a 0 + v * a 1 = ∑ k ∈ range cp_nn, c k * f (cp_x k) + (((if 0 ∈ range 200 then u * a 0 else 0) + if 1 ∈ range 200 then v * a 1 else 0) - ∑ x ∈ range 200, ∑ x_1 ∈ range cp_nn, c x_1 * (cp_s x_1 ^ x * a x) + (∑ x ∈ range cp_nn, ∑ i ∈ range 200, c x * (cp_s x ^ i * a i) - ∑ x ∈ range cp_nn, c x * f (cp_x x)))
    rw [if_pos (by simp), if_pos (by simp), sum_comm]
    --> ⊢ u * a 0 + v * a 1 = ∑ k ∈ range cp_nn, c k * f (cp_x k) + (u * a 0 + v * a 1 - ∑ y ∈ range cp_nn, ∑ x ∈ range 200, c y * (cp_s y ^ x * a x) + …)
    ring
  have key {x y Y : ℝ} (h : |y| ≤ Y) : x * y ≤ |x| * Y := by grw [← h, ← abs_mul]; exact le_abs_self _
  rw [der, (series_deriv N.2.1 hb hs).deriv, (hs 0).unique (hasSum_single 0 fun p hp => by rw [zero_pow hp, zero_mul]), pow_zero, one_mul,
    e, rem, mul_add, mul_sum]
  gcongr _ + (?_ + ∑ k ∈ _, ?_) with k hk
  --> ⊢ ∑ p ∈ range 200, cp_rad ^ p * a p * ((((if p = 0 then u else 0) + if p = 1 then v else 0) - ∑ k ∈ range cp_nn, c k * cp_s k ^ p) / cp_rad ^ p) ≤ M * √(∑ p ∈ range 200, ((((if p = 0 then u else 0) + if p = 1 then v else 0) - ∑ k ∈ range cp_nn, c k * cp_s k ^ p) / cp_rad ^ p) ^ 2)
  · exact (Real.sum_mul_le_sqrt_mul_sqrt ..).trans (mul_le_mul_of_nonneg_right (h2 _) (Real.sqrt_nonneg _))
  --> k : ℕ;  hk : k ∈ range cp_nn
  --> ⊢ c k * (∑ p ∈ range 200, cp_s k ^ p * a p - f (cp_x k)) ≤ M * (|c k| * ((|cp_s k| / cp_rad) ^ 200 / (1 - |cp_s k| / cp_rad)))
  · rw [x_node (mem_range.1 hk)]
    --> ⊢ c k * (∑ p ∈ range 200, cp_s k ^ p * a p - f (pw (cp_s k))) ≤ …
    exact (key (series_tail (N.2.2.1 k (mem_range.1 hk)) hb (hs _) 200)).trans_eq (by rw [mul_div_assoc, mul_left_comm])

/-- The same, if `f` is bounded by `exp (t * lin B x)`. -/
def rem' (t : ℝ) (B : ℕ → ℝ) (a b : ℝ) (c : ℕ → ℝ) : ℝ :=
  rem (Real.exp (t * B 0) * (a + b * (t * B 1))) (Real.exp (t * B 0) * b) fun k => c k * Real.exp (t * lin B (cp_x k))

theorem Dom.rule (h : Dom f F) (N : Nodes) {t : ℝ} {B : ℕ → ℝ}
    (hM : ∀ i < cp_d + 1, F (cp_x (cp_nn + i)) ≤ M * Real.exp (t * lin B (cp_x (cp_nn + i)))) (u v : ℝ) (c : ℕ → ℝ) :
    u * f (pw 0) + v * der f ≤ ∑ k ∈ range cp_nn, c k * f (cp_x k) + M * rem' t B u v c := by
  have e x a b : a * Real.exp (t * x) * (Real.exp (-t * x) * b) = a * b := by rw [neg_mul, Real.exp_neg]; /-> ⊢ a * Real.exp (t * x) * ((Real.exp (t * x))⁻¹ * b) = a * b -/ field
  refine le_of_eq_of_le ?_ ((((Dom.exp_mul (-t) B).mul h).diff N (fun i hi => ?_) _ _ _).trans_eq
    (congrArg (· + _) (sum_congr rfl fun k _ => e ..)))
  --> ⊢ u * f (pw 0) + v * der f = Real.exp (t * B 0) * (u + v * (t * B 1)) * (Real.exp (-t * lin B (pw 0)) * f (pw 0)) + Real.exp (t * B 0) * v * der fun x => Real.exp (-t * lin B x) * f x
  · rw [der.eq_1 fun x => _ * f x, (((lin_hasDerivAt N.1 B).const_mul _).exp.fun_mul h.hasDerivAt).deriv, lin_zero]
    --> ⊢ u * f (pw 0) + v * der f = … * (Real.exp (-t * B 0) * f (pw 0)) + Real.exp (t * B 0) * v * (Real.exp (-t * B 0) * (-t * B 1) * f (pw 0) + Real.exp (-t * B 0) * der f)
    linear_combination -e (B 0) u (f (pw 0)) - e (B 0) v (der f)
  --> i : ℕ;  hi : i < cp_d + 1  ⊢ Real.exp (-t * lin B (cp_x (cp_nn + i))) * F (cp_x (cp_nn + i)) ≤ M
  · grw [hM i hi]
    --> ⊢ Real.exp (-t * lin B (cp_x (cp_nn + i))) * (M * Real.exp (t * lin B (cp_x (cp_nn + i)))) ≤ M
    linear_combination e _ M 1

end

end BC.Mix
end

section -- BC.Mix.Core
/-! Perturbation theory for a symmetric matrix with two leading eigenvectors and then a gap. -/

namespace BC.Mix

open Matrix

noncomputable section

variable {ι : Type*} [Fintype ι] {S : Matrix ι ι ℝ} {u v ψ ψ' r r' o d X : ι → ℝ} {a b c θ σ l ℓ n ρ t x s : ℝ}

def len (v : ι → ℝ) : ℝ := ‖WithLp.toLp 2 v‖

theorem len_nonneg (v : ι → ℝ) : 0 ≤ len v := norm_nonneg _

theorem nonneg_of_len (h : len v ≤ a) : 0 ≤ a := (len_nonneg v).trans h

theorem len_eq (v : ι → ℝ) : len v = √(v ⬝ᵥ v) := norm_eq_sqrt_real_inner _

theorem len_sq (v : ι → ℝ) : v ⬝ᵥ v = len v * len v := real_inner_self_eq_norm_mul_norm (WithLp.toLp 2 v)

theorem dot_nonneg (v : ι → ℝ) : 0 ≤ v ⬝ᵥ v := len_sq v ▸ mul_self_nonneg _

theorem abs_dot_le (hu : len u ≤ a) (hv : len v ≤ b) : |u ⬝ᵥ v| ≤ a * b :=
  dotProduct_comm v u ▸ (abs_real_inner_le_norm (WithLp.toLp 2 u) (WithLp.toLp 2 v)).trans
    (mul_le_mul hu hv (len_nonneg v) (nonneg_of_len hu))

theorem dot_le (hu : len u ≤ a) (hv : len v ≤ b) : u ⬝ᵥ v ≤ a * b := le_of_abs_le (abs_dot_le hu hv)

theorem len_add (hu : len u ≤ a) (hv : len v ≤ b) : len (u + v) ≤ a + b := norm_add_le_of_le hu hv

theorem len_sub (hu : len u ≤ a) (hv : len v ≤ b) : len (u - v) ≤ a + b := norm_sub_le_of_le hu hv

theorem len_smul (hc : |c| ≤ a) (hv : len v ≤ b) : len (c • v) ≤ a * b :=
  (norm_smul c (WithLp.toLp 2 v)).trans_le (mul_le_mul hc hv (len_nonneg v) ((abs_nonneg c).trans hc))

theorem len_congr (h : len u ≤ a) (e : v = u) : len v ≤ a := e ▸ h

theorem len_le_sqrt (h : v ⬝ᵥ v ≤ a) : len v ≤ √a := len_eq v ▸ Real.sqrt_le_sqrt h

theorem len_mono (hv : len v ≤ a) (h : ∀ i, |u i| ≤ |v i|) : len u ≤ a :=
  (len_le_sqrt (Finset.sum_le_sum fun i _ => abs_le_iff_mul_self_le.1 (h i))).trans (len_eq v ▸ hv)

theorem len_mul (h0 : 0 ≤ a) (hX : ∀ i, |X i| ≤ a) (hv : len v ≤ b) : len (X * v) ≤ a * b :=
  len_mono (len_smul (abs_of_nonneg h0).le hv) fun i => by
    grw [Pi.mul_apply, Pi.smul_apply, smul_eq_mul, abs_mul, abs_mul, hX, abs_of_nonneg h0]

theorem len_le_of_dot (ha : 0 ≤ a) (h : v ⬝ᵥ v ≤ len v * a) : len v ≤ a :=
  (len_nonneg v).eq_or_lt.elim (· ▸ ha) (le_of_mul_le_mul_left (len_sq v ▸ h))

theorem dot_mul (u X v : ι → ℝ) : u ⬝ᵥ (X * v) = v ⬝ᵥ (X * u) :=
  Finset.sum_congr rfl fun i _ => by simp only [Pi.mul_apply]; ring

theorem le_exp_div {t : ℝ} (ht : 0 < t) (y : ℝ) : y ≤ Real.exp (t * y - 1) / t :=
  (le_div_iff₀' ht).2 (by simpa using Real.add_one_le_exp (t * y - 1))

theorem len_sum {T : Finset ℕ} {c a : ℕ → ℝ} {v : ℕ → ι → ℝ} (h : ∀ i ∈ T, len (v i) ≤ a i) :
    len (∑ i ∈ T, c i • v i) ≤ ∑ i ∈ T, |c i| * a i := by
  rw [len, WithLp.toLp_sum]
  --> ⊢ ‖∑ i ∈ T, WithLp.toLp 2 (c i • v i)‖ ≤ ∑ i ∈ T, |c i| * a i
  exact norm_sum_le_of_le _ fun i hi => len_smul le_rfl (h i hi)

theorem len_abs (h : len v ≤ a) : len (fun i => |v i|) ≤ a := len_mono h fun _ => (abs_abs _).le

theorem len_left (h : u ⬝ᵥ v = 0) (e : r = u + v) (hr : len r ≤ a) : len u ≤ a :=
  len_le_of_dot (nonneg_of_len hr) ((dot_le le_rfl hr).trans_eq' (by rw [e, dotProduct_add, h, add_zero]))

theorem tilt_bound {M : ι → ℝ} (h : 0 ≤ a * s * (t - a * s)) (hv : len (fun i => Real.exp (t * M i) * v i) ≤ b)
    (hu : ∀ i, u i = Real.exp (a * (c + s * M i)) * v i) : u ⬝ᵥ u ≤ Real.exp (a * (c + s * x)) ^ 2 * (v ⬝ᵥ v + (Real.exp (-t * x) * b) ^ 2) := by
  grw [mul_pow, sq b, ← dot_le hv hv]
  --> ⊢ u ⬝ᵥ u ≤ Real.exp (a * (c + s * x)) ^ 2 * (v ⬝ᵥ v + Real.exp (-t * x) ^ 2 * (fun i => Real.exp (t * M i) * v i) ⬝ᵥ fun i => Real.exp (t * M i) * v i)
  simp only [dotProduct, Finset.mul_sum, ← Finset.sum_add_distrib, hu]
  --> ⊢ ∑ x, Real.exp (a * (c + s * M x)) * v x * (Real.exp (a * (c + s * M x)) * v x) ≤ ∑ i, Real.exp (a * (c + s * x)) ^ 2 * (v i * v i + Real.exp (-t * x) ^ 2 * (Real.exp (t * M i) * v i * (Real.exp (t * M i) * v i)))
  refine Finset.sum_le_sum fun i _ => ?_
  --> i : ι;  x✝ : i ∈ Finset.univ
  --> ⊢ Real.exp (a * (c + s * M i)) * v i * (Real.exp (a * (c + s * M i)) * v i) ≤ …
  have : Real.exp (a * (c + s * M i)) ^ 2 ≤ Real.exp (a * (c + s * x)) ^ 2 + Real.exp (a * (c + s * x) + -t * x + t * M i) ^ 2 := by
    obtain h | h := mul_nonneg_iff.1 (show 0 ≤ a * s * (M i - x) * ((t - a * s) * (M i - x)) by linear_combination (M i - x) ^ 2 * h)
    --> h : 0 ≤ a * s * (M i - x) ∧ 0 ≤ (t - a * s) * (M i - x)
    · exact le_add_of_nonneg_of_le (sq_nonneg _) (by gcongr Real.exp ?_ ^ 2; /-> ⊢ a * (c + s * M i) ≤ a * (c + s * x) + -t * x + t * M i -/ linear_combination h.2)
    --> h : a * s * (M i - x) ≤ 0 ∧ (t - a * s) * (M i - x) ≤ 0
    · exact le_add_of_le_of_nonneg (by gcongr Real.exp ?_ ^ 2; linear_combination h.1) (sq_nonneg _)
  rw [Real.exp_add, Real.exp_add] at this
  --> this : Real.exp (a * (c + s * M i)) ^ 2 ≤ Real.exp (a * (c + s * x)) ^ 2 + (Real.exp (a * (c + s * x)) * Real.exp (-t * x) * Real.exp (t * M i)) ^ 2
  linear_combination v i ^ 2 * this

/-- Chernoff's bound. -/
theorem tail_bound {M : ι → ℝ} (ht : 0 < t) (hM : ∀ i, 0 ≤ M i) (hx : |c| ≤ x) (hX : ∀ i, X i = -(M i + c)) (hv : len v ≤ a)
    (h : len (fun i => Real.exp (t * M i) * v i) ≤ b) : len (X * v) ≤ x * a + Real.exp (t * (c - x) - 1) / t * b := by
  have x0 := (abs_nonneg c).trans hx
  --> x0 : 0 ≤ x
  refine len_mono (len_add (len_smul (abs_of_nonneg x0).le (len_abs hv)) (len_smul (abs_of_pos (by positivity)).le (len_abs h)))
    fun i => le_trans ?_ (le_abs_self _)
  --> i : ι
  --> ⊢ |(X * v) i| ≤ ((x • fun i => |v i|) + (Real.exp (t * (c - x) - 1) / t) • fun i => |Real.exp (t * M i) * v i|) i
  simp only [Pi.mul_apply, Pi.add_apply, Pi.smul_apply, smul_eq_mul, abs_mul, Real.abs_exp, ← mul_assoc, ← add_mul, hX, abs_neg]
  --> ⊢ |M i + c| * |v i| ≤ (x + Real.exp (t * (c - x) - 1) / t * Real.exp (t * M i)) * |v i|
  refine mul_le_mul_of_nonneg_right (abs_le'.2 ⟨?_, le_add_of_le_of_nonneg (by linarith only [hM i, neg_le_of_abs_le hx]) (by positivity)⟩) (abs_nonneg _)
  --> ⊢ M i + c ≤ x + Real.exp (t * (c - x) - 1) / t * Real.exp (t * M i)
  rw [div_mul_eq_mul_div, ← Real.exp_add, ← sub_le_iff_le_add']
  --> ⊢ M i + c - x ≤ Real.exp (t * (c - x) - 1 + t * M i) / t
  exact (le_exp_div ht _).trans_eq (congrArg (Real.exp · / _) (by ring))

/-- The commutator of `X` with `S` has norm at most `c`. -/
def Comm (S : Matrix ι ι ℝ) (X : ι → ℝ) (c : ℝ) : Prop := ∀ u v, |v ⬝ᵥ (X * S *ᵥ u) - u ⬝ᵥ (X * S *ᵥ v)| ≤ c * (len u * len v)

theorem comm_of_stagger (ht : 0 < t) (h0 : ∀ i j, 0 ≤ S i j) (hs : ∀ i j, S j i = S i j)
    (h : ∀ v, len (fun i => ∑ j, Real.exp (t * (X i - X j)) * S i j * v j) ≤ c * len v) : Comm S X (2 * (Real.exp (-1) / t) * c) := by
  have k (u v : ι → ℝ) := dot_le le_rfl (h fun i => |v i|) (u := fun i => |u i|)
  --> k : ∀ (u v : ι → ℝ), ((fun i => |u i|) ⬝ᵥ fun i => ∑ j, Real.exp (t * (X i - X j)) * S i j * |v j|) ≤ (len fun i => |u i|) * (c * len fun i => |v i|)
  have e (v : ι → ℝ) : len (fun i => |v i|) = len v := by simp only [len_eq, dotProduct, abs_mul_abs_self]
  simp only [e] at k
  --> k : ∀ (u v : ι → ℝ), … ≤ len u * (c * len v)
  refine fun u v => le_trans ?_ ((mul_le_mul_of_nonneg_left (add_le_add (k v u) (k u v)) (div_pos (Real.exp_pos (-1)) ht).le).trans_eq (by ring))
  --> u v : ι → ℝ
  --> ⊢ |v ⬝ᵥ (X * S *ᵥ u) - u ⬝ᵥ (X * S *ᵥ v)| ≤ Real.exp (-1) / t * (((fun i => |v i|) ⬝ᵥ fun i => ∑ j, Real.exp (t * (X i - X j)) * S i j * |u j|) + (fun i => |u i|) ⬝ᵥ fun i => ∑ j, Real.exp (t * (X i - X j)) * S i j * |v j|)
  simp only [dotProduct, Pi.mul_apply, mulVec, Finset.mul_sum]
  --> ⊢ |∑ x, ∑ i, v x * (X x * (S x i * u i)) - ∑ x, ∑ i, u x * (X x * (S x i * v i))| ≤ Real.exp (-1) / t * (∑ x, ∑ i, |v x| * (Real.exp (t * (X x - X i)) * S x i * |u i|) + ∑ x, ∑ i, |u x| * (Real.exp (t * (X x - X i)) * S x i * |v i|))
  rw [Finset.sum_comm (f := fun i j => u i * _), Finset.sum_comm (f := fun i j => |u i| * _)]
  --> ⊢ |… - ∑ y, ∑ x, u x * (X x * (S x y * v y))| ≤ Real.exp (-1) / t * (… + ∑ y, ∑ x, |u x| * (Real.exp (t * (X x - X y)) * S x y * |v y|))
  simp only [← Finset.sum_sub_distrib, ← Finset.sum_add_distrib, Finset.mul_sum]
  --> ⊢ |∑ x, ∑ x_1, (v x * (X x * (S x x_1 * u x_1)) - u x_1 * (X x_1 * (S x_1 x * v x)))| ≤ ∑ x, ∑ i, Real.exp (-1) / t * (… + |u i| * (Real.exp (t * (X i - X x)) * S i x * |v x|))
  refine norm_sum_le_of_le (E := ℝ) _ fun i _ => norm_sum_le_of_le _ fun j _ => ?_
  --> i : ι;  x✝¹ : i ∈ Finset.univ;  j : ι;  x✝ : j ∈ Finset.univ
  --> ⊢ ‖v i * (X i * (S i j * u j)) - u j * (X j * (S j i * v i))‖ ≤ Real.exp (-1) / t * (|v i| * (Real.exp (t * (X i - X j)) * S i j * |u j|) + |u j| * (Real.exp (t * (X j - X i)) * S j i * |v i|))
  have : |X i - X j| ≤ Real.exp (t * (X i - X j) - 1) / t + Real.exp (t * (X j - X i) - 1) / t := abs_sub_le_iff.2
    ⟨le_add_of_le_of_nonneg (le_exp_div ht _) (by positivity), le_add_of_nonneg_of_le (by positivity) (le_exp_div ht _)⟩
  refine le_of_eq_of_le (congrArg _ ?_) ((norm_mul_le_of_le (α := ℝ) this (le_refl |v i * S i j * u j|)).trans_eq ?_)
  --> ⊢ v i * (X i * (S i j * u j)) - u j * (X j * (S j i * v i)) = (X i - X j) * (v i * S i j * u j)
  all_goals simp only [hs i j, abs_mul, abs_of_nonneg (h0 i j), sub_eq_add_neg _ (1 : ℝ), Real.exp_add]; ring

theorem len_inverse (hθ : θ < 1) (h : len (S *ᵥ v) ≤ θ * len v) (hr : len (S *ᵥ v - v) ≤ a) : len v ≤ a / (1 - θ) :=
  (le_div_iff₀ (sub_pos.2 hθ)).2 (by linear_combination len_congr (len_sub h hr) (sub_sub_cancel ..).symm)

theorem mul_le_abs (c : ℝ) (h : |a| ≤ b) : c * a ≤ |c| * b := le_of_abs_le (norm_mul_le_of_le (le_refl ‖c‖) h)

theorem am_gm (ht : 0 < t) (a b : ℝ) : 2 * a * b ≤ t * a ^ 2 + b ^ 2 / t :=
  sub_le_iff_le_add'.1 ((le_div_iff₀ ht).2 (by linear_combination sq_nonneg (t * a - b)))

/-- `ψ` has the residual `r`, the excited part `d`, and the leading part `o`, which nearly has the eigenvalue `l`. -/
structure Split (S : Matrix ι ι ℝ) (θ σ l t : ℝ) (ψ r o d : ι → ℝ) : Prop where
  symm : ∀ u v, u ⬝ᵥ S *ᵥ v = S *ᵥ u ⬝ᵥ v
  θ0 : 0 ≤ θ
  θ1 : θ < 1
  σ0 : 0 ≤ σ
  eq : ψ = o + d
  res : r = S *ᵥ ψ - ψ
  o0 : d ⬝ᵥ o = 0
  o1 : S *ᵥ d ⬝ᵥ o = 0
  o2 : S *ᵥ S *ᵥ d ⬝ᵥ o = 0
  near : len (l • o - S *ᵥ o) ≤ σ * len o
  rest : len (S *ᵥ d) ≤ θ * len d
  solve : ∃ y, S *ᵥ y - y = S *ᵥ d ∧ len (S *ᵥ y) ≤ θ * len y
  form (w : ι → ℝ) : S *ᵥ w ⬝ᵥ S *ᵥ w ≤ (t ^ 2 + θ ^ 2) * (w ⬝ᵥ w) ∧ ∃ e, |d ⬝ᵥ S *ᵥ w| ≤ θ * len d * e ∧
    ∀ q, ∀ c ≥ 0, c * (θ * e) ^ 2 + q * (w ⬝ᵥ S *ᵥ w) ≤ max (c * θ ^ 2 + |q| * θ) (q * t) * (w ⬝ᵥ w)

theorem split_of (hs : ∀ u v, u ⬝ᵥ S *ᵥ v = S *ᵥ u ⬝ᵥ v) (θ0 : 0 ≤ θ) (θ1 : θ < 1) (hσ : |l - ℓ| ≤ σ) (e0 : S *ᵥ u = l • u) (e1 : S *ᵥ v = ℓ • v)
    (u1 : u ⬝ᵥ u = 1) (v1 : v ⬝ᵥ v = 1) (uv : u ⬝ᵥ v = 0) (rest : ∀ d, d ⬝ᵥ u = 0 ∧ d ⬝ᵥ v = 0 → len (S *ᵥ d) ≤ θ * len d)
    (ho : o = (ψ ⬝ᵥ u) • u + (ψ ⬝ᵥ v) • v) (hr : r = S *ᵥ ψ - ψ) (l0 : 0 ≤ ℓ) (l1 : ℓ ≤ l) (l2 : l ≤ t) : Split S θ σ l t ψ r o (ψ - o) := by
  let V : Submodule ℝ (ι → ℝ) := ⟨⟨⟨{d | d ⬝ᵥ u = 0 ∧ d ⬝ᵥ v = 0}, by simp +contextual⟩, by simp⟩, by simp +contextual⟩
  have cut w : w - ((w ⬝ᵥ u) • u + (w ⬝ᵥ v) • v) ∈ V := by constructor <;> simp [u1, v1, uv, dotProduct_comm v u]
  have hd : ψ - o ∈ V := ho ▸ cut ψ
  have hS {d} (h : d ∈ V) : S *ᵥ d ∈ V := by constructor <;> simp [← hs, e0, e1, h.1, h.2]
  have hV {d} (h : d ∈ V) : d ⬝ᵥ o = 0 := by simp [ho, h.1, h.2]
  have hv : len v ≤ 1 := (len_le_sqrt v1.le).trans_eq Real.sqrt_one
  refine ⟨hs, θ0, θ1, (abs_nonneg _).trans hσ, (add_sub_cancel ..).symm, hr, hV hd, hV (hS hd), hV (hS (hS hd)),
    len_congr ((len_smul hσ (len_smul (abs_dot_le (le_refl (len o)) hv) hv)).trans_eq (by ring)) ?_, rest _ hd, ?solve, fun w => ?_⟩
  --> ⊢ l • o - S *ᵥ o = (l - ℓ) • (o ⬝ᵥ v) • v
  · simp only [ho, mulVec_add, mulVec_smul, e0, e1, add_dotProduct, smul_dotProduct, uv, v1]
    --> ⊢ l • ((ψ ⬝ᵥ u) • u + (ψ ⬝ᵥ v) • v) - ((ψ ⬝ᵥ u) • l • u + (ψ ⬝ᵥ v) • ℓ • v) = (l - ℓ) • ((ψ ⬝ᵥ u) • 0 + (ψ ⬝ᵥ v) • 1) • v
    module
  --> ⊢ ∃ y, S *ᵥ y - y = S *ᵥ (ψ - o) ∧ len (S *ᵥ y) ≤ θ * len y
  obtain ⟨y, hy, e⟩ := (LinearMap.injOn_iff_surjOn (f := S.mulVecLin - 1) fun _ h => sub_mem (hS h) h).1 (fun x hx y hy e => by
    --> x : ι → ℝ;  hx : x ∈ ↑V;  y : ι → ℝ;  hy : y ∈ ↑V;  e : (S.mulVecLin - 1) x = (S.mulVecLin - 1) y
    --> ⊢ x = y
    have : S *ᵥ (x - y) - (x - y) = 0 := (map_sub (S.mulVecLin - 1) x y).trans (sub_eq_zero.2 e)
    simpa [len, sub_eq_zero] using len_inverse (a := 0) θ1 (rest _ (sub_mem hx hy)) (by simp [this, len])) (hS hd)
  --> y : ι → ℝ;  hy : y ∈ ↑V;  e : (S.mulVecLin - 1) y = S *ᵥ (ψ - o)
  exact ⟨y, e, rest y hy⟩
  --> w : ι → ℝ
  --> ⊢ S *ᵥ w ⬝ᵥ S *ᵥ w ≤ (t ^ 2 + θ ^ 2) * w ⬝ᵥ w ∧ ∃ e, |(ψ - o) ⬝ᵥ S *ᵥ w| ≤ θ * len (ψ - o) * e ∧ ∀ (q c : ℝ), c ≥ 0 → c * (θ * e) ^ 2 + q * w ⬝ᵥ S *ᵥ w ≤ max (c * θ ^ 2 + |q| * θ) (q * t) * w ⬝ᵥ w
  obtain ⟨x, y, z, hz, rfl⟩ : ∃ x y : ℝ, ∃ z ∈ V, z + (x • u + y • v) = w := ⟨_, _, _, cut w, sub_add_cancel ..⟩
  --> ⊢ S *ᵥ (z + (x • u + y • v)) ⬝ᵥ S *ᵥ (z + (x • u + y • v)) ≤ (t ^ 2 + θ ^ 2) * (z + (x • u + y • v)) ⬝ᵥ (z + (x • u + y • v)) ∧ ∃ e, |(ψ - o) ⬝ᵥ S *ᵥ (z + (x • u + y • v))| ≤ θ * len (ψ - o) * e ∧ ∀ (q c : ℝ), c ≥ 0 → c * (θ * e) ^ 2 + q * (z + (x • u + y • v)) ⬝ᵥ S *ᵥ (z + (x • u + y • v)) ≤ max (c * θ ^ 2 + |q| * θ) (q * t) * (z + (x • u + y • v)) ⬝ᵥ (z + (x • u + y • v))
  have k := hS hz
  --> k : S *ᵥ z ∈ V
  simp only [mulVec_add, mulVec_smul, e0, e1, add_dotProduct, dotProduct_add, smul_dotProduct, dotProduct_smul, smul_eq_mul, dotProduct_comm v u,
    dotProduct_comm u z, dotProduct_comm v z, dotProduct_comm u (S *ᵥ z), dotProduct_comm v (S *ᵥ z), u1, v1, uv, hz.1, hz.2, k.1, k.2, hd.1, hd.2, mul_zero, add_zero, len_sq z, hs (ψ - o)]
  replace k := rest z hz
  --> k : len (S *ᵥ z) ≤ θ * len z  ⊢ (long)
  refine ⟨by linear_combination dot_le k k + x ^ 2 * pow_le_pow_left₀ (l0.trans l1) l2 2 + y ^ 2 * pow_le_pow_left₀ l0 (l1.trans l2) 2 +
    sq_nonneg (t * len z) + (x ^ 2 + y ^ 2) * sq_nonneg θ, len z, abs_dot_le (rest _ hd) le_rfl, fun q c c0 => ?_⟩
  --> q c : ℝ;  c0 : c ≥ 0
  --> ⊢ c * (θ * len z) ^ 2 + q * (z ⬝ᵥ S *ᵥ z + (x * (l * (0 + x * 1)) + y * (ℓ * (0 + (0 + y * 1))))) ≤ max (c * θ ^ 2 + |q| * θ) (q * t) * (len z * len z + (x * (0 + x * 1) + y * (0 + (0 + y * 1))))
  have m {l} (h0 : 0 ≤ l) (h : l ≤ t) : q * l ≤ max (c * θ ^ 2 + |q| * θ) (q * t) := le_max_iff.2 ((le_total q 0).imp
    (fun h => (mul_nonpos_of_nonpos_of_nonneg h h0).trans (by positivity)) (mul_le_mul_of_nonneg_left h))
  linear_combination x ^ 2 * m (l0.trans l1) l2 + y ^ 2 * m l0 (l1.trans l2) + len z ^ 2 * le_max_left (c * θ ^ 2 + |q| * θ) (q * t) +
    mul_le_abs q (abs_dot_le (le_refl (len z)) k)

namespace Split

variable (P : Split S θ σ l t ψ r o d)
include P

theorem parts : r = S *ᵥ d - d + (S *ᵥ o - o) := by rw [P.res, P.eq, mulVec_add]; /-> ⊢ S *ᵥ o + S *ᵥ d - (o + d) = S *ᵥ d - d + (S *ᵥ o - o) -/ abel

theorem orth : (S *ᵥ d - d) ⬝ᵥ (S *ᵥ o - o) = 0 := by
  simp only [sub_dotProduct, dotProduct_sub, mulVec_sub, P.symm, P.o0, P.o1, P.o2, sub_zero]

theorem top (h : len ψ ≤ a) : len o ≤ a := len_left ((dotProduct_comm ..).trans P.o0) P.eq h

theorem exc (h : len r ≤ a) : len d ≤ a / (1 - θ) := len_inverse P.θ1 P.rest (len_left P.orth P.parts h)

theorem norm : ψ ⬝ᵥ ψ = o ⬝ᵥ o + d ⬝ᵥ d := by simp only [P.eq, add_dotProduct, dotProduct_add, dotProduct_comm o d, P.o0, add_zero, zero_add]

theorem eigenvalue (n0 : 0 < n) (hn : n ≤ o ⬝ᵥ o) (hb : |ψ ⬝ᵥ r| ≤ b) (h : len r ≤ ρ) : |l - 1| ≤ (b + ρ / (1 - θ) * ρ) / n + σ := by
  have h1 := n0.trans_le hn
  --> h1 : 0 < o ⬝ᵥ o
  have h2 := norm_sub_le_of_le (E := ℝ) hb (abs_dot_le (P.exc h) (len_left P.orth P.parts h))
  --> h2 : ‖ψ ⬝ᵥ r - d ⬝ᵥ (S *ᵥ d - d)‖ ≤ b + ρ / (1 - θ) * ρ
  have h3 := norm_add_le_of_le h2 (abs_dot_le le_rfl P.near (u := o))
  --> h3 : ‖ψ ⬝ᵥ r - d ⬝ᵥ (S *ᵥ d - d) + o ⬝ᵥ (l • o - S *ᵥ o)‖ ≤ b + ρ / (1 - θ) * ρ + len o * (σ * len o)
  have := (norm_nonneg _).trans h2
  --> this : 0 ≤ b + ρ / (1 - θ) * ρ
  grw [hn, div_add' _ _ _ h1.ne', le_div_iff₀ h1]
  --> ⊢ |l - 1| * o ⬝ᵥ o ≤ b + ρ / (1 - θ) * ρ + σ * o ⬝ᵥ o
  rw [mul_left_comm, ← len_sq] at h3
  --> h3 : ‖ψ ⬝ᵥ r - d ⬝ᵥ (S *ᵥ d - d) + o ⬝ᵥ (l • o - S *ᵥ o)‖ ≤ b + ρ / (1 - θ) * ρ + σ * o ⬝ᵥ o
  refine le_trans (le_of_eq ((abs_of_pos h1 ▸ abs_mul (l - 1) (o ⬝ᵥ o)).symm.trans (congrArg _ ?_))) h3
  --> ⊢ (l - 1) * o ⬝ᵥ o = ψ ⬝ᵥ r - d ⬝ᵥ (S *ᵥ d - d) + o ⬝ᵥ (l • o - S *ᵥ o)
  simp only [P.parts, P.eq, add_dotProduct, dotProduct_add, dotProduct_sub, dotProduct_smul, smul_eq_mul, dotProduct_comm o d,
    dotProduct_comm o (S *ᵥ d), P.symm d o, P.o0, P.o1]
  --> ⊢ (l - 1) * o ⬝ᵥ o = 0 + d ⬝ᵥ S *ᵥ d - (0 + d ⬝ᵥ d) + (o ⬝ᵥ S *ᵥ o + 0 - (o ⬝ᵥ o + 0)) - (d ⬝ᵥ S *ᵥ d - d ⬝ᵥ d) + (l * o ⬝ᵥ o - o ⬝ᵥ S *ᵥ o)
  ring

theorem odd (h : len ψ ≤ a) : len (l • o - S *ᵥ o) ≤ σ * a := P.near.trans (mul_le_mul_of_nonneg_left (P.top h) P.σ0)

theorem res_top (hl : |l - 1| ≤ ℓ) (h : len ψ ≤ a) : len (S *ᵥ o - o) ≤ ℓ * a + σ * a :=
  len_congr (len_sub (len_smul hl (P.top h)) (P.odd h)) (by module)

theorem identity (h : r' = (1 / 2 : ℝ) • (X * S *ᵥ ψ + S *ᵥ (X * ψ)) + S *ᵥ ψ' - ψ') :
    l * (o ⬝ᵥ (X * o)) = ψ' ⬝ᵥ r + ψ ⬝ᵥ r' - 2 * (d ⬝ᵥ r') +
      (d ⬝ᵥ (X * S *ᵥ d) - (l - 1) * (ψ' ⬝ᵥ ψ + ψ ⬝ᵥ ψ' - (ψ' + ψ') ⬝ᵥ d) + (l • o - S *ᵥ o) ⬝ᵥ (ψ' + ψ' + X * o)) := by
  have : o ⬝ᵥ r' = 1 / 2 * (o ⬝ᵥ (X * S *ᵥ ψ) + S *ᵥ o ⬝ᵥ (X * ψ)) + S *ᵥ o ⬝ᵥ ψ' - o ⬝ᵥ ψ' ∧
      d ⬝ᵥ r' = 1 / 2 * (d ⬝ᵥ (X * S *ᵥ ψ) + S *ᵥ d ⬝ᵥ (X * ψ)) + S *ᵥ d ⬝ᵥ ψ' - d ⬝ᵥ ψ' := by
    simp only [h, ← P.symm, dotProduct_add, dotProduct_sub, dotProduct_smul, smul_eq_mul, and_self]
  simp only [P.res, P.eq, mulVec_add, mul_add, add_dotProduct, dotProduct_add, sub_dotProduct, smul_dotProduct, smul_eq_mul,
    dotProduct_comm ψ', dot_mul (S *ᵥ _)] at this ⊢
  --> this : o ⬝ᵥ r' = 1 / 2 * o ⬝ᵥ (X * S *ᵥ o) + 1 / 2 * o ⬝ᵥ (X * S *ᵥ d) + (1 / 2 * o ⬝ᵥ (X * S *ᵥ o) + 1 / 2 * d ⬝ᵥ (X * S *ᵥ o)) + S *ᵥ o ⬝ᵥ ψ' - o ⬝ᵥ ψ' ∧ d ⬝ᵥ r' = 1 / 2 * d ⬝ᵥ (X * S *ᵥ o) + 1 / 2 * d ⬝ᵥ (X * S *ᵥ d) + (1 / 2 * o ⬝ᵥ (X * S *ᵥ d) + 1 / 2 * d ⬝ᵥ (X * S *ᵥ d)) + S *ᵥ d ⬝ᵥ ψ' - d ⬝ᵥ ψ'
  --> ⊢ l * o ⬝ᵥ (X * o) = S *ᵥ o ⬝ᵥ ψ' + S *ᵥ d ⬝ᵥ ψ' - (o ⬝ᵥ ψ' + d ⬝ᵥ ψ') + (o ⬝ᵥ r' + d ⬝ᵥ r') - 2 * d ⬝ᵥ r' + (d ⬝ᵥ (X * S *ᵥ d) - (l - 1) * (o ⬝ᵥ ψ' + d ⬝ᵥ ψ' + (o ⬝ᵥ ψ' + d ⬝ᵥ ψ') - (d ⬝ᵥ ψ' + d ⬝ᵥ ψ')) + (l * o ⬝ᵥ ψ' - S *ᵥ o ⬝ᵥ ψ' + (l * o ⬝ᵥ ψ' - S *ᵥ o ⬝ᵥ ψ') + (l * o ⬝ᵥ (X * o) - o ⬝ᵥ (X * S *ᵥ o))))
  linear_combination this.2 - this.1

theorem x_term {m p T : ℝ} (hc : Comm S X c) (c0 : 0 ≤ c) (T0 : 0 ≤ T) (m0 : 0 ≤ m) (hX : ∀ i, |X i| ≤ m) (hr : len (X * r) ≤ x * len r + T)
    (hp : len (S *ᵥ o - o) ≤ p) :
    |d ⬝ᵥ (X * S *ᵥ d)| ≤ len (S *ᵥ d) * ((x + c / (1 - θ)) / (1 - θ) * len r) + θ / (1 - θ) * (T + m * p) / (1 - θ) * len r := by
  obtain ⟨y, e, hy⟩ := P.solve
  --> y : ι → ℝ;  e : S *ᵥ y - y = S *ᵥ d;  hy : len (S *ᵥ y) ≤ θ * len y
  replace hy := len_inverse P.θ1 hy (congrArg len e).le
  --> hy : len y ≤ len (S *ᵥ d) / (1 - θ)
  have h1 := sub_pos.2 P.θ1
  --> h1 : 0 < 1 - θ
  have := nonneg_of_len hp
  --> this : 0 ≤ p
  refine le_of_eq_of_le (congrArg _ ?_) ((norm_add_le_of_le (E := ℝ) (hc y d) (abs_dot_le hy (len_sub hr (len_mul m0 hX hp)))).trans ?_)
  --> ⊢ d ⬝ᵥ (X * S *ᵥ d) = d ⬝ᵥ (X * S *ᵥ y) - y ⬝ᵥ (X * S *ᵥ d) + y ⬝ᵥ (X * r - X * (S *ᵥ o - o))
  · simp only [eq_add_of_sub_eq e, P.parts, mul_add, mul_sub, dotProduct_add, dotProduct_sub, dot_mul d X y]
    --> ⊢ d ⬝ᵥ (X * S *ᵥ d) = d ⬝ᵥ (X * S *ᵥ d) + y ⬝ᵥ (X * d) - y ⬝ᵥ (X * S *ᵥ d) + (y ⬝ᵥ (X * S *ᵥ d) - y ⬝ᵥ (X * d) + (y ⬝ᵥ (X * S *ᵥ o) - y ⬝ᵥ (X * o)) - (y ⬝ᵥ (X * S *ᵥ o) - y ⬝ᵥ (X * o)))
    ring
  --> ⊢ c * (len y * len d) + len (S *ᵥ d) / (1 - θ) * (x * len r + T + m * p) ≤ …
  · linear_combination c * mul_le_mul hy (P.exc le_rfl) (len_nonneg _) (nonneg_of_len hy) +
      (T + m * p) / (1 - θ) * P.rest.trans (mul_le_mul_of_nonneg_left (P.exc le_rfl) P.θ0)

theorem quad {μ K p β : ℝ} (hp : len (S *ᵥ o - o) ≤ p)
    (h : 0 < μ * (1 - θ ^ 2) - a - b ∧ (μ - b - β) ^ 2 ≤ (μ * (1 - θ ^ 2) - a - b) * (μ + K - b)) (μ0 : 0 < μ) :
    a * len d ^ 2 + b * len (S *ᵥ d) ^ 2 + 2 * β * (d ⬝ᵥ r) ≤ K * (r ⬝ᵥ r) + |K| * p ^ 2 := by
  have h1 := dot_le P.rest P.rest
  --> h1 : S *ᵥ d ⬝ᵥ S *ᵥ d ≤ θ * len d * (θ * len d)
  have h2 := P.orth
  --> h2 : (S *ᵥ d - d) ⬝ᵥ (S *ᵥ o - o) = 0
  have h3 : d ⬝ᵥ (S *ᵥ o - o) = 0 := by rw [dotProduct_sub, P.symm, P.o0, P.o1, sub_zero]
  obtain ⟨q, e⟩ : ∃ q, S *ᵥ d = d + q := ⟨_, (add_sub_cancel ..).symm⟩
  rw [sq (len _), sq (len _), ← len_sq, ← len_sq, P.parts]
  --> ⊢ a * d ⬝ᵥ d + b * S *ᵥ d ⬝ᵥ S *ᵥ d + 2 * β * d ⬝ᵥ (S *ᵥ d - d + (S *ᵥ o - o)) ≤ K * (S *ᵥ d - d + (S *ᵥ o - o)) ⬝ᵥ (S *ᵥ d - d + (S *ᵥ o - o)) + |K| * p ^ 2
  rw [mul_mul_mul_comm, ← len_sq] at h1
  --> h1 : S *ᵥ d ⬝ᵥ S *ᵥ d ≤ θ * θ * d ⬝ᵥ d
  generalize S *ᵥ o - o = π at *
  --> π : ι → ℝ;  hp : len π ≤ p;  h2 : (S *ᵥ d - d) ⬝ᵥ π = 0;  h3 : d ⬝ᵥ π = 0
  --> ⊢ a * d ⬝ᵥ d + b * S *ᵥ d ⬝ᵥ S *ᵥ d + 2 * β * d ⬝ᵥ (S *ᵥ d - d + π) ≤ K * (S *ᵥ d - d + π) ⬝ᵥ (S *ᵥ d - d + π) + |K| * p ^ 2
  have h4 {A B C : ℝ} (h : 0 < A ∧ B ^ 2 ≤ A * C) : 0 ≤ A * (d ⬝ᵥ d) + 2 * B * (d ⬝ᵥ q) + C * (q ⬝ᵥ q) := by
    have h5 := dot_nonneg (A • d + B • q)
    --> h5 : 0 ≤ (A • d + B • q) ⬝ᵥ (A • d + B • q)
    have := dot_nonneg q
    --> this : 0 ≤ q ⬝ᵥ q
    simp only [add_dotProduct, dotProduct_add, smul_dotProduct, dotProduct_smul, smul_eq_mul, dotProduct_comm q d] at h5
    --> h5 : 0 ≤ A * (A * d ⬝ᵥ d + B * d ⬝ᵥ q) + B * (A * d ⬝ᵥ q + B * q ⬝ᵥ q)
    exact le_of_mul_le_mul_left (by linear_combination h5 + (q ⬝ᵥ q) * h.2) h.1
  simp only [e, add_sub_cancel_left, add_dotProduct, dotProduct_add, dotProduct_comm q d,
    dotProduct_comm π q] at h1 h2 ⊢
  --> h1 : d ⬝ᵥ d + d ⬝ᵥ q + (d ⬝ᵥ q + q ⬝ᵥ q) ≤ θ * θ * d ⬝ᵥ d;  h2 : q ⬝ᵥ π = 0
  --> ⊢ a * d ⬝ᵥ d + b * (d ⬝ᵥ d + d ⬝ᵥ q + (d ⬝ᵥ q + q ⬝ᵥ q)) + 2 * β * (d ⬝ᵥ q + d ⬝ᵥ π) ≤ K * (q ⬝ᵥ q + q ⬝ᵥ π + (q ⬝ᵥ π + π ⬝ᵥ π)) + |K| * p ^ 2
  rw [h2, h3]
  --> ⊢ … + 2 * β * (d ⬝ᵥ q + 0) ≤ K * (q ⬝ᵥ q + 0 + (0 + π ⬝ᵥ π)) + |K| * p ^ 2
  linear_combination h4 h + μ * h1 + mul_le_mul (neg_le_abs K) (dot_le hp hp) (dot_nonneg π) (abs_nonneg _)

theorem crude {m : ℝ} (m0 : 0 ≤ m) (hX : ∀ i, |X i| ≤ m) (h : len ψ ≤ a) (hd : len d ≤ b) (hc : len (X * ψ) ≤ c) :
    -(o ⬝ᵥ (X * o)) ≤ (a + 2 * b) * c + b * (m * b) := by
  simp only [eq_sub_of_add_eq P.eq.symm, mul_sub, sub_dotProduct, dotProduct_sub, dot_mul ψ X d]
  --> ⊢ -(ψ ⬝ᵥ (X * ψ) - d ⬝ᵥ (X * ψ) - (d ⬝ᵥ (X * ψ) - d ⬝ᵥ (X * d))) ≤ (a + 2 * b) * c + b * (m * b)
  linear_combination neg_le_of_abs_le (abs_dot_le h hc) + 2 * dot_le hd hc + neg_le_of_abs_le (abs_dot_le hd (len_mul m0 hX hd))

end Split

/-- From the expectation `E` in `x Ω₀ + y Ω₁` to the matrix element `m`. -/
theorem solve_m {y m m' E φ ε : ℝ} (hm : 0 ≤ m) (m1 : m ≤ 1) (hε : |ε| = 1) (h0 : 0 < n) (hn : n ≤ x ^ 2 + y ^ 2) (hc : x ^ 2 + y ^ 2 ≤ c)
    (hφ : |x ^ 2 - y ^ 2| ≤ φ) (hl : |l - 1| ≤ ℓ) (l1 : ℓ < 1) (e : E = 2 * x * y * m - (x ^ 2 + y ^ 2) * m') (ha : ε * (l * E) ≤ a) (hb : -E ≤ b)
    (b0 : 0 ≤ b) (h9 : 0 < m' - b / n) (ht : t = a + (1 + ℓ) * (φ ^ 2 / n)) :
    m' - b / n ≤ m ∧ ε * (m - m') ≤ max (t / ((1 - ℓ) * n)) (t / ((1 + ℓ) * c)) := by
  subst e
  --> ha : ε * (l * (2 * x * y * m - (x ^ 2 + y ^ 2) * m')) ≤ a
  --> hb : -(2 * x * y * m - (x ^ 2 + y ^ 2) * m') ≤ b
  have n0 := h0.trans_le hn
  --> n0 : 0 < x ^ 2 + y ^ 2
  have k1 := two_mul_le_add_sq x y
  --> k1 : 2 * x * y ≤ x ^ 2 + y ^ 2
  have b1 : b ≤ (x ^ 2 + y ^ 2) * (b / n) := by grw [← hn, mul_div_cancel₀ _ h0.ne']
  have b2 : (x ^ 2 + y ^ 2) * (m' - b / n) ≤ 2 * x * y * m := by linear_combination hb + b1
  have k0 := pos_of_mul_pos_left ((mul_pos n0 h9).trans_le b2) hm
  --> k0 : 0 < 2 * x * y
  have k2 : x ^ 2 + y ^ 2 - 2 * x * y ≤ φ ^ 2 / n := (le_div_iff₀ h0).2 (by
    --> ⊢ (x ^ 2 + y ^ 2 - 2 * x * y) * n ≤ φ ^ 2
    linear_combination sq_le_sq' (abs_le.1 hφ).1 (abs_le.1 hφ).2 + (x - y) ^ 2 * (hn + k0.le))
  have l2 := sub_le_of_abs_sub_le_left hl
  --> l2 : 1 - ℓ ≤ l
  have l3 := sub_le_iff_le_add'.1 (le_of_abs_le hl)
  --> l3 : l ≤ 1 + ℓ
  have l4 := sub_pos.2 l1
  --> l4 : 0 < 1 - ℓ
  have l0 := l4.trans_le l2
  --> l0 : 0 < l
  have k3 := sub_nonneg.2 k1
  --> k3 : 0 ≤ x ^ 2 + y ^ 2 - 2 * x * y
  have k4 : ε * (m - m') * (l * (x ^ 2 + y ^ 2)) ≤ t := by
    linear_combination ha - ht + mul_le_mul l3 k2 k3 (l0.le.trans l3) + l * (x ^ 2 + y ^ 2 - 2 * x * y) * mul_le_one₀ (le_of_abs_le hε.le) hm m1
  refine ⟨le_of_mul_le_mul_left (b2.trans (mul_le_mul_of_nonneg_right k1 hm)) n0, le_max_iff.2 ((le_total 0 (ε * (m - m'))).imp
    (fun h => (le_div_iff₀ (mul_pos l4 h0)).2 (k4.trans' (by gcongr))) fun h => ?_)⟩
  --> h : ε * (m - m') ≤ 0  ⊢ ε * (m - m') ≤ t / ((1 + ℓ) * c)
  exact (le_div_iff₀ (mul_pos (l0.trans_le l3) (n0.trans_le hc))).2 (k4.trans' (mul_le_mul_of_nonpos_left (mul_le_mul l3 hc n0.le (l0.le.trans l3)) h))

end

end BC.Mix
end

section -- BC.Mix.Family
/-! The trial vector and its residual along the path, and what each group of instances says about them. -/

namespace BC.Mix

open Real Finset Matrix Numerics

noncomputable section

abbrev Conf := Layer cp_a cp_n

def op (x : ℕ → ℝ) : Matrix Conf Conf ℝ := exp (-dv_N * lin (dv_poly 0) x) • gas (lin cp_lh x)

def base (b : ℕ) (x : ℕ → ℝ) : Cap (Fin (cp_dim b 0 0)) (Fin (cp_dim b 0 1)) :=
  ⟨(raw 0 b 0).spin, fun i j => exp (lin (cp_log b 0 i j) x), fun i j => exp (lin (cp_log b 1 i j) x), fun i j => exp (lin (cp_log b 2 i j) x)⟩

def chain (b : ℕ) (x : ℕ → ℝ) : ℕ → Conf → ℝ
  | 0 => exp (-dv_N * lin (dv_poly (2 + b)) x) • (base b x).vec _ _
  | j + 1 => op x *ᵥ chain b x j

def vect (c : ℕ) (x : ℕ → ℝ) : Conf → ℝ := chain (c % cp_nb) x (c / cp_nb)

def mix (t : ℕ) (x : ℕ → ℝ) : Conf → ℝ := ∑ c ∈ range cp_nc, dv_mix t c • vect c x

def gram (r : ℕ) (x : ℕ → ℝ) : ℝ := vect (r / cp_nc) x ⬝ᵥ vect (r % cp_nc) x

def mom (j : ℕ) (x : ℕ → ℝ) : ℝ := mix (j / 2) x ⬝ᵥ mix ((j + 1) / 2) x

def dmix (t : ℕ) (σ : Conf) : ℝ := der (mix t · σ)

def obs (σ : Conf) : ℝ := layerMag σ - dv_N * dv_m

def gauge (s : ℝ) (x : ℕ → ℝ) (σ : Conf) : ℝ := exp (s * (dv_N * (lin (dv_poly 0) x - dv_poly 0 0) + lin cp_lh x * (dv_N - layerMag σ)))

structure Hyp : Prop where
  cap : Num.Facts
  num : Der.Num.Facts
  seeds : Seeds
  stagger : Stagger
  totals : Totals

variable {a n k c e g t : ℕ} {x : ℕ → ℝ}

theorem S3_nonneg (σ τ : Layer a n) : 0 ≤ Rot.S3 a n σ τ := by
  simp only [Rot.S3, transfer, of_apply, Rot.diagV, ringV, B0]
  --> ⊢ 0 ≤ (√(Rot.diagW w0 B0 a n σ) * ∏ i, (∏ i_1, rexp (2 / 3 * (sp (σ i i_1) * sp (τ i.rev i_1)))) * ∏ i_1, rexp (2 / 3 * (sp (σ ((finRotate a) i) i_1) * sp (τ i.rev i_1)))) * √(Rot.diagW w0 B0 a n τ)
  positivity

theorem S3_symm (σ τ : Layer a n) : Rot.S3 a n τ σ = Rot.S3 a n σ τ := by
  have h := psd_symm (ringV_psd rp0.psd n)
  --> h : ∀ (s t : Fin n → Fin 3), ringV B0 n s t = ringV B0 n t s
  have : Rot.diagV B0 a n τ σ = Rot.diagV B0 a n σ τ := by
    simp only [Rot.diagV, prod_mul_distrib, h (τ _)]
    --> ⊢ (∏ x, ringV B0 n (σ x.rev) (τ x)) * ∏ x, ringV B0 n (σ x.rev) (τ ((finRotate a) x)) = (∏ x, ringV B0 n (σ x) (τ x.rev)) * ∏ x, ringV B0 n (σ ((finRotate a) x)) (τ x.rev)
    refine congrArg₂ _ (Fintype.prod_equiv Fin.revPerm _ _ fun i => ?_) (Fintype.prod_equiv ((finRotate a).trans Fin.revPerm) _ _ fun i => ?_) <;>
      simp only [Equiv.trans_apply, Fin.revPerm_apply, Fin.rev_rev, rotate_rev]
  simp only [Rot.S3, transfer, of_apply, this]
  --> ⊢ √(Rot.diagW w0 B0 a n τ) * Rot.diagV B0 a n σ τ * √(Rot.diagW w0 B0 a n σ) = √(Rot.diagW w0 B0 a n σ) * Rot.diagV B0 a n σ τ * √(Rot.diagW w0 B0 a n τ)
  ring

theorem op_apply (σ τ : Conf) :
    op x σ τ = exp (-dv_N * lin (dv_poly 0) x) * exp (((layerMag σ + layerMag τ) / 2 - dv_N) * lin cp_lh x) * (exp (-dv_N) * Rot.S3 _ _ σ τ) := by
  rw [op, Matrix.smul_apply, gas, of_apply, mul_right_comm, tilt, tilt, ← exp_add, mul_assoc (exp (-dv_N * _)), dv_N, smul_eq_mul]
  --> ⊢ rexp (-(↑cp_a * ↑cp_n) * lin (dv_poly 0) x) * (rexp (-lin cp_lh x / 2 * (↑cp_a * ↑cp_n - layerMag σ) + -lin cp_lh x / 2 * (↑cp_a * ↑cp_n - layerMag τ)) * (rexp (-(↑cp_a * ↑cp_n)) * Rot.S3 cp_a cp_n σ τ)) = rexp (-(↑cp_a * ↑cp_n) * lin (dv_poly 0) x) * (rexp (((layerMag σ + layerMag τ) / 2 - ↑cp_a * ↑cp_n) * lin cp_lh x) * (rexp (-(↑cp_a * ↑cp_n)) * Rot.S3 cp_a cp_n σ τ))
  congr 3
  --> ⊢ … + … = … * lin cp_lh x
  ring

theorem op_symm (σ τ : Conf) : op x τ σ = op x σ τ := by rw [op_apply, op_apply, S3_symm, add_comm]

theorem op_dot (u v : Conf → ℝ) : u ⬝ᵥ op x *ᵥ v = op x *ᵥ u ⬝ᵥ v := by
  rw [dotProduct_mulVec, ← mulVec_transpose, IsSymm.ext op_symm]

theorem cap_eq : (cap k c).vec _ _ = exp (dv_N * dv_norm k c) • vect c (cp_x k) := by
  rw [cap_vec, vect, dv_norm]
  --> ⊢ (raw k (c % cp_nb) (c / cp_nb)).vec cp_a cp_n = rexp (dv_N * (dv_lin (2 + c % cp_nb) k + ↑(c / cp_nb) * dv_lin 0 k)) • chain (c % cp_nb) (cp_x k) (c / cp_nb)
  have e i : lin (dv_poly i) (cp_x k) = dv_lin i k := rfl
  induction c / cp_nb with
  | zero =>
    --> ⊢ (raw k (c % cp_nb) 0).vec cp_a cp_n = rexp (dv_N * (dv_lin (2 + c % cp_nb) k + ↑0 * dv_lin 0 k)) • chain (c % cp_nb) (cp_x k) 0
    rw [chain, smul_smul, ← exp_add, e, Nat.cast_zero, zero_mul, add_zero, neg_mul, add_neg_cancel, exp_zero, one_smul, raw]
    --> ⊢ { spin := fun x => ⟨cp_sp (c % cp_nb) 0 ↑x, ⋯⟩, Ye := fun x1 x2 => cp_rec k (c % cp_nb) 0 0 ↑x1 ↑x2, Z := fun x1 x2 => cp_rec k (c % cp_nb) 0 1 ↑x1 ↑x2, Yo := fun x1 x2 => cp_rec k (c % cp_nb) 0 2 ↑x1 ↑x2 }.vec cp_a cp_n = (base (c % cp_nb) (cp_x k)).vec cp_a cp_n
    unfold cp_rec
    rfl
  | succ j ih =>
    --> j : ℕ
    --> ih : (raw k (c % cp_nb) j).vec cp_a cp_n = rexp (dv_N * (dv_lin (2 + c % cp_nb) k + ↑j * dv_lin 0 k)) • chain (c % cp_nb) (cp_x k) j
    --> ⊢ (raw k (c % cp_nb) (j + 1)).vec cp_a cp_n = rexp (dv_N * (dv_lin (2 + c % cp_nb) k + ↑(j + 1) * dv_lin 0 k)) • chain (c % cp_nb) (cp_x k) (j + 1)
    rw [raw_succ, ih, chain, op, mulVec_smul, smul_mulVec, smul_smul, ← exp_add, e, Nat.cast_succ]
    --> ⊢ rexp (dv_N * (dv_lin (2 + c % cp_nb) k + ↑j * dv_lin 0 k)) • gas (∑ p ∈ range (cp_d + 1), cp_lh p * cp_x k p) *ᵥ chain (c % cp_nb) (cp_x k) j = rexp (dv_N * (dv_lin (2 + c % cp_nb) k + (↑j + 1) * dv_lin 0 k) + -dv_N * dv_lin 0 k) • gas (lin cp_lh (cp_x k)) *ᵥ chain (c % cp_nb) (cp_x k) j
    exact congrArg (exp · • _) (by ring)

theorem Hyp.seed (H : Hyp) (hk : k < cp_np) (ht : t < 2) (h : cp_nn ≤ k ∨ k < t * cp_nv) (hc : c < cp_nc) :
    len (tilt (t * cp_t k) * vect c (cp_x k)) ≤ dv_size k c t := by
  have h := len_smul (abs_exp (-(dv_N * dv_norm k c))).le (len_le_sqrt ((Cap.slab_eq ..).ge.trans (H.seeds k hk t ht h c hc)))
  --> h : len (rexp (-(dv_N * dv_norm k c)) • ((Mix.cap k c).tilt (↑t * cp_t k)).vec cp_a cp_n) ≤ rexp (-(dv_N * dv_norm k c)) * √(rexp (↑cp_a * ↑cp_n * cp_bound k c t))
  simp only [Cap.tilt_vec, cap_eq, mul_smul_comm, smul_smul, ← exp_half, ← exp_add, neg_add_cancel, exp_zero, one_smul] at h
  --> h : len (tilt (↑t * cp_t k) * vect c (cp_x k)) ≤ rexp (-(dv_N * dv_norm k c) + ↑cp_a * ↑cp_n * cp_bound k c t / 2)
  exact h.trans_eq (congrArg _ (by rw [dv_N]; /-> ⊢ -(↑cp_a * ↑cp_n * dv_norm k c) + ↑cp_a * ↑cp_n * cp_bound k c t / 2 = ↑cp_a * ↑cp_n * (cp_bound k c t / 2 - dv_norm k c) -/ ring))

theorem Hyp.tilted (H : Hyp) (hk : k < cp_nn) (hv : k < cp_nv) (t : ℕ) : len (tilt (cp_t k) * mix t (cp_x k)) ≤ dv_tilted k t :=
  len_congr (len_sum fun c hc => H.seed (Nat.lt_add_right _ hk) one_lt_two (by omega) (mem_range.1 hc))
    (by simp only [mix, mul_sum, mul_smul_comm, Nat.cast_one, one_mul])

theorem Hyp.vertex (H : Hyp) (hc : c < cp_nc) (hk : k < cp_d + 1) (ht : t < 2) :
    len (gauge (t / 2) (cp_x (cp_nn + k)) * vect c (cp_x (cp_nn + k))) ≤ exp (lin (dv_poly 1) (cp_x (cp_nn + k))) := by
  refine len_congr ((len_smul (abs_exp _).le (H.seed (Nat.add_lt_add_left hk _) ht (.inl le_self_add) hc)).trans (H.num.2.2.1 c hc k hk t ht)) (funext fun σ => ?_)
  --> σ : Conf
  --> ⊢ … σ = (rexp (↑t / 2 * dv_shift (cp_nn + k)) • (tilt (↑t * cp_t (cp_nn + k)) * vect c (cp_x (cp_nn + k)))) σ
  simp only [Pi.smul_apply, Pi.mul_apply, smul_eq_mul, gauge, tilt, ← mul_assoc, ← exp_add, cp_t, if_neg (Nat.le_add_right ..).not_gt, dv_shift, dv_lin, lin, cp_h, dv_N]
  exact congrArg (exp · * _) (by ring)

theorem gauge_zero : gauge 0 x = 1 := funext fun _ => (congrArg _ (zero_mul _)).trans exp_zero

theorem Hyp.gauge_origin (H : Hyp) (s : ℝ) : gauge s (pw 0) = 1 := funext fun _ => by simp [gauge, lin_zero, H.num.2.1.1]

theorem Hyp.gauge_op (H : Hyp) (v : Conf → ℝ) : gauge (1 / 2) x * op x *ᵥ v = op (pw 0) *ᵥ (gauge (-1 / 2) x * v) := by
  refine funext fun σ => (mul_sum ..).trans (sum_congr rfl fun τ _ => ?_)
  --> σ τ : Conf;  x✝ : τ ∈ univ
  --> ⊢ gauge (1 / 2) x σ * ((fun j => op x σ j) τ * v τ) = (fun j => op (pw 0) σ j) τ * (gauge (-1 / 2) x * v) τ
  simp only [Pi.mul_apply, op_apply, gauge, lin_zero, H.num.2.1.1, ← mul_assoc, mul_right_comm _ (Rot.S3 _ _ σ τ), ← exp_add]
  --> ⊢ rexp (1 / 2 * (dv_N * (lin (dv_poly 0) x - dv_poly 0 0) + lin cp_lh x * (dv_N - layerMag σ)) + (-dv_N * lin (dv_poly 0) x + ((layerMag σ + layerMag τ) / 2 - dv_N) * lin cp_lh x + -dv_N)) * v τ * Rot.S3 cp_a cp_n σ τ = rexp (-dv_N * dv_poly 0 0 + ((layerMag σ + layerMag τ) / 2 - dv_N) * 0 + -dv_N + -1 / 2 * (dv_N * (lin (dv_poly 0) x - dv_poly 0 0) + lin cp_lh x * (dv_N - layerMag τ))) * v τ * Rot.S3 cp_a cp_n σ τ
  exact congrArg (exp · * _ * _) (by ring)

theorem chain_dot (b c i j : ℕ) : chain b x i ⬝ᵥ chain c x j = chain b x 0 ⬝ᵥ chain c x (i + j) := by
  induction i generalizing j with
  --> ⊢ chain b x 0 ⬝ᵥ chain c x j = chain b x 0 ⬝ᵥ chain c x (0 + j)
  | zero => rw [zero_add]
  --> ih : ∀ (j : ℕ), chain b x i ⬝ᵥ chain c x j = chain b x 0 ⬝ᵥ chain c x (i + j)
  --> ⊢ chain b x (i + 1) ⬝ᵥ chain c x j = chain b x 0 ⬝ᵥ chain c x (i + 1 + j)
  | succ i ih => rw [chain.eq_2, ← op_dot, ← chain.eq_2, ih, add_right_comm, add_assoc]

theorem Hyp.mom_eq (H : Hyp) (j : ℕ) (x : ℕ → ℝ) : mom j x = ∑ r ∈ range (cp_nc * cp_nc), dv_quad j r * gram r x := by
  rw [mom, mix, sum_dotProduct]
  --> ⊢ ∑ i ∈ range cp_nc, dv_mix (j / 2) i • vect i x ⬝ᵥ mix ((j + 1) / 2) x = …
  simp only [mix, dv_quad, dotProduct_sum, sum_mul, ite_mul, zero_mul, sum_comm (s := range (cp_nc * cp_nc)), sum_ite_eq, mem_range]
  --> ⊢ ∑ i ∈ range cp_nc, ∑ i_1 ∈ range cp_nc, dv_mix (j / 2) i • vect i x ⬝ᵥ dv_mix ((j + 1) / 2) i_1 • vect i_1 x = ∑ x_1 ∈ range cp_nc, ∑ x_2 ∈ range cp_nc, if dv_rep x_1 x_2 < cp_nc * cp_nc then dv_mix (j / 2) x_1 * dv_mix ((j + 1) / 2) x_2 * gram (dv_rep x_1 x_2) x else 0
  refine sum_congr rfl fun c hc => sum_congr rfl fun e he => ?_
  --> c : ℕ;  hc : c ∈ range cp_nc;  e : ℕ;  he : e ∈ range cp_nc
  --> ⊢ dv_mix (j / 2) c • vect c x ⬝ᵥ dv_mix ((j + 1) / 2) e • vect e x = if dv_rep c e < cp_nc * cp_nc then dv_mix (j / 2) c * dv_mix ((j + 1) / 2) e * gram (dv_rep c e) x else 0
  obtain ⟨h1, h2, h3⟩ := H.num.2.2.2.1 c (mem_range.1 hc) e (mem_range.1 he)
  --> h1 : dv_rep c e < cp_nc * cp_nc
  --> h2 : dv_rep c e / cp_nc / cp_nb + dv_rep c e % cp_nc / cp_nb = c / cp_nb + e / cp_nb
  --> h3 : dv_rep c e / cp_nc % cp_nb = c % cp_nb ∧ dv_rep c e % cp_nc % cp_nb = e % cp_nb ∨ dv_rep c e / cp_nc % cp_nb = e % cp_nb ∧ dv_rep c e % cp_nc % cp_nb = c % cp_nb
  rw [if_pos h1, smul_dotProduct, dotProduct_smul, smul_smul, gram]
  --> ⊢ (dv_mix (j / 2) c * dv_mix ((j + 1) / 2) e) • (vect c x ⬝ᵥ vect e x) = … * vect (dv_rep c e / cp_nc) x ⬝ᵥ vect (dv_rep c e % cp_nc) x
  refine congrArg _ ((chain_dot ..).trans ?_)
  --> ⊢ chain (c % cp_nb) x 0 ⬝ᵥ chain (e % cp_nb) x (c / cp_nb + e / cp_nb) = …
  rcases h3 with h | h
  --> h : dv_rep c e / cp_nc % cp_nb = c % cp_nb ∧ dv_rep c e % cp_nc % cp_nb = e % cp_nb
  · rw [← h.1, ← h.2, ← h2]
    --> ⊢ chain (dv_rep c e / cp_nc % cp_nb) x 0 ⬝ᵥ chain (dv_rep c e % cp_nc % cp_nb) x (dv_rep c e / cp_nc / cp_nb + dv_rep c e % cp_nc / cp_nb) = …
    exact (chain_dot ..).symm
  --> h : dv_rep c e / cp_nc % cp_nb = e % cp_nb ∧ dv_rep c e % cp_nc % cp_nb = c % cp_nb
  · rw [← h.1, ← h.2, ← h2, add_comm]
    --> ⊢ chain (dv_rep c e % cp_nc % cp_nb) x 0 ⬝ᵥ chain (dv_rep c e / cp_nc % cp_nb) x (dv_rep c e % cp_nc / cp_nb + dv_rep c e / cp_nc / cp_nb) = …
    exact (chain_dot ..).symm.trans (dotProduct_comm ..)

theorem dom_vect (c : ℕ) (σ : Conf) : Dom (vect c · σ) (vect c · σ) := by
  unfold vect
  --> ⊢ Dom (fun x => chain (c % cp_nb) x (c / cp_nb) σ) fun x => chain (c % cp_nb) x (c / cp_nb) σ
  induction c / cp_nb generalizing σ with
  | zero =>
    --> ⊢ Dom (fun x => chain (c % cp_nb) x 0 σ) fun x => chain (c % cp_nb) x 0 σ
    refine .mul (.exp_mul _ _) (.sum {τ : Fin _ → Fin _ → _ | (fun i y => (raw 0 (c % cp_nb) 0).spin (τ i y)) = σ} fun _ => ?_)
    --> x✝ : Fin cp_a → Fin cp_n → Fin (cp_dim (c % cp_nb) 0 0)  ⊢ (long)
    exact .sum _ fun _ => .prod _ fun _ => .prod _ fun _ => .mul (.mul (.mul (.exp _) (.exp _)) (.exp _)) (.exp _)
  | succ j ih =>
    --> j : ℕ;  ih : ∀ (σ : Conf), Dom (fun x => chain (c % cp_nb) x j σ) fun x => chain (c % cp_nb) x j σ
    --> ⊢ Dom (fun x => chain (c % cp_nb) x (j + 1) σ) fun x => chain (c % cp_nb) x (j + 1) σ
    simp only [chain, mulVec, op_apply]
    --> ⊢ Dom (fun x => (fun j => rexp (-dv_N * lin (dv_poly 0) x) * rexp (((layerMag σ + layerMag j) / 2 - dv_N) * lin cp_lh x) * (rexp (-dv_N) * Rot.S3 cp_a cp_n σ j)) ⬝ᵥ chain (c % cp_nb) x j) fun x => (fun j => rexp (-dv_N * lin (dv_poly 0) x) * rexp (((layerMag σ + layerMag j) / 2 - dv_N) * lin cp_lh x) * (rexp (-dv_N) * Rot.S3 cp_a cp_n σ j)) ⬝ᵥ chain (c % cp_nb) x j
    exact .sum _ fun _ => .mul (.mul (.mul (.exp_mul _ _) (.exp_mul _ _)) (.nonneg (mul_nonneg (exp_nonneg _) (S3_nonneg ..)))) (ih _)

theorem dom_gram (r : ℕ) : Dom (gram r) (gram r) := .sum _ fun σ => .mul (dom_vect _ σ) (dom_vect _ σ)

theorem dom_mix (t : ℕ) (σ : Conf) : Dom (mix t · σ) fun x => (∑ c ∈ range cp_nc, |dv_mix t c| • vect c x) σ := by
  simp only [mix, Finset.sum_apply]
  --> ⊢ Dom (fun x => ∑ c ∈ range cp_nc, (dv_mix t c • vect c x) σ) fun x => ∑ c ∈ range cp_nc, (|dv_mix t c| • vect c x) σ
  exact .sum _ fun _ => .mul (.const le_rfl) (dom_vect _ _)

theorem dom_gauge (s : ℝ) (σ : Conf) : Dom (gauge s · σ) (gauge s · σ) := by
  simp only [gauge, mul_comm (lin ..), sub_eq_add_neg (lin ..), mul_add, ← mul_assoc, exp_add]
  --> ⊢ Dom (fun x => rexp (s * dv_N * lin (dv_poly 0) x) * rexp (s * dv_N * -dv_poly 0 0) * rexp (s * (dv_N - layerMag σ) * lin cp_lh x)) fun x => rexp (s * dv_N * lin (dv_poly 0) x) * rexp (s * dv_N * -dv_poly 0 0) * rexp (s * (dv_N - layerMag σ) * lin cp_lh x)
  exact .mul (.mul (.exp_mul ..) (.nonneg (exp_nonneg _))) (.exp_mul ..)

theorem hasDerivAt_dot {f g : ℝ → Conf → ℝ} {f' g' : Conf → ℝ} (hf : ∀ σ, HasDerivAt (f · σ) (f' σ) 0)
    (hg : ∀ σ, HasDerivAt (g · σ) (g' σ) 0) : HasDerivAt (fun s => f s ⬝ᵥ g s) (f' ⬝ᵥ g 0 + f 0 ⬝ᵥ g') 0 :=
  (HasDerivAt.fun_sum fun σ _ => (hf σ).fun_mul (hg σ)).congr_deriv sum_add_distrib

theorem der_mom (j : ℕ) : der (mom j) = dmix (j / 2) ⬝ᵥ mix ((j + 1) / 2) (pw 0) + mix (j / 2) (pw 0) ⬝ᵥ dmix ((j + 1) / 2) :=
  (hasDerivAt_dot (fun σ => (dom_mix _ σ).hasDerivAt) fun σ => (dom_mix _ σ).hasDerivAt).deriv

theorem rem_eq (g r : ℕ) : dv_rem g r = rem' (2 - g / 8 : ℕ) (dv_poly 1) (dv_of g r 0) (dv_of g r 6) (dv_c g r) := rfl

theorem Hyp.instance (H : Hyp) {i : ℕ} (hi : i < cp_ni) :
    ∑ k ∈ range cp_nn, ∑ r ∈ range (cp_nc * cp_nc), (if cp_node i = k ∧ cp_cap i 0 * cp_nc + cp_cap i 1 = r then
      if cp_group i = g then cp_weight i * exp (dv_N * (dv_norm k (cp_cap i 0) + dv_norm k (cp_cap i 1) - cp_f i)) else 0 else 0) * gram r (cp_x k) =
    if cp_group i = g then cp_weight i * (Zi i cp_a cp_n * exp (-(cp_a * cp_n) * cp_f i)) else 0 := by
  obtain ⟨hk, hc⟩ := H.cap.2.1 i hi
  --> hk : cp_node i < cp_nn;  hc : ∀ t < 2, cp_cap i t < cp_nc
  have h1 := hc 1 one_lt_two
  --> h1 : cp_cap i 1 < cp_nc
  simp only [ite_and, ite_mul, zero_mul, sum_ite_irrel, sum_const_zero, sum_ite_eq, mem_range, if_pos hk]
  --> ⊢ (if cp_cap i 0 * cp_nc + cp_cap i 1 < cp_nc * cp_nc then if cp_group i = g then cp_weight i * rexp (dv_N * (dv_norm (cp_node i) (cp_cap i 0) + dv_norm (cp_node i) (cp_cap i 1) - cp_f i)) * gram (cp_cap i 0 * cp_nc + cp_cap i 1) (cp_x (cp_node i)) else 0 else 0) = …
  rw [if_pos (mul_comm cp_nc (cp_cap i 0) ▸ Nat.mul_add_lt_mul_of_lt_of_lt (hc 0 two_pos) h1), gram, Nat.mul_add_mod_of_lt h1, add_comm _ (cp_cap i 1),
    Nat.add_mul_div_right _ _ h1.pos, Nat.div_eq_of_lt h1, zero_add, Zi, Cap.slab_eq, cap_eq, cap_eq, ← dv_N]
  --> ⊢ (if cp_group i = g then … * vect (cp_cap i 0) (cp_x (cp_node i)) ⬝ᵥ vect (cp_cap i 1) (cp_x (cp_node i)) else 0) = if cp_group i = g then cp_weight i * (rexp (dv_N * dv_norm (cp_node i) (cp_cap i 0)) • vect (cp_cap i 0) (cp_x (cp_node i)) ⬝ᵥ rexp (dv_N * dv_norm (cp_node i) (cp_cap i 1)) • vect (cp_cap i 1) (cp_x (cp_node i)) * rexp (-dv_N * cp_f i)) else 0
  simp only [smul_dotProduct, dotProduct_smul, smul_eq_mul, sub_eq_add_neg, mul_add, exp_add, neg_mul_comm]
  --> ⊢ (if cp_group i = g then cp_weight i * (… * … * rexp (dv_N * -cp_f i)) * vect (cp_cap i 0) (cp_x (cp_node i)) ⬝ᵥ … else 0) = if cp_group i = g then cp_weight i * (rexp (dv_N * dv_norm (cp_node i) (cp_cap i 1)) * (rexp (dv_N * dv_norm (cp_node i) (cp_cap i 0)) * vect (cp_cap i 0) (cp_x (cp_node i)) ⬝ᵥ vect (cp_cap i 1) (cp_x (cp_node i))) * rexp (dv_N * -cp_f i)) else 0
  exact if_congr .rfl (by ring) rfl

theorem Hyp.goal (H : Hyp) (g : ℕ) (hg : g < 8) :
    ∑ j ∈ range 6, dv_goal g (0 + j) * mom j (pw 0) + ∑ j ∈ range 6, dv_goal g (6 + j) * der (mom j) +
      dv_goal g 12 * ∑ k ∈ range cp_nn, ∑ j ∈ range 6, dv_at k j * mom j (cp_x k) ≤ dv_bd g := by
  have d j : der (mom j) = ∑ r ∈ range (cp_nc * cp_nc), dv_quad j r * der (gram r) := by
    rw [funext (H.mom_eq j)]
    --> ⊢ (der fun x => ∑ r ∈ range (cp_nc * cp_nc), dv_quad j r * gram r x) = …
    exact (HasDerivAt.fun_sum fun r _ => (dom_gram r).hasDerivAt.const_mul _).deriv
  have v {c k} hc hk := @H.vertex k c 0 hc hk two_pos
  --> v : ∀ {c k : ℕ}, c < cp_nc → k < cp_d + 1 → len (gauge (↑0 / 2) (cp_x (cp_nn + k)) * vect c (cp_x (cp_nn + k))) ≤ rexp (lin (dv_poly 1) (cp_x (cp_nn + k)))
  simp only [Nat.cast_zero, zero_div, gauge_zero, one_mul] at v
  --> v : ∀ {c k : ℕ}, c < cp_nc → k < cp_d + 1 → len (vect c (cp_x (cp_nn + k))) ≤ …
  have h r (hr : r < cp_nc * cp_nc) := (dom_gram r).rule (M := 1) (t := (2 - g / 8 : ℕ)) (B := dv_poly 1) H.num.1 (fun i hi =>
    (dot_le (v (Nat.div_lt_of_lt_mul hr) hi) (v (r.mod_lt (Nat.pos_of_lt_mul_left hr)) hi)).trans_eq
      (by rw [Nat.div_eq_of_lt hg, one_mul, ← exp_add, ← two_mul]; rfl)) (dv_of g r 0) (dv_of g r 6) (dv_c g r)
  --> h : ∀ r < cp_nc * cp_nc, dv_of g r 0 * gram r (pw 0) + dv_of g r 6 * der (gram r) ≤ ∑ k ∈ range cp_nn, dv_c g r k * gram r (cp_x k) + 1 * rem' (↑(2 - g / 8)) (dv_poly 1) (dv_of g r 0) (dv_of g r 6) (dv_c g r)
  replace h := sum_le_sum fun r hr => h r (mem_range.1 hr)
  --> h : ∑ i ∈ range (cp_nc * cp_nc), (dv_of g i 0 * gram i (pw 0) + dv_of g i 6 * der (gram i)) ≤ ∑ i ∈ range (cp_nc * cp_nc), (∑ k ∈ range cp_nn, dv_c g i k * gram i (cp_x k) + 1 * rem' (↑(2 - g / 8)) (dv_poly 1) (dv_of g i 0) (dv_of g i 6) (dv_c g i))
  have t := H.totals g hg
  --> t : ∑ i ∈ range cp_ni with cp_group i = g, cp_weight i * (Zi i cp_a cp_n * rexp (-(↑cp_a * ↑cp_n) * cp_f i) - 1) ≤ cp_total g
  simp only [mul_sub_one, sum_sub_distrib, sum_filter (cp_group · = g) cp_weight] at t
  --> t : (∑ x ∈ range cp_ni with cp_group x = g, cp_weight x * (Zi x cp_a cp_n * rexp (-(↑cp_a * ↑cp_n) * cp_f x)) - ∑ a ∈ range cp_ni, if cp_group a = g then cp_weight a else 0) ≤ cp_total g
  rw [sum_filter, ← sum_congr rfl fun i hi => H.instance (mem_range.1 hi), sum_comm] at t
  --> t : (∑ y ∈ range cp_nn, ∑ x ∈ range cp_ni, ∑ r ∈ range (cp_nc * cp_nc), (if cp_node x = y ∧ cp_cap x 0 * cp_nc + cp_cap x 1 = r then if cp_group x = g then cp_weight x * rexp (dv_N * (dv_norm y (cp_cap x 0) + dv_norm y (cp_cap x 1) - cp_f x)) else 0 else 0) * gram r (cp_x y) - …) ≤ cp_total g
  simp only [← rem_eq, one_mul] at h
  --> h : … ≤ ∑ x ∈ range (cp_nc * cp_nc), (∑ k ∈ range cp_nn, dv_c g x k * gram x (cp_x k) + dv_rem g x)
  simp only [dv_of, dv_c, if_pos hg, sub_mul, sum_mul, mul_sum, sum_add_distrib, sum_sub_distrib, sum_comm (s := range (cp_nc * cp_nc)), mul_assoc] at h
  simp only [d, H.mom_eq, mul_sum, dv_bd] at h ⊢
  linear_combination h + t

theorem Hyp.vector (H : Hyp) (ht : t < 2) {v : Conf → ℝ} {a : ℝ} (ha : len v ≤ a) :
    dv_of (9 - t) 0 0 * (v ⬝ᵥ mix t (pw 0)) + dv_of (9 - t) 0 6 * (v ⬝ᵥ (dmix t - (t / 2 : ℝ) • (obs * mix t (pw 0)))) ≤
      ∑ k ∈ range cp_nn, dv_c (9 - t) 0 k * (v ⬝ᵥ (gauge (t / 2) (cp_x k) * mix t (cp_x k))) + a * dv_left t := by
  rw [dv_left, ← mul_assoc, rem_eq]
  --> ⊢ … ≤ … + (a * ∑ c ∈ range cp_nc, |dv_mix t c|) * rem' (↑(2 - (9 - t) / 8)) (dv_poly 1) (dv_of (9 - t) 0 0) (dv_of (9 - t) 0 6) (dv_c (9 - t) 0)
  refine le_of_eq_of_le ?_ ((Dom.sum univ fun σ => (Dom.const (le_refl |v σ|)).mul ((dom_gauge (t / 2) σ).mul (dom_mix t σ))).rule H.num.1 (fun i hi =>
    (dot_le (len_abs ha) (len_congr (len_sum (c := (|dv_mix t ·|)) fun c hc => H.vertex (mem_range.1 hc) hi ht) (v := gauge (t / 2) (cp_x (cp_nn + i)) * ∑ c ∈ range cp_nc, |dv_mix t c| • vect c (cp_x (cp_nn + i)))
      (by simp only [mul_sum, mul_smul_comm]))).trans_eq ?_) _ _ _)
  --> ⊢ … = dv_of (9 - t) 0 0 * ∑ i, v i * (gauge (↑t / 2) (pw 0) i * mix t (pw 0) i) + dv_of (9 - t) 0 6 * der fun x => ∑ i, v i * (gauge (↑t / 2) x i * mix t x i)
  · have h := lin_hasDerivAt H.num.1.1
    --> h : ∀ (a : ℕ → ℝ), HasDerivAt (fun s => lin a (pw s)) (a 1) 0
    have d σ : HasDerivAt (fun s => gauge (t / 2) (pw s) σ) (-(t / 2) * obs σ) 0 := by
      refine (((((h (dv_poly 0)).sub_const _).const_mul dv_N).fun_add ((h cp_lh).mul_const (dv_N - layerMag σ))).const_mul (t / 2 : ℝ)).exp.congr_deriv ?_
      --> ⊢ rexp (↑t / 2 * (dv_N * (lin (dv_poly 0) (pw 0) - dv_poly 0 0) + lin cp_lh (pw 0) * (dv_N - layerMag σ))) * (↑t / 2 * (dv_N * dv_poly 0 1 + cp_lh 1 * (dv_N - layerMag σ))) = -(↑t / 2) * obs σ
      simp only [lin_zero, H.num.2.1, obs, dv_m, sub_self, mul_zero, zero_mul, add_zero, exp_zero]
      --> ⊢ 1 * (↑t / 2 * (dv_N * dv_poly 0 1 + 1 * (dv_N - layerMag σ))) = -(↑t / 2) * (layerMag σ - dv_N * (1 + dv_poly 0 1))
      ring
    rw [der, (HasDerivAt.fun_sum fun σ _ => ((d σ).fun_mul (dom_mix t σ).hasDerivAt).const_mul (v σ)).deriv]
    --> ⊢ … = … + dv_of (9 - t) 0 6 * ∑ i, v i * (-(↑t / 2) * obs i * mix t (pw 0) i + gauge (↑t / 2) (pw 0) i * der fun x => mix t x i)
    simp only [H.gauge_origin, Pi.one_apply, one_mul]
    --> ⊢ … = dv_of (9 - t) 0 0 * ∑ x, v x * mix t (pw 0) x + dv_of (9 - t) 0 6 * ∑ x, v x * (-(↑t / 2) * obs x * mix t (pw 0) x + der fun x_1 => mix t x_1 x)
    refine congrArg _ (congrArg _ (sum_congr rfl fun σ _ => congrArg _ ?_))
    --> σ : Conf;  x✝ : σ ∈ univ
    --> ⊢ (dmix t - (↑t / 2) • (obs * mix t (pw 0))) σ = -(↑t / 2) * obs σ * mix t (pw 0) σ + der fun x => mix t x σ
    change dmix t σ - t / 2 * (obs σ * _) = _ + dmix t σ
    --> ⊢ dmix t σ - ↑t / 2 * (obs σ * mix t (pw 0) σ) = -(↑t / 2) * obs σ * mix t (pw 0) σ + dmix t σ
    ring
  --> i : ℕ;  hi : i < cp_d + 1
  --> ⊢ a * ∑ i_1 ∈ range cp_nc, |(|dv_mix t i_1|)| * rexp (lin (dv_poly 1) (cp_x (cp_nn + i))) = … * rexp (↑(2 - (9 - t) / 8) * lin (dv_poly 1) (cp_x (cp_nn + i)))
  · simp only [show 2 - (9 - t) / 8 = 1 by omega, Nat.cast_one, one_mul, abs_abs, mul_assoc, sum_mul]

theorem Hyp.dpsi (H : Hyp) : len (dmix 0) ≤ dv_left 0 := by
  have R := H.num.1.2.1
  --> R : 0 < cp_rad
  refine len_le_of_dot (mul_nonneg (by positivity) (add_nonneg (sqrt_nonneg _) (sum_nonneg fun k hk => ?_))) (by simpa [dv_c, dv_of] using H.vector two_pos (le_refl (len (dmix 0))))
  --> k : ℕ;  hk : k ∈ range cp_nn
  --> ⊢ 0 ≤ |dv_scaled (9 - 0) 0 k| * ((|cp_s k| / cp_rad) ^ 200 / (1 - |cp_s k| / cp_rad))
  have := sub_pos.2 ((div_lt_one R).2 (H.num.1.2.2.1 k (mem_range.1 hk)))
  --> this : 0 < 1 - |cp_s k| / cp_rad
  positivity

theorem Hyp.mixes (H : Hyp) (x : ℕ → ℝ) : mix 1 x = op x *ᵥ mix 0 x - mix 0 x ∧ mix 1 x = op x *ᵥ mix 2 x ∧ mix 0 x = mix 2 x + mix 3 x ∧
    mix 1 x + mix 0 x = op x *ᵥ mix 0 x := by
  obtain ⟨h1, h3, -⟩ := H.num.2.2.2.2.2.2.2.2.1
  --> h1 : cp_nb = 1;  h3 : cp_nc = 3
  simp [mix, h1, h3, sum_range_succ, dv_mix, vect, chain.eq_2, neg_add_eq_sub, mulVec_sub]

theorem Hyp.mix_one (H : Hyp) (x : ℕ → ℝ) : mix 1 x = op x *ᵥ mix 0 x - mix 0 x := (H.mixes x).1

theorem Hyp.dmix_one (H : Hyp) :
    dmix 1 = (1 / 2 : ℝ) • (obs * op (pw 0) *ᵥ mix 0 (pw 0) + op (pw 0) *ᵥ (obs * mix 0 (pw 0))) + op (pw 0) *ᵥ dmix 0 - dmix 0 := by
  have h c a := ((lin_hasDerivAt H.num.1.1 a).const_mul c).exp
  --> h : ∀ (c : ℝ) (a : ℕ → ℝ), HasDerivAt (fun x => rexp (c * lin a (pw x))) (rexp (c * lin a (pw 0)) * (c * a 1)) 0
  have d σ τ : HasDerivAt (fun s => op (pw s) σ τ) ((obs σ + obs τ) / 2 * op (pw 0) σ τ) 0 := by
    simp only [op_apply]
    --> ⊢ HasDerivAt (fun s => rexp (-dv_N * lin (dv_poly 0) (pw s)) * rexp (((layerMag σ + layerMag τ) / 2 - dv_N) * lin cp_lh (pw s)) * (rexp (-dv_N) * Rot.S3 cp_a cp_n σ τ)) ((obs σ + obs τ) / 2 * (rexp (-dv_N * lin (dv_poly 0) (pw 0)) * rexp (((layerMag σ + layerMag τ) / 2 - dv_N) * lin cp_lh (pw 0)) * (rexp (-dv_N) * Rot.S3 cp_a cp_n σ τ))) 0
    refine (((h _ _).fun_mul (h _ _)).mul_const _).congr_deriv ?_
    --> ⊢ (… * (-dv_N * dv_poly 0 1) * … + rexp (-dv_N * lin (dv_poly 0) (pw 0)) * (rexp (((layerMag σ + layerMag τ) / 2 - dv_N) * lin cp_lh (pw 0)) * (((layerMag σ + layerMag τ) / 2 - dv_N) * cp_lh 1))) * … = (obs σ + obs τ) / 2 * (rexp (-dv_N * lin (dv_poly 0) (pw 0)) * rexp (((layerMag σ + layerMag τ) / 2 - dv_N) * lin cp_lh (pw 0)) * (rexp (-dv_N) * Rot.S3 cp_a cp_n σ τ))
    rw [H.num.2.1.2.1, obs, obs, dv_m]
    --> ⊢ (… + … * (… * (… * 1))) * … = (layerMag σ - dv_N * (1 + dv_poly 0 1) + (layerMag τ - dv_N * (1 + dv_poly 0 1))) / 2 * …
    ring
  ext σ
  --> σ : Conf  ⊢ dmix 1 σ = (… - dmix 0) σ
  simp only [dmix.eq_1 1, H.mix_one]
  --> ⊢ (der fun x => (op x *ᵥ mix 0 x - mix 0 x) σ) = …
  refine ((hasDerivAt_dot (d σ) fun τ => (dom_mix 0 τ).hasDerivAt).fun_sub (dom_mix 0 σ).hasDerivAt).deriv.trans (congrArg (· + _ - _) ?_)
  --> ⊢ (fun σ_1 => (obs σ + obs σ_1) / 2 * op (pw 0) σ σ_1) ⬝ᵥ mix 0 (pw 0) = ((1 / 2) • …) σ
  simp only [Pi.smul_apply, Pi.add_apply, Pi.mul_apply, smul_eq_mul, mulVec, dotProduct, mul_sum, ← sum_add_distrib]
  --> ⊢ ∑ x, (obs σ + obs x) / 2 * op (pw 0) σ x * mix 0 (pw 0) x = ∑ i, 1 / 2 * (obs σ * (op (pw 0) σ i * mix 0 (pw 0) i) + op (pw 0) σ i * (obs i * mix 0 (pw 0) i))
  exact sum_congr rfl fun _ _ => by ring

end

end BC.Mix
end

section -- BC.Mix.Main
/-! The bound on the magnetisation. -/

namespace BC.Mix

open Real Finset Matrix Numerics

variable {u v o d : Conf → ℝ} {a l gap eta : ℝ}

local notation "ψ" => mix 0 (pw 0)
local notation "ρ" => mix 1 (pw 0)

theorem mag_flip (σ : Conf) : layerMag (layerFlip σ) = -layerMag σ := …  -- left out, as it's much like another proof

theorem abs_mag (σ : Conf) : |layerMag σ| ≤ dv_N := by
  have h (s : Fin 3) : |sp s| ≤ 1 := by fin_cases s <;> norm_num [sp]
  grw [layerMag, abs_sum_le_sum_abs, abs_sum_le_sum_abs, h]
  --> ⊢ ∑ i, ∑ i, 1 ≤ dv_N
  simp [dv_N]

theorem abs_obs (σ : Conf) : |obs σ| ≤ dv_Xmax := (abs_sub _ _).trans (add_le_add (abs_mag σ) le_rfl)

theorem Xmax_nonneg : 0 ≤ dv_Xmax := (abs_nonneg _).trans (abs_obs 0)

theorem flip_dot (u v : Conf → ℝ) : (u ∘ layerFlip) ⬝ᵥ (v ∘ layerFlip) = u ⬝ᵥ v :=
  (Function.Involutive.bijective (f := layerFlip) fun σ => by ext i j : 2; simp [layerFlip]).sum_comp fun σ => u σ * v σ

theorem len_flip (h : len v ≤ a) : len (v ∘ layerFlip) ≤ a := by rwa [len_eq, flip_dot, ← len_eq]

theorem dot_odd (h : ∀ σ, u (layerFlip σ) * v (layerFlip σ) = -(u σ * v σ)) : u ⬝ᵥ v = 0 := by
  simpa only [dotProduct, Function.comp, h, sum_neg_distrib, neg_eq_self] using flip_dot u v

theorem flip_overlap {t : ℝ} (h : len (tilt t * v) ≤ a) : |v ⬝ᵥ (v ∘ layerFlip)| ≤ exp (-(2 * dv_N * t)) * (a * a) := by
  refine le_of_eq_of_le (congrArg _ ?_) (norm_mul_le_of_le (α := ℝ) (abs_exp _).le (abs_dot_le h (len_flip h)))
  --> ⊢ v ⬝ᵥ v ∘ layerFlip = rexp (-(2 * dv_N * t)) * (tilt t * v) ⬝ᵥ (tilt t * v) ∘ layerFlip
  simp only [dotProduct, mul_sum, Function.comp, Pi.mul_apply, tilt, mag_flip, mul_mul_mul_comm _ (v _), ← mul_assoc (exp _) (exp _), ← exp_add, dv_N]
  --> ⊢ ∑ x, v x * v (layerFlip x) = ∑ x, rexp (-(2 * (↑cp_a * ↑cp_n) * t) + (t * (↑cp_a * ↑cp_n - layerMag x) + t * (↑cp_a * ↑cp_n - -layerMag x))) * (v x * v (layerFlip x))
  exact sum_congr rfl fun σ _ => by rw [(exp_eq_one_iff _).2 (by ring), one_mul]

section

variable (T : Rot.TwoState cp_a cp_n gap eta)

theorem orth : T.Ω₀ ⬝ᵥ T.Ω₁ = 0 := dot_odd fun σ => by rw [T.even, T.odd, mul_neg]

theorem top_forms {x y : ℝ} (N0 : 0 < dv_N) (hx : v ⬝ᵥ T.Ω₀ = x) (hy : v ⬝ᵥ T.Ω₁ = y) (h : o = x • T.Ω₀ + y • T.Ω₁) :
    o ⬝ᵥ o = x ^ 2 + y ^ 2 ∧ o ⬝ᵥ (obs * o) / dv_N = 2 * x * y * T.m - (x ^ 2 + y ^ 2) * dv_m ∧
      x ^ 2 - y ^ 2 = v ⬝ᵥ (v ∘ layerFlip) - (v - o) ⬝ᵥ ((v - o) ∘ layerFlip) := by
  have h0 : T.Ω₀ ⬝ᵥ (layerMag * T.Ω₀) = 0 := dot_odd fun σ => by simp [T.even, mag_flip]
  have h1 : T.Ω₁ ⬝ᵥ (layerMag * T.Ω₁) = 0 := dot_odd fun σ => by simp [T.odd, mag_flip]
  have h2 v : obs * v = layerMag * v - (dv_N * dv_m) • v := funext fun σ => sub_mul ..
  have h3 : T.Ω₀ ⬝ᵥ (layerMag * T.Ω₁) = dv_N * T.m := (sum_congr rfl fun σ _ => (mul_assoc ..).symm).trans (mul_div_cancel₀ _ N0.ne').symm
  have f0 : T.Ω₀ ∘ layerFlip = T.Ω₀ := funext T.even
  have f1 : T.Ω₁ ∘ layerFlip = -T.Ω₁ := funext T.odd
  have g0 := flip_dot T.Ω₀ v
  --> g0 : T.Ω₀ ∘ layerFlip ⬝ᵥ v ∘ layerFlip = T.Ω₀ ⬝ᵥ v
  have g1 := flip_dot T.Ω₁ v
  --> g1 : T.Ω₁ ∘ layerFlip ⬝ᵥ v ∘ layerFlip = T.Ω₁ ⬝ᵥ v
  simp only [f0, f1, neg_dotProduct, neg_eq_iff_eq_neg] at g0 g1
  --> g0 : T.Ω₀ ⬝ᵥ v ∘ layerFlip = T.Ω₀ ⬝ᵥ v;  g1 : T.Ω₁ ⬝ᵥ v ∘ layerFlip = -(T.Ω₁ ⬝ᵥ v)
  simp only [h, h2, mul_add, mul_smul_comm, add_dotProduct, dotProduct_add, dotProduct_sub, sub_dotProduct, smul_dotProduct, dotProduct_smul, smul_eq_mul,
    h0, h1, dot_mul T.Ω₁ _ T.Ω₀, h3, T.unit₀, T.unit₁, dotProduct_comm T.Ω₁ T.Ω₀, orth, div_eq_iff N0.ne', Pi.sub_comp, Pi.add_comp, Pi.smul_comp,
    f0, f1, g0, g1, dotProduct_neg, dotProduct_comm _ v, hx, hy]
  exact ⟨by ring, by ring, by ring⟩

end

namespace Hyp

variable (H : Hyp)
include H

theorem N_pos : 0 < dv_N := by
  have := H.cap.1.1
  --> this : 4 ≤ cp_a
  rw [dv_N, H.cap.1.2.1]
  --> ⊢ 0 < ↑cp_a * ↑(2 * cp_a)
  positivity

theorem origin (t : ℕ) : len (tilt dv_t * mix t (pw 0)) ≤ dv_tilted 0 t := by
  obtain ⟨-, -, h0, h1, h, -⟩ := H.num.2.2.2.2.2.2.2.2.1
  --> h0 : 0 < cp_nn;  h1 : 0 < cp_nv;  h : cp_s 0 = 0
  exact len_congr (H.tilted h0 h1 t) (by rw [x_node h0, h, dv_t])

theorem tail {t : ℕ} (h : len (mix t (pw 0)) ≤ a) : len (obs * mix t (pw 0)) ≤ dv_x * a + dv_tail t :=
  tail_bound H.num.2.1.2.2.2.1 (fun σ => sub_nonneg.2 (le_of_abs_le (abs_mag σ))) H.num.2.1.2.2.2.2.2 (fun σ => by rw [obs, dv_m]; ring) h (H.origin t)

theorem loose : -(ψ ⬝ᵥ ψ) ≤ dv_bd 3 ∧ |mom 5 (pw 0)| ≤ max (dv_bd 4) (dv_bd 5) ∧ mom 4 (pw 0) ≤ dv_bd 1 ∧ ψ ⬝ᵥ ψ ≤ dv_bd 2 ∧
    |der (mom 0)| ≤ max (dv_bd 6) (dv_bd 7) := by
  have h g (h : g < 7) := H.goal (g + 1) (by omega)
  --> h : ∀ g < 7, ∑ j ∈ range 6, dv_goal (g + 1) (0 + j) * mom j (pw 0) + ∑ j ∈ range 6, dv_goal (g + 1) (6 + j) * der (mom j) + dv_goal (g + 1) 12 * ∑ k ∈ range cp_nn, ∑ j ∈ range 6, dv_at k j * mom j (cp_x k) ≤ dv_bd (g + 1)
  generalize ∑ k ∈ range cp_nn, ∑ j ∈ range 6, dv_at k j * mom j (cp_x k) = x at h
  --> x : ℝ;  h : ∀ g < 7, … + dv_goal (g + 1) 12 * x ≤ dv_bd (g + 1)
  simp only [Nat.forall_lt_succ_left, Nat.reduceAdd] at h
  simp [sum_range_succ, dv_goal, pow_succ] at h
  --> h : mom 4 (pw 0) ≤ dv_bd 1 ∧ mom 0 (pw 0) ≤ dv_bd 2 ∧ -mom 0 (pw 0) ≤ dv_bd 3 ∧ mom 5 (pw 0) ≤ dv_bd 4 ∧ -mom 5 (pw 0) ≤ dv_bd 5 ∧ der (mom 0) ≤ dv_bd 6 ∧ -der (mom 0) ≤ dv_bd 7
  obtain ⟨h1, h2, h3, h4, h5, h6, h7⟩ := h
  --> h1 : mom 4 (pw 0) ≤ dv_bd 1;  h2 : mom 0 (pw 0) ≤ dv_bd 2;  h3 : -mom 0 (pw 0) ≤ dv_bd 3
  --> h4 : mom 5 (pw 0) ≤ dv_bd 4;  h5 : -mom 5 (pw 0) ≤ dv_bd 5;  h6 : der (mom 0) ≤ dv_bd 6
  --> h7 : -der (mom 0) ≤ dv_bd 7
  exact ⟨h3, max_le_max h4 h5, h1, h2, max_le_max h6 h7⟩

theorem op_zero : op (pw 0) = dv_scale • Rot.S3 _ _ := by
  ext σ τ
  --> σ τ : Conf  ⊢ op (pw 0) σ τ = (dv_scale • Rot.S3 cp_a cp_n) σ τ
  rw [op_apply, lin_zero, lin_zero, H.num.2.1.1, ← mul_assoc, ← exp_add, ← exp_add]
  --> ⊢ rexp (-dv_N * dv_poly 0 0 + ((layerMag σ + layerMag τ) / 2 - dv_N) * 0 + -dv_N) * Rot.S3 cp_a cp_n σ τ = (dv_scale • Rot.S3 cp_a cp_n) σ τ
  exact congrArg (exp · * _) (by ring)

theorem comm : Comm (op (pw 0)) obs dv_comm := by
  refine comm_of_stagger H.num.2.1.2.2.2.2.1 (H.op_zero ▸ fun _ _ => mul_nonneg (exp_nonneg _) (S3_nonneg ..)) op_symm fun v => ?_
  --> v : Conf → ℝ
  --> ⊢ (len fun i => ∑ j, rexp (cp_stag 0 * (obs i - obs j)) * op (pw 0) i j * v j) ≤ dv_scale * rexp (dv_N * cp_stag 1) * len v
  have h := H.stagger v
  --> h : ∑ σ, (∑ τ, rexp (cp_stag 0 * (layerMag σ - layerMag τ)) * Rot.S3 cp_a cp_n σ τ * v τ) ^ 2 ≤ rexp (↑cp_a * ↑cp_n * cp_stag 1) ^ 2 * ∑ τ, v τ ^ 2
  simp only [sq] at h
  --> h : ∑ x, (∑ τ, rexp (cp_stag 0 * (layerMag x - layerMag τ)) * Rot.S3 cp_a cp_n x τ * v τ) * ∑ τ, rexp (cp_stag 0 * (layerMag x - layerMag τ)) * Rot.S3 cp_a cp_n x τ * v τ ≤ rexp (↑cp_a * ↑cp_n * cp_stag 1) * rexp (↑cp_a * ↑cp_n * cp_stag 1) * ∑ x, v x * v x
  refine len_congr ((len_smul (a := dv_scale) (abs_exp _).le (len_le_sqrt h)).trans_eq ?_) (funext fun σ => ?_)
  --> ⊢ dv_scale * √(rexp (↑cp_a * ↑cp_n * cp_stag 1) * rexp (↑cp_a * ↑cp_n * cp_stag 1) * ∑ x, v x * v x) = …
  · rw [sqrt_mul (mul_self_nonneg _), sqrt_mul_self (exp_nonneg _), len_eq, ← mul_assoc]
    --> ⊢ dv_scale * rexp (↑cp_a * ↑cp_n * cp_stag 1) * √(∑ x, v x * v x) = dv_scale * rexp (dv_N * cp_stag 1) * √(v ⬝ᵥ v)
    rfl
  --> σ : Conf
  --> ⊢ ∑ j, rexp (cp_stag 0 * (obs σ - obs j)) * op (pw 0) σ j * v j = (rexp (-dv_N * (1 + dv_poly 0 0)) • fun i => ∑ τ, rexp (cp_stag 0 * (layerMag i - layerMag τ)) * Rot.S3 cp_a cp_n i τ * v τ) σ
  · simp only [H.op_zero, obs, sub_sub_sub_cancel_right, Pi.smul_apply, Matrix.smul_apply, smul_eq_mul, mul_sum, dv_scale]
    --> ⊢ ∑ x, rexp (cp_stag 0 * (layerMag σ - layerMag x)) * (rexp (-dv_N * (1 + dv_poly 0 0)) * Rot.S3 cp_a cp_n σ x) * v x = ∑ i, rexp (-dv_N * (1 + dv_poly 0 0)) * (rexp (cp_stag 0 * (layerMag σ - layerMag i)) * Rot.S3 cp_a cp_n σ i * v i)
    exact sum_congr rfl fun _ _ => by ring

theorem split (T : Rot.TwoState cp_a cp_n (rt_gap cp_a) (rt_eta cp_a)) (hp : dv_scale * T.Λ₀ ≤ dv_top)
    (h : o = (ψ ⬝ᵥ T.Ω₀) • T.Ω₀ + (ψ ⬝ᵥ T.Ω₁) • T.Ω₁) : Split (op (pw 0)) dv_th dv_sg (dv_scale * T.Λ₀) dv_top ψ ρ o (ψ - o) := by
  obtain ⟨⟨-, -, s1⟩, ⟨t1, -⟩, -⟩ := H.num.2.2.2.2.2.2
  --> s1 : 0 ≤ rt_eta cp_a;  t1 : dv_th < 1
  have g0 : 0 ≤ rt_gap cp_a := exp_nonneg _
  have s0 : 0 < dv_scale := exp_pos _
  have l0 := mul_pos s0 T.pos
  --> l0 : 0 < dv_scale * T.Λ₀
  have e {v l} (h : Rot.S3 cp_a cp_n *ᵥ v = l • v) : op (pw 0) *ᵥ v = (dv_scale * l) • v := by rw [H.op_zero, smul_mulVec, h, smul_smul]
  refine split_of op_dot (mul_nonneg g0 (l0.le.trans hp)) t1 ?_ (e T.eig₀) (e T.eig₁) T.unit₀ T.unit₁ (orth T) (fun d hd => ?_) h (H.mix_one _)
    (mul_nonneg s0.le ((mul_nonneg (sub_nonneg.2 H.num.2.2.2.2.2.2.2.2.1.2.2.2.2.2.1) T.pos.le).trans T.near)) (by grw [T.le]) hp
  --> ⊢ |dv_scale * T.Λ₀ - dv_scale * T.Λ₁| ≤ dv_sg
  · rw [abs_of_nonneg (sub_nonneg.2 (by grw [T.le])), dv_sg]
    --> ⊢ dv_scale * T.Λ₀ - dv_scale * T.Λ₁ ≤ rt_eta cp_a * dv_top
    linear_combination dv_scale * T.near + rt_eta cp_a * hp
  --> d : Conf → ℝ;  hd : d ⬝ᵥ T.Ω₀ = 0 ∧ d ⬝ᵥ T.Ω₁ = 0  ⊢ len (op (pw 0) *ᵥ d) ≤ dv_th * len d
  · rw [H.op_zero, smul_mulVec]
    --> ⊢ len (dv_scale • Rot.S3 cp_a cp_n *ᵥ d) ≤ dv_th * len d
    refine (len_smul (abs_of_pos s0).le (len_le_sqrt (T.rest d hd.1 hd.2))).trans ?_
    --> ⊢ dv_scale * √((rt_gap cp_a * T.Λ₀) ^ 2 * d ⬝ᵥ d) ≤ dv_th * len d
    rw [sqrt_mul (sq_nonneg _), sqrt_sq (mul_nonneg g0 T.pos.le), ← len_eq, dv_th]
    --> ⊢ dv_scale * (rt_gap cp_a * T.Λ₀ * len d) ≤ rt_gap cp_a * dv_top * len d
    have := len_nonneg d
    --> this : 0 ≤ len d
    linear_combination len d * rt_gap cp_a * hp

variable (P : Split (op (pw 0)) dv_th dv_sg l dv_top ψ ρ o d)
include P

theorem res : len ρ ≤ dv_r := len_congr (len_le_sqrt ((P.form _).1.trans (mul_le_mul_of_nonneg_left H.loose.2.2.1 (by positivity)))) (H.mixes _).2.1

theorem exc : len d ≤ dv_d := P.exc (H.res P)

theorem top : dv_n ≤ o ⬝ᵥ o := by
  rw [dv_n]
  --> ⊢ -dv_bd 3 - dv_d * dv_d ≤ o ⬝ᵥ o
  linear_combination H.loose.1 + P.norm + dot_le (H.exc P) (H.exc P)

theorem eigenvalue : |l - 1| ≤ dv_ell := by
  obtain ⟨-, h5, h4, -⟩ := H.loose
  --> h5 : |mom 5 (pw 0)| ≤ max (dv_bd 4) (dv_bd 5);  h4 : mom 4 (pw 0) ≤ dv_bd 1
  obtain ⟨-, e1, e2, e3⟩ := H.mixes (pw 0)
  --> e1 : ρ = op (pw 0) *ᵥ mix 2 (pw 0);  e2 : ψ = mix 2 (pw 0) + mix 3 (pw 0)
  --> e3 : ρ + ψ = op (pw 0) *ᵥ ψ
  refine P.eigenvalue H.num.2.2.2.2.2.2.2.1.2.1 (H.top P) (le_of_eq_of_le (congrArg _ ?_) (norm_add_le_of_le (E := ℝ)
    (norm_add_le_of_le h5 ((abs_of_nonneg (dot_nonneg _)).trans_le h4)) (abs_dot_le (H.res P) (len_le_sqrt h4)))) (H.res P)
  --> ⊢ ψ ⬝ᵥ ρ = mom 5 (pw 0) + mix (4 / 2) (pw 0) ⬝ᵥ mix (4 / 2) (pw 0) + ρ ⬝ᵥ mix (4 / 2) (pw 0)
  nth_rw 1 [e1, op_dot, ← e3, e2, add_dotProduct, add_dotProduct, dotProduct_comm (mix 3 _), add_comm, add_comm (mix 2 _ ⬝ᵥ _)]
  --> ⊢ mix 2 (pw 0) ⬝ᵥ mix 3 (pw 0) + mix 2 (pw 0) ⬝ᵥ mix 2 (pw 0) + ρ ⬝ᵥ mix 2 (pw 0) = …
  rfl

theorem node (k : ℕ) (hk : k ∈ range cp_nn) : 2 * (dv_c (9 - 1) 0 k * (-d ⬝ᵥ (gauge (1 / 2) (cp_x k) * mix 1 (cp_x k)))) ≤
    |dv_cr k 0| / dv_v k * len d ^ 2 + ∑ j ∈ range 6, dv_at k j * mom j (cp_x k) + dv_load k * dv_eps k := by
  simp only [show dv_c (9 - 1) 0 k = dv_cr k 0 from rfl, neg_dotProduct, dv_at, dv_load, dv_eps]
  obtain hv | hv := le_or_gt cp_nv k
  --> hv : cp_nv ≤ k  ⊢ (long)
  · simp [dv_cr, hv.not_gt]
  --> hv : k < cp_nv  ⊢ (long)
  have v0 := H.num.2.2.2.2.1.2.1 k (mem_range.1 hk)
  --> v0 : 0 < dv_v k  ⊢ (long)
  have T t := tilt_bound (u := gauge (dv_sign k) (cp_x k) * mix t (cp_x k)) (c := dv_shift k) (x := dv_cut k)
    (H.num.2.2.2.2.2.2.2.2.1.2.2.2.2.2.2 k hv) (H.tilted (mem_range.1 hk) hv t) fun _ => rfl
  --> T : ∀ (t : ℕ), (gauge (dv_sign k) (cp_x k) * mix t (cp_x k)) ⬝ᵥ (gauge (dv_sign k) (cp_x k) * mix t (cp_x k)) ≤ rexp (dv_sign k * (dv_shift k + cp_h k * dv_cut k)) ^ 2 * (mix t (cp_x k) ⬝ᵥ mix t (cp_x k) + (rexp (-cp_t k * dv_cut k) * dv_tilted k t) ^ 2)
  --> ⊢ (long)
  have A {x e} (h : |x| ≤ len d * e) : 2 * (dv_cr k 0 * -x) ≤ |dv_cr k 0| / dv_v k * len d ^ 2 + |dv_cr k 0| * dv_v k * e ^ 2 := by
    linear_combination |dv_cr k 0| * am_gm v0 e (len d) + 2 * mul_le_abs (dv_cr k 0) ((abs_neg x).trans_le h)
  by_cases c : dv_kind k = 1 <;> simp only [dv_sign, c, reduceIte, sum_range_succ, sum_range_zero, Nat.reduceEqDiff, mom, Nat.reduceAdd, Nat.reduceDiv] at T ⊢
  --> c : dv_kind k = 1
  --> T : ∀ (t : ℕ), (gauge (1 / 2) (cp_x k) * mix t (cp_x k)) ⬝ᵥ (gauge (1 / 2) (cp_x k) * mix t (cp_x k)) ≤ rexp (1 / 2 * (dv_shift k + cp_h k * dv_cut k)) ^ 2 * …
  --> ⊢ (long)
  · specialize T 1
    --> T : (gauge (1 / 2) (cp_x k) * mix 1 (cp_x k)) ⬝ᵥ (gauge (1 / 2) (cp_x k) * mix 1 (cp_x k)) ≤ … * (mix 1 (cp_x k) ⬝ᵥ mix 1 (cp_x k) + (rexp (-cp_t k * dv_cut k) * dv_tilted k 1) ^ 2)
    --> ⊢ (long)
    generalize gauge (1 / 2) (cp_x k) * mix 1 (cp_x k) = w at T ⊢
    --> w : Conf → ℝ
    --> T : w ⬝ᵥ w ≤ rexp (1 / 2 * (dv_shift k + cp_h k * dv_cut k)) ^ 2 * (mix 1 (cp_x k) ⬝ᵥ mix 1 (cp_x k) + (rexp (-cp_t k * dv_cut k) * dv_tilted k 1) ^ 2)
    --> ⊢ (long)
    linear_combination A (abs_dot_le le_rfl (le_refl (len w))) + |dv_cr k 0| * dv_v k * (T - len_sq w)
  --> c : ¬dv_kind k = 1
  --> T : ∀ (t : ℕ), (gauge (-1 / 2) (cp_x k) * mix t (cp_x k)) ⬝ᵥ (gauge (-1 / 2) (cp_x k) * mix t (cp_x k)) ≤ rexp (-1 / 2 * (dv_shift k + cp_h k * dv_cut k)) ^ 2 * …
  --> ⊢ (long)
  obtain ⟨-, e, h1, h2⟩ := P.form (gauge (-1 / 2) (cp_x k) * mix 2 (cp_x k))
  --> e : ℝ;  h1 : |d ⬝ᵥ op (pw 0) *ᵥ (gauge (-1 / 2) (cp_x k) * mix 2 (cp_x k))| ≤ dv_th * len d * e
  --> h2 : ∀ (q c : ℝ), c ≥ 0 → c * (dv_th * e) ^ 2 + q * (gauge (-1 / 2) (cp_x k) * mix 2 (cp_x k)) ⬝ᵥ op (pw 0) *ᵥ (gauge (-1 / 2) (cp_x k) * mix 2 (cp_x k)) ≤ max (c * dv_th ^ 2 + |q| * dv_th) (q * dv_top) * (gauge (-1 / 2) (cp_x k) * mix 2 (cp_x k)) ⬝ᵥ (gauge (-1 / 2) (cp_x k) * mix 2 (cp_x k))
  --> ⊢ (long)
  specialize h2 (dv_cr k 1) (|dv_cr k 0| * dv_v k) (by positivity)
  --> h2 : |dv_cr k 0| * dv_v k * (dv_th * e) ^ 2 + dv_cr k 1 * … ≤ max (|dv_cr k 0| * dv_v k * dv_th ^ 2 + |dv_cr k 1| * dv_th) (dv_cr k 1 * dv_top) * …
  --> ⊢ (long)
  rw [← H.gauge_op, ← (H.mixes _).2.1] at h1 h2
  --> h1 : |d ⬝ᵥ (gauge (1 / 2) (cp_x k) * mix 1 (cp_x k))| ≤ dv_th * len d * e
  --> h2 : … + dv_cr k 1 * … ⬝ᵥ (gauge (1 / 2) (cp_x k) * mix 1 (cp_x k)) ≤ …  ⊢ (long)
  have m (u v) : (gauge (-1 / 2) (cp_x k) * u) ⬝ᵥ (gauge (1 / 2) (cp_x k) * v) = v ⬝ᵥ u := sum_congr rfl fun σ _ => by
    --> u v : Conf → ℝ;  σ : Conf;  x✝ : σ ∈ univ
    --> ⊢ (gauge (-1 / 2) (cp_x k) * u) σ * (gauge (1 / 2) (cp_x k) * v) σ = v σ * u σ
    simp only [Pi.mul_apply, gauge, neg_div, neg_mul, Real.exp_neg]; /-> ⊢ (rexp (1 / 2 * (dv_N * (lin (dv_poly 0) (cp_x k) - dv_poly 0 0) + lin cp_lh (cp_x k) * (dv_N - layerMag σ))))⁻¹ * u σ * (rexp (1 / 2 * (dv_N * (lin (dv_poly 0) (cp_x k) - dv_poly 0 0) + lin cp_lh (cp_x k) * (dv_N - layerMag σ))) * v σ) = v σ * u σ -/ field
  rw [m] at h2
  --> h2 : … + dv_cr k 1 * mix 1 (cp_x k) ⬝ᵥ mix 2 (cp_x k) ≤ …  ⊢ (long)
  have := P.θ0
  --> this : 0 ≤ dv_th  ⊢ (long)
  linear_combination A (e := dv_th * e) (h1.trans_eq (by ring)) + h2 + max (|dv_cr k 0| * dv_v k * dv_th ^ 2 + |dv_cr k 1| * dv_th) (dv_cr k 1 * dv_top) * T 2

theorem estimate : dv_side * (l * (o ⬝ᵥ (obs * o))) ≤ dv_bd 0 + dv_top_err + dv_mean_err := by
  obtain ⟨-, ⟨-, -, hs, t0, t1, -⟩, -, -, ⟨hl, hv, hK⟩, hq, -⟩ := H.num
  --> hs : |dv_side| = 1;  t0 : 0 < dv_t;  t1 : 0 < cp_stag 0;  hl : ∀ i < 4, 0 < dv_l i
  --> hv : ∀ k < cp_nn, 0 < dv_v k
  --> hK : dv_l 4 + dv_Y ^ 2 / (4 * dv_l 1) + dv_l 2 + dv_x / (1 - dv_th) ≤ dv_K
  --> hq : 0 < dv_l 0 * (1 - dv_th ^ 2) - dv_lam - dv_l 1 ∧ (dv_l 0 - dv_l 1 - dv_beta) ^ 2 ≤ (dv_l 0 * (1 - dv_th ^ 2) - dv_lam - dv_l 1) * (dv_l 0 + dv_l 4 - dv_l 1)
  have side {x y : ℝ} (h : |x| ≤ y) : dv_side * x ≤ y := le_of_abs_le (by rwa [abs_mul, hs, one_mul])
  have hu : len ψ ≤ dv_u := len_le_sqrt H.loose.2.2.2.1
  have hp : _ ≤ dv_pi := P.res_top (H.eigenvalue P) hu
  --> hp : len (op (pw 0) *ᵥ o - o) ≤ dv_pi
  have h' := len_add H.dpsi H.dpsi
  --> h' : len (dmix 0 + dmix 0) ≤ dv_left 0 + dv_left 0
  have h0 := H.goal 0 (by decide)
  --> h0 : ∑ j ∈ range 6, dv_goal 0 (0 + j) * mom j (pw 0) + ∑ j ∈ range 6, dv_goal 0 (6 + j) * der (mom j) + dv_goal 0 12 * ∑ k ∈ range cp_nn, ∑ j ∈ range 6, dv_at k j * mom j (cp_x k) ≤ dv_bd 0
  have h1 := H.vector one_lt_two (v := -d) (a := len d) (norm_neg (WithLp.toLp 2 d)).le
  --> h1 : dv_of (9 - 1) 0 0 * -d ⬝ᵥ ρ + dv_of (9 - 1) 0 6 * -d ⬝ᵥ (dmix 1 - (↑1 / 2) • (obs * ρ)) ≤ ∑ k ∈ range cp_nn, dv_c (9 - 1) 0 k * -d ⬝ᵥ (gauge (↑1 / 2) (cp_x k) * mix 1 (cp_x k)) + len d * dv_left 1
  have h6 := sum_le_sum (H.node P)
  --> h6 : ∑ i ∈ range cp_nn, 2 * (dv_c (9 - 1) 0 i * -d ⬝ᵥ (gauge (1 / 2) (cp_x i) * mix 1 (cp_x i))) ≤ ∑ i ∈ range cp_nn, (|dv_cr i 0| / dv_v i * len d ^ 2 + ∑ j ∈ range 6, dv_at i j * mom j (cp_x i) + dv_load i * dv_eps i)
  rw [← mul_sum, sum_add_distrib, sum_add_distrib, ← sum_mul] at h6
  --> h6 : 2 * ∑ i ∈ range cp_nn, dv_c (9 - 1) 0 i * … ≤ (∑ i ∈ range cp_nn, |dv_cr i 0| / dv_v i) * len d ^ 2 + ∑ x ∈ range cp_nn, ∑ j ∈ range 6, dv_at x j * mom j (cp_x x) + ∑ x ∈ range cp_nn, dv_load x * dv_eps x
  generalize ∑ k ∈ range cp_nn, ∑ j ∈ range 6, dv_at k j * mom j (cp_x k) = x at h0 h6
  --> x : ℝ;  h0 : … + dv_goal 0 12 * x ≤ dv_bd 0
  --> h6 : 2 * ∑ i ∈ range cp_nn, dv_c (9 - 1) 0 i * -d ⬝ᵥ (gauge (1 / 2) (cp_x i) * mix 1 (cp_x i)) ≤ (∑ i ∈ range cp_nn, |dv_cr i 0| / dv_v i) * len d ^ 2 + x + ∑ x ∈ range cp_nn, dv_load x * dv_eps x
  norm_num [sum_range_succ, dv_goal, der_mom, mom.eq_1 2] at h0
  --> h0 : dv_K * ρ ⬝ᵥ ρ + dv_side * (dmix 0 ⬝ᵥ ρ + ψ ⬝ᵥ dmix 1) + x ≤ dv_bd 0
  have h7 := side ((abs_neg _).trans_le (abs_dot_le (P.exc le_rfl) (H.tail (le_refl (len ρ)))))
  --> h7 : dv_side * -(d ⬝ᵥ (obs * ρ)) ≤ len ρ / (1 - dv_th) * (dv_x * len ρ + dv_tail 1)
  have h2 := P.x_term H.comm (by rw [dv_comm, dv_scale]; positivity) (T := dv_tail 1) (mul_nonneg (by positivity) (nonneg_of_len (H.origin 1)))
    Xmax_nonneg abs_obs (H.tail le_rfl) hp
  --> h2 : |d ⬝ᵥ (obs * op (pw 0) *ᵥ d)| ≤ len (op (pw 0) *ᵥ d) * ((dv_x + dv_comm / (1 - dv_th)) / (1 - dv_th) * len ρ) + dv_th / (1 - dv_th) * (dv_tail 1 + dv_Xmax * dv_pi) / (1 - dv_th) * len ρ
  have h3 := norm_mul_le_of_le (α := ℝ) (H.eigenvalue P) (norm_sub_le_of_le (E := ℝ) H.loose.2.2.2.2 (abs_dot_le h' (P.exc le_rfl)))
  --> h3 : ‖(l - 1) * (der (mom 0) - (dmix 0 + dmix 0) ⬝ᵥ d)‖ ≤ dv_ell * (max (dv_bd 6) (dv_bd 7) + (dv_left 0 + dv_left 0) * (len ρ / (1 - dv_th)))
  have h4 := side (norm_add_le_of_le (E := ℝ) (norm_sub_le_of_le h2 h3) (abs_dot_le (P.odd hu) (len_add h' (len_mul Xmax_nonneg abs_obs (P.top hu)))))
  have h5 := P.quad hp hq (hl 0 (by decide))
  --> h5 : dv_lam * len d ^ 2 + dv_l 1 * len (op (pw 0) *ᵥ d) ^ 2 + 2 * dv_beta * d ⬝ᵥ ρ ≤ dv_l 4 * ρ ⬝ᵥ ρ + |dv_l 4| * dv_pi ^ 2
  have := dot_nonneg ρ
  --> this : 0 ≤ ρ ⬝ᵥ ρ
  rw [der_mom] at h4
  change dv_beta * _ + dv_side * _ ≤ _ at h1
  --> h1 : dv_beta * -d ⬝ᵥ ρ + dv_side * … ≤ …
  simp only [dotProduct_sub, dotProduct_smul, neg_dotProduct, smul_eq_mul, Nat.cast_one] at h1 h6
  --> h1 : dv_beta * -(d ⬝ᵥ ρ) + dv_side * (-(d ⬝ᵥ dmix 1) - 1 / 2 * -(d ⬝ᵥ (obs * ρ))) ≤ ∑ x ∈ range cp_nn, dv_c (9 - 1) 0 x * -(d ⬝ᵥ (gauge (1 / 2) (cp_x x) * mix 1 (cp_x x))) + len d * dv_left 1
  --> h6 : 2 * ∑ x ∈ range cp_nn, dv_c (9 - 1) 0 x * -(d ⬝ᵥ (gauge (1 / 2) (cp_x x) * mix 1 (cp_x x))) ≤ …
  rw [P.identity H.dmix_one, dv_top_err, dv_mean_err]
  linear_combination h0 + 2 * h1 + h6 + h7 + am_gm (hl 3 (by decide)) (len d) (dv_left 1) - len d ^ 2 * dv_lam.eq_1 + h4 + h5 + (ρ ⬝ᵥ ρ) * hK + am_gm (hl 1 (by decide)) (len (op (pw 0) *ᵥ d)) (dv_Y * len ρ / 2) +
    am_gm (hl 2 (by decide)) (len ρ) (dv_L / 2) - (dv_Y ^ 2 / (4 * dv_l 1) + dv_l 2 + dv_x / (1 - dv_th)) * len_sq ρ - len ρ * dv_L.eq_1 -
    len (op (pw 0) *ᵥ d) * len ρ * dv_Y.eq_1

omit P in
theorem bound (bulk : Rot.Bulk cp_a cp_n (rt_gap cp_a) (rt_eta cp_a) rt_pHi (rt_err cp_a)) : dv_side * value ≤ dv_bound := by
  obtain ⟨T, hp, he⟩ := bulk
  --> T : Rot.TwoState cp_a cp_n (rt_gap cp_a) (rt_eta cp_a);  hp : T.Λ₀ ≤ rexp (↑cp_a * ↑cp_n * rt_pHi)
  --> he : 0.7 ≤ T.m → |T.m - value| ≤ rt_err cp_a
  obtain ⟨-, n0, l1, h7⟩ := H.num.2.2.2.2.2.2.2.1
  --> n0 : 0 < dv_n;  l1 : dv_ell < 1;  h7 : 0.7 ≤ dv_m - dv_crude / dv_N / dv_n
  have N0 := H.N_pos
  --> N0 : 0 < dv_N
  have hs := H.num.2.1.2.2.1
  --> hs : |dv_side| = 1
  have P := H.split T (mul_le_mul_of_nonneg_left hp (exp_nonneg _)) rfl
  --> P : Split (op (pw 0)) dv_th dv_sg (dv_scale * T.Λ₀) dv_top ψ ρ ((ψ ⬝ᵥ T.Ω₀) • T.Ω₀ + (ψ ⬝ᵥ T.Ω₁) • T.Ω₁) (ψ - ((ψ ⬝ᵥ T.Ω₀) • T.Ω₀ + (ψ ⬝ᵥ T.Ω₁) • T.Ω₁))
  obtain ⟨e1, e2, e3⟩ := top_forms T (v := ψ) N0 rfl rfl rfl
  --> e1 : ((ψ ⬝ᵥ T.Ω₀) • T.Ω₀ + (ψ ⬝ᵥ T.Ω₁) • T.Ω₁) ⬝ᵥ ((ψ ⬝ᵥ T.Ω₀) • T.Ω₀ + (ψ ⬝ᵥ T.Ω₁) • T.Ω₁) = (ψ ⬝ᵥ T.Ω₀) ^ 2 + (ψ ⬝ᵥ T.Ω₁) ^ 2
  --> e2 : ((ψ ⬝ᵥ T.Ω₀) • T.Ω₀ + (ψ ⬝ᵥ T.Ω₁) • T.Ω₁) ⬝ᵥ (obs * ((ψ ⬝ᵥ T.Ω₀) • T.Ω₀ + (ψ ⬝ᵥ T.Ω₁) • T.Ω₁)) / dv_N = 2 * ψ ⬝ᵥ T.Ω₀ * ψ ⬝ᵥ T.Ω₁ * T.m - ((ψ ⬝ᵥ T.Ω₀) ^ 2 + (ψ ⬝ᵥ T.Ω₁) ^ 2) * dv_m
  --> e3 : (ψ ⬝ᵥ T.Ω₀) ^ 2 - (ψ ⬝ᵥ T.Ω₁) ^ 2 = ψ ⬝ᵥ ψ ∘ layerFlip - (ψ - ((ψ ⬝ᵥ T.Ω₀) • T.Ω₀ + (ψ ⬝ᵥ T.Ω₁) • T.Ω₁)) ⬝ᵥ (ψ - ((ψ ⬝ᵥ T.Ω₀) • T.Ω₀ + (ψ ⬝ᵥ T.Ω₁) • T.Ω₁)) ∘ layerFlip
  have hu : len ψ ≤ dv_u := len_le_sqrt H.loose.2.2.2.1
  have hd := H.exc P
  --> hd : len (ψ - ((ψ ⬝ᵥ T.Ω₀) • T.Ω₀ + (ψ ⬝ᵥ T.Ω₁) • T.Ω₁)) ≤ dv_d
  have m1 : T.m ≤ 1 := (div_le_one N0).2 (by
    --> ⊢ ∑ σ, T.Ω₀ σ * layerMag σ * T.Ω₁ σ ≤ dv_N
    simpa [dotProduct, mul_assoc] using dot_le (len_le_sqrt T.unit₀.le) (len_mul N0.le abs_mag (len_le_sqrt T.unit₁.le)))
  have := nonneg_of_len hu
  --> this : 0 ≤ dv_u
  have := nonneg_of_len hd
  --> this : 0 ≤ dv_d
  have := nonneg_of_len (H.tail hu)
  --> this : 0 ≤ dv_x * dv_u + dv_tail 0
  have := Xmax_nonneg
  --> this : 0 ≤ dv_Xmax
  obtain ⟨h1, h2⟩ := solve_m (m := T.m) (t := dv_V) (c := dv_bd 2) (b := dv_crude / dv_N) (div_nonneg T.sign N0.le) m1 hs n0 (e1 ▸ H.top P)
    (e1 ▸ (P.norm ▸ H.loose.2.2.2.1).trans' (le_add_of_nonneg_right (dot_nonneg _)))
    (e3 ▸ norm_sub_le_of_le (E := ℝ) (flip_overlap (H.origin 0)) (abs_dot_le hd (len_flip hd))) (H.eigenvalue P) l1 e2
    (by simpa only [mul_div_assoc] using div_le_div_of_nonneg_right (H.estimate P) N0.le)
    ((neg_div ..).ge.trans (div_le_div_of_nonneg_right (P.crude this abs_obs hu hd (H.tail hu)) N0.le)) (by rw [dv_crude]; /-> ⊢ 0 ≤ ((dv_u + 2 * dv_d) * (dv_x * dv_u + dv_tail 0) + dv_d * (dv_Xmax * dv_d)) / dv_N -/ positivity)
    (h7.trans_lt' (by norm_num)) rfl
  --> h1 : dv_m - dv_crude / dv_N / dv_n ≤ T.m
  --> h2 : dv_side * (T.m - dv_m) ≤ max (dv_V / ((1 - dv_ell) * dv_n)) (dv_V / ((1 + dv_ell) * dv_bd 2))
  rw [dv_bound, dv_excess]
  --> ⊢ dv_side * value ≤ dv_side * dv_m + (max (dv_V / ((1 - dv_ell) * dv_n)) (dv_V / ((1 + dv_ell) * dv_bd 2)) + rt_err cp_a)
  linear_combination h2 + neg_le_of_abs_le (norm_mul_le_of_le (α := ℝ) hs.le (he (h7.trans h1)))

end Hyp

end BC.Mix
end

section -- BC.Rot.Twist
/-! Rings that are closed with a spin flip, and Griffiths' inequality for them. -/

namespace BC.Rot

noncomputable section

open Real Matrix Numerics Finset Value

variable {α : Type*} [Fintype α] [DecidableEq α] {w : α → ℝ} {K : ℝ → α → α → ℝ} {φ : α → α} {M : Matrix α α ℝ} {e ε : ℝ} {c a n : ℕ}

def pm (φ : α → α) : Matrix α α ℝ := of fun s t => if φ s = t then 1 else 0

theorem pm_mul (s t : α) : (pm φ * M) s t = M (φ s) t := by simp [Matrix.mul_apply, pm]

theorem pm_pow (k : ℕ) : pm φ ^ k = pm φ^[k] := by
  induction k with
  --> ⊢ pm φ ^ 0 = pm φ^[0]
  | zero => rfl
  --> ih : pm φ ^ k = pm φ^[k]  ⊢ pm φ ^ (k + 1) = pm φ^[k + 1]
  | succ k ih => ext s t; rw [pow_succ', pm_mul, ih]; /-> s t : α  ⊢ pm φ^[k] (φ s) t = pm φ^[k + 1] s t -/ rfl

theorem mul_pm (hφ : φ.Bijective) (s t : α) : (M * pm φ) s (φ t) = M s t := by simp [Matrix.mul_apply, pm, hφ.1.eq_iff]

theorem commute_pm (hφ : φ.Bijective) (h : ∀ s t, M (φ s) (φ t) = M s t) : Commute (pm φ) M :=
  Matrix.ext fun s => hφ.2.forall.2 fun t => by rw [pm_mul, h, mul_pm hφ]

theorem trace_pm_diagonal (hφ : φ.Bijective) (h : Commute (pm φ) M) (hM : M.PosSemidef) {o : α → ℝ} (ho : ∀ s, |o s| ≤ 1) :
    |(M * diagonal o).trace - (pm φ * M * diagonal o).trace| ≤ M.trace - (pm φ * M).trace := by
  simp only [trace, diag_apply, mul_diagonal, ← sum_sub_distrib, ← sub_mul, pm_mul]
  --> ⊢ |∑ x, (M x x - M (φ x) x) * o x| ≤ ∑ x, (M x x - M (φ x) x)
  refine (abs_sum_le_sum_abs ..).trans (sum_le_sum fun s _ => ?_)
  --> s : α;  x✝ : s ∈ univ  ⊢ |(M s s - M (φ s) s) * o s| ≤ M s s - M (φ s) s
  grw [abs_mul, ho, mul_one, abs_of_nonneg]
  --> ⊢ 0 ≤ M s s - M (φ s) s
  have e := congrFun₂ h s (φ s)
  --> e : (pm φ * M) s (φ s) = (M * pm φ) s (φ s)
  have := (hM.submatrix ![s, φ s]).dotProduct_mulVec_nonneg ![1, -1]
  --> this : 0 ≤ star ![1, -1] ⬝ᵥ M.submatrix ![s, φ s] ![s, φ s] *ᵥ ![1, -1]
  simp only [pm_mul, mul_pm hφ, star_trivial, dotProduct, mulVec, Fin.sum_univ_two, submatrix_apply, Matrix.cons_val] at e this
  --> e : M (φ s) (φ s) = M s s
  --> this : 0 ≤ 1 * (M s s * 1 + M s (φ s) * -1) + -1 * (M (φ s) s * 1 + M (φ s) (φ s) * -1)
  linarith [psd_symm hM s (φ s)]

def ringZ (w : α → ℝ) (K : ℝ → α → α → ℝ) (e : ℝ) (n : ℕ) : ℝ := ∑ σ : Fin n → α, ∏ i, w (σ i) * K (rt_sg e i) (σ i) (σ (finRotate n i))

theorem sg_one (i : ℕ) : rt_sg 1 i = 1 := ite_self _

theorem ringZ_succ (hw : ∀ s, 0 < w s) : ringZ w K e (n + 1) = (transfer w (K e) * transfer w (K 1) ^ n).trace := by
  refine Eq.trans (sum_congr rfl fun σ _ => ?_) ((trace_ofFn_prod (fun i => transfer w (K (rt_sg e i))) n.succ_pos).symm.trans (by simp [rt_sg]))
  --> σ : Fin (n + 1) → α;  x✝ : σ ∈ univ
  --> ⊢ ∏ i, w (σ i) * K (rt_sg e ↑i) (σ i) (σ ((finRotate (n + 1)) i)) = ∏ i, transfer w (K (rt_sg e ↑i)) (σ i) (σ ((finRotate n.succ) i))
  simp only [transfer, of_apply, prod_mul_distrib, Equiv.prod_comp (finRotate _) fun i => √(w (σ i))]
  --> ⊢ (∏ x, w (σ x)) * ∏ x, K (rt_sg e ↑x) (σ x) (σ ((finRotate (n + 1)) x)) = ((∏ x, √(w (σ x))) * ∏ x, K (rt_sg e ↑x) (σ x) (σ ((finRotate n.succ) x))) * ∏ i, √(w (σ i))
  rw [mul_right_comm]
  --> ⊢ … = ((∏ x, √(w (σ x))) * ∏ i, √(w (σ i))) * …
  simp only [← prod_mul_distrib, mul_self_sqrt (hw _).le]

theorem ringZ_one : ringZ w K 1 = Z1 w (K 1) := funext fun _ => by simp only [ringZ, sg_one, Z1, ringW]

structure Twist (w : α → ℝ) (K : ℝ → α → α → ℝ) (φ : α → α) : Prop where
  pos : ∀ s, 0 < w s
  inv : φ.Involutive
  even : ∀ s, w (φ s) = w s
  left : ∀ s t, K 1 (φ s) t = K (-1) s t
  right : ∀ s t, K 1 s (φ t) = K (-1) s t

theorem Twist.symm (h : Twist w K φ) : Symm w (K 1) φ := ⟨h.even, fun s t => by rw [h.left, ← h.right, h.inv]⟩

theorem Twist.trace (h : Twist w K φ) (ε : ℝ) (hn : 0 < n) :
    (ringZ w K 1 n + ε * ringZ w K (-1) n) / 2 = (transfer w (K 1) ^ n * (1 / 2 : ℝ) • (1 + ε • pm φ)).trace := by
  obtain ⟨n, rfl⟩ := Nat.exists_eq_add_one.2 hn
  --> hn : 0 < n + 1
  --> ⊢ (ringZ w K 1 (n + 1) + ε * ringZ w K (-1) (n + 1)) / 2 = (transfer w (K 1) ^ (n + 1) * (1 / 2) • (1 + ε • pm φ)).trace
  have : transfer w (K (-1)) = pm φ * transfer w (K 1) := by ext s t; /-> s t : α  ⊢ transfer w (K (-1)) s t = (pm φ * transfer w (K 1)) s t -/ simp only [pm_mul, transfer, of_apply, h.even, h.left]
  rw [ringZ_succ h.pos, ringZ_succ h.pos, this, mul_assoc, ← pow_succ', trace_mul_comm]
  --> ⊢ ((transfer w (K 1) ^ (n + 1)).trace + ε * (transfer w (K 1) ^ (n + 1) * pm φ).trace) / 2 = …
  simp only [mul_smul_comm, mul_add, mul_one, trace_smul, trace_add, smul_eq_mul]
  --> ⊢ … = 1 / 2 * (transfer w (K 1) ^ (n + 1)).trace + 1 / 2 * (ε * (transfer w (K 1) ^ (n + 1) * pm φ).trace)
  ring

theorem Twist.sum (h : Twist w K φ) (hK : (of (K 1)).PosSemidef) (hε : ε * ε = 1) :
    IsPowerSum fun n => (ringZ w K 1 n + ε * ringZ w K (-1) n) / 2 := by
  obtain ⟨Q, hQ⟩ : ∃ Q, Q = (1 / 2 : ℝ) • (1 + ε • pm φ) := ⟨_, rfl⟩
  have ff : pm φ * pm φ = 1 := by rw [← sq, pm_pow, h.inv.iterate_even even_two]; /-> ⊢ pm id = 1 -/ rfl
  have ft : (pm φ)ᵀ = pm φ := Matrix.ext fun _ _ => if_congr (h.inv.eq_iff.trans eq_comm) rfl rfl
  have hc : Commute (transfer w (K 1)) Q :=
    hQ ▸ ((Commute.one_right _).add_right ((commute_pm h.inv.bijective h.symm.transfer).symm.smul_right _)).smul_right _
  have hi : IsIdempotentElem Q := by
    simp only [IsIdempotentElem, hQ, smul_mul_assoc, mul_smul_comm, mul_add, add_mul, mul_one, one_mul, ff]
    --> ⊢ (1 / 2) • ((1 / 2) • (1 + ε • pm φ) + ε • (1 / 2) • (pm φ + ε • 1)) = (1 / 2) • (1 + ε • pm φ)
    match_scalars <;> linarith
  refine .of_trace ((transfer_psd w hK).conjTranspose_mul_mul_same Q) fun n hn => ?_
  --> n : ℕ;  hn : 0 < n
  --> ⊢ (ringZ w K 1 n + ε * ringZ w K (-1) n) / 2 = ((Qᴴ * transfer w (K 1) * Q) ^ n).trace
  rw [h.trace ε hn, ← hQ, show Qᴴ = Q by simp [hQ, ft], ← hc.eq, mul_assoc, hi.eq, hc.mul_pow, hi.pow_eq hn.ne']

def Bs (e : ℝ) (s t : Fin 3) : ℝ := exp (2 / 3 * (e * (sp s * sp t)))

theorem Bs_pos (s t : Fin 3) : 0 < Bs e s t := exp_pos _

theorem Bs_one : Bs 1 = B0 := by ext s t; /-> s t : Fin 3  ⊢ Bs 1 s t = B0 s t -/ rw [Bs, one_mul, B0]

theorem Bs_left (s t : Fin 3) : Bs e s.rev t = Bs (-e) s t := by simp [Bs, sp_rev]

theorem Bs_right (s t : Fin 3) : Bs e s t.rev = Bs (-e) s t := by simp [Bs, sp_rev]

theorem Bs_comm (s t : Fin 3) : Bs e s t = Bs e t s := by rw [Bs, Bs, mul_comm (sp s)]

/-! ### Griffiths -/

def mono (k : Fin c → Fin a → Fin n → ℕ) (σ : Fin c → Layer a n) : ℝ := ∏ l, ∏ i, ∏ j, w0 (σ l i j) * sp (σ l i j) ^ k l i j

def Above (f g : (Fin c → Layer a n) → ℝ) : Prop := ∀ k, |∑ σ, mono k σ * g σ| ≤ ∑ σ, mono k σ * f σ

def Ferro (p q : (Fin c → Layer a n) → ℝ) : Prop := ∀ f g, Above f g → Above (fun σ => f σ * p σ) fun σ => g σ * q σ

theorem above_one : @Above c a n 1 1 := fun k => by
  --> ⊢ |∑ σ, mono k σ * 1 σ| ≤ ∑ σ, mono k σ * 1 σ
  refine (abs_of_nonneg (le_of_le_of_eq (b := ∏ l, ∏ i, ∏ j, ∑ s, w0 s * sp s ^ k l i j) ?_ ?_)).le
  --> ⊢ 0 ≤ ∏ l, ∏ i, ∏ j, ∑ s, w0 s * sp s ^ k l i j
  · refine prod_nonneg fun l _ => prod_nonneg fun i _ => prod_nonneg fun j _ => ?_
    --> l : Fin c;  x✝² : l ∈ univ;  i : Fin a;  x✝¹ : i ∈ univ;  j : Fin n;  x✝ : j ∈ univ
    --> ⊢ 0 ≤ ∑ s, w0 s * sp s ^ k l i j
    have : 0 ≤ w0 0 * (1 + (-1) ^ k l i j) := mul_nonneg (exp_nonneg _) (by rcases neg_one_pow_eq_or ℝ (k l i j) with h | h <;> norm_num [h])
    simp only [Fin.sum_univ_three, w0, sp_zero, sp_one, sp_two, neg_sq, one_pow] at this ⊢
    --> this : 0 ≤ rexp (-1) * (1 + (-1) ^ k l i j)
    --> ⊢ 0 ≤ rexp (-1) * 1 + rexp (-0 ^ 2) * 0 ^ k l i j + rexp (-1) * (-1) ^ k l i j
    linarith [mul_nonneg (exp_nonneg (-0 ^ 2)) (pow_nonneg (le_refl 0) (k l i j))]
  --> ⊢ ∏ l, ∏ i, ∏ j, ∑ s, w0 s * sp s ^ k l i j = ∑ σ, mono k σ * 1 σ
  · simp only [Fintype.prod_sum, mono, Pi.one_apply, mul_one]

theorem Ferro.mul {p q p' q' : (Fin c → Layer a n) → ℝ} (h : Ferro p q) (h' : Ferro p' q') : Ferro (fun σ => p σ * p' σ) fun σ => q σ * q' σ :=
  fun f g hf => by simpa only [mul_assoc] using h' _ _ (h f g hf)

theorem Ferro.prod {ι : Type} {p q : ι → (Fin c → Layer a n) → ℝ} {S : Finset ι} (h : ∀ i, Ferro (p i) (q i)) :
    Ferro (fun σ => ∏ i ∈ S, p i σ) fun σ => ∏ i ∈ S, q i σ := by
  induction S using Finset.cons_induction with
  --> ⊢ Ferro (fun σ => ∏ i ∈ ∅, p i σ) fun σ => ∏ i ∈ ∅, q i σ
  | empty => simp [Ferro]
  --> i : ι;  hi : i ∉ S;  ih : Ferro (fun σ => ∏ i ∈ S, p i σ) fun σ => ∏ i ∈ S, q i σ
  --> ⊢ Ferro (fun σ => ∏ i ∈ cons i S hi, p i σ) fun σ => ∏ i ∈ cons i S hi, q i σ
  | cons i S hi ih => simpa only [prod_cons] using (h i).mul ih

theorem ferro_bond (he : e = -1 ∨ e = 1) (l i j l' i' j') : @Ferro c a n (fun σ => Bs 1 (σ l i j) (σ l' i' j')) fun σ => Bs e (σ l i j) (σ l' i' j') := by
  intro f g h k
  --> f g : (Fin c → Layer a n) → ℝ;  h : Above f g;  k : Fin c → Fin a → Fin n → ℕ
  --> ⊢ |∑ σ, mono k σ * (fun σ => g σ * (fun σ => Bs e (σ l i j) (σ l' i' j')) σ) σ| ≤ ∑ σ, mono k σ * (fun σ => f σ * … σ) σ
  have spin (k l i j) : ∃ k', ∀ σ : Fin c → Layer a n, mono k' σ = mono k σ * sp (σ l i j) :=
    ⟨fun x y z => k x y z + if z = j then if y = i then if x = l then 1 else 0 else 0 else 0, fun σ => by
      --> σ : Fin c → Layer a n
      --> ⊢ mono (fun x y z => k x y z + if z = j then if y = i then if x = l then 1 else 0 else 0 else 0) σ = mono k σ * sp (σ l i j)
      simp only [mono, pow_add, prod_mul_distrib, mul_assoc]; /-> ⊢ (∏ x, ∏ x_1, ∏ x_2, w0 (σ x x_1 x_2)) * ((∏ x, ∏ x_1, ∏ x_2, sp (σ x x_1 x_2) ^ k x x_1 x_2) * ∏ x, ∏ x_1, ∏ x_2, sp (σ x x_1 x_2) ^ if x_2 = j then if x_1 = i then if x = l then 1 else 0 else 0 else 0) = (∏ x, ∏ x_1, ∏ x_2, w0 (σ x x_1 x_2)) * ((∏ x, ∏ x_1, ∏ x_2, sp (σ x x_1 x_2) ^ k x x_1 x_2) * sp (σ l i j)) -/ simp⟩
  have pair k : ∃ k', ∀ σ, mono k' σ = mono k σ * (sp (σ l i j) * sp (σ l' i' j')) := by
    obtain ⟨k, h⟩ := spin k l i j
    --> h : ∀ (σ : Fin c → Layer a n), mono k σ = mono k✝ σ * sp (σ l i j)
    --> ⊢ ∃ k', ∀ (σ : Fin c → Layer a n), mono k' σ = mono k✝ σ * (sp (σ l i j) * sp (σ l' i' j'))
    simpa only [h, mul_assoc] using spin k l' i' j'
  obtain ⟨k1, e1⟩ := pair k
  --> k1 : Fin c → Fin a → Fin n → ℕ
  --> e1 : ∀ (σ : Fin c → Layer a n), mono k1 σ = mono k σ * (sp (σ l i j) * sp (σ l' i' j'))
  obtain ⟨k2, e2⟩ := pair k1
  --> k2 : Fin c → Fin a → Fin n → ℕ
  --> e2 : ∀ (σ : Fin c → Layer a n), mono k2 σ = mono k1 σ * (sp (σ l i j) * sp (σ l' i' j'))
  have expand {e} (he : e = -1 ∨ e = 1) (f : _ → ℝ) : ∑ σ, mono k σ * (f σ * Bs e (σ l i j) (σ l' i' j')) = ∑ σ, mono k σ * f σ +
      (exp (2 / 3) - exp (-(2 / 3))) / 2 * (e * ∑ σ, mono k1 σ * f σ) + ((exp (2 / 3) + exp (-(2 / 3))) / 2 - 1) * ∑ σ, mono k2 σ * f σ := by
    simp only [mul_sum, ← sum_add_distrib, e2, e1, Bs]
    --> ⊢ ∑ σ, mono k σ * (f σ * rexp (2 / 3 * (e * (sp (σ l i j) * sp (σ l' i' j'))))) = ∑ x, (mono k x * f x + … * (e * (mono k x * (sp (x l i j) * sp (x l' i' j')) * f x)) + … * (mono k x * (sp (x l i j) * sp (x l' i' j')) * (sp (x l i j) * sp (x l' i' j')) * f x))
    refine sum_congr rfl fun σ _ => ?_
    --> σ : Fin c → Layer a n;  x✝ : σ ∈ univ
    --> ⊢ … = mono k σ * f σ + … * (e * (mono k σ * (sp (σ l i j) * sp (σ l' i' j')) * f σ)) + … * (mono k σ * (sp (σ l i j) * sp (σ l' i' j')) * (sp (σ l i j) * sp (σ l' i' j')) * f σ)
    have h s t : sp s * sp t = 1 ∨ sp s * sp t = 0 ∨ sp s * sp t = -1 := by fin_cases s <;> fin_cases t <;> norm_num [sp]
    rcases h (σ l i j) (σ l' i' j') with h | h | h <;> rcases he with rfl | rfl <;>
      simp only [h, mul_one, mul_zero, mul_neg, neg_neg, exp_zero] <;> ring
  have p1 : 0 ≤ (exp (2 / 3) - exp (-(2 / 3))) / 2 := by linarith [exp_le_exp.2 (by norm_num : -(2 / 3 : ℝ) ≤ 2 / 3)]
  have p2 : 0 ≤ (exp (2 / 3) + exp (-(2 / 3))) / 2 - 1 := by linarith [add_one_le_exp (2 / 3), add_one_le_exp (-(2 / 3))]
  grw [expand he, expand (.inr rfl), abs_add_three, abs_mul, abs_mul, abs_mul, abs_of_nonneg p1, abs_of_nonneg p2, (abs_eq zero_le_one).2 he.symm, h k, h k1, h k2]

/-! ### The diagonal transfer matrix -/

theorem diagW_pos (σ : Layer a n) : 0 < diagW w0 B0 a n σ := prod_pos fun _ _ => (rp0.ring n).w_pos _

theorem twist_diag : Twist (diagW w0 B0 a n) (fun e => diagV (Bs e) a n) layerFlip := by
  refine ⟨diagW_pos, flip_flip, ?_, ?_, ?_⟩ <;> simp [diagW, diagV, ringW, ringV, layerFlip, Bs, w0, B0, sp_rev]

theorem trace_sector_nonneg (hε : |ε| = 1) (hc : 0 < c) : 0 ≤ (S3 a n ^ c * projM ε a n).trace := by
  have h := (@twist_diag a n).trace ε hc
  --> h : (ringZ (diagW w0 B0 a n) (fun e => diagV (Bs e) a n) 1 c + ε * ringZ (diagW w0 B0 a n) (fun e => diagV (Bs e) a n) (-1) c) / 2 = (transfer (diagW w0 B0 a n) (diagV (Bs 1) a n) ^ c * (1 / 2) • (1 + ε • pm layerFlip)).trace
  rw [Bs_one] at h
  --> h : … = (transfer (diagW w0 B0 a n) (diagV B0 a n) ^ c * (1 / 2) • (1 + ε • pm layerFlip)).trace
  refine le_of_le_of_eq (div_nonneg (neg_le_iff_add_nonneg'.1 (neg_le_of_abs_le ?_)) zero_le_two) h
  --> ⊢ |ε * ringZ (diagW w0 B0 a n) (fun e => diagV (Bs e) a n) (-1) c| ≤ ringZ (diagW w0 B0 a n) (fun e => diagV (Bs e) a n) 1 c
  have sg (l : Fin c) := @ferro_bond (rt_sg (-1) l) c a n (ite_eq_or_eq ..)
  --> sg : ∀ (l l_1 : Fin c) (i : Fin a) (j : Fin n) (l' : Fin c) (i' : Fin a) (j' : Fin n), Ferro (fun σ => Bs 1 (σ l_1 i j) (σ l' i' j')) fun σ => Bs (rt_sg (-1) ↑l) (σ l_1 i j) (σ l' i' j')
  have := Ferro.prod (S := univ) (fun l => .prod (S := univ) fun i => .prod (S := univ) fun j => (ferro_bond (.inr rfl) l i j l i (finRotate n j)).mul
    ((sg l l i j (finRotate c l) i.rev j).mul (sg l l (finRotate a i) j (finRotate c l) i.rev j))) _ _ above_one 0
  simpa only [abs_mul, hε, one_mul, ringZ, sg_one, diagW, diagV, ringW, ringV, mono, Pi.zero_apply, pow_zero, mul_one, Pi.one_apply, Bs_one,
    prod_mul_distrib, mul_assoc] using this

end

end BC.Rot
end

section -- BC.Rot.Torus
/-! The rotated torus, with a twist in each direction and a staggered field, and its orbifold. -/

namespace BC.Rot

noncomputable section

open Real Matrix Numerics Finset Value

variable {h e e1 e2 e3 ε p : ℝ} {c a n a' n' : ℕ}

def Ds (h e3 : ℝ) (a n : ℕ) (σ : Layer a n) : ℝ := ∏ i, ∏ j, wField h (σ i j) * Bs (rt_sg e3 j) (σ i j) (σ i (finRotate n j))

def Vs (e e2 : ℝ) (σ τ : Layer a n) : ℝ := ∏ i, ∏ j, Bs e (σ i j) (τ i j) * Bs (e * rt_sg e2 i) (σ (finRotate a i) j) (τ i j)

def Ks (h e2 e3 e : ℝ) (σ ρ : Layer a n) : ℝ := ∑ τ, Ds (-h) e3 a n τ * (Vs 1 e2 σ τ * Vs e e2 ρ τ)

/-- The weight of the even layers. -/
def Wr (h e1 e2 e3 : ℝ) (σ : Fin c → Layer a n) : ℝ := ∏ l, Ds h e3 a n (σ l) * Ks h e2 e3 (rt_sg e1 l) (σ l) (σ (finRotate c l))

def Zr (h e1 : ℝ) (c : ℕ) (e2 : ℝ) (a : ℕ) (e3 : ℝ) (n : ℕ) : ℝ := ringZ (Ds h e3 a n) (Ks h e2 e3) e1 c

theorem Ds_pos (σ : Layer a n) : 0 < Ds h e3 a n σ := prod_pos fun _ _ => prod_pos fun _ _ => mul_pos ((rp_field h).w_pos _) (Bs_pos ..)

theorem Vs_pos (σ τ : Layer a n) : 0 < Vs e e2 σ τ := prod_pos fun _ _ => prod_pos fun _ _ => mul_pos (Bs_pos ..) (Bs_pos ..)

theorem Ks_pos (σ τ : Layer a n) : 0 < Ks h e2 e3 e σ τ := sum_pos (fun _ _ => mul_pos (Ds_pos _) (mul_pos (Vs_pos ..) (Vs_pos ..))) univ_nonempty

theorem Zr_pos : 0 < Zr h e1 c e2 a e3 n := sum_pos (fun _ _ => prod_pos fun _ _ => mul_pos (Ds_pos _) (Ks_pos ..)) univ_nonempty

theorem Wr_swap (σ : Fin c → Layer a n) : Wr h e1 e2 e3 σ = Wr h e2 e1 e3 fun i l => σ l i := by
  simp only [Wr, Ks, mul_sum, Fintype.prod_sum]
  --> ⊢ ∑ x, ∏ i, Ds h e3 a n (σ i) * (Ds (-h) e3 a n (x i) * (Vs 1 e2 (σ i) (x i) * Vs (rt_sg e1 ↑i) e2 (σ ((finRotate c) i)) (x i))) = ∑ x, ∏ i, (Ds h e3 c n fun l => σ l i) * (Ds (-h) e3 c n (x i) * (Vs 1 e1 (fun l => σ l i) (x i) * Vs (rt_sg e2 ↑i) e1 (fun l => σ l ((finRotate a) i)) (x i)))
  refine Fintype.sum_equiv (.piComm _) _ _ fun τ => ?_
  --> τ : Fin c → Fin a → Fin n → Fin 3
  --> ⊢ ∏ i, Ds h e3 a n (σ i) * (Ds (-h) e3 a n (τ i) * (Vs 1 e2 (σ i) (τ i) * Vs (rt_sg e1 ↑i) e2 (σ ((finRotate c) i)) (τ i))) = ∏ i, (Ds h e3 c n fun l => σ l i) * (Ds (-h) e3 c n ((Equiv.piComm fun a_1 b => Fin n → Fin 3) τ i) * (Vs 1 e1 (fun l => σ l i) ((Equiv.piComm fun a_1 b => Fin n → Fin 3) τ i) * Vs (rt_sg e2 ↑i) e1 (fun l => σ l ((finRotate a) i)) ((Equiv.piComm fun a_1 b => Fin n → Fin 3) τ i)))
  simp only [Ds, Vs, ← prod_mul_distrib, Equiv.piComm_apply, Function.swap, one_mul, mul_comm (rt_sg e2 _)]
  exact prod_comm.trans (prod_congr rfl fun _ _ => prod_congr rfl fun _ _ => prod_congr rfl fun _ _ => by ring)

theorem Zr_comm : Zr h e1 c e2 a e3 n = Zr h e2 a e1 c e3 n := Fintype.sum_equiv (.piComm _) _ _ Wr_swap

theorem twist_Ks : Twist (Ds 0 e3 a n) (Ks 0 e2 e3) layerFlip := by
  refine ⟨Ds_pos, flip_flip, ?_, fun σ ρ => (flip_flip.bijective.sum_comp _).symm.trans ?_, ?_⟩ <;>
    simp [Ks, Ds, Vs, wField, w0, layerFlip, Bs_left, Bs_right, sp_rev]

theorem Ks_psd : (of (@Ks a n h e2 e3 1)).PosSemidef := psd_of_gram (fun τ σ => √(Ds (-h) e3 a n τ) * Vs 1 e2 σ τ) fun _ _ =>
  sum_congr rfl fun τ _ => by rw [mul_mul_mul_comm, mul_self_sqrt (Ds_pos τ).le]

/-- The weight of a plane of constant `y`. -/
def planeW (h e1 : ℝ) (c : ℕ) (e2 : ℝ) (a : ℕ) (p : Layer c a × Layer c a) : ℝ := ∏ l, ∏ i, wField h (p.1 l i) * wField (-h) (p.2 l i) *
  Bs 1 (p.1 l i) (p.2 l i) * Bs (rt_sg e2 i) (p.1 l (finRotate a i)) (p.2 l i) * Bs (rt_sg e1 l) (p.1 (finRotate c l) i) (p.2 l i) *
  Bs (rt_sg e1 l * rt_sg e2 i) (p.1 (finRotate c l) (finRotate a i)) (p.2 l i)

def planeV (e : ℝ) (p q : Layer c a × Layer c a) : ℝ := layerV (Bs e) c a p.1 q.1 * layerV (Bs e) c a p.2 q.2

theorem Zr_plane : Zr h e1 c e2 a e3 n = ringZ (planeW h e1 c e2 a) planeV e3 n := by
  simp only [Zr, ringZ, Ks, mul_sum, Fintype.prod_sum, ← Fintype.sum_prod_type']
  --> ⊢ ∑ x, ∏ i, Ds h e3 a n (x.1 i) * (Ds (-h) e3 a n (x.2 i) * (Vs 1 e2 (x.1 i) (x.2 i) * Vs (rt_sg e1 ↑i) e2 (x.1 ((finRotate c) i)) (x.2 i))) = ∑ σ, ∏ i, planeW h e1 c e2 a (σ i) * planeV (rt_sg e3 ↑i) (σ i) (σ ((finRotate n) i))
  refine Fintype.sum_equiv ⟨fun p j => (fun l i => p.1 l i j, fun l i => p.2 l i j), fun p => (fun l i j => (p j).1 l i, fun l i j => (p j).2 l i),
    fun _ => rfl, fun _ => rfl⟩ _ _ fun p => ?_
  --> p : (Fin c → Fin a → Fin n → Fin 3) × (Fin c → Fin a → Fin n → Fin 3)  ⊢ (long)
  simp only [Ds, Vs, planeW, planeV, layerV_eq, ← prod_mul_distrib, Equiv.coe_fn_mk, one_mul]
  exact prod_comm_cycle.trans (prod_congr rfl fun _ _ => prod_congr rfl fun _ _ => prod_congr rfl fun _ _ => by ring)

theorem planeW_pos (p) : 0 < planeW h e1 c e2 a p := prod_pos fun _ _ => prod_pos fun _ _ => by unfold wField w0 Bs; positivity

theorem planeV_psd : (of (@planeV c a 1)).PosSemidef :=
  have := Bs_one ▸ (rp0.layer c a).psd
  psd_mul (psd_comp this Prod.fst) (psd_comp this Prod.snd)

theorem twist_plane : Twist (planeW 0 e1 c e2 a) planeV (Prod.map layerFlip layerFlip) := by
  refine ⟨planeW_pos, flip_flip.prodMap flip_flip, ?_, ?_, ?_⟩ <;> simp [planeW, planeV, layerV_eq, wField, w0, layerFlip, Bs_left, Bs_right, sp_rev]

theorem Zr_sum : IsPowerSum (Zr h 1 · e2 a e3 n) := by
  simpa only [Zr, ringZ_one] using RP.isPowerSum ⟨Ds_pos, Ks_pos, Ks_psd⟩

theorem Zr_le_exp (ha : 0 < a) (hn : 0 < n) (haa : a ≤ a') (hnn : n ≤ n') (hZ : Zr h 1 c 1 a 1 n ≤ exp (a * (n * p))) :
    Zr h 1 c 1 a' 1 n' ≤ exp (a' * (n' * p)) := by
  rw [Zr_comm] at hZ ⊢
  --> hZ : Zr h 1 a 1 c 1 n ≤ rexp (↑a * (↑n * p))  ⊢ Zr h 1 a' 1 c 1 n' ≤ rexp (↑a' * (↑n' * p))
  refine Zr_sum.le_exp ha haa ?_
  --> ⊢ Zr h 1 a 1 c 1 n' ≤ rexp (↑a * (↑n' * p))
  rw [Zr_plane, ringZ_one, mul_left_comm] at hZ ⊢
  --> hZ : Z1 (planeW h 1 a 1 c) (planeV 1) n ≤ rexp (↑n * (↑a * p))
  --> ⊢ Z1 (planeW h 1 a 1 c) (planeV 1) n' ≤ rexp (↑n' * (↑a * p))
  exact (RP.isPowerSum ⟨planeW_pos, fun _ _ => mul_pos (layerV_pos Bs_pos ..) (layerV_pos Bs_pos ..), planeV_psd⟩).le_exp hn hnn hZ

theorem Twist.le {α : Type} [Fintype α] [DecidableEq α] {w : α → ℝ} {K φ} (h : Twist w K φ) (hK : (of (K 1)).PosSemidef) (hn : 0 < n) (k : ℕ) :
    ringZ w K ((-1) ^ k) n ≤ ringZ w K 1 n := by
  rcases neg_one_pow_eq_or ℝ k with e | e <;> rw [e]
  --> e : (-1) ^ k = -1  ⊢ ringZ w K (-1) n ≤ ringZ w K 1 n
  linarith [(h.sum hK (ε := -1) (by norm_num)).nonneg hn]

/-! ### The orbifold -/

def Y (c a n : ℕ) : ℝ := (∑ k3 ∈ range 2, ∑ k2 ∈ range 2, ∑ k1 ∈ range 2, Zr 0 ((-1) ^ k1) c ((-1) ^ k2) a ((-1) ^ k3) n) / 2

theorem le_Y : Zr 0 1 c 1 a 1 n + Zr 0 (-1) c 1 a 1 n + Zr 0 (-1) a 1 c 1 n ≤ 2 * Y c a n := by
  have h e1 e2 e3 := @Zr_pos 0 e1 e2 e3 c a n
  --> h : ∀ (e1 e2 e3 : ℝ), 0 < Zr 0 e1 c e2 a e3 n
  simp only [Y, sum_range_succ, sum_range_zero, pow_zero, pow_one, @Zr_comm 0 (-1) 1 1 a]
  --> ⊢ … + Zr 0 1 c (-1) a 1 n ≤ 2 * ((0 + (0 + (0 + Zr 0 1 c 1 a 1 n + Zr 0 (-1) c 1 a 1 n) + (0 + Zr 0 1 c (-1) a 1 n + Zr 0 (-1) c (-1) a 1 n)) + (0 + (0 + Zr 0 1 c 1 a (-1) n + Zr 0 (-1) c 1 a (-1) n) + (0 + Zr 0 1 c (-1) a (-1) n + Zr 0 (-1) c (-1) a (-1) n))) / 2)
  linarith [h (-1) (-1) 1, h 1 1 (-1), h 1 (-1) (-1), h (-1) 1 (-1), h (-1) (-1) (-1)]

theorem Y_pos : 0 < Y c a n := pos_of_mul_pos_right ((add_pos (add_pos Zr_pos Zr_pos) Zr_pos).trans_le le_Y) zero_le_two

theorem Y_comm : Y c a n = Y a c n :=
  congrArg (· / 2) (sum_congr rfl fun _ _ => sum_comm.trans (sum_congr rfl fun _ _ => sum_congr rfl fun _ _ => Zr_comm))

theorem Y_sum : IsPowerSum (Y · a n) :=
  (IsPowerSum.sum (range 2) fun k3 => .sum (range 2) fun k2 => (@twist_Ks ((-1) ^ k2) ((-1) ^ k3) a n).sum Ks_psd (mul_one 1)).congr fun _ _ => by
    --> ⊢ Y x✝¹ a n = ∑ i ∈ range 2, ∑ i_1 ∈ range 2, (ringZ (Ds 0 ((-1) ^ i) a n) (Ks 0 ((-1) ^ i_1) ((-1) ^ i)) 1 x✝¹ + 1 * ringZ (Ds 0 ((-1) ^ i) a n) (Ks 0 ((-1) ^ i_1) ((-1) ^ i)) (-1) x✝¹) / 2
    simp only [Y, Zr, sum_range_succ, sum_range_zero, pow_zero, pow_one]
    ring

theorem Y_sum₃ : IsPowerSum (Y c a) := (IsPowerSum.sum (range 2) fun k1 => .sum (range 2) fun k2 =>
  (@twist_plane ((-1) ^ k1) ((-1) ^ k2) c a).sum planeV_psd (mul_one 1)).congr fun _ _ => by
    --> ⊢ Y c a x✝¹ = ∑ i ∈ range 2, ∑ i_1 ∈ range 2, (ringZ (planeW 0 ((-1) ^ i) c ((-1) ^ i_1) a) planeV 1 x✝¹ + 1 * ringZ (planeW 0 ((-1) ^ i) c ((-1) ^ i_1) a) planeV (-1) x✝¹) / 2
    simp only [Y, Zr_plane, sum_range_succ, sum_range_zero, pow_zero, pow_one]
    ring

theorem Y_le (hc : 0 < c) (ha : 0 < a) (hn : 0 < n) : Y c a n ≤ 4 * Zr 0 1 c 1 a 1 n := by
  have (k1 k2 k3 : ℕ) : Zr 0 ((-1) ^ k1) c ((-1) ^ k2) a ((-1) ^ k3) n ≤ Zr 0 1 c 1 a 1 n := by
    grw [Zr_plane, twist_plane.le planeV_psd hn, ← Zr_plane, Zr, twist_Ks.le Ks_psd hc, ← Zr, Zr_comm]
    --> ⊢ Zr 0 ((-1) ^ k2) a 1 c 1 n ≤ Zr 0 1 c 1 a 1 n
    exact (twist_Ks.le Ks_psd ha _).trans_eq Zr_comm
  grw [Y, this]
  --> ⊢ (∑ k3 ∈ range 2, ∑ k2 ∈ range 2, ∑ k1 ∈ range 2, Zr 0 1 c 1 a 1 n) / 2 ≤ 4 * Zr 0 1 c 1 a 1 n
  simp only [sum_range_succ, sum_range_zero]
  --> ⊢ (0 + (0 + (0 + Zr 0 1 c 1 a 1 n + Zr 0 1 c 1 a 1 n) + (0 + Zr 0 1 c 1 a 1 n + Zr 0 1 c 1 a 1 n)) + (0 + (0 + Zr 0 1 c 1 a 1 n + Zr 0 1 c 1 a 1 n) + (0 + Zr 0 1 c 1 a 1 n + Zr 0 1 c 1 a 1 n))) / 2 ≤ 4 * Zr 0 1 c 1 a 1 n
  linarith

/-! ### Transfer matrices -/

def step (h : ℝ) (a n : ℕ) : Matrix (Layer a n) (Layer a n) ℝ := of fun σ τ => √(Ds h 1 a n σ) * Vs 1 1 σ τ * √(Ds (-h) 1 a n τ)

theorem transfer_Ks : transfer (Ds h 1 a n) (Ks h 1 1 1) = step h a n * (step h a n)ᵀ := by
  ext σ ρ
  --> σ ρ : Layer a n  ⊢ transfer (Ds h 1 a n) (Ks h 1 1 1) σ ρ = (step h a n * (step h a n)ᵀ) σ ρ
  simp only [step, transfer, Ks, Matrix.mul_apply, transpose_apply, of_apply, mul_sum, sum_mul]
  --> ⊢ ∑ i, √(Ds h 1 a n σ) * (Ds (-h) 1 a n i * (Vs 1 1 σ i * Vs 1 1 ρ i)) * √(Ds h 1 a n ρ) = ∑ j, √(Ds h 1 a n σ) * Vs 1 1 σ j * √(Ds (-h) 1 a n j) * (√(Ds h 1 a n ρ) * Vs 1 1 ρ j * √(Ds (-h) 1 a n j))
  refine sum_congr rfl fun τ _ => ?_
  --> τ : Layer a n;  x✝ : τ ∈ univ
  --> ⊢ √(Ds h 1 a n σ) * (Ds (-h) 1 a n τ * (Vs 1 1 σ τ * Vs 1 1 ρ τ)) * √(Ds h 1 a n ρ) = √(Ds h 1 a n σ) * Vs 1 1 σ τ * √(Ds (-h) 1 a n τ) * (√(Ds h 1 a n ρ) * Vs 1 1 ρ τ * √(Ds (-h) 1 a n τ))
  nth_rw 1 [← mul_self_sqrt (Ds_pos τ).le]
  --> ⊢ √(Ds h 1 a n σ) * (√(Ds (-h) 1 a n τ) * √(Ds (-h) 1 a n τ) * (Vs 1 1 σ τ * Vs 1 1 ρ τ)) * √(Ds h 1 a n ρ) = …
  ring

theorem Ds_eq (σ : Layer a n) : Ds h 1 a n σ = exp (h * layerMag σ) * diagW w0 B0 a n σ := by
  simp only [Ds, sg_one, Bs_one, wField, diagW, ringW, layerMag, mul_sum, exp_sum, prod_mul_distrib]
  --> ⊢ ((∏ x, ∏ x_1, w0 (σ x x_1)) * ∏ x, ∏ x_1, rexp (h * sp (σ x x_1))) * ∏ x, ∏ x_1, B0 (σ x x_1) (σ x ((finRotate n) x_1)) = (∏ x, ∏ x_1, rexp (h * sp (σ x x_1))) * ((∏ x, ∏ x_1, w0 (σ x x_1)) * ∏ x, ∏ x_1, B0 (σ x x_1) (σ x ((finRotate n) x_1)))
  ring

def tilted (h : ℝ) (a n : ℕ) : Matrix (Layer a n) (Layer a n) ℝ := of fun σ τ => exp (h / 2 * (layerMag σ - layerMag τ)) * S3 a n σ τ

theorem tilted_sq : tilted h a n * (tilted h a n)ᵀ = transfer (Ds h 1 a n) (Ks h 1 1 1) := by
  have (σ τ : Layer a n) : tilted h a n σ τ = step h a n σ (τ ∘ Fin.rev) := by
    rw [step, of_apply, show Ds _ 1 a n (τ ∘ Fin.rev) = Ds (-h) 1 a n τ from Fintype.prod_equiv Fin.revPerm _ _ fun _ => rfl]
    --> ⊢ tilted h a n σ τ = √(Ds h 1 a n σ) * Vs 1 1 σ (τ ∘ Fin.rev) * √(Ds (-h) 1 a n τ)
    simp only [tilted, S3, transfer, of_apply, Ds_eq, sqrt_mul (exp_nonneg _), ← exp_half, Vs, diagV, ringV, sg_one, one_mul, Bs_one, prod_mul_distrib,
      Function.comp, show ∀ x y, h / 2 * (x - y) = h * x / 2 + -h * y / 2 from fun _ _ => by ring, exp_add]
    --> ⊢ rexp (h * layerMag σ / 2) * rexp (-h * layerMag τ / 2) * (√(diagW w0 B0 a n σ) * ((∏ x, ∏ i, B0 (σ x i) (τ x.rev i)) * ∏ x, ∏ i, B0 (σ ((finRotate a) x) i) (τ x.rev i)) * √(diagW w0 B0 a n τ)) = rexp (h * layerMag σ / 2) * √(diagW w0 B0 a n σ) * ((∏ x, ∏ i, B0 (σ x i) (τ x.rev i)) * ∏ x, ∏ i, B0 (σ ((finRotate a) x) i) (τ x.rev i)) * (rexp (-h * layerMag τ / 2) * √(diagW w0 B0 a n τ))
    ring
  rw [transfer_Ks]
  --> ⊢ tilted h a n * (tilted h a n)ᵀ = step h a n * (step h a n)ᵀ
  exact Matrix.ext fun σ ρ => Fintype.sum_equiv (Fin.revPerm.arrowCongr (.refl _)) _ _ fun τ => congrArg₂ _ (this σ τ) (this ρ τ)

theorem rev_rot (i : Fin a) : finRotate a (finRotate a i).rev = i.rev := by
  have := i.neZero
  simp [Fin.rev_add]

theorem S3_symm : (S3 a n)ᵀ = S3 a n := by
  have (σ τ : Fin n → Fin 3) : ringV B0 n σ τ = ringV B0 n τ σ := psd_symm (rp0.ring n).psd σ τ
  ext σ τ
  --> σ τ : Layer a n  ⊢ (S3 a n)ᵀ σ τ = S3 a n σ τ
  refine (mul_rotate ..).trans (congrArg (· * _) ((mul_comm ..).trans (congrArg _ ?_)))
  --> ⊢ diagV B0 a n τ σ = diagV B0 a n σ τ
  simp only [diagV, prod_mul_distrib]
  --> ⊢ (∏ x, ringV B0 n (τ x) (σ x.rev)) * ∏ x, ringV B0 n (τ ((finRotate a) x)) (σ x.rev) = (∏ x, ringV B0 n (σ x) (τ x.rev)) * ∏ x, ringV B0 n (σ ((finRotate a) x)) (τ x.rev)
  exact congrArg₂ _ (Fintype.prod_equiv Fin.revPerm _ _ fun i => by simp [this]) (Fintype.prod_equiv ((finRotate a).trans Fin.revPerm) _ _ fun i => by
    --> i : Fin a
    --> ⊢ ringV B0 n (τ ((finRotate a) i)) (σ i.rev) = ringV B0 n (σ ((finRotate a) ((Equiv.trans (finRotate a) Fin.revPerm) i))) (τ ((Equiv.trans (finRotate a) Fin.revPerm) i).rev)
    simp only [Equiv.trans_apply, Fin.revPerm_apply, rev_rot, Fin.rev_rev, this])

def U (a n : ℕ) := transfer (Ds 0 1 a n) (Ks 0 1 1 1)

theorem S3_sq : S3 a n * S3 a n = U a n := by
  rw [U, ← tilted_sq, show tilted 0 a n = S3 a n by ext; simp [tilted], S3_symm]

def slide (i : Fin a) (j : Fin n) (σ : Layer a n) : Layer a n := fun x y => σ (i + x) (j + y)

theorem slide_bij [NeZero a] [NeZero n] (i : Fin a) (j : Fin n) : (slide i j).Bijective :=
  Finite.surjective_iff_bijective.1 fun σ => ⟨slide (-i) (-j) σ, by unfold slide; /-> ⊢ (fun x y => σ (-i + (i + x)) (-j + (j + y))) = σ -/ simp⟩

theorem symm_slide [NeZero a] [NeZero n] (i j) : Symm (Ds 0 1 a n) (Vs 1 1) (slide i j) := by
  refine ⟨fun σ => ?_, fun σ τ => ?_⟩ <;>
    exact Fintype.prod_equiv (.addLeft i) _ _ fun _ => Fintype.prod_equiv (.addLeft j) _ _ fun _ => by simp [slide, sg_one, add_assoc]

theorem like_U : Like (U a n) := by
  refine ⟨transfer_psd _ Ks_psd, fun σ τ => mul_pos (mul_pos (sqrt_pos.2 (Ds_pos σ)) (Ks_pos σ τ)) (sqrt_pos.2 (Ds_pos τ)), twist_Ks.symm.transfer,
    fun i j => Symm.transfer ⟨(symm_slide i j).1, fun σ ρ => ((slide_bij i j).sum_comp _).symm.trans ?_⟩⟩
  --> i : Fin a;  j : Fin n;  σ ρ : Layer a n
  --> ⊢ ∑ i_1, Ds (-0) 1 a n (slide i j i_1) * (Vs 1 1 ((fun σ x y => σ (i + x) (j + y)) σ) (slide i j i_1) * Vs 1 1 ((fun σ x y => σ (i + x) (j + y)) ρ) (slide i j i_1)) = Ks 0 1 1 1 σ ρ
  simp only [Ks, neg_zero, ← slide.eq_def, (symm_slide i j).1, (symm_slide i j).2]

theorem trace_U (hc : 0 < c) : (U a n ^ c).trace = Zr 0 1 c 1 a 1 n := by rw [Zr, ringZ_one, Z1_eq_trace (fun _ => (Ds_pos _).le) _ hc, U]

theorem trace_sector (ε : ℝ) (hc : 0 < c) : (U a n ^ c * projM ε a n).trace = (Zr 0 1 c 1 a 1 n + ε * Zr 0 (-1) c 1 a 1 n) / 2 :=
  (twist_Ks.trace ε hc).symm

/-! ### The same torus, read across and along an axis -/

variable [NeZero c] [NeZero a] [NeZero n]

def apart (c n : ℕ) [NeZero c] [NeZero n] (σ : Layer (2 * c) n) : ℝ := sp (σ 0 0) * sp (σ (half c) 0)

theorem twoPoint_across : twoPoint spin0 (U a n ^ c) = (U (2 * c) n ^ a * diagonal (apart c n)).trace := by
  rw [U, U, ← sum_ringW_two Ds_pos, ← sum_ringW_one Ds_pos]
  --> ⊢ ∑ σ, ringW (Ds 0 1 a n) (Ks 0 1 1 1) (2 * c) σ * (spin0 (σ 0) * spin0 (σ (half c))) = ∑ σ, ringW (Ds 0 1 (2 * c) n) (Ks 0 1 1 1) a σ * apart c n (σ 0)
  exact Fintype.sum_equiv (.piComm _) _ _ fun σ => congrArg (· * _) (by simpa only [Wr, sg_one] using! @Wr_swap 0 1 1 1 _ _ _ σ)

def roll (a n : ℕ) [NeZero a] [NeZero n] := pm (@slide a n 1 0)

omit [NeZero c] in
theorem roll_pow (h : a ∣ c) : roll a n ^ c = 1 := by
  have (k : ℕ) : (@slide a n 1 0)^[k] = slide (.ofNat a k) 0 := by
    induction k with
    --> ⊢ (slide 1 0)^[0] = slide (Fin.ofNat a 0) 0
    | zero => unfold slide; /-> ⊢ (fun σ x y => σ (1 + x) (0 + y))^[0] = fun σ x y => σ (Fin.ofNat a 0 + x) (0 + y) -/ simp [Function.id_def]
    | succ k ih =>
      --> ih : (slide 1 0)^[k] = slide (Fin.ofNat a k) 0  ⊢ (slide 1 0)^[k + 1] = slide (Fin.ofNat a (k + 1)) 0
      rw [Function.iterate_succ', ih, show Fin.ofNat a (k + 1) = .ofNat a k + 1 from Fin.ext (Nat.add_mod ..)]
      --> ⊢ slide 1 0 ∘ slide (Fin.ofNat a k) 0 = slide (Fin.ofNat a k + 1) 0
      exact funext₃ fun _ _ _ => by simp [slide, add_assoc]
  rw [roll, pm_pow, this, show Fin.ofNat a c = .ofNat a 0 from Fin.ext (Nat.mod_eq_zero_of_dvd h), ← this]
  --> ⊢ pm (slide 1 0)^[0] = 1
  rfl

theorem commute_roll : Commute (roll a n) (T3 a n) := commute_pm (slide_bij ..) (like_T3.shift 1 0)

omit [NeZero c] in
theorem U_pow (h : a ∣ c) : U a n ^ c = transfer (Ds 0 1 a n) (Vs 1 1) ^ (2 * c) := by
  obtain ⟨A, hA⟩ : ∃ A, A = transfer (Ds 0 1 a n) (Vs 1 1) := ⟨_, rfl⟩
  have h1 : A = roll a n * Aᵀ := by
    ext σ τ
    --> σ τ : Layer a n  ⊢ A σ τ = (roll a n * Aᵀ) σ τ
    simp only [hA, roll, pm_mul, transpose_apply, transfer, of_apply, (symm_slide ..).1]
    --> ⊢ √(Ds 0 1 a n σ) * Vs 1 1 σ τ * √(Ds 0 1 a n τ) = √(Ds 0 1 a n τ) * Vs 1 1 τ (slide 1 0 σ) * √(Ds 0 1 a n σ)
    simp only [Vs, slide, prod_mul_distrib, sg_one, one_mul, zero_add, Bs_comm (τ _ _), add_comm (1 : Fin a), ← finRotate_apply,
      Equiv.prod_comp (finRotate a) fun i => ∏ j, Bs 1 (σ i j) (τ i j)]
    --> ⊢ √(Ds 0 1 a n σ) * ((∏ x, ∏ x_1, Bs 1 (σ x x_1) (τ x x_1)) * ∏ x, ∏ x_1, Bs 1 (σ ((finRotate a) x) x_1) (τ x x_1)) * √(Ds 0 1 a n τ) = √(Ds 0 1 a n τ) * ((∏ x, ∏ x_1, Bs 1 (σ ((finRotate a) x) x_1) (τ x x_1)) * ∏ x, ∏ x_1, Bs 1 (σ x x_1) (τ x x_1)) * √(Ds 0 1 a n σ)
    ring
  have h2 : Commute (roll a n) A := hA ▸ commute_pm (slide_bij ..) (symm_slide ..).transfer
  have h3 : Commute (roll a n) (U a n) := commute_pm (slide_bij ..) (like_U.shift 1 0)
  have h4 : U a n = A * Aᵀ := by rw [U, transfer_Ks, step, neg_zero, hA, transfer]
  rw [← hA, pow_mul, sq, congrArg (A * ·) h1, ← h2.left_comm, ← h4, h3.mul_pow, roll_pow h, one_mul]

theorem sum_along (o : Layer c n → ℝ) :
    ∑ σ, ringW (Ds 0 1 a n) (Vs 1 1) c σ * o (σ · 0) = (roll c n ^ a * T3 c n ^ a * diagonal o).trace := by
  have : roll c n * T3 c n = transfer (layerW w0 B0 c n) fun σ => layerV B0 c n (slide 1 0 σ) := Matrix.ext fun σ τ =>
    (pm_mul σ τ).trans (congrArg (√· * _ * _) (((Symm.shift (φ := id) ⟨fun _ => rfl, fun _ _ => rfl⟩ 0).shift 1).1 σ))
  rw [← commute_roll.mul_pow, this, ← sum_ringW_one (rp0.layer c n).w_pos]
  --> ⊢ … = ∑ σ, ringW (layerW w0 B0 c n) (fun σ => layerV B0 c n (slide 1 0 σ)) a σ * o (σ 0)
  refine Fintype.sum_equiv (.piComm _) _ _ fun σ => congrArg (· * _) ?_
  --> σ : Fin c → Fin a → Fin n → Fin 3
  --> ⊢ ringW (Ds 0 1 a n) (Vs 1 1) c σ = ringW (layerW w0 B0 c n) … a ((Equiv.piComm fun a_1 b => Fin n → Fin 3) σ)
  simp only [ringW, Ds, Vs, layerW_eq, layerV_eq, ← prod_mul_distrib, sg_one, one_mul, wField_zero, ← Bs_one, slide, zero_add, add_comm (1 : Fin c),
    ← finRotate_apply, ← mul_assoc]
  exact prod_comm.trans (prod_congr rfl fun _ _ => prod_congr rfl fun _ _ => prod_congr rfl fun _ _ => congrArg _ (Bs_comm ..))

theorem twoPoint_along (h : a ∣ c) :
    twoPoint spin0 (U a n ^ c) = (roll (2 * (2 * c)) n ^ a * T3 (2 * (2 * c)) n ^ a * diagonal (apart (2 * c) n)).trace := by
  rw [U_pow h, ← sum_ringW_two Ds_pos, ← sum_along]
  --> ⊢ ∑ σ, ringW (Ds 0 1 a n) (Vs 1 1) (2 * (2 * c)) σ * (spin0 (σ 0) * spin0 (σ (half (2 * c)))) = ∑ σ, ringW (Ds 0 1 a n) (Vs 1 1) (2 * (2 * c)) σ * apart (2 * c) n fun x => σ x 0
  rfl

theorem Zr_along (h : a ∣ c) : Zr 0 1 c 1 a 1 n = (roll (2 * c) n ^ a * T3 (2 * c) n ^ a).trace := by
  rw [← trace_U c.pos_of_neZero, U_pow h, ← Z1_eq_trace (fun _ => (Ds_pos _).le) _ (Nat.pos_of_neZero _)]
  --> ⊢ Z1 (fun x => Ds 0 1 a n x) (Vs 1 1) (2 * c) = (roll (2 * c) n ^ a * T3 (2 * c) n ^ a).trace
  simpa [Z1] using @sum_along (2 * c) a n _ _ _ 1

end

end BC.Rot
end

section -- BC.Rot.Seed
/-! What `rt_run` proves about the 2 × 5 layer. -/

namespace BC.Rot

open Real Matrix Numerics Finset Value
open Boot (Fix within_mul)

variable {h e1 e2 e3 p x z C : ℝ} {c a n : ℕ}

theorem le_of_often (h : ∀ k : ℕ, ∃ c > k, exp (c * x) ≤ exp (C + c * p)) : x ≤ p := by
  by_contra! hx
  --> hx : p < x  ⊢ False
  obtain ⟨k, hk⟩ := exists_nat_gt (C / (x - p))
  --> k : ℕ;  hk : C / (x - p) < ↑k
  obtain ⟨c, hc, h⟩ := h k
  --> c : ℕ;  hc : c > k;  h : rexp (↑c * x) ≤ rexp (C + ↑c * p)
  linarith [exp_le_exp.1 h, (div_lt_iff₀ (sub_pos.2 hx)).1 (hk.trans (Nat.cast_lt.2 hc))]

theorem collatz {α : Type} [Fintype α] [DecidableEq α] {w v : α → ℝ} {K} (h : RP w K) (z0 : 0 ≤ z)
    (hv : ∀ s, 0 < v s ∧ ∑ t, K s t * w t * v t ≤ z * v s) (hc : 0 < c) : Z1 w K c ≤ Fintype.card α * z ^ c := by
  let A := of fun s t => K s t * w t
  have A0 := pow_apply_nonneg (A := A) fun s t => (mul_pos (h.B_pos s t) (h.w_pos t)).le
  --> A0 : ∀ (k : ℕ) (i j : α), 0 ≤ (A ^ k) i j
  have key (c : ℕ) s : (A ^ c *ᵥ v) s ≤ z ^ c * v s := by
    induction c with
    --> hc : 0 < c  ⊢ (A ^ 0 *ᵥ v) s ≤ z ^ 0 * v s
    | zero => simp
    | succ c ih =>
      --> ih : (A ^ c *ᵥ v) s ≤ z ^ c * v s  ⊢ (A ^ (c + 1) *ᵥ v) s ≤ z ^ (c + 1) * v s
      grw [pow_succ, pow_succ', mul_assoc, ← ih, ← mulVec_mulVec]
      --> ⊢ (A ^ c *ᵥ A *ᵥ v) s ≤ z * (A ^ c *ᵥ v) s
      exact (dotProduct_le_dotProduct_of_nonneg_left (fun t => (hv t).2) (A0 c s)).trans_eq (dotProduct_smul z ..)
  refine le_of_eq_of_le (b := (A ^ c).trace) ?_ ((sum_le_card_nsmul _ _ _ fun s _ => le_of_mul_le_mul_right
    ((single_le_sum (fun t _ => mul_nonneg (A0 c s t) (hv t).1.le) (mem_univ s)).trans (key c s)) (hv s).1).trans_eq (nsmul_eq_mul ..))
  --> ⊢ Z1 w K c = (A ^ c).trace
  rw [trace_pow_eq_sum _ hc]
  --> ⊢ Z1 w K c = ∑ σ, ∏ i, A (σ i) (σ ((finRotate c) i))
  exact sum_congr rfl fun σ _ => by simp only [A, ringW, of_apply, prod_mul_distrib, Equiv.prod_comp (finRotate c) fun i => w (σ i), mul_comm]

def byRows : (Fin 5 → Fin 9) ≃ Layer 2 5 := (Equiv.piCongrRight fun _ => (@finFunctionFinEquiv 3 2).symm).trans (.piComm _)

theorem factor_within (hC : 0 ≤ C ∧ C ≤ 0.25) (hh : |h| ≤ 0.6) (h1 : |e1| ≤ 1) (h2 : |e2| ≤ 1) (h3 : |e3| ≤ 1) (k j r t : ℕ) :
    0 ≤ rt_factor C h e1 e2 e3 k j r t ∧ rt_factor C h e1 e2 e3 k j r t ≤ 64 := by
  have ex {x} (h : x ≤ 2 / 3) : 0 ≤ exp x ∧ exp x ≤ 2 := ⟨exp_nonneg x, (le_log_iff_exp_le two_pos).1 (by linarith only [h, log_two_gt_d9])⟩
  have mul {x y z : ℝ} (hx : |x| ≤ z) (hy : |y| ≤ 1) : |x * y| ≤ z := by grw [abs_mul, hy, mul_one, hx]
  have sp {r i} : |1 - (bt_digit r i : ℝ)| ≤ 1 := abs_sp_le ⟨_, Nat.mod_lt _ three_pos⟩
  have sg {e i} (h : |e| ≤ 1) : |rt_sg e i| ≤ 1 := by unfold rt_sg; /-> ⊢ |if i = 0 then e else 1| ≤ 1 -/ split <;> simp [h]
  have B {e r t i j} (h : |e| ≤ 1) : _ ∧ rt_B e (bt_digit r i) (bt_digit t j) ≤ 2 := ex (mul_le_of_le_one_right (by norm_num1) (le_of_abs_le (mul h (mul sp sp))))
  --> B : ∀ {e : ℝ} {r t i j : ℕ}, |e| ≤ 1 → 0 ≤ rexp (2 / 3 * (e * ((1 - ↑(bt_digit r i)) * (1 - ↑(bt_digit t j))))) ∧ rt_B e (bt_digit r i) (bt_digit t j) ≤ 2
  have two {f : ℕ → ℝ} {x} (h : ∀ i, 0 ≤ f i ∧ f i ≤ x) : 0 ≤ ∏ i ∈ range 2, f i ∧ ∏ i ∈ range 2, f i ≤ x * x := by
    simpa [prod_range_succ] using within_mul (h 0) (h 1) _ le_rfl
  have V {e} (h : |e| ≤ 1) : _ ∧ rt_V e e2 r t ≤ _ := two fun _ => within_mul (B h) (B (mul h (sg h2))) 4
  --> V : ∀ {e : ℝ}, |e| ≤ 1 → 0 ≤ ∏ i ∈ range 2, rt_B e (bt_digit r i) (bt_digit t i) * rt_B (e * rt_sg e2 i) (bt_digit r ((i + 1) % 2)) (bt_digit t i) ∧ rt_V e e2 r t ≤ 4 * 4
  have hk : |if k = 0 then h else -h| ≤ 0.6 := by split <;> simpa
  rw [rt_factor]
  --> ⊢ (0 ≤ if j = 5 then C * (rt_V 1 e2 r t * rt_V e1 e2 r t) else ∏ i ∈ range 2, rt_w (if k = 0 then h else -h) (bt_digit r i) * rt_B (rt_sg e3 j) (bt_digit r i) (bt_digit t i)) ∧ (if j = 5 then C * (rt_V 1 e2 r t * rt_V e1 e2 r t) else ∏ i ∈ range 2, rt_w (if k = 0 then h else -h) (bt_digit r i) * rt_B (rt_sg e3 j) (bt_digit r i) (bt_digit t i)) ≤ 64
  split
  --> h✝ : j = 5  ⊢ 0 ≤ C * (rt_V 1 e2 r t * rt_V e1 e2 r t) ∧ C * (rt_V 1 e2 r t * rt_V e1 e2 r t) ≤ 64
  · exact within_mul hC (within_mul (V abs_one.le) (V h1) 256) 64
  --> h✝ : ¬j = 5  ⊢ 0 ≤ … ∧ … ≤ 64
  · exact (two fun _ => within_mul (within_mul (ex ((neg_nonpos.2 (sq_nonneg _)).trans (by norm_num1)))
      (ex ((le_of_abs_le (mul hk sp)).trans (by norm_num1))) 4) (B (sg h3)) 8).imp_right (·.trans (by norm_num1))

def five (f : ℕ → ℕ → ℕ → ℕ → ℕ → ℕ) (r : Fin 5 → Fin 9) : ℕ := f (r 0) (r 1) (r 2) (r 3) (r 4)

theorem v_five {T D k} {g : _ → ℝ} {M : ℕ → ℕ → ℝ} (hM : ∀ r t, Fix 1 (T 0 5 r t) (M r t)) (hg : ∀ t, Fix 1 (five (rt_run.v T D k 0) t) (g t)) (r) :
    Fix 1 (five (rt_run.v T D k 5) r) (∑ t : Fin 5 → Fin 9, (∏ j, M (r j) (t j)) * g t) := by
  have (i p q r s t : ℕ) := (rt_run.v.eq_1 T D k (i + 1) p q r s t).trans (if_neg i.succ_ne_zero)
  --> this : ∀ (i p q r s t : ℕ), rt_run.v T D k (i + 1) p q r s t = ∑ u ∈ range 9, fx_mul 1 (T 0 5 p u) (rt_run.v T D k (i + 1 - 1) q r s t u)
  simp only [five, this, Nat.add_sub_cancel, sum_fin_cons, Fintype.sum_unique, sum_range, Fin.prod_univ_five, mul_assoc]
  simp only [← vecCons.eq_1, Matrix.cons_val, ← mul_sum]
  iterate 5 refine .sum fun u _ => (hM _ u).mul ?_
  --> u✝³ : Fin 9;  x✝⁴ : u✝³ ∈ univ;  u✝² : Fin 9;  x✝³ : u✝² ∈ univ;  u✝¹ : Fin 9;  x✝² : u✝¹ ∈ univ
  --> u✝ : Fin 9;  x✝¹ : u✝ ∈ univ;  u : Fin 9;  x✝ : u ∈ univ
  --> ⊢ Boot.Fix 1 (rt_run.v T D k 0 ↑u✝³ ↑u✝² ↑u✝¹ ↑u✝ ↑u) (g (vecCons u✝³ (vecCons u✝² (vecCons u✝¹ (vecCons u✝ (vecCons u default))))))
  exact hg ![_, _, _, _, _]

theorem run_eq (m : ℕ) (z : ℝ) (hh : |h| ≤ 0.6) (h1 : |e1| ≤ 1) (h2 : |e2| ≤ 1) (h3 : |e3| ≤ 1) : ∃ C > (0 : ℝ), ∃ d f : ℕ → Layer 2 5 → ℕ,
    (∀ k {σ x}, Fix 1 (if k = 0 then 288230376151711744 else f (k - 1) σ) x → Fix 1 (d k σ) (Ds (if k % 2 = 0 then h else -h) e3 2 5 σ * x)) ∧
    (∀ {k} {g : _ → ℝ} σ, (∀ τ, Fix 1 (d k τ) (g τ)) → Fix 1 (f k σ) (C ^ 5 * ∑ τ, Vs 1 e2 σ τ * Vs e1 e2 σ τ * g τ)) ∧
    rt_run m h e1 e2 e3 z = if m = 0 then (∑ σ, fx_mul 1 (d 0 σ) (f 0 σ) : ℕ) / (C ^ 5 * 288230376151711744)
      else ↑(if ∀ σ, 0 < f (m - 2) σ ∧ f m σ ≤ C ^ 10 * z * f (m - 2) σ then 1 else 0 : ℕ) := by
  unfold rt_run
  extract_lets C T D f
  --> C : ℝ;  T : ℕ → ℕ → ℕ → ℕ → ℕ;  D : ℕ → ℕ → ℕ → ℕ → ℕ → ℕ → ℕ;  f : ℕ → ℕ → ℕ → ℕ  ⊢ (long)
  have hC : 0 < C ∧ C ≤ 0.25 := by unfold C; /-> ⊢ (0 < if m = 0 then 15e-3 else 0.12) ∧ (if m = 0 then 15e-3 else 0.12) ≤ 0.25 -/ split <;> norm_num
  have hT k j r t : Fix 1 (T k j r t) _ := .of (factor_within (hC.imp_left le_of_lt) hh h1 h2 h3 k j r t)
  --> hT : ∀ (k j r t : ℕ), Boot.Fix 1 (T k j r t) (rt_factor C h e1 e2 e3 k j r t)  ⊢ (long)
  refine ⟨C, hC.1, fun k σ => five (rt_run.v T D k 0) (byRows.symm σ), fun k σ => five (rt_run.v T D k 5) (byRows.symm σ), fun k σ x hx => ?_,
    @fun k g σ hg => (v_five (g := g ∘ byRows) (hT 0 5) (byRows.symm.surjective.forall.2 (by simpa using hg)) _).congr ?_, ?_⟩
  --> k : ℕ;  σ : Layer 2 5;  x : ℝ
  --> hx : Boot.Fix 1 (if k = 0 then 288230376151711744 else (fun k σ => five (rt_run.v T D k 5) (byRows.symm σ)) (k - 1) σ) x
  --> ⊢ Boot.Fix 1 ((fun k σ => five (rt_run.v T D k 0) (byRows.symm σ)) k σ) …
  · unfold five; beta_reduce
    --> ⊢ Boot.Fix 1 (rt_run.v T D k 0 ↑(byRows.symm σ 0) ↑(byRows.symm σ 1) ↑(byRows.symm σ 2) ↑(byRows.symm σ 3) ↑(byRows.symm σ 4)) …
    rw [rt_run.v, if_pos rfl]
    --> ⊢ Boot.Fix 1 (fx_mul 1 (D (k % 2) ↑(byRows.symm σ 0) ↑(byRows.symm σ 1) ↑(byRows.symm σ 2) ↑(byRows.symm σ 3) ↑(byRows.symm σ 4)) (if k = 0 then 288230376151711744 else rt_run.v T D (k - 1) 5 ↑(byRows.symm σ 0) ↑(byRows.symm σ 1) ↑(byRows.symm σ 2) ↑(byRows.symm σ 3) ↑(byRows.symm σ 4))) …
    refine .mul ((((((hT _ 0 _ _).mul (hT _ 1 _ _)).mul (hT _ 2 _ _)).mul (hT _ 3 _ _)).mul (hT _ 4 _ _)).congr ?_) hx
    --> ⊢ rt_factor C h e1 e2 e3 (k % 2) 0 ↑(byRows.symm σ 0) ↑(byRows.symm σ 1) * rt_factor C h e1 e2 e3 (k % 2) 1 ↑(byRows.symm σ 1) ↑(byRows.symm σ 2) * rt_factor C h e1 e2 e3 (k % 2) 2 ↑(byRows.symm σ 2) ↑(byRows.symm σ 3) * rt_factor C h e1 e2 e3 (k % 2) 3 ↑(byRows.symm σ 3) ↑(byRows.symm σ 4) * rt_factor C h e1 e2 e3 (k % 2) 4 ↑(byRows.symm σ 4) ↑(byRows.symm σ 0) = …
    obtain ⟨r, rfl⟩ := byRows.surjective σ
    --> r : Fin 5 → Fin 9;  hx : Boot.Fix 1 (if k = 0 then 288230376151711744 else … (k - 1) (byRows r)) x
    --> ⊢ (long)
    rw [Ds, prod_comm, Equiv.symm_apply_apply]
    --> ⊢ rt_factor C h e1 e2 e3 (k % 2) 0 ↑(r 0) ↑(r 1) * rt_factor C h e1 e2 e3 (k % 2) 1 ↑(r 1) ↑(r 2) * rt_factor C h e1 e2 e3 (k % 2) 2 ↑(r 2) ↑(r 3) * rt_factor C h e1 e2 e3 (k % 2) 3 ↑(r 3) ↑(r 4) * rt_factor C h e1 e2 e3 (k % 2) 4 ↑(r 4) ↑(r 0) = ∏ y, ∏ x, wField (if k % 2 = 0 then h else -h) (byRows r x y) * Bs (rt_sg e3 ↑y) (byRows r x y) (byRows r x ((finRotate 5) y))
    simp only [rt_factor, Fin.prod_univ_five, prod_range]
    rfl
  --> k : ℕ;  g : Layer 2 5 → ℝ;  σ : Layer 2 5
  --> hg : ∀ (τ : Layer 2 5), Boot.Fix 1 ((fun k σ => five (rt_run.v T D k 0) (byRows.symm σ)) k τ) (g τ)
  --> ⊢ ∑ t, (∏ j, rt_factor C h e1 e2 e3 0 5 ↑(byRows.symm σ j) ↑(t j)) * (g ∘ ⇑byRows) t = C ^ 5 * …
  · obtain ⟨r, rfl⟩ := byRows.surjective σ
    --> r : Fin 5 → Fin 9
    --> ⊢ ∑ t, (∏ j, rt_factor C h e1 e2 e3 0 5 ↑(byRows.symm (byRows r) j) ↑(t j)) * (g ∘ ⇑byRows) t = C ^ 5 * ∑ τ, Vs 1 e2 (byRows r) τ * Vs e1 e2 (byRows r) τ * g τ
    rw [mul_sum, Equiv.symm_apply_apply]
    --> ⊢ ∑ t, (∏ j, rt_factor C h e1 e2 e3 0 5 ↑(r j) ↑(t j)) * (g ∘ ⇑byRows) t = ∑ i, C ^ 5 * (Vs 1 e2 (byRows r) i * Vs e1 e2 (byRows r) i * g i)
    refine Fintype.sum_equiv byRows _ _ fun t => ?_
    --> t : Fin 5 → Fin 9
    --> ⊢ … = C ^ 5 * (Vs 1 e2 (byRows r) (byRows t) * Vs e1 e2 (byRows r) (byRows t) * g (byRows t))
    rw [Vs, Vs, prod_comm, prod_comm (α := Fin 5), ← mul_assoc, ← Fin.prod_const, ← prod_mul_distrib, ← prod_mul_distrib]
    --> ⊢ … = (∏ x, C * ((∏ x_1, Bs 1 (byRows r x_1 x) (byRows t x_1 x) * Bs (1 * rt_sg e2 ↑x_1) (byRows r ((finRotate 2) x_1) x) (byRows t x_1 x)) * ∏ x_1, Bs e1 (byRows r x_1 x) (byRows t x_1 x) * Bs (e1 * rt_sg e2 ↑x_1) (byRows r ((finRotate 2) x_1) x) (byRows t x_1 x))) * g (byRows t)
    simp only [rt_factor, rt_V, prod_range]
    rfl
  let d : Fin 59049 ≃ (Fin 5 → Fin 9) := (@finFunctionFinEquiv 9 5).symm
  have hf (x : Fin 59049) k i : f x k i = five (rt_run.v T D k i) (d x) := rfl
  refine if_congr .rfl (by rw [sum_range, ← (d.trans byRows).sum_comp]; simp only [hf, Equiv.trans_apply, Equiv.symm_apply_apply]) (congrArg _ (if_congr ?_ rfl rfl))
  --> ⊢ (∀ x < 59049, 0 < f x (m - 2) 5 ∧ ↑(f x m 5) ≤ C ^ 10 * z * ↑(f x (m - 2) 5)) ↔ ∀ (σ : Layer 2 5), 0 < (fun k σ => five (rt_run.v T D k 5) (byRows.symm σ)) (m - 2) σ ∧ ↑((fun k σ => five (rt_run.v T D k 5) (byRows.symm σ)) m σ) ≤ C ^ 10 * z * ↑((fun k σ => five (rt_run.v T D k 5) (byRows.symm σ)) (m - 2) σ)
  exact (Nat.forall_lt_iff_fin ..).trans ((d.trans byRows).forall_congr fun x => by simp [hf])

theorem run_zero (h1 : |e1| ≤ 1) (h2 : |e2| ≤ 1) (h3 : |e3| ≤ 1) : Zr 0 e1 1 e2 2 e3 5 ≤ rt_run 0 0 e1 e2 e3 0 := by
  obtain ⟨C, C0, d, f, hd, hf, e⟩ := run_eq (h := 0) 0 0 (by norm_num) h1 h2 h3
  --> C : ℝ;  C0 : C > 0;  d f : ℕ → Layer 2 5 → ℕ
  --> hd : ∀ (k : ℕ) {σ : Layer 2 5} {x : ℝ}, Boot.Fix 1 (if k = 0 then 288230376151711744 else f (k - 1) σ) x → Boot.Fix 1 (d k σ) (Ds (if k % 2 = 0 then 0 else -0) e3 2 5 σ * x)
  --> hf : ∀ {k : ℕ} {g : Layer 2 5 → ℝ} (σ : Layer 2 5), (∀ (τ : Layer 2 5), Boot.Fix 1 (d k τ) (g τ)) → Boot.Fix 1 (f k σ) (C ^ 5 * ∑ τ, Vs 1 e2 σ τ * Vs e1 e2 σ τ * g τ)
  --> e : rt_run 0 0 e1 e2 e3 0 = if 0 = 0 then ↑(∑ σ, fx_mul 1 (d 0 σ) (f 0 σ)) / (C ^ 5 * 288230376151711744) else ↑(if ∀ (σ : Layer 2 5), 0 < f (0 - 2) σ ∧ ↑(f 0 σ) ≤ C ^ 10 * 0 * ↑(f (0 - 2) σ) then 1 else 0)
  replace hd σ := @hd 0 σ 1 (by simp [Boot.Fix])
  --> hd : ∀ (σ : Layer 2 5), Boot.Fix 1 (d 0 σ) (Ds (if 0 % 2 = 0 then 0 else -0) e3 2 5 σ * 1)
  rw [e, if_pos rfl, Zr, ringZ, sum_fin_cons (n := 0)]
  --> ⊢ ∑ s, ∑ σ, ∏ i, Ds 0 e3 2 5 (Fin.cons s σ i) * Ks 0 e2 e3 (rt_sg e1 ↑i) (Fin.cons s σ i) (Fin.cons s σ ((finRotate 1) i)) ≤ ↑(∑ σ, fx_mul 1 (d 0 σ) (f 0 σ)) / (C ^ 5 * 288230376151711744)
  refine Fix.up ((Fix.sum fun σ _ => ((hd σ).mul (hf σ hd)).congr ?_).congr (mul_sum ..).symm) (pow_pos C0 5)
  --> σ : Layer 2 5;  x✝ : σ ∈ univ
  --> ⊢ Ds (if 0 % 2 = 0 then 0 else -0) e3 2 5 σ * 1 * (C ^ 5 * ∑ τ, Vs 1 e2 σ τ * Vs e1 e2 σ τ * (Ds (if 0 % 2 = 0 then 0 else -0) e3 2 5 τ * 1)) = C ^ 5 * ∑ σ_1, ∏ i, Ds 0 e3 2 5 (Fin.cons σ σ_1 i) * Ks 0 e2 e3 (rt_sg e1 ↑i) (Fin.cons σ σ_1 i) (Fin.cons σ σ_1 ((finRotate 1) i))
  rw [mul_left_comm]
  --> ⊢ C ^ 5 * (… * …) = …
  simp [Ks, rt_sg, mul_comm]

theorem Y_seed : Y 1 2 5 ≤ exp (10 * rt_y) := by
  grw [rt_y, mul_div_cancel₀ _ (by norm_num), ← le_exp_log, Y, run_zero (abs_neg_one_pow _).le (abs_neg_one_pow _).le (abs_neg_one_pow _).le]
  --> ⊢ (∑ k3 ∈ range 2, ∑ k2 ∈ range 2, ∑ k1 ∈ range 2, rt_run 0 0 ((-1) ^ k1) ((-1) ^ k2) ((-1) ^ k3) 0) / 2 ≤ (∑ k3 ∈ range 2, ∑ k2 ∈ range 2, ∑ k1 ∈ range 2, rt_z (2 + k1 + 2 * k2 + 4 * k3)) / 2
  simp [rt_z, sum_range_succ]

theorem top_le (F : Num.Facts) {k : ℕ} (hk : k < 2) (ha : 2 ≤ a) (hn : 5 ≤ n) :
    ∃ C, ∀ c > 0, Zr (k * rt_top 2) 1 c 1 a 1 n ≤ exp (C + c * (a * n * rt_top k)) := by
  obtain ⟨ok, hh⟩ := F.1 k hk
  --> ok : rt_z k = 1;  hh : |↑k * rt_top 2| ≤ 0.6
  rw [rt_z, if_pos hk] at ok
  --> ok : rt_run 9 (↑k * rt_top 2) 0 1 1 (rexp (10 * rt_top k)) = 1
  generalize k * rt_top 2 = h, rt_top k = p at *
  --> h p : ℝ;  ok : rt_run 9 h 0 1 1 (rexp (10 * p)) = 1;  hh : |h| ≤ 0.6
  --> ⊢ ∃ C, ∀ c > 0, Zr h 1 c 1 a 1 n ≤ rexp (C + ↑c * (↑a * ↑n * p))
  obtain ⟨κ, κ0, d, f, hd, hf, e⟩ := run_eq 9 (exp (10 * p)) hh (abs_zero.trans_le zero_le_one) abs_one.le abs_one.le
  --> κ : ℝ;  κ0 : κ > 0;  d f : ℕ → Layer 2 5 → ℕ
  --> hd : ∀ (k : ℕ) {σ : Layer 2 5} {x : ℝ}, Boot.Fix 1 (if k = 0 then 288230376151711744 else f (k - 1) σ) x → Boot.Fix 1 (d k σ) (Ds (if k % 2 = 0 then h else -h) 1 2 5 σ * x)
  --> hf : ∀ {k : ℕ} {g : Layer 2 5 → ℝ} (σ : Layer 2 5), (∀ (τ : Layer 2 5), Boot.Fix 1 (d k τ) (g τ)) → Boot.Fix 1 (f k σ) (κ ^ 5 * ∑ τ, Vs 1 1 σ τ * Vs 0 1 σ τ * g τ)
  --> e : rt_run 9 h 0 1 1 (rexp (10 * p)) = if 9 = 0 then ↑(∑ σ, fx_mul 1 (d 0 σ) (f 0 σ)) / (κ ^ 5 * 288230376151711744) else ↑(if ∀ (σ : Layer 2 5), 0 < f (9 - 2) σ ∧ ↑(f 9 σ) ≤ κ ^ 10 * rexp (10 * p) * ↑(f (9 - 2) σ) then 1 else 0)
  rw [e, if_neg (by decide), Nat.cast_eq_one, one_ne_zero.ite_eq_left_iff] at ok
  --> ok : ∀ (σ : Layer 2 5), 0 < f (9 - 2) σ ∧ ↑(f 9 σ) ≤ κ ^ 10 * rexp (10 * p) * ↑(f (9 - 2) σ)
  obtain ⟨C, hC⟩ : ∃ C, Fintype.card (Layer 2 5) ≤ exp C := ⟨_, le_exp_log _⟩
  refine ⟨a * n * C / 10, fun c hc => (Zr_le_exp (p := C / 10 + c * p) two_pos (by decide) ha hn ?_).trans_eq (congrArg exp (by ring))⟩
  --> c : ℕ;  hc : c > 0  ⊢ Zr h 1 c 1 2 1 5 ≤ rexp (↑2 * (↑5 * (C / 10 + ↑c * p)))
  grw [Zr, ringZ_one, collatz (v := (f 7 ·)) ⟨Ds_pos, Ks_pos, Ks_psd⟩ (exp_nonneg (10 * p)) (fun σ => ⟨Nat.cast_pos.2 (ok σ).1, ?_⟩) hc, hC,
    ← exp_nat_mul, ← exp_add]
  --> ⊢ rexp (C + ↑c * (10 * p)) ≤ rexp (↑2 * (↑5 * (C / 10 + ↑c * p)))
  · exact exp_le_exp.2 (by push_cast; /-> ⊢ C + ↑c * (10 * p) ≤ 2 * (5 * (C / 10 + ↑c * p)) -/ linarith)
  --> σ : Layer 2 5  ⊢ ∑ t, Ks h 1 1 1 σ t * Ds h 1 2 5 t * ↑(f 7 t) ≤ rexp (10 * p) * ↑(f 7 σ)
  have v0 (σ τ : Layer 2 5) : Vs 0 1 σ τ = 1 := by simp [Vs, Bs]
  have sym (σ τ : Layer 2 5) : Vs 1 1 σ τ = Vs 1 1 τ σ := by
    simp only [Vs, prod_mul_distrib, sg_one, one_mul, Bs_comm (τ _ _)]
    --> ⊢ (∏ x, ∏ x_1, Bs 1 (σ x x_1) (τ x x_1)) * ∏ x, ∏ x_1, Bs 1 (σ ((finRotate 2) x) x_1) (τ x x_1) = (∏ x, ∏ x_1, Bs 1 (σ x x_1) (τ x x_1)) * ∏ x, ∏ x_1, Bs 1 (σ x x_1) (τ ((finRotate 2) x) x_1)
    exact congrArg _ (Fintype.prod_equiv (finRotate 2) _ _ (Fin.forall_fin_two.2 ⟨rfl, rfl⟩))
  have self (n : ℕ) : Fix 1 n (n / 288230376151711744) := ⟨by linarith only [n.cast_nonneg (α := ℝ)], nofun, fun _ => by linarith only⟩
  have := (hf σ fun τ => hd 9 (hf (k := 8) τ fun ρ => hd 8 (self (f 7 ρ)))).2.2 rfl
  --> this : (κ ^ 5 * ∑ τ, Vs 1 1 σ τ * Vs 0 1 σ τ * (Ds (if 9 % 2 = 0 then h else -h) 1 2 5 τ * (κ ^ 5 * ∑ τ_1, Vs 1 1 τ τ_1 * Vs 0 1 τ τ_1 * (Ds (if 8 % 2 = 0 then h else -h) 1 2 5 τ_1 * (↑(f 7 τ_1) / 288230376151711744))))) * 288230376151711744 ≤ ↑(f 9 σ)
  refine le_of_mul_le_mul_left (le_of_eq_of_le ?_ (this.trans ((ok σ).2.trans_eq (mul_assoc ..)))) (pow_pos κ0 10)
  --> ⊢ κ ^ 10 * … = (κ ^ 5 * ∑ τ, Vs 1 1 σ τ * Vs 0 1 σ τ * (Ds (if 9 % 2 = 0 then h else -h) 1 2 5 τ * (κ ^ 5 * ∑ τ_1, Vs 1 1 τ τ_1 * Vs 0 1 τ τ_1 * (Ds (if 8 % 2 = 0 then h else -h) 1 2 5 τ_1 * (↑(f 7 τ_1) / 288230376151711744))))) * 288230376151711744
  simp only [Nat.reduceMod, Nat.reduceEqDiff, reduceIte, v0, Ks, mul_sum, sum_mul]
  --> ⊢ ∑ x, ∑ i, κ ^ 10 * (Ds (-h) 1 2 5 i * (Vs 1 1 σ i * Vs 1 1 x i) * Ds h 1 2 5 x * ↑(f 7 x)) = ∑ x, ∑ i, κ ^ 5 * (Vs 1 1 σ x * 1 * (Ds (-h) 1 2 5 x * (κ ^ 5 * (Vs 1 1 x i * 1 * (Ds h 1 2 5 i * (↑(f 7 i) / 288230376151711744)))))) * 288230376151711744
  exact sum_comm.trans (sum_congr rfl fun ρ _ => sum_congr rfl fun τ _ => by rw [sym ρ]; /-> ρ : Layer 2 5;  x✝¹ : ρ ∈ univ;  τ : Layer 2 5;  x✝ : τ ∈ univ  ⊢ κ ^ 10 * (Ds (-h) 1 2 5 ρ * (Vs 1 1 σ ρ * Vs 1 1 τ ρ) * Ds h 1 2 5 τ * ↑(f 7 τ)) = κ ^ 5 * (Vs 1 1 σ ρ * 1 * (Ds (-h) 1 2 5 ρ * (κ ^ 5 * (Vs 1 1 τ ρ * 1 * (Ds h 1 2 5 τ * (↑(f 7 τ) / 288230376151711744)))))) * 288230376151711744 -/ ring)

theorem stagger (F : Num.Facts) (ha : 2 ≤ a) (hn : 5 ≤ n) {t : ℝ} (ht : rt_top 2 = -2 * t) (hp : rt_top 1 ≤ 2 * p) (v : Layer a n → ℝ) :
    ∑ σ, (∑ τ, exp (t * (layerMag σ - layerMag τ)) * S3 a n σ τ * v τ) ^ 2 ≤ exp (a * n * p) ^ 2 * ∑ τ, v τ ^ 2 := by
  obtain ⟨C, hC⟩ := top_le F one_lt_two ha hn
  --> C : ℝ;  hC : ∀ c > 0, Zr (↑1 * rt_top 2) 1 c 1 a 1 n ≤ rexp (C + ↑c * (↑a * ↑n * rt_top 1))
  have hT := transfer_psd (Ds (-2 * t) 1 a n) (@Ks_psd (-2 * t) 1 1 a n)
  --> hT : (transfer (Ds (-2 * t) 1 a n) (Ks (-2 * t) 1 1 1)).PosSemidef
  obtain ⟨E⟩ := exists_eigen_of_psd hT
  --> E : Eigen (transfer (Ds (-2 * t) 1 a n) (Ks (-2 * t) 1 1 1))
  have := E.form_le (Λ := exp (a * n * p) ^ 2) (fun i => (le_or_gt (E.lam i) 0).elim (le_trans · (sq_nonneg _)) fun pos => ?_) v
  --> this : v ⬝ᵥ transfer (Ds (-2 * t) 1 a n) (Ks (-2 * t) 1 1 1) *ᵥ v ≤ rexp (↑a * ↑n * p) ^ 2 * v ⬝ᵥ v
  · rw [← tilted_sq, ← mulVec_mulVec, dotProduct_mulVec, ← mulVec_transpose,
      show (tilted (-2 * t) a n)ᵀ = of fun σ τ => exp (t * (layerMag σ - layerMag τ)) * S3 a n σ τ from
        Matrix.ext fun σ τ => congrArg₂ (exp · * ·) (by ring) (congrFun₂ S3_symm σ τ)] at this
    --> this : (of fun σ τ => rexp (t * (layerMag σ - layerMag τ)) * S3 a n σ τ) *ᵥ v ⬝ᵥ (of fun σ τ => rexp (t * (layerMag σ - layerMag τ)) * S3 a n σ τ) *ᵥ v ≤ rexp (↑a * ↑n * p) ^ 2 * v ⬝ᵥ v
    simpa only [sq] using! this
  --> i : Layer a n;  pos : 0 < E.lam i  ⊢ E.lam i ≤ rexp (↑a * ↑n * p) ^ 2
  rw [← exp_nat_mul, ← log_le_iff_le_exp pos]
  --> ⊢ log (E.lam i) ≤ ↑2 * (↑a * ↑n * p)
  refine le_of_often (C := C) fun k => ⟨k + 1, k.lt_succ_self, ?_⟩
  --> k : ℕ  ⊢ rexp (↑(k + 1) * log (E.lam i)) ≤ rexp (C + ↑(k + 1) * (↑2 * (↑a * ↑n * p)))
  grw [exp_nat_mul, exp_log pos, pow_le_powerSum (E.lam_nonneg hT), ← E.trace_pow, ← Z1_eq_trace (fun _ => (Ds_pos _).le) _ k.succ_pos,
    ← ringZ_one, ← Zr, ← ht, ← one_mul (rt_top 2)]
  --> ⊢ Zr (1 * rt_top 2) 1 k.succ 1 a 1 n ≤ rexp (C + ↑(k + 1) * (↑2 * (↑a * ↑n * p)))
  exact (Nat.cast_one (R := ℝ) ▸ hC _ k.succ_pos).trans (by grw [hp]; /-> ⊢ rexp (C + ↑k.succ * (↑a * ↑n * (2 * p))) ≤ rexp (C + ↑(k + 1) * (↑2 * (↑a * ↑n * p))) -/ exact exp_le_exp.2 (by push_cast; /-> ⊢ C + (↑k + 1) * (↑a * ↑n * (2 * p)) ≤ C + (↑k + 1) * (2 * (↑a * ↑n * p)) -/ linarith))

end BC.Rot
end

section -- BC.Rot.Boot
/-! The bootstrap for the rotated orbifold. Its limit `2 * P`, and its largest tori, come from the axis. -/

namespace BC.Rot

open Real Matrix Numerics Finset Value
open Boot (P)

variable {p u v x C : ℝ} {c a n c' a' n' e i k : ℕ}

structure Bd (c a n : ℕ) (u : ℝ) : Prop where
  pos : 0 < c ∧ 0 < a ∧ 0 < n
  le : Y c a n ≤ exp (c * (a * n * (2 * P + u)))

theorem Bd.swap (h : Bd c a n u) : Bd a c n u := ⟨and_left_comm.1 h.pos, Y_comm.trans_le (h.le.trans_eq (congrArg exp (by ring)))⟩

theorem turn (c a n x : ℝ) : c * (a * n * x) = n * (c * a * x) := by ring

theorem Bd.mono (h : Bd c a n u) (hs : c ≤ c' ∧ a ≤ a' ∧ n ≤ n') : Bd c' a' n' u := by
  have {c c' a} (h : Bd c a n u) (hc : c ≤ c') : Bd a c' n u := .swap ⟨⟨h.pos.1.trans_le hc, h.pos.2⟩, Y_sum.le_exp h.pos.1 hc h.le⟩
  obtain ⟨p, h⟩ := this (this h hs.1) hs.2.1
  --> p : 0 < c' ∧ 0 < a' ∧ 0 < n;  h : Y c' a' n ≤ rexp (↑c' * (↑a' * ↑n * (2 * P + u)))
  refine ⟨by omega, ?_⟩
  --> ⊢ Y c' a' n' ≤ rexp (↑c' * (↑a' * ↑n' * (2 * P + u)))
  rw [turn] at h ⊢
  --> h : Y c' a' n ≤ rexp (↑n * (↑c' * ↑a' * (2 * P + u)))
  --> ⊢ Y c' a' n' ≤ rexp (↑n' * (↑c' * ↑a' * (2 * P + u)))
  exact Y_sum₃.le_exp p.2.2 hs.2.2 h

theorem Bd.weaken (h : Bd c a n u) (hu : u ≤ v) : Bd c a n v := ⟨h.pos, by grw [h.le, hu]⟩

theorem trace_T3 (ha : 0 < a) : Boot.Ze 1 a 0 c 0 n ≤ (T3 c n ^ a).trace ∧ (T3 c n ^ a).trace ≤ 2 * Boot.Y a c n := by
  grw [← Boot.Ze_le_Y, ← Boot.Td_zero, ← Boot.Zd_zero ha, Boot.Ze]
  --> ⊢ (Boot.Zd 0 a 0 c 0 n + 1 * Boot.Zd 1 a 0 c 0 n) / 2 ≤ Boot.Zd 0 a 0 c 0 n ∧ Boot.Zd 0 a 0 c 0 n ≤ 2 * ((Boot.Zd 0 a 0 c 0 n + 1 * Boot.Zd 1 a 0 c 0 n) / 2)
  constructor <;> linarith [(@Boot.Zd_untwist 1 0 0 a c n one_lt_two two_pos two_pos ha).trans Boot.Zd_rot.ge, @Boot.Zd_pos 1 0 0 a c n]

theorem trace_roll [NeZero c] [NeZero n] (a : ℕ) {o : Layer c n → ℝ} (ho : ∀ σ, |o σ| ≤ 1) :
    |(T3 c n ^ a * diagonal o).trace - (roll c n ^ a * T3 c n ^ a * diagonal o).trace| ≤ (T3 c n ^ a).trace - (roll c n ^ a * T3 c n ^ a).trace := by
  have := (@commute_roll c n _ _).pow_pow a a
  --> this : Commute (roll c n ^ a) (T3 c n ^ a)
  rw [roll, pm_pow] at this ⊢
  --> this : Commute (pm (slide 1 0)^[a]) (T3 c n ^ a)
  --> ⊢ |(T3 c n ^ a * diagonal o).trace - (pm (slide 1 0)^[a] * T3 c n ^ a * diagonal o).trace| ≤ (T3 c n ^ a).trace - (pm (slide 1 0)^[a] * T3 c n ^ a).trace
  exact trace_pm_diagonal ((slide_bij ..).iterate a) this ((T3_psd c n).pow a) ho

theorem le_trace_roll [NeZero c] [NeZero n] : (T3 c n ^ (a + 1)).trace ≤ exp (c * (n * 2)) * (roll c n ^ k * T3 c n ^ (a + 1)).trace := by
  simp only [roll, pm_pow, trace, diag_apply, pm_mul]
  --> ⊢ ∑ i, (T3 c n ^ (a + 1)) i i ≤ rexp (↑c * (↑n * 2)) * ∑ x, (T3 c n ^ (a + 1)) ((slide 1 0)^[k] x) x
  simp only [pow_succ', Matrix.mul_apply, mul_sum, ← mul_assoc (exp _)]
  --> ⊢ ∑ i, ∑ j, T3 c n i j * (T3 c n ^ a) j i ≤ ∑ x, ∑ x_1, rexp (↑c * (↑n * 2)) * T3 c n ((slide 1 0)^[k] x) x_1 * (T3 c n ^ a) x_1 x
  refine sum_le_sum fun σ _ => sum_le_sum fun τ _ => mul_le_mul_of_nonneg_right ?_ (pow_apply_nonneg (fun _ _ => (T3_pos _ _).le) ..)
  --> σ : Layer c n;  x✝¹ : σ ∈ univ;  τ : Layer c n;  x✝ : τ ∈ univ
  --> ⊢ T3 c n σ τ ≤ rexp (↑c * (↑n * 2)) * T3 c n ((slide 1 0)^[k] σ) τ
  have hw : layerW w0 B0 c n ((slide 1 0)^[k] σ) = _ :=
    congrFun (Function.iterate_invariant (funext ((Symm.shift (φ := id) ⟨fun _ => rfl, fun _ _ => rfl⟩ 0).shift 1).1) k) σ
  --> hw : layerW w0 B0 c n ((slide 1 0)^[k] σ) = ringW (ringW w0 B0 n) (ringV B0 n) c σ
  have hV (ρ : Layer c n) : layerV B0 c n σ τ ≤ exp (c * (n * 2)) * layerV B0 c n ρ τ := by
    simp only [exp_nat_mul, ← Fin.prod_const, layerV_eq, ← prod_mul_distrib, B0, ← exp_add]
    --> ⊢ ∏ i, ∏ j, rexp (2 / 3 * (sp (σ i j) * sp (τ i j))) ≤ ∏ x, ∏ x_1, rexp (2 + 2 / 3 * (sp (ρ x x_1) * sp (τ x x_1)))
    have h s t := abs_le.1 ((abs_mul ..).trans_le (mul_le_one₀ (abs_sp_le s) (abs_nonneg _) (abs_sp_le t)))
    --> h : ∀ (s t : Fin 3), -1 ≤ sp s * sp t ∧ sp s * sp t ≤ 1
    gcongr with i _ j
    --> i : Fin c;  a✝¹ : i ∈ univ;  j : Fin n;  a✝ : j ∈ univ
    --> ⊢ 2 / 3 * (sp (σ i j) * sp (τ i j)) ≤ 2 + 2 / 3 * (sp (ρ i j) * sp (τ i j))
    linarith [(h (σ i j) (τ i j)).2, (h (ρ i j) (τ i j)).1]
  simp only [T3, transfer, of_apply, hw]
  --> ⊢ √(layerW w0 B0 c n σ) * layerV B0 c n σ τ * √(layerW w0 B0 c n τ) ≤ rexp (↑c * (↑n * 2)) * (√(ringW (ringW w0 B0 n) (ringV B0 n) c σ) * layerV B0 c n ((slide 1 0)^[k] σ) τ * √(layerW w0 B0 c n τ))
  grw [hV ((slide 1 0)^[k] σ), layerW]
  --> ⊢ … * (rexp (↑c * (↑n * 2)) * layerV B0 c n ((slide 1 0)^[k] σ) τ) * √(ringW (ringW w0 B0 n) (ringV B0 n) c τ) ≤ rexp (↑c * (↑n * 2)) * (√(ringW (ringW w0 B0 n) (ringV B0 n) c σ) * layerV B0 c n ((slide 1 0)^[k] σ) τ * √(ringW (ringW w0 B0 n) (ringV B0 n) c τ))
  exact le_of_eq (by ring)

theorem Bd.nonneg (h : Bd c a n u) : 0 ≤ u := by
  refine le_of_often (C := 5) fun k => ?_
  --> k : ℕ  ⊢ ∃ c > k, rexp (↑c * 0) ≤ rexp (5 + ↑c * u)
  obtain ⟨m, hm⟩ : ∃ m, m = k + c + a + n + 1 := ⟨_, rfl⟩
  have m0 : 0 < m := by omega
  have := NeZero.of_pos m0
  --> this : NeZero m
  have h1 := @le_trace_roll (2 * m) (k + c + a + n) m m _ _
  --> h1 : (T3 (2 * m) m ^ (k + c + a + n + 1)).trace ≤ rexp (↑(2 * m) * (↑m * 2)) * (roll (2 * m) m ^ m * T3 (2 * m) m ^ (k + c + a + n + 1)).trace
  have h2 : Zr 0 1 m 1 m 1 m ≤ exp (m * m) * Y m m m := by
    have := @Y_pos m m m
    --> this : 0 < Y m m m
    grw [← add_one_le_exp, ← show (1 : ℝ) ≤ m * m from mod_cast Nat.mul_pos m0 m0]
    --> ⊢ Zr 0 1 m 1 m 1 m ≤ (1 + 1) * Y m m m
    linarith [@le_Y m m m, @Zr_pos 0 (-1) 1 1 m m m]
  grw [← hm, ← Zr_along dvd_rfl, ← (trace_T3 m0).1, ← Boot.exp_le_even m0 (by omega) m0, h2, (h.mono (by omega)).le, ← exp_add, ← exp_add, exp_le_exp] at h1
  --> h1 : ↑m * (↑(2 * m) * ↑m * P) ≤ ↑(2 * m) * (↑m * 2) + (↑m * ↑m + ↑m * (↑m * ↑m * (2 * P + u)))
  push_cast at h1
  --> h1 : ↑m * (2 * ↑m * ↑m * P) ≤ 2 * ↑m * (↑m * 2) + (↑m * ↑m + ↑m * (↑m * ↑m * (2 * P + u)))
  exact ⟨m, by omega, exp_le_exp.2 (le_of_mul_le_mul_left (a := (m * m : ℝ)) (by linarith) (by positivity))⟩

theorem exp_le_Y (hc : 0 < c) (ha : 0 < a) (hn : 0 < n) : exp (c * (a * n * (2 * P))) ≤ Y c a n := by
  obtain ⟨u, hu⟩ : ∃ u, Y c a n = exp (c * (a * n * (2 * P + u))) :=
    ⟨log (Y c a n) / (c * a * n) - 2 * P, (exp_log Y_pos).symm.trans (congrArg exp (by field))⟩
  grw [hu, ← Bd.nonneg ⟨⟨hc, ha, hn⟩, hu.le⟩, add_zero]

theorem le_gain {f : ℕ → ℝ} {m : ℝ} (hf : IsPowerSum f) (hm : 0 < m) (he : 0 < e) (hea : e ≤ a) (lo : ∀ n > 0, exp ((n : ℕ) * (m * p)) ≤ f n)
    (hu : f e ≤ exp (e * (m * (p + u)))) (hv : rate f ≤ m * (p + v)) : f a ≤ exp (a * (m * (p + (v + rt_gain e a m u)))) := by
  have h1 := (exp_pos _).trans_le (lo 1 one_pos)
  --> h1 : 0 < f 1
  have := he.trans_le hea
  --> this : 0 < a
  grw [Boot.le_decay (x := e * (m * u)) hf h1 he hea, hv, rt_gain]
  --> ⊢ rexp (bt_decay e (↑e * (m * u)) a + ↑a * (m * (p + v))) ≤ rexp (↑a * (m * (p + (v + bt_decay e (↑e * (m * u)) a / (↑a * m)))))
  · exact exp_le_exp.2 (le_of_eq (by field))
  --> ⊢ f e ≤ rexp (↑e * (m * u) + ↑e * rate f)
  · grw [hu, ← Boot.le_rate (x := 0) (p := m * p) hf h1 (by simpa using lo)]
    --> ⊢ rexp (↑e * (m * (p + u))) ≤ rexp (↑e * (m * u) + ↑e * (m * p))
    exact exp_le_exp.2 (by linarith)

theorem rate_le {f : ℕ → ℝ} (hf : IsPowerSum f) (h1 : 0 < f 1) (hn : 0 < n) (h : f n ≤ exp (n * p)) : rate f ≤ p :=
  le_of_mul_le_mul_left (exp_le_exp.1 ((hf.exp_rate_le h1 hn).trans h)) (Nat.cast_pos.2 hn)

def Claim (i : ℕ) : Prop := Bd (rt_claim i 0) (rt_claim i 1) (rt_claim i 2) (rt_U i)

theorem look (h : ∀ j < i, Claim j) (k : ℕ) (hs : 0 < c ∧ 0 < a ∧ 3 ≤ c + a ∧ 5 ≤ n) : Bd c a n (rt_look i k c a n) := by
  unfold rt_look
  --> ⊢ Bd c a n (if k < i ∧ rt_claim k 2 ≤ n ∧ (rt_claim k 0 ≤ c ∧ rt_claim k 1 ≤ a ∨ rt_claim k 0 ≤ a ∧ rt_claim k 1 ≤ c) then rt_U k else rt_y - 2 * bt_pLo)
  split_ifs with hk
  --> hk : k < i ∧ rt_claim k 2 ≤ n ∧ (rt_claim k 0 ≤ c ∧ rt_claim k 1 ≤ a ∨ rt_claim k 0 ≤ a ∧ rt_claim k 1 ≤ c)
  --> ⊢ Bd c a n (rt_U k)
  · exact hk.2.2.elim (fun _ => (h k hk.1).mono (by omega)) fun _ => (h k hk.1).swap.mono (by omega)
  --> hk : ¬(k < i ∧ rt_claim k 2 ≤ n ∧ (rt_claim k 0 ≤ c ∧ rt_claim k 1 ≤ a ∨ rt_claim k 0 ≤ a ∧ rt_claim k 1 ≤ c))
  --> ⊢ Bd c a n (rt_y - 2 * bt_pLo)
  have : Bd 1 2 5 (rt_y - 2 * bt_pLo) := ⟨by decide, Y_seed.trans (exp_le_exp.2 (by push_cast; /-> ⊢ 10 * rt_y ≤ 1 * (2 * 5 * (2 * P + (rt_y - 2 * bt_pLo))) -/ linarith [Boot.pLo_le]))⟩
  exact (le_or_gt 2 a).elim (fun _ => this.mono (by omega)) fun _ => this.swap.mono (by omega)

theorem rate_tail (G : Boot.Num.Facts) (F : Num.Facts) (h : ∀ j < i, Claim j) (ha : 0 < a) (hn : 5 ≤ n) (k : ℕ) :
    rate (Y · a n) ≤ a * n * (2 * P + rt_tail i a n k) := by
  have n0 : 0 < n := by omega
  have often {C p} (h : ∀ k, ∃ c > k, Zr 0 1 c 1 a 1 n ≤ exp (C + c * p)) : rate (Y · a n) ≤ p :=
    le_of_often (C := log 4 + C) fun k => (h k).imp fun c ⟨hc, h⟩ => ⟨hc, by
      --> C p : ℝ;  h✝ : ∀ (k : ℕ), ∃ c > k, Zr 0 1 c 1 a 1 n ≤ rexp (C + ↑c * p);  c : ℕ
      --> x✝ : c > k ∧ Zr 0 1 c 1 a 1 n ≤ rexp (C + ↑c * p);  hc : c > k
      --> h : Zr 0 1 c 1 a 1 n ≤ rexp (C + ↑c * p)
      --> ⊢ rexp (↑c * rate fun x => Y x a n) ≤ rexp (log 4 + C + ↑c * p)
      grw [Y_sum.exp_rate_le Y_pos (by omega), Y_le (by omega) ha n0, h, add_assoc, exp_add (log 4), ← le_exp_log]⟩
  unfold rt_tail
  --> ⊢ (rate fun x => Y x a n) ≤ ↑a * ↑n * (2 * P + if k = 1 ∧ 2 ≤ a then rt_top 0 - 2 * bt_pLo else if k = 4 ∧ 3 ≤ a then 2 * bt_look bt_n (rt_claim i 6) bt_N a n else rt_look i (rt_claim i 6) bt_N a n)
  split_ifs with hk hk
  --> hk : k = 1 ∧ 2 ≤ a  ⊢ (rate fun x => Y x a n) ≤ ↑a * ↑n * (2 * P + (rt_top 0 - 2 * bt_pLo))
  · obtain ⟨C, hC⟩ := top_le F two_pos hk.2 hn
    --> C : ℝ;  hC : ∀ c > 0, Zr (↑0 * rt_top 2) 1 c 1 a 1 n ≤ rexp (C + ↑c * (↑a * ↑n * rt_top 0))
    grw [← Boot.pLo_le, add_sub_cancel]
    --> ⊢ (rate fun x => Y x a n) ≤ ↑a * ↑n * rt_top 0
    exact often (C := C) fun k => ⟨_, k.lt_succ_self, by simpa only [Nat.cast_zero, zero_mul] using hC _ k.succ_pos⟩
  --> hk✝ : ¬(k = 1 ∧ 2 ≤ a);  hk : k = 4 ∧ 3 ≤ a
  --> ⊢ (rate fun x => Y x a n) ≤ ↑a * ↑n * (2 * P + 2 * bt_look bt_n (rt_claim i 6) bt_N a n)
  · refine often (C := log 2) fun k => ?_
    --> hk✝ : ¬(k✝ = 1 ∧ 2 ≤ a);  hk : k✝ = 4 ∧ 3 ≤ a
    --> ⊢ ∃ c > k, Zr 0 1 c 1 a 1 n ≤ rexp (log 2 + ↑c * (↑a * ↑n * (2 * P + 2 * bt_look bt_n (rt_claim i 6) bt_N a n)))
    obtain ⟨c, hd, hc⟩ : ∃ c, a ∣ c ∧ k + bt_N < c := ⟨_, dvd_mul_left a _, Nat.le_mul_of_pos_right _ ha⟩
    have := NeZero.of_pos ha; have := NeZero.of_pos n0; have := NeZero.of_gt hc
    --> this✝¹ : NeZero a;  this✝ : NeZero n;  this : NeZero c
    refine ⟨c, by omega, ?_⟩
    --> ⊢ Zr 0 1 c 1 a 1 n ≤ rexp (log 2 + ↑c * (↑a * ↑n * (2 * P + 2 * bt_look bt_n (rt_claim i 6) bt_N a n)))
    grw [Zr_along hd, sub_nonneg.1 ((abs_nonneg _).trans (trace_roll a (o := 0) (by simp))), (trace_T3 ha).2, Boot.Y_eq ha (by omega) n0,
      Boot.press_comm12, Boot.press_anti bt_N a n ⟨by decide, by omega⟩, Boot.press_look (p := rt_claim i 6) (Boot.claims G) (by decide) hk.2 (by omega),
      exp_add, ← le_exp_log]
    --> ⊢ 2 * rexp (↑a * (↑(2 * c) * ↑n * (P + …))) ≤ 2 * rexp (↑c * (↑a * ↑n * (2 * P + 2 * bt_look bt_n (rt_claim i 6) bt_N a n)))
    exact (congrArg (2 * exp ·) (by push_cast; ring)).le
  --> hk✝ : ¬(k = 1 ∧ 2 ≤ a);  hk : ¬(k = 4 ∧ 3 ≤ a)
  --> ⊢ (rate fun x => Y x a n) ≤ ↑a * ↑n * (2 * P + rt_look i (rt_claim i 6) bt_N a n)
  · exact rate_le Y_sum Y_pos (by decide) (look h _ (by unfold bt_N; omega)).le

theorem claims (G : Boot.Num.Facts) (F : Num.Facts) : ∀ i < rt_n, Claim i := fun i => i.strong_induction_on fun i ih hi => by
  --> ⊢ Claim i
  replace ih j hj := ih j hj (hj.trans hi)
  --> ih : ∀ j < i, Claim j
  obtain ⟨hc, ha, hs, hn, ⟨-, h5, he, hU⟩ | ⟨e0, h3, he, hU⟩⟩ := one_ne_zero.ite_eq_left_iff.1 (F.2.1 i hi)
  --> hc : 0 < rt_claim i 0;  ha : 0 < rt_claim i 1;  hs : 3 ≤ rt_claim i 0 + rt_claim i 1
  --> hn : 5 ≤ rt_claim i 2;  h5 : 5 ≤ rt_claim i 3;  he : rt_claim i 3 ≤ rt_claim i 2
  --> hU : rt_look i (rt_claim i 6) (rt_claim i 0) (rt_claim i 1) bt_N + rt_gain (rt_claim i 3) (rt_claim i 2) (↑(rt_claim i 0) * ↑(rt_claim i 1)) (rt_look i (rt_claim i 5) (rt_claim i 0) (rt_claim i 1) (rt_claim i 3)) ≤ rt_U i
  all_goals
    have n0 : 0 < rt_claim i 2 := by omega
    refine .weaken ⟨⟨hc, ha, n0⟩, ?_⟩ hU
  --> n0 : 0 < rt_claim i 2
  --> ⊢ Y (rt_claim i 0) (rt_claim i 1) (rt_claim i 2) ≤ rexp (↑(rt_claim i 0) * (↑(rt_claim i 1) * ↑(rt_claim i 2) * (2 * P + (rt_look i (rt_claim i 6) (rt_claim i 0) (rt_claim i 1) bt_N + rt_gain (rt_claim i 3) (rt_claim i 2) (↑(rt_claim i 0) * ↑(rt_claim i 1)) (rt_look i (rt_claim i 5) (rt_claim i 0) (rt_claim i 1) (rt_claim i 3))))))
  · have h {n} k (hn : 5 ≤ n) := turn .. ▸ (look ih k ⟨hc, ha, hs, hn⟩).le
    --> h : ∀ {n : ℕ} (k : ℕ), 5 ≤ n → Y (rt_claim i 0) (rt_claim i 1) n ≤ rexp (↑n * (↑(rt_claim i 0) * ↑(rt_claim i 1) * (2 * P + rt_look i k (rt_claim i 0) (rt_claim i 1) n)))
    rw [turn]
    --> ⊢ … ≤ rexp (↑(rt_claim i 2) * (↑(rt_claim i 0) * ↑(rt_claim i 1) * …))
    exact le_gain Y_sum₃ (by positivity) (by omega) he (fun n hn => turn .. ▸ exp_le_Y hc ha hn) (h _ h5) (rate_le Y_sum₃ Y_pos (by decide) (h _ (by decide)))
  --> e0 : 0 < rt_claim i 3;  h3 : 3 ≤ rt_claim i 3 + rt_claim i 1;  he : rt_claim i 3 ≤ rt_claim i 0
  --> hU : rt_tail i (rt_claim i 1) (rt_claim i 2) (rt_claim i 4) + rt_gain (rt_claim i 3) (rt_claim i 0) (↑(rt_claim i 1) * ↑(rt_claim i 2)) (rt_look i (rt_claim i 5) (rt_claim i 3) (rt_claim i 1) (rt_claim i 2)) ≤ rt_U i
  --> n0 : 0 < rt_claim i 2
  --> ⊢ Y (rt_claim i 0) (rt_claim i 1) (rt_claim i 2) ≤ rexp (↑(rt_claim i 0) * (↑(rt_claim i 1) * ↑(rt_claim i 2) * (2 * P + (rt_tail i (rt_claim i 1) (rt_claim i 2) (rt_claim i 4) + rt_gain (rt_claim i 3) (rt_claim i 0) (↑(rt_claim i 1) * ↑(rt_claim i 2)) (rt_look i (rt_claim i 5) (rt_claim i 3) (rt_claim i 1) (rt_claim i 2))))))
  · exact le_gain Y_sum (by positivity) e0 he (fun c hc => exp_le_Y hc ha n0) (look ih _ ⟨e0, ha, h3, hn⟩).le (rate_tail G F ih ha hn _)

theorem exp_le_even (hc : 0 < c) (ha : 0 < a) (hn : 0 < n) : exp (c * a * n * (2 * P)) ≤ (Zr 0 1 c 1 a 1 n + 1 * Zr 0 (-1) c 1 a 1 n) / 2 := by
  have hs : IsPowerSum fun c => (Zr 0 1 c 1 a 1 n + 1 * Zr 0 (-1) c 1 a 1 n) / 2 := twist_Ks.sum Ks_psd (mul_one 1)
  have pos e c := @Zr_pos 0 e 1 1 c a n
  --> pos : ∀ (e : ℝ) (c : ℕ), 0 < Zr 0 e c 1 a 1 n
  have h1 := half_pos (add_pos (pos 1 1) (mul_pos one_pos (pos (-1) 1)))
  --> h1 : 0 < (Zr 0 1 1 1 a 1 n + 1 * Zr 0 (-1) 1 1 a 1 n) / 2
  grw [← hs.exp_rate_le h1 hc, ← Boot.le_rate (x := log 8) (p := a * n * (2 * P)) hs h1 fun c hc => by
    --> hc✝ : 0 < c✝
    --> ⊢ rexp (↑c * (↑a * ↑n * (2 * P)) - log 8) ≤ (Zr 0 1 c 1 a 1 n + 1 * Zr 0 (-1) c 1 a 1 n) / 2
    grw [exp_sub, exp_log (by norm_num), exp_le_Y hc ha hn, Y_le hc ha hn]; /-> ⊢ 4 * Zr 0 1 c 1 a 1 n / 8 ≤ (Zr 0 1 c 1 a 1 n + 1 * Zr 0 (-1) c 1 a 1 n) / 2 -/ linarith [pos (-1) c]]
  --> ⊢ rexp (↑c * ↑a * ↑n * (2 * P)) ≤ rexp (↑c * (↑a * ↑n * (2 * P)))
  exact exp_le_exp.2 (by linarith)

theorem Bd.traces (h : Bd c a n u) (hx : c * a * n * u ≤ x) (small : x ≤ 1e-6) :
    (Zr 0 1 c 1 a 1 n + 1 * Zr 0 (-1) c 1 a 1 n) / 2 ≤ (1 + 1.00001 * x) * exp (c * a * n * (2 * P)) ∧
    Zr 0 (-1) c 1 a 1 n ≤ 2.00002 * x * exp (c * a * n * (2 * P)) := by
  have := h.nonneg
  --> this : 0 ≤ u
  have h1 : Y c a n ≤ (1 + 1.00001 * x) * exp (c * a * n * (2 * P)) := by
    grw [h.le, ← Boot.exp_le_near (le_trans (by positivity) hx) small, ← exp_add]
    --> ⊢ rexp (↑c * (↑a * ↑n * (2 * P + u))) ≤ rexp (x + ↑c * ↑a * ↑n * (2 * P))
    exact exp_le_exp.2 (by linarith)
  have h2 := exp_le_even h.pos.2.1 h.pos.1 h.pos.2.2
  --> h2 : rexp (↑a * ↑c * ↑n * (2 * P)) ≤ (Zr 0 1 a 1 c 1 n + 1 * Zr 0 (-1) a 1 c 1 n) / 2
  rw [mul_comm (a : ℝ)] at h2
  --> h2 : rexp (↑c * ↑a * ↑n * (2 * P)) ≤ (Zr 0 1 a 1 c 1 n + 1 * Zr 0 (-1) a 1 c 1 n) / 2
  constructor <;> linarith [@le_Y c a n, @Zr_pos 0 (-1) 1 1 a c n, @Zr_comm 0 1 1 1 a c n]

theorem Bd.near {η gap split : ℝ} (h : Bd c a n u) (hη : 5.1 * (c * a * n * u) ≤ η) (small : η ≤ 1e-6) (g0 : 0 ≤ gap) (hg : η ≤ gap ^ c)
    (hs : 2.1 * η ≤ c * split) : ∃ S : Two (U a n) gap split, Near (2 * P) c η S := by
  have := h.nonneg
  --> this : 0 ≤ u
  have η0 : 0 ≤ η := le_trans (by positivity) hη
  have h2 : Bd (2 * c) a n u := h.mono (by omega)
  refine exists_near like_U (δ := 1.00001 * (η / 5.1)) (τ := 4.00004 * η / 5.1) h.pos.1.ne' ?_ ?_ (by positivity) (by positivity)
    (by linear_combination (1 - 1.01 * 5.00005 / 5.1) * η0) (by linarith) g0 hg hs
  --> ⊢ (U a n ^ c * projM 1 a n).trace ≤ (1 + 1.00001 * (η / 5.1)) * rexp (↑c * ↑a * ↑n * (2 * P))
  · exact (trace_sector 1 h.pos.1).trans_le (h.traces (by linear_combination hη / 5.1) (by linear_combination small / 5.1)).1
  --> ⊢ (1 - 4.00004 * η / 5.1) * rexp (2 * ↑c * ↑a * ↑n * (2 * P)) ≤ (U a n ^ (2 * c) * projM (-1) a n).trace
  have t := (h2.traces (x := η / 2.55) (by push_cast; linear_combination hη / 2.55) (by linear_combination small / 2.55)).2
  --> t : Zr 0 (-1) (2 * c) 1 a 1 n ≤ 2.00002 * (η / 2.55) * rexp (↑(2 * c) * ↑a * ↑n * (2 * P))
  have e := exp_le_even h2.pos.1 h.pos.2.1 h.pos.2.2
  --> e : rexp (↑(2 * c) * ↑a * ↑n * (2 * P)) ≤ (Zr 0 1 (2 * c) 1 a 1 n + 1 * Zr 0 (-1) (2 * c) 1 a 1 n) / 2
  rw [trace_sector _ h2.pos.1]
  --> ⊢ … ≤ (Zr 0 1 (2 * c) 1 a 1 n + -1 * Zr 0 (-1) (2 * c) 1 a 1 n) / 2
  push_cast at t e
  --> t : Zr 0 (-1) (2 * c) 1 a 1 n ≤ 2.00002 * (η / 2.55) * rexp (2 * ↑c * ↑a * ↑n * (2 * P))
  --> e : rexp (2 * ↑c * ↑a * ↑n * (2 * P)) ≤ (Zr 0 1 (2 * c) 1 a 1 n + 1 * Zr 0 (-1) (2 * c) 1 a 1 n) / 2
  linear_combination t + e

end BC.Rot
end

section -- BC.Rot.Root
/-! From the spectrum of `U` to that of its square root `S3`. -/

namespace BC.Rot

open Real Matrix Finset Value

variable {P η gap split ε Λ : ℝ} {c a n : ℕ} {Ω Ω' : Layer a n → ℝ}

theorem form_U (v : Layer a n → ℝ) : (S3 a n *ᵥ v) ⬝ᵥ S3 a n *ᵥ v = v ⬝ᵥ U a n *ᵥ v := by
  rw [← S3_sq, ← mulVec_mulVec, dotProduct_mulVec v, ← mulVec_transpose, S3_symm]

theorem root_eig (eig : U a n *ᵥ Ω = Λ • Ω) (unit : Ω ⬝ᵥ Ω = 1) (h : ∀ σ, Ω (layerFlip σ) = ε * Ω σ) (h' : ∀ σ, ε * Ω' (layerFlip σ) = -Ω' σ)
    (rest : ∀ v, v ⬝ᵥ Ω = 0 → v ⬝ᵥ Ω' = 0 → v ⬝ᵥ U a n *ᵥ v ≤ gap * (v ⬝ᵥ v)) (lt : gap < Λ) : ∃ k : ℝ, S3 a n *ᵥ Ω = k • Ω ∧ k ^ 2 = Λ := by
  have par σ : (S3 a n *ᵥ Ω) (layerFlip σ) = ε * (S3 a n *ᵥ Ω) σ := (flip_flip.bijective.sum_comp _).symm.trans (by
    --> σ : Layer a n
    --> ⊢ ∑ i, (fun j => S3 a n (layerFlip σ) j) (layerFlip i) * Ω (layerFlip i) = ε * (S3 a n *ᵥ Ω) σ
    simp only [S3, (Bs_one ▸ twist_diag.symm : Symm (diagW w0 B0 a n) (diagV B0 a n) _).transfer, h, mulVec, dotProduct, mul_sum, mul_left_comm])
  have := rest (S3 a n *ᵥ Ω - ((S3 a n *ᵥ Ω) ⬝ᵥ Ω) • Ω) (by simp [unit]) (sum_odd fun σ => by
    --> σ : Layer a n
    --> ⊢ (S3 a n *ᵥ Ω - (S3 a n *ᵥ Ω ⬝ᵥ Ω) • Ω) (layerFlip σ) * Ω' (layerFlip σ) = -((S3 a n *ᵥ Ω - (S3 a n *ᵥ Ω ⬝ᵥ Ω) • Ω) σ * Ω' σ)
    simp only [Pi.sub_apply, Pi.smul_apply, smul_eq_mul, par, h, ← mul_neg, ← h']
    --> ⊢ (ε * (S3 a n *ᵥ Ω) σ - S3 a n *ᵥ Ω ⬝ᵥ Ω * (ε * Ω σ)) * Ω' (layerFlip σ) = ((S3 a n *ᵥ Ω) σ - S3 a n *ᵥ Ω ⬝ᵥ Ω * Ω σ) * (ε * Ω' (layerFlip σ))
    ring)
  --> this : (S3 a n *ᵥ Ω - (S3 a n *ᵥ Ω ⬝ᵥ Ω) • Ω) ⬝ᵥ U a n *ᵥ (S3 a n *ᵥ Ω - (S3 a n *ᵥ Ω ⬝ᵥ Ω) • Ω) ≤ gap * (S3 a n *ᵥ Ω - (S3 a n *ᵥ Ω ⬝ᵥ Ω) • Ω) ⬝ᵥ (S3 a n *ᵥ Ω - (S3 a n *ᵥ Ω ⬝ᵥ Ω) • Ω)
  generalize (S3 a n *ᵥ Ω) ⬝ᵥ Ω = k at this
  --> k : ℝ
  --> this : (S3 a n *ᵥ Ω - k • Ω) ⬝ᵥ U a n *ᵥ (S3 a n *ᵥ Ω - k • Ω) ≤ gap * (S3 a n *ᵥ Ω - k • Ω) ⬝ᵥ (S3 a n *ᵥ Ω - k • Ω)
  rw [mulVec_sub, mulVec_mulVec, ← S3_sq, mul_assoc, S3_sq, ← mulVec_mulVec, mulVec_smul, eig, mulVec_smul, smul_comm k, ← smul_sub, dotProduct_smul] at this
  --> this : Λ • ((S3 a n *ᵥ Ω - k • Ω) ⬝ᵥ (S3 a n *ᵥ Ω - k • Ω)) ≤ gap * (S3 a n *ᵥ Ω - k • Ω) ⬝ᵥ (S3 a n *ᵥ Ω - k • Ω)
  have e := sub_eq_zero.1 (dotProduct_self_eq_zero.1 ((dot_nonneg _).antisymm' (le_of_not_gt fun p => lt.not_ge (le_of_mul_le_mul_right this p))))
  --> e : S3 a n *ᵥ Ω = k • Ω
  exact ⟨k, e, by simpa [e, eig, unit, sq] using form_U Ω⟩

theorem projM_apply (v : Layer a n → ℝ) : projM ε a n *ᵥ v = fun σ => (v σ + ε * v (layerFlip σ)) / 2 := by
  ext σ
  --> σ : Layer a n  ⊢ (projM ε a n *ᵥ v) σ = (v σ + ε * v (layerFlip σ)) / 2
  simp only [projM, smul_mulVec, add_mulVec, one_mulVec, show flipM a n *ᵥ v = v ∘ layerFlip by ext; /-> ⊢ (flipM a n *ᵥ v) x✝ = (v ∘ layerFlip) x✝ -/ simp [mulVec, dotProduct, flipM]]
  --> ⊢ ((1 / 2) • (v + ε • v ∘ layerFlip)) σ = (v σ + ε * v (layerFlip σ)) / 2
  exact one_div_mul_eq_div ..

theorem op_sector (S : Two (U a n) gap split) (hg : gap ≤ 1) (hε : |ε| = 1) : Op (projM ε a n * S3 a n) √S.Λ₀ := fun v => by
  --> ⊢ |v ⬝ᵥ (projM ε a n * S3 a n) *ᵥ v| ≤ √S.Λ₀ * v ⬝ᵥ v
  have := dot_nonneg v
  --> this : 0 ≤ v ⬝ᵥ v
  refine abs_le_of_sq_le_sq ((sum_mul_sq_le_sq_mul_sq ..).trans ?_) (by positivity)
  --> ⊢ (∑ i, v i ^ 2) * ∑ i, ((projM ε a n * S3 a n) *ᵥ v) i ^ 2 ≤ (√S.Λ₀ * v ⬝ᵥ v) ^ 2
  have proj (w : Layer a n → ℝ) : ∑ σ, (projM ε a n *ᵥ w) σ ^ 2 ≤ w ⬝ᵥ w := by
    refine (sum_le_sum (g := fun σ => w σ * w σ / 2 + w (layerFlip σ) * w (layerFlip σ) / 2) fun σ _ => ?_).trans_eq ?_
    --> σ : Layer a n;  x✝ : σ ∈ univ
    --> ⊢ (projM ε a n *ᵥ w) σ ^ 2 ≤ w σ * w σ / 2 + w (layerFlip σ) * w (layerFlip σ) / 2
    · rw [projM_apply]
      --> ⊢ (fun σ => (w σ + ε * w (layerFlip σ)) / 2) σ ^ 2 ≤ w σ * w σ / 2 + w (layerFlip σ) * w (layerFlip σ) / 2
      linear_combination sq_nonneg (w σ - ε * w (layerFlip σ)) / 4 + w (layerFlip σ) ^ 2 / 2 * ((|ε| + 1) * hε - sq_abs ε)
    --> ⊢ ∑ i, (w i * w i / 2 + w (layerFlip i) * w (layerFlip i) / 2) = w ⬝ᵥ w
    · rw [sum_add_distrib, flip_flip.bijective.sum_comp fun σ => w σ * w σ / 2, ← sum_div, add_halves, dotProduct]
  obtain ⟨r, -, h1, h2⟩ := decompose S like_U v
  --> r : Layer a n → ℝ;  h1 : v ⬝ᵥ v = (v ⬝ᵥ S.Ω₀) ^ 2 + (v ⬝ᵥ S.Ω₁) ^ 2 + r ⬝ᵥ r
  --> h2 : v ⬝ᵥ U a n *ᵥ v ≤ S.Λ₀ * (v ⬝ᵥ S.Ω₀) ^ 2 + S.Λ₁ * (v ⬝ᵥ S.Ω₁) ^ 2 + gap * S.Λ₀ * r ⬝ᵥ r
  have := dot_nonneg r
  --> this : 0 ≤ r ⬝ᵥ r
  have := S.pos.le
  --> this : 0 ≤ S.Λ₀
  grw [← mulVec_mulVec, proj, form_U, h2, hg, S.le, mul_pow, sq_sqrt this, show ∑ σ, v σ ^ 2 = v ⬝ᵥ v by simp only [sq, dotProduct], h1]
  --> ⊢ ((v ⬝ᵥ S.Ω₀) ^ 2 + (v ⬝ᵥ S.Ω₁) ^ 2 + r ⬝ᵥ r) * (S.Λ₀ * (v ⬝ᵥ S.Ω₀) ^ 2 + S.Λ₀ * (v ⬝ᵥ S.Ω₁) ^ 2 + 1 * S.Λ₀ * r ⬝ᵥ r) ≤ S.Λ₀ * ((v ⬝ᵥ S.Ω₀) ^ 2 + (v ⬝ᵥ S.Ω₁) ^ 2 + r ⬝ᵥ r) ^ 2
  exact le_of_eq (by ring)

theorem exists_root {S : Two (U a n) (gap ^ 2) split} (h : Near P c η S) (hg : gap ^ 2 ≤ 0.9) (hs : split ≤ 0.01) :
    ∃ R : TwoState a n gap split, R.Λ₀ ^ 2 = S.Λ₀ ∧ R.m = S.m := by
  have pos := S.pos
  --> pos : 0 < S.Λ₀
  have lo : 0.99 * S.Λ₀ ≤ S.Λ₁ := by linear_combination S.near + S.Λ₀ * hs
  have lt : gap ^ 2 * S.Λ₀ < S.Λ₁ := by grw [hg]; /-> ⊢ 0.9 * S.Λ₀ < S.Λ₁ -/ linarith
  obtain ⟨k, e0, s0⟩ := root_eig (ε := 1) S.eig₀ S.unit₀ (by simp [S.even]) (by simp [S.odd]) S.rest (lt.trans_le S.le)
  --> k : ℝ;  e0 : S3 a n *ᵥ S.Ω₀ = k • S.Ω₀;  s0 : k ^ 2 = S.Λ₀
  obtain ⟨l, e1, s1⟩ := root_eig (ε := -1) (Ω' := S.Ω₀) S.eig₁ S.unit₁ (by simp [S.odd]) (by simp [S.even]) (fun v => flip (S.rest v)) lt
  --> l : ℝ;  e1 : S3 a n *ᵥ S.Ω₁ = l • S.Ω₁;  s1 : l ^ 2 = S.Λ₁
  have sign (ε : ℝ) (hε : |ε| = 1) : -(0.002 * |k|) ≤ k * ((1 + ε) / 2) + l * ((1 - ε) / 2) := by
    have h1 := le_of_abs_le (h.nuc₁ _ _ (sqrt_nonneg _) (op_sector S (by linarith) hε))
    --> h1 : ((nm P (U a n) ^ c - (vecMulVec S.Ω₀ S.Ω₀ + vecMulVec S.Ω₁ S.Ω₁)) * (projM ε a n * S3 a n)).trace ≤ 2 * η * √S.Λ₀
    have h2 : 0 ≤ (nm P (U a n) ^ c * (projM ε a n * S3 a n)).trace := by
      rw [nm_pow, Matrix.smul_mul, trace_smul, trace_mul_cycle', ← Matrix.mul_assoc, ← S3_sq, ← sq, ← pow_mul, ← pow_succ']
      --> ⊢ 0 ≤ (rexp (↑c * ↑a * ↑n * P))⁻¹ • (S3 a n ^ (2 * c + 1) * projM ε a n).trace
      exact smul_nonneg (by positivity) (trace_sector_nonneg hε (Nat.succ_pos _))
    have p0 : projM ε a n *ᵥ S.Ω₀ = ((1 + ε) / 2) • S.Ω₀ := by ext; simp only [projM_apply, S.even, Pi.smul_apply]; /-> x✝ : Layer a n  ⊢ (S.Ω₀ x✝ + ε * S.Ω₀ x✝) / 2 = ((1 + ε) / 2) • S.Ω₀ x✝ -/ ring
    have p1 : projM ε a n *ᵥ S.Ω₁ = ((1 - ε) / 2) • S.Ω₁ := by ext; simp only [projM_apply, S.odd, Pi.smul_apply]; /-> x✝ : Layer a n  ⊢ (S.Ω₁ x✝ + ε * -S.Ω₁ x✝) / 2 = ((1 - ε) / 2) • S.Ω₁ x✝ -/ ring
    simp only [sub_mul, add_mul, trace_sub, trace_add, trace_outer_mul, ← mulVec_mulVec, e0, e1, mulVec_smul, p0, p1, dotProduct_smul, S.unit₀, S.unit₁,
      smul_eq_mul, ← s0, sqrt_sq_eq_abs] at h1
    --> h1 : (nm P (U a n) ^ c * (projM ε a n * S3 a n)).trace - (k * ((1 + ε) / 2 * 1) + l * ((1 - ε) / 2 * 1)) ≤ 2 * η * |k|
    linear_combination h1 + h2 + 2 * |k| * h.small
  have le := S.le
  --> le : S.Λ₁ ≤ S.Λ₀
  have near := S.near
  --> near : (1 - split) * S.Λ₀ ≤ S.Λ₁
  simp only [← s0, ← s1] at pos lo le near
  --> pos : 0 < k ^ 2;  lo : 0.99 * k ^ 2 ≤ l ^ 2;  le : l ^ 2 ≤ k ^ 2;  near : (1 - split) * k ^ 2 ≤ l ^ 2
  have ok {x : ℝ} (h : -(0.002 * |k|) ≤ x) (hx : l ^ 2 ≤ x ^ 2) : 0 < x := lt_of_not_ge fun h0 => by
    --> x : ℝ;  h : -(2e-3 * |k|) ≤ x;  hx : l ^ 2 ≤ x ^ 2;  h0 : x ≤ 0  ⊢ False
    linarith only [sq_le_sq' h (h0.trans (by positivity)), sq_abs k, pos, lo, hx]
  have k0 := ok (by linear_combination sign 1 abs_one) le
  --> k0 : 0 < k
  have l0 := ok (by linear_combination sign (-1) (by simp)) le_rfl
  --> l0 : 0 < l
  have kl := le_of_sq_le_sq le k0.le
  --> kl : l ≤ k
  refine ⟨⟨k, l, S.Ω₀, S.Ω₁, k0, kl, le_of_mul_le_mul_left (by linear_combination near + l * kl) k0, e0, e1, S.unit₀, S.unit₁, S.even, S.odd,
    fun v => ?_, S.sign⟩, s0, rfl⟩
  --> v : Layer a n → ℝ
  --> ⊢ v ⬝ᵥ S.Ω₀ = 0 → v ⬝ᵥ S.Ω₁ = 0 → S3 a n *ᵥ v ⬝ᵥ S3 a n *ᵥ v ≤ (gap * k) ^ 2 * v ⬝ᵥ v
  rw [form_U, mul_pow, s0]
  --> ⊢ v ⬝ᵥ S.Ω₀ = 0 → v ⬝ᵥ S.Ω₁ = 0 → v ⬝ᵥ U a n *ᵥ v ≤ gap ^ 2 * S.Λ₀ * v ⬝ᵥ v
  exact S.rest v

end BC.Rot
end

section -- BC.Rot.Main
/-! A chain of tori, with nearly the same two-point function, joins the rotated one to the cube of part A. -/

namespace BC.Rot

open Real Matrix Numerics Value
open Boot (P)

variable {u η p gap split : ℝ} {c a n L : ℕ}

theorem twoPoint_nm (o) (T : Matrix (Layer a n) (Layer a n) ℝ) : twoPoint o (nm p T ^ c) = twoPoint o (T ^ c) / exp (2 * c * a * n * p) := by
  rw [show 2 * c * a * n * p = c * a * n * p + c * a * n * p by ring, exp_add]
  --> ⊢ twoPoint o (nm p T ^ c) = twoPoint o (T ^ c) / (rexp (↑c * ↑a * ↑n * p) * rexp (↑c * ↑a * ↑n * p))
  simp only [twoPoint, nm_pow, smul_mul_assoc, mul_smul_comm, trace_smul, smul_eq_mul]
  --> ⊢ (rexp (↑c * ↑a * ↑n * p))⁻¹ * ((rexp (↑c * ↑a * ↑n * p))⁻¹ * (T ^ c * (diagonal o * T ^ c * diagonal o)).trace) = (T ^ c * (diagonal o * T ^ c * diagonal o)).trace / …
  ring

theorem trace_nm (X) (T : Matrix (Layer a n) (Layer a n) ℝ) : (nm p T ^ c * X).trace = (T ^ c * X).trace / exp (c * a * n * p) := by
  rw [nm_pow, Matrix.smul_mul, trace_smul, div_eq_inv_mul, smul_eq_mul]

section

variable [NeZero c] [NeZero a] [NeZero n] [NeZero L]

theorem apart_le (σ) : |apart c n σ| ≤ 1 := (abs_mul ..).trans_le (mul_le_one₀ (abs_sp_le _) (abs_nonneg _) (abs_sp_le _))

theorem widen {S : Two (U (2 * c) n) gap split} (h : Near p a η S) :
    |twoPoint spin0 (nm p (U a n) ^ c) - twoPoint spin0 (nm p (U (2 * a) n) ^ c)| ≤ 2 * η := by
  have (a : ℕ) [NeZero a] : twoPoint spin0 (nm p (U a n) ^ c) = (nm p (U (2 * c) n) ^ a * diagonal (apart c n)).trace := by
    rw [twoPoint_nm, trace_nm, twoPoint_across, Nat.cast_mul, Nat.cast_two, mul_comm (a : ℝ)]
  rw [this, this, ← trace_sub, ← sub_mul, ← mul_one (2 * η)]
  --> ⊢ |((nm p (U (2 * c) n) ^ a - nm p (U (2 * c) n) ^ (2 * a)) * diagonal (apart c n)).trace| ≤ 2 * η * 1
  exact h.nuc₂ _ 1 zero_le_one (op_diagonal apart_le)

theorem unroll (h : Bd (2 * L) L L u) (hu : L ^ 3 * u ≤ η) (small : η ≤ 1e-7) (hp : Boot.press L L L ≤ P + η / L ^ 3) :
    |twoPoint spin0 (Tn P L L ^ (2 * L)) - twoPoint spin0 (nm (2 * P) (U L L) ^ L)| ≤ 12.00012 * η := by
  have L0 := h.pos.2.1
  --> L0 : 0 < L
  have := h.nonneg
  --> this : 0 ≤ u
  have η0 : 0 ≤ η := le_trans (by positivity) hu
  have lo := exp_le_even h.pos.1 L0 L0
  --> lo : rexp (↑(2 * L) * ↑L * ↑L * (2 * P)) ≤ (Zr 0 1 (2 * L) 1 L 1 L + 1 * Zr 0 (-1) (2 * L) 1 L 1 L) / 2
  have tw := (h.traces (x := 2 * η) (by push_cast; linarith) (by linarith)).2
  --> tw : Zr 0 (-1) (2 * L) 1 L 1 L ≤ 2.00002 * (2 * η) * rexp (↑(2 * L) * ↑L * ↑L * (2 * P))
  have hi : (T3 (2 * (2 * L)) L ^ L).trace ≤ 2 * ((1 + 1.00001 * (4 * η)) * exp (4 * L ^ 3 * P)) := by
    grw [(trace_T3 L0).2, Boot.Y_eq L0 (by omega) L0, Boot.press_anti L L L (by omega), hp, ← Boot.exp_le_near (by positivity) (by linarith), ← exp_add]
    --> ⊢ 2 * rexp (↑L * (↑(2 * (2 * L)) * ↑L * (P + η / ↑L ^ 3))) ≤ 2 * rexp (4 * η + 4 * ↑L ^ 3 * P)
    exact (congrArg (2 * exp ·) (by push_cast; field)).le
  rw [twoPoint_rotate, trace_nm, twoPoint_nm, twoPoint_along dvd_rfl, show L * (2 * (2 * L) : ℕ) * L * P = 4 * L ^ 3 * P by push_cast; /-> ⊢ ↑L * (2 * (2 * ↑L)) * ↑L * P = 4 * ↑L ^ 3 * P -/ ring,
    show 2 * L * L * L * (2 * P) = 4 * L ^ 3 * P by ring, ← sub_div, abs_div, abs_exp, div_le_iff₀ (exp_pos _)]
  --> ⊢ |(T3 (2 * (2 * L)) L ^ L * diagonal fun σ => sp (σ 0 0) * sp (σ (half (2 * L)) 0)).trace - (roll (2 * (2 * L)) L ^ L * T3 (2 * (2 * L)) L ^ L * diagonal (apart (2 * L) L)).trace| ≤ 12.00012 * η * rexp (4 * ↑L ^ 3 * P)
  rw [show (2 * L : ℕ) * L * L * (2 * P) = 4 * L ^ 3 * P by push_cast; ring] at lo tw
  --> lo : rexp (4 * ↑L ^ 3 * P) ≤ (Zr 0 1 (2 * L) 1 L 1 L + 1 * Zr 0 (-1) (2 * L) 1 L 1 L) / 2
  --> tw : Zr 0 (-1) (2 * L) 1 L 1 L ≤ 2.00002 * (2 * η) * rexp (4 * ↑L ^ 3 * P)
  rw [Zr_along (dvd_mul_left ..)] at lo
  --> lo : rexp (4 * ↑L ^ 3 * P) ≤ ((roll (2 * (2 * L)) L ^ L * T3 (2 * (2 * L)) L ^ L).trace + 1 * Zr 0 (-1) (2 * L) 1 L 1 L) / 2
  exact (trace_roll L apart_le).trans (by linear_combination hi + 2 * lo + tw)

end

theorem bulk (G : Boot.Num.Facts) (F : Num.Facts) (h12 : 12 ≤ a) (h48 : a ≤ 48) : Bulk a (2 * a) (rt_gap a) (rt_eta a) rt_pHi (rt_err a) := by
  have hF := F.2.2.1 (a - 12) (by omega)
  --> hF : rt_final (12 + (a - 12)) = 1
  rw [Nat.add_sub_cancel' h12] at hF
  --> hF : rt_final a = 1
  obtain ⟨hF, le, small, hg, hu, hp⟩ := one_ne_zero.ite_eq_left_iff.1 hF
  --> hF : bt_final (2 * a) = 1;  le : bt_eta (2 * a) ≤ rt_eta a;  small : rt_eta a ≤ 1e-8
  --> hg : rt_gap a ≤ 0.9;  hu : 10.2 * ↑a ^ 3 * rt_look rt_n (rt_goal a) a a (2 * a) ≤ rt_eta a
  --> hp : bt_seed 9 + rt_eta a ≤ rt_pHi
  have b0 := (one_ne_zero.ite_eq_left_iff.1 hF).1
  --> b0 : 0 < bt_eta (2 * a)
  have η0 := b0.trans_le le
  --> η0 : 0 < rt_eta a
  obtain ⟨press, pure⟩ := Boot.final_spec G (by omega) hF
  --> press : Boot.press (2 * a) (2 * a) (2 * a) ≤ P + 0.97 * bt_eta (2 * a) / ↑(2 * a) ^ 3
  --> pure : ∀ (k : ℕ), Value.Pure P (2 ^ k * (2 * a)) (0.97001 * bt_eta (2 * a) / 32 ^ k) (2e-2 * bt_eta (2 * a) / 32 ^ k)
  have : NeZero a := ⟨by omega⟩
  have a1 : (12 : ℝ) ≤ a := mod_cast h12
  have g0 : 0 ≤ rt_gap a := exp_nonneg _
  have gap : rt_eta a ≤ (rt_gap a ^ 2) ^ a := by
    grw [← pow_mul, rt_gap, ← exp_nat_mul, Nat.cast_mul, Nat.cast_two, mul_div_cancel₀ _ (by positivity), ← le_exp_log]
  have bd : Bd a a (2 * a) _ := look (claims G F) (rt_goal a) (by omega)
  --> bd : Bd a a (2 * a) (rt_look rt_n (rt_goal a) a a (2 * a))
  unfold rt_err
  --> ⊢ Bulk a (2 * a) (rt_gap a) (rt_eta a) rt_pHi (39 * rt_eta a)
  generalize rt_look .. = u at bd hu
  --> u : ℝ;  bd : Bd a a (2 * a) u;  hu : 10.2 * ↑a ^ 3 * u ≤ rt_eta a
  generalize rt_eta a = η at *
  --> η : ℝ;  le : bt_eta (2 * a) ≤ η;  small : η ≤ 1e-8;  hp : bt_seed 9 + η ≤ rt_pHi;  η0 : 0 < η
  --> gap : η ≤ (rt_gap a ^ 2) ^ a;  hu : 10.2 * ↑a ^ 3 * u ≤ η
  --> ⊢ Bulk a (2 * a) (rt_gap a) η rt_pHi (39 * η)
  obtain ⟨S, h1⟩ := bd.near (split := η) (by push_cast; linarith only [hu]) (by linarith only [small]) (sq_nonneg _) gap (by grw [← a1]; /-> ⊢ 2.1 * η ≤ 12 * η -/ linarith only [η0])
  --> S : Two (U a (2 * a)) (rt_gap a ^ 2) η;  h1 : Near (2 * P) a η S
  obtain ⟨_, h2⟩ := Bd.near (η := 2 * η) (split := 1) (bd.mono (by omega) : Bd a (2 * a) (2 * a) u) (by push_cast; /-> ⊢ 5.1 * (↑a * (2 * ↑a) * (2 * ↑a) * u) ≤ 2 * η -/ linarith only [hu])
    (by linarith only [small]) zero_le_one (by rw [one_pow]; linarith only [small]) (by linarith only [small, a1])
  --> w✝ : Two (U (2 * a) (2 * a)) 1 1;  h2 : Near (2 * P) a (2 * η) w✝
  have g1 : rt_gap a ^ 2 ≤ 0.9 := by grw [hg]; /-> ⊢ 0.9 ^ 2 ≤ 0.9 -/ norm_num
  obtain ⟨R, r0, rm⟩ := exists_root h1 g1 (by linarith only [small])
  --> R : TwoState a (2 * a) (rt_gap a) η;  r0 : R.Λ₀ ^ 2 = S.Λ₀;  rm : R.m = S.m
  refine ⟨R, le_of_sq_le_sq ?_ (exp_nonneg _), rm ▸ fun hm => ?_⟩
  --> ⊢ R.Λ₀ ^ 2 ≤ rexp (↑a * ↑(2 * a) * rt_pHi) ^ 2
  · grw [r0, h1.top, ← exp_nat_mul, ← hp, Boot.P_le_seed, div_le_self η0.le (by linarith only [a1])]
    --> ⊢ rexp (↑a * ↑(2 * a) * (2 * bt_seed 9) + η) ≤ rexp (↑2 * (↑a * ↑(2 * a) * (bt_seed 9 + η)))
    exact exp_le_exp.2 (by push_cast; /-> ⊢ ↑a * (2 * ↑a) * (2 * bt_seed 9) + η ≤ 2 * (↑a * (2 * ↑a) * (bt_seed 9 + η)) -/ linarith only [η0, show 12 ^ 2 * η ≤ a ^ 2 * η by grw [a1]])
  --> hm : 0.7 ≤ S.m  ⊢ |S.m - value| ≤ 39 * η
  have c1 := h1.m0_sq
  --> c1 : |twoPoint spin0 (nm (2 * P) (U a (2 * a)) ^ a) - 2 * m0 S ^ 2| ≤ 4.04 * η
  rw [← m_eq S like_U (by linarith only [g1, small]) (by linarith only [hm]), abs_sub_comm] at c1
  --> c1 : |2 * S.m ^ 2 - twoPoint spin0 (nm (2 * P) (U a (2 * a)) ^ a)| ≤ 4.04 * η
  have c2 := unroll (L := 2 * a) (η := η) (bd.mono (by omega)) (by push_cast; linarith only [hu, η0]) (by linarith only [small])
    (press.trans (by gcongr; /-> ⊢ 0.97 * bt_eta (2 * a) ≤ η -/ linarith only [le, η0]))
  --> c2 : |twoPoint spin0 (Tn P (2 * a) (2 * a) ^ (2 * (2 * a))) - twoPoint spin0 (nm (2 * P) (U (2 * a) (2 * a)) ^ (2 * a))| ≤ 12.00012 * η
  have good := good_of_pure (η := η) pure (by positivity) (by positivity) (by linarith only [le, η0]) (by linarith only [small])
  --> good : ∀ (j : ℕ), Good P (2 ^ j * (2 * a)) (η * 32⁻¹ ^ j)
  obtain ⟨_, h3⟩ := (show Good P (2 * a) η by simpa using good 0).weak (.inl rfl) (.inl rfl) 1
  --> h2 : Near (2 * P) a (2 * η) w✝¹;  w✝ : Two (T3 (2 * a) (2 * a)) (weakGap (2 * a)) (0.1 / ↑(2 * a))
  --> h3 : Near P (2 * a) (↑1 * η) w✝
  have chain {x y z s t : ℝ} (h : |x - y| ≤ s) (h' : |y - z| ≤ t) := (abs_sub_le ..).trans (add_le_add h h')
  --> chain : ∀ {x y z s t : ℝ}, |x - y| ≤ s → |y - z| ≤ t → |x - z| ≤ s + t
  have c3 := abs_le.1 (chain (chain (chain c1 (widen h2)) h2.double) (chain ((abs_sub_comm ..).trans_le (chain h3.double c2)) (order_near_value good)))
  --> c3 : -(4.04 * η + 2 * (2 * η) + 4.04 * (2 * η) + (4.04 * (↑1 * η) + 12.00012 * η + 29.07 * η)) ≤ 2 * S.m ^ 2 - 2 * value ^ 2 ∧ 2 * S.m ^ 2 - 2 * value ^ 2 ≤ 4.04 * η + 2 * (2 * η) + 4.04 * (2 * η) + (4.04 * (↑1 * η) + 12.00012 * η + 29.07 * η)
  push_cast at c3
  --> c3 : -(… + (4.04 * (1 * η) + 12.00012 * η + 29.07 * η)) ≤ 2 * S.m ^ 2 - 2 * value ^ 2 ∧ 2 * S.m ^ 2 - 2 * value ^ 2 ≤ … + (4.04 * (1 * η) + 12.00012 * η + 29.07 * η)
  have s1 := mul_le_mul_of_nonneg_left hm η0.le
  --> s1 : η * 0.7 ≤ η * S.m
  have up : value ≤ S.m + 39 * η := le_of_sq_le_sq (by linarith only [c3.1, η0, s1, sq_nonneg η]) (by linarith only [hm, η0])
  have lo : S.m - 39 * η ≤ value := le_of_sq_le_sq (by linarith only [c3.2, η0, s1, mul_le_mul_of_nonneg_left small η0.le]) value_nonneg
  exact abs_le.2 ⟨by linarith only [up], by linarith only [lo]⟩

end BC.Rot
end

section -- BC.Row.Gauss
/-! A bilinear form in rounded normal variables is unlikely to be much smaller than its trace. -/

namespace BC.Row

noncomputable section

open Real MeasureTheory ProbabilityTheory Chance Numerics Set
open scoped ENNReal RealInnerProductSpace

theorem substitute {s : Set ℝ} (hs : MeasurableSet s) {φ φ' : ℝ → ℝ} (ψ : ℝ → ℝ) (h : ∀ x, HasDerivAt φ (φ' x) x) (l : LeftInvOn ψ φ s)
    (r : ∀ u ∈ Ioo 0 1, ψ u ∈ s ∧ φ (ψ u) = u) (g : ℝ → ℝ≥0∞) : ∫⁻ u in Icc 0 1, g (ψ u) ≤ ∫⁻ x in s, .ofReal |φ' x| * g x := by
  grw [← setLIntegral_congr Ioo_ae_eq_Icc, lintegral_mono_set (t := φ '' s) fun u hu => ⟨_, r u hu⟩,
    lintegral_image_eq_lintegral_abs_deriv_mul hs (fun x _ => (h x).hasDerivWithinAt) l.injOn]
  --> ⊢ ∫⁻ (x : ℝ) in s, ENNReal.ofReal |φ' x| * g (ψ (φ x)) ≤ ∫⁻ (x : ℝ) in s, ENNReal.ofReal |φ' x| * g x
  exact setLIntegral_mono' hs fun x hx => by rw [l hx]

theorem law_normal : MeasurePreserving rw_normal law (gaussianReal 0 1) := by
  have m : Measurable rw_normal := by unfold rw_normal; /-> ⊢ Measurable fun d => √(-2 * log (uniform d 0)) * cos (2 * π * uniform d 1 - π) -/ fun_prop
  have := law.isProbabilityMeasure_map m.aemeasurable
  --> this : IsProbabilityMeasure (Measure.map rw_normal law)
  refine ⟨m, Measure.eq_of_le_of_isProbabilityMeasure (Measure.le_iff.2 fun s hs => ?_)⟩
  --> s : Set ℝ;  hs : MeasurableSet s  ⊢ (Measure.map rw_normal law) s ≤ (gaussianReal 0 1) s
  simp only [← lintegral_indicator_one hs]
  --> ⊢ ∫⁻ (a : ℝ), s.indicator 1 a ∂Measure.map rw_normal law ≤ ∫⁻ (a : ℝ), s.indicator 1 a ∂gaussianReal 0 1
  have hf := (measurable_one (α := ℝ≥0∞)).indicator hs
  --> hf : Measurable (s.indicator 1)
  generalize s.indicator (1 : ℝ → ℝ≥0∞) = f at hf
  --> f : ℝ → ℝ≥0∞;  hf : Measurable f
  --> ⊢ ∫⁻ (a : ℝ), f a ∂Measure.map rw_normal law ≤ ∫⁻ (a : ℝ), f a ∂gaussianReal 0 1
  have e := (indep_uniform.indepFun zero_ne_one).map_prod_eq_prod_map_map (by fun_prop) (by fun_prop)
  --> e : Measure.map (fun ω => (uniform ω 0, uniform ω 1)) law = (Measure.map (fun d => uniform d 0) law).prod (Measure.map (fun d => uniform d 1) law)
  rw [(law_uniform _).2, (law_uniform _).2] at e
  --> e : Measure.map (fun ω => (uniform ω 0, uniform ω 1)) law = (ℙ.restrict (Icc 0 1)).prod (ℙ.restrict (Icc 0 1))
  trans ∫⁻ u in Icc 0 1, ∫⁻ v in Icc 0 1, f (√(-2 * log u) * cos (2 * π * v - π))
  --> ⊢ … ≤ ∫⁻ (u : ℝ) (v : ℝ) in Icc 0 1, f (√(-2 * log u) * cos (2 * π * v - π))
  · rw [lintegral_lintegral (by fun_prop), ← e, lintegral_map hf m, lintegral_map (by fun_prop) (by fun_prop)]
    --> ⊢ ∫⁻ (a : Draw), f (rw_normal a) ∂law ≤ ∫⁻ (a : Draw), f (√(-2 * log (uniform a 0, uniform a 1).1) * cos (2 * π * (uniform a 0, uniform a 1).2 - π)) ∂law
    rfl
  --> ⊢ ∫⁻ (u : ℝ) (v : ℝ) in Icc 0 1, f (√(-2 * log u) * cos (2 * π * v - π)) ≤ ∫⁻ (a : ℝ), f a ∂gaussianReal 0 1
  have a r := substitute (s := Ioo (-π) π) measurableSet_Ioo (2 * π * · - π) (fun x => ((hasDerivAt_id' x).add_const π).div_const (2 * π))
    (fun x _ => by field_simp; ring) (fun u h => ⟨by constructor <;> nlinarith only [h.1, h.2, pi_pos], by simp⟩) (f <| r * cos ·)
  --> a : ∀ (r : ℝ), ∫⁻ (u : ℝ) in Icc 0 1, f (r * cos (2 * π * u - π)) ≤ ∫⁻ (x : ℝ) in Ioo (-π) π, ENNReal.ofReal |1 / (2 * π)| * f (r * cos x)
  grw [lintegral_mono fun u => a _]
  --> ⊢ ∫⁻ (a : ℝ) in Icc 0 1, ∫⁻ (x : ℝ) in Ioo (-π) π, ENNReal.ofReal |1 / (2 * π)| * f (√(-2 * log a) * cos x) ≤ ∫⁻ (a : ℝ), f a ∂gaussianReal 0 1
  refine (substitute (s := Ioi 0) measurableSet_Ioi (fun u => √(-2 * log u)) (fun x => ((hasDerivAt_pow 2 x).div_const (-2)).exp)
    (fun x h => by simp only [log_exp]; /-> x : ℝ;  h : x ∈ Ioi 0  ⊢ √(-2 * (x ^ 2 / -2)) = x -/ rw [mul_div_cancel₀ _ (by simp), sqrt_sq h.le])
    (fun u h => have p : 0 < -2 * log u := by linarith [log_neg h.1 h.2]
      ⟨sqrt_pos.2 p, by rw [sq_sqrt p.le]; simp [exp_log h.1]⟩) fun r => ∫⁻ x in Ioo (-π) π, .ofReal |1 / (2 * π)| * f (r * cos x)).trans ?_
  --> ⊢ ∫⁻ (x : ℝ) in Ioi 0, ENNReal.ofReal |rexp (x ^ 2 / -2) * (↑2 * x ^ (2 - 1) / -2)| * ∫⁻ (x_1 : ℝ) in Ioo (-π) π, ENNReal.ofReal |1 / (2 * π)| * f (x * cos x_1) ≤ ∫⁻ (a : ℝ), f a ∂gaussianReal 0 1
  rw [gaussianReal_of_var_ne_zero _ one_ne_zero, lintegral_withDensity_eq_lintegral_mul _ (by fun_prop) hf, ← mul_one (∫⁻ _, _),
    ← lintegral_gaussianPDF_eq_one 0 one_ne_zero, ← lintegral_prod_mul (by fun_prop) (by fun_prop), ← Measure.volume_eq_prod,
    ← lintegral_comp_polarCoord_symm]
  --> ⊢ … ≤ ∫⁻ (p : ℝ × ℝ) in polarCoord.target, ENNReal.ofReal p.1 • ((gaussianPDF 0 1 * f) (↑polarCoord.symm p).1 * gaussianPDF 0 1 (↑polarCoord.symm p).2)
  simp only [polarCoord_target, polarCoord_symm_apply, Pi.mul_apply, smul_eq_mul, gaussianPDF, gaussianPDFReal]
  --> ⊢ … ≤ ∫⁻ (p : ℝ × ℝ) in Ioi 0 ×ˢ Ioo (-π) π, ENNReal.ofReal p.1 * (ENNReal.ofReal ((√(2 * π * ↑1))⁻¹ * rexp (-(p.1 * cos p.2 - 0) ^ 2 / (2 * ↑1))) * f (p.1 * cos p.2) * ENNReal.ofReal ((√(2 * π * ↑1))⁻¹ * rexp (-(p.1 * sin p.2 - 0) ^ 2 / (2 * ↑1))))
  rw [Measure.volume_eq_prod, setLIntegral_prod _ (by fun_prop)]
  --> ⊢ … ≤ ∫⁻ (x : ℝ) in Ioi 0, ∫⁻ (y : ℝ) in Ioo (-π) π, ENNReal.ofReal (x, y).1 * (ENNReal.ofReal ((√(2 * π * ↑1))⁻¹ * rexp (-((x, y).1 * cos (x, y).2 - 0) ^ 2 / (2 * ↑1))) * f ((x, y).1 * cos (x, y).2) * ENNReal.ofReal ((√(2 * π * ↑1))⁻¹ * rexp (-((x, y).1 * sin (x, y).2 - 0) ^ 2 / (2 * ↑1))))
  refine setLIntegral_mono' measurableSet_Ioi fun r (hr : 0 < r) => (lintegral_const_mul_le ..).trans (lintegral_mono fun θ => ?_)
  --> r : ℝ;  hr : 0 < r;  θ : ℝ
  --> ⊢ ENNReal.ofReal |rexp (r ^ 2 / -2) * (↑2 * r ^ (2 - 1) / -2)| * (ENNReal.ofReal |1 / (2 * π)| * f (r * cos θ)) ≤ ENNReal.ofReal (r, θ).1 * (ENNReal.ofReal ((√(2 * π * ↑1))⁻¹ * rexp (-((r, θ).1 * cos (r, θ).2 - 0) ^ 2 / (2 * ↑1))) * f ((r, θ).1 * cos (r, θ).2) * ENNReal.ofReal ((√(2 * π * ↑1))⁻¹ * rexp (-((r, θ).1 * sin (r, θ).2 - 0) ^ 2 / (2 * ↑1))))
  simp (disch := positivity) only [← mul_assoc, mul_right_comm _ (f _), ← ENNReal.ofReal_mul]
  --> ⊢ ENNReal.ofReal (… * |1 / (2 * π)|) * f (r * cos θ) ≤ ENNReal.ofReal (r * (√(2 * π * ↑1))⁻¹ * rexp (-(r * cos θ - 0) ^ 2 / (2 * ↑1)) * (√(2 * π * ↑1))⁻¹ * rexp (-(r * sin θ - 0) ^ 2 / (2 * ↑1))) * f (r * cos θ)
  gcongr 2
  --> ⊢ … * |1 / (2 * π)| ≤ … * …
  rw [mul_right_comm _ (exp _), mul_assoc _ (exp _), ← exp_add, mul_assoc r, ← mul_inv, mul_self_sqrt (by positivity)]
  --> ⊢ … ≤ r * (2 * π * ↑1)⁻¹ * rexp (-(r * cos θ - 0) ^ 2 / (2 * ↑1) + -(r * sin θ - 0) ^ 2 / (2 * ↑1))
  simp [abs_div, abs_of_pos hr, abs_of_pos pi_pos, mul_pow, sin_sq]
  --> ⊢ rexp (r ^ 2 / -2) * r * (π⁻¹ * 2⁻¹) ≤ r * (π⁻¹ * 2⁻¹) * rexp (-(r ^ 2 * cos θ ^ 2) / 2 + -(r ^ 2 * (1 - cos θ ^ 2)) / 2)
  exact le_of_eq (by ring_nf)

theorem normal_small (r : ℝ) : gaussianReal 0 1 {x | |x| ≤ r} ≤ .ofReal (0.8 * r) := by
  have this x : gaussianPDF 0 1 x ≤ .ofReal 0.4 := by
    grw [gaussianPDF, gaussianPDFReal, ← sq_nonneg, ← (by push_cast; linarith [pi_gt_d2] : 2.5 ^ 2 ≤ 2 * π * (1 : NNReal))]
    --> ⊢ ENNReal.ofReal ((√(2.5 ^ 2))⁻¹ * rexp (-0 / (2 * ↑1))) ≤ ENNReal.ofReal 0.4
    norm_num
  grw [gaussianReal_apply _ one_ne_zero, lintegral_mono this, setLIntegral_const, measure_mono (t := Icc (-r) r) fun _ h => by exact abs_le.1 h,
    volume_Icc, ← ENNReal.ofReal_mul (by norm_num)]
  --> ⊢ ENNReal.ofReal (0.4 * (r - -r)) ≤ ENNReal.ofReal (0.8 * r)
  exact le_of_eq (by ring_nf)

theorem moment {a : ℝ} (h0 : 0 ≤ a) (h1 : a < 1) : ∫⁻ x, .ofReal ((0.8 * |x|) ^ (-a)) ∂gaussianReal 0 1 ≤ .ofReal (1 - a)⁻¹ := by
  rcases h0.eq_or_lt with rfl | h0
  --> h0 : 0 ≤ 0;  h1 : 0 < 1
  --> ⊢ ∫⁻ (x : ℝ), ENNReal.ofReal ((0.8 * |x|) ^ (-0)) ∂gaussianReal 0 1 ≤ ENNReal.ofReal (1 - 0)⁻¹
  · simp
  --> h0 : 0 < a
  have l : (-a)⁻¹ < -1 := by simpa [one_lt_inv₀ h0]
  grw [lintegral_eq_lintegral_meas_le _ (.of_forall fun x => by dsimp; positivity) (by fun_prop), ← Ioc_union_Ioi_eq_Ioi zero_le_one, lintegral_union_le,
    lintegral_mono fun _ => prob_le_one, setLIntegral_mono' (g := fun t => .ofReal (t ^ (-a)⁻¹)) measurableSet_Ioi fun t ht => ?_,
    ← ofReal_integral_eq_lintegral_ofReal (integrableOn_Ioi_rpow_of_lt l one_pos)
      (ae_restrict_of_forall_mem measurableSet_Ioi fun t h => rpow_nonneg (zero_le_one.trans h.le) _), integral_Ioi_rpow_of_lt l one_pos,
    setLIntegral_one, volume_Ioc, one_rpow, show (-a)⁻¹ + 1 = -((1 - a) / a) by field_simp; ring, neg_div_neg_eq]
  --> ⊢ ENNReal.ofReal (1 - 0) + ENNReal.ofReal (1 / ((1 - a) / a)) ≤ ENNReal.ofReal (1 - a)⁻¹
  · rw [← sub_pos] at h1
    --> h1 : 0 < 1 - a
    rw [← ENNReal.ofReal_add (by simp) (by positivity)]
    --> ⊢ ENNReal.ofReal (1 - 0 + 1 / ((1 - a) / a)) ≤ ENNReal.ofReal (1 - a)⁻¹
    exact ENNReal.ofReal_le_ofReal (by field_simp; /-> ⊢ (1 - 0) * (1 - a) + a ≤ 1 -/ linarith)
  --> t : ℝ;  ht : t ∈ Ioi 1
  --> ⊢ (gaussianReal 0 1) {a_1 | t ≤ (0.8 * |a_1|) ^ (-a)} ≤ ENNReal.ofReal (t ^ (-a)⁻¹)
  have t0 := one_pos.trans ht.out
  --> t0 : 0 < t
  refine le_trans (measure_mono fun x (h : t ≤ _) => ?_) ((normal_small (t ^ (-a)⁻¹ / 0.8)).trans_eq (by ring_nf))
  --> x : ℝ;  h : t ≤ (0.8 * |x|) ^ (-a)  ⊢ x ∈ {x | |x| ≤ t ^ (-a)⁻¹ / 0.8}
  have := rpow_le_rpow_of_nonpos t0 h (l.le.trans (by simp))
  --> this : ((0.8 * |x|) ^ (-a)) ^ (-a)⁻¹ ≤ t ^ (-a)⁻¹
  rw [rpow_rpow_inv (by positivity) (by simpa using h0.ne')] at this
  --> this : 0.8 * |x| ≤ t ^ (-a)⁻¹
  exact (le_div_iff₀' (by norm_num)).2 this

variable {J : Type*} [Fintype J] {f : (J → ℝ) → ℝ} {a : J → ℝ} {s t : ℝ}

theorem moments (ha : ∀ j, 0 ≤ a j ∧ a j < 1) (s0 : 0 ≤ s) (h : ∀ z, 0 < f z → f z * ∏ j, (0.8 * |z j|) ^ a j ≤ s) :
    ∫⁻ z, .ofReal (f z) ∂.pi (fun _ => gaussianReal 0 1) ≤ .ofReal (s * ∏ j, (1 - a j)⁻¹) := by
  grw [ENNReal.ofReal_mul s0, ENNReal.ofReal_prod_of_nonneg fun j _ => inv_nonneg.2 (sub_nonneg.2 (ha j).2.le),
    ← Finset.prod_le_prod' fun j _ => ((measurePreserving_eval (fun _ => gaussianReal 0 1) j).lintegral_comp (by fun_prop)).trans_le (moment (ha j).1 (ha j).2),
    ← lintegral_prod_eq_prod_lintegral_of_indepFun _ _ (iIndepFun_pi (X := fun j x => ENNReal.ofReal ((0.8 * |x|) ^ (-a j))) (by fun_prop)) (by fun_prop),
    ← lintegral_const_mul' _ _ (by simp)]
  --> ⊢ … ≤ ∫⁻ (a_1 : J → ℝ), ENNReal.ofReal s * ∏ i, ENNReal.ofReal ((0.8 * |a_1 i|) ^ (-a i)) ∂Measure.pi fun x => gaussianReal 0 1
  refine lintegral_mono_ae ((ae_all_iff.2 fun j => Measure.tendsto_eval_ae_ae (i := j)
    ((gaussianReal_absolutelyContinuous 0 one_ne_zero).ae_le (volume.ae_ne 0))).mono fun z (hz : ∀ j, z j ≠ 0) => ?_)
  --> z : J → ℝ;  hz : ∀ (j : J), z j ≠ 0
  --> ⊢ ENNReal.ofReal (f z) ≤ ENNReal.ofReal s * ∏ i, ENNReal.ofReal ((0.8 * |z i|) ^ (-a i))
  rw [← ENNReal.ofReal_prod_of_nonneg fun _ _ => by positivity, ← ENNReal.ofReal_mul s0]
  --> ⊢ ENNReal.ofReal (f z) ≤ ENNReal.ofReal (s * ∏ i, (0.8 * |z i|) ^ (-a i))
  refine ENNReal.ofReal_le_ofReal_iff'.2 ((lt_or_ge ..).imp_left fun c => ?_)
  --> c : 0 < f z  ⊢ f z ≤ s * ∏ i, (0.8 * |z i|) ^ (-a i)
  simp (disch := positivity) only [rpow_neg, Finset.prod_inv_distrib]
  --> ⊢ f z ≤ s * (∏ x, (0.8 * |z x|) ^ a x)⁻¹
  exact (le_div_iff₀ (Finset.prod_pos fun j _ => by positivity [hz j])).2 (h z c)

/-- Either one singular value dominates, or the means of the inverse powers stay bounded. -/
theorem diagonal_small (hJ : Fintype.card J ≤ 1600) (a0 : ∀ j, 0 ≤ a j) (a1 : ∑ j, a j = 1) (hs : 1e-12 ≤ s) (f1 : ∀ z, f z ≤ 1)
    (h : ∀ z, 0 < f z → f z * √(∑ j, (a j * |z j|) ^ 2) ≤ s) : ∫⁻ z, .ofReal (f z) ∂.pi (fun _ => gaussianReal 0 1) ≤ .ofReal (144 * s) := by
  classical
  by_cases! c : ∃ j, 0.5 ≤ a j
  --> c : ∃ j, 0.5 ≤ a j
  · obtain ⟨j, c⟩ := c
    --> j : J;  c : 0.5 ≤ a j
    grw [moments (a := fun i => if i = j then 0.95 else 0) (s := (1.6 * s) ^ (0.95 : ℝ)) (fun _ => by split_ifs <;> norm_num) (by positivity) fun z p => ?_]
    --> ⊢ ENNReal.ofReal ((1.6 * s) ^ 0.95 * ∏ j_1, (1 - if j_1 = j then 0.95 else 0)⁻¹) ≤ ENNReal.ofReal (144 * s)
    · grw [Fintype.prod_eq_single j fun _ h => by simp [h], if_pos rfl, show (0.95 : ℝ) = 1 - ((20 : ℕ) : ℝ)⁻¹ by norm_num, rpow_sub (by positivity), rpow_one,
        ← rpow_le_rpow (x := (2 / 9) ^ 20) (y := 1.6 * s) (by positivity) (by linarith) (by positivity), pow_rpow_inv_natCast (by norm_num) (by simp)]
      --> ⊢ ENNReal.ofReal (1.6 * s / (2 / 9) * (1 - (1 - (↑20)⁻¹))⁻¹) ≤ ENNReal.ofReal (144 * s)
      exacts [le_of_eq (by ring_nf), by positivity]
    --> z : J → ℝ;  p : 0 < f z
    --> ⊢ (f z * ∏ j_1, (0.8 * |z j_1|) ^ if j_1 = j then 0.95 else 0) ≤ (1.6 * s) ^ 0.95
    grw [Fintype.prod_eq_single j fun _ h => by simp [h], if_pos rfl, self_le_rpow_of_le_one (y := 0.95) p.le (f1 z) (by norm_num),
      ← mul_rpow p.le (by positivity), ← h z p, ← Finset.single_le_sum (fun _ _ => sq_nonneg _) (Finset.mem_univ j), ← c, sqrt_sq (by positivity)]
    --> ⊢ (f z * (0.8 * |z j|)) ^ 0.95 ≤ (1.6 * (f z * (0.5 * |z j|))) ^ 0.95
    exact le_of_eq (by ring_nf)
  --> c : ∀ (j : J), a j < 0.5
  grw [moments (s := 32 * s) (fun j => ⟨a0 j, by linarith [c j]⟩) (by positivity) fun z p => ?_]
  --> ⊢ ENNReal.ofReal (32 * s * ∏ j, (1 - a j)⁻¹) ≤ ENNReal.ofReal (144 * s)
  · grw [Finset.prod_le_prod (g := fun j => exp (1.5 * a j)) (fun j _ => inv_nonneg.2 (by linarith [c j])) fun j _ => ?_]
    --> ⊢ ENNReal.ofReal (32 * s * ∏ i, rexp (1.5 * a i)) ≤ ENNReal.ofReal (144 * s)
    · rw [← exp_sum, ← Finset.mul_sum, a1, show 1.5 * 1 = (3 : ℕ) * (1 : ℝ) / 2 by norm_num, exp_half, exp_nat_mul]
      --> ⊢ ENNReal.ofReal (32 * s * √(rexp 1 ^ 3)) ≤ ENNReal.ofReal (144 * s)
      grw [exp_one_lt_d9.le, sqrt_le_iff (y := 4.5) |>.2 (by norm_num)]
      --> ⊢ ENNReal.ofReal (32 * s * 4.5) ≤ ENNReal.ofReal (144 * s)
      exact le_of_eq (by ring_nf)
    --> j : J;  x✝ : j ∈ Finset.univ  ⊢ (1 - a j)⁻¹ ≤ rexp (1.5 * a j)
    have := a0 j
    --> this : 0 ≤ a j
    have := c j
    --> this : a j < 0.5
    grw [← quadratic_le_exp_of_nonneg (by positivity), inv_le_iff_one_le_mul₀ (by linarith)]
    --> ⊢ 1 ≤ (1 + 1.5 * a j + (1.5 * a j) ^ 2 / 2) * (1 - a j)
    nlinarith [sq_nonneg (a j)]
  --> z : J → ℝ;  p : 0 < f z  ⊢ f z * ∏ j, (0.8 * |z j|) ^ a j ≤ 32 * s
  have := sum_mul_le_sqrt_mul_sqrt .univ (fun j => a j * |z j|) fun _ => 0.8
  --> this : ∑ i, a i * |z i| * 0.8 ≤ √(∑ i, (a i * |z i|) ^ 2) * √(∑ i, 0.8 ^ 2)
  grw [Finset.sum_const, Finset.card_univ, hJ] at this
  --> this : ∑ i, a i * |z i| * 0.8 ≤ √(∑ i, (a i * |z i|) ^ 2) * √(1600 • 0.8 ^ 2)
  simp only [mul_assoc, mul_comm |_|] at this
  --> this : ∑ x, a x * (0.8 * |z x|) ≤ √(∑ i, (a i * |z i|) ^ 2) * √(1600 • 0.8 ^ 2)
  grw [geom_mean_le_arith_mean_weighted _ _ _ (fun j _ => a0 j) a1 fun _ _ => by positivity, this, ← h z p]
  --> ⊢ f z * (√(∑ i, (a i * |z i|) ^ 2) * √(1600 • 0.8 ^ 2)) ≤ 32 * (f z * √(∑ j, (a j * |z j|) ^ 2))
  norm_num
  --> ⊢ f z * (√(∑ i, (a i * |z i|) ^ 2) * 32) ≤ 32 * (f z * √(∑ i, (a i * |z i|) ^ 2))
  linarith

variable {V : Type*} [NormedAddCommGroup V] [InnerProductSpace ℝ V] [FiniteDimensional ℝ V]

/-- Mathlib's spectral theorem is slow to replay, and so is its `stdGaussian_eq_map_pi_orthonormalBasis`. -/
theorem exists_axes (E : V →ₗ[ℝ] V) : ∃ b : OrthonormalBasis (Fin (Module.finrank ℝ V)) ℝ V, ∀ i j, i ≠ j → ⟪E (b i), E (b j)⟫ = 0 := by
  have c := stdOrthonormalBasis ℝ V
  --> c : OrthonormalBasis (Fin (Module.finrank ℝ V)) ℝ V
  obtain ⟨F⟩ := exists_eigen (T := .of fun i j => ⟪E (c i), E (c j)⟫) (Matrix.ext fun _ _ => real_inner_comm ..)
  --> F : Eigen (Matrix.of fun i j => ⟪E (c i), E (c j)⟫)
  have h : Orthonormal ℝ fun i => ∑ k, F.vec i k • c k := orthonormal_iff_ite.2 fun i j => (c.orthonormal.inner_sum ..).trans (F.orth i j)
  refine ⟨.mk h (h.linearIndependent.span_eq_top_of_card_eq_finrank' (Fintype.card_fin _)).ge, fun i j ne => ?_⟩
  --> i j : Fin (Module.finrank ℝ V);  ne : i ≠ j
  --> ⊢ ⟪E ((OrthonormalBasis.mk h ⋯) i), E ((OrthonormalBasis.mk h ⋯) j)⟫ = 0
  refine Eq.trans ?_ ((F.coeff i (F.vec j)).trans (by rw [F.orth, if_neg ne, mul_zero]))
  --> ⊢ … = F.vec i ⬝ᵥ (Matrix.of fun i j => ⟪E (c i), E (c j)⟫).mulVec (F.vec j)
  simp only [OrthonormalBasis.coe_mk, map_sum, sum_inner]
  --> ⊢ ∑ i_1, ⟪E (F.vec i i_1 • c i_1), ∑ x, E (F.vec j x • c x)⟫ = …
  simp only [inner_sum, map_smul, real_inner_smul_left, real_inner_smul_right, Matrix.mulVec, dotProduct, Finset.mul_sum, Matrix.of_apply]
  --> ⊢ ∑ x, ∑ x_1, F.vec j x_1 * (F.vec i x * ⟪E (c x), E (c x_1)⟫) = ∑ i_1, ∑ i_2, F.vec i i_1 * (⟪E (c i_1), E (c i_2)⟫ * F.vec j i_2)
  congr! 2
  --> a✝¹ : x✝¹ ∈ Finset.univ;  a✝ : x✝ ∈ Finset.univ
  --> ⊢ F.vec j x✝ * (F.vec i x✝¹ * ⟪E (c x✝¹), E (c x✝)⟫) = F.vec i x✝¹ * (⟪E (c x✝¹), E (c x✝)⟫ * F.vec j x✝)
  ring

theorem gaussian_eq : gaussianReal 0 1 = Plane.normal := by
  obtain ⟨c, e⟩ : ∃ c, gaussianReal 0 1 = volume.withDensity fun x => c * Plane.fall (x ^ 2) :=
    ⟨_, (gaussianReal_of_var_ne_zero _ one_ne_zero).trans (congrArg _ (funext fun x => (ENNReal.ofReal_mul' (exp_nonneg _)).trans
      (congrArg (_ * ENNReal.ofReal ·) (congrArg exp (by push_cast; /-> x : ℝ  ⊢ -(x - 0) ^ 2 / (2 * 1) = -2⁻¹ * x ^ 2 -/ ring)))))⟩
  obtain h | h := le_total c Plane.mass⁻¹
  on_goal 2 => symm
  --> h : c ≤ Plane.mass⁻¹
  all_goals exact Measure.eq_of_le_of_isProbabilityMeasure (e ▸ withDensity_mono (.of_forall fun _ => mul_le_mul' h le_rfl))

theorem exists_singular (E : V →ₗ[ℝ] V) : ∃ b : OrthonormalBasis (Fin (Module.finrank ℝ V)) ℝ V, |E.trace ℝ V| ≤ ∑ j, ‖E (b j)‖ ∧
    (∀ x, ‖E x‖ ≤ ‖x‖ * ∑ j, ‖E (b j)‖) ∧ ∀ z : _ → ℝ, ∑ j, (‖E (b j)‖ * |z j|) ^ 2 = ‖E (∑ j, z j • b j)‖ ^ 2 := by
  obtain ⟨b, e⟩ := exists_axes E
  --> b : OrthonormalBasis (Fin (Module.finrank ℝ V)) ℝ V
  --> e : ∀ (i j : Fin (Module.finrank ℝ V)), i ≠ j → ⟪E (b i), E (b j)⟫ = 0
  refine ⟨b, ?_, fun x => ?_, fun z => ?_⟩
  --> ⊢ |(LinearMap.trace ℝ V) E| ≤ ∑ j, ‖E (b j)‖
  · grw [E.trace_eq_sum_inner b, Finset.abs_sum_le_sum_abs, Finset.sum_le_sum fun _ _ => abs_real_inner_le_norm ..]
    --> ⊢ ∑ i, ‖b i‖ * ‖E (b i)‖ ≤ ∑ j, ‖E (b j)‖
    simp
  --> x : V  ⊢ ‖E x‖ ≤ ‖x‖ * ∑ j, ‖E (b j)‖
  · nth_rw 1 [← b.sum_repr' x, map_sum, Finset.mul_sum]
    --> ⊢ ‖∑ x_1, E (⟪b x_1, x⟫ • b x_1)‖ ≤ ∑ i, ‖x‖ * ‖E (b i)‖
    exact norm_sum_le_of_le _ fun j _ => by grw [map_smul, norm_smul, norm_inner_le_norm, b.norm_eq_one, one_mul]
  --> z : Fin (Module.finrank ℝ V) → ℝ
  rw [← real_inner_self_eq_norm_sq, map_sum, sum_inner]
  --> ⊢ ∑ j, (‖E (b j)‖ * |z j|) ^ 2 = ∑ i, ⟪E (z i • b i), ∑ x, E (z x • b x)⟫
  congr! with j
  --> j : Fin (Module.finrank ℝ V);  a✝ : j ∈ Finset.univ
  --> ⊢ (‖E (b j)‖ * |z j|) ^ 2 = ⟪E (z j • b j), ∑ x, E (z x • b x)⟫
  rw [inner_sum, Fintype.sum_eq_single j fun i c => ?_]
  --> ⊢ (‖E (b j)‖ * |z j|) ^ 2 = ⟪E (z j • b j), E (z j • b j)⟫
  · simp [norm_smul, mul_comm]
  --> i : Fin (Module.finrank ℝ V);  c : i ≠ j  ⊢ ⟪E (z j • b j), E (z i • b i)⟫ = 0
  simp [inner_smul_left, inner_smul_right, e _ _ c.symm]

variable [MeasurableSpace V] [BorelSpace V]

theorem gaussian_basis {n : ℕ} (b : OrthonormalBasis (Fin n) ℝ V) : stdGaussian V = (Measure.pi fun _ => gaussianReal 0 1).map fun z => ∑ j, z j • b j := by
  obtain rfl := (Module.finrank_eq_card_basis b.toBasis).trans (Fintype.card_fin n)
  --> b : OrthonormalBasis (Fin (Module.finrank ℝ V)) ℝ V
  rw [stdGaussian, gaussian_eq]
  --> ⊢ Measure.map (fun x => ∑ i, x i • (stdOrthonormalBasis ℝ V) i) (Measure.pi fun x => Plane.normal) = Measure.map (fun z => ∑ j, z j • b j) (Measure.pi fun x => Plane.normal)
  generalize stdOrthonormalBasis ℝ V = c
  --> c : OrthonormalBasis (Fin (Module.finrank ℝ V)) ℝ V
  --> ⊢ Measure.map (fun x => ∑ i, x i • c i) (Measure.pi fun x => Plane.normal) = …
  have h := Plane.normal_rotate (.pi (fun i => innerₗ V (c i)) ∘ₗ Fintype.linearCombination ℝ b) fun x =>
    (c.sum_sq_inner_right (∑ j, x j • b j)).trans (by simp only [← real_inner_self_eq_norm_sq, b.orthonormal.inner_sum]; /-> x : Fin (Module.finrank ℝ V) → ℝ  ⊢ ∑ i, (starRingEnd ℝ) (x i) * x i = ∑ j, x j ^ 2 -/ simp [sq])
  --> h : MeasurePreserving (⇑((LinearMap.pi fun i => (innerₗ V) (c i)) ∘ₗ Fintype.linearCombination ℝ ⇑b)) (Measure.pi fun x => Plane.normal) (Measure.pi fun x => Plane.normal)
  nth_rw 1 [← h.2, Measure.map_map (by fun_prop) h.1]
  --> ⊢ Measure.map ((fun x => ∑ i, x i • c i) ∘ ⇑((LinearMap.pi fun i => (innerₗ V) (c i)) ∘ₗ Fintype.linearCombination ℝ ⇑b)) (Measure.pi fun x => Plane.normal) = …
  exact congrArg (Measure.map · _) (funext fun _ => c.sum_repr' _)

theorem gaussian_pi {n : ℕ} : (Measure.pi fun _ => gaussianReal 0 1).map (WithLp.toLp 2) = stdGaussian (EuclideanSpace ℝ (Fin n)) :=
  ((gaussian_basis (EuclideanSpace.basisFun ..)).trans (congrArg (Measure.map · _) (funext fun z => (EuclideanSpace.basisFun ..).sum_repr (.toLp 2 z)))).symm

theorem inner_small {v : V} (h : v ≠ 0) (r : ℝ) : stdGaussian V {x | |⟪v, x⟫| / ‖v‖ ≤ r} ≤ .ofReal (0.8 * r) := by
  have i : Fin (Module.finrank ℝ V) := ⟨0, Module.finrank_pos_iff_exists_ne_zero.2 ⟨v, h⟩⟩
  obtain ⟨b, e⟩ := Orthonormal.exists_orthonormalBasis_extension_of_card_eq (Fintype.card_fin _).symm (𝕜 := ℝ) (v := fun _ => ‖v‖⁻¹ • v) (s := {i}) (by simp [norm_smul, h])
  --> b : OrthonormalBasis (Fin (Module.finrank ℝ V)) ℝ V;  e : ∀ i_1 ∈ {i}, b i_1 = ‖v‖⁻¹ • v
  replace e x : |⟪v, x⟫| / ‖v‖ = |⟪b i, x⟫| := by simp [e i rfl, inner_smul_left, div_eq_inv_mul]
  simp only [e]
  --> ⊢ (stdGaussian V) {x | |⟪b i, x⟫| ≤ r} ≤ ENNReal.ofReal (0.8 * r)
  grw [gaussian_basis b, Measure.map_apply (by fun_prop) (measurableSet_le (by fun_prop) (by fun_prop)), ← normal_small,
    ← (measurePreserving_eval (fun _ => gaussianReal 0 1) i).measure_preimage_le]
  --> ⊢ (Measure.pi fun x => gaussianReal 0 1) ((fun z => ∑ j, z j • b j) ⁻¹' {a | |⟪b i, a⟫| ≤ r}) ≤ (Measure.pi fun x => gaussianReal 0 1) (Function.eval i ⁻¹' {x | |x| ≤ r})
  simp [b.orthonormal.inner_right_fintype]

theorem bilinear_small (hV : Module.finrank ℝ V ≤ 1600) (E : V →ₗ[ℝ] V) (hE : E.trace ℝ V ≠ 0) (t0 : 0 ≤ t) {ρ : V → V} (m : Measurable ρ)
    (h : ∀ x, ‖x - ρ x‖ ≤ 1.14e-12) :
    (stdGaussian V).prod (stdGaussian V) {x | |⟪E (ρ x.1), ρ x.2⟫| ≤ t * |E.trace ℝ V|} ≤ .ofReal (116 * t + 1.69e-10) := by
  obtain ⟨b, tr, op, e⟩ := exists_singular E
  --> b : OrthonormalBasis (Fin (Module.finrank ℝ V)) ℝ V;  tr : |(LinearMap.trace ℝ V) E| ≤ ∑ j, ‖E (b j)‖
  --> op : ∀ (x : V), ‖E x‖ ≤ ‖x‖ * ∑ j, ‖E (b j)‖
  --> e : ∀ (z : Fin (Module.finrank ℝ V) → ℝ), ∑ j, (‖E (b j)‖ * |z j|) ^ 2 = ‖E (∑ j, z j • b j)‖ ^ 2
  have S := (abs_pos.2 hE).trans_le tr
  --> S : 0 < ∑ j, ‖E (b j)‖
  have := E.continuous_of_finiteDimensional.measurable
  --> this : Measurable ⇑E
  rw [Measure.prod_apply (measurableSet_le (by fun_prop) (by fun_prop))]
  --> ⊢ ∫⁻ (x : V), (stdGaussian V) (Prod.mk x ⁻¹' {a | |⟪E (ρ a.1), ρ a.2⟫| ≤ t * |(LinearMap.trace ℝ V) E|}) ∂stdGaussian V ≤ ENNReal.ofReal (116 * t + 169e-12)
  nth_rw 1 [gaussian_basis b]
  --> ⊢ ∫⁻ (x : V), … ∂Measure.map (fun z => ∑ j, z j • b j) (Measure.pi fun x => gaussianReal 0 1) ≤ ENNReal.ofReal (116 * t + 169e-12)
  let f v := (stdGaussian V).real {y | |⟪v, ρ y⟫| ≤ t * |E.trace ℝ V|} - 1e-12
  have f1 v : f v ≤ 1 := (sub_le_self _ (by norm_num)).trans measureReal_le_one
  have key v : f v * ‖v‖ ≤ 0.8 * t * |E.trace ℝ V| := by
    rcases eq_or_ne v 0 with rfl | c
    --> ⊢ f 0 * ‖0‖ ≤ 0.8 * t * |(LinearMap.trace ℝ V) E|
    · rw [norm_zero, mul_zero]; /-> ⊢ 0 ≤ 0.8 * t * |(LinearMap.trace ℝ V) E| -/ positivity
    --> c : v ≠ 0
    rw [← le_div_iff₀ (by positivity), sub_le_iff_le_add]
    --> ⊢ (stdGaussian V).real {y | |⟪v, ρ y⟫| ≤ t * |(LinearMap.trace ℝ V) E|} ≤ 0.8 * t * |(LinearMap.trace ℝ V) E| / ‖v‖ + 1e-12
    refine ENNReal.toReal_le_of_le_ofReal (by positivity) (((measure_mono fun y hy => ?_).trans
      (inner_small c (t * |E.trace ℝ V| / ‖v‖ + 1.25e-12))).trans_eq (by ring_nf))
    --> y : V;  hy : y ∈ {y | |⟪v, ρ y⟫| ≤ t * |(LinearMap.trace ℝ V) E|}
    --> ⊢ y ∈ {x | |⟪v, x⟫| / ‖v‖ ≤ t * |(LinearMap.trace ℝ V) E| / ‖v‖ + 125e-14}
    grw [mem_ofPred, ← add_sub_cancel (ρ y) y, inner_add_right, abs_add_le, hy.out, abs_real_inner_le_norm, h]
    --> ⊢ (t * |(LinearMap.trace ℝ V) E| + ‖v‖ * 114e-14) / ‖v‖ ≤ t * |(LinearMap.trace ℝ V) E| / ‖v‖ + 125e-14
    norm_num [add_div, c]
  trans ∫⁻ z, .ofReal (f (E (ρ (∑ j, z j • b j)))) + .ofReal 1e-12 ∂.pi fun _ => gaussianReal 0 1
  --> ⊢ … ≤ ∫⁻ (z : Fin (Module.finrank ℝ V) → ℝ), ENNReal.ofReal (f (E (ρ (∑ j, z j • b j)))) + ENNReal.ofReal 1e-12 ∂Measure.pi fun x => gaussianReal 0 1
  · refine (lintegral_map_le ..).trans (lintegral_mono fun z => le_trans ?_ ENNReal.ofReal_add_le)
    --> z : Fin (Module.finrank ℝ V) → ℝ
    --> ⊢ (stdGaussian V) (Prod.mk (∑ j, z j • b j) ⁻¹' …) ≤ ENNReal.ofReal (f (E (ρ (∑ j, z j • b j))) + 1e-12)
    simp [f]
  --> ⊢ (∫⁻ (z : Fin (Module.finrank ℝ V) → ℝ), ENNReal.ofReal (f (E (ρ (∑ j, z j • b j)))) + ENNReal.ofReal 1e-12 ∂Measure.pi fun x => gaussianReal 0 1) ≤ ENNReal.ofReal (116 * t + 169e-12)
  grw [lintegral_add_right _ measurable_const, diagonal_small (s := 0.8 * t + 1.14e-12) (by simpa) (fun j => by positivity)
    ((Finset.sum_div ..).symm.trans (div_self S.ne')) (by linarith) (fun _ => f1 _) fun z p => ?_]
  --> ⊢ (ENNReal.ofReal (144 * (0.8 * t + 114e-14)) + ∫⁻ (a : Fin (Module.finrank ℝ V) → ℝ), ENNReal.ofReal 1e-12 ∂…) ≤ ENNReal.ofReal (116 * t + 169e-12)
  · rw [lintegral_const, measure_univ, mul_one, ← ENNReal.ofReal_add (by positivity) (by positivity)]
    --> ⊢ ENNReal.ofReal (144 * (0.8 * t + 114e-14) + 1e-12) ≤ ENNReal.ofReal (116 * t + 169e-12)
    exact ENNReal.ofReal_le_ofReal (by linarith)
  --> z : Fin (Module.finrank ℝ V) → ℝ;  p : 0 < f (E (ρ (∑ j, z j • b j)))
  --> ⊢ f (E (ρ (∑ j, z j • b j))) * √(∑ j, ((‖E (b j)‖ / ∑ i, ‖E (b i)‖) * |z j|) ^ 2) ≤ 0.8 * t + 114e-14
  simp only [div_mul_eq_mul_div, div_pow, ← Finset.sum_div, e]
  --> ⊢ f (E (ρ (∑ j, z j • b j))) * √(‖E (∑ j, z j • b j)‖ ^ 2 / (∑ i, ‖E (b i)‖) ^ 2) ≤ 0.8 * t + 114e-14
  generalize ∑ j, z j • b j = x at p
  --> x : V;  p : 0 < f (E (ρ x))  ⊢ f (E (ρ x)) * √(‖E x‖ ^ 2 / (∑ i, ‖E (b i)‖) ^ 2) ≤ 0.8 * t + 114e-14
  grw [← div_pow, sqrt_sq (by positivity), mul_div, div_le_iff₀ S, norm_le_insert' _ (E (ρ x)), mul_add, key, f1, ← map_sub, op, h, tr]
  --> ⊢ 0.8 * t * ∑ j, ‖E (b j)‖ + 1 * (114e-14 * ∑ j, ‖E (b j)‖) ≤ (0.8 * t + 114e-14) * ∑ j, ‖E (b j)‖
  linarith

end

end BC.Row
end

section -- BC.Row.Frei
/-! Freivalds' test: a matrix whose bilinear form is small at a random point has a small trace. -/

namespace BC.Row

noncomputable section

open Real MeasureTheory ProbabilityTheory Chance Matrix Plane Finset Numerics

variable {J : Type*} {m nb : ℕ} {F G : Draw → ℝ} {u v t : ℝ}

def coin (d : Draw) (j : ℕ) : ℝ := (rw_coin d j - 2 ^ 48) / 2 ^ 44

/-- `F` is the bilinear form, at a random point, of an `m × m` matrix with trace `v`. -/
def Estimates (m : ℕ) (F : Draw → ℝ) (v : ℝ) : Prop := ∃ K : ℕ → ℕ → ℝ,
  v = ∑ i ∈ range m, K i i ∧ ∀ d, F d = ∑ i ∈ range m, ∑ j ∈ range m, K i j * (coin d (2 * i + 1) * coin d (2 * j))

/-- The random columns of a term: `o = 1` on the left and `o = 0` on the right. An index with `nb ≤ block j` is left out. -/
def deal (nb : ℕ) (block slot : J → ℕ) (o : ℕ) (d : Draw) : Matrix J (Fin nb) ℝ :=
  of fun j b => if block j = b then coin d (2 * slot j + o) else 0

namespace Estimates

theorem add (h : Estimates m F u) (h' : Estimates m G v) : Estimates m (fun d => F d + G d) (u + v) := by
  obtain ⟨K, rfl, h⟩ := h
  --> K : ℕ → ℕ → ℝ
  --> h : ∀ (d : Draw), F d = ∑ i ∈ range m, ∑ j ∈ range m, K i j * (coin d (2 * i + 1) * coin d (2 * j))
  --> ⊢ Estimates m (fun d => F d + G d) (∑ i ∈ range m, K i i + v)
  obtain ⟨L, rfl, h'⟩ := h'
  --> L : ℕ → ℕ → ℝ
  --> h' : ∀ (d : Draw), G d = ∑ i ∈ range m, ∑ j ∈ range m, L i j * (coin d (2 * i + 1) * coin d (2 * j))
  --> ⊢ Estimates m (fun d => F d + G d) (∑ i ∈ range m, K i i + ∑ i ∈ range m, L i i)
  exact ⟨K + L, by simp [h, h', add_mul, sum_add_distrib]⟩

theorem mul (h : Estimates m F v) (c : ℝ) : Estimates m (fun d => c * F d) (c * v) := by
  obtain ⟨K, rfl, h⟩ := h
  --> K : ℕ → ℕ → ℝ
  --> h : ∀ (d : Draw), F d = ∑ i ∈ range m, ∑ j ∈ range m, K i j * (coin d (2 * i + 1) * coin d (2 * j))
  --> ⊢ Estimates m (fun d => c * F d) (c * ∑ i ∈ range m, K i i)
  exact ⟨c • K, by simp [h, Finset.mul_sum, mul_assoc]⟩

theorem sub (h : Estimates m F u) (h' : Estimates m G v) : Estimates m (fun d => F d - G d) (u - v) := by
  simpa [sub_eq_add_neg] using h.add (h'.mul (-1))

theorem mono (h : Estimates m F v) (l : m ≤ nb) : Estimates nb F v := by
  obtain ⟨K, rfl, h⟩ := h
  --> K : ℕ → ℕ → ℝ
  --> h : ∀ (d : Draw), F d = ∑ i ∈ range m, ∑ j ∈ range m, K i j * (coin d (2 * i + 1) * coin d (2 * j))
  --> ⊢ Estimates nb F (∑ i ∈ range m, K i i)
  exact ⟨fun i j => if i ∈ range m then if j ∈ range m then K i j else 0 else 0, by simp +contextual [h, -mem_range, l]⟩

theorem zero : Estimates m (fun _ => 0) 0 := ⟨0, by simp⟩

theorem sum {s : Finset J} {F : J → Draw → ℝ} {v : J → ℝ} (h : ∀ j ∈ s, Estimates m (F j) (v j)) :
    Estimates m (fun d => ∑ j ∈ s, F j d) (∑ j ∈ s, v j) := by
  induction s using Finset.cons_induction with
  --> h : ∀ j ∈ ∅, Estimates m (F j) (v j)  ⊢ Estimates m (fun d => ∑ j ∈ ∅, F j d) (∑ j ∈ ∅, v j)
  | empty => exact zero
  --> j : J;  hj : j ∉ s
  --> ih : (∀ j ∈ s, Estimates m (F j) (v j)) → Estimates m (fun d => ∑ j ∈ s, F j d) (∑ j ∈ s, v j)
  --> h : ∀ j_1 ∈ cons j s hj, Estimates m (F j_1) (v j_1)
  --> ⊢ Estimates m (fun d => ∑ j ∈ cons j s hj, F j d) (∑ j ∈ cons j s hj, v j)
  | cons j s hj ih => rw [forall_mem_cons] at h; /-> h : Estimates m (F j) (v j) ∧ ∀ x ∈ s, Estimates m (F x) (v x) -/ simpa only [sum_cons] using h.1.add (ih h.2)

theorem single {i j : ℕ} (hi : i < m) (hj : j < m) : Estimates m (fun d => coin d (2 * i + 1) * coin d (2 * j)) (if i = j then 1 else 0) :=
  ⟨fun a b => if a = i then if b = j then 1 else 0 else 0, by simp [hi, hj]⟩

theorem trace [Fintype J] (N : Matrix J J ℝ) {block slot : J → ℕ} (fit : ∀ j, block j < nb → slot j < m)
    (inj : ∀ i j, block i < nb → block i = block j → slot i = slot j → i ≠ j → N i j = 0) :
    Estimates m (fun d => ip (deal nb block slot 1 d) (N * deal nb block slot 0 d)) (∑ j, if block j < nb then N j j else 0) := by
  classical
  suffices ∀ i j, Estimates m (fun d => N i j * ∑ b, deal nb block slot 1 d i b * deal nb block slot 0 d j b)
      (if block i < nb then if i = j then N i j else 0 else 0) by
    --> this : ∀ (i j : J), Estimates m (fun d => N i j * ∑ b, deal nb block slot 1 d i b * deal nb block slot 0 d j b) (if block i < nb then if i = j then N i j else 0 else 0)
    convert Estimates.sum (s := univ) fun i _ => Estimates.sum (s := univ) fun j _ => this i j using 1
    --> ⊢ … = fun d => ∑ j, ∑ j_1, N j j_1 * ∑ b, deal nb block slot 1 d j b * deal nb block slot 0 d j_1 b
    · refine funext fun d => sum_congr rfl fun i _ => ?_
      --> d : Draw;  i : J;  x✝ : i ∈ univ
      --> ⊢ ∑ b, deal nb block slot 1 d i b * (N * deal nb block slot 0 d) i b = ∑ j, N i j * ∑ b, deal nb block slot 1 d i b * deal nb block slot 0 d j b
      simp only [mul_apply, Finset.mul_sum, mul_left_comm (N i _)]
      --> ⊢ ∑ x, ∑ i_1, deal nb block slot 1 d i x * (N i i_1 * deal nb block slot 0 d i_1 x) = ∑ x, ∑ x_1, deal nb block slot 1 d i x_1 * (N i x * deal nb block slot 0 d x x_1)
      exact sum_comm
    --> ⊢ … = ∑ j, ∑ j_1, if block j < nb then if j = j_1 then N j j_1 else 0 else 0
    · simp
  intro i j
  --> i j : J
  simp only [deal, of_apply, fun x y : ℝ => (sum_range (n := nb) fun b => (if block i = b then x else 0) * if block j = b then y else 0).symm]
  --> ⊢ Estimates m (fun d => N i j * ∑ i_1 ∈ range nb, (if block i = i_1 then coin d (2 * slot i + 1) else 0) * if block j = i_1 then coin d (2 * slot j + 0) else 0) …
  simp only [ite_mul, zero_mul, sum_ite_eq, mem_range]
  --> ⊢ Estimates m (fun d => N i j * if block i < nb then coin d (2 * slot i + 1) * if block j = block i then coin d (2 * slot j + 0) else 0 else 0) …
  simp only [mul_ite, mul_zero, ← ite_and]
  --> ⊢ Estimates m (fun d => if block i < nb ∧ block j = block i then N i j * (coin d (2 * slot i + 1) * coin d (2 * slot j + 0)) else 0) (if block i < nb ∧ i = j then N i j else 0)
  by_cases h : block i < nb ∧ block j = block i
  --> h : block i < nb ∧ block j = block i
  · convert (single (fit i h.1) (fit j (h.2.trans_lt h.1))).mul (N i j) using 1
    --> ⊢ … = fun d => N i j * (coin d (2 * slot i + 1) * coin d (2 * slot j))
    · simp [h]
    --> ⊢ (if block i < nb ∧ i = j then N i j else 0) = N i j * if slot i = slot j then 1 else 0
    · have := inj i j h.1 h.2.symm
      --> this : slot i = slot j → i ≠ j → N i j = 0
      split_ifs <;> simp_all
  --> h : ¬(block i < nb ∧ block j = block i)
  · convert zero (m := m) using 1
    --> ⊢ … = fun x => 0
    · simp only [if_neg h]
    --> ⊢ (if block i < nb ∧ i = j then N i j else 0) = 0
    · grind

end Estimates

theorem indep_randint (M : ℕ) : iIndepFun (fun j d => randint d j M) law :=
  indep_uniform.comp (fun _ x => ⌊M * x⌋₊ % M) fun _ => (measurable_from_nat (f := … (left out)

theorem search_eq {k a : ℕ} (h : a ≤ ⌊u⌋ ∧ ⌊u⌋ < (a + 2 ^ k : ℕ)) : rw_search u a (2 ^ k / 2) = ⌊u⌋ := by
  induction k generalizing a with
  --> h : ↑a ≤ ⌊u⌋ ∧ ⌊u⌋ < ↑(a + 2 ^ 0)  ⊢ ↑(rw_search u a (2 ^ 0 / 2)) = ⌊u⌋
  | zero => simp [rw_search]; /-> ⊢ ↑a = ⌊u⌋ -/ omega
  | succ k ih =>
    --> ih : ∀ {a : ℕ}, ↑a ≤ ⌊u⌋ ∧ ⌊u⌋ < ↑(a + 2 ^ k) → ↑(rw_search u a (2 ^ k / 2)) = ⌊u⌋
    --> h : ↑a ≤ ⌊u⌋ ∧ ⌊u⌋ < ↑(a + 2 ^ (k + 1))  ⊢ ↑(rw_search u a (2 ^ (k + 1) / 2)) = ⌊u⌋
    rw [rw_search, pow_succ, Nat.mul_div_cancel _ two_pos, if_neg (by simp), ih]
    --> ⊢ ↑(if u < ↑(a + 2 ^ k) then a else a + 2 ^ k) ≤ ⌊u⌋ ∧ ⌊u⌋ < ↑((if u < ↑(a + 2 ^ k) then a else a + 2 ^ k) + 2 ^ k)
    simp only [← Int.cast_natCast (R := ℝ), ← Int.floor_lt]
    --> ⊢ ↑(if ⌊u⌋ < ↑(a + 2 ^ k) then a else a + 2 ^ k) ≤ ⌊u⌋ ∧ ⌊u⌋ < ↑((if ⌊u⌋ < ↑(a + 2 ^ k) then a else a + 2 ^ k) + 2 ^ k)
    split_ifs <;> omega

theorem coin_eq {d : Draw} {j : ℕ} (h : 1e-16 < uniform (part d j) 0) : coin d j = ⌊2 ^ 44 * rw_normal (part d j) + 0.5⌋ / 2 ^ 44 := by
  have l : -100 ≤ log 1e-16 := by grw [le_log_iff_exp_le (by norm_num), ← mul_neg_one, mul_comm, exp_mul, exp_neg_one_lt_half.le]; /-> ⊢ (1 / 2) ^ 100 ≤ 1e-16 -/ norm_num
  have : |rw_normal (part d j)| ≤ 15 := by grw [rw_normal, abs_mul, abs_cos_le_one, abs_of_nonneg (sqrt_nonneg _), neg_mul, ← h.le, ← l]; /-> ⊢ √(-(2 * -100)) * 1 ≤ 15 -/ norm_num [sqrt_le_iff]
  rw [coin, ← Int.cast_natCast, rw_coin, show (rw_search _ 0 281474976710656) = rw_search _ 0 (2 ^ 49 / 2) from rfl, search_eq]
  --> ⊢ (↑⌊17592186044416 * rw_normal (part d j) + 0.5 + 281474976710656⌋ - 2 ^ 48) / 2 ^ 44 = …
  · norm_num
  --> ⊢ ↑0 ≤ ⌊17592186044416 * rw_normal (part d j) + 0.5 + 281474976710656⌋ ∧ ⌊17592186044416 * rw_normal (part d j) + 0.5 + 281474976710656⌋ < ↑(0 + 2 ^ 49)
  rw [Int.le_floor, Int.floor_lt]
  --> ⊢ ↑↑0 ≤ … ∧ … < ↑↑(0 + 2 ^ 49)
  constructor <;> push_cast <;> linarith [abs_le.1 this]

def normals (m c : ℕ) (d : Draw) : EuclideanSpace ℝ (Fin m) := .toLp 2 fun j => rw_normal (part d (2 * j + c))

theorem law_normals : MeasurePreserving (fun d => (normals m 0 d, normals m 1 d)) law ((stdGaussian _).prod (stdGaussian _)) := by
  let idx := Sum.elim (fun i : Fin m => 2 * i.1) fun i : Fin m => 2 * i.1 + 1
  have n i := law_normal.comp (law_part (idx i))
  --> n : ∀ (i : Fin m ⊕ Fin m), MeasurePreserving (rw_normal ∘ fun x => part x (idx i)) law (gaussianReal 0 1)
  have e := MeasurePreserving.mk (by fun_prop) (@gaussian_pi m)
  --> e : MeasurePreserving (WithLp.toLp 2) (Measure.pi fun x => gaussianReal 0 1) (stdGaussian (EuclideanSpace ℝ (Fin m)))
  refine ((e.prod e).comp (measurePreserving_sumPiEquivProdPi fun _ => gaussianReal 0 1)).comp ⟨measurable_pi_iff.2 fun i => (n i).1, ?_⟩
  --> ⊢ Measure.map (fun x i => (rw_normal ∘ fun x => part x (idx i)) x) law = Measure.pi fun x => gaussianReal 0 1
  exact ((iIndepFun_iff_map_fun_eq_pi_map fun i => (n i).aemeasurable).1 ((indep_part.comp _ fun _ => law_normal.1).precomp (g := idx)
    (by rintro (i | i) (j | j) <;> simp [idx] <;> omega))).trans (congrArg _ (funext fun i => (n i).2))

theorem Estimates.abs_le {P : Set Draw} {p : ℝ} (h : Estimates m F v) (hm : m ≤ 1600) (hp : 0 < p - 1.7e-10) (hP : p < law.real P)
    (ht : ∀ d ∈ P, |F d| ≤ t) : |v| ≤ t * (116 / (p - 1.7e-10)) := by
  obtain ⟨K, e, h⟩ := h
  --> K : ℕ → ℕ → ℝ;  e : v = ∑ i ∈ range m, K i i
  --> h : ∀ (d : Draw), F d = ∑ i ∈ range m, ∑ j ∈ range m, K i j * (coin d (2 * i + 1) * coin d (2 * j))
  have t0 : 0 ≤ t := (nonempty_of_measureReal_ne_zero (lt_trans (by linarith) hP).ne').elim fun d hd => (abs_nonneg _).trans (ht d hd)
  obtain rfl : (toEuclideanLin (of fun i j : Fin m => K i j)).trace ℝ _ = v := by rw [e, sum_range, toEuclideanLin, toLpLin_eq_toLin, trace_toLin_eq]; /-> ⊢ (of fun i j => K ↑i ↑j).trace = ∑ i, K ↑i ↑i -/ rfl
  --> e : (LinearMap.trace ℝ (EuclideanSpace ℝ (Fin m))) (toEuclideanLin (of fun i j => K ↑i ↑j)) = ∑ i ∈ range m, K i i
  --> ⊢ |(LinearMap.trace ℝ (EuclideanSpace ℝ (Fin m))) (toEuclideanLin (of fun i j => K ↑i ↑j))| ≤ t * (116 / (p - 17e-11))
  refine not_lt.1 fun c => hP.not_ge (ENNReal.toReal_le_of_le_ofReal (by linarith) ?_)
  --> c : t * (116 / (p - 17e-11)) < |(LinearMap.trace ℝ (EuclideanSpace ℝ (Fin m))) (toEuclideanLin (of fun i j => K ↑i ↑j))|
  --> ⊢ law P ≤ ENNReal.ofReal p
  have a := (law_normals.measure_preimage_le _).trans (bilinear_small (t := (p - 1.7e-10) / 116) (by simpa) _ (abs_pos.1 (c.trans_le' (by positivity)))
    (by positivity) (ρ := fun x => .toLp 2 fun j => ⌊2 ^ 44 * x j + 0.5⌋ / 2 ^ 44) (by fun_prop) fun x => ?near)
  case near =>
    --> x : EuclideanSpace ℝ (Fin m)
    --> ⊢ ‖x - WithLp.toLp 2 fun j => ↑⌊2 ^ 44 * x.ofLp j + 0.5⌋ / 2 ^ 44‖ ≤ 114e-14
    grw [EuclideanSpace.norm_eq, sum_le_card_nsmul _ _ ((1 / 2 ^ 45 : ℝ) ^ 2) fun j _ => ?_, card_fin, hm]
    --> ⊢ √(1600 • (1 / 2 ^ 45) ^ 2) ≤ 114e-14
    · norm_num
    --> j : Fin m;  x✝ : j ∈ univ
    --> ⊢ ‖(x - WithLp.toLp 2 fun j => ↑⌊2 ^ 44 * x.ofLp j + 0.5⌋ / 2 ^ 44).ofLp j‖ ^ 2 ≤ (1 / 2 ^ 45) ^ 2
    refine (sq_abs _).trans_le (sq_le_sq' ?_ ?_)
    --> ⊢ -(1 / 2 ^ 45) ≤ (x - WithLp.toLp 2 fun j => ↑⌊2 ^ 44 * x.ofLp j + 0.5⌋ / 2 ^ 44).ofLp j
    all_goals dsimp; linarith [Int.floor_le (2 ^ 44 * x j + 0.5), Int.lt_floor_add_one (2 ^ 44 * x j + 0.5)]
  --> a : law ((fun d => (normals m 0 d, normals m 1 d)) ⁻¹' {x | |inner ℝ ((toEuclideanLin (of fun i j => K ↑i ↑j)) (WithLp.toLp 2 fun j => ↑⌊2 ^ 44 * x.1.ofLp j + 0.5⌋ / 2 ^ 44)) (WithLp.toLp 2 fun j => ↑⌊2 ^ 44 * x.2.ofLp j + 0.5⌋ / 2 ^ 44)| ≤ (p - 17e-11) / 116 * |(LinearMap.trace ℝ (EuclideanSpace ℝ (Fin m))) (toEuclideanLin (of fun i j => K ↑i ↑j))|}) ≤ ENNReal.ofReal (116 * ((p - 17e-11) / 116) + 169e-12)
  have b j := (((law_uniform 0).comp (law_part j)).measure_preimage_le (.Icc 0 1e-16)).trans (Measure.restrict_apply_le ..)
  --> b : ∀ (j : ℕ), law (((fun x => uniform x 0) ∘ fun x => part x j) ⁻¹' Set.Icc 0 1e-16) ≤ ℙ (Set.Icc 0 1e-16)
  refine le_trans (measure_mono fun d hd => ?_) ((measure_union_le ..).trans ((add_le_add
    ((measure_biUnion_finset_le (range 3200) _).trans (sum_le_sum fun j _ => b j)) a).trans ?_))
  --> d : Draw;  hd : d ∈ P  ⊢ (long)
  · refine or_iff_not_imp_left.2 fun n => le_trans (le_of_eq_of_le (congrArg _ ?_) (ht d hd)) (by grw [← c]; /-> n : d ∉ ⋃ i ∈ range 3200, ((fun x => uniform x 0) ∘ fun x => part x i) ⁻¹' Set.Icc 0 1e-16  ⊢ t ≤ (p - 17e-11) / 116 * (t * (116 / (p - 17e-11))) -/ exact le_of_eq (by field_simp))
    --> n : d ∉ ⋃ i ∈ range 3200, ((fun x => uniform x 0) ∘ fun x => part x i) ⁻¹' Set.Icc 0 1e-16
    --> ⊢ inner ℝ ((toEuclideanLin (of fun i j => K ↑i ↑j)) (WithLp.toLp 2 fun j => ↑⌊2 ^ 44 * ((fun d => (normals m 0 d, normals m 1 d)) d).1.ofLp j + 0.5⌋ / 2 ^ 44)) (WithLp.toLp 2 fun j => ↑⌊2 ^ 44 * ((fun d => (normals m 0 d, normals m 1 d)) d).2.ofLp j + 0.5⌋ / 2 ^ 44) = F d
    have l j (hj : j < 3200) := coin_eq (not_le.1 fun c => n (Set.mem_biUnion (mem_range.2 hj) ⟨(uniform_mem ..).1, c⟩))
    --> l : ∀ j < 3200, coin d j = ↑⌊2 ^ 44 * rw_normal (part d j) + 0.5⌋ / 2 ^ 44
    simp (disch := omega) only [h, sum_range, l]
    --> ⊢ inner ℝ (… (WithLp.toLp 2 fun j => ↑⌊2 ^ 44 * (normals m 0 d).ofLp j + 0.5⌋ / 2 ^ 44)) (WithLp.toLp 2 fun j => ↑⌊2 ^ 44 * (normals m 1 d).ofLp j + 0.5⌋ / 2 ^ 44) = ∑ x, ∑ x_1, K ↑x ↑x_1 * (↑⌊2 ^ 44 * rw_normal (part d (2 * ↑x + 1)) + 0.5⌋ / 2 ^ 44 * (↑⌊2 ^ 44 * rw_normal (part d (2 * ↑x_1)) + 0.5⌋ / 2 ^ 44))
    exact sum_congr rfl fun i _ => by simp [mulVec, dotProduct, normals, Finset.mul_sum, mul_left_comm]
  --> ⊢ ∑ i ∈ range 3200, ℙ (Set.Icc 0 1e-16) + ENNReal.ofReal (116 * ((p - 17e-11) / 116) + 169e-12) ≤ ENNReal.ofReal p
  rw [sum_const, card_range, volume_Icc, ← ENNReal.ofReal_nsmul, ← ENNReal.ofReal_add (by norm_num) (by positivity)]
  --> ⊢ ENNReal.ofReal (3200 • (1e-16 - 0) + (116 * ((p - 17e-11) / 116) + 169e-12)) ≤ ENNReal.ofReal p
  exact ENNReal.ofReal_le_ofReal (by norm_num; /-> ⊢ 1 / 3125000000000 + (116 * ((p - 17 / 100000000000) / 116) + 169 / 1000000000000) ≤ p -/ linarith)

/-- Freivalds' test for the trace `v` passes on `Q`, with tolerance `t`. -/
def Tested (Q : Set Draw) (t v : ℝ) : Prop := ∃ m ≤ 1600, ∃ F, Estimates m F v ∧ ∀ d ∈ Q, |F (part d 11)| ≤ t

end

end BC.Row
end

section -- BC.Row.Mps
/-! Matrix product states on a ring, whose indices sit on the sites, and the channels that give their inner products. -/

namespace BC.Row

noncomputable section

open Real Matrix Plane

variable {S T I J X Y : Type*} [Fintype S] [Fintype T] [Fintype I] [Fintype J] [Fintype X] [Fintype Y]
  [DecidableEq S] [DecidableEq T] [DecidableEq I] [DecidableEq J] {A : S → S → ℝ} {V : S → T → ℝ} {B : T → T → ℝ} {n : ℕ}

theorem ip_blockDiagonal (P Q : S → Matrix X Y ℝ) : ip (blockDiagonal P) (blockDiagonal Q) = ∑ s, ip (P s) (Q s) := by
  simp only [ip_eq_trace, blockDiagonal_transpose, ← blockDiagonal_mul, trace_blockDiagonal]

theorem fro_blockDiagonal (P : S → Matrix X Y ℝ) : fro (blockDiagonal P) = ∑ s, fro (P s) := by simp only [fro_eq, ip_blockDiagonal]

def state (A : S → S → ℝ) (H : S → S → Matrix I I ℝ) (n : ℕ) (σ : Fin n → S) : ℝ :=
  √(loop A n σ) * ∑ x : Fin n → I, ∏ j, H (σ j) (σ (finRotate n j)) (x j) (x (finRotate n j))

def chan (A : S → S → ℝ) (G : S → S → Matrix I I ℝ) (H : S → S → Matrix J J ℝ) : Matrix (S × I × J) (S × I × J) ℝ :=
  of fun p q => A p.1 q.1 * (G p.1 q.1 p.2.1 q.2.1 * H p.1 q.1 p.2.2 q.2.2)

theorem state_dot (hA : 0 ≤ A) (G : S → S → Matrix I I ℝ) (H : S → S → Matrix J J ℝ) (hn : 0 < n) :
    state A G n ⬝ᵥ state A H n = (chan A G H ^ n).trace := by
  simp only [trace_pow_eq_sum _ hn, sum_arrow_prod]
  --> ⊢ state A G n ⬝ᵥ state A H n = ∑ x, ∑ x_1, ∑ x_2, ∏ x_3, chan A G H (x x_3, x_1 x_3, x_2 x_3) (x ((finRotate n) x_3), x_1 ((finRotate n) x_3), x_2 ((finRotate n) x_3))
  refine Finset.sum_congr rfl fun σ _ => ?_
  --> σ : Fin n → S;  x✝ : σ ∈ Finset.univ
  --> ⊢ state A G n σ * state A H n σ = ∑ x, ∑ x_1, ∏ x_2, chan A G H (σ x_2, x x_2, x_1 x_2) (σ ((finRotate n) x_2), x ((finRotate n) x_2), x_1 ((finRotate n) x_2))
  rw [state, state, mul_mul_mul_comm, mul_self_sqrt (loop_nonneg hA σ), Finset.sum_mul_sum]
  --> ⊢ loop A n σ * ∑ i, ∑ j, (∏ j, G (σ j) (σ ((finRotate n) j)) (i j) (i ((finRotate n) j))) * ∏ j_1, H (σ j_1) (σ ((finRotate n) j_1)) (j j_1) (j ((finRotate n) j_1)) = …
  simp only [chan, of_apply, Finset.prod_mul_distrib, Finset.mul_sum, loop]

def blocks (V : S → T → ℝ) (H : S → T → Matrix I J ℝ) : Matrix (I × S) (J × T) ℝ := of fun p q => V p.2 q.2 * H p.2 q.2 p.1 q.1

def root (v : T → ℝ) : Matrix (I × T) (I × T) ℝ := diagonal fun p => √(v p.2)

theorem root_transpose (v : T → ℝ) : (root (I := I) v)ᵀ = root v := diagonal_transpose _

/-- The state with one more ring. -/
def grow (V : S → T → ℝ) (K : Matrix (I × T) (I × T) ℝ) (s s' : S) : Matrix (I × T) (I × T) ℝ := root (V s) * K * root (V s')

theorem half_mulVec (hV : 0 ≤ V) (hB : 0 ≤ B) (H : T → T → Matrix I I ℝ) : half A V B n *ᵥ state B H n = state A (grow V (blocks B H)) n := by
  ext σ
  --> σ : Fin n → S  ⊢ (half A V B n *ᵥ state B H n) σ = state A (grow V (blocks B H)) n σ
  rw [state, sum_arrow_prod, Finset.sum_comm, Finset.mul_sum]
  --> ⊢ (half A V B n *ᵥ state B H n) σ = ∑ i, √(loop A n σ) * ∑ x, ∏ j, grow V (blocks B H) (σ j) (σ ((finRotate n) j)) ((fun j => (x j, i j)) j) ((fun j => (x j, i j)) ((finRotate n) j))
  refine Finset.sum_congr rfl fun τ _ => ?_
  --> τ : Fin n → T;  x✝ : τ ∈ Finset.univ
  --> ⊢ (fun j => half A V B n σ j) τ * state B H n τ = √(loop A n σ) * ∑ x, ∏ j, grow V (blocks B H) (σ j) (σ ((finRotate n) j)) ((fun j => (x j, τ j)) j) ((fun j => (x j, τ j)) ((finRotate n) j))
  have : ringV V n σ τ = (∏ j, √(V (σ j) (τ j))) ^ 2 := by simp only [ringV, ← Finset.prod_pow, sq_sqrt (hV _ _)]
  simp only [grow, root, blocks, half, state, of_apply, mul_diagonal, diagonal_mul, Finset.prod_mul_distrib, ← Finset.sum_mul, ← Finset.mul_sum,
    Equiv.prod_comp (finRotate n) fun j => √(V (σ j) (τ j)), this, ← (sq_sqrt (loop_nonneg hB τ)).trans (loop.eq_1 ..)]
  --> ⊢ √(loop A n σ) * (∏ j, √(V (σ j) (τ j))) ^ 2 * √(loop B n τ) * (√(loop B n τ) * ∑ x, ∏ j, H (τ j) (τ ((finRotate n) j)) (x j) (x ((finRotate n) j))) = √(loop A n σ) * ((∏ j, √(V (σ j) (τ j))) * (√(loop B n τ) ^ 2 * ∑ x, ∏ j, H (τ j) (τ ((finRotate n) j)) (x j) (x ((finRotate n) j))) * ∏ j, √(V (σ j) (τ j)))
  ring

def Mirrored (H : S → S → Matrix I I ℝ) : Prop := ∀ s t, (H s t)ᵀ = H t s

variable {G : S → S → Matrix I I ℝ} {H : S → S → Matrix J J ℝ}

theorem Mirrored.chan (hG : Mirrored G) (hH : Mirrored H) (hA : flip A = A) : (chan A G H).IsSymm := by
  ext p q
  --> p q : S × I × J  ⊢ (Row.chan A G H)ᵀ p q = Row.chan A G H p q
  change flip A p.1 q.1 * ((G q.1 p.1)ᵀ p.2.1 q.2.1 * (H q.1 p.1)ᵀ p.2.2 q.2.2) = _
  --> ⊢ flip A p.1 q.1 * ((G q.1 p.1)ᵀ p.2.1 q.2.1 * (H q.1 p.1)ᵀ p.2.2 q.2.2) = Row.chan A G H p q
  rw [hA, hG, hH]
  --> ⊢ A p.1 q.1 * (G p.1 q.1 p.2.1 q.2.1 * H p.1 q.1 p.2.2 q.2.2) = Row.chan A G H p q
  rfl

theorem mirrored_grow {K : Matrix (I × T) (I × T) ℝ} (h : Kᵀ = K) : Mirrored (grow V K) := fun s t => by
  --> ⊢ (grow V K s t)ᵀ = grow V K t s
  simp only [grow, transpose_mul, root_transpose, h, mul_assoc]

/-- The quadrant `P`, with the half line `H` attached. -/
def extend (V : S → T → ℝ) (H : S → T → Matrix I J ℝ) (P : T → Matrix J X ℝ) (s : S) : Matrix I (X × T) ℝ :=
  of fun i q => (H s q.2 * P q.2) i q.1 * √(V s q.2)

/-- The half plane made of two quadrants. -/
def glue (P : S → Matrix I X ℝ) (Q : S → Matrix J X ℝ) (p : S × I × J) : ℝ := (P p.1 * (Q p.1)ᵀ) p.2.1 p.2.2

theorem glue_dot (P : S → Matrix I X ℝ) (Q : S → Matrix J X ℝ) (P' : S → Matrix I Y ℝ) (Q' : S → Matrix J Y ℝ) :
    glue P Q ⬝ᵥ glue P' Q' = ip (blockDiagonal P * (blockDiagonal Q)ᵀ) (blockDiagonal P' * (blockDiagonal Q')ᵀ) := by
  simp only [blockDiagonal_transpose, ← blockDiagonal_mul, ip_blockDiagonal]
  --> ⊢ glue P Q ⬝ᵥ glue P' Q' = ∑ s, ip (P s * (Q s)ᵀ) (P' s * (Q' s)ᵀ)
  simp only [ip, dotProduct, Fintype.sum_prod_type, glue]

theorem chan_mulVec (hA : 0 ≤ A) (P : S → Matrix I X ℝ) (Q : S → Matrix J X ℝ) :
    chan A G H *ᵥ glue P Q = glue (extend A G P) (extend A H Q) := by
  ext ⟨s, i, j⟩
  --> s : S;  i : I;  j : J
  --> ⊢ (chan A G H *ᵥ glue P Q) (s, i, j) = glue (extend A G P) (extend A H Q) (s, i, j)
  rw [mulVec, dotProduct, Fintype.sum_prod_type, glue, mul_apply, Fintype.sum_prod_type_right]
  --> ⊢ ∑ x, ∑ y, chan A G H (s, i, j) (x, y) * glue P Q (x, y) = ∑ y, ∑ x, extend A G P (s, i, j).1 (s, i, j).2.1 (x, y) * (extend A H Q (s, i, j).1)ᵀ (x, y) (s, i, j).2.2
  refine Finset.sum_congr rfl fun t _ => ?_
  --> t : S;  x✝ : t ∈ Finset.univ
  --> ⊢ ∑ y, chan A G H (s, i, j) (t, y) * glue P Q (t, y) = ∑ x, extend A G P (s, i, j).1 (s, i, j).2.1 (x, t) * (extend A H Q (s, i, j).1)ᵀ (x, t) (s, i, j).2.2
  trans A s t * (G s t * (P t * (Q t)ᵀ * (H s t)ᵀ)) i j
  --> ⊢ ∑ y, chan A G H (s, i, j) (t, y) * glue P Q (t, y) = A s t * (G s t * (P t * (Q t)ᵀ * (H s t)ᵀ)) i j
  · simp only [chan, glue, of_apply, Fintype.sum_prod_type]
    --> ⊢ ∑ x, ∑ x_1, A s t * (G s t i x * H s t j x_1) * (P t * (Q t)ᵀ) x x_1 = …
    generalize P t * (Q t)ᵀ = M
    --> M : Matrix I J ℝ
    --> ⊢ ∑ x, ∑ x_1, A s t * (G s t i x * H s t j x_1) * M x x_1 = A s t * (G s t * (M * (H s t)ᵀ)) i j
    simp only [mul_apply, transpose_apply, Finset.mul_sum, mul_assoc, mul_comm (M _ _)]
  --> ⊢ A s t * (G s t * (P t * (Q t)ᵀ * (H s t)ᵀ)) i j = …
  rw [Matrix.mul_assoc, ← transpose_mul, ← Matrix.mul_assoc, mul_apply, mul_comm, Finset.sum_mul]
  --> ⊢ ∑ i_1, (G s t * P t) i i_1 * (H s t * Q t)ᵀ i_1 j * A s t = …
  simp only [extend, of_apply, transpose_apply, mul_mul_mul_comm _ √(A s t), mul_self_sqrt (hA s t)]

theorem trace_chan_sq (e : S → Matrix I X ℝ) (hA : flip A = A) : (chan A (fun s t => e s * (e t)ᵀ) (fun s t => e s * (e t)ᵀ) ^ 2).trace ≤
    ∑ s, ∑ t, A s t ^ 2 * (fro (e s * (e s)ᵀ) * fro (e t * (e t)ᵀ)) := by
  rw [sq, trace, Fintype.sum_prod_type]
  --> ⊢ ∑ x, ∑ y, (… * chan A (fun s t => e s * (e t)ᵀ) fun s t => e s * (e t)ᵀ).diag (x, y) ≤ …
  gcongr with s
  --> s : S;  a✝ : s ∈ Finset.univ  ⊢ ∑ y, … (s, y) ≤ …
  simp only [diag, mul_apply, Fintype.sum_prod_type (α₁ := S)]
  --> ⊢ ∑ y, ∑ x, ∑ y_1, chan A (fun s t => e s * (e t)ᵀ) (fun s t => e s * (e t)ᵀ) (s, y) (x, y_1) * chan A (fun s t => e s * (e t)ᵀ) (fun s t => e s * (e t)ᵀ) (x, y_1) (s, y) ≤ …
  rw [Finset.sum_comm]
  --> ⊢ ∑ y, ∑ x, ∑ y_1, chan A (fun s t => e s * (e t)ᵀ) (fun s t => e s * (e t)ᵀ) (s, x) (y, y_1) * chan A (fun s t => e s * (e t)ᵀ) (fun s t => e s * (e t)ᵀ) (y, y_1) (s, x) ≤ …
  gcongr with t
  --> t : S;  a✝ : t ∈ Finset.univ
  --> ⊢ ∑ x, ∑ y, chan A (fun s t => e s * (e t)ᵀ) (fun s t => e s * (e t)ᵀ) (s, x) (t, y) * chan A (fun s t => e s * (e t)ᵀ) (fun s t => e s * (e t)ᵀ) (t, y) (s, x) ≤ …
  have h s t : fro (e s * (e t)ᵀ) = ip ((e s)ᵀ * e s) ((e t)ᵀ * e t) := fro_mul ..
  trans A s t * A t s * fro (e s * (e t)ᵀ) ^ 2
  --> ⊢ … ≤ A s t * A t s * fro (e s * (e t)ᵀ) ^ 2
  · simp only [chan, of_apply, show e t * (e s)ᵀ = (e s * (e t)ᵀ)ᵀ by simp, transpose_apply]
    --> ⊢ ∑ x, ∑ y, A s t * ((e s * (e t)ᵀ) x.1 y.1 * (e s * (e t)ᵀ) x.2 y.2) * (A t s * ((e s * (e t)ᵀ) x.1 y.1 * (e s * (e t)ᵀ) x.2 y.2)) ≤ …
    generalize e s * (e t)ᵀ = M
    --> M : Matrix I I ℝ
    --> ⊢ ∑ x, ∑ y, A s t * (M x.1 y.1 * M x.2 y.2) * (A t s * (M x.1 y.1 * M x.2 y.2)) ≤ A s t * A t s * fro M ^ 2
    simp only [fro, sq, Finset.sum_mul_sum]
    --> ⊢ … ≤ A s t * A t s * ∑ x, ∑ x_1, ∑ i, ∑ j, M x i * M x i * (M x_1 j * M x_1 j)
    simp only [Finset.mul_sum, Fintype.sum_prod_type]
    --> ⊢ ∑ x, ∑ x_1, ∑ x_2, ∑ x_3, A s t * (M x x_2 * M x_1 x_3) * (A t s * (M x x_2 * M x_1 x_3)) ≤ ∑ x, ∑ x_1, ∑ x_2, ∑ i, A s t * A t s * (M x x_2 * M x x_2 * (M x_1 i * M x_1 i))
    gcongr 4
    --> x✝² : I;  a✝³ : x✝² ∈ Finset.univ;  x✝¹ : I;  a✝² : x✝¹ ∈ Finset.univ;  x✝ : I
    --> a✝¹ : x✝ ∈ Finset.univ;  x : I;  a✝ : x ∈ Finset.univ
    --> ⊢ A s t * (M x✝² x✝ * M x✝¹ x) * (A t s * (M x✝² x✝ * M x✝¹ x)) ≤ A s t * A t s * (M x✝² x✝ * M x✝² x✝ * (M x✝¹ x * M x✝¹ x))
    exact le_of_eq (by ring)
  --> ⊢ A s t * A t s * fro (e s * (e t)ᵀ) ^ 2 ≤ A s t ^ 2 * (fro (e s * (e s)ᵀ) * fro (e t * (e t)ᵀ))
  grw [show A t s = A s t from congrFun₂ hA s t, ← sq, h, ip_sq_le, h, h, ← fro_eq, ← fro_eq]

end

end BC.Row
end

section -- BC.Row.Trial
/-! A trial solution of Baxter's corner equations.
The index `w = 0, 1, 2, 3` is a kind of site with a direction: (first, along), (first, across), (second, along), (second, across). -/

namespace BC.Row

noncomputable section

open Real Matrix Plane

/-- The other end of the bond. -/
def bar (w : Fin 4) : Fin 4 := -w

/-- The other direction at the same site. -/
def turn (w : Fin 4) : Fin 4 := 1 - w

@[simp] theorem bar_bar : ∀ w, bar (bar w) = w := by decide

@[simp] theorem turn_turn : ∀ w, turn (turn w) = w := by decide

@[simp] theorem braid : ∀ w, bar (turn (bar (turn w))) = turn (bar (turn (bar w))) := by decide

variable {S I X Y : Type*} [Fintype S] [Fintype I] [Fintype X] [Fintype Y]

def stack (P : S → Matrix Y X ℝ) : Matrix (Y × S) X ℝ := of fun p x => P p.2 p.1 x

theorem stack_mul (P : S → Matrix I Y ℝ) (Q : Matrix Y X ℝ) : stack P * Q = stack (P · * Q) := rfl

theorem fro_stack (P : S → Matrix Y X ℝ) : fro (stack P) = ∑ s, fro (P s) := Fintype.sum_prod_type_right _

variable [DecidableEq S] [DecidableEq I] [DecidableEq X]

theorem blockDiagonal_mul_apply {I X : Type*} (P : S → Matrix I Y ℝ) (G : Matrix (Y × S) X ℝ) (p : I × S) (x : X) :
    (blockDiagonal P * G) p x = ∑ y, P p.2 p.1 y * G (y, p.2) x := by
  simp [mul_apply, blockDiagonal_apply, Fintype.sum_prod_type]

theorem blockDiagonal_mul_blocks (B : S → S → ℝ) (P : S → Matrix I I ℝ) (H : S → S → Matrix I I ℝ) :
    blockDiagonal P * blocks B H = blocks B fun s t => P s * H s t := by
  ext p q
  --> p q : I × S  ⊢ (blockDiagonal P * blocks B H) p q = blocks B (fun s t => P s * H s t) p q
  rw [blockDiagonal_mul_apply]
  --> ⊢ ∑ y, P p.2 p.1 y * blocks B H (y, p.2) q = blocks B (fun s t => P s * H s t) p q
  simp only [blocks, of_apply, mul_apply, Finset.mul_sum, mul_left_comm]

theorem blockDiagonal_mul_stack (P : S → Matrix I Y ℝ) (Q : S → Matrix Y X ℝ) : blockDiagonal P * stack Q = stack fun s => P s * Q s :=
  Matrix.ext (blockDiagonal_mul_apply _ _)

def rows (G : Matrix (I × S) Y ℝ) (s : S) : Matrix I Y ℝ := of fun i => G (i, s)

theorem rows_mul {X : Type*} (G : Matrix (I × S) Y ℝ) (P : Matrix Y X ℝ) (s : S) : rows (G * P) s = rows G s * P := rfl

def cut (B : S → S → ℝ) (G : Matrix (I × S) (I × S) ℝ) := blockDiagonal fun s => rows G s * root (I := I) (B s)

theorem ip_cut {B : S → S → ℝ} (hB : 0 ≤ B) (G G' : Matrix (I × S) (I × S) ℝ) :
    ip (cut B G) (cut B G') = ip (of fun p q => B p.2 q.2 * G p q) G' := by
  rw [cut, cut, ip_blockDiagonal, ip, Fintype.sum_prod_type_right]
  --> ⊢ ∑ s, ip (rows G s * root (B s)) (rows G' s * root (B s)) = ∑ y, ∑ x, ∑ b, of (fun p q => B p.2 q.2 * G p q) (x, y) b * G' (x, y) b
  simp only [ip, rows, root, mul_diagonal, of_apply, mul_mul_mul_comm _ √_, mul_self_sqrt (hB _ _), mul_rotate (B _ _)]

/-- The bond weights `B`, which include the site weights, the half lines `e`, and the quadrants cut at sites, `a`, and at bonds, `c`. -/
structure Trial (S I X : Type*) where
  B : Fin 4 → S → S → ℝ
  e : Fin 4 → S → Matrix I X ℝ
  a : Fin 4 → S → Matrix I I ℝ
  c : Fin 4 → X → ℝ

namespace Trial

variable (T : Trial S I X) (w : Fin 4)

structure Valid : Prop where
  B_nonneg : ∀ w, 0 ≤ T.B w
  B_pos : ∃ s, ∀ w, 0 < T.B w s s
  B_bar : ∀ w, flip (T.B w) = T.B (bar w)
  c_pos : ∀ w a, 0 < T.c w a
  c_turn : ∀ w, T.c (turn w) = T.c w
  a_turn : ∀ w s, (T.a w s)ᵀ = T.a (turn w) s

def Z : ℕ → ℕ → ℝ := Zc (T.B 0) (T.B 1) (T.B 2)

def H (s t : S) : Matrix I I ℝ := T.e w s * (T.e (bar w) t)ᵀ

def K := blocks (T.B w) (T.H w)

def A := blockDiagonal (T.a w)

/-- A quarter turn around a plaquette. -/
def Q := T.K w * T.A (bar w)

def M := T.Q w * T.K (turn (bar w))

def x := T.A w * stack (T.e (turn w))

def l := extend (T.B w) (T.H w) (T.a (bar w))

/-- The quadrant with one more half line. -/
def L := blockDiagonal (T.l w)

def m (s : S) : Matrix (I × S) (I × S) ℝ := root (T.B w s) * T.M (turn (bar w)) * root (T.B (turn w) s)

/-- The quadrant with two more half lines. -/
def C := blockDiagonal (T.m w)

def site : ℝ := fro (T.A w * (T.A w)ᵀ)

def bond : ℝ := fro (T.A (turn w) * T.L w)

def plaq : ℝ := (T.Q 0 * T.Q 1 * T.Q 2 * T.Q 3).trace

def baxter : ℝ := 2 * log T.plaq - 2 * log (T.bond 1) - log (T.bond 0) - log (T.bond 2) + log (T.site 0) + log (T.site 2)

/-- The residuals of the strips of width one, two and three. -/
def res1 := T.L w * (T.L w)ᵀ - T.A w * (T.A w)ᵀ

def res2 := T.L w * T.C w - T.A w * T.L (turn w)

def res3 := (T.C w)ᵀ * T.C w - (T.L (turn w))ᵀ * T.L (turn w)

/-- A bound on the sum of the squares of the eigenvalues of the strip of width one. -/
def spread : ℝ := ∑ s, ∑ t, T.B w s t ^ 2 * (fro (T.H w s s) * fro (T.H w t t))

def N := grow (T.B (turn w)) (T.K (turn (bar (turn w))))

namespace Valid

variable {T} (h : T.Valid) (w : Fin 4)
include h

theorem weights : Weights (T.B 0) (T.B 1) (T.B 2) :=
  ⟨h.B_nonneg 0, h.B_nonneg 1, h.B_nonneg 2, h.B_pos.imp fun s p => ⟨s, mul_pos (mul_pos (mul_pos (p 0) (p 2)) (p 1)) (p 1)⟩⟩

theorem H_transpose (s t : S) : (T.H w s t)ᵀ = T.H (bar w) t s := by simp [H]

theorem K_transpose : (T.K w)ᵀ = T.K (bar w) := by
  ext p q
  --> p q : I × S  ⊢ (T.K w)ᵀ p q = T.K (bar w) p q
  simp only [K, blocks, of_apply, ← h.H_transpose, ← h.B_bar, transpose_apply, flip]

theorem A_transpose : (T.A w)ᵀ = T.A (turn w) := by simp only [A, blockDiagonal_transpose, h.a_turn]

theorem M_transpose : (T.M w)ᵀ = T.M (bar (turn (bar w))) := by simp [M, Q, h.K_transpose, h.A_transpose, mul_assoc]

theorem C_transpose : (T.C w)ᵀ = T.C (turn w) :=
  (blockDiagonal_transpose _).trans (congrArg _ (funext fun s => by simp [m, h.M_transpose, root_transpose, mul_assoc]))

theorem Q_eq : T.Q w = blocks (T.B w) fun s t => T.H w s t * T.a (bar w) t := by
  ext p q
  --> p q : I × S  ⊢ T.Q w p q = blocks (T.B w) (fun s t => T.H w s t * T.a (bar w) t) p q
  simp [Q, K, A, blocks, mul_apply, blockDiagonal_apply, Fintype.sum_prod_type, Finset.mul_sum, mul_assoc]

theorem l_root (s : S) : T.l w s * root (I := I) (T.B w s) = rows (T.Q w) s := by
  ext i q
  --> i : I;  q : I × S  ⊢ (T.l w s * root (T.B w s)) i q = rows (T.Q w) s i q
  simp only [root, mul_diagonal, l, extend, h.Q_eq, rows, blocks, of_apply, mul_assoc, mul_self_sqrt (h.B_nonneg w s q.2), mul_comm (T.B ..)]

theorem l_eq (s : S) : T.l w s = T.e w s * (T.x (turn (bar w)))ᵀ * root (I := I) (T.B w s) := by
  ext i q
  --> i : I;  q : I × S  ⊢ T.l w s i q = (T.e w s * (T.x (turn (bar w)))ᵀ * root (T.B w s)) i q
  rw [root, mul_diagonal, x, A, blockDiagonal_mul_stack]
  --> ⊢ T.l w s i q = (T.e w s * (stack fun s => T.a (turn (bar w)) s * T.e (turn (turn (bar w))) s)ᵀ) i q * √(T.B w s q.2)
  change (_ : Matrix I I ℝ) i q.1 * _ = (T.e w s * (T.a _ q.2 * T.e _ q.2)ᵀ) i q.1 * _
  --> ⊢ (T.H w s q.2 * T.a (bar w) q.2) i q.1 * √(T.B w s q.2) = (T.e w s * (T.a (turn (bar w)) q.2 * T.e (turn (turn (bar w))) q.2)ᵀ) i q.1 * √(T.B w s q.2)
  simp [H, h.a_turn, Matrix.mul_assoc]

theorem L_mul_C : T.L w * T.C w = cut (T.B (turn w)) (T.Q w * T.M (turn (bar w))) := by
  simp only [L, C, m, ← blockDiagonal_mul, ← Matrix.mul_assoc, h.l_root, cut, rows_mul]

theorem A_mul_L : T.A w * T.L (turn w) = cut (T.B (turn w)) (T.x w * (T.x (turn (bar (turn w))))ᵀ) := by
  simp only [L, x.eq_1 T w, A, ← blockDiagonal_mul, h.l_eq, ← Matrix.mul_assoc, cut, rows_mul, blockDiagonal_mul_stack]
  --> ⊢ (blockDiagonal fun k => T.a w k * T.e (turn w) k * (T.x (turn (bar (turn w))))ᵀ * root (T.B (turn w) k)) = blockDiagonal fun s => rows (stack fun s => T.a w s * T.e (turn w) s) s * (T.x (turn (bar (turn w))))ᵀ * root (T.B (turn w) s)
  rfl

theorem ip_A_mul_L (G) : ip (T.A w * T.L (turn w)) (cut (T.B (turn w)) G) = ip (T.A w * T.Q (turn w)) G := by
  rw [h.Q_eq, A, L, ← blockDiagonal_mul, blockDiagonal_mul_blocks]
  --> ⊢ ip (blockDiagonal fun k => T.a w k * T.l (turn w) k) (cut (T.B (turn w)) G) = ip (blocks (T.B (turn w)) fun s t => T.a w s * (T.H (turn w) s t * T.a (bar (turn w)) t)) G
  refine .trans (congrArg (ip · _) (congrArg blockDiagonal ?_)) (ip_cut (h.B_nonneg _) (of fun p q => (T.a w p.2 * (T.H (turn w) p.2 q.2 * T.a (bar (turn w)) q.2)) p.1 q.1) G)
  --> ⊢ (fun k => T.a w k * T.l (turn w) k) = fun s => rows (of fun p q => (T.a w p.2 * (T.H (turn w) p.2 q.2 * T.a (bar (turn w)) q.2)) p.1 q.1) s * root (T.B (turn w) s)
  ext s i q
  --> s : S;  i : I;  q : I × S  ⊢ (T.a w s * T.l (turn w) s) i q = (… * root (T.B (turn w) s)) i q
  rw [root, mul_diagonal]
  --> ⊢ (T.a w s * T.l (turn w) s) i q = rows … s i q * √(T.B (turn w) s q.2)
  simp only [rows, of_apply, mul_apply (M := T.a w s), l, extend, Finset.sum_mul, mul_assoc]

theorem bond_eq : T.bond w = ip (T.A (turn w) * T.Q w) (T.x (turn w) * (T.x (turn (bar w)))ᵀ) := by
  simpa [bond, fro_eq] using (congrArg _ (h.A_mul_L (turn w))).trans (h.ip_A_mul_L _ _)

theorem bond_bar : T.bond (bar w) = T.bond w := by
  rw [h.bond_eq, h.bond_eq, ← ip_transpose]
  --> ⊢ ip (T.A (turn (bar w)) * T.Q (bar w))ᵀ (T.x (turn (bar w)) * (T.x (turn (bar (bar w))))ᵀ)ᵀ = ip (T.A (turn w) * T.Q w) (T.x (turn w) * (T.x (turn (bar w)))ᵀ)
  simp [Q, h.A_transpose, h.K_transpose, Matrix.mul_assoc]

theorem site_turn : T.site (turn w) = T.site w := by rw [site, fro_mul, ← h.A_transpose, transpose_transpose, site, fro_eq]

theorem ip_res1 : ip (T.A w * (T.A w)ᵀ) (T.L w * (T.L w)ᵀ) = T.bond w := by rw [bond, fro_mul, ← h.A_transpose, transpose_transpose]

theorem ip_res2 : ip (T.A w * T.L (turn w)) (T.L w * T.C w) = T.plaq := by
  trans (T.Q w * T.Q (turn (bar w)) * T.Q (turn (bar (turn (bar w)))) * T.Q (bar (turn w))).trace
  --> ⊢ … = (T.Q w * T.Q (turn (bar w)) * T.Q (turn (bar (turn (bar w)))) * T.Q (bar (turn w))).trace
  · rw [h.L_mul_C, h.ip_A_mul_L, ip_comm, ip_eq_trace]
    --> ⊢ (T.Q w * T.M (turn (bar w)) * (T.A w * T.Q (turn w))ᵀ).trace = …
    simp [M, Q, h.A_transpose, h.K_transpose, mul_assoc]
  --> ⊢ (T.Q w * T.Q (turn (bar w)) * T.Q (turn (bar (turn (bar w)))) * T.Q (bar (turn w))).trace = T.plaq
  have r (a b c d) : (T.Q a * T.Q b * T.Q c * T.Q d).trace = (T.Q d * T.Q a * T.Q b * T.Q c).trace := by
    rw [trace_mul_comm]; /-> ⊢ (T.Q d * (T.Q a * T.Q b * T.Q c)).trace = (T.Q d * T.Q a * T.Q b * T.Q c).trace -/ simp only [mul_assoc]
  fin_cases w
  --> ⊢ (T.Q ((fun i => i) ⟨0, ⋯⟩) * T.Q (turn (bar ((fun i => i) ⟨0, ⋯⟩))) * T.Q (turn (bar (turn (bar ((fun i => i) ⟨0, ⋯⟩))))) * T.Q (bar (turn ((fun i => i) ⟨0, ⋯⟩)))).trace = T.plaq
  exacts [rfl, r .., (r ..).trans (r ..), (r ..).symm]

variable {w} (hw : bar w = w)
include hw

theorem mirrored_H : Mirrored (T.H w) := fun s t => by rw [h.H_transpose, hw]

theorem mirrored_N : Mirrored (T.N w) := mirrored_grow (by simp [h.K_transpose, hw])

theorem extend_N : extend (T.B w) (T.N w) (fun t => (T.l (turn w) t)ᵀ) = T.m (turn w) := by
  ext s p q
  --> s : S;  p q : I × S  ⊢ extend (T.B w) (T.N w) (fun t => (T.l (turn w) t)ᵀ) s p q = T.m (turn w) s p q
  rw [extend, of_apply, N, grow, Matrix.mul_assoc, ← root_transpose (T.B _ q.2), ← transpose_mul, h.l_root, m, root.eq_1 (T.B (turn (turn w)) s),
    mul_diagonal, turn_turn]
  --> ⊢ (root (T.B (turn w) s) * T.K (turn (bar (turn w))) * (rows (T.Q (turn w)) q.2)ᵀ) p q.1 * √(T.B w s q.2) = (root (T.B (turn w) s) * T.M (turn (bar (turn w)))) p q * √(T.B w s q.2)
  change (root (T.B (turn w) s) * T.K (turn (bar (turn w))) * (T.Q (turn w))ᵀ : Matrix (I × S) _ ℝ) p q * _ = _
  --> ⊢ (… * (T.Q (turn w))ᵀ) p q * √(T.B w s q.2) = …
  simp [M, Q, h.A_transpose, h.K_transpose, hw, mul_assoc]

end Valid

end Trial

end

end BC.Row
end

section -- BC.Row.Spec
/-! What the engine has to certify. See docs/tests.md.
In its notation `bar w = -w`, `turn w = 1 - w`, `turn (bar w) = w + 1`, `bar (turn w) = w - 1` and `turn (bar (turn w)) = 2 - w`. -/

namespace BC.Row

noncomputable section

open Real Matrix Plane Chance Numerics

variable {S I J J' X : Type*} [Fintype S] [Fintype I] [Fintype J] [Fintype X] [Fintype J'] [DecidableEq S] [DecidableEq I] [DecidableEq X]

def noise (idx : J ↪ ℕ) (d : Draw) (j : J) : ℝ := (rw_g d (idx j) - 6138) / 1024

/-- The `k` random columns that start at column `o`. -/
def probe (idx : J ↪ ℕ) (o k : ℕ) (d : Draw) : Matrix J (Fin k) ℝ := of fun j c => noise idx (part d (o + c)) j

/-- The mean of `y` over some number of batches, at least `k`, is at most `t`. -/
def Mean (y : Draw → ℝ) (k : ℕ) (t : ℝ) (d : Draw) : Prop := ∃ n ≥ k, ∑ b ∈ Finset.range n, y (part d b) ≤ n * t

def linear (N : Matrix J' J ℝ) (idx : J ↪ ℕ) (d : Draw) : ℝ := fro (N * probe idx 0 1 d)

def bonded (W : S → S → ℝ) (N : Matrix (I × S) J ℝ) (idx : J ↪ ℕ) (d : Draw) : ℝ := √(∑ s, (∑ t, W s t * fro (rows (N * probe idx 0 1 d) t)) ^ 2)

def byRow (p : S → ℝ) : Matrix (I × S) (I × S) ℝ := diagonal fun r => p r.2

/-- The numbering of the rows and columns, and the weights. The masks `E w` and `D` are 1 on the light rows of `A w` and `A corner`. -/
structure Layout (S I X : Type*) where
  row : I × S ↪ ℕ
  col : X ↪ ℕ
  p : Fin 4 → S → ℝ
  h : Fin 4 → X → ℝ
  E : Fin 4 → I × S → ℝ
  D : I × S → ℝ
  corner : Fin 4

/-- Which tests are run, and each family's least number of batches and thresholds. -/
structure Plan (S I X : Type*) extends Layout S I X where
  up : Prop
  boost : ℕ
  k : ℕ → ℕ
  t : ℕ → ℕ → ℝ

def Plan.Test (P : Plan S I X) (d : Draw) (f n : ℕ) (y : Draw → ℝ) : Prop := Mean y (P.k f) (P.t f n) (part d f)

namespace Trial

variable (T : Trial S I X) (P : Plan S I X) (w : Fin 4)

structure Fits : Prop where
  p_pos : ∀ w s, 0 < P.p w s
  p_le : ∀ w s t, T.B w s t ≤ (P.p w s * P.p (bar w) t) ^ 2
  h_le : ∀ w a, 1 ≤ P.h w a * P.h (turn w) a * T.c w a
  mask : ∀ w a, P.E w a = 0 ∨ P.E w a = 1
  nested : ∀ a, P.D a = 0 ∨ P.D a = 1 ∧ P.E P.corner a = 1
  odd : P.corner = 1 ∨ P.corner = 3

def cinv : Matrix X X ℝ := diagonal fun a => (T.c w a)⁻¹

def R := T.x (turn (bar w)) * T.cinv w * (T.x (turn (bar (turn w))))ᵀ

def U := T.M (turn (bar w)) - T.R w

def Y (s : S) : Matrix X X ℝ := ∑ t, T.B w s t • ((rows (T.x (turn (bar w))) t)ᵀ * rows (T.x (turn (bar w))) t)

/-- An upper bound on `Y` that is a multiple of one matrix. -/
def Ybar (s : S) : Matrix X X ℝ := P.p w s ^ 2 • ∑ t, P.p (bar w) t ^ 2 • ((rows (T.x (turn (bar w))) t)ᵀ * rows (T.x (turn (bar w))) t)

def F (s : S) : Matrix X X ℝ := diagonal (T.c w) * (T.e (turn w) s)ᵀ * T.e (turn w) s * diagonal (T.c w)

def V := T.Q w * T.M (turn (bar w)) - T.x w * (T.x (turn (bar (turn w))))ᵀ

def Nr := byRow (P.p (turn w)) * T.V w * byRow (P.p (bar (turn w)))

def boosted := T.Nr P w * diagonal fun a => 1 + P.boost * P.E w a

def masked (D : J → ℝ) (N : Matrix J J ℝ) : Matrix J J ℝ := of fun a b => D a * N a b * D b

def Ng := masked P.D (byRow (P.p (turn w)) * (T.x w * (T.x w)ᵀ) * byRow (P.p (bar (turn w))))

def Nb := byRow (P.p (turn w)) * (T.Q w * T.U w) * byRow (P.p (bar (turn w)))

def Nu := T.U w * byRow (P.p (bar (turn w)))

def Nf := byRow (P.p (turn (bar w)))⁻¹ * T.A (bar w) * T.Nu P w

def Nd (G : Fin 4 → S → Matrix X X ℝ) (s : S) := (G (turn w) s * diagonal (P.h (turn w)))ᵀ * T.cinv w * ((T.Y w s - T.F w s) * diagonal (P.h w))

def Nl := T.A w - blockDiagonal fun s => T.e w s * diagonal (T.c w) * (T.e (turn w) s)ᵀ

/-- The norm tests. Each instance needs its own part `d` of the draw. `bar w = w` means that `w` is 0 or 2. -/
structure Tests (d : Draw) : Prop where
  b : ∀ w, bar w = w → P.up → P.Test d w 0 (linear (T.Nb P w) P.row)
  c : ∀ w, bar w = w → P.up → P.Test d w 1 (bonded (fun s t => P.p (turn w) s ^ 2 * T.B w s t) (T.Nu P w) P.row)
  f : ∀ w, bar w = w → P.up → P.Test d w 2 (linear (T.Nf P w) P.row)
  r : ∀ w, bar w ≠ w → P.up → P.Test d w 0 (linear (T.boosted P w) P.row)
  s : ∀ w, bar w ≠ w → P.up → P.Test d w 1 (linear (diagonal (P.E w) * T.boosted P w) P.row)
  g : P.Test d 9 0 (linear (T.Ng P P.corner) P.row)
  l : ∀ w, bar w = w → P.Test d (8 + w) 0 (linear (T.Nl w) P.row)

/-! ### The traces, which are certified with BC.Row.Frei -/

def rest : ℝ := T.site 0 + T.site 2 - T.bond 0 - 2 * T.bond 1 - T.bond 2

def lin : ℝ := 2 * T.plaq + T.rest

/-- For symmetric matrices, this is `ip L R` without the entries whose row and column are both light. -/
def heavy (D : J → ℝ) (L R : Matrix J J ℝ) : ℝ := ∑ b, (1 - D b) * ∑ a, L a b * ((1 + D a) * R a b)

def peeled : ℝ := heavy P.D (T.V w) (T.A w * T.Q (turn w)) + T.bond (turn w)

def gram : ℝ := heavy (P.E w) (T.Nr P w) (T.Nr P w)

/-- Te and Ty. -/
def square (c : ℕ → ℝ) : ℝ := c w * fro (stack (T.Nd P w T.F)) + c (4 + w) * fro (stack (T.Nd P w (T.Ybar P)))

def squares (c : ℕ → ℝ) : ℝ := T.square P 0 c + T.square P 2 c

/-- V1 is this plus `squares`. -/
def estimate (c : ℕ → ℝ) : ℝ := 2 * T.peeled P P.corner + T.rest + c 1 * T.gram P 1 + c 3 * T.gram P 3

def head : ℝ := (T.cinv (w + 1) * (T.x (w - 1))ᵀ * T.A (w - 1) * T.Q w * T.Q (w + 1) * T.x (w + 2)).trace

def cross : ℝ := (T.cinv 2 * (T.x 0)ᵀ * T.A 0 * T.x 1 * T.cinv 0 * (T.x 2)ᵀ * T.A 2 * T.x 3).trace

/-- V3. -/
def rough : ℝ := 2 * (T.head 1 + T.head 3 - T.cross) + T.rest

end Trial

end

end BC.Row
end

section -- BC.Row.Local
/-! The norms that are tested bound the residuals. -/

namespace BC.Row

noncomputable section

open Real Matrix Plane

variable {S I J X Y : Type*} [Fintype S] [Fintype I] [Fintype J] [Fintype X] [Fintype Y] {a b c t : ℝ}

theorem fro_square_le (ha : 0 < a) (hb : 0 < b) (hc : 0 < c) (P Q R : Matrix X X ℝ) :
    fro (P + (Q + Qᵀ) - R) ≤ (1 / a + 4 / b + 1 / c) * (a * fro P + b * fro Q + c * fro R) := by
  grw [← (by linarith [fro_add Q Qᵀ, two_ip_le Q Qᵀ, fro_transpose Q] : 4⁻¹ * fro (Q + Qᵀ) ≤ fro Q)]
  --> ⊢ fro (P + (Q + Qᵀ) - R) ≤ (1 / a + 4 / b + 1 / c) * (a * fro P + b * (4⁻¹ * fro (Q + Qᵀ)) + c * fro R)
  generalize Q + Qᵀ = Q
  --> ⊢ fro (P + Q - R) ≤ (1 / a + 4 / b + 1 / c) * (a * fro P + b * (4⁻¹ * fro Q) + c * fro R)
  simp only [fro, Finset.mul_sum, ← Finset.sum_add_distrib, Matrix.add_apply, Matrix.sub_apply]
  --> ⊢ ∑ a, ∑ b, (P a b + Q a b - R a b) ^ 2 ≤ ∑ x, ∑ i, (1 / a + 4 / b + 1 / c) * (a * P x i ^ 2 + b * (4⁻¹ * Q x i ^ 2) + c * R x i ^ 2)
  gcongr with i _ j
  --> i : X;  a✝¹ : i ∈ Finset.univ;  j : X;  a✝ : j ∈ Finset.univ
  --> ⊢ (P i j + Q i j - R i j) ^ 2 ≤ (1 / a + 4 / b + 1 / c) * (a * P i j ^ 2 + b * (4⁻¹ * Q i j ^ 2) + c * R i j ^ 2)
  refine (le_add_of_nonneg_right (by positivity : 0 ≤ (4 * a * P i j - b * Q i j) ^ 2 / (4 * a * b) + (a * P i j + c * R i j) ^ 2 / (a * c) +
    (b * Q i j + 4 * c * R i j) ^ 2 / (4 * b * c))).trans_eq ?_
  --> ⊢ (P i j + Q i j - R i j) ^ 2 + ((4 * a * P i j - b * Q i j) ^ 2 / (4 * a * b) + (a * P i j + c * R i j) ^ 2 / (a * c) + (b * Q i j + 4 * c * R i j) ^ 2 / (4 * b * c)) = …
  field_simp
  --> ⊢ (P i j + Q i j - R i j) ^ 2 * 4 * a * b * c + ((P i j * 4 * a - Q i j * b) ^ 2 * c + 4 * b * (P i j * a + R i j * c) ^ 2 + a * (Q i j * b + R i j * 4 * c) ^ 2) = (c * (b + 4 * a) + a * b) * (P i j ^ 2 * 4 * a + Q i j ^ 2 * b + R i j ^ 2 * 4 * c)
  ring

theorem ip_le_add (ht : 0 < t) (b : ℝ) (P Q : Matrix X Y ℝ) : b * ip P Q ≤ t * fro P + b ^ 2 / (4 * t) * fro Q := by
  refine le_of_sq_le_sq ?_ (by positivity [fro_nonneg P, fro_nonneg Q])
  --> ⊢ (b * ip P Q) ^ 2 ≤ (t * fro P + b ^ 2 / (4 * t) * fro Q) ^ 2
  linear_combination b ^ 2 * (ip_sq_le P Q - fro P * fro Q * div_self ht.ne') + sq_nonneg (t * fro P - b ^ 2 / (4 * t) * fro Q)

theorem fro_gram (P : Matrix X Y ℝ) : fro (Pᵀ * P) = fro (P * Pᵀ) := by rw [fro_mul, transpose_transpose, fro_eq]

theorem fro_mul_le (P : Matrix X Y ℝ) (Q : Matrix Y J ℝ) : fro (P * Q) ≤ fro P * fro Q := by
  rw [← fro_transpose Q, fro, fro, fro, Finset.sum_mul_sum]
  --> ⊢ ∑ a, ∑ b, (P * Q) a b ^ 2 ≤ ∑ i, ∑ j, (∑ b, P i b ^ 2) * ∑ b, Qᵀ j b ^ 2
  gcongr
  --> a : X;  a✝¹ : a ∈ Finset.univ;  b : J;  a✝ : b ∈ Finset.univ
  --> ⊢ (P * Q) a b ^ 2 ≤ (∑ b, P a b ^ 2) * ∑ b_1, Qᵀ b b_1 ^ 2
  exact Finset.sum_mul_sq_le_sq_mul_sq ..

theorem fro_mul_le_gram (P : Matrix X Y ℝ) (Q : Matrix Y J ℝ) : fro (P * Q) ≤ fro P * (1 + fro (Q * Qᵀ)) / 2 := by
  have := fro_nonneg (Q * Qᵀ)
  --> this : 0 ≤ fro (Q * Qᵀ)
  refine le_of_sq_le_sq ?_ (by positivity [fro_nonneg P])
  --> ⊢ fro (P * Q) ^ 2 ≤ (fro P * (1 + fro (Q * Qᵀ)) / 2) ^ 2
  grw [fro_mul P, ip_sq_le, fro_mul_le Pᵀ, fro_transpose]
  --> ⊢ fro P * fro P * fro (Q * Qᵀ) ≤ (fro P * (1 + fro (Q * Qᵀ)) / 2) ^ 2
  linarith [sq_nonneg (fro P * (1 - fro (Q * Qᵀ)))]

theorem fro_add_young (ht : 0 < t) (P Q : Matrix X Y ℝ) : fro (P + Q) ≤ (1 + 1 / t) * fro P + (1 + t) * fro Q := by
  linear_combination fro_add P Q + 2 * ip_comm P Q + ip_le_add ht 2 Q P

theorem mul_le_young (ht : 0 < t) (x y : ℝ) : x * y ≤ t * x ^ 2 + y ^ 2 / (4 * t) := by
  simpa [ip, fro, mul_comm y] using ip_le_add ht y !![x] !![1]

theorem nrm_mul_le_mul (P : Matrix X Y ℝ) (Q : Matrix Y J ℝ) : nrm (P * Q) ≤ nrm P * nrm Q :=
  (sqrt_le_sqrt (fro_mul_le P Q)).trans_eq (sqrt_mul (fro_nonneg P) _)

theorem ip_fromRows (P R : Matrix I X ℝ) (Q U : Matrix J X ℝ) : ip (fromRows P Q) (fromRows R U) = ip P R + ip Q U := Fintype.sum_sum_type _

theorem fro_fromRows (P : Matrix I X ℝ) (Q : Matrix J X ℝ) : fro (fromRows P Q) = fro P + fro Q := Fintype.sum_sum_type _

def sandwich (Q : Matrix J X ℝ) (G : Matrix X X ℝ) : ℝ := fro (Q * G * Qᵀ)

theorem sandwich_le {P Q : Matrix J X ℝ} (h : ∀ G : Matrix X J ℝ, fro (P * G) ≤ fro (Q * G)) (G) : sandwich P G ≤ sandwich Q G := by
  grw [sandwich, Matrix.mul_assoc, h, ← Matrix.mul_assoc, ← fro_transpose, transpose_mul, transpose_transpose, h, ← fro_transpose, transpose_mul]
  --> ⊢ fro ((Q * G)ᵀᵀ * Qᵀ) ≤ sandwich Q G
  rfl

theorem sandwich_fromRows (P : Matrix I X ℝ) (Q : Matrix J X ℝ) (G : Matrix X X ℝ) :
    sandwich (fromRows P Q) G = sandwich P G + fro (Q * G * Pᵀ) + (fro (P * G * Qᵀ) + sandwich Q G) := by
  simp only [sandwich, ← fro_fromRows, ← fromRows_mul]
  --> ⊢ fro (P.fromRows Q * G * (P.fromRows Q)ᵀ) = fro (P.fromRows Q * G * Pᵀ) + fro (P.fromRows Q * G * Qᵀ)
  rw [← fro_transpose, transpose_mul, transpose_transpose, fromRows_mul, fro_fromRows, ← fro_transpose, ← fro_transpose (Q * _)]
  --> ⊢ fro (P * (P.fromRows Q * G)ᵀ)ᵀ + fro (Q * (P.fromRows Q * G)ᵀ)ᵀ = …
  simp

theorem ip_le_near (ha : 0 < a) (hb : 0 < b) (hc : 0 < c) (ht : 0 ≤ t) (O : Matrix I X ℝ) {E : Matrix Y X ℝ} {Q : Matrix S X ℝ} {W : Matrix S J ℝ}
    {R : Matrix Y I ℝ} {Ξ : Matrix I J ℝ} {N : Matrix Y S ℝ} (h : E * Qᵀ * W = R * Ξ + N * W) : t * ip W (Q * Oᵀ * Ξ) ≤
    a * fro R + b * fro W + c * (1.01 * sandwich Q (Oᵀ * O - Eᵀ * E) + 101 * fro N ^ 2) + (t ^ 2 / a + t ^ 4 / (16 * b ^ 2 * c)) / 4 * fro Ξ ^ 2 := by
  rw [sandwich]
  --> ⊢ t * ip W (Q * Oᵀ * Ξ) ≤ a * fro R + b * fro W + c * (1.01 * fro (Q * (Oᵀ * O - Eᵀ * E) * Qᵀ) + 101 * fro N ^ 2) + …
  set D := Q * (Oᵀ * O - Eᵀ * E) * Qᵀ
  --> ⊢ t * ip W (Q * Oᵀ * Ξ) ≤ a * fro R + b * fro W + c * (1.01 * fro D + 101 * fro N ^ 2) + …
  have e : fro (O * Qᵀ * W) = fro (E * Qᵀ * W) + ip (W * Wᵀ) D := by
    rw [fro_mul, fro_mul, ip_comm, ip_comm _ (W * _), ← ip_add]
    --> ⊢ ip (W * Wᵀ) ((O * Qᵀ)ᵀ * (O * Qᵀ)) = ip (W * Wᵀ) ((E * Qᵀ)ᵀ * (E * Qᵀ) + D)
    simp [D, Matrix.mul_sub, Matrix.sub_mul, Matrix.mul_assoc]
  have := nrm_nonneg R; have := nrm_nonneg Ξ; have := nrm_nonneg W; have := nrm_nonneg D
  --> this✝² : 0 ≤ nrm R;  this✝¹ : 0 ≤ nrm Ξ;  this✝ : 0 ≤ nrm W;  this : 0 ≤ nrm D
  obtain ⟨η, η0, η1, η2⟩ : ∃ η, 0 ≤ η ∧ nrm N ≤ η ∧ η ^ 2 = nrm D + nrm N ^ 2 :=
    ⟨_, sqrt_nonneg _, le_sqrt_of_sq_le (le_add_of_nonneg_left this), sq_sqrt (by positivity)⟩
  have n : nrm (O * Qᵀ * W) ≤ nrm R * nrm Ξ + η * nrm W := sqrt_le_iff.2 ⟨by positivity, by
    --> ⊢ fro (O * Qᵀ * W) ≤ (nrm R * nrm Ξ + η * nrm W) ^ 2
    grw [e, h, fro_le_of_nrm _ ((nrm_add ..).trans (add_le_add (nrm_mul_le_mul R Ξ) (nrm_mul_le_mul N W))), ip_le, nrm_mul_le_mul,
      show nrm Wᵀ = nrm W from congrArg _ (fro_transpose W)]
    --> ⊢ (nrm R * nrm Ξ + nrm N * nrm W) ^ 2 + nrm W * nrm W * nrm D ≤ (nrm R * nrm Ξ + η * nrm W) ^ 2
    linear_combination 2 * nrm R * nrm Ξ * nrm W * η1 - nrm W ^ 2 * η2⟩
  grw [ip_mul_left, transpose_mul, transpose_transpose, ip_le, n]
  --> ⊢ t * ((nrm R * nrm Ξ + η * nrm W) * nrm Ξ) ≤ …
  have y := mul_le_young hc (η ^ 2) ((t * nrm Ξ) ^ 2 / (4 * b))
  --> y : η ^ 2 * ((t * nrm Ξ) ^ 2 / (4 * b)) ≤ c * (η ^ 2) ^ 2 + ((t * nrm Ξ) ^ 2 / (4 * b)) ^ 2 / (4 * c)
  nth_rw 2 [η2] at y
  --> y : η ^ 2 * ((t * nrm Ξ) ^ 2 / (4 * b)) ≤ c * (nrm D + nrm N ^ 2) ^ 2 + ((t * nrm Ξ) ^ 2 / (4 * b)) ^ 2 / (4 * c)
  simp only [← nrm_sq]
  --> ⊢ … ≤ a * nrm R ^ 2 + b * nrm W ^ 2 + c * (1.01 * nrm D ^ 2 + 101 * (nrm N ^ 2) ^ 2) + … * (nrm Ξ ^ 2) ^ 2
  linear_combination mul_le_young ha (nrm R) (t * nrm Ξ ^ 2) + mul_le_young hb (nrm W) (t * η * nrm Ξ) + y + c / 100 * sq_nonneg (nrm D - 100 * nrm N ^ 2)

theorem corner_le {m n : ℝ} (H : (0 < a ∧ 0 < b ∧ 0 < c) ∧ 0 < m ∧ 0 < n) (ht : t = 4 * (1 + n) + b * (1 + m)) (O O' : Matrix J X ℝ)
    (E E' : Matrix I X ℝ) (A : Matrix I I ℝ) (Ξ : Matrix J J ℝ) : let C := O * O'ᵀ + Ξ; let δ := Oᵀ * O - E'ᵀ * E'
    fro (Cᵀ * C - (E' * O'ᵀ)ᵀ * (E' * O'ᵀ)) ≤ (1 + 1 / n) * sandwich O' δ + (t + b) * fro (E * Oᵀ * Ξ) + a * fro (E' * O'ᵀ * Cᵀ - Aᵀ * (E * Oᵀ)) +
      c * (1.01 * sandwich (fromRows O' E) δ + 101 * fro (A - E * E'ᵀ) ^ 2) + (t + b + b / m + t ^ 2 / a + t ^ 4 / (16 * b ^ 2 * c)) / 4 * fro Ξ ^ 2 := by
  intro C δ
  --> C : Matrix J J ℝ;  δ : Matrix X X ℝ
  --> ⊢ fro (Cᵀ * C - (E' * O'ᵀ)ᵀ * (E' * O'ᵀ)) ≤ (1 + 1 / n) * sandwich O' δ + (t + b) * fro (E * Oᵀ * Ξ) + a * fro (E' * O'ᵀ * Cᵀ - Aᵀ * (E * Oᵀ)) + c * (1.01 * sandwich (O'.fromRows E) δ + 101 * fro (A - E * E'ᵀ) ^ 2) + (t + b + b / m + t ^ 2 / a + t ^ 4 / (16 * b ^ 2 * c)) / 4 * fro Ξ ^ 2
  obtain ⟨⟨ha, hb, hc⟩, hm, hn⟩ := H
  --> ha : 0 < a;  hb : 0 < b;  hc : 0 < c;  hm : 0 < m;  hn : 0 < n
  have t0 : 0 ≤ t := by rw [ht]; /-> ⊢ 0 ≤ 4 * (1 + n) + b * (1 + m) -/ positivity
  have x := ip_le_near ha hb hc t0 O <| show E' * (fromRows O' E)ᵀ * fromRows (Cᵀ * Ξ) (-(E * Oᵀ * Ξ)) =
      (E' * O'ᵀ * Cᵀ - Aᵀ * (E * Oᵀ)) * Ξ + (fromRows (0 : Matrix J I ℝ) (-(A - E * E'ᵀ)))ᵀ * fromRows (Cᵀ * Ξ) (-(E * Oᵀ * Ξ)) by
    simp [transpose_fromRows, fromCols_mul_fromRows, Matrix.sub_mul, Matrix.mul_assoc, ← sub_eq_add_neg]
  --> x : t * ip ((Cᵀ * Ξ).fromRows (-(E * Oᵀ * Ξ))) (O'.fromRows E * Oᵀ * Ξ) ≤ a * fro (E' * O'ᵀ * Cᵀ - Aᵀ * (E * Oᵀ)) + b * fro ((Cᵀ * Ξ).fromRows (-(E * Oᵀ * Ξ))) + c * (1.01 * sandwich (O'.fromRows E) (Oᵀ * O - E'ᵀ * E') + 101 * fro (fromRows 0 (-(A - E * E'ᵀ)))ᵀ ^ 2) + (t ^ 2 / a + t ^ 4 / (16 * b ^ 2 * c)) / 4 * fro Ξ ^ 2
  have z (P : Matrix I J ℝ) : fro (-P) = fro P ∧ ip (-P) P = -fro P := by simp [fro, ip, sq]
  rw [fro_transpose, show fro (fromRows 0 _) = fro (A - E * E'ᵀ) by simp [fro, -neg_sub, -Matrix.sub_apply]] at x
  --> x : … ≤ … + c * (… + 101 * fro (A - E * E'ᵀ) ^ 2) + …
  simp only [fromRows_mul, fro_fromRows, ip_fromRows, z] at x
  --> x : t * (ip (Cᵀ * Ξ) (O' * Oᵀ * Ξ) + -fro (E * Oᵀ * Ξ)) ≤ … + b * (fro (Cᵀ * Ξ) + fro (E * Oᵀ * Ξ)) + … + …
  set U := Cᵀ * Ξ
  set P := Ξᵀ * Ξ
  rw [show O' * Oᵀ * Ξ = U - P by simp [U, P, C, add_mul], ip_sub, ← fro_eq] at x
  --> x : t * (fro U - ip U P + -fro (E * Oᵀ * Ξ)) ≤ …
  have e : Cᵀ * C - (E' * O'ᵀ)ᵀ * (E' * O'ᵀ) = O' * δ * O'ᵀ + (U + Uᵀ - P) := by
    simp [U, P, C, δ, Matrix.mul_sub, Matrix.sub_mul, Matrix.mul_add, Matrix.add_mul, Matrix.mul_assoc]
    --> ⊢ O' * (Oᵀ * (O * O'ᵀ)) + Ξᵀ * (O * O'ᵀ) + (O' * (Oᵀ * Ξ) + Ξᵀ * Ξ) - O' * (E'ᵀ * (E' * O'ᵀ)) = O' * (Oᵀ * (O * O'ᵀ)) - O' * (E'ᵀ * (E' * O'ᵀ)) + (O' * (Oᵀ * Ξ) + Ξᵀ * Ξ + (Ξᵀ * (O * O'ᵀ) + Ξᵀ * Ξ) - Ξᵀ * Ξ)
    abel
  have p : fro P ≤ fro Ξ ^ 2 := by grw [fro_mul_le, fro_transpose, sq]
  grw [e, fro_add_young hn, ← sandwich, fro_sub, fro_add, two_ip_le U, ip_comm, ip_add, ← ip_transpose P Uᵀ, transpose_transpose,
    show Pᵀ = P from transpose_mul .., fro_transpose, ip_comm]
  --> ⊢ (1 + 1 / n) * sandwich O' δ + (1 + n) * (fro U + (fro U + fro U) + fro U - 2 * (ip U P + ip U P) + fro P) ≤ …
  linear_combination x + b * ip_le_add hm (1 + m) U P + (t + b + b / m) / 4 * p - (fro U - ip U P + fro P / 4) * ht + b * (2 + m) / 4 * fro P * div_self hm.ne'

variable [DecidableEq S] [DecidableEq I] [DecidableEq X]

theorem trace_sq_le (G : Matrix X X ℝ) {u v : X → ℝ} (h : ∀ a, 1 ≤ u a * v a) : (G * G).trace ≤ fro (diagonal u * G * diagonal v) := by
  rw [← add_self_div_two (fro _)]
  --> ⊢ (G * G).trace ≤ (fro (diagonal u * G * diagonal v) + fro (diagonal u * G * diagonal v)) / 2
  nth_rw 1 [← fro_transpose]
  --> ⊢ (G * G).trace ≤ (fro (diagonal u * G * diagonal v)ᵀ + fro (diagonal u * G * diagonal v)) / 2
  simp only [fro, transpose_apply, mul_diagonal, diagonal_mul, ← Finset.sum_add_distrib, Finset.sum_div]
  --> ⊢ (G * G).trace ≤ ∑ x, ∑ i, ((u i * G i x * v x) ^ 2 + (u x * G x i * v i) ^ 2) / 2
  refine Finset.sum_le_sum fun a _ => Finset.sum_le_sum fun b _ => ?_
  --> a : X;  x✝¹ : a ∈ Finset.univ;  b : X;  x✝ : b ∈ Finset.univ
  --> ⊢ (fun j => G a j) b * (fun j => G j a) b ≤ ((u b * G b a * v a) ^ 2 + (u a * G a b * v b) ^ 2) / 2
  rcases le_total (G a b * G b a) 0 with c | c
  --> c : G a b * G b a ≤ 0
  · exact c.trans (by positivity)
  --> c : 0 ≤ G a b * G b a
  · linarith [le_mul_of_one_le_left c (one_le_mul_of_one_le_of_one_le (h a) (h b)), sq_nonneg (u a * G a b * v b - u b * G b a * v a)]

theorem sum_rows {v : S → ℝ} (h : 0 ≤ v) (G : Matrix (I × S) Y ℝ) :
    ∑ t, v t • ((rows G t)ᵀ * rows G t) = (root (I := I) v * G)ᵀ * (root (I := I) v * G) := by
  ext a b
  --> a b : Y  ⊢ (∑ t, v t • ((rows G t)ᵀ * rows G t)) a b = ((root v * G)ᵀ * (root v * G)) a b
  rw [mul_apply, Fintype.sum_prod_type_right]
  --> ⊢ (∑ t, v t • ((rows G t)ᵀ * rows G t)) a b = ∑ y, ∑ x, (root v * G)ᵀ a (x, y) * (root v * G) (x, y) b
  simp only [transpose_apply, root, diagonal_mul, mul_mul_mul_comm _ (G _ _), mul_self_sqrt (h _), ← Finset.mul_sum, Matrix.sum_apply]
  --> ⊢ ∑ c, (v c • ((rows G c)ᵀ * rows G c)) a b = ∑ x, v x * ∑ i, G (i, x) a * G (i, x) b
  rfl

namespace Trial

variable (T : Trial S I X) (P : Plan S I X) (w : Fin 4)

def pw (n : ℤ) : Matrix X X ℝ := diagonal fun a => √(T.c w a) ^ n

/-- The factors of `L`. -/
def E := blockDiagonal fun s => T.e w s * T.pw w 1

def O := blockDiagonal fun s => root (I := I) (T.B w s) * T.x (turn (bar w)) * T.pw w (-1)

def Obar := blockDiagonal fun s => root (I := I) (fun t => (P.p w s * P.p (bar w) t) ^ 2) * T.x (turn (bar w)) * T.pw w (-1)

def wrap (G : Matrix (I × S) (I × S) ℝ) := blockDiagonal fun s => root (T.B w s) * G * root (T.B (turn w) s)

def Ξ := T.wrap w (T.U w)

def δ := (T.O w)ᵀ * T.O w - (T.E (turn w))ᵀ * T.E (turn w)

def Tc : ℝ := √(∑ s, (∑ t, P.p (turn w) s ^ 2 * T.B w s t * fro (rows (T.Nu P w) t)) ^ 2)

variable {T P}

theorem pw_transpose (n : ℤ) : (T.pw w n)ᵀ = T.pw w n := diagonal_transpose _

namespace Valid

variable (h : T.Valid) (w : Fin 4)
include h

theorem pw_rules : (∀ m n, T.pw w m * T.pw w n = T.pw w (m + n)) ∧ T.pw (turn w) = T.pw w ∧ T.pw w 0 = 1 ∧ diagonal (T.c w) = T.pw w 2 ∧
    T.cinv w = T.pw w (-2) := by
  unfold pw
  --> ⊢ (∀ (m n : ℤ), ((diagonal fun a => √(T.c w a) ^ m) * diagonal fun a => √(T.c w a) ^ n) = diagonal fun a => √(T.c w a) ^ (m + n)) ∧ ((fun n => diagonal fun a => √(T.c (turn w) a) ^ n) = fun n => diagonal fun a => √(T.c w a) ^ n) ∧ (diagonal fun a => √(T.c w a) ^ 0) = 1 ∧ (diagonal (T.c w) = diagonal fun a => √(T.c w a) ^ 2) ∧ T.cinv w = diagonal fun a => √(T.c w a) ^ (-2)
  simp [zpow_add₀ (sqrt_pos.2 (h.c_pos ..)).ne', h.c_turn, cinv, zpow_ofNat, (h.c_pos ..).le]

theorem pw_assoc (m n) (G : Matrix X Y ℝ) : T.pw w m * (T.pw w n * G) = T.pw w (m + n) * G := by rw [← Matrix.mul_assoc, (h.pw_rules w).1]

theorem L_eq : T.L w = T.E w * (T.O w)ᵀ := by
  simp [L, E, O, ← blockDiagonal_mul, funext (h.l_eq w), Matrix.mul_assoc, pw_transpose, root_transpose, h.pw_assoc, h.pw_rules]

theorem O_mul : T.O w * (T.O (turn w))ᵀ = T.wrap w (T.R w) := by
  simp [wrap, R, O, ← blockDiagonal_mul, Matrix.mul_assoc, pw_transpose, root_transpose, h.pw_assoc, h.pw_rules]

theorem A_eq : T.E w * (T.E (turn w))ᵀ = T.A w - T.Nl w := by
  simp [Nl, E, ← blockDiagonal_mul, Matrix.mul_assoc, pw_transpose, h.pw_assoc, h.pw_rules]

theorem Obar_gram : (T.Obar P w)ᵀ * T.Obar P w = blockDiagonal fun s => T.pw w (-1) * T.Ybar P w s * T.pw w (-1) := by
  simp [Ybar, Obar, Finset.smul_sum, smul_smul, ← mul_pow, sum_rows fun t => sq_nonneg (_ * P.p _ t), ← blockDiagonal_mul, Matrix.mul_assoc, pw_transpose]

theorem O_gram : (T.O w)ᵀ * T.O w = blockDiagonal fun s => T.pw w (-1) * T.Y w s * T.pw w (-1) := by
  simp [Trial.Y, O, sum_rows (h.B_nonneg w _), ← blockDiagonal_mul, Matrix.mul_assoc, pw_transpose]

theorem E_gram : (T.E (turn w))ᵀ * T.E (turn w) = blockDiagonal fun s => T.pw w (-1) * T.F w s * T.pw w (-1) := by
  simp [F, E, ← blockDiagonal_mul, Matrix.mul_assoc, pw_transpose, h.pw_assoc, h.pw_rules]

theorem C_eq : T.C w = T.O w * (T.O (turn w))ᵀ + T.Ξ w := by
  rw [h.O_mul, Ξ, wrap, wrap, ← blockDiagonal_add]
  --> ⊢ T.C w = blockDiagonal ((fun s => root (T.B w s) * T.R w * root (T.B (turn w) s)) + fun s => root (T.B w s) * T.U w * root (T.B (turn w) s))
  exact congrArg _ (funext fun s => by simp [m, U, mul_sub, sub_mul])

theorem L_mul (G) : T.L w * T.wrap w G = cut (T.B (turn w)) (T.Q w * G) := by
  simp only [L, wrap, ← blockDiagonal_mul, ← Matrix.mul_assoc, h.l_root, cut, rows_mul]

theorem res1_eq : T.res1 w = T.E w * T.δ w * (T.E w)ᵀ + (T.Nl w * -(T.A w)ᵀ + (T.Nl w * -(T.A w)ᵀ)ᵀ) - T.Nl w * -(T.Nl w)ᵀ := by
  rw [res1, h.L_eq, ← add_eq_of_eq_sub (h.A_eq w)]
  --> ⊢ T.E w * (T.O w)ᵀ * (T.E w * (T.O w)ᵀ)ᵀ - (T.E w * (T.E (turn w))ᵀ + T.Nl w) * (T.E w * (T.E (turn w))ᵀ + T.Nl w)ᵀ = T.E w * T.δ w * (T.E w)ᵀ + (T.Nl w * -(T.E w * (T.E (turn w))ᵀ + T.Nl w)ᵀ + (T.Nl w * -(T.E w * (T.E (turn w))ᵀ + T.Nl w)ᵀ)ᵀ) - T.Nl w * -(T.Nl w)ᵀ
  simp [δ, Matrix.mul_sub, Matrix.sub_mul, Matrix.mul_add, Matrix.add_mul, Matrix.mul_assoc]
  abel

variable (F : T.Fits P) (w : Fin 4)
include F

theorem fro_cut (G : Matrix (I × S) (I × S) ℝ) : fro (cut (T.B w) G) ≤ fro (byRow (P.p w) * G * byRow (P.p (bar w))) := by
  rw [fro_eq, ip_cut (h.B_nonneg w)]
  --> ⊢ ip (of fun p q => T.B w p.2 q.2 * G p q) G ≤ fro (byRow (P.p w) * G * byRow (P.p (bar w)))
  simp only [fro, ip, byRow, mul_diagonal, diagonal_mul, of_apply]
  --> ⊢ ∑ a, ∑ b, T.B w a.2 b.2 * G a b * G a b ≤ ∑ x, ∑ x_1, (P.p w x.2 * G x x_1 * P.p (bar w) x_1.2) ^ 2
  gcongr with p _ q
  --> p : I × S;  a✝¹ : p ∈ Finset.univ;  q : I × S;  a✝ : q ∈ Finset.univ
  --> ⊢ T.B w p.2 q.2 * G p q * G p q ≤ (P.p w p.2 * G p q * P.p (bar w) q.2) ^ 2
  linear_combination G p q ^ 2 * F.p_le w p.2 q.2

theorem res2_le : fro (T.res2 w) ≤ fro (T.Nr P w) := by
  grw [Nr, ← h.fro_cut F, V, res2, h.L_mul_C, h.A_mul_L, cut, cut, ← blockDiagonal_sub]
  --> ⊢ fro (blockDiagonal ((fun s => rows (T.Q w * T.M (turn (bar w))) s * root (T.B (turn w) s)) - fun s => rows (T.x w * (T.x (turn (bar (turn w))))ᵀ) s * root (T.B (turn w) s))) ≤ fro (cut (T.B (turn w)) (T.Q w * T.M (turn (bar w)) - T.x w * (T.x (turn (bar (turn w))))ᵀ))
  simp only [Pi.sub_def, ← Matrix.sub_mul]
  --> ⊢ fro (blockDiagonal fun i => (rows (T.Q w * T.M (turn (bar w))) i - rows … i) * root (T.B (turn w) i)) ≤ …
  rfl

theorem le_Nb : fro (T.L w * T.Ξ w) ≤ fro (T.Nb P w) := h.L_mul .. ▸ h.fro_cut F ..

theorem le_Tc : ∑ s, fro (root (T.B w s) * T.U w * root (I := I) (T.B (turn w) s)) ^ 2 ≤ T.Tc P w ^ 2 := by
  rw [Tc, sq_sqrt (by positivity)]
  --> ⊢ … ≤ ∑ s, (∑ t, P.p (turn w) s ^ 2 * T.B w s t * fro (rows (T.Nu P w) t)) ^ 2
  gcongr 1 with s
  --> s : S;  a✝ : s ∈ Finset.univ
  --> ⊢ fro (root (T.B w s) * T.U w * root (T.B (turn w) s)) ^ 2 ≤ (∑ t, P.p (turn w) s ^ 2 * T.B w s t * fro (rows (T.Nu P w) t)) ^ 2
  refine pow_le_pow_left₀ (fro_nonneg _) ((Fintype.sum_prod_type_right _).trans_le ?_) 2
  --> ⊢ ∑ y, ∑ x, ∑ b, … (x, y) b ^ 2 ≤ ∑ t, …
  simp only [root, rows, Nu, byRow, fro, of_apply, mul_diagonal, diagonal_mul, mul_pow, sq_sqrt (h.B_nonneg _ _ _), Finset.mul_sum]
  --> ⊢ ∑ x, ∑ x_1, ∑ x_2, T.B w s x * T.U w (x_1, x) x_2 ^ 2 * T.B (turn w) s x_2.2 ≤ ∑ x, ∑ x_1, ∑ i, P.p (turn w) s ^ 2 * T.B w s x * (T.U w (x_1, x) i ^ 2 * P.p (bar (turn w)) i.2 ^ 2)
  gcongr 3 with t _ i _ q
  --> t : S;  a✝² : t ∈ Finset.univ;  i : I;  a✝¹ : i ∈ Finset.univ;  q : I × S;  a✝ : q ∈ Finset.univ
  --> ⊢ T.B w s t * T.U w (i, t) q ^ 2 * T.B (turn w) s q.2 ≤ P.p (turn w) s ^ 2 * T.B w s t * (T.U w (i, t) q ^ 2 * P.p (bar (turn w)) q.2 ^ 2)
  linear_combination T.U w (i, t) q ^ 2 * mul_le_mul_of_nonneg_left (F.p_le (turn w) s q.2) (h.B_nonneg w s t)

theorem le_Nd {Q : Matrix J (X × S) ℝ} {G : Fin 4 → S → Matrix X X ℝ}
    (hQ : Qᵀ * Q = blockDiagonal fun s => T.pw (turn w) (-1) * G (turn w) s * T.pw (turn w) (-1)) :
    sandwich Q (T.δ w) ≤ fro (stack (T.Nd P w G)) := by
  trans ((Qᵀ * Q)ᵀ * T.δ w * ((Qᵀ * Q)ᵀ * T.δ w)).trace
  --> ⊢ sandwich Q (T.δ w) ≤ ((Qᵀ * Q)ᵀ * T.δ w * ((Qᵀ * Q)ᵀ * T.δ w)).trace
  · simp [sandwich, fro_eq, ip_eq_trace, show (T.δ w)ᵀ = T.δ w by simp [δ], Matrix.mul_assoc, trace_mul_comm Qᵀ]
  --> ⊢ ((Qᵀ * Q)ᵀ * T.δ w * ((Qᵀ * Q)ᵀ * T.δ w)).trace ≤ fro (stack (T.Nd P w G))
  simp only [hQ, δ, h.O_gram, h.E_gram, blockDiagonal_transpose, ← blockDiagonal_sub, ← blockDiagonal_mul, trace_blockDiagonal, fro_stack]
  --> ⊢ ∑ i, ((T.pw (turn w) (-1) * G (turn w) i * T.pw (turn w) (-1))ᵀ * ((fun s => T.pw w (-1) * T.Y w s * T.pw w (-1)) - fun s => T.pw w (-1) * T.F w s * T.pw w (-1)) i * ((T.pw (turn w) (-1) * G (turn w) i * T.pw (turn w) (-1))ᵀ * ((fun s => T.pw w (-1) * T.Y w s * T.pw w (-1)) - fun s => T.pw w (-1) * T.F w s * T.pw w (-1)) i)).trace ≤ ∑ s, fro (T.Nd P w G s)
  gcongr with s
  --> s : S;  a✝ : s ∈ Finset.univ
  --> ⊢ ((T.pw (turn w) (-1) * G (turn w) s * T.pw (turn w) (-1))ᵀ * … s * ((T.pw (turn w) (-1) * G (turn w) s * T.pw (turn w) (-1))ᵀ * … s)).trace ≤ fro (T.Nd P w G s)
  refine (trace_sq_le _ (u := fun a => P.h (turn w) a * √(T.c w a) ^ (1 : ℤ)) (v := fun a => √(T.c w a) ^ (1 : ℤ) * P.h w a) fun a => ?_).trans_eq ?_
  --> a : X  ⊢ 1 ≤ P.h (turn w) a * √(T.c w a) ^ 1 * (√(T.c w a) ^ 1 * P.h w a)
  · rw [zpow_one]
    --> ⊢ 1 ≤ P.h (turn w) a * √(T.c w a) * (√(T.c w a) * P.h w a)
    linear_combination F.h_le w a - P.h w a * P.h (turn w) a * sq_sqrt (h.c_pos w a).le
  --> ⊢ fro ((diagonal fun a => P.h (turn w) a * √(T.c w a) ^ 1) * … * diagonal fun a => √(T.c w a) ^ 1 * P.h w a) = fro (T.Nd P w G s)
  rw [← diagonal_mul_diagonal, ← diagonal_mul_diagonal, ← pw, Pi.sub_apply, ← sub_mul, ← mul_sub]
  --> ⊢ fro (diagonal (P.h (turn w)) * T.pw w 1 * (… * (T.pw w (-1) * (T.Y w s - T.F w s) * T.pw w (-1))) * (T.pw w 1 * diagonal (P.h w))) = fro (T.Nd P w G s)
  simp [Nd, mul_assoc, h.pw_assoc, h.pw_rules, pw_transpose]

theorem le_Obar (G : Matrix (X × S) J ℝ) : fro (T.O w * G) ≤ fro (T.Obar P w * G) := by
  simp only [O, Obar, root, blockDiagonal_mul, blockDiagonal_diagonal, fro, Matrix.mul_assoc, diagonal_mul, mul_pow √_]
  --> ⊢ ∑ x, ∑ x_1, √(T.B w x.2 x.1.2) ^ 2 * ((blockDiagonal fun k => T.x (turn (bar w))) * ((blockDiagonal fun k => T.pw w (-1)) * G)) x x_1 ^ 2 ≤ ∑ x, ∑ x_1, √((P.p w x.2 * P.p (bar w) x.1.2) ^ 2) ^ 2 * ((blockDiagonal fun k => T.x (turn (bar w))) * ((blockDiagonal fun k => T.pw w (-1)) * G)) x x_1 ^ 2
  gcongr
  --> x✝ : (I × S) × S;  a✝¹ : x✝ ∈ Finset.univ;  x : J;  a✝ : x ∈ Finset.univ
  --> ⊢ T.B w x✝.2 x✝.1.2 ≤ (P.p w x✝.2 * P.p (bar w) x✝.1.2) ^ 2
  apply F.p_le

theorem le_both : sandwich (fromRows (T.O (turn w)) (T.E w)) (T.δ w) ≤ 1.25 * fro (stack (T.Nd P w (T.Ybar P))) + 5 * fro (stack (T.Nd P w T.F)) := by
  have e := h.E_gram (turn w)
  --> e : (T.E (turn (turn w)))ᵀ * T.E (turn (turn w)) = blockDiagonal fun s => T.pw (turn w) (-1) * T.F (turn w) s * T.pw (turn w) (-1)
  rw [turn_turn] at e
  --> e : (T.E w)ᵀ * T.E w = blockDiagonal fun s => T.pw (turn w) (-1) * T.F (turn w) s * T.pw (turn w) (-1)
  grw [sandwich_le (Q := fromRows (T.Obar P (turn w)) (T.E w)) fun G => by simpa [fro_fromRows] using h.le_Obar F _ G,
    h.le_Nd F w (G := T.Ybar P + T.F), show stack _ = stack (T.Nd P w (T.Ybar P)) + stack (T.Nd P w T.F) from ?_, fro_add_young four_pos]
  --> ⊢ (1 + 1 / 4) * fro (stack (T.Nd P w (T.Ybar P))) + (1 + 4) * fro (stack (T.Nd P w T.F)) ≤ …
  · norm_num
  --> ⊢ stack (T.Nd P w (T.Ybar P + T.F)) = stack (T.Nd P w (T.Ybar P)) + stack (T.Nd P w T.F)
  · ext; /-> i✝ : X × S;  j✝ : X  ⊢ stack (T.Nd P w (T.Ybar P + T.F)) i✝ j✝ = (stack (T.Nd P w (T.Ybar P)) + stack (T.Nd P w T.F)) i✝ j✝ -/ simp [stack, Nd, add_mul]
  --> ⊢ ((T.Obar P (turn w)).fromRows (T.E w))ᵀ * (T.Obar P (turn w)).fromRows (T.E w) = blockDiagonal fun s => T.pw (turn w) (-1) * (T.Ybar P + T.F) (turn w) s * T.pw (turn w) (-1)
  · simp only [transpose_fromRows, fromCols_mul_fromRows, e, h.Obar_gram, mul_add, add_mul, ← blockDiagonal_add, Pi.add_def]

theorem res1_le (hs : T.site w ≤ 4) : fro (T.res1 w) ≤ 1.06 * fro (stack (T.Nd P w T.F)) + 200 * (fro (T.Nl w) + fro (T.Nl w) ^ 2) := by
  have e := h.le_Nd F w (h.E_gram _)
  --> e : sandwich (T.E (turn (turn w))) (T.δ w) ≤ fro (stack (T.Nd P w T.F))
  rw [turn_turn, sandwich] at e
  --> e : fro (T.E w * T.δ w * (T.E w)ᵀ) ≤ fro (stack (T.Nd P w T.F))
  have := fro_nonneg (T.Nl w)
  --> this : 0 ≤ fro (T.Nl w)
  grw [h.res1_eq, fro_square_le (a := 53 / 50) (b := 80) (c := 200) (by norm_num) (by norm_num) (by norm_num), e, fro_mul_le _ (-(T.Nl w)ᵀ),
    show fro (-(T.Nl w)ᵀ) = fro (T.Nl w)ᵀ by simp [fro], fro_transpose, fro_mul_le_gram (T.Nl w), transpose_neg, neg_mul_neg, h.A_transpose, ← site,
    h.site_turn, hs]
  --> ⊢ (1 / (53 / 50) + 4 / 80 + 1 / 200) * (53 / 50 * fro (stack (T.Nd P w T.F)) + 80 * (fro (T.Nl w) * (1 + 4) / 2) + 200 * (fro (T.Nl w) * fro (T.Nl w))) ≤ …
  linarith [fro_nonneg (stack (T.Nd P w T.F)), sq_nonneg (fro (T.Nl w))]

theorem res3_le {m n : ℝ} (H : (0 < a ∧ 0 < b ∧ 0 < c) ∧ 0 < m ∧ 0 < n) (ht : t = 4 * (1 + n) + b * (1 + m)) : fro (T.res3 w) ≤
    (1 + 1 / n + 1.27 * c) * fro (stack (T.Nd P w (T.Ybar P))) + (t + b) * fro (T.Nb P w) + a * fro (T.res2 (turn w)) +
    (t + b + b / m + t ^ 2 / a + t ^ 4 / (16 * b ^ 2 * c)) / 4 * T.Tc P w ^ 2 +
    5 * c * (1.06 * fro (stack (T.Nd P w T.F)) + 200 * (fro (T.Nl w) + fro (T.Nl w) ^ 2)) := by
  obtain ⟨O, E, hO, hE⟩ : ∃ (O : Fin 4 → _) (E : Fin 4 → _), (∀ w, T.O w = blockDiagonal (O w)) ∧ ∀ w, T.E w = blockDiagonal (E w) :=
    ⟨_, _, fun _ => rfl, fun _ => rfl⟩
  --> O : Fin 4 → S → Matrix (I × S) X ℝ;  E : Fin 4 → S → Matrix I X ℝ
  --> hO : ∀ (w : Fin 4), T.O w = blockDiagonal (O w);  hE : ∀ (w : Fin 4), T.E w = blockDiagonal (E w)
  have x := Finset.univ.sum_le_sum fun s _ => corner_le H ht (O w s) (O (turn w) s) (E w s) (E (turn w) s) (T.a w s) (root (T.B w s) * T.U w * root (T.B (turn w) s))
  obtain ⟨⟨ha, hb, hc⟩, hm, hn⟩ := H
  --> ha : 0 < a;  hb : 0 < b;  hc : 0 < c;  hm : 0 < m;  hn : 0 < n
  have : 0 < t := by rw [ht]; /-> ⊢ 0 < 4 * (1 + n) + b * (1 + m) -/ positivity
  simp only [sandwich_fromRows, Finset.sum_add_distrib, ← Finset.mul_sum] at x
  grw [h.le_Tc F, Finset.sum_sq_le_sq_sum_of_nonneg fun _ _ => fro_nonneg _] at x
  simp only [sandwich, ← fro_blockDiagonal, ↓← wrap.eq_1, blockDiagonal_mul, ← blockDiagonal_transpose, ← Pi.add_def, ← Pi.sub_def, blockDiagonal_add, blockDiagonal_sub, ← hO, ← hE] at x
  simp only [← sandwich.eq_1, ← sandwich_fromRows, ← Ξ.eq_1, ← h.C_eq, ← h.L_eq, h.A_eq, ← A.eq_1, sub_sub_cancel, ← δ.eq_1] at x
  --> x : fro ((T.C w)ᵀ * T.C w - (T.L (turn w))ᵀ * T.L (turn w)) ≤ (1 + 1 / n) * sandwich (T.O (turn w)) (T.δ w) + (t + b) * fro (T.L w * T.Ξ w) + a * fro (T.L (turn w) * (T.C w)ᵀ - (T.A w)ᵀ * T.L w) + c * (1.01 * sandwich ((T.O (turn w)).fromRows (T.E w)) (T.δ w) + 101 * fro (T.Nl w) ^ 2) + (t + b + b / m + t ^ 2 / a + t ^ 4 / (16 * b ^ 2 * c)) / 4 * T.Tc P w ^ 2
  grw [← res3, h.C_transpose, h.A_transpose, h.le_both F, sandwich_le (h.le_Obar F _), h.le_Nd F w (h.Obar_gram _), h.le_Nb F] at x
  --> x : fro (T.res3 w) ≤ (1 + 1 / n) * fro (stack (T.Nd P w (T.Ybar P))) + (t + b) * fro (T.Nb P w) + a * fro (T.L (turn w) * T.C (turn w) - T.A (turn w) * T.L w) + c * (1.01 * (1.25 * fro (stack (T.Nd P w (T.Ybar P))) + 5 * fro (stack (T.Nd P w T.F))) + 101 * fro (T.Nl w) ^ 2) + …
  rw [res2, turn_turn]
  --> ⊢ fro (T.res3 w) ≤ … + a * fro (T.L (turn w) * T.C (turn w) - T.A (turn w) * T.L w) + … + …
  linear_combination x + c * (0.0075 * fro_nonneg (stack (T.Nd P w (T.Ybar P))) + 0.25 * fro_nonneg (stack (T.Nd P w T.F)) +
    1000 * fro_nonneg (T.Nl w) + 899 * sq_nonneg (fro (T.Nl w)))

omit h in
theorem lin_le : |T.lin| ≤ |T.rough| + (fro (T.Nf P 0) + fro (T.Nf P 2)) := by
  suffices T.lin = T.rough + 2 * ip (T.Nf P 0) (T.Nf P 2)ᵀ by
    --> this : T.lin = T.rough + 2 * ip (T.Nf P 0) (T.Nf P 2)ᵀ
    have l b := ip_le_add one_pos b (T.Nf P 0) (T.Nf P 2)ᵀ
    --> l : ∀ (b : ℝ), b * ip (T.Nf P 0) (T.Nf P 2)ᵀ ≤ 1 * fro (T.Nf P 0) + b ^ 2 / (4 * 1) * fro (T.Nf P 2)ᵀ
    rw [fro_transpose] at l
    --> l : ∀ (b : ℝ), b * ip (T.Nf P 0) (T.Nf P 2)ᵀ ≤ 1 * fro (T.Nf P 0) + b ^ 2 / (4 * 1) * fro (T.Nf P 2)
    exact abs_le.2 ⟨by linarith only [this, l (-2), neg_abs_le T.rough], by linarith only [this, l 2, le_abs_self T.rough]⟩
  have e w : byRow (I := I) (P.p w) * byRow (P.p w)⁻¹ = 1 := by simp [byRow, (F.p_pos ..).ne']
  have : ip (T.Nf P 0) (T.Nf P 2)ᵀ = (T.A 0 * (T.Q 1 * T.K 2 - T.x 1 * T.cinv 0 * (T.x 2)ᵀ) * T.A 2 * (T.Q 3 * T.K 0 - T.x 3 * T.cinv 2 * (T.x 0)ᵀ)).trace := by
    change (byRow (P.p 1)⁻¹ * T.A 0 * (T.U 0 * byRow (P.p 3)) * (byRow (P.p 3)⁻¹ * T.A 2 * (T.U 2 * byRow (P.p 1)))).trace = (_ * T.U 0 * _ * T.U 2).trace
    simp only [mul_assoc, ← mul_assoc (byRow (P.p 3)), e]
    --> ⊢ (byRow (P.p 1)⁻¹ * (T.A 0 * (T.U 0 * (1 * (T.A 2 * (T.U 2 * byRow (P.p 1))))))).trace = (T.A 0 * (T.U 0 * (T.A 2 * T.U 2))).trace
    rw [trace_mul_comm]
    --> ⊢ (T.A 0 * … * byRow (P.p 1)⁻¹).trace = …
    simp [mul_assoc, e]
  simp [this, lin, plaq, rough, head, cross, Q, (by decide : bar 0 = 0 ∧ bar 1 = 3 ∧ bar 2 = 2 ∧ bar 3 = 1), mul_sub, sub_mul, Matrix.mul_assoc,
    trace_mul_comm (T.x _)ᵀ, trace_mul_comm (T.cinv _), trace_mul_comm (T.K _), trace_mul_comm (T.A 1), trace_mul_comm (T.A 2)]
  ring

end Valid

end Trial

end

end BC.Row
end

section -- BC.Row.Peel
/-! `plaq` and the norm of `Nr` need chains only on the heavy rows. -/

namespace BC.Row

noncomputable section

open Real Matrix Plane Chance Numerics

variable {S I X : Type*} [Fintype S] [Fintype I] [Fintype X] [DecidableEq S] [DecidableEq I] [DecidableEq X]

theorem psd_bond (M : Mix.Num.Facts) {i v : ℕ} (hi : i < cp_ni) (hv : v < 2) (e : S → ℕ × ℕ) (g : S → ℝ) :
    (of fun s t => g s * Mix.bond i (2 * v) (e s) (e t) * g t).PosSemidef := by
  obtain ⟨hk, hc⟩ := M.2.1 i hi
  --> hk : cp_node i < cp_nn;  hc : ∀ t < 2, cp_cap i t < cp_nc
  have y u hu (x : S → ℕ) := psd_comp (Mix.Y_psd M hk (hc u hu) hv) fun s => ⟨_, (x s).mod_lt (Mix.dim_pos M _ _ v (by omega))⟩
  --> y : ∀ u < 2, ∀ (x : S → ℕ), (of fun s t => cp_Y (cp_node i) (cp_cap i u) (2 * v) ↑⟨x s % cp_q (cp_cap i u) v, ⋯⟩ ↑⟨x t % cp_q (cp_cap i u) v, ⋯⟩).PosSemidef
  convert psd_mul (psd_mul (y 0 two_pos (e · |>.1)) (y 1 one_lt_two (e · |>.2)))
    (psd_of_gram (fun (_ : Unit) s => if Mix.Live i v (e s) then g s else 0) fun _ _ => rfl) using 4 with s t
  --> s t : S
  --> ⊢ … = cp_Y (cp_node i) (cp_cap i 0) (2 * v) ↑⟨(e s).1 % cp_q (cp_cap i 0) v, ⋯⟩ ↑⟨(e t).1 % cp_q (cp_cap i 0) v, ⋯⟩ * cp_Y (cp_node i) (cp_cap i 1) (2 * v) ↑⟨(e s).2 % cp_q (cp_cap i 1) v, ⋯⟩ ↑⟨(e t).2 % cp_q (cp_cap i 1) v, ⋯⟩ * ∑ k, (if Mix.Live i v (e s) then g s else 0) * if Mix.Live i v (e t) then g t else 0
  rw [Mix.bond, show 2 * v / 2 = v by omega, show (4 - 2 * v) % 4 / 2 = v by omega, Fintype.sum_unique, ite_zero_mul_ite_zero]
  --> ⊢ (g s * if Mix.Live i v (e s) ∧ Mix.Live i v (e t) then cp_Y (cp_node i) (cp_cap i 0) (2 * v) (e s).1 (e t).1 * cp_Y (cp_node i) (cp_cap i 1) (2 * v) (e s).2 (e t).2 else 0) * g t = … * if Mix.Live i v (e s) ∧ Mix.Live i v (e t) then g s * g t else 0
  split_ifs with h
  --> h : Mix.Live i v (e s) ∧ Mix.Live i v (e t)  ⊢ g s * (… * …) * g t = … * (g s * g t)
  · simp only [Nat.mod_eq_of_lt, h.1.1, h.1.2.1, h.2.1, h.2.2.1]
    --> ⊢ … = cp_Y (cp_node i) (cp_cap i 0) (2 * v) (e s).1 (e t).1 * cp_Y (cp_node i) (cp_cap i 1) (2 * v) (e s).2 (e t).2 * (g s * g t)
    ring
  --> h : ¬(Mix.Live i v (e s) ∧ Mix.Live i v (e t))  ⊢ g s * 0 * g t = … * 0
  · simp

namespace Trial

variable {T : Trial S I X} {P : Plan S I X} {w : Fin 4} {L R : Matrix X X ℝ}

theorem K_psd (hw : bar w = w) (p : (of (T.B w)).PosSemidef) : (T.K w).PosSemidef :=
  psd_mul (psd_comp p _) (psd_of_gram (stack (T.e w))ᵀ fun _ _ => by rw [H, hw]; /-> ⊢ (T.e w x✝¹.2 * (T.e w x✝.2)ᵀ) x✝¹.1 x✝.1 = ∑ k, (stack (T.e w))ᵀ k x✝¹ * (stack (T.e w))ᵀ k x✝ -/ rfl)

theorem ip_eq_heavy (D : X → ℝ) (l : L.IsSymm) (r : R.IsSymm) : ip L R = heavy D L R + ip L (masked D R) := by
  have e := Finset.sum_comm (s := .univ) (t := .univ) (f := fun a b => D a * L a b * R a b)
  --> e : ∑ x, ∑ y, D x * L x y * R x y = ∑ y, ∑ x, D x * L x y * R x y
  rw [← sub_eq_zero] at e ⊢
  --> e : ∑ x, ∑ y, D x * L x y * R x y - ∑ y, ∑ x, D x * L x y * R x y = 0
  --> ⊢ ip L R - (heavy D L R + ip L (masked D R)) = 0
  simp only [← e, ip, heavy, masked, of_apply, Finset.mul_sum, ← Finset.sum_add_distrib, ← Finset.sum_sub_distrib]
  --> ⊢ ∑ x, ∑ x_1, (L x x_1 * R x x_1 - ((1 - D x) * (L x_1 x * ((1 + D x_1) * R x_1 x)) + L x x_1 * (D x * R x x_1 * D x_1))) = ∑ x, ∑ x_1, (D x * L x x_1 * R x x_1 - D x_1 * L x_1 x * R x_1 x)
  exact Finset.sum_congr rfl fun a _ => Finset.sum_congr rfl fun b _ => by rw [l.apply a, r.apply a]; /-> a : X;  x✝¹ : a ∈ Finset.univ;  b : X;  x✝ : b ∈ Finset.univ  ⊢ L a b * R a b - ((1 - D a) * (L a b * ((1 + D b) * R a b)) + L a b * (D a * R a b * D b)) = D a * L a b * R a b - D b * L a b * R a b -/ ring

theorem ip_masked_nonneg (D : X → ℝ) (l : L.PosSemidef) (r : R.PosSemidef) : 0 ≤ ip L (masked D R) := by
  obtain ⟨U, e⟩ := gram_of_psd (B := L) l
  --> U : X → X → ℝ;  e : ∀ (s t : X), L s t = ∑ k, U k s * U k t
  refine (Fintype.sum_nonneg fun k => r.dotProduct_mulVec_nonneg (U k * D)).trans_eq ?_
  --> ⊢ ∑ i, star (U i * D) ⬝ᵥ R *ᵥ (U i * D) = ip L (masked D R)
  simp only [ip, masked, dotProduct, mulVec, Finset.mul_sum, Finset.sum_mul, e, of_apply, star_trivial, Pi.mul_apply]
  --> ⊢ ∑ i, ∑ x, ∑ i_1, U i x * D x * (R x i_1 * (U i i_1 * D i_1)) = ∑ x, ∑ b, ∑ i, U i x * U i b * (D x * R x b * D b)
  rw [← Finset.sum_comm_cycle]
  --> ⊢ ∑ x, ∑ y, ∑ z, U z x * D x * (R x y * (U z y * D y)) = ∑ x, ∑ b, ∑ i, U i x * U i b * (D x * R x b * D b)
  congr! 3
  --> x✝² : X;  a✝² : x✝² ∈ Finset.univ;  x✝¹ : X;  a✝¹ : x✝¹ ∈ Finset.univ;  x✝ : X;  a✝ : x✝ ∈ Finset.univ
  --> ⊢ U x✝ x✝² * D x✝² * (R x✝² x✝¹ * (U x✝ x✝¹ * D x✝¹)) = U x✝ x✝² * U x✝ x✝¹ * (D x✝² * R x✝² x✝¹ * D x✝¹)
  ring

theorem Fits.boost (F : T.Fits P) (w : Fin 4) : fro (T.Nr P w) ≤ fro (T.boosted P w) ∧
    fro (masked (P.E w) (T.Nr P w)) ≤ fro (diagonal (P.E w) * T.boosted P w) / (1 + P.boost) ^ 2 := by
  rw [le_div_iff₀ (by positivity)]
  --> ⊢ … ∧ fro (masked (P.E w) (T.Nr P w)) * (1 + ↑P.boost) ^ 2 ≤ …
  simp only [fro, boosted, masked, of_apply, mul_diagonal, diagonal_mul, Finset.sum_mul, mul_pow]
  --> ⊢ ∑ a, ∑ b, T.Nr P w a b ^ 2 ≤ ∑ x, ∑ x_1, T.Nr P w x x_1 ^ 2 * (1 + ↑P.boost * P.E w x_1) ^ 2 ∧ ∑ x, ∑ i, P.E w x ^ 2 * T.Nr P w x i ^ 2 * P.E w i ^ 2 * (1 + ↑P.boost) ^ 2 ≤ ∑ x, ∑ x_1, P.E w x ^ 2 * (T.Nr P w x x_1 ^ 2 * (1 + ↑P.boost * P.E w x_1) ^ 2)
  constructor <;> gcongr 2 with a _ b <;> obtain c | c := F.mask w b <;> simp [c, mul_assoc]
  --> a : I × S;  a✝¹ : a ∈ Finset.univ;  b : I × S;  a✝ : b ∈ Finset.univ;  c : P.E w b = 1
  --> ⊢ T.Nr P w a b ^ 2 ≤ T.Nr P w a b ^ 2 * (1 + ↑P.boost) ^ 2
  exacts [le_mul_of_one_le_right (sq_nonneg _) (one_le_pow₀ (by simp)), by positivity]

namespace Valid

variable (h : T.Valid) (odd : w = 1 ∨ w = 3)
include odd

theorem odd_eq : bar (turn w) = turn w ∧ bar (turn (bar w)) = turn (bar w) := by obtain rfl | rfl := odd <;> decide

include h

theorem V_symm : (T.V w)ᵀ = T.V w := by simp [V, M, Q, odd_eq odd, h.A_transpose, h.K_transpose, mul_assoc]

theorem fro_Nr (F : T.Fits P) : fro (T.Nr P w) = T.gram P w + fro (masked (P.E w) (T.Nr P w)) := by
  have s : (T.Nr P w)ᵀ = T.Nr P w := by simp [Nr, h.V_symm odd, odd_eq odd, byRow, mul_assoc]
  rw [fro_eq, ip_eq_heavy (P.E w) s s]
  --> ⊢ heavy (P.E w) (T.Nr P w) (T.Nr P w) + ip (T.Nr P w) (masked (P.E w) (T.Nr P w)) = …
  refine congrArg _ (Finset.sum_congr rfl fun a _ => Finset.sum_congr rfl fun b _ => ?_)
  --> a : I × S;  x✝¹ : a ∈ Finset.univ;  b : I × S;  x✝ : b ∈ Finset.univ
  --> ⊢ T.Nr P w a b * masked (P.E w) (T.Nr P w) a b = masked (P.E w) (T.Nr P w) a b ^ 2
  obtain c | c := F.mask w a <;> obtain d | d := F.mask w b <;> simp [masked, c, d, sq]

theorem plaq_near (F : T.Fits P) (p : ∀ w, bar w = w → (of (T.B w)).PosSemidef) :
    -fro (T.Ng P w) ≤ T.plaq - T.peeled P w ∧ T.plaq - T.peeled P w ≤ fro (masked (P.E P.corner) (T.Nr P w)) / 4 + fro (T.Ng P w) := by
  have e := odd_eq odd
  --> e : bar (turn w) = turn w ∧ bar (turn (bar w)) = turn (bar w)
  have k {w} (e : bar w = w) (G : Matrix (I × S) (I × S) ℝ) := (K_psd e (p w e)).mul_mul_conjTranspose_same G
  --> k : ∀ {w : Fin 4}, bar w = w → ∀ (G : Matrix (I × S) (I × S) ℝ), (G * T.K w * Gᴴ).PosSemidef
  have r : (T.A w * T.Q (turn w)).PosSemidef := by simpa [Q, e, h.A_transpose, mul_assoc] using k e.1 (T.A w)
  have l : (T.V w + T.x w * (T.x w)ᵀ).PosSemidef := by simpa [V, M, Q, e, h.A_transpose, h.K_transpose, mul_assoc] using k e.2 (T.Q w)
  have q : T.plaq = ip (T.V w) (T.A w * T.Q (turn w)) + T.bond (turn w) := by
    simp [← h.ip_res2 w, h.L_mul_C, h.ip_A_mul_L, h.bond_eq, ip_comm (_ - _), ← ip_add, V]
  have : T.A w * T.Q (turn w) = of fun a b => T.B (turn w) a.2 b.2 * (T.x w * (T.x w)ᵀ) a b := by
    rw [h.Q_eq, x, A, blockDiagonal_mul_blocks, blockDiagonal_mul_stack]
    --> ⊢ (blocks (T.B (turn w)) fun s t => T.a w s * (T.H (turn w) s t * T.a (bar (turn w)) t)) = of fun a b => T.B (turn w) a.2 b.2 * ((stack fun s => T.a w s * T.e (turn w) s) * (stack fun s => T.a w s * T.e (turn w) s)ᵀ) a b
    change _ = blocks _ fun s t => T.a w s * T.e _ s * (T.a w t * T.e _ t)ᵀ
    --> ⊢ … = blocks (T.B (turn w)) fun s t => T.a w s * T.e (turn w) s * (T.a w t * T.e (turn w) t)ᵀ
    simp [H, e, h.a_turn, Matrix.mul_assoc]
  rw [q, ip_eq_heavy P.D (h.V_symm odd) (psd_transpose r), add_right_comm, peeled, add_sub_cancel_left, neg_le_iff_add_nonneg]
  --> ⊢ 0 ≤ ip (T.V w) (masked P.D (T.A w * T.Q (turn w))) + fro (T.Ng P w) ∧ ip (T.V w) (masked P.D (T.A w * T.Q (turn w))) ≤ …
  refine ⟨(ip_masked_nonneg P.D l r).trans ?_, ?_⟩
  --> ⊢ ip (T.V w + T.x w * (T.x w)ᵀ) (masked P.D (T.A w * T.Q (turn w))) ≤ …
  all_goals
    simp only [Nr, Ng, masked, e, this, ip, fro, byRow, mul_diagonal, diagonal_mul, Finset.sum_div, ← Finset.sum_add_distrib, of_apply, Matrix.add_apply]
    gcongr with a _ b
    have l := e.1 ▸ F.p_le (turn w) a.2 b.2
    have z : 0 ≤ T.B (turn w) a.2 b.2 := h.B_nonneg ..
    generalize (T.x w * (T.x w)ᵀ) a b = x, T.V w a b = v
    obtain c | c := F.nested a <;> obtain d | d := F.nested b <;> simp only [c, d, zero_mul, mul_zero] <;> try positivity
  --> a : I × S;  a✝¹ : a ∈ Finset.univ;  b : I × S;  a✝ : b ∈ Finset.univ
  --> l : T.B (turn w) a.2 b.2 ≤ (P.p (turn w) a.2 * P.p (turn w) b.2) ^ 2;  z : 0 ≤ T.B (turn w) a.2 b.2
  --> x v : ℝ;  c : P.D a = 1 ∧ P.E P.corner a = 1;  d : P.D b = 1 ∧ P.E P.corner b = 1
  --> ⊢ (v + x) * (1 * (T.B (turn w) a.2 b.2 * x) * 1) ≤ v * (1 * (T.B (turn w) a.2 b.2 * x) * 1) + (1 * (P.p (turn w) a.2 * x * P.p (turn w) b.2) * 1) ^ 2
  · linear_combination x ^ 2 * l
  --> a : I × S;  a✝¹ : a ∈ Finset.univ;  b : I × S;  a✝ : b ∈ Finset.univ
  --> l : T.B (turn w) a.2 b.2 ≤ (P.p (turn w) a.2 * P.p (turn w) b.2) ^ 2;  z : 0 ≤ T.B (turn w) a.2 b.2
  --> x v : ℝ;  c : P.D a = 1 ∧ P.E P.corner a = 1;  d : P.D b = 1 ∧ P.E P.corner b = 1
  --> ⊢ v * (1 * (T.B (turn w) a.2 b.2 * x) * 1) ≤ (1 * (P.p (turn w) a.2 * v * P.p (turn w) b.2) * 1) ^ 2 / 4 + (1 * (P.p (turn w) a.2 * x * P.p (turn w) b.2) * 1) ^ 2
  · linear_combination (v ^ 2 / 4 + x ^ 2) * l + (v / 2 - x) ^ 2 * z

end Valid

end Trial

end

end BC.Row
end

section -- BC.Row.Claims
/-! What RUN and SEED prove. From these, `BC.Row.totals` in Main.lean proves `Mix.Totals`. -/

namespace BC.Row

open Real Chance Numerics

/-- The least numbers of batches and the thresholds are data. -/
noncomputable def plan {S I X : Type} (i : ℕ) (L : Layout S I X) : Plan S I X := ⟨L, 0 < cp_weight i, rw_boost i, rw_k i, rw_t i⟩

/-- The trace `x` is tested against a shipped trace `y`, which is close to `z`. -/
def Close (Q : Set Draw) (i n : ℕ) (x z : ℝ) : Prop := ∃ y, |y - z| ≤ rw_v i (2 + n) ∧ Tested Q (rw_t i 11 n) (x - y)

/-- Instance `i` has a trial state whose traces add up to `v`, and which passes its tests on `Q`, or on `R` for those that share V1's coins. -/
inductive Certifies (Q R : Set Draw) (i : ℕ) (v : ℝ) : Prop
  | mk {S I X : Type} [Fintype S] [Fintype I] [Fintype X] [DecidableEq S] [DecidableEq I] [DecidableEq X] (T : Trial S I X) (L)
    (valid : T.Valid) (fits : T.Fits (plan i L)) (model : ∀ a b, T.Z a b = Mix.Zi i a b * exp (-(a * b) * cp_f i))
    (psd : ∀ w, bar w = w → (Matrix.of (T.B w)).PosSemidef) (lin : T.estimate (plan i L) (rw_gram i) + T.squares (plan i L) (rw_gram i) = v)
    (tiny : ∃ y, |y| ≤ 1.5e-11 ∧ Tested R 3e-23 (T.squares (plan i L) (rw_gram i) - y))
    (spread : ∀ w, bar w = w → T.spread w ≤ rw_v i 4) (site : ∀ w, bar w = w → Close Q i 0 (T.site w) (rw_z i))
    (bond : Close Q i 0 (T.bond 1) (rw_z i)) (rough : 0 < cp_weight i → Close Q i 1 T.rough 0) (tests : ∀ d ∈ Q, T.Tests (plan i L) d)

/-- RUN proves this. -/
def Claims : Prop := ∃ (Q : Set Draw) (v : ℕ → ℝ), (1 : ℝ) / 10 ^ 9 < law.real Q ∧ (∀ i < cp_ni, Certifies ((part · i) '' Q) ((part · cp_ni) '' Q) i (v i)) ∧
  ∀ g < cp_ng, ∃ y ≤ rw_sum g,
    Tested ((part · cp_ni) '' Q) (rw_sums g 3) (∑ i ∈ Finset.range cp_ni with cp_group i = g, cp_weight i / rw_z i * v i - y)

/-- SEED proves this. -/
def Seeds : Prop := ∀ i < cp_ni, 0 < cp_weight i → ∀ j < 2,
  Mix.Zi i (rw_step i j 0) (rw_step i j 1) ≤ exp (rw_step i j 0 * rw_step i j 1 * (cp_f i + rw_u i j 1))

/-- For `model`. -/
theorem Zc_gauge {S T : Type*} [Fintype S] [Fintype T] (A : S → S → ℝ) (V : S → T → ℝ) (B : T → T → ℝ) {g₀ g₁ : S → ℝ} {g₂ g₃ : T → ℝ} {f : ℝ}
    (h : ∀ s t, (g₀ s * g₁ s * (g₂ t * g₃ t)) ^ 2 = exp (-f)) (a b : ℕ) :
    Zc (fun s t => g₀ s * A s t * g₀ t) (fun s t => g₁ s * V s t * g₃ t) (fun s t => g₂ s * B s t * g₂ t) a b = Zc A V B a b * exp (-(a * b) * f) := by
  simp only [Zc, Finset.sum_mul]
  refine Finset.sum_congr rfl fun σ _ => Finset.sum_congr rfl fun τ _ => ?_
  --> σ : Fin a → Fin b → S;  x✝¹ : σ ∈ Finset.univ;  τ : Fin a → Fin b → T;  x✝ : τ ∈ Finset.univ
  --> ⊢ (long)
  rw [show exp (-(a * b) * f) = ∏ i, ∏ j, (g₀ (σ i j) * g₁ (σ i j) * (g₂ (τ i j) * g₃ (τ i j))) ^ 2 by
    simp only [h]; /-> ⊢ rexp (-(↑a * ↑b) * f) = ∏ x, ∏ x, rexp (-f) -/ simp [← exp_nat_mul, mul_assoc]]
  simp only [Finset.prod_mul_distrib, Finset.prod_pow, fun i => Equiv.prod_comp (finRotate b) fun j => g₀ (σ i j),
    fun i => Equiv.prod_comp (finRotate b) fun j => g₂ (τ i j), Equiv.prod_comp (finRotate a) fun i => ∏ j, g₁ (σ i j)]
  ring

end BC.Row
end

section -- BC.Row.Bounds
/-! The error of Baxter's formula for the free energy is quadratic in the residuals. -/

namespace BC.Row

noncomputable section

open Real Matrix Plane

variable {S I J X Y : Type*} [Fintype S] [Fintype I] [Fintype J] [Fintype X] [Fintype Y] [DecidableEq S] [DecidableEq I] [DecidableEq X]
  {seed τ θ γ g κ z e e1 e2 e3 : ℝ} {k n : ℕ}

/-- `θ` and `g` are the gaps of the strips and of the ring, and `γ` and `κ` the factors that Temple's inequality loses. -/
def Const (seed τ θ γ g κ : ℝ) : Prop :=
  0 ≤ seed ∧ 0 ≤ θ ∧ θ ≤ 0.77 ∧ 1.001 ≤ γ * (1 - θ) ∧ 1.0001 + τ ^ 2 ≤ (1 - 4 * seed) * (0.9999 + θ ^ 4) ∧
    0 ≤ γ ∧ γ ≤ 4.5 ∧ 0 ≤ g ∧ g ≤ exp (-(200 * seed)) * 0.9 ∧ 1.001 ≤ κ * (1 - g)

def Small (P : Matrix J Y ℝ) (z e : ℝ) : Prop := 0 < z ∧ 1e-40 ≤ e ∧ e ≤ 1e-10 ∧ fro P ≤ e * (0.9999 * z)

theorem Small.near {P Q : Matrix J Y ℝ} (h : Small (Q - P) z e) (hP : 0.9999 * z ≤ fro P) : Near (fro P) (ip P Q) (fro Q) e := by
  obtain ⟨hz, e0, e1, h⟩ := h
  --> hz : 0 < z;  e0 : 1e-40 ≤ e;  e1 : e ≤ 1e-10;  h : fro (Q - P) ≤ e * (0.9999 * z)
  rw [fro_sub, ip_comm] at h
  --> h : fro Q - 2 * ip P Q + fro P ≤ e * (0.9999 * z)
  exact ⟨by linarith, ip_sq_le P Q, h.trans (mul_le_mul_of_nonneg_left hP (by linarith)), e1⟩

set_option exponentiation.threshold 400 in
theorem Const.trace_le (K : Const seed τ θ γ g κ) {Φ : Matrix I I ℝ} {m0 m1 : ℝ} (h : Fixes Φ m0 m1 e) (he : 1e-40 ≤ e) (hk : 100 ≤ k)
    (h4 : (Φ ^ 4).trace ≤ exp (4 * seed) * (1.0001 + τ ^ 2)) :
    (Φ ^ (4 * k)).trace ≤ exp ((4 * k : ℕ) * (log m1 - log m0 + (γ * e - (m1 / m0 - 1) ^ 2))) := by
  obtain ⟨-, θ0, θ1, hγ, hτ, -⟩ := K
  --> θ0 : 0 ≤ θ;  θ1 : θ ≤ 0.77;  hγ : 1.001 ≤ γ * (1 - θ)
  --> hτ : 1.0001 + τ ^ 2 ≤ (1 - 4 * seed) * (0.9999 + θ ^ 4)
  refine h.trace_le ?_ θ0 (by linarith) hγ (by omega) ?_
  --> ⊢ (Φ ^ 4).trace ≤ 0.9999 + θ ^ 4
  · grw [h4, hτ, one_sub_le_exp_neg, exp_neg, mul_inv_cancel_left₀ (exp_ne_zero _)]
  --> ⊢ θ ^ (4 * k) ≤ 1e-4 * e
  · grw [pow_le_pow_of_le_one θ0 (by linarith) (show 400 ≤ 4 * k by omega), θ1, ← he]
    --> ⊢ 0.77 ^ 400 ≤ 1e-4 * 1e-40
    norm_num

theorem fixes_chan {B : S → S → ℝ} {H : S → S → Matrix I I ℝ} (hB : 0 ≤ B) (hs : flip B = B) (hH : Mirrored H) (p : S → Matrix I Y ℝ) {P Q m0 m1}
    (hP : blockDiagonal p = P) (hQ : blockDiagonal (extend B H p) = Q) (h0 : fro (P * Pᵀ) = m0) (h1 : ip (P * Pᵀ) (Q * Qᵀ) = m1)
    (h : Near m0 m1 (fro (Q * Qᵀ)) e) : Fixes (chan B H H) m0 m1 e :=
  ⟨hH.chan hH hs, glue p p, by simpa only [chan_mulVec hB, glue_dot, hP, hQ, ← fro_eq] using ⟨h0, h1, h⟩⟩

namespace Trial

variable (T : Trial S I X) (w : Fin 4)

def φ (n : ℕ) := state (T.B w) (T.H w) n

def step (n : ℕ) := half (T.B w) (T.B (turn w)) (T.B (turn (bar (turn w)))) n

def η : ℝ := T.bond w / T.site w - 1

/-- What the lower bound needs, for `w = 0, 2`. -/
def Below (τ e1 : ℝ) : Prop := T.spread w ≤ 0.9999 + τ ∧ Small (T.res1 w) (T.site w) e1

/-- What the upper bound needs too. -/
def Above (e2 e3 : ℝ) : Prop :=
  T.η (turn w) ^ 2 ≤ 1e-10 ∧ Small (T.res2 (turn w)) (T.site w) e2 ∧ Small (T.res3 w) (T.site w) e3

namespace Valid

variable {T w} (h : T.Valid)
include h

theorem near1 (r : Small (T.res1 w) (T.site w) e) : Near (T.site w) (T.bond w) (fro (T.L w * (T.L w)ᵀ)) e :=
  h.ip_res1 w ▸ r.near (mul_le_of_le_one_left r.1.le (by norm_num))

theorem near_turn (p : 0 < T.site w) (r : T.η (turn w) ^ 2 ≤ 1e-10) :
    Near (T.site w) (T.bond (turn w)) (T.bond (turn w) ^ 2 / T.site w) (T.η (turn w) ^ 2) :=
  ⟨p, (mul_div_cancel₀ _ p.ne').ge, le_of_eq (by rw [η, h.site_turn]; field_simp; ring), r⟩

theorem near2 (r1 : Small (T.res1 w) (T.site w) e1) (r : Small (T.res2 (turn w)) (T.site w) e) :
    Near (T.bond w) T.plaq (fro (T.L (turn w) * T.C (turn w))) e := by
  have := r.near
  --> this : 0.9999 * T.site w ≤ fro (T.A (turn w) * T.L (turn (turn w))) → Near (fro (T.A (turn w) * T.L (turn (turn w)))) (ip (T.A (turn w) * T.L (turn (turn w))) (T.L (turn w) * T.C (turn w))) (fro (T.L (turn w) * T.C (turn w))) e
  rw [h.ip_res2, turn_turn] at this
  --> this : 0.9999 * T.site w ≤ fro (T.A (turn w) * T.L w) → Near (fro (T.A (turn w) * T.L w)) T.plaq (fro (T.L (turn w) * T.C (turn w))) e
  exact this (le_trans (by linarith [r.1]) (h.near1 r1).close.1)

theorem step_mulVec : T.step w n *ᵥ T.φ (turn (bar (turn w))) n = state (T.B w) (T.N w) n := half_mulVec (h.B_nonneg _) (h.B_nonneg _) _

theorem step_transpose : (T.step 0 n)ᵀ = T.step 2 n := by rw [step, half_transpose, h.B_bar]; /-> ⊢ half (T.B (turn (bar (turn 0)))) (T.B (bar (turn 0))) (T.B 0) n = T.step 2 n -/ rfl

section

variable (hw : bar w = w)
include hw

theorem singular (n : ℕ) : Singular (T.step w n) (T.Z · n) := by
  obtain rfl | rfl := (by decide : ∀ w, bar w = w → w = 0 ∨ w = 2) w hw
  --> hw : bar 0 = 0  ⊢ Singular (T.step 0 n) fun x => T.Z x n
  exacts [h.weights.singular n, h.step_transpose ▸ (h.weights.singular n).transpose]

theorem B_symm : flip (T.B w) = T.B w := by rw [h.B_bar, hw]

theorem fixes1 (r : Small (T.res1 w) (T.site w) e) : Fixes (chan (T.B w) (T.H w) (T.H w)) (T.site w) (T.bond w) e :=
  fixes_chan (h.B_nonneg w) (h.B_symm hw) (h.mirrored_H hw) (T.a w) rfl (by rw [L, l, hw]) rfl (h.ip_res1 w) (h.near1 r)

theorem trace_four (r : T.Below w τ e) : (chan (T.B w) (T.H w) (T.H w) ^ 4).trace ≤ 1.0001 + τ ^ 2 := by
  have hf : T.H w = fun s t => T.e w s * (T.e w t)ᵀ := by unfold H; /-> ⊢ (fun s t => T.e w s * (T.e (bar w) t)ᵀ) = fun s t => T.e w s * (T.e w t)ᵀ -/ rw [hw]
  refine (h.fixes1 hw r.2).trace_four (le_trans ?_ r.1)
  --> ⊢ (chan (T.B w) (T.H w) (T.H w) ^ 2).trace ≤ T.spread w
  rw [spread, hf]
  --> ⊢ ((chan (T.B w) (fun s t => T.e w s * (T.e w t)ᵀ) fun s t => T.e w s * (T.e w t)ᵀ) ^ 2).trace ≤ ∑ s, ∑ t, T.B w s t ^ 2 * (fro ((fun s t => T.e w s * (T.e w t)ᵀ) s s) * fro ((fun s t => T.e w s * (T.e w t)ᵀ) t t))
  exact trace_chan_sq _ (h.B_symm hw)

theorem norm1 (K : Const seed τ θ γ g κ) (r : T.Below w τ e) (hk : 100 ≤ k) :
    T.φ w (4 * k) ⬝ᵥ T.φ w (4 * k) ≤ exp ((4 * k : ℕ) * (log (T.bond w) - log (T.site w) + (γ * e - T.η w ^ 2))) :=
  (state_dot (h.B_nonneg w) _ _ (by omega)).trans_le (K.trace_le (h.fixes1 hw r.2) r.2.2.1 hk
    ((h.trace_four hw r).trans (le_mul_of_one_le_left (by positivity) (one_le_exp (by linarith [K.1])))))

theorem norm2 (hp : 0 < T.plaq) (hn : 0 < n) (he : Even n) :
    exp (n * (log T.plaq - log (T.bond (turn w)))) ≤ T.φ w n ⬝ᵥ T.step w n *ᵥ T.φ (turn (bar (turn w))) n := by
  rw [h.step_mulVec, φ, state_dot (h.B_nonneg w) _ _ hn]
  --> ⊢ rexp (↑n * (log T.plaq - log (T.bond (turn w)))) ≤ (chan (T.B w) (T.H w) (T.N w) ^ n).trace
  have := le_trace_pow (k := n) (v := glue (T.a w) fun t => (T.l (turn w) t)ᵀ) ((h.mirrored_H hw).chan (h.mirrored_N hw) (h.B_symm hw))
  rw [chan_mulVec (h.B_nonneg w), h.extend_N hw, glue_dot, glue_dot, ← blockDiagonal_transpose, ← C, h.C_transpose, turn_turn, transpose_transpose,
    show extend _ _ _ = T.l w by rw [l, hw], ← L, ← L, ← A, h.ip_res2, ← fro_eq] at this
  --> this : 0 < fro (T.A w * T.L (turn w)) → 0 < T.plaq → Even n → rexp (↑n * (log T.plaq - log (fro (T.A w * T.L (turn w))))) ≤ (chan (T.B w) (T.H w) (T.N w) ^ n).trace
  rw [bond, turn_turn]
  --> ⊢ rexp (↑n * (log T.plaq - log (fro (T.A w * T.L (turn w))))) ≤ (chan (T.B w) (T.H w) (T.N w) ^ n).trace
  exact this (pos_of_mul_pos_left ((sq_pos_of_pos hp).trans_le (h.ip_res2 w ▸ ip_sq_le _ _)) (fro_nonneg _)) hp he

theorem norm3 (K : Const seed τ θ γ g κ) (r1 : T.Below w τ e1) (r' : T.Below (turn (bar (turn w))) τ e) (r : T.Above w e2 e3)
    (hs : rate (T.Z · 4) ≤ 4 * seed) : (T.step w 400 *ᵥ T.φ (turn (bar (turn w))) 400) ⬝ᵥ T.step w 400 *ᵥ T.φ (turn (bar (turn w))) 400 ≤
      exp (400 * (2 * log T.plaq - 2 * log (T.bond (turn w)) - log (T.bond w) + log (T.site w) + 1.0001 * e2 + γ * e3)) := by
  have n1 := h.near_turn r1.2.1 r.1
  --> n1 : Near (T.site w) (T.bond (turn w)) (T.bond (turn w) ^ 2 / T.site w) (T.η (turn w) ^ 2)
  have cs := h.ip_res1 (turn w) ▸ ip_sq_le _ _
  --> cs : T.bond (turn w) ^ 2 ≤ fro (T.A (turn w) * (T.A (turn w))ᵀ) * fro (T.L (turn w) * (T.L (turn w))ᵀ)
  rw [← site, h.site_turn, fro_mul, transpose_transpose, ← fro_eq, ← div_le_iff₀' n1.pos] at cs
  --> cs : T.bond (turn w) ^ 2 / T.site w ≤ fro ((T.L (turn w))ᵀ * T.L (turn w))
  have n3 := r.2.2.near (by linarith [n1.le₂, n1.pos])
  --> n3 : Near (fro ((T.L (turn w))ᵀ * T.L (turn w))) (ip ((T.L (turn w))ᵀ * T.L (turn w)) ((T.C w)ᵀ * T.C w)) (fro ((T.C w)ᵀ * T.C w)) e3
  have e : (T.C w)ᵀ * T.C w = T.C (turn w) * (T.C (turn w))ᵀ := by simp only [h.C_transpose, turn_turn]
  rw [e, ← fro_mul] at n3
  --> n3 : Near … (fro (T.L (turn w) * T.C (turn w))) (fro (T.C (turn w) * (T.C (turn w))ᵀ)) e3
  rw [h.step_mulVec, state_dot (h.B_nonneg w) _ _ (by omega)]
  --> ⊢ (chan (T.B w) (T.N w) (T.N w) ^ 400).trace ≤ …
  refine (K.trace_le (k := 100) (fixes_chan (h.B_nonneg w) (h.B_symm hw) (h.mirrored_N hw) _ (blockDiagonal_transpose (T.l (turn w))).symm
    (congrArg _ (h.extend_N hw)) rfl (fro_mul ..).symm n3) r.2.2.2.1 le_rfl ?_).trans (exp_le_exp.2 ?_)
  --> ⊢ (chan (T.B w) (T.N w) (T.N w) ^ 4).trace ≤ rexp (4 * seed) * (1.0001 + τ ^ 2)
  · grw [← state_dot (h.B_nonneg w) _ _ four_pos, ← h.step_mulVec, ← transpose_transpose (T.step w 4), (h.singular hw 4).transpose.norm_le,
      φ, state_dot (h.B_nonneg _) _ _ four_pos, h.trace_four (by simp [hw]) r', hs]
  --> ⊢ ↑(4 * 100) * (log (fro (blockDiagonal (T.l (turn w)) * blockDiagonal (T.m (turn w)))) - log (fro ((blockDiagonal (T.l (turn w)))ᵀ * (blockDiagonal (T.l (turn w)))ᵀᵀ)) + (γ * e3 - (fro (blockDiagonal (T.l (turn w)) * blockDiagonal (T.m (turn w))) / fro ((blockDiagonal (T.l (turn w)))ᵀ * (blockDiagonal (T.l (turn w)))ᵀᵀ) - 1) ^ 2)) ≤ 400 * …
  · push_cast
    grw [← sq_nonneg, ← L, ← C, transpose_transpose]
    --> ⊢ 400 * (log (fro (T.L (turn w) * T.C (turn w))) - log (fro ((T.L (turn w))ᵀ * T.L (turn w))) + (γ * e3 - 0)) ≤ …
    linarith [n1.angle.1, log_le_log n1.pos₂ cs, (h.near2 r1.2 r.2.1).angle.2]

end

variable {e1 e2 e3 : Fin 4 → ℝ} (hZ : Tori T.Z) (K : Const seed τ θ γ g κ) (lo : ∀ w, bar w = w → T.Below w τ (e1 w))
include hZ K lo

theorem le_free (hp : 0 < T.plaq) : T.baxter - γ * (e1 0 + e1 2) + (T.η 0 ^ 2 + T.η 2 ^ 2) ≤ free T.Z := by
  refine hZ.le_free fun b => ⟨4 * (b + 100), by omega, ge_trans ((h.singular (w := 0) rfl _).le_rate
    (h.norm1 rfl K (lo 0 rfl) le_add_self) (h.norm1 rfl K (lo 2 rfl) le_add_self) (h.norm2 rfl hp (by omega) (.mul_right (by decide) _))) ?_⟩
  --> b : ℕ
  --> ⊢ ↑(4 * (b + 100)) * (T.baxter - γ * (e1 0 + e1 2) + (T.η 0 ^ 2 + T.η 2 ^ 2)) ≤ 2 * (↑(4 * (b + 100)) * (log T.plaq - log (T.bond (turn 0)))) - ↑(4 * (b + 100)) * (log (T.bond 0) - log (T.site 0) + (γ * e1 0 - T.η 0 ^ 2)) - ↑(4 * (b + 100)) * (log (T.bond 2) - log (T.site 2) + (γ * e1 2 - T.η 2 ^ 2))
  exact le_of_eq (by rw [baxter, show turn 0 = 1 from rfl]; /-> ⊢ ↑(4 * (b + 100)) * (2 * log T.plaq - 2 * log (T.bond 1) - log (T.bond 0) - log (T.bond 2) + log (T.site 0) + log (T.site 2) - γ * (e1 0 + e1 2) + (T.η 0 ^ 2 + T.η 2 ^ 2)) = 2 * (↑(4 * (b + 100)) * (log T.plaq - log (T.bond 1))) - … - … -/ ring)

variable (hi : ∀ w, bar w = w → T.Above w (e2 w) (e3 w))
include hi

theorem crude : -1e-4 ≤ T.baxter - γ * (e1 0 + e1 2) := by
  have a w hw := (h.near2 (lo w hw).2 (hi w hw).2.1).le_log
  --> a : ∀ (w : Fin 4), bar w = w → -2e-5 ≤ log T.plaq - log (T.bond w)
  have b w hw := (h.near_turn (lo w hw).2.1 (hi w hw).1).log_le
  --> b : ∀ (w : Fin 4), bar w = w → log (T.bond (turn w)) - log (T.site w) ≤ 1e-5
  obtain ⟨-, -, -, -, -, γ0, γ3, -⟩ := K
  --> γ0 : 0 ≤ γ;  γ3 : γ ≤ 4.5
  grw [(lo 0 rfl).2.2.2.1, (lo 2 rfl).2.2.2.1, baxter]
  --> ⊢ -1e-4 ≤ 2 * log T.plaq - 2 * log (T.bond 1) - log (T.bond 0) - log (T.bond 2) + log (T.site 0) + log (T.site 2) - γ * (1e-10 + 1e-10)
  linarith [a 0 rfl, a 2 rfl, show log (T.bond 1) - _ ≤ _ from b 0 rfl, h.bond_bar 1 ▸ show log (T.bond (bar 1)) - _ ≤ _ from b 2 rfl]

theorem free_le {a b : ℕ} (gap : Gapped (T.Z · 400) (g ^ 2)) (ha : 0 < a) (hb : 0 < b) (b4 : b ≤ 4) (hs : T.Z a b ≤ exp (a * b * (seed - 1e-4))) :
    free T.Z ≤ T.baxter + (κ - 1) * γ * (e1 0 + e1 2) + κ * (1.0001 * (e2 0 + e2 2) + γ * (e3 0 + e3 2)) := by
  have hp := (h.near2 (lo 0 rfl).2 (hi 0 rfl).2.1).pos₁
  --> hp : 0 < T.plaq
  have c := h.crude hZ K lo hi
  --> c : -1e-4 ≤ T.baxter - γ * (e1 0 + e1 2)
  have top n (hn : 4 ≤ n) : rate (T.Z · n) ≤ n * (seed - 1e-4) := by
    simpa only [add_sub_cancel] using Bd.rate_le (u := seed - 1e-4 - free T.Z) ⟨hZ, ha, hb, by rwa [add_sub_cancel]⟩ (b4.trans hn)
  have t4 : rate (T.Z · 4) ≤ 4 * seed := (top 4 le_rfl).trans (by norm_num)
  have ⟨_, _, _, _, _, γ0, γ3, g0, g1, hκ⟩ := K
  --> left✝⁴ : 0 ≤ seed;  left✝³ : 0 ≤ θ;  left✝² : θ ≤ 0.77;  left✝¹ : 1.001 ≤ γ * (1 - θ)
  --> left✝ : 1.0001 + τ ^ 2 ≤ (1 - 4 * seed) * (0.9999 + θ ^ 4);  γ0 : 0 ≤ γ;  γ3 : γ ≤ 4.5;  g0 : 0 ≤ g
  --> g1 : g ≤ rexp (-(200 * seed)) * 0.9;  hκ : 1.001 ≤ κ * (1 - g)
  have y w hw : 400 * (1.0001 * e2 w + γ * (e1 w + e3 w)) ∈ Set.Icc 0 1e-6 :=
    ⟨by grw [← (lo w hw).2.2.1, ← (hi w hw).2.1.2.1, ← (hi w hw).2.2.2.1]; /-> w : Fin 4;  hw : bar w = w  ⊢ 0 ≤ 400 * (1.0001 * 1e-40 + γ * (1e-40 + 1e-40)) -/ positivity,
      by grw [(lo w hw).2.2.2.1, (hi w hw).2.1.2.2.1, (hi w hw).2.2.2.2.1]; /-> w : Fin 4;  hw : bar w = w  ⊢ 400 * (1.0001 * 1e-10 + γ * (1e-10 + 1e-10)) ≤ 1e-6 -/ linarith only [γ3]⟩
  have n1 w (hw : bar w = w) : T.φ w 400 ⬝ᵥ T.φ w 400 ≤ exp ((400 : ℕ) * (log (T.bond w) - log (T.site w) + γ * e1 w)) :=
    (h.norm1 hw K (lo w hw) le_rfl).trans (by grw [← sq_nonneg, sub_zero])
  have n2 := h.norm2 (w := 0) (n := 400) rfl hp (by omega) (by decide)
  --> n2 : rexp (↑400 * (log T.plaq - log (T.bond (turn 0)))) ≤ T.φ 0 400 ⬝ᵥ T.step 0 400 *ᵥ T.φ (turn (bar (turn 0))) 400
  have n3 := h.norm3 (w := 0) rfl K (lo 0 rfl) (lo 2 rfl) (hi 0 rfl) t4
  --> n3 : T.step 0 400 *ᵥ T.φ (turn (bar (turn 0))) 400 ⬝ᵥ T.step 0 400 *ᵥ T.φ (turn (bar (turn 0))) 400 ≤ rexp (400 * (2 * log T.plaq - 2 * log (T.bond (turn 0)) - log (T.bond 0) + log (T.site 0) + 1.0001 * e2 0 + γ * e3 0))
  have n4 := h.norm3 (w := 2) rfl K (lo 2 rfl) (lo 0 rfl) (hi 2 rfl) t4
  --> n4 : T.step 2 400 *ᵥ T.φ (turn (bar (turn 2))) 400 ⬝ᵥ T.step 2 400 *ᵥ T.φ (turn (bar (turn 2))) 400 ≤ rexp (400 * (2 * log T.plaq - 2 * log (T.bond (turn 2)) - log (T.bond 2) + log (T.site 2) + 1.0001 * e2 2 + γ * e3 2))
  rw [← h.step_transpose, show turn (bar (turn 2)) = 0 from rfl] at n4
  --> n4 : (T.step 0 400)ᵀ *ᵥ T.φ 0 400 ⬝ᵥ (T.step 0 400)ᵀ *ᵥ T.φ 0 400 ≤ …
  rw [show turn (bar (turn 0)) = 2 from rfl] at n2 n3
  --> n2 : rexp (↑400 * (log T.plaq - log (T.bond (turn 0)))) ≤ T.φ 0 400 ⬝ᵥ T.step 0 400 *ᵥ T.φ 2 400
  --> n3 : T.step 0 400 *ᵥ T.φ 2 400 ⬝ᵥ T.step 0 400 *ᵥ T.φ 2 400 ≤ …
  refine le_of_mul_le_mul_left (((hZ.le_rate 400).trans ((h.singular (w := 0) rfl 400).rate_le (n1 0 rfl) (n1 2 rfl) n2
    (n3.trans_eq (congrArg exp ?_)) (n4.trans_eq (congrArg exp ?_)) (y 0 rfl).1 (y 2 rfl).1
    (by linarith only [(y 0 rfl).2, (y 2 rfl).2]) gap g0 ?_ hκ)).trans_eq ?_) (by norm_num)
  --> ⊢ 400 * (2 * log T.plaq - 2 * log (T.bond (turn 0)) - log (T.bond 0) + log (T.site 0) + 1.0001 * e2 0 + γ * e3 0) = 2 * (↑400 * (log T.plaq - log (T.bond (turn 0)))) - ↑400 * (log (T.bond 0) - log (T.site 0) + γ * e1 0) + 400 * (1.0001 * e2 0 + γ * (e1 0 + e3 0))
  all_goals push_cast [baxter, show turn 0 = 1 from rfl, show turn 2 = bar 1 from rfl, h.bond_bar] at c ⊢
  --> c : -1e-4 ≤ 2 * log T.plaq - 2 * log (T.bond 1) - log (T.bond 0) - log (T.bond 2) + log (T.site 0) + log (T.site 2) - γ * (e1 0 + e1 2)
  --> ⊢ 400 * (2 * log T.plaq - 2 * log (T.bond 1) - log (T.bond 0) + log (T.site 0) + 1.0001 * e2 0 + γ * e3 0) = 2 * (400 * (log T.plaq - log (T.bond 1))) - 400 * … + …
  any_goals ring1
  --> c : -1e-4 ≤ 2 * log T.plaq - 2 * log (T.bond 1) - log (T.bond 0) - log (T.bond 2) + log (T.site 0) + log (T.site 2) - γ * (e1 0 + e1 2)
  --> ⊢ g * rexp (((rate fun x => T.Z x 400) - (2 * (400 * (log T.plaq - log (T.bond 1))) - 400 * … - 400 * (log (T.bond 2) - log (T.site 2) + γ * e1 2))) / 2) ≤ 0.9
  · grw [g1, mul_right_comm, ← exp_add, top 400 (by omega)]
    --> ⊢ rexp (-(200 * seed) + (↑400 * (seed - 1e-4) - …) / 2) * 0.9 ≤ 0.9
    exact mul_le_of_le_one_left (by norm_num) (exp_le_one_iff.2 (by push_cast; /-> ⊢ -(200 * seed) + (400 * (seed - 1e-4) - …) / 2 ≤ 0 -/ linarith only [c]))

end Valid

end Trial

end

end BC.Row
end

section -- BC.Row.Linear
/-! Baxter's formula, to first order in the traces. An error `δ` in their common scale costs only `δ ^ 2`, whatever the number `N` of cells. -/

namespace BC.Row

open Real

variable {S I X : Type*} [Fintype S] [Fintype I] [Fintype X] [DecidableEq S] [DecidableEq I] [DecidableEq X] {T : Trial S I X}
  {seed τ θ γ g κ z δ q x y σ t Z E : ℝ} {N : ℕ} {e : Fin 4 → ℝ}

theorem tangent_le {r : ℝ} (q0 : 0 < q) (r0 : 0 ≤ r) (N1 : (1 : ℝ) ≤ N) (Z0 : 0 ≤ Z) (h : 0 < x → q * (x ^ N) ^ 2 ≤ Z) :
    q + 2 * N * (r * x - r) - (r - q) ^ 2 / q ≤ Z := by
  rw [sub_le_comm, le_div_iff₀ q0]
  --> ⊢ (q + 2 * ↑N * (r * x - r) - Z) * q ≤ (r - q) ^ 2
  rcases le_or_gt x 0 with c | c
  --> c : x ≤ 0
  · linear_combination q * Z0 + sq_nonneg r + 2 * q * r * ((N : ℝ) * c + N1)
  --> c : 0 < x
  · linear_combination q * h c + sq_nonneg (r - q * x ^ N) + 2 * q * r * one_add_mul_sub_le_pow (a := x) (by linarith) N

theorem abs_le_of_tiny (h : x ^ 2 ≤ 1e-8) : -1e-4 ≤ x ∧ x ≤ 1e-4 := abs_le_of_sq_le_sq' (by linarith) (by norm_num)

theorem linear_low {p : ℝ} (N1 : (1 : ℝ) ≤ N) (hE : (N * E) ^ 2 ≤ 1e-8) (hσ : σ ^ 2 ≤ 1e-8) (hx : x ^ 2 ≤ 1e-8) (hy : y ^ 2 ≤ 1e-8) (Z0 : 0 ≤ Z)
    (h : 0 < p → exp (N * (2 * log p - log (1 + x) - log (1 + y) - E)) ≤ Z) :
    N * ((1 + σ) * (2 * p - 2 - x - y) - E) - 4 * (σ ^ 2 + x ^ 2 + y ^ 2 + (N * E) ^ 2) ≤ Z - 1 := by
  have := abs_le_of_tiny hE; have := abs_le_of_tiny hσ; have := abs_le_of_tiny hx; have := abs_le_of_tiny hy
  --> this✝² : -1e-4 ≤ ↑N * E ∧ ↑N * E ≤ 1e-4;  this✝¹ : -1e-4 ≤ σ ∧ σ ≤ 1e-4;  this✝ : -1e-4 ≤ x ∧ x ≤ 1e-4
  --> this : -1e-4 ≤ y ∧ y ≤ 1e-4
  obtain ⟨m, m0, m1, hm⟩ : ∃ m, 0 < m ∧ m ≤ 1.01 ∧ m = 1 + (x + y) / 2 := ⟨_, by linarith, by linarith, rfl⟩
  have a := tangent_le (q := 1 - N * E) (r := (1 + σ) * m) (x := p / m) (by linarith) (mul_nonneg (by linarith) m0.le) N1 Z0 fun c => by
    --> c : 0 < p / m  ⊢ (1 - ↑N * E) * ((p / m) ^ N) ^ 2 ≤ Z
    have p0 := (div_pos_iff_of_pos_right m0).1 c
    --> p0 : 0 < p
    have : log (1 + x) + log (1 + y) ≤ log (m ^ 2) := by
      rw [← log_mul (by linarith) (by linarith), hm]
      --> ⊢ log ((1 + x) * (1 + y)) ≤ log ((1 + (x + y) / 2) ^ 2)
      exact log_le_log (mul_pos (by linarith) (by linarith)) (by linarith [sq_nonneg (x - y)])
    grw [← h p0, one_sub_le_exp_neg, le_exp_log (_ ^ 2), ← exp_add, exp_le_exp, sub_sub (2 * _), this]
    --> ⊢ -(↑N * E) + log (((p / m) ^ N) ^ 2) ≤ ↑N * (2 * log p - log (m ^ 2) - E)
    simp only [log_pow, log_div p0.ne' m0.ne']
    --> ⊢ -(↑N * E) + ↑2 * (↑N * (log p - log m)) ≤ ↑N * (2 * log p - ↑2 * log m - E)
    exact le_of_eq (by push_cast; /-> ⊢ -(↑N * E) + 2 * (↑N * (log p - log m)) = ↑N * (2 * log p - 2 * log m - E) -/ ring)
  --> a : 1 - ↑N * E + 2 * ↑N * ((1 + σ) * m * (p / m) - (1 + σ) * m) - ((1 + σ) * m - (1 - ↑N * E)) ^ 2 / (1 - ↑N * E) ≤ Z
  have b : ((1 + σ) * m - (1 - N * E)) ^ 2 ≤ 3 * ((σ * m) ^ 2 + x ^ 2 + y ^ 2 + (N * E) ^ 2) := by
    have (a b c : ℝ) : (a + b + c) ^ 2 ≤ 3 * (a ^ 2 + b ^ 2 + c ^ 2) := by linarith only [sq_nonneg (a - b), sq_nonneg (a - c), sq_nonneg (b - c)]
    specialize this (σ * m) (m - 1) (N * E)
    --> this : (σ * m + (m - 1) + ↑N * E) ^ 2 ≤ 3 * ((σ * m) ^ 2 + (m - 1) ^ 2 + (↑N * E) ^ 2)
    subst hm
    --> m0 : 0 < 1 + (x + y) / 2;  m1 : 1 + (x + y) / 2 ≤ 1.01
    --> a : 1 - ↑N * E + 2 * ↑N * ((1 + σ) * (1 + (x + y) / 2) * (p / (1 + (x + y) / 2)) - (1 + σ) * (1 + (x + y) / 2)) - ((1 + σ) * (1 + (x + y) / 2) - (1 - ↑N * E)) ^ 2 / (1 - ↑N * E) ≤ Z
    --> this : (σ * (1 + (x + y) / 2) + (1 + (x + y) / 2 - 1) + ↑N * E) ^ 2 ≤ 3 * ((σ * (1 + (x + y) / 2)) ^ 2 + (1 + (x + y) / 2 - 1) ^ 2 + (↑N * E) ^ 2)
    --> ⊢ ((1 + σ) * (1 + (x + y) / 2) - (1 - ↑N * E)) ^ 2 ≤ 3 * ((σ * (1 + (x + y) / 2)) ^ 2 + x ^ 2 + y ^ 2 + (↑N * E) ^ 2)
    linarith only [this, sq_nonneg (x - y), sq_nonneg (x + y)]
  grw [← a, mul_assoc _ m, mul_div_cancel₀ _ m0.ne', div_le_div₀ (by positivity) b (by norm_num) (by linarith : 0.9 ≤ 1 - N * E)]
  --> ⊢ … ≤ 1 - ↑N * E + 2 * ↑N * ((1 + σ) * p - (1 + σ) * m) - 3 * ((σ * m) ^ 2 + x ^ 2 + y ^ 2 + (↑N * E) ^ 2) / 0.9 - 1
  linear_combination σ ^ 2 * (by grw [m1]; norm_num : 3 * m ^ 2 / 0.9 ≤ 4) + 2 / 3 * (by positivity : 0 ≤ x ^ 2 + y ^ 2 + (N * E) ^ 2) +
    2 * N * (1 + σ) * hm

theorem linear_high (y0 : 0 ≤ y) (y1 : y ≤ 9e-4) (hx : |x| ≤ 1.01 * t) (ht : t ≤ 0.1) :
    exp (x + y) - 1 ≤ (1 + σ) * x + 1.01 * y + σ ^ 2 + 1.5 * t ^ 2 := by
  have a := le_of_abs_le (abs_exp_sub_one_sub_id_le (x := x + y) (by linarith [abs_add_le x y, abs_of_nonneg y0]))
  --> a : rexp (x + y) - 1 - (x + y) ≤ (x + y) ^ 2
  have b : x ^ 2 ≤ (1.01 * t) ^ 2 := by grw [← sq_abs, hx]
  linarith [mul_le_mul_of_nonneg_left y1 y0, sq_nonneg (x - 10 * y), sq_nonneg (x + 2 * σ), sq_nonneg t]

theorem le_log_one_add (h : x ^ 2 ≤ 1e-8) : x - 1.01 * x ^ 2 ≤ log (1 + x) := by
  have := (abs_le_of_tiny h).1
  --> this : -1e-4 ≤ x
  grw [← one_sub_inv_le_log_of_pos (by linarith), le_sub_comm, inv_le_iff_one_le_mul₀ (by linarith)]
  --> ⊢ 1 ≤ (1 - (x - 1.01 * x ^ 2)) * (1 + x)
  linarith [sq_nonneg x, mul_le_mul_of_nonneg_left this (sq_nonneg x)]

namespace Trial.Valid

variable (h : T.Valid) (p : ∀ w, 0 < T.site w) (n : ∀ w, 0 ≤ T.η w ^ 2 ∧ T.η w ^ 2 ≤ e w ∧ e w ≤ 1e-10)
include p n

theorem bond_η (w : Fin 4) : 0.9999 ≤ 1 + T.η w ∧ T.bond w = (1 + T.η w) * T.site w :=
  ⟨by linarith [abs_le_of_tiny (x := T.η w) (by linarith [n w])], by simp [η, (p w).ne']⟩

theorem bond_pos (w : Fin 4) : 0 < T.bond w := (bond_η p n w).2 ▸ mul_pos (by linarith [(bond_η p n w).1]) (p w)

theorem baxter_eq (hp : 0 < T.plaq) : T.baxter = 2 * log (T.plaq / T.bond 1) - log (1 + T.η 0) - log (1 + T.η 2) := by
  simp only [baxter, η, add_sub_cancel, log_div, hp.ne', (p _).ne', (bond_pos p n _).ne', ne_eq, not_false_eq_true]
  --> ⊢ 2 * log T.plaq - 2 * log (T.bond 1) - log (T.bond 0) - log (T.bond 2) + log (T.site 0) + log (T.site 2) = 2 * (log T.plaq - log (T.bond 1)) - (log (T.bond 0) - log (T.site 0)) - (log (T.bond 2) - log (T.site 2))
  ring

include h

theorem exists_cross (w : Fin 4) : ∃ c, T.bond w - T.site w = T.bond (turn w) * (T.η w - c) ∧ |c| ≤ 0.99 * T.η w ^ 2 + 0.255 * e (turn w) := by
  obtain ⟨q, b⟩ := bond_η p n (turn w)
  --> q : 0.9999 ≤ 1 + T.η (turn w);  b : T.bond (turn w) = (1 + T.η (turn w)) * T.site (turn w)
  refine ⟨T.η w * T.η (turn w) / (1 + T.η (turn w)), by rw [b, (bond_η p n w).2, h.site_turn]; field_simp; ring, ?_⟩
  --> ⊢ |T.η w * T.η (turn w) / (1 + T.η (turn w))| ≤ 0.99 * T.η w ^ 2 + 0.255 * e (turn w)
  grw [abs_div, abs_mul, ← le_abs_self (1 + _), ← q, div_le_iff₀ (by norm_num)]
  --> ⊢ |T.η w| * |T.η (turn w)| ≤ (0.99 * T.η w ^ 2 + 0.255 * e (turn w)) * 0.9999
  linarith [sq_nonneg (1.97 * |T.η w| - |T.η (turn w)|), sq_abs (T.η w), sq_abs (T.η (turn w)), n (turn w), sq_nonneg (T.η w)]

variable (hz : 0.999 ≤ z) (hδ : |T.site 0 - z| ≤ δ) (δ1 : δ ≤ 1e-5)
include hz hδ δ1

theorem chart : ∃ σ c, T.lin / z = (1 + σ) * (2 * (T.plaq / T.bond 1) - 2 - T.η 0 - T.η 2 + c) ∧
    |c| ≤ 0.99 * (T.η 0 ^ 2 + T.η 2 ^ 2) + 0.255 * (e 1 + e 3) ∧ σ ^ 2 ≤ 2.1 * (δ ^ 2 + e 1) ∧ σ ^ 2 ≤ 1e-8 := by
  obtain ⟨c0, e0 : _ = T.bond 1 * _, b0 : _ ≤ _ + _ * e 1⟩ := h.exists_cross p n 0
  --> c0 : ℝ;  e0 : T.bond 0 - T.site 0 = T.bond 1 * (T.η 0 - c0)
  --> b0 : |c0| ≤ 0.99 * T.η 0 ^ 2 + 0.255 * e 1
  obtain ⟨c2, e2 : _ = T.bond (bar 1) * _, b2 : _ ≤ _ + _ * e 3⟩ := h.exists_cross p n 2
  --> c2 : ℝ;  e2 : T.bond 2 - T.site 2 = T.bond (bar 1) * (T.η 2 - c2)
  --> b2 : |c2| ≤ 0.99 * T.η 2 ^ 2 + 0.255 * e 3
  have m := n 1
  --> m : 0 ≤ T.η 1 ^ 2 ∧ T.η 1 ^ 2 ≤ e 1 ∧ e 1 ≤ 1e-10
  have : (T.bond 1 / z - 1) ^ 2 ≤ 2.1 * (δ ^ 2 + e 1) := by
    obtain ⟨q, b⟩ := bond_η p n 1
    --> q : 0.9999 ≤ 1 + T.η 1;  b : T.bond 1 = (1 + T.η 1) * T.site 1
    grw [show T.bond 1 / z - 1 = (T.site 0 - z) * ((1 + T.η 1) / z) + T.η 1 by rw [b, show T.site 1 = _ from h.site_turn 0]; field_simp; /-> ⊢ (1 + T.η 1) * T.site 0 - z = (1 + T.η 1) * (T.site 0 - z) + T.η 1 * z -/ ring,
      add_sq_le, mul_pow, ← sq_abs, hδ, m.2.1, ← hz, (abs_le_of_tiny (x := T.η 1) (by linarith)).2]
    --> ⊢ 2 * (δ ^ 2 * ((1 + 1e-4) / 0.999) ^ 2 + e 1) ≤ 2.1 * (δ ^ 2 + e 1)
    linarith [sq_nonneg δ]
  refine ⟨_, c0 + c2, ?_, by linarith [abs_add_le c0 c2], this, by linarith [pow_le_pow_left₀ ((abs_nonneg _).trans hδ) δ1 2]⟩
  --> ⊢ T.lin / z = (1 + (T.bond 1 / z - 1)) * (2 * (T.plaq / T.bond 1) - 2 - T.η 0 - T.η 2 + (c0 + c2))
  rw [h.bond_bar] at e2
  --> e2 : T.bond 2 - T.site 2 = T.bond 1 * (T.η 2 - c2)
  rw [lin, rest]
  --> ⊢ (2 * T.plaq + (T.site 0 + T.site 2 - T.bond 0 - 2 * T.bond 1 - T.bond 2)) / z = …
  linear_combination -(e0 + e2 + 2 * T.plaq * div_self (bond_pos p n 1).ne') / z

variable (N0 : (200 : ℝ) ≤ N) (N1 : (N : ℝ) ≤ 10000)
include N0 N1

theorem lower (hZ : Tori T.Z) (K : Const seed τ θ γ g κ) (lo : ∀ w, bar w = w → T.Below w τ (e w)) :
    N * (T.lin / z - ((γ + 0.05) * (e 0 + e 2) + 0.31 * (e 1 + e 3) + 0.05 * δ ^ 2)) ≤ exp (N * free T.Z) - 1 := by
  obtain ⟨σ, c, hl, hc, hσ, σ1⟩ := h.chart p n hz hδ δ1
  --> σ c : ℝ;  hl : T.lin / z = (1 + σ) * (2 * (T.plaq / T.bond 1) - 2 - T.η 0 - T.η 2 + c)
  --> hc : |c| ≤ 0.99 * (T.η 0 ^ 2 + T.η 2 ^ 2) + 0.255 * (e 1 + e 3);  hσ : σ ^ 2 ≤ 2.1 * (δ ^ 2 + e 1)
  --> σ1 : σ ^ 2 ≤ 1e-8
  have ⟨_, _, _, _, _, γ0, γ3, _⟩ := K
  --> left✝⁴ : 0 ≤ seed;  left✝³ : 0 ≤ θ;  left✝² : θ ≤ 0.77;  left✝¹ : 1.001 ≤ γ * (1 - θ)
  --> left✝ : 1.0001 + τ ^ 2 ≤ (1 - 4 * seed) * (0.9999 + θ ^ 4);  γ0 : 0 ≤ γ;  γ3 : γ ≤ 4.5
  --> right✝ : 0 ≤ g ∧ g ≤ rexp (-(200 * seed)) * 0.9 ∧ 1.001 ≤ κ * (1 - g)
  have s0 : 0 ≤ e 0 + e 2 := by linarith only [n 0, n 2]
  have s1 : e 0 + e 2 ≤ 2e-10 := by linarith only [n 0, n 2]
  have hE : (N * (γ * (e 0 + e 2) - (T.η 0 ^ 2 + T.η 2 ^ 2))) ^ 2 ≤ e 0 + e 2 := by
    grw [mul_pow, N1, sq_le_sq' (a := _ - _) (b := 4.5 * (e 0 + e 2))]
    --> ⊢ 10000 ^ 2 * (4.5 * (e 0 + e 2)) ^ 2 ≤ e 0 + e 2
    all_goals linarith only [n 0, n 2, mul_nonneg s0 γ0, mul_le_mul_of_nonneg_left γ3 s0, mul_le_mul_of_nonneg_left s1 s0]
  have a := linear_low (x := T.η 0) (y := T.η 2) (p := T.plaq / T.bond 1) (by linarith only [N0]) (hE.trans (by linarith only [s1])) σ1
    (by linarith only [n 0]) (by linarith only [n 2]) (exp_nonneg (N * free T.Z)) fun hp => by
      --> hp : 0 < T.plaq / T.bond 1
      --> ⊢ rexp (↑N * (2 * log (T.plaq / T.bond 1) - log (1 + T.η 0) - log (1 + T.η 2) - (γ * (e 0 + e 2) - (T.η 0 ^ 2 + T.η 2 ^ 2)))) ≤ rexp (↑N * free T.Z)
      rw [div_pos_iff_of_pos_right (bond_pos p n 1)] at hp
      --> hp : 0 < T.plaq
      grw [← h.le_free hZ K lo hp, baxter_eq p n hp, sub_add]
  --> a : ↑N * ((1 + σ) * (2 * (T.plaq / T.bond 1) - 2 - T.η 0 - T.η 2) - (γ * (e 0 + e 2) - (T.η 0 ^ 2 + T.η 2 ^ 2))) - 4 * (σ ^ 2 + T.η 0 ^ 2 + T.η 2 ^ 2 + (↑N * (γ * (e 0 + e 2) - (T.η 0 ^ 2 + T.η 2 ^ 2))) ^ 2) ≤ rexp (↑N * free T.Z) - 1
  have b : (1 + σ) * c ≤ (1 + 1e-4) * |c| := by grw [le_abs_self (_ * c), abs_mul, abs_add_le, abs_one, abs_le.2 (abs_le_of_tiny σ1)]
  have m {x : ℝ} (h : 0 ≤ x) := And.intro h (mul_le_mul_of_nonneg_left N0 h)
  --> m : ∀ {x : ℝ}, 0 ≤ x → 0 ≤ x ∧ x * 200 ≤ x * ↑N
  have k w := m ((n w).1.trans (n w).2.1)
  --> k : ∀ (w : Fin 4), 0 ≤ e w ∧ e w * 200 ≤ e w * ↑N
  grw [hc] at b
  --> b : (1 + σ) * c ≤ (1 + 1e-4) * (0.99 * (T.η 0 ^ 2 + T.η 2 ^ 2) + 0.255 * (e 1 + e 3))
  rw [hl]
  --> ⊢ ↑N * ((1 + σ) * (2 * (T.plaq / T.bond 1) - 2 - T.η 0 - T.η 2 + c) - …) ≤ rexp (↑N * free T.Z) - 1
  linarith only [a, mul_le_mul_of_nonneg_left b N.cast_nonneg, hE, hσ, n 0, n 2, k 0, k 1, k 2, k 3, m (n 0).1, m (n 2).1, m (sq_nonneg δ)]

theorem upper (hp : 0 < T.plaq) (E0 : 0 ≤ E) (E1 : E ≤ 8e-8) (ht : |T.lin| ≤ t) (t1 : t ≤ 1e-5) :
    exp (N * (T.baxter + E)) - 1 ≤ N * (T.lin / z + (1.01 * (E + 2 * (e 0 + e 2)) + 0.31 * (e 1 + e 3) + 0.05 * δ ^ 2 + 1.5 * N * t ^ 2)) := by
  obtain ⟨σ, c, hl, hc, hσ, σ1⟩ := h.chart p n hz hδ δ1
  --> σ c : ℝ;  hl : T.lin / z = (1 + σ) * (2 * (T.plaq / T.bond 1) - 2 - T.η 0 - T.η 2 + c)
  --> hc : |c| ≤ 0.99 * (T.η 0 ^ 2 + T.η 2 ^ 2) + 0.255 * (e 1 + e 3);  hσ : σ ^ 2 ≤ 2.1 * (δ ^ 2 + e 1)
  --> σ1 : σ ^ 2 ≤ 1e-8
  have l w := le_log_one_add (x := T.η w) (by linarith only [n w])
  --> l : ∀ (w : Fin 4), T.η w - 1.01 * T.η w ^ 2 ≤ log (1 + T.η w)
  have t0 := (abs_nonneg _).trans ht
  --> t0 : 0 ≤ t
  have y0 : 0 ≤ E + 2 * (e 0 + e 2) + 0.255 * (e 1 + e 3) := by linarith only [E0, n 0, n 1, n 2, n 3]
  generalize hx : _ + c = x at hl
  --> x : ℝ;  hx : 2 * (T.plaq / T.bond 1) - 2 - T.η 0 - T.η 2 + c = x;  hl : T.lin / z = (1 + σ) * x
  have : (1 + -1e-4) * |x| * 0.999 ≤ t := by
    grw [← le_div_iff₀ (by norm_num), (abs_le_of_tiny σ1).1, le_abs_self (1 + σ), ← abs_mul, ← hl, abs_div, ht, ← le_abs_self, ← hz]
  have b := log_le_sub_one_of_pos (div_pos hp (bond_pos p n 1))
  --> b : log (T.plaq / T.bond 1) ≤ T.plaq / T.bond 1 - 1
  grw [show T.baxter + E ≤ x + (E + 2 * (e 0 + e 2) + 0.255 * (e 1 + e 3)) by linarith only [baxter_eq p n hp, b, l 0, l 2, n 0, n 2, hx, abs_le.1 hc],
    mul_add, linear_high (t := N * t) (σ := σ) (by positivity) (by grw [N1]; linarith only [E1, n 0, n 1, n 2, n 3]) ?_ (by grw [t1, N1]; norm_num), hl]
  --> ⊢ (1 + σ) * (↑N * x) + 1.01 * (↑N * (E + 2 * (e 0 + e 2) + 0.255 * (e 1 + e 3))) + σ ^ 2 + 1.5 * (↑N * t) ^ 2 ≤ ↑N * ((1 + σ) * x + …)
  · have m {x : ℝ} (h : 0 ≤ x) := And.intro h (mul_le_mul_of_nonneg_left N0 h)
    --> m : ∀ {x : ℝ}, 0 ≤ x → 0 ≤ x ∧ x * 200 ≤ x * ↑N
    have k w := m ((n w).1.trans (n w).2.1)
    --> k : ∀ (w : Fin 4), 0 ≤ e w ∧ e w * 200 ≤ e w * ↑N
    linarith only [hσ, k 1, k 3, m (sq_nonneg δ)]
  --> ⊢ |↑N * x| ≤ 1.01 * (↑N * t)
  · grw [abs_mul, Nat.abs_cast, (by linarith only [this, t0] : |x| ≤ 1.01 * t), mul_left_comm]

end Trial.Valid

end BC.Row
end

section -- BC.Row.Noise
/-! A linear form in the digit sums is hardly more likely to be small than if they were normal. -/

namespace BC.Row

noncomputable section

open Real MeasureTheory Finset Numerics BigOperators

variable {J Ω : Type*} [Fintype J] [DecidableEq J] [Fintype Ω] {x u l : ℝ}

theorem expect_prod {K : Type*} [Field K] [CharZero K] (f : J → Ω → K) : 𝔼 ω : J → Ω, ∏ j, f j (ω j) = ∏ j, 𝔼 ω, f j ω := by
  simp [expect_eq_sum_div_card, Fintype.prod_sum]

theorem cos_le_exp (h0 : 0 ≤ x) (h : x ≤ 2) : cos x ≤ exp (-(x ^ 2 / 2)) := by
  have h2 : x ^ 2 ≤ 4 := by nlinarith
  have s := pow_le_pow_left₀ (by nlinarith) (sin_ge_sub_cube (x := x / 2) (by positivity)) 2
  --> s : (x / 2 - (x / 2) ^ 3 / 6) ^ 2 ≤ sin (x / 2) ^ 2
  grw [← one_sub_div_pow_le_exp_neg (n := 2) (by push_cast; /-> ⊢ x ^ 2 / 2 ≤ 2 -/ linarith)]
  --> ⊢ cos x ≤ (1 - x ^ 2 / 2 / ↑2) ^ 2
  rw [sin_sq, cos_sq, mul_div_cancel₀ _ two_ne_zero] at s
  --> s : (x / 2 - (x / 2) ^ 3 / 6) ^ 2 ≤ 1 - (1 / 2 + cos x / 2)
  push_cast
  --> ⊢ cos x ≤ (1 - x ^ 2 / 2 / 2) ^ 2
  linarith [pow_nonneg h0 4, pow_nonneg h0 6]

def cis (x : ℝ) : ℂ := .exp (.I * x)

theorem cis_add (x y : ℝ) : cis (x + y) = cis x * cis y := by simp [cis, mul_add, Complex.exp_add]

theorem cis_mul (n : ℕ) : cis (n * x) = cis x ^ n := by simp [cis, ← Complex.exp_nat_mul, mul_left_comm]

theorem norm_cis : ‖cis x‖ = 1 := Complex.norm_exp_I_mul_ofReal x

def char (g : Ω → ℝ) : ℝ := ‖𝔼 ω, cis (g ω)‖

theorem char_nonneg (g : Ω → ℝ) : 0 ≤ char g := norm_nonneg _

theorem char_le_one [Nonempty Ω] (g : Ω → ℝ) : char g ≤ 1 := (RCLike.norm_expect_le (K := ℂ)).trans (by simp [norm_cis])

theorem char_pi {K : Type*} [Fintype K] (e : K ≃ (J → Ω)) (c : ℝ) (g : J → Ω → ℝ) {G : K → ℝ} (h : ∀ ω, G ω = c + ∑ j, g j (e ω j)) :
    char G = ∏ j, char (g j) := by
  simp only [char, h, cis_add, ← mul_expect, norm_mul, norm_cis, ← norm_prod, ← expect_prod, one_mul]
  --> ⊢ ‖𝔼 i, cis (∑ j, g j (e i j))‖ = ‖𝔼 ω, ∏ j, cis (g j (ω j))‖
  exact congrArg _ (Fintype.expect_equiv e _ _ fun _ => by simp [cis, mul_sum, Complex.exp_sum])

def wave (n : ℕ) (u : ℝ) : ℝ := char fun r : Fin n => r * u

theorem wave_eq (n : ℕ) : wave n u = ‖∑ r ∈ range n, cis u ^ r‖ / n := by simp [wave, char, expect_eq_sum_div_card, cis_mul, sum_range]

theorem wave_double (n : ℕ) : wave (n * 2) u = wave n u * |cos (n * u / 2)| := by
  have e x : 1 + cis (x + x) = cis x * (2 * cos x) := by
    rw [Complex.ofReal_cos, Complex.two_cos, cis, cis, mul_add, ← Complex.exp_add, ← Complex.exp_add, ← Complex.exp_zero]
    --> ⊢ Complex.exp 0 + Complex.exp (Complex.I * ↑(x + x)) = Complex.exp (Complex.I * ↑x + ↑x * Complex.I) + Complex.exp (Complex.I * ↑x + -↑x * Complex.I)
    push_cast
    --> ⊢ Complex.exp 0 + Complex.exp (Complex.I * (↑x + ↑x)) = …
    ring_nf
  rw [wave_eq, wave_eq, Nat.cast_mul, mul_two, sum_range_add]
  --> ⊢ ‖∑ x ∈ range n, cis u ^ x + ∑ x ∈ range n, cis u ^ (n + x)‖ / (↑n * ↑2) = ‖∑ r ∈ range n, cis u ^ r‖ / ↑n * |cos (↑n * u / 2)|
  simp only [pow_add, ← mul_sum, ← one_add_mul]
  --> ⊢ ‖(1 + cis u ^ n) * ∑ x ∈ range n, cis u ^ x‖ / (↑n * ↑2) = ‖∑ x ∈ range n, cis u ^ x‖ / ↑n * |cos (↑n * u / 2)|
  rw [← cis_mul, ← add_halves (n * u), e]
  --> ⊢ ‖cis (↑n * u / 2) * (2 * ↑(cos (↑n * u / 2))) * ∑ x ∈ range n, cis u ^ x‖ / (↑n * ↑2) = ‖∑ x ∈ range n, cis u ^ x‖ / ↑n * |cos ((↑n * u / 2 + ↑n * u / 2) / 2)|
  simp only [norm_mul, norm_cis, add_halves, Complex.norm_real, norm_eq_abs, Complex.norm_ofNat]
  --> ⊢ 1 * (2 * |cos (↑n * u / 2)|) * ‖∑ x ∈ range n, cis u ^ x‖ / (↑n * ↑2) = ‖∑ x ∈ range n, cis u ^ x‖ / ↑n * |cos (↑n * u / 2)|
  push_cast
  --> ⊢ … / (↑n * 2) = …
  ring

theorem wave_near (b : ℕ) (h : 2 ^ b * |u| ≤ 6) : wave (2 ^ b) u ≤ exp ((1 - (2 ^ b) ^ 2) * |u| ^ 2 / 24) := by
  induction b with
  --> h : 2 ^ 0 * |u| ≤ 6  ⊢ wave (2 ^ 0) u ≤ rexp ((1 - (2 ^ 0) ^ 2) * |u| ^ 2 / 24)
  | zero => simp [wave_eq]
  | succ b ih =>
    --> ih : 2 ^ b * |u| ≤ 6 → wave (2 ^ b) u ≤ rexp ((1 - (2 ^ b) ^ 2) * |u| ^ 2 / 24)
    --> h : 2 ^ (b + 1) * |u| ≤ 6  ⊢ wave (2 ^ (b + 1)) u ≤ rexp ((1 - (2 ^ (b + 1)) ^ 2) * |u| ^ 2 / 24)
    have h0 : 0 ≤ 2 ^ b * |u| / 2 := by positivity
    rw [pow_succ] at h
    --> h : 2 ^ b * 2 * |u| ≤ 6
    grw [pow_succ, wave_double, ih (by linarith), ← cos_abs, show |((2 ^ b : ℕ) * u / 2)| = 2 ^ b * |u| / 2 by simp [abs_div],
      abs_of_nonneg (cos_nonneg_of_mem_Icc ⟨by linarith [pi_pos], by linarith [pi_gt_three]⟩), cos_le_exp h0 (by linarith), ← exp_add]
    --> ⊢ rexp ((1 - (2 ^ b) ^ 2) * |u| ^ 2 / 24 + -((2 ^ b * |u| / 2) ^ 2 / 2)) ≤ …
    exact le_of_eq (by ring_nf)

theorem wave_far (h : 6 ≤ 2 ^ 10 * |u|) (h' : |u| ≤ 3) : wave 1024 u ≤ 0.335 := by
  have s : 0.00585 ≤ ‖cis u - 1‖ := by
    rw [cis, Complex.norm_exp_I_mul_ofReal_sub_one, norm_mul, norm_ofNat, norm_eq_abs,
      abs_sin_eq_sin_abs_of_abs_le_pi (by rw [abs_div, abs_two]; linarith [pi_gt_three]), abs_div, abs_two]
    --> ⊢ 585e-5 ≤ 2 * sin (|u| / 2)
    linarith [sin_ge_sub_cube (x := 3 / 1024) (by norm_num),
      sin_le_sin_of_le_of_le_pi_div_two (x := 3 / 1024) (y := |u| / 2) (by linarith [pi_pos]) (by linarith [pi_gt_three]) (by linarith)]
  suffices ∀ n : ℕ, ‖∑ r ∈ range n, cis u ^ r‖ * 0.00585 ≤ 1 + 1 by rw [wave_eq]; push_cast; /-> this : ∀ (n : ℕ), ‖∑ r ∈ range n, cis u ^ r‖ * 585e-5 ≤ 1 + 1  ⊢ ‖∑ r ∈ range 1024, cis u ^ r‖ / 1024 ≤ 0.335 -/ linarith [this 1024]
  intro n
  --> n : ℕ
  grw [s, ← norm_mul, geom_sum_mul, norm_sub_le, norm_pow, norm_cis, one_pow, norm_one]

/-- The two random integers behind an entry of a probe. -/
abbrev Dice := Fin 2 → Fin (1024 ^ 6)

def score (ω : Dice) : ℝ := ((rw_six (ω 0) + rw_six (ω 1) : ℕ) - 6138) / 1024

theorem char_score (u : ℝ) : char (u * score ·) = wave 1024 (u / 1024) ^ 12 := by
  have (u : ℝ) : char (fun r : Fin (1024 ^ 6) => rw_six r * u) = ∏ _ : Fin 6, wave 1024 u := by
    refine char_pi finFunctionFinEquiv.symm 0 _ fun r => ?_
    --> r : Fin (1024 ^ 6)  ⊢ ↑(rw_six ↑r) * u = 0 + ∑ j, ↑↑(finFunctionFinEquiv.symm r j) * u
    simp only [finFunctionFinEquiv_symm_apply_val]
    --> ⊢ ↑(rw_six ↑r) * u = 0 + ∑ x, ↑(↑r / 1024 ^ ↑x % 1024) * u
    simp [rw_six, Fin.sum_univ_six, add_mul]
  --> this : ∀ (u : ℝ), (char fun r => ↑(rw_six ↑r) * u) = ∏ x, wave 1024 u
  rw [char_pi (.refl _) (-6138 * u / 1024) (fun _ (r : Fin _) => rw_six r * (u / 1024)) fun ω => by rw [score, Fin.sum_univ_two, Equiv.refl_apply]; push_cast; /-> ω : Fin 2 → Fin (1024 ^ 6)  ⊢ u * ((↑(rw_six ↑(ω 0)) + ↑(rw_six ↑(ω 1)) - 6138) / 1024) = -6138 * u / 1024 + (↑(rw_six ↑(ω 0)) * (u / 1024) + ↑(rw_six ↑(ω 1)) * (u / 1024)) -/ ring,
    this, Fin.prod_const, Fin.prod_const, ← pow_mul]

theorem char_form (v : J → ℝ) (h : ∑ j, v j ^ 2 ≤ 400 ^ 2) (t : ℝ) : char (fun ω : J → Dice => (∑ j, v j * score (ω j)) * t) ≤
    exp ((∑ j, v j ^ 2) * (-0.499999 * t ^ 2)) + 2e-6 * exp (t ^ 2 / 4) := by
  rw [char_pi (.refl _) 0 (fun j ω => v j * t * score ω) fun ω => by simp [sum_mul, mul_right_comm]]
  --> ⊢ (∏ j, char fun ω => v j * t * score ω) ≤ rexp ((∑ j, v j ^ 2) * (-0.499999 * t ^ 2)) + 2e-6 * rexp (t ^ 2 / 4)
  have w0 u : 0 ≤ wave 1024 u := char_nonneg _
  by_cases! c : ∀ j, 2 ^ 10 * |v j * t / 1024| ≤ 6
  --> c : ∀ (j : J), 2 ^ 10 * |v j * t / 1024| ≤ 6
  · rw [sum_mul, exp_sum]
    --> ⊢ (∏ j, char fun ω => v j * t * score ω) ≤ ∏ x, rexp (v x ^ 2 * (-0.499999 * t ^ 2)) + 2e-6 * rexp (t ^ 2 / 4)
    refine le_add_of_le_of_nonneg (prod_le_prod (fun _ _ => char_nonneg _) fun j _ => ?_) (by positivity)
    --> j : J;  x✝ : j ∈ univ  ⊢ (char fun ω => v j * t * score ω) ≤ rexp (v j ^ 2 * (-0.499999 * t ^ 2))
    grw [char_score, pow_le_pow_left₀ (w0 _) (wave_near 10 (c j)), ← exp_nat_mul, sq_abs, exp_le_exp]
    --> ⊢ ↑12 * ((1 - (2 ^ 10) ^ 2) * (v j * t / 1024) ^ 2 / 24) ≤ v j ^ 2 * (-0.499999 * t ^ 2)
    push_cast
    --> ⊢ 12 * ((1 - (2 ^ 10) ^ 2) * (v j * t / 1024) ^ 2 / 24) ≤ v j ^ 2 * (-0.499999 * t ^ 2)
    linarith [sq_nonneg (v j * t)]
  --> c : ∃ j, 6 < 2 ^ 10 * |v j * t / 1024|
  obtain ⟨j, c⟩ := c
  --> j : J;  c : 6 < 2 ^ 10 * |v j * t / 1024|
  refine le_add_of_nonneg_of_le (exp_nonneg _) ((prod_le_prod_of_subset_of_le_one (subset_univ {j}) (fun _ _ => char_nonneg _)
    fun _ _ _ => char_le_one _).trans ?_)
  --> ⊢ (∏ i ∈ {j}, char fun ω => v i * t * score ω) ≤ 2e-6 * rexp (t ^ 2 / 4)
  rw [prod_singleton]
  --> ⊢ (char fun ω => v j * t * score ω) ≤ 2e-6 * rexp (t ^ 2 / 4)
  rcases le_total 56 (t ^ 2) with ht | ht
  --> ht : 56 ≤ t ^ 2
  · grw [char_le_one, ← ht, ← neg_neg (56 / 4), ← one_sub_div_pow_le_exp_neg (n := 140) (by norm_num)]
    --> ⊢ 1 ≤ 2e-6 * (1 - -(56 / 4) / ↑140) ^ 140
    norm_num
  --> ht : t ^ 2 ≤ 56
  have : (v j * t / 1024) ^ 2 ≤ 3 ^ 2 := by
    grw [div_pow, mul_pow, ht, single_le_sum (fun j _ => sq_nonneg (v j)) (mem_univ j), h]
    --> ⊢ 400 ^ 2 * 56 / 1024 ^ 2 ≤ 3 ^ 2
    norm_num
  grw [char_score, pow_le_pow_left₀ (w0 _) (wave_far c.le (abs_le_of_sq_le_sq this (by norm_num))), ← sq_nonneg]
  --> ⊢ 0.335 ^ 12 ≤ 2e-6 * rexp (0 / 4)
  norm_num

theorem expect_gauss_le (g : Ω → ℝ) {f : ℝ → ℝ} (hf : Integrable f) (h : ∀ t, char (g · * t) * exp (-2⁻¹ * t ^ 2) ≤ f t) :
    √(π * 2) * 𝔼 ω, exp (-g ω ^ 2 / 2) ≤ ∫ t, f t := by
  have e (y : ℝ) : ∫ t, cis (y * t) * exp (-2⁻¹ * t ^ 2) = (√(π * 2) * exp (-y ^ 2 / 2) : ℝ) := by
    convert fourierIntegral_gaussian (b := 2⁻¹) (by simp) y using 1
    --> ⊢ … = ∫ (x : ℝ), Complex.exp (Complex.I * ↑y * ↑x) * Complex.exp (-2⁻¹ * ↑x ^ 2)
    · simp [cis, mul_assoc]
    --> ⊢ ↑(√(π * 2) * rexp (-y ^ 2 / 2)) = (↑π / 2⁻¹) ^ (1 / 2) * Complex.exp (-↑y ^ 2 / (4 * 2⁻¹))
    · rw [sqrt_eq_rpow, Complex.ofReal_mul, Complex.ofReal_cpow (by positivity), div_inv_eq_mul]
      --> ⊢ ↑(π * 2) ^ ↑(1 / 2) * ↑(rexp (-y ^ 2 / 2)) = (↑π * 2) ^ (1 / 2) * Complex.exp (-↑y ^ 2 / (4 * 2⁻¹))
      norm_num
  refine le_trans ?_ (norm_integral_le_of_norm_le (f := fun t => 𝔼 ω, cis (g ω * t) * exp (-2⁻¹ * t ^ 2)) hf (.of_forall fun t => ?_))
  --> ⊢ √(π * 2) * 𝔼 ω, rexp (-g ω ^ 2 / 2) ≤ ‖∫ (x : ℝ), 𝔼 ω, cis (g ω * x) * ↑(rexp (-2⁻¹ * x ^ 2))‖
  · simp only [expect_eq_sum_div_card, integral_div]
    --> ⊢ √(π * 2) * ((∑ ω, rexp (-g ω ^ 2 / 2)) / ↑(#univ)) ≤ ‖(∫ (a : ℝ), ∑ ω, cis (g ω * a) * ↑(rexp (-2⁻¹ * a ^ 2))) / ↑(#univ)‖
    grw [integral_finsetSum _ fun ω _ => .of_integral_ne_zero (by rw [e, Complex.ofReal_ne_zero]; positivity), ← Complex.re_le_norm]
    --> ⊢ … ≤ ((∑ i, ∫ (a : ℝ), cis (g i * a) * ↑(rexp (-2⁻¹ * a ^ 2))) / ↑(#univ)).re
    simp only [e, Complex.div_natCast_re, Complex.re_sum, Complex.ofReal_re, ← mul_sum, mul_div_assoc, le_rfl]
  --> t : ℝ  ⊢ ‖𝔼 ω, cis (g ω * t) * ↑(rexp (-2⁻¹ * t ^ 2))‖ ≤ f t
  · simpa only [← expect_mul, norm_mul, Complex.norm_of_nonneg (exp_nonneg _), char] using h t

theorem expect_form (v : J → ℝ) (h : ∑ j, v j ^ 2 = l) (hl : 1 + l ≤ 400 ^ 2) :
    𝔼 ω : J → Dice, exp (-(∑ j, v j * score (ω j)) ^ 2 / 2) ≤ (√(1 + l))⁻¹ + 1e-5 := by
  have l0 : 0 ≤ l := by rw [← h]; /-> ⊢ 0 ≤ ∑ j, v j ^ 2 -/ positivity
  have i1 := integrable_exp_neg_mul_sq (b := 0.499999 * (1 + l)) (by positivity)
  --> i1 : Integrable (fun x => rexp (-(0.499999 * (1 + l)) * x ^ 2)) volume
  have i2 := (integrable_exp_neg_mul_sq (b := 8⁻¹) (by positivity)).const_mul 2e-6
  --> i2 : Integrable (fun x => 2e-6 * rexp (-8⁻¹ * x ^ 2)) volume
  refine le_of_mul_le_mul_left ((expect_gauss_le _ (i1.fun_add i2) fun t => ?_).trans ?_) (by positivity)
  --> t : ℝ
  --> ⊢ (char fun x => (∑ j, v j * score (x j)) * t) * rexp (-2⁻¹ * t ^ 2) ≤ rexp (-(0.499999 * (1 + l)) * t ^ 2) + 2e-6 * rexp (-8⁻¹ * t ^ 2)
  · grw [char_form v (by linarith), h, add_mul, mul_assoc, ← exp_add, ← exp_add]
    --> ⊢ rexp (l * (-0.499999 * t ^ 2) + -2⁻¹ * t ^ 2) + 2e-6 * rexp (t ^ 2 / 4 + -2⁻¹ * t ^ 2) ≤ …
    gcongr <;> linarith [sq_nonneg t]
  --> ⊢ ∫ (t : ℝ), rexp (-(0.499999 * (1 + l)) * t ^ 2) + 2e-6 * rexp (-8⁻¹ * t ^ 2) ≤ √(π * 2) * ((√(1 + l))⁻¹ + 1e-5)
  have g {b c : ℝ} (h : b⁻¹ ≤ 2 * c ^ 2) (hc : 0 ≤ c) : √(π / b) ≤ √(π * 2) * c := by
    grw [div_eq_mul_inv, h, ← mul_assoc, sqrt_mul' _ (sq_nonneg c), sqrt_sq hc]
  have : (√(1 + l))⁻¹ ≤ 3 := by grw [← l0]; /-> ⊢ (√(1 + 0))⁻¹ ≤ 3 -/ norm_num
  grw [integral_add i1 i2, integral_const_mul, integral_gaussian, integral_gaussian, g (b := 8⁻¹) (by norm_num) zero_le_two,
    ← div_div, sqrt_div (by positivity), g (c := 1.000002) (by norm_num) (by norm_num)]
  --> ⊢ √(π * 2) * 1.000002 / √(1 + l) + 2e-6 * (√(π * 2) * 2) ≤ √(π * 2) * ((√(1 + l))⁻¹ + 1e-5)
  linear_combination 2e-6 * √(π * 2) * this

end

end BC.Row
end

section -- BC.Row.Probe
/-! What follows from the chance that the norm tests pass. -/

namespace BC.Row

noncomputable section

open Real MeasureTheory ProbabilityTheory Chance Plane Finset Numerics BigOperators
open scoped Matrix

variable {S J Y Ω : Type} [Fintype S] [Fintype J] [DecidableEq J] [Fintype Y] [Fintype Ω] {μ x t T : ℝ} {k j : ℕ} {y : Draw → ℝ} {q : Ω → ℝ} {f : Draw → Ω} {g : J → ℕ}
  {P : Set Draw}

theorem fro_root [DecidableEq S] [DecidableEq Y] {v : S → ℝ} (h : ∀ t, 0 ≤ v t) (G : Matrix (Y × S) Ω ℝ) :
    fro (root (I := Y) v * G) = ∑ t, v t * fro (rows G t) := by
  simp only [fro, root, Matrix.diagonal_mul, mul_pow, sq_sqrt (h _), mul_sum]
  --> ⊢ ∑ x, ∑ x_1, v x.2 * G x x_1 ^ 2 = ∑ t, ∑ x, ∑ i, v t * rows G t x i ^ 2
  exact Fintype.sum_prod_type_right _

theorem expect_rows (N : Matrix Y J ℝ) (hμ : 0 ≤ μ) (hl : 1 + 2 * μ * fro N ≤ 400 ^ 2) :
    𝔼 ω : J → Dice, exp (-(μ * ∑ y, (∑ j, N y j * score (ω j)) ^ 2)) ≤ (√(1 + 2 * μ * fro N))⁻¹ + 1e-5 := by
  rcases (fro_nonneg N).eq_or_lt' with h | h
  --> h : fro N = 0
  · exact expect_le univ_nonempty fun ω _ => (exp_le_one_iff.2 (neg_nonpos.2 (by positivity))).trans (by norm_num [h])
  --> h : 0 < fro N
  obtain ⟨w, w0, w1, hw⟩ : ∃ w : Y → ℝ, (∀ y, 0 ≤ w y) ∧ ∑ y, w y = 1 ∧ ∀ y, w y * fro N = ∑ j, N y j ^ 2 :=
    ⟨_, fun y => by positivity, (sum_div ..).symm.trans (div_self h.ne'), fun y => div_mul_cancel₀ _ h.ne'⟩
  have s y := sq_sqrt (div_nonneg (mul_nonneg zero_le_two hμ) (w0 y))
  --> s : ∀ (y : Y), √(2 * μ / w y) ^ 2 = 2 * μ / w y
  trans 𝔼 ω : J → Dice, ∑ y, w y * exp (-(∑ j, √(2 * μ / w y) * N y j * score (ω j)) ^ 2 / 2)
  --> ⊢ … ≤ 𝔼 ω, ∑ y, w y * rexp (-(∑ j, √(2 * μ / w y) * N y j * score (ω j)) ^ 2 / 2)
  · refine expect_le_expect fun ω _ => le_trans (exp_le_exp.2 ?_) (convexOn_exp.map_sum_le (fun y _ => w0 y) w1 fun _ _ => trivial)
    --> ω : J → Dice;  x✝ : ω ∈ univ
    --> ⊢ -(μ * ∑ y, (∑ j, N y j * score (ω j)) ^ 2) ≤ ∑ i, w i • (-(∑ j, √(2 * μ / w i) * N i j * score (ω j)) ^ 2 / 2)
    rw [mul_sum, ← sum_neg_distrib]
    --> ⊢ ∑ x, -(μ * (∑ j, N x j * score (ω j)) ^ 2) ≤ ∑ i, w i • (-(∑ j, √(2 * μ / w i) * N i j * score (ω j)) ^ 2 / 2)
    refine sum_le_sum fun y _ => ?_
    --> y : Y;  x✝ : y ∈ univ
    --> ⊢ -(μ * (∑ j, N y j * score (ω j)) ^ 2) ≤ w y • (-(∑ j, √(2 * μ / w y) * N y j * score (ω j)) ^ 2 / 2)
    simp only [mul_assoc, ← mul_sum, mul_pow, s, smul_eq_mul]
    --> ⊢ -(μ * (∑ j, N y j * score (ω j)) ^ 2) ≤ w y * (-(2 * μ / w y * (∑ i, N y i * score (ω i)) ^ 2) / 2)
    linear_combination μ * (∑ j, N y j * score (ω j)) ^ 2 * div_self_le_one (w y)
  --> ⊢ 𝔼 ω, ∑ y, w y * rexp (-(∑ j, √(2 * μ / w y) * N y j * score (ω j)) ^ 2 / 2) ≤ (√(1 + 2 * μ * fro N))⁻¹ + 1e-5
  rw [expect_sum_comm, ← mul_eq_right₀ (b := (√(1 + 2 * μ * fro N))⁻¹ + 1e-5) (by positivity) |>.2 w1, sum_mul]
  --> ⊢ ∑ j, 𝔼 i, w j * rexp (-(∑ j_1, √(2 * μ / w j) * N j j_1 * score (i j_1)) ^ 2 / 2) ≤ ∑ i, w i * ((√(1 + 2 * μ * fro N))⁻¹ + 1e-5)
  refine sum_le_sum fun y _ => ?_
  --> y : Y;  x✝ : y ∈ univ
  --> ⊢ 𝔼 i, w y * rexp (-(∑ j, √(2 * μ / w y) * N y j * score (i j)) ^ 2 / 2) ≤ w y * ((√(1 + 2 * μ * fro N))⁻¹ + 1e-5)
  rw [← mul_expect]
  --> ⊢ w y * 𝔼 i, … ≤ …
  rcases (w0 y).eq_or_lt' with h | h
  --> h : w y = 0
  · simp only [h, zero_mul, le_rfl]
  --> h : 0 < w y
  grw [expect_form _ (by simp only [mul_pow, s, ← mul_sum, ← hw]; field_simp) hl]

def cols (ω : Fin k → J → Dice) : Matrix J (Fin k) ℝ := .of fun j c => score (ω c j)

theorem expect_fro (N : Matrix Y J ℝ) (hμ : 0 ≤ μ) (hx : μ * fro N = x) (hl : 1 + 2 * x ≤ 400 ^ 2) :
    𝔼 ω : Fin k → J → Dice, exp (-(μ * fro (N * cols ω))) ≤ ((√(1 + 2 * x))⁻¹ + 1e-5) ^ k := by
  rw [← hx, ← mul_assoc] at hl ⊢
  --> hl : 1 + 2 * μ * fro N ≤ 400 ^ 2
  --> ⊢ 𝔼 ω, rexp (-(μ * fro (N * cols ω))) ≤ ((√(1 + 2 * μ * fro N))⁻¹ + 1e-5) ^ k
  grw [← pow_le_pow_left₀ (expect_nonneg fun _ _ => exp_nonneg _) (expect_rows N hμ hl), ← Fin.prod_const k, ← expect_prod]
  --> ⊢ 𝔼 ω, rexp (-(μ * fro (N * cols ω))) ≤ 𝔼 ω, ∏ j, rexp (-(μ * ∑ y, (∑ j_1, N y j_1 * score (ω j j_1)) ^ 2))
  refine expect_le_expect fun ω _ => ?_
  --> ω : Fin k → J → Dice;  x✝ : ω ∈ univ
  --> ⊢ rexp (-(μ * fro (N * cols ω))) ≤ ∏ j, rexp (-(μ * ∑ y, (∑ j_1, N y j_1 * score (ω j j_1)) ^ 2))
  rw [← exp_sum, sum_neg_distrib, ← mul_sum, sum_comm]
  --> ⊢ rexp (-(μ * fro (N * cols ω))) ≤ rexp (-(μ * ∑ y, ∑ x, (∑ j, N y j * score (ω x j)) ^ 2))
  rfl

theorem ville [Nonempty Ω] (q0 : ∀ ω, 0 ≤ q ω) (h : 𝔼 ω, q ω ≤ 1) (m : ℕ) (x0 : 0 ≤ x) : ∃ F : (Fin m → Ω) → ℝ, (∀ ω, 0 ≤ F ω) ∧ 𝔼 ω, F ω ≤ x ∧
    ∀ ω : ℕ → Ω, ∀ n ≤ m, 1 ≤ (∏ b ∈ range n, q (ω b)) * x → 1 ≤ F (ω ·) := by
  induction m generalizing x with
  --> ⊢ ∃ F, (∀ (ω : Fin 0 → Ω), 0 ≤ F ω) ∧ 𝔼 ω, F ω ≤ x ∧ ∀ (ω : ℕ → Ω), ∀ n ≤ 0, …
  | zero => exact ⟨fun _ => x, by simpa⟩
  | succ m ih =>
    --> ih : ∀ {x : ℝ}, 0 ≤ x → ∃ F, (∀ (ω : Fin m → Ω), 0 ≤ F ω) ∧ 𝔼 ω, F ω ≤ x ∧ ∀ (ω : ℕ → Ω), ∀ n ≤ m, 1 ≤ (∏ b ∈ range n, q (ω b)) * x → 1 ≤ F fun x => ω ↑x
    --> ⊢ ∃ F, (∀ (ω : Fin (m + 1) → Ω), 0 ≤ F ω) ∧ 𝔼 ω, F ω ≤ x ∧ ∀ (ω : ℕ → Ω), ∀ n ≤ m + 1, …
    by_cases c : 1 ≤ x
    --> c : 1 ≤ x
    · exact ⟨1, by simpa⟩
    --> c : ¬1 ≤ x
    choose F F0 F1 hF using fun ω => ih (mul_nonneg (q0 ω) x0)
    --> F : Ω → (Fin m → Ω) → ℝ;  F0 : ∀ (ω : Ω) (ω_1 : Fin m → Ω), 0 ≤ F ω ω_1
    --> F1 : ∀ (ω : Ω), 𝔼 ω_1, F ω ω_1 ≤ q ω * x
    --> hF : ∀ (ω : Ω) (ω_1 : ℕ → Ω), ∀ n ≤ m, 1 ≤ (∏ b ∈ range n, q (ω_1 b)) * (q ω * x) → 1 ≤ F ω fun x => ω_1 ↑x
    refine ⟨fun ω => F (ω 0) (Fin.tail ω), fun _ => F0 .., ?_, ?_⟩
    --> ⊢ 𝔼 ω, (fun ω => F (ω 0) (Fin.tail ω)) ω ≤ x
    · refine (Fintype.expect_equiv (Fin.consEquiv fun _ => Ω).symm _ (fun p => F p.1 p.2) fun _ => rfl).trans_le ?_
      --> ⊢ 𝔼 i, F i.1 i.2 ≤ x
      grw [← univ_product_univ, expect_product', expect_le_expect fun ω _ => F1 ω, ← expect_mul, h, one_mul]
    --> ⊢ ∀ (ω : ℕ → Ω), ∀ n ≤ m + 1, 1 ≤ (∏ b ∈ range n, q (ω b)) * x → 1 ≤ (fun ω => F (ω 0) (Fin.tail ω)) fun x => ω ↑x
    rintro ω (_ | n) hn h
    --> ω : ℕ → Ω;  hn : 0 ≤ m + 1;  h : 1 ≤ (∏ b ∈ range 0, q (ω b)) * x
    · simp [c] at h
    --> ω : ℕ → Ω;  n : ℕ;  hn : n + 1 ≤ m + 1;  h : 1 ≤ (∏ b ∈ range (n + 1), q (ω b)) * x
    · exact hF _ (fun b => ω (b + 1)) n (by omega) (by rwa [prod_range_succ', mul_assoc] at h)

theorem indep_le {β : Type*} [MeasurableSpace β] {X : ℕ → Draw → β} (h : iIndepFun X law) (hg : g.Injective) {A : J → Set β}
    (hA : ∀ j, MeasurableSet (A j)) (hP : ∀ d ∈ P, ∀ j, X (g j) d ∈ A j) : law.real P ≤ ∏ j, law.real (X (g j) ⁻¹' A j) := by
  refine (measureReal_mono fun d hd => Set.mem_iInter.2 (hP d hd) : _ ≤ law.real (⋂ j, X (g j) ⁻¹' A j)).trans_eq ?_
  --> ⊢ law.real (⋂ j, X (g j) ⁻¹' A j) = ∏ j, law.real (X (g j) ⁻¹' A j)
  exact (congrArg _ ((h.precomp hg).meas_iInter fun j => ⟨_, hA j, rfl⟩)).trans (ENNReal.toReal_prod ..)

theorem parts_le (hg : g.Injective) (A : J → Set Draw) (hP : ∀ d ∈ P, ∀ j, part d (g j) ∈ A j) : law.real P ≤ ∏ j, law.real (A j) :=
  have m j := measurableSet_toMeasurable law (A j)
  (indep_le indep_part hg m fun d hd j => subset_toMeasurable _ _ (hP d hd j)).trans_eq (prod_congr rfl fun j _ =>
    congrArg ENNReal.toReal (((law_part _).measure_preimage (m j).nullMeasurableSet).trans (measure_toMeasurable _)))

def Fair (f : Draw → Ω) : Prop := ∀ ω, law.real {d | f d = ω} ≤ (Fintype.card Ω : ℝ)⁻¹

theorem Fair.parts (h : Fair f) (hg : g.Injective) : Fair fun d j => f (part d (g j)) := fun ω => by
  --> ⊢ law.real {d | (fun d j => f (part d (g j))) d = ω} ≤ (↑(Fintype.card (J → Ω)))⁻¹
  grw [parts_le hg (fun j => {d | f d = ω j}) fun d hd j => by exact congrFun hd j, prod_le_prod (fun _ _ => measureReal_nonneg) fun j _ => h (ω j)]
  --> ⊢ ∏ i, (↑(Fintype.card Ω))⁻¹ ≤ (↑(Fintype.card (J → Ω)))⁻¹
  simp

theorem Fair.le (h : Fair f) (q0 : ∀ ω, 0 ≤ q ω) (hP : ∀ d ∈ P, 1 ≤ q (f d)) : law.real P ≤ 𝔼 ω, q ω := by
  grw [measureReal_mono (s₂ := ⋃ ω ∈ univ.filter (1 ≤ q ·), {d | f d = ω}) (fun d hd => by simpa using hP d hd) (measure_ne_top _ _),
    measureReal_biUnion_finset_le, Fintype.expect_eq_sum_div_card, sum_div, sum_filter]
  --> ⊢ (∑ a, if 1 ≤ q a then law.real {d | f d = a} else 0) ≤ ∑ i, q i / ↑(Fintype.card Ω)
  refine sum_le_sum fun ω _ => ?_
  --> ω : Ω;  x✝ : ω ∈ univ  ⊢ (if 1 ≤ q ω then law.real {d | f d = ω} else 0) ≤ q ω / ↑(Fintype.card Ω)
  split_ifs with c
  --> c : 1 ≤ q ω  ⊢ law.real {d | f d = ω} ≤ q ω / ↑(Fintype.card Ω)
  · grw [h ω, ← c, one_div]
  --> c : ¬1 ≤ q ω  ⊢ 0 ≤ q ω / ↑(Fintype.card Ω)
  · positivity [q0 ω]

theorem Fair.mean (h : Fair f) (hq : ∀ d, q (f d) ≤ y d) (μ0 : 0 ≤ μ) (x0 : 0 ≤ x) (lap : exp (μ * t + x) * 𝔼 ω, exp (-(μ * q ω)) ≤ 1) :
    law.real {d | Mean y k t d} ≤ exp (-(k * x)) := by
  have : Nonempty Ω := ⟨f 0⟩
  refine ENNReal.toReal_le_of_le_ofReal (exp_nonneg _) ?_
  --> ⊢ law {d | Mean y k t d} ≤ ENNReal.ofReal (rexp (-(↑k * x)))
  simp only [Mean, Set.ofPred_exists, measure_iUnion_eq_iSup_accumulate]
  --> ⊢ ⨆ i, law (Set.accumulate (fun i => {x | i ≥ k ∧ ∑ b ∈ range i, y (part x b) ≤ ↑i * t}) i) ≤ ENNReal.ofReal (rexp (-(↑k * x)))
  refine iSup_le fun m => (ofReal_measureReal).ge.trans (ENNReal.ofReal_le_ofReal ?_)
  --> m : ℕ
  --> ⊢ law.real (Set.accumulate (fun i => {x | i ≥ k ∧ ∑ b ∈ range i, y (part x b) ≤ ↑i * t}) m) ≤ rexp (-(↑k * x))
  obtain ⟨F, F0, F1, hF⟩ := ville (fun _ => by positivity) ((mul_expect ..).ge.trans lap) m (exp_nonneg (-(k * x)))
  --> F : (Fin m → Ω) → ℝ;  F0 : ∀ (ω : Fin m → Ω), 0 ≤ F ω;  F1 : 𝔼 ω, F ω ≤ rexp (-(↑k * x))
  --> hF : ∀ (ω : ℕ → Ω), ∀ n ≤ m, 1 ≤ (∏ b ∈ range n, rexp (μ * t + x) * rexp (-(μ * q (ω b)))) * rexp (-(↑k * x)) → 1 ≤ F fun x => ω ↑x
  refine ((h.parts Fin.val_injective).le F0 fun d hd => ?_).trans F1
  --> d : Draw;  hd : d ∈ Set.accumulate (fun i => {x | i ≥ k ∧ ∑ b ∈ range i, y (part x b) ≤ ↑i * t}) m
  --> ⊢ 1 ≤ F fun j => f (part d ↑j)
  obtain ⟨n, hn, hk, hd⟩ := Set.mem_accumulate.1 hd
  --> n : ℕ;  hn : n ≤ m;  hk : n ≥ k;  hd : ∑ b ∈ range n, y (part d b) ≤ ↑n * t
  refine hF (f ∘ part d) n hn ?_
  --> ⊢ 1 ≤ (∏ b ∈ range n, rexp (μ * t + x) * rexp (-(μ * q ((f ∘ part d) b)))) * rexp (-(↑k * x))
  simp only [← exp_add, ← exp_sum, one_le_exp_iff, sum_add_distrib, sum_neg_distrib, ← mul_sum, sum_const, card_range, nsmul_eq_mul, Function.comp]
  --> ⊢ 0 ≤ μ * (↑n * t) + ↑n * x + -(μ * ∑ i ∈ range n, q (f (part d i))) + -(↑k * x)
  linear_combination μ * (sum_le_sum fun _ _ => hq _).trans hd + x * (Nat.cast_le (α := ℝ)).2 hk

theorem exists_dice (idx : J ↪ ℕ) : ∃ f : Draw → J → Dice, Fair f ∧ ∀ o k d, probe idx o k d = cols fun c => f (part d (o + c)) := by
  have {M} (h : 0 < M) : Fair fun d j (b : Fin 2) => Fin.mk _ (randint_lt d (2 * idx j + b) h) := fun ω => by
    --> M : ℕ;  h : 0 < M;  ω : J → Fin 2 → Fin M
    --> ⊢ law.real {d | (fun d j b => ⟨randint d (2 * idx j + ↑b) M, ⋯⟩) d = ω} ≤ (↑(Fintype.card (J → Fin 2 → Fin M)))⁻¹
    grw [indep_le (indep_randint M) (g := fun x : J × Fin 2 => 2 * idx x.1 + x.2) (A := fun x => {(ω x.1 x.2).1})
      (fun x y (h : _ + _ = _ + _) => Prod.ext (idx.injective (by omega)) (by omega)) (fun _ => trivial) (by rintro d rfl x; /-> d : Draw;  x : J × Fin 2  ⊢ randint d (2 * idx x.1 + ↑x.2) M ∈ {↑((fun d j b => ⟨randint d (2 * idx j + ↑b) M, ⋯⟩) d x.1 x.2)} -/ rfl)]
    --> ⊢ ∏ j, law.real ((fun d => randint d (2 * idx j.1 + ↑j.2) M) ⁻¹' {↑(ω j.1 j.2)}) ≤ …
    simp [Set.preimage, law_randint, pow_mul']
  --> this : ∀ {M : ℕ} (h : 0 < M), Fair fun d j b => ⟨randint d (2 * idx j + ↑b) M, ⋯⟩
  exact ⟨_, this (by norm_num), fun o k d => by simp [probe, cols, noise, score, rw_g]⟩

/-- The event `P` has more than the chance of level `j + 1`. -/
def Likely (j : ℕ) (P : Set Draw) : Prop := j < 92 ∧ rw_chance (j + 1) < law.real P

variable (F : Num.Facts) {idx : J ↪ ℕ}
include F

theorem Likely.le (h : Likely j P) (hk : 4 ≤ k ∧ k < 65) (hP : ∀ d ∈ P, Mean y k t d) (hf : Fair f)
    (q0 : ∀ ω, 0 ≤ q ω) (hq : ∀ d, q (f d) ≤ y d) (lap : 0 < T → ∀ x > 0, x ≤ 70000 → 𝔼 ω, exp (-(x / T * q ω)) ≤ rw_phi x) :
    T ≤ t * rw_loss k j := by
  have k0 : 0 < k := by omega
  obtain ⟨d, hd⟩ := nonempty_of_measureReal_ne_zero ((exp_pos _).trans h.2).ne'
  --> d : Draw;  hd : d ∈ P
  obtain ⟨n, hn, hd⟩ := hP d hd
  --> n : ℕ;  hn : n ≥ k;  hd : ∑ b ∈ range n, y (part d b) ≤ ↑n * t
  have t0 : 0 ≤ t := nonneg_of_mul_nonneg_right ((sum_nonneg fun _ _ => (q0 _).trans (hq _)).trans hd) (Nat.cast_pos.2 (by omega))
  have L0 := F.2.2.1.2.1 k hk.2 j h.1
  --> L0 : 0 < rw_loss k j
  have x0 : 0 < rw_tilt k j := by unfold rw_tilt; /-> ⊢ 0 < 70000 * 0.93 ^ rw_tilts k j -/ positivity
  refine not_lt.1 fun lt => h.2.not_ge ?_
  --> lt : t * rw_loss k j < T  ⊢ law.real P ≤ rw_chance (j + 1)
  have T0 : 0 < T := lt.trans_le' (by positivity)
  rw [rw_chance, ← mul_div_cancel₀ (_ ^ 2) (b := (k : ℝ)) (by positivity)]
  --> ⊢ law.real P ≤ rexp (-(↑k * ((↑(j + 1) / 20.2) ^ 2 / ↑k)))
  refine (measureReal_mono hP).trans (hf.mean hq (div_pos x0 T0).le (by positivity) ?_)
  --> ⊢ rexp (rw_tilt k j / T * t + (↑(j + 1) / 20.2) ^ 2 / ↑k) * 𝔼 ω, rexp (-(rw_tilt k j / T * q ω)) ≤ 1
  grw [lap T0 _ x0 (mul_le_of_le_one_right (by norm_num) (pow_le_one₀ (by norm_num) (by norm_num))), le_exp_log (rw_phi ..), ← exp_add,
    (le_div_iff₀ L0).2 lt.le, div_mul_div_cancel₀ T0.ne', rw_loss, if_neg hk.1.not_gt, div_div_cancel₀ x0.ne']
  --> ⊢ rexp (-log (rw_phi (rw_tilt k j)) - (↑(j + 1) / 20.2) ^ 2 / ↑k + (↑(j + 1) / 20.2) ^ 2 / ↑k + log (rw_phi (rw_tilt k j))) ≤ 1
  simp

theorem Likely.of_linear (h : Likely j P) (hk : 4 ≤ k ∧ k < 65) {N : Matrix Y J ℝ} (hP : ∀ d ∈ P, Mean y k t d) (hy : ∀ d, linear N idx d ≤ y d) :
    fro N ≤ t * rw_loss k j := by
  obtain ⟨f, hf, e⟩ := exists_dice idx
  --> f : Draw → J → Dice;  hf : Fair f
  --> e : ∀ (o k : ℕ) (d : Draw), probe idx o k d = cols fun c => f (part d (o + ↑c))
  refine h.le F hk hP (hf.parts (Fin.val_injective (n := 1))) (fun ω => fro_nonneg (N * cols ω)) (by simpa [linear, e] using hy) fun T0 x x0 x1 =>
    (expect_fro N (by positivity) (div_mul_cancel₀ _ T0.ne') (by linarith)).trans (by simp [rw_phi])

theorem Likely.of_bonded (h : Likely j P) (hk : 4 ≤ k ∧ k < 65) {N : Matrix (Y × S) J ℝ} {W : S → S → ℝ} (W0 : ∀ s t, 0 ≤ W s t)
    (hP : ∀ d ∈ P, Mean (bonded W N idx) k t d) : √(∑ s, (∑ t, W s t * fro (rows N t)) ^ 2) ≤ t * rw_loss k j := by
  obtain ⟨n, n0, hn⟩ : ∃ n : S → ℝ, (∀ s, 0 ≤ n s) ∧ ∀ s, ∑ t, W s t * fro (rows N t) = n s :=
    ⟨_, fun s => sum_nonneg fun t _ => mul_nonneg (W0 s t) (fro_nonneg _), fun _ => rfl⟩
  classical
  have e {K : Type _} [Fintype K] (G : Matrix (Y × S) K ℝ) : fro (root (I := Y) (fun t => ∑ s, n s / √(∑ s, n s ^ 2) * W s t) * G) =
      (∑ s, n s * ∑ t, W s t * fro (rows G t)) / √(∑ s, n s ^ 2) := by
    rw [fro_root fun t => sum_nonneg fun s _ => by positivity [n0 s, W0 s t]]
    --> K : Type  ⊢ ∑ t, (∑ i, n i / √(∑ s, n s ^ 2) * W i t) * fro (rows G t) = …
    simp only [sum_mul, mul_sum, div_mul_eq_mul_div, mul_assoc, sum_div]
    --> ⊢ ∑ x, ∑ x_1, n x_1 * (W x_1 x * fro (rows G x)) / √(∑ s, n s ^ 2) = ∑ x, ∑ i, n x * (W x i * fro (rows G i)) / √(∑ s, n s ^ 2)
    exact sum_comm
  refine le_trans (by simp only [e, hn, ← sq, div_sqrt, le_rfl]) (h.of_linear F hk hP (idx := idx)
    (N := root (I := Y) (fun t => ∑ s, n s / √(∑ s, n s ^ 2) * W s t) * N) fun d => ?_)
  --> d : Draw  ⊢ linear ((root fun t => ∑ s, n s / √(∑ s, n s ^ 2) * W s t) * N) idx d ≤ bonded W N idx d
  rw [linear, Matrix.mul_assoc, e]
  --> ⊢ (∑ s, n s * ∑ t, W s t * fro (rows (N * probe idx 0 1 d) t)) / √(∑ s, n s ^ 2) ≤ bonded W N idx d
  exact div_le_of_le_mul₀ (sqrt_nonneg _) (sqrt_nonneg _) ((sum_mul_le_sqrt_mul_sqrt ..).trans_eq (mul_comm ..))

theorem Likely.of_tested (h : Likely j ((part · 11) '' P)) : Tested P t x → |x| ≤ t * rw_slack j := fun ⟨_, hm, _, e, ht⟩ =>
  e.abs_le hm ((div_pos_iff_of_pos_left (by norm_num)).1 (F.2.2.1.2.2 j h.1)) h.2 (Set.forall_mem_image.2 ht)

theorem exists_levels (h : 1 / 10 ^ 9 < law.real P) (n m : ℕ) : ∃ j : ℕ → ℕ → ℕ,
    ∑ i ∈ range n, ∑ f ∈ range m, (j i f / 20.2 : ℝ) ^ 2 ≤ log 1000000000 ∧
      ∀ i f, Likely (j i f) ((part · f) '' ((part · i) '' P)) ∧ Likely 91 ((part · f) '' ((part · i) '' P)) := by
  have one P i : law.real P ≤ law.real ((part · i) '' P) := by
    simpa using parts_le (P := P) (Function.injective_of_subsingleton fun _ : Unit => i) (fun _ => (part · i) '' P) fun d hd _ => ⟨d, hd, rfl⟩
  have many P n : law.real P ≤ ∏ i ∈ range n, law.real ((part · i) '' P) :=
    (parts_le Fin.val_injective (fun i : Fin n => (part · i) '' P) fun d hd _ => ⟨d, hd, rfl⟩).trans_eq (by rw [prod_range])
  have low i f := F.2.2.1.1.trans_lt (lt_of_eq_of_lt (by norm_num) (h.trans_le ((one P i).trans (one _ f))))
  --> low : ∀ (i f : ℕ), rw_chance 92 < law.real ((fun x => part x f) '' (fun x => part x i) '' P)
  have {P} n (h : rw_chance (n + 1) < law.real P) : ∃ j, (j < n + 1 ∧ rw_chance (j + 1) < law.real P) ∧ law.real P ≤ rw_chance j := by
    induction n with
    --> h : rw_chance (0 + 1) < law.real P
    --> ⊢ ∃ j, (j < 0 + 1 ∧ rw_chance (j + 1) < law.real P) ∧ law.real P ≤ rw_chance j
    | zero => exact ⟨0, ⟨one_pos, h⟩, by simp [rw_chance]⟩
    --> ih : rw_chance (n + 1) < law.real P → ∃ j, (j < n + 1 ∧ rw_chance (j + 1) < law.real P) ∧ law.real P ≤ rw_chance j
    --> h : rw_chance (n + 1 + 1) < law.real P
    --> ⊢ ∃ j, (j < n + 1 + 1 ∧ rw_chance (j + 1) < law.real P) ∧ law.real P ≤ rw_chance j
    | succ n ih => exact (lt_or_ge ..).elim (fun c => (ih c).imp fun j => .imp_left (.imp_left Nat.lt_succ_of_lt)) fun c => ⟨_, ⟨by omega, h⟩, c⟩
  choose j hj le using fun i f => this 91 (low i f)
  --> j : ℕ → ℕ → ℕ
  --> hj : ∀ (i f : ℕ), j i f < 91 + 1 ∧ rw_chance (j i f + 1) < law.real ((fun x => part x f) '' (fun x => part x i) '' P)
  --> le : ∀ (i f : ℕ), law.real ((fun x => part x f) '' (fun x => part x i) '' P) ≤ rw_chance (j i f)
  refine ⟨j, ?_, fun i f => ⟨hj i f, by omega, low i f⟩⟩
  --> ⊢ ∑ i ∈ range n, ∑ f ∈ range m, (↑(j i f) / 20.2) ^ 2 ≤ log 1000000000
  grw [many P n, prod_le_prod (fun _ _ => measureReal_nonneg) fun i _ =>
    (many _ m).trans (prod_le_prod (fun _ _ => measureReal_nonneg) fun f _ => le i f)] at h
  --> h : 1 / 10 ^ 9 < ∏ i ∈ range n, ∏ i_1 ∈ range m, rw_chance (j i i_1)
  simp only [rw_chance, ← exp_sum, sum_neg_distrib] at h
  --> h : 1 / 10 ^ 9 < rexp (-∑ x ∈ range n, ∑ x_1 ∈ range m, (↑(j x x_1) / 20.2) ^ 2)
  rw [← log_lt_iff_lt_exp (by norm_num), one_div, log_inv, neg_lt_neg_iff] at h
  --> h : ∑ x ∈ range n, ∑ x_1 ∈ range m, (↑(j x x_1) / 20.2) ^ 2 < log (10 ^ 9)
  exact h.le.trans (log_le_log (by norm_num) (by norm_num))

end

end BC.Row
end

section -- BC.Row.Main
/-! From the claims of the engine to the totals of the groups. -/

namespace BC.Row

noncomputable section

open Real Chance Plane Finset Numerics

variable {Z : ℕ → ℕ → ℝ} {i d n f v : ℕ} {j : ℕ → ℕ} {x : ℝ} {w : Fin 4}

theorem Tori.scale (h : Tori Z) (f : ℝ) : Tori fun a b => Z a b * exp (-(a * b) * f) := by
  have s {g : ℕ → ℝ} (h : IsPowerSum g) (b : ℕ) : IsPowerSum fun a => g a * exp (-(a * b) * f) := by
    obtain ⟨k, l, l0, h⟩ := h
    --> k : ℕ;  l : Fin k → ℝ;  l0 : ∀ (i : Fin k), 0 ≤ l i;  h : ∀ (a : ℕ), 0 < a → g a = ∑ i, l i ^ a
    refine .of_sum (l · * exp (-b * f)) (fun i => mul_nonneg (l0 i) (exp_nonneg _)) fun a ha => ?_
    --> a : ℕ;  ha : 0 < a  ⊢ g a * rexp (-(↑a * ↑b) * f) = ∑ i, (l i * rexp (-↑b * f)) ^ a
    simp [h a ha, mul_pow, ← exp_nat_mul, sum_mul, mul_assoc]
  refine ⟨h.low.elim fun P hP => ⟨P - f, fun a b => ?_⟩, fun b => s (h.left b) b, fun a => by simpa only [mul_comm (a : ℝ)] using s (h.right a) a⟩
  --> P : ℝ;  hP : ∀ (a b : ℕ), rexp (↑a * ↑b * P) ≤ Z a b;  a b : ℕ
  --> ⊢ rexp (↑a * ↑b * (P - f)) ≤ Z a b * rexp (-(↑a * ↑b) * f)
  grw [← hP, ← exp_add, mul_sub, neg_mul, sub_eq_add_neg]

theorem of_ite {p : Prop} {_ : Decidable p} (h : (if p then 1 else 0) = 1) : p := by simpa using h

theorem Bd.decays (h : Bd Z (rw_step i v d) (rw_step i v (1 - d)) (rw_u i v 0)) (c : rw_decays i v d n x = 1) :
    0 ≤ x ∧ excess (Z · n) (rw_step i v d) ≤ x ^ rw_step i v d :=
  have ⟨hn, h0, h1, h2⟩ := of_ite c
  ⟨h0, (h.excess_le hn h1).trans h2⟩

theorem boot (F : rw_boots i = 1) (h : ∀ v < 2, Bd Z (rw_step i v 0) (rw_step i v 1) (rw_u i v 0)) (hi : v ≤ (rw_last i)) :
    Bd Z (rw_step i v 0) (rw_step i v 1) (rw_u i v 0) := by
  induction v using Nat.strong_induction_on with | _ v ih
  --> ih : ∀ m < v, m ≤ rw_last i → Bd Z (rw_step i m 0) (rw_step i m 1) (rw_u i m 0)
  refine ((of_ite F).2.2.1 v (by omega)).elim (h v) fun c => ?_
  --> c : rw_follows i v (rw_step i v 2) = 1
  generalize rw_step i v 2 = d at c
  --> d : ℕ;  c : rw_follows i v d = 1
  obtain ⟨hd, hx, hy, c, hb, ha, hv⟩ := of_ite c
  --> hd : d < 2;  hx : rw_step i v 3 < v;  hy : rw_step i v 4 < v
  --> c : rw_decays i (rw_step i v 3) d (rw_step i v (1 - d)) (rw_u i v 1) = 1
  --> hb : rw_step i (rw_step i v 4) (1 - d) ≤ rw_step i v (1 - d)
  --> ha : rw_step i (rw_step i v 3) d ≤ rw_step i v d
  --> hv : rw_u i v 1 ^ rw_step i v d + ↑(rw_step i v d) * ↑(rw_step i (rw_step i v 4) (1 - d)) * rw_u i (rw_step i v 4) 0 ≤ ↑(rw_step i v d) * ↑(rw_step i v (1 - d)) * rw_u i v 0
  have x := ih _ hx (by omega)
  --> x : Bd Z (rw_step i (rw_step i v 3) 0) (rw_step i (rw_step i v 3) 1) (rw_u i (rw_step i v 3) 0)
  have y := ih _ hy (by omega)
  --> y : Bd Z (rw_step i (rw_step i v 4) 0) (rw_step i (rw_step i v 4) 1) (rw_u i (rw_step i v 4) 0)
  interval_cases d
  --> c✝ : rw_follows i v 0 = 1;  hd : 0 < 2
  --> c : rw_decays i (rw_step i v 3) 0 (rw_step i v (1 - 0)) (rw_u i v 1) = 1
  --> hb : rw_step i (rw_step i v 4) (1 - 0) ≤ rw_step i v (1 - 0)
  --> ha : rw_step i (rw_step i v 3) 0 ≤ rw_step i v 0
  --> hv : rw_u i v 1 ^ rw_step i v 0 + ↑(rw_step i v 0) * ↑(rw_step i (rw_step i v 4) (1 - 0)) * rw_u i (rw_step i v 4) 0 ≤ ↑(rw_step i v 0) * ↑(rw_step i v (1 - 0)) * rw_u i v 0
  · exact y.step hb x.a_pos ha (x.decays c).1 (x.decays c).2 hv
  --> c✝ : rw_follows i v 1 = 1;  hd : 1 < 2
  --> c : rw_decays i (rw_step i v 3) 1 (rw_step i v (1 - 1)) (rw_u i v 1) = 1
  --> hb : rw_step i (rw_step i v 4) (1 - 1) ≤ rw_step i v (1 - 1)
  --> ha : rw_step i (rw_step i v 3) 1 ≤ rw_step i v 1
  --> hv : rw_u i v 1 ^ rw_step i v 1 + ↑(rw_step i v 1) * ↑(rw_step i (rw_step i v 4) (1 - 1)) * rw_u i (rw_step i v 4) 0 ≤ ↑(rw_step i v 1) * ↑(rw_step i v (1 - 1)) * rw_u i v 0
  · exact (y.flip.step hb x.b_pos ha (x.flip.decays c).1 (x.flip.decays c).2 hv).flip

theorem le_worst (h : d < n) : |cp_weight i| * rw_cost i f d - rw_price (cp_group i) * (d / 20.2) ^ 2 ≤ rw_worst i f n := by
  induction h <;> rw [rw_worst]
  --> ⊢ … ≤ if d.succ = 0 then 0 else max (rw_worst i f (d.succ - 1)) (|cp_weight i| * rw_cost i f (d.succ - 1) - rw_price (cp_group i) * (↑(d.succ - 1) / 20.2) ^ 2)
  exacts [le_max_right .., le_max_of_le_left ‹_›]

def cost (i : ℕ) (j : ℕ → ℕ) : ℝ := ∑ f ∈ range 12, rw_cost i f (j f)

theorem cost_le (h : ∀ f, j f < 92) : |cp_weight i| * cost i j ≤ rw_error i + rw_price (cp_group i) * ∑ f ∈ range 12, (j f / 20.2 : ℝ) ^ 2 := by
  grw [cost, rw_error, ← sum_le_sum fun f _ => le_worst (h f), sum_sub_distrib, ← mul_sum, ← mul_sum, sub_add_cancel]

variable {S I X : Type} [Fintype S] [Fintype I] [Fintype X]

def size (P : Matrix I X ℝ) : ℝ := 1e-40 + 1.005 * fro P

theorem small {P : Matrix I X ℝ} (hx : 0.998 ≤ x) (h : fro P ≤ 9e-11) : Small P x (size P) := by
  have := fro_nonneg P
  --> this : 0 ≤ fro P
  rw [size]
  --> ⊢ Small P x (1e-40 + 1.005 * fro P)
  exact ⟨by linarith, by linarith, by linarith, by grw [← hx]; /-> ⊢ fro P ≤ (1e-40 + 1.005 * fro P) * (0.9999 * 0.998) -/ linarith⟩

theorem Small.add_mem {P Q : Matrix I X ℝ} {y e e' : ℝ} (h : Small P x e) (h' : Small Q y e') : e + e' ∈ Set.Icc 0 2e-10 := by
  constructor <;> linarith only [h.2.1, h.2.2.1, h'.2.1, h'.2.2.1]

theorem error_mem {κ γ u a b c : ℝ} : κ ∈ Set.Icc 1 10 → γ ∈ Set.Icc 0 4.5 → u ∈ Set.Icc 0 1e-8 → a ∈ Set.Icc 0 2e-10 → b ∈ Set.Icc 0 2e-10 →
    c ∈ Set.Icc 0 2e-10 → (κ - 1) * γ * a + κ * (1.0001 * b + γ * c) + u ∈ Set.Icc 0 8e-8 := by
  rintro ⟨κ0, κ1⟩ ⟨γ0, γ1⟩ ⟨u0, u1⟩ ⟨a0, a1⟩ ⟨b0, b1⟩ ⟨c0, c1⟩
  --> κ0 : 1 ≤ κ;  κ1 : κ ≤ 10;  γ0 : 0 ≤ γ;  γ1 : γ ≤ 4.5;  u0 : 0 ≤ u;  u1 : u ≤ 1e-8;  a0 : 0 ≤ a
  --> a1 : a ≤ 2e-10;  b0 : 0 ≤ b;  b1 : b ≤ 2e-10;  c0 : 0 ≤ c;  c1 : c ≤ 2e-10
  exact ⟨by positivity [sub_nonneg.2 κ0], by grw [κ1, γ1, u1, a1, b1, c1]; /-> ⊢ (10 - 1) * 4.5 * 2e-10 + 10 * (1.0001 * 2e-10 + 4.5 * 2e-10) + 1e-8 ≤ 8e-8 -/ norm_num⟩

variable [DecidableEq S] [DecidableEq I] [DecidableEq X] {T : Trial S I X} {L₀ : Layout S I X} {Q R : Set Draw} {a b : ℝ}

def Trial.loss (T : Trial S I X) (i : ℕ) (w : Fin 4) (f : ℝ) : ℝ :=
  rw_coef i 1 * fro (T.res1 w) + rw_coef i 2 * fro (T.res2 (turn w)) + rw_coef i 3 * fro (T.res3 w) + 4.5 * rw_N * rw_up i * f ^ 2

/-- The part of the loss that the norm tests bound. -/
def Trial.sampled (T : Trial S I X) (i : ℕ) (P : Plan S I X) (w : Fin 4) : ℝ := T.loss i w (fro (T.Nf P w)) - T.square P w (rw_square i)

/-- A bound on the square of `η w`. -/
def Trial.err (T : Trial S I X) (i v : ℕ) (w : Fin 4) : ℝ := if bar w = w then size (T.res1 w) else 4.1 * rw_off i 0 v ^ 2

def Levels (j : ℕ → ℕ) (Q : Set Draw) : Prop := ∀ f, Likely (j f) ((part · f) '' Q)

section

variable (F : Num.Facts) (ok : rw_ok i v = 1)
include F ok

theorem le_coef : 1 ≤ rw_coef i 1 ∧ rw_up i ≤ rw_coef i 2 ∧ rw_up i ≤ rw_coef i 3 := by
  obtain ⟨γ, B⟩ := (of_ite ok).2.1.2.2.2.2
  --> γ : 1 ≤ rw_gamma i;  B : rw_boots i = 1
  have κ := (of_ite B).1.1
  --> κ : 1 ≤ rw_kappa i
  by_cases u : 0 < cp_weight i <;> norm_num [rw_coef, rw_up, u] <;> and_intros <;> linarith [mul_nonneg (sub_nonneg.2 κ) (sub_nonneg.2 γ)]

variable (h : T.Valid) (site : ∀ w, bar w = w → |T.site w - rw_z i| ≤ rw_off i 0 v)
include h site

theorem site_mem (w : Fin 4) : |T.site w - rw_z i| ≤ rw_off i 0 v ∧ 0.998 ≤ T.site w ∧ T.site w ≤ 4 := by
  have : |T.site w - rw_z i| ≤ rw_off i 0 v := ((by decide : ∀ w, bar w = w ∨ bar (turn w) = turn w) w).elim (site w) (h.site_turn w ▸ site _)
  obtain ⟨z0, z1, δ1, -⟩ := (of_ite ok).2.1
  --> z0 : 0.999 ≤ rw_z i;  z1 : rw_z i ≤ 2;  δ1 : rw_off i 0 v ≤ 4e-6
  refine ⟨this, ?_, ?_⟩ <;> linarith only [abs_le.1 this, z0, z1, δ1]

local notation "P" => plan i L₀

theorem site_loss (fits : T.Fits P) (tests : ∀ d ∈ Q, T.Tests P d) (L : Levels j Q) (hw : bar w = w) : T.sampled i P w ≤
    rw_family i w (j w) + rw_slope i (w / 2) * fro (T.Nr P (turn w)) + rw_family i (8 + w) (j (8 + w)) := by
  obtain ⟨-, -, A, K, -⟩ := of_ite ok
  --> A : ∀ s < 2, (0 < rw_a i s 0 ∧ 0 < rw_a i s 1 ∧ 0 < rw_a i s 2) ∧ 0 < rw_a i s 3 ∧ 0 < rw_a i s 4
  --> K : ∀ f < 12, 4 ≤ rw_k i f ∧ rw_k i f < 65
  have w0 := (by decide : ∀ w, bar w = w → w.1 % 2 = 0) w hw
  --> w0 : ↑w % 2 = 0
  have all {f n y} (h : ∀ {d}, T.Tests P d → Plan.Test P d f n y) : ∀ d ∈ (part · f) '' Q, Mean y (rw_k i f) (rw_t i f n) d :=
    Set.forall_mem_image.2 fun d hd => h (tests d hd)
  have N f n (h : f = n + w.1) (hn : n = 0 ∨ n = 8) : (4 ≤ rw_k i f ∧ rw_k i f < 65) ∧ f / 2 % 2 = w / 2 ∧ f - 2 * (w / 2) = n := ⟨K f (by omega), by omega⟩
  obtain ⟨k0, n0⟩ := N w 0 (by omega) (by decide)
  --> k0 : 4 ≤ rw_k i ↑w ∧ rw_k i ↑w < 65;  n0 : ↑w / 2 % 2 = ↑w / 2 ∧ ↑w - 2 * (↑w / 2) = 0
  obtain ⟨k8, n8⟩ := N _ 8 rfl (by decide)
  --> k8 : 4 ≤ rw_k i (8 + ↑w) ∧ rw_k i (8 + ↑w) < 65
  --> n8 : (8 + ↑w) / 2 % 2 = ↑w / 2 ∧ 8 + ↑w - 2 * (↑w / 2) = 8
  simp only [rw_family, rw_bound, rw_slope, n0, n8, Nat.reduceEqDiff, reduceIte, Trial.loss, Trial.sampled, Trial.square, rw_square, w.2,
    (Nat.le_add_right 4 w).not_gt, Nat.add_sub_cancel_left]
  have e1 := h.res1_le fits w (site_mem F ok h site w).2.2
  --> e1 : fro (T.res1 w) ≤ 1.06 * fro (stack (T.Nd P w T.F)) + 200 * (fro (T.Nl w) + fro (T.Nl w) ^ 2)
  --> ⊢ (long)
  have := fro_nonneg (T.Nl w)
  --> this : 0 ≤ fro (T.Nl w)  ⊢ (long)
  grw [(L _).of_linear F k8 (all (·.l w hw)) fun _ => le_rfl] at e1
  --> e1 : fro (T.res1 w) ≤ 1.06 * fro (stack (T.Nd P w T.F)) + 200 * (rw_t i (8 + ↑w) 0 * rw_loss (rw_k i (8 + ↑w)) (j (8 + ↑w)) + (rw_t i (8 + ↑w) 0 * rw_loss (rw_k i (8 + ↑w)) (j (8 + ↑w))) ^ 2)
  --> ⊢ (long)
  obtain ⟨c1, c2, c3⟩ := le_coef F ok
  --> c1 : 1 ≤ rw_coef i 1;  c2 : ↑(rw_up i) ≤ rw_coef i 2;  c3 : ↑(rw_up i) ≤ rw_coef i 3  ⊢ (long)
  replace c1 := zero_le_one.trans c1; replace c2 := (Nat.cast_nonneg _).trans c2; replace c3 := (Nat.cast_nonneg _).trans c3
  --> c1 : 0 ≤ rw_coef i 1;  c2 : 0 ≤ rw_coef i 2;  c3 : 0 ≤ rw_coef i 3  ⊢ (long)
  by_cases u : 0 < cp_weight i
  swap
  --> u : ¬0 < cp_weight i  ⊢ (long)
  · grw [e1]
    exact le_of_eq (by push_cast [rw_coef, rw_up, u]; ring)
  --> u : 0 < cp_weight i  ⊢ (long)
  specialize A (w / 2) (by omega)
  --> A : (0 < rw_a i (↑w / 2) 0 ∧ 0 < rw_a i (↑w / 2) 1 ∧ 0 < rw_a i (↑w / 2) 2) ∧ 0 < rw_a i (↑w / 2) 3 ∧ 0 < rw_a i (↑w / 2) 4
  --> ⊢ (long)
  have e3 := h.res3_le fits w A rfl
  obtain ⟨⟨_, _, _⟩, _, _⟩ := A
  --> left✝² : 0 < rw_a i (↑w / 2) 0;  left✝¹ : 0 < rw_a i (↑w / 2) 1;  right✝¹ : 0 < rw_a i (↑w / 2) 2
  --> left✝ : 0 < rw_a i (↑w / 2) 3;  right✝ : 0 < rw_a i (↑w / 2) 4  ⊢ (long)
  have c : T.Tc P w ^ 2 ≤ _ := pow_le_pow_left₀ (sqrt_nonneg _)
    ((L _).of_bonded F k0 (fun s t => mul_nonneg (sq_nonneg _) (h.B_nonneg w s t)) (all (·.c w hw u))) 2
  --> c : T.Tc P w ^ 2 ≤ (rw_t i (↑w) 1 * rw_loss (rw_k i ↑w) (j ↑w)) ^ 2  ⊢ (long)
  have f := pow_le_pow_left₀ (fro_nonneg _) ((L _).of_linear F k0 (all (·.f w hw u)) fun _ => le_rfl) 2
  --> f : fro (T.Nf P w) ^ 2 ≤ (rw_t i (↑w) 2 * rw_loss (rw_k i ↑w) (j ↑w)) ^ 2  ⊢ (long)
  grw [c, (L _).of_linear F k0 (all (·.b w hw u)) fun _ => le_rfl, (L _).of_linear F k8 (all (·.l w hw)) fun _ => le_rfl] at e3
  have N0 : 0 ≤ rw_N := Nat.cast_nonneg _
  grw [e3, h.res2_le fits, e1, f]
  exact le_of_eq (by ring)

theorem loss_le (fits : T.Fits P) (tests : ∀ d ∈ Q, T.Tests P d) (psd : ∀ w, bar w = w → (Matrix.of (T.B w)).PosSemidef) (L : Levels j Q) :
    T.sampled i P 0 + T.sampled i P 2 ≤ ∑ f ∈ range 12, rw_family i f (j f) ∧
    cp_weight i * ((T.lin - T.estimate P (rw_gram i)) / rw_z i) ≤
      |cp_weight i| * (cost i j - (rw_fixed i (j 11) + (T.sampled i P 0 + T.sampled i P 2))) := by
  obtain ⟨-, ⟨z0, -⟩, A, K, -⟩ := of_ite ok
  --> z0 : 0.999 ≤ rw_z i
  --> A : ∀ s < 2, (0 < rw_a i s 0 ∧ 0 < rw_a i s 1 ∧ 0 < rw_a i s 2) ∧ 0 < rw_a i s 3 ∧ 0 < rw_a i s 4
  --> K : ∀ f < 12, 4 ≤ rw_k i f ∧ rw_k i f < 65
  have z : 0 < rw_z i := by linarith only [z0]
  have le {f n} {N : Matrix (I × S) (I × S) ℝ} (hf : f < 4 ∨ f = 9) (h : ∀ {d}, T.Tests P d → Plan.Test P d f n (linear N L₀.row)) :
      fro N ≤ rw_bound i f n (j f) := by
    exact (L f).of_linear F (by have := K f; omega) (Set.forall_mem_image.2 fun d hd => h (tests d hd)) fun _ => le_rfl
  have g := le (.inr rfl) (·.g)
  --> g : fro (T.Ng P P.corner) ≤ rw_bound i 9 0 (j 9)
  have g0 := fro_nonneg (T.Ng P (P).corner)
  --> g0 : 0 ≤ fro (T.Ng P P.corner)
  have p := h.plaq_near fits.odd fits psd
  --> p : -fro (T.Ng P P.corner) ≤ T.plaq - T.peeled P P.corner ∧ T.plaq - T.peeled P P.corner ≤ fro (Trial.masked (P.E P.corner) (T.Nr P P.corner)) / 4 + fro (T.Ng P P.corner)
  grw [site_loss F ok h site fits tests L (w := 0) rfl, site_loss F ok h site fits tests L (w := 2) rfl,
    show _ / rw_z i = 2 * (T.plaq - T.peeled P (P).corner) / rw_z i - rw_slope i 0 * T.gram P 1 - rw_slope i 1 * T.gram P 3 by
      simp only [Trial.lin, Trial.estimate, rw_gram, reduceIte]; field_simp; /-> ⊢ 2 * T.plaq + T.rest - (2 * T.peeled P P.corner + T.rest + rw_z i * rw_slope i (1 / 2) * T.gram P 1 + rw_z i * rw_slope i (3 / 2) * T.gram P 3) = 2 * (T.plaq - T.peeled P P.corner) - rw_z i * rw_slope i (1 / 2) * T.gram P 1 - rw_z i * rw_slope i (3 / 2) * T.gram P 3 -/ ring]
  have e j : (rw_family i 4 j = 0 ∧ rw_family i 6 j = 0) ∧ (rw_family i 5 j = 0 ∧ rw_family i 7 j = 0) ∧ (rw_family i 9 j = 0 ∧ rw_family i 11 j = 0) ∧
    rw_family i 1 j = rw_slope i 0 * rw_bound i 1 0 j ∧ rw_family i 3 j = rw_slope i 1 * rw_bound i 3 0 j := ⟨⟨rfl, rfl⟩, ⟨rfl, rfl⟩, ⟨rfl, rfl⟩, rfl, rfl⟩
  simp [cost, rw_cost, sum_range_succ, e, turn, rw_up]
  split_ifs with u
  swap
  --> u : ¬0 < cp_weight i  ⊢ (long)
  · simp [rw_slope, rw_coef, u, abs_of_nonpos (not_lt.1 u), -neg_mul, neg_mul_comm]
    have : -(2.01 * rw_bound i 9 0 (j 9)) ≤ 2 * (T.plaq - T.peeled P (P).corner) / rw_z i := (le_div_iff₀ z).2 (by nlinarith only [p.1, g, g0, z0])
    exact ⟨le_of_eq (by ring), by linear_combination mul_le_mul_of_nonpos_left this (not_lt.1 u)⟩
  --> u : 0 < cp_weight i  ⊢ (long)
  have r w hw := (fits.boost w).imp (le_trans' (le (.inl w.2) (·.r w hw u))) (le_trans' (div_le_div_of_nonneg_right (le (.inl w.2) (·.s w hw u)) (sq_nonneg _)))
  --> r : ∀ (w : Fin 4), bar w ≠ w → fro (T.Nr P w) ≤ rw_bound i (↑w) 0 (j ↑w) ∧ fro (Trial.masked (P.E w) (T.Nr P w)) ≤ rw_bound i (↑w) 1 (j ↑w) / (1 + ↑P.boost) ^ 2
  --> ⊢ (long)
  obtain ⟨_, _⟩ := (le_coef F ok).2.imp (Nat.cast_nonneg _).trans (Nat.cast_nonneg _).trans
  --> left✝ : 0 ≤ rw_coef i 2;  right✝ : 0 ≤ rw_coef i 3  ⊢ (long)
  have s s (hs : s < 2) : 0 ≤ rw_slope i s := by rw [rw_slope]; /-> ⊢ 0 ≤ rw_coef i 2 + rw_coef i 3 * rw_a i s 0 -/ positivity [(A s hs).1.1]
  have := s 0 two_pos; have := s 1 one_lt_two
  --> this✝ : 0 ≤ rw_slope i 0;  this : 0 ≤ rw_slope i 1  ⊢ (long)
  obtain ⟨r1, s1⟩ := r 1 (by decide)
  --> r1 : fro (T.Nr P 1) ≤ rw_bound i (↑1) 0 (j ↑1)
  --> s1 : fro (Trial.masked (P.E 1) (T.Nr P 1)) ≤ rw_bound i (↑1) 1 (j ↑1) / (1 + ↑P.boost) ^ 2  ⊢ (long)
  obtain ⟨r3, s3⟩ := r 3 (by decide)
  --> r3 : fro (T.Nr P 3) ≤ rw_bound i (↑3) 0 (j ↑3)
  --> s3 : fro (Trial.masked (P.E 3) (T.Nr P 3)) ≤ rw_bound i (↑3) 1 (j ↑3) / (1 + ↑P.boost) ^ 2  ⊢ (long)
  simp only [(by decide : (1 : Fin 4).1 = 1 ∧ (3 : Fin 4).1 = 3)] at r1 r3 s1 s3
  --> r1 : fro (T.Nr P 1) ≤ rw_bound i 1 0 (j 1);  r3 : fro (T.Nr P 3) ≤ rw_bound i 3 0 (j 3)
  --> s1 : fro (Trial.masked (P.E 1) (T.Nr P 1)) ≤ rw_bound i 1 1 (j 1) / (1 + ↑P.boost) ^ 2
  --> s3 : fro (Trial.masked (P.E 3) (T.Nr P 3)) ≤ rw_bound i 3 1 (j 3) / (1 + ↑P.boost) ^ 2  ⊢ (long)
  refine ⟨by grw [r1, r3]; exact le_of_eq (by ring), ?_⟩
  let m w := fro (Trial.masked ((P).E w) (T.Nr P w))
  have o : m (P).corner ≤ m 1 + m 3 := by obtain c | c := fits.odd <;> simp [c, m, fro_nonneg]
  have m0 : 0 ≤ m (P).corner := fro_nonneg _
  grw [abs_of_pos u, show rw_boost i = (P).boost from rfl, ← s1, ← s3, h.fro_Nr (.inl rfl) fits, h.fro_Nr (.inr rfl) fits, mul_le_mul_iff_right₀ u,
    show _ / rw_z i ≤ 0.51 * m (P).corner + 2.01 * fro (T.Ng P (P).corner) from (div_le_iff₀ z).2 ?_]
  exacts [by linarith only [o, g], by nlinarith only [p.2, g0, m0, z0]]

variable (bond : |T.bond 1 - rw_z i| ≤ rw_off i 0 v) (tiny : T.loss i 0 a + T.loss i 2 b ≤ 9e-11)
include bond tiny

theorem smalls : (∀ w, bar w = w → Small (T.res1 w) (T.site w) (T.err i v w)) ∧ (0 < cp_weight i → a ^ 2 + b ^ 2 ≤ 1e-13 ∧
    ∀ w, bar w = w → Small (T.res2 (turn w)) (T.site w) (size (T.res2 (turn w))) ∧ Small (T.res3 w) (T.site w) (size (T.res3 w))) := by
  have s w := (site_mem F ok h site w).2.1
  --> s : ∀ (w : Fin 4), 0.998 ≤ T.site w
  have z w := And.intro (fro_nonneg (T.res1 w)) (And.intro (fro_nonneg (T.res2 (turn w))) (fro_nonneg (T.res3 w)))
  --> z : ∀ (w : Fin 4), 0 ≤ fro (T.res1 w) ∧ 0 ≤ fro (T.res2 (turn w)) ∧ 0 ≤ fro (T.res3 w)
  have l w x : fro (T.res1 w) + rw_up i * (fro (T.res2 (turn w)) + fro (T.res3 w) + 900 * x ^ 2) ≤ T.loss i w x := by
    obtain ⟨c1, c2, c3⟩ := le_coef F ok
    --> c1 : 1 ≤ rw_coef i 1;  c2 : ↑(rw_up i) ≤ rw_coef i 2;  c3 : ↑(rw_up i) ≤ rw_coef i 3
    obtain ⟨_, _, _⟩ := z w
    --> left✝¹ : 0 ≤ fro (T.res1 w);  left✝ : 0 ≤ fro (T.res2 (turn w));  right✝ : 0 ≤ fro (T.res3 w)
    grw [Trial.loss, ← c1, ← c2, ← c3, ← F.1]
    --> ⊢ … ≤ 1 * fro (T.res1 w) + ↑(rw_up i) * fro (T.res2 (turn w)) + ↑(rw_up i) * fro (T.res3 w) + 4.5 * 200 * ↑(rw_up i) * x ^ 2
    exact le_of_eq (by ring)
  grw [← l, ← l, rw_up] at tiny
  --> tiny : fro (T.res1 0) + ↑(if 0 < cp_weight i then 1 else 0) * (fro (T.res2 (turn 0)) + fro (T.res3 0) + 900 * a ^ 2) + (fro (T.res1 2) + ↑(if 0 < cp_weight i then 1 else 0) * (fro (T.res2 (turn 2)) + fro (T.res3 2) + 900 * b ^ 2)) ≤ 9e-11
  have two : ∀ w, bar w = w → w = 0 ∨ w = 2 := by decide
  refine ⟨fun w hw => ?_, fun u => ⟨?_, fun w hw => ⟨small (s w) ?_, small (s w) ?_⟩⟩⟩
  --> w : Fin 4;  hw : bar w = w  ⊢ Small (T.res1 w) (T.site w) (T.err i v w)
  on_goal 1 => rw [Trial.err, if_pos hw]; apply small (s w); by_cases u : 0 < cp_weight i
  --> u : 0 < cp_weight i  ⊢ fro (T.res1 w) ≤ 9e-11
  any_goals obtain rfl | rfl := two w hw
  --> hw : bar 0 = 0  ⊢ fro (T.res1 0) ≤ 9e-11
  all_goals push_cast [u] at tiny; linarith only [tiny, z 0, z 2, sq_nonneg a, sq_nonneg b]

theorem η_le (w : Fin 4) : 0 ≤ T.η w ^ 2 ∧ T.η w ^ 2 ≤ T.err i v w ∧ T.err i v w ≤ 1e-10 := by
  by_cases hw : bar w = w
  --> hw : bar w = w
  · have r := (smalls F ok h site bond tiny).1 w hw
    --> r : Small (T.res1 w) (T.site w) (T.err i v w)
    exact ⟨sq_nonneg _, (h.near1 r).ratio, r.2.2.1⟩
  --> hw : ¬bar w = w
  obtain ⟨s, s0, -⟩ := site_mem F ok h site w
  --> s : |T.site w - rw_z i| ≤ rw_off i 0 v;  s0 : 0.998 ≤ T.site w
  have e : T.bond w = T.bond 1 := ((by decide : ∀ w, bar w ≠ w → w = 1 ∨ w = bar 1) w hw).elim (congrArg _) (· ▸ h.bond_bar 1)
  have δ0 := (abs_nonneg _).trans bond
  --> δ0 : 0 ≤ rw_off i 0 v
  rw [Trial.err, if_neg hw]
  --> ⊢ 0 ≤ T.η w ^ 2 ∧ T.η w ^ 2 ≤ 4.1 * rw_off i 0 v ^ 2 ∧ 4.1 * rw_off i 0 v ^ 2 ≤ 1e-10
  refine ⟨sq_nonneg _, ?_, by grw [(of_ite ok).2.1.2.2.1]; /-> ⊢ 4.1 * 4e-6 ^ 2 ≤ 1e-10 -/ norm_num⟩
  --> ⊢ T.η w ^ 2 ≤ 4.1 * rw_off i 0 v ^ 2
  grw [Trial.η, div_sub_one (by positivity), div_pow, ← sq_abs, abs_sub_le _ (rw_z i), e, bond, abs_sub_comm, s, ← s0, div_le_iff₀ (by norm_num)]
  --> ⊢ (rw_off i 0 v + rw_off i 0 v) ^ 2 ≤ 4.1 * rw_off i 0 v ^ 2 * 0.998 ^ 2
  linarith only [sq_nonneg (rw_off i 0 v)]

variable (hZ : Tori T.Z) (spread : ∀ w, bar w = w → T.spread w ≤ 0.9999 + (rw_v i 4 - 0.9999))
include hZ spread

theorem lower (N0 : (200 : ℝ) ≤ n) (N1 : (n : ℝ) ≤ 10000) :
    n * (T.lin / rw_z i - ((rw_gamma i + 0.05) * (T.err i v 0 + T.err i v 2) + 3 * rw_off i 0 v ^ 2)) ≤ exp (n * free T.Z) - 1 := by
  obtain ⟨K : Const .., ⟨z0, -, δ1, -⟩, -⟩ := of_ite ok
  --> K : Const (rw_seed i) (rw_v i 4 - 0.9999) (rw_v i 5) (rw_gamma i) (rw_gap i) (rw_kappa i)
  --> z0 : 0.999 ≤ rw_z i;  δ1 : rw_off i 0 v ≤ 4e-6
  grw [← h.lower (fun w => lt_of_lt_of_le (by norm_num) (site_mem F ok h site w).2.1) (η_le F ok h site bond tiny) z0 (site 0 rfl)
    (δ1.trans (by norm_num)) N0 N1 hZ K fun w hw => ⟨spread w hw, (smalls F ok h site bond tiny).1 w hw⟩]
  --> ⊢ … ≤ ↑n * (T.lin / rw_z i - ((rw_gamma i + 5e-2) * (T.err i v 0 + T.err i v 2) + 0.31 * (T.err i v 1 + T.err i v 3) + 5e-2 * rw_off i 0 v ^ 2))
  gcongr _ * (_ - ?_)
  --> ⊢ … + 5e-2 * rw_off i 0 v ^ 2 ≤ (rw_gamma i + 5e-2) * (T.err i v 0 + T.err i v 2) + 3 * rw_off i 0 v ^ 2
  change _ + _ * (4.1 * _ + 4.1 * _) + _ ≤ _
  --> ⊢ … + 0.31 * (4.1 * rw_off i 0 v ^ 2 + 4.1 * rw_off i 0 v ^ 2) + 5e-2 * rw_off i 0 v ^ 2 ≤ …
  linarith only [sq_nonneg (rw_off i 0 v)]

theorem lower_cost (u : ¬ 0 < cp_weight i) : rw_N * (T.lin / rw_z i - (rw_fixed i v + (T.loss i 0 a + T.loss i 2 b))) ≤ T.Z cp_a cp_n - 1 := by
  grw [← hZ.exp_free_le, ← Nat.cast_mul, ← lower F ok h site bond tiny hZ spread F.1 F.2.1, rw_N]
  --> ⊢ ↑(cp_a * cp_n) * … ≤ ↑(cp_a * cp_n) * (T.lin / rw_z i - ((rw_gamma i + 5e-2) * (T.err i v 0 + T.err i v 2) + 3 * rw_off i 0 v ^ 2))
  gcongr _ * (_ - ?_)
  --> ⊢ … + 3 * rw_off i 0 v ^ 2 ≤ rw_fixed i v + (T.loss i 0 a + T.loss i 2 b)
  change _ * (size _ + size _) + _ ≤ _
  --> ⊢ (rw_gamma i + 5e-2) * (size (T.res1 0) + size (T.res1 2)) + 3 * rw_off i 0 v ^ 2 ≤ …
  push_cast [Trial.loss, size, rw_fixed, rw_coef, rw_up, u]
  obtain ⟨-, -, -, -, -, γ0, γ3, -⟩ := (of_ite ok).1
  --> γ0 : 0 ≤ rw_gamma i;  γ3 : rw_gamma i ≤ 4.5  ⊢ (long)
  have := add_nonneg (fro_nonneg (T.res1 0)) (fro_nonneg (T.res1 2))
  --> this : 0 ≤ fro (T.res1 0) + fro (T.res1 2)  ⊢ (long)
  linarith only [γ3, this, mul_nonneg γ0 this]

variable (u : 0 < cp_weight i) (τ : |T.lin| ≤ rw_off i 1 v + (a + b))
include u τ

theorem near_zero : rw_off i 1 v + (a + b) ≤ 6e-7 ∧ -1e-6 ≤ free T.Z := by
  obtain ⟨⟨-, -, -, -, -, γ0, γ3, -⟩, ⟨z0, -, δ1, ρ1, -⟩, -⟩ := of_ite ok
  --> γ0 : 0 ≤ rw_gamma i;  γ3 : rw_gamma i ≤ 4.5;  z0 : 0.999 ≤ rw_z i;  δ1 : rw_off i 0 v ≤ 4e-6
  --> ρ1 : rw_off i 1 v ≤ 1e-7
  obtain ⟨r, s⟩ := smalls F ok h site bond tiny
  --> r : ∀ (w : Fin 4), bar w = w → Small (T.res1 w) (T.site w) (T.err i v w)
  --> s : 0 < cp_weight i → a ^ 2 + b ^ 2 ≤ 1e-13 ∧ ∀ (w : Fin 4), bar w = w → Small (T.res2 (turn w)) (T.site w) (size (T.res2 (turn w))) ∧ Small (T.res3 w) (T.site w) (size (T.res3 w))
  have τ1 : rw_off i 1 v + (a + b) ≤ 6e-7 := by linarith only [(s u).1, ρ1, sq_nonneg (a - 2e-7), sq_nonneg (b - 2e-7)]
  refine ⟨τ1, le_of_not_gt fun c => ?_⟩
  --> c : free T.Z < -1e-6  ⊢ False
  have := lower (n := 200) F ok h site bond tiny hZ spread le_rfl (by norm_num)
  --> this : ↑200 * (T.lin / rw_z i - ((rw_gamma i + 5e-2) * (T.err i v 0 + T.err i v 2) + 3 * rw_off i 0 v ^ 2)) ≤ rexp (↑200 * free T.Z) - 1
  have δ0 := (abs_nonneg _).trans bond
  --> δ0 : 0 ≤ rw_off i 0 v
  grw [(r 0 rfl).add_mem (r 2 rfl) |>.2, γ3, δ1, ← neg_abs_le T.lin, τ, τ1, neg_div, ← z0, c.le, mul_neg, exp_neg, ← add_one_le_exp] at this
  --> this : ↑200 * (-(6e-7 / 0.999) - ((4.5 + 5e-2) * 2e-10 + 3 * 4e-6 ^ 2)) ≤ (↑200 * 1e-6 + 1)⁻¹ - 1
  norm_num at this

theorem upper (seeds : ∀ k < 2, T.Z (rw_step i k 0) (rw_step i k 1) ≤ exp (rw_step i k 0 * rw_step i k 1 * rw_u i k 1)) :
    T.Z cp_a cp_n - 1 ≤ rw_N * (T.lin / rw_z i + (rw_fixed i v + (T.loss i 0 a + T.loss i 2 b))) := by
  obtain ⟨K : Const .., ⟨z0, -, δ1, -⟩, -⟩ := of_ite ok
  --> K : Const (rw_seed i) (rw_v i 4 - 0.9999) (rw_v i 5) (rw_gamma i) (rw_gap i) (rw_kappa i)
  --> z0 : 0.999 ≤ rw_z i;  δ1 : rw_off i 0 v ≤ 4e-6
  have boots := (of_ite ok).2.1.2.2.2.2.2
  --> boots : rw_boots i = 1
  have ⟨N0, N1, _⟩ := F
  --> N0 : 200 ≤ rw_N;  N1 : rw_N ≤ 10000
  --> right✝ : (rw_chance 92 ≤ 1e-9 ∧ (∀ k < 65, ∀ j < 92, 0 < rw_loss k j) ∧ ∀ j < 92, 0 < rw_slack j) ∧ (∀ i < cp_ni, ∀ j < 92, rw_ok i j = 1) ∧ (∀ g < cp_ng, ∀ j < 92, 0 ≤ rw_price g ∧ rw_N * (rw_sums g 3 * rw_slack j + rw_sum g + rw_price g * (log 1000000000 - (↑j / 20.2) ^ 2) + ∑ i ∈ range cp_ni, if cp_group i = g then rw_error i else 0) ≤ cp_total g) ∧ True
  obtain ⟨κ0, κ1, hu⟩ := (of_ite boots).1
  --> κ0 : 1 ≤ rw_kappa i;  κ1 : rw_kappa i ≤ 10
  --> hu : 0 ≤ rw_u i (rw_last i) 0 ∧ rw_u i (rw_last i) 0 ≤ 1e-8
  obtain ⟨r, s⟩ := smalls F ok h site bond tiny
  --> r : ∀ (w : Fin 4), bar w = w → Small (T.res1 w) (T.site w) (T.err i v w)
  --> s : 0 < cp_weight i → a ^ 2 + b ^ 2 ≤ 1e-13 ∧ ∀ (w : Fin 4), bar w = w → Small (T.res2 (turn w)) (T.site w) (size (T.res2 (turn w))) ∧ Small (T.res3 w) (T.site w) (size (T.res3 w))
  obtain ⟨τ1, low⟩ := near_zero F ok h site bond tiny hZ spread u τ
  --> τ1 : rw_off i 1 v + (a + b) ≤ 6e-7;  low : -1e-6 ≤ free T.Z
  have ⟨_, _, _, _, _, γ0, γ3, _⟩ := K
  --> left✝⁴ : 0 ≤ rw_seed i;  left✝³ : 0 ≤ rw_v i 5;  left✝² : rw_v i 5 ≤ 0.77
  --> left✝¹ : 1.001 ≤ rw_gamma i * (1 - rw_v i 5)
  --> left✝ : 1.0001 + (rw_v i 4 - 0.9999) ^ 2 ≤ (1 - 4 * rw_seed i) * (0.9999 + rw_v i 5 ^ 4)
  --> γ0 : 0 ≤ rw_gamma i;  γ3 : rw_gamma i ≤ 4.5
  --> right✝ : 0 ≤ rw_gap i ∧ rw_gap i ≤ rexp (-(200 * rw_seed i)) * 0.9 ∧ 1.001 ≤ rw_kappa i * (1 - rw_gap i)
  have η := η_le F ok h site bond tiny
  --> η : ∀ (w : Fin 4), 0 ≤ T.η w ^ 2 ∧ T.η w ^ 2 ≤ T.err i v w ∧ T.err i v w ≤ 1e-10
  have up w (hw : bar w = w) : T.Above w _ _ := ⟨(η _).2.1.trans (η _).2.2, (s u).2 w hw⟩
  --> up : ∀ (w : Fin 4), bar w = w → T.Above w (size (T.res2 (turn w))) (size (T.res3 w))
  have E := error_mem ⟨κ0, κ1⟩ ⟨γ0, γ3⟩ hu ((r 0 rfl).add_mem (r 2 rfl)) ((up 0 rfl).2.1.add_mem (up 2 rfl).2.1) ((up 0 rfl).2.2.add_mem (up 2 rfl).2.2)
  --> E : (rw_kappa i - 1) * rw_gamma i * (T.err i v 0 + T.err i v 2) + rw_kappa i * (1.0001 * (size (T.res2 (turn 0)) + size (T.res2 (turn 2))) + rw_gamma i * (size (T.res3 0) + size (T.res3 2))) + rw_u i (rw_last i) 0 ∈ Set.Icc 0 8e-8
  obtain ⟨B, -, b4, g1, g2, la, lb⟩ := (of_ite boots).2
  --> B : ∀ r < 2, 0 < rw_step i r 0 ∧ 0 < rw_step i r 1 ∧ rw_u i r 1 + 1e-6 ≤ rw_u i r 0
  --> b4 : rw_step i 0 1 ≤ 4;  g1 : rw_step i 0 3 ≤ rw_last i
  --> g2 : rw_decays i (rw_step i 0 3) 0 400 (rw_gap i ^ 2) = 1;  la : rw_step i (rw_last i) 0 ≤ cp_a
  --> lb : rw_step i (rw_last i) 1 ≤ cp_n
  have bd {n} := boot (v := n) boots fun k hk => ⟨hZ, (B k hk).1, (B k hk).2.1, (seeds k hk).trans (by gcongr; /-> n k : ℕ;  hk : k < 2  ⊢ rw_u i k 1 ≤ free T.Z + rw_u i k 0 -/ linarith only [low, (B k hk).2.2])⟩
  --> bd : ∀ {n : ℕ}, n ≤ rw_last i → Bd T.Z (rw_step i n 0) (rw_step i n 1) (rw_u i n 0)
  have hf := h.free_le hZ K (fun w hw => ⟨spread w hw, r w hw⟩) up ⟨_, (bd g1).a_pos, ((bd g1).decays g2).2⟩ (B 0 two_pos).1 (B 0 two_pos).2.1 b4
    (by simpa only [rw_seed, add_sub_cancel_right] using seeds 0 two_pos)
  --> hf : free T.Z ≤ T.baxter + (rw_kappa i - 1) * rw_gamma i * (T.err i v 0 + T.err i v 2) + rw_kappa i * (1.0001 * (size (T.res2 (turn 0)) + size (T.res2 (turn 2))) + rw_gamma i * (size (T.res3 0) + size (T.res3 2)))
  grw [(bd le_rfl).le_exp la lb le_rfl, hf, add_assoc T.baxter, add_assoc T.baxter, ← Nat.cast_mul,
    h.upper (fun w => lt_of_lt_of_le (by norm_num) (site_mem F ok h site w).2.1) η z0 (site 0 rfl) (δ1.trans (by norm_num)) N0 N1
      (h.near2 (r 0 rfl) (up 0 rfl).2.1).pos₁ E.1 E.2 τ (τ1.trans (by norm_num)), ← rw_N]
  --> ⊢ rw_N * (T.lin / rw_z i + (1.01 * ((rw_kappa i - 1) * rw_gamma i * (T.err i v 0 + T.err i v 2) + rw_kappa i * (1.0001 * (size (T.res2 (turn 0)) + size (T.res2 (turn 2))) + rw_gamma i * (size (T.res3 0) + size (T.res3 2))) + rw_u i (rw_last i) 0 + 2 * (T.err i v 0 + T.err i v 2)) + 0.31 * (T.err i v 1 + T.err i v 3) + 5e-2 * rw_off i 0 v ^ 2 + 1.5 * rw_N * (rw_off i 1 v + (a + b)) ^ 2)) ≤ …
  refine mul_le_mul_of_nonneg_left (add_le_add_right ?_ _) (Nat.cast_nonneg _)
  --> ⊢ … + … ≤ rw_fixed i v + (T.loss i 0 a + T.loss i 2 b)
  push_cast [Trial.loss, Trial.err, size, rw_fixed, rw_coef, rw_up, u, (by decide : bar 0 = 0 ∧ bar 1 ≠ 1 ∧ bar 2 = 2 ∧ bar 3 ≠ 3)]
  have m {x : ℝ} (h : 0 ≤ x) : 0 ≤ x ∧ 0 ≤ (rw_kappa i - 1) * rw_gamma i * x ∧ 0 ≤ rw_kappa i * x ∧ 0 ≤ rw_gamma i * x := by
    and_intros <;> positivity [sub_nonneg.2 κ0]
  have z w := And.intro (m (fro_nonneg (T.res1 w))) (And.intro (m (fro_nonneg (T.res2 (turn w)))) (m (fro_nonneg (T.res3 w))))
  linarith only [z 0, z 2, κ1, γ0, mul_le_mul κ1 γ3 γ0 (by norm_num), sq_nonneg (rw_off i 0 v),
    (by positivity : 0 ≤ rw_N * ((a - b) ^ 2 + (a - rw_off i 1 v) ^ 2 + (b - rw_off i 1 v) ^ 2))]

end

theorem Close.le (F : Num.Facts) (L : Levels j Q) : Close Q i n x a → |x - a| ≤ rw_off i n (j 11) :=
  fun ⟨_, h, t⟩ => (abs_sub_le ..).trans (add_le_add ((L 11).of_tested F t) h)

theorem Certifies.le (C : Certifies Q R i x) (M : Mix.Num.Facts) (F : Num.Facts) (seeds : Seeds) (hi : i < cp_ni) (L : Levels j Q)
    (L' : Levels (fun _ => 91) Q) (LR : Likely 91 ((part · 11) '' R)) :
    cp_weight i * (Mix.Zi i cp_a cp_n * exp (-(cp_a * cp_n) * cp_f i) - 1) ≤ rw_N * (cp_weight i / rw_z i * x + |cp_weight i| * cost i j) := by
  obtain ⟨T, L₀, h, fits, model, psd, rfl, ⟨y, hy, t⟩, spread, site, bond, rough, tests⟩ := C
  --> S✝ I✝ X✝ : Type;  T : Trial S✝ I✝ X✝;  L₀ : Layout S✝ I✝ X✝;  h : T.Valid;  fits : T.Fits (plan i L₀)
  --> model : ∀ (a b : ℕ), T.Z a b = Mix.Zi i a b * rexp (-(↑a * ↑b) * cp_f i)
  --> psd : ∀ (w : Fin 4), bar w = w → (Matrix.of (T.B w)).PosSemidef
  --> spread : ∀ (w : Fin 4), bar w = w → T.spread w ≤ rw_v i 4
  --> site : ∀ (w : Fin 4), bar w = w → Close Q i 0 (T.site w) (rw_z i)
  --> bond : Close Q i 0 (T.bond 1) (rw_z i);  rough : 0 < cp_weight i → Close Q i 1 T.rough 0
  --> tests : ∀ d ∈ Q, T.Tests (plan i L₀) d;  y : ℝ;  hy : |y| ≤ 15e-12
  --> t : Tested R 3e-23 (T.squares (plan i L₀) (rw_gram i) - y)
  --> ⊢ … ≤ rw_N * (cp_weight i / rw_z i * (T.estimate (plan i L₀) (rw_gram i) + T.squares (plan i L₀) (rw_gram i)) + |cp_weight i| * cost i j)
  have hZ : Tori T.Z := funext₂ model ▸ (Mix.tori M hi).scale _
  have ok := F.2.2.2.1 i hi _ (L 11).1
  --> ok : rw_ok i (j 11) = 1
  rw [← add_sub_cancel 0.9999 (rw_v i 4)] at spread
  --> spread : ∀ (w : Fin 4), bar w = w → T.spread w ≤ 0.9999 + (rw_v i 4 - 0.9999)
  replace site w hw := (site w hw).le F L
  --> site : ∀ (w : Fin 4), bar w = w → |T.site w - rw_z i| ≤ rw_off i 0 (j 11)
  have loss {j} := loss_le (j := j) F ok h site fits tests psd
  --> loss : ∀ {j : ℕ → ℕ}, Levels j Q → T.sampled i (plan i L₀) 0 + T.sampled i (plan i L₀) 2 ≤ ∑ f ∈ range 12, rw_family i f (j f) ∧ cp_weight i * ((T.lin - T.estimate (plan i L₀) (rw_gram i)) / rw_z i) ≤ |cp_weight i| * (cost i j - (rw_fixed i (j 11) + (T.sampled i (plan i L₀) 0 + T.sampled i (plan i L₀) 2)))
  simp only [Trial.sampled, sub_add_sub_comm, ← Trial.squares.eq_1] at loss
  --> loss : ∀ {j : ℕ → ℕ}, Levels j Q → T.loss i 0 (fro (T.Nf (plan i L₀) 0)) + T.loss i 2 (fro (T.Nf (plan i L₀) 2)) - T.squares (plan i L₀) (rw_square i) ≤ ∑ f ∈ range 12, rw_family i f (j f) ∧ … ≤ |cp_weight i| * (cost i j - (rw_fixed i (j 11) + (T.loss i 0 (fro (T.Nf (plan i L₀) 0)) + T.loss i 2 (fro (T.Nf (plan i L₀) 2)) - T.squares (plan i L₀) (rw_square i))))
  have z : 0 < rw_z i := (of_ite ok).2.1.1.trans_lt' (by norm_num)
  have e : T.squares (plan i L₀) (rw_square i) = (if 0 < cp_weight i then 1 else -1) * T.squares (plan i L₀) (rw_gram i) / rw_z i := by
    split_ifs with u <;> simp [Trial.squares, Trial.square, rw_gram, u, field]; /-> u : ¬0 < cp_weight i  ⊢ (long) -/ ring
  have tiny := (sub_le_iff_le_add.1 (loss L').1).trans <| (of_ite ok).2.2.2.2.trans' <| by
    --> ⊢ ∑ f ∈ range 12, rw_family i f 91 + T.squares (plan i L₀) (rw_square i) ≤ ∑ f ∈ range 12, rw_family i f 91 + (15e-12 + 3e-23 * rw_slack 91) / rw_z i
    grw [e, ← hy, ← LR.of_tested F t, ← abs_add_le, add_sub_cancel, le_abs_self (_ * _), abs_mul]
    --> ⊢ ∑ f ∈ range 12, rw_family i f 91 + |if 0 < cp_weight i then 1 else -1| * |T.squares (plan i L₀) (rw_gram i)| / rw_z i ≤ ∑ f ∈ range 12, rw_family i f 91 + |T.squares (plan i L₀) (rw_gram i)| / rw_z i
    split_ifs <;> simp
  --> tiny : T.loss i 0 (fro (T.Nf (plan i L₀) 0)) + T.loss i 2 (fro (T.Nf (plan i L₀) 2)) ≤ 9e-11
  have lin := mul_le_mul_of_nonneg_left (a := rw_N) (e ▸ (loss L).2) (Nat.cast_nonneg _)
  --> lin : rw_N * (cp_weight i * ((T.lin - T.estimate (plan i L₀) (rw_gram i)) / rw_z i)) ≤ rw_N * (|cp_weight i| * (cost i j - (rw_fixed i (j 11) + (T.loss i 0 (fro (T.Nf (plan i L₀) 0)) + T.loss i 2 (fro (T.Nf (plan i L₀) 2)) - (if 0 < cp_weight i then 1 else -1) * T.squares (plan i L₀) (rw_gram i) / rw_z i))))
  rw [← model]
  --> ⊢ cp_weight i * (T.Z cp_a cp_n - 1) ≤ …
  split_ifs at lin with u
  --> u : 0 < cp_weight i
  --> lin : … ≤ rw_N * (|cp_weight i| * (cost i j - (rw_fixed i (j 11) + (… - 1 * T.squares (plan i L₀) (rw_gram i) / rw_z i))))
  · rw [abs_of_pos u] at lin ⊢
    --> lin : … ≤ rw_N * (cp_weight i * …)
    --> ⊢ cp_weight i * (T.Z cp_a cp_n - 1) ≤ rw_N * (… + cp_weight i * cost i j)
    linear_combination lin + cp_weight i * upper F ok h site (bond.le F L) tiny hZ spread u (by grw [Trial.Valid.lin_le fits, ← (rough u).le F L, sub_zero])
      fun k hk => by grw [model, seeds i hi u k hk, ← exp_add, mul_add, neg_mul, add_neg_cancel_comm]
  --> u : ¬0 < cp_weight i
  --> lin : … ≤ rw_N * (|cp_weight i| * (cost i j - (rw_fixed i (j 11) + (… - -1 * T.squares (plan i L₀) (rw_gram i) / rw_z i))))
  · rw [abs_of_nonpos (not_lt.1 u)] at lin ⊢
    --> lin : … ≤ rw_N * (-cp_weight i * …)
    --> ⊢ cp_weight i * (T.Z cp_a cp_n - 1) ≤ rw_N * (… + -cp_weight i * cost i j)
    linear_combination lin + mul_le_mul_of_nonpos_left (lower_cost F ok h site (bond.le F L) tiny hZ spread u) (not_lt.1 u)

theorem totals (M : Mix.Num.Facts) (F : Num.Facts) (seeds : Seeds) (claims : Claims) : Mix.Totals := fun g hg => by
  --> ⊢ ∑ i ∈ range cp_ni with cp_group i = g, cp_weight i * (Mix.Zi i cp_a cp_n * rexp (-(↑cp_a * ↑cp_n) * cp_f i) - 1) ≤ cp_total g
  obtain ⟨Q, v, hP, C, hv⟩ := claims
  --> Q : Set Draw;  v : ℕ → ℝ;  hP : 1 / 10 ^ 9 < law.real Q
  --> C : ∀ i < cp_ni, Certifies ((fun x => part x i) '' Q) ((fun x => part x cp_ni) '' Q) i (v i)
  --> hv : ∀ g < cp_ng, ∃ y ≤ rw_sum g, Tested ((fun x => part x cp_ni) '' Q) (rw_sums g 3) (∑ i ∈ range cp_ni with cp_group i = g, cp_weight i / rw_z i * v i - y)
  obtain ⟨j, hj, L⟩ := exists_levels F hP (cp_ni + 1) 12
  --> j : ℕ → ℕ → ℕ;  hj : ∑ i ∈ range (cp_ni + 1), ∑ f ∈ range 12, (↑(j i f) / 20.2) ^ 2 ≤ log 1000000000
  --> L : ∀ (i f : ℕ), Likely (j i f) ((fun x => part x f) '' (fun x => part x i) '' Q) ∧ Likely 91 ((fun x => part x f) '' (fun x => part x i) '' Q)
  obtain ⟨p0, h⟩ := F.2.2.2.2.1 g hg _ (L cp_ni 11).1.1
  --> p0 : 0 ≤ rw_price g
  --> h : rw_N * (rw_sums g 3 * rw_slack (j cp_ni 11) + rw_sum g + rw_price g * (log 1000000000 - (↑(j cp_ni 11) / 20.2) ^ 2) + ∑ i ∈ range cp_ni, if cp_group i = g then rw_error i else 0) ≤ cp_total g
  obtain ⟨y, hy, t⟩ := hv g hg
  --> y : ℝ;  hy : y ≤ rw_sum g
  --> t : Tested ((fun x => part x cp_ni) '' Q) (rw_sums g 3) (∑ i ∈ range cp_ni with cp_group i = g, cp_weight i / rw_z i * v i - y)
  have N0 : 0 ≤ rw_N := Nat.cast_nonneg _
  grw [sum_range_succ, ← single_le_sum (fun f _ => sq_nonneg (j cp_ni f / 20.2 : ℝ)) (self_mem_range_succ 11), ← le_sub_iff_add_le] at hj
  --> hj : ∑ x ∈ range cp_ni, ∑ f ∈ range 12, (↑(j x f) / 20.2) ^ 2 ≤ log 1000000000 - (↑(j cp_ni 11) / 20.2) ^ 2
  grw [← h, ← hy, ← (L _ _).1.of_tested F t, ← le_abs_self, sub_add_cancel, ← hj,
    ← sum_le_sum_of_subset_of_nonneg (filter_subset (cp_group · = g) _) (f := fun _ => ∑ _ ∈ _, _) fun _ _ _ => ?_,
    ← sum_filter, mul_sum, ← sum_add_distrib, ← sum_add_distrib, mul_sum]
  --> ⊢ … ≤ ∑ i ∈ range cp_ni with cp_group i = g, rw_N * (cp_weight i / rw_z i * v i + rw_price g * ∑ x ∈ range 12, (↑(j i x) / 20.2) ^ 2 + rw_error i)
  · refine sum_le_sum fun i m => ?_
    --> i : ℕ;  m : i ∈ {i ∈ range cp_ni | cp_group i = g}
    --> ⊢ cp_weight i * (Mix.Zi i cp_a cp_n * rexp (-(↑cp_a * ↑cp_n) * cp_f i) - 1) ≤ rw_N * (cp_weight i / rw_z i * v i + rw_price g * ∑ x ∈ range 12, (↑(j i x) / 20.2) ^ 2 + rw_error i)
    obtain ⟨hi, rfl⟩ := (mem_filter.1 m).imp_left mem_range.1
    --> hi : i < cp_ni;  hg : cp_group i < cp_ng;  p0 : 0 ≤ rw_price (cp_group i)
    --> h : rw_N * (rw_sums (cp_group i) 3 * rw_slack (j cp_ni 11) + rw_sum (cp_group i) + rw_price (cp_group i) * … + ∑ i_1 ∈ range cp_ni, if cp_group i_1 = cp_group i then rw_error i_1 else 0) ≤ cp_total (cp_group i)
    --> hy : y ≤ rw_sum (cp_group i)
    --> t : Tested ((fun x => part x cp_ni) '' Q) (rw_sums (cp_group i) 3) (∑ i ∈ range cp_ni with cp_group i = cp_group i, cp_weight i / rw_z i * v i - y)
    --> m : i ∈ {i_1 ∈ range cp_ni | cp_group i_1 = cp_group i}
    --> ⊢ … ≤ rw_N * (cp_weight i / rw_z i * v i + rw_price (cp_group i) * … + rw_error i)
    grw [(C i hi).le M F seeds hi (fun f => (L i f).1) (fun f => (L i f).2) (L _ _).2, cost_le fun f => (L i f).1.1, add_assoc, add_comm (rw_error i)]
  --> x✝¹ : x✝² ∈ range cp_ni;  x✝ : x✝² ∉ {x ∈ range cp_ni | cp_group x = g}
  --> ⊢ 0 ≤ ∑ x ∈ range 12, (↑(j x✝² x) / 20.2) ^ 2
  · positivity

end

end BC.Row
end

section -- BC.Seed.Strip
/-! Strips of three rings. They factor over classes, and they are the moments in Temple's inequality. -/

namespace BC.Seed

open Real Finset Numerics Matrix
open Fintype (piFinset)
open Row (Singular Zc)

noncomputable section

variable {α I J : Type} {n q i i' j a d : ℕ}

theorem sum_cons (S : Fin (n + 1) → Finset α) (F : (Fin (n + 1) → α) → ℝ) :
    ∑ x ∈ piFinset S, F x = ∑ a ∈ S 0, ∑ x ∈ piFinset (S ·.succ), F (vecCons a x) :=
  (sum_equiv (Fin.consEquiv _).symm (by simp [Fin.forall_fin_succ, Fin.tail]) (by simp [vecCons])).trans (sum_product' ..)

theorem sum_nil (S : Fin 0 → Finset α) (F : (Fin 0 → α) → ℝ) : ∑ x ∈ piFinset S, F x = F ![] :=
  sum_eq_single_of_mem _ (Fintype.mem_piFinset.2 nofun) fun x _ h => (h (empty_eq x)).elim

theorem sum_four (S : Fin 4 → Finset α) (F : (Fin 4 → α) → ℝ) :
    ∑ x ∈ piFinset S, F x = ∑ a ∈ S 0, ∑ b ∈ S 1, ∑ c ∈ S 2, ∑ d ∈ S 3, F ![a, b, c, d] := by
  simp only [sum_cons, sum_nil]
  --> ⊢ ∑ x ∈ S 0, ∑ x_1 ∈ S (Fin.succ 0), ∑ x_2 ∈ S (Fin.succ 0).succ, ∑ x_3 ∈ S (Fin.succ 0).succ.succ, F ![x, x_1, x_2, x_3] = …
  rfl

theorem sum_div_mod (m n : ℕ) (F : ℕ → ℕ → ℝ) : ∑ x ∈ range m, ∑ y ∈ range n, F x y = ∑ z ∈ range (m * n), F (z / n) (z % n) := by
  simp only [sum_range, ← Fintype.sum_prod_type']
  exact (finProdFinEquiv.symm.sum_comp _).symm

/-- `(f, g)` maps `S` to the disjoint union of the `P s ×ˢ Q s`. -/
def Splits (f g : α → I) (S : Finset α) (n : ℕ) (P Q : ℕ → Finset I) : Prop :=
  ∀ F G : I → ℝ, ∑ z ∈ S, F (f z) * G (g z) = ∑ s ∈ range n, (∑ x ∈ P s, F x) * ∑ x ∈ Q s, G x

theorem Splits.pi {f g : Fin n → α → I} {S : Fin n → Finset α} (r : ℕ → ℕ) {P Q : Fin n → ℕ → Finset I}
    (h : ∀ p, Splits (f p) (g p) (S p) (r p) (P p) (Q p)) : Splits (fun z p => f p (z p)) (fun z p => g p (z p)) (piFinset S) (∏ l ∈ range n, r l)
      (fun t => piFinset fun p => P p ((t / ∏ l ∈ range p, r l) % r p)) fun t => piFinset fun p => Q p ((t / ∏ l ∈ range p, r l) % r p) := by
  induction n generalizing r with intro F G
  --> f g : Fin 0 → α → I;  S : Fin 0 → Finset α;  P Q : Fin 0 → ℕ → Finset I
  --> h : ∀ (p : Fin 0), Splits (f p) (g p) (S p) (r ↑p) (P p) (Q p);  F G : (Fin 0 → I) → ℝ
  --> ⊢ ∑ z ∈ piFinset S, F ((fun z p => f p (z p)) z) * G ((fun z p => g p (z p)) z) = ∑ s ∈ range (∏ l ∈ range 0, r l), (∑ x ∈ … s, F x) * ∑ x ∈ (fun t => …) s, G x
  | zero => simp only [sum_nil, prod_range_zero, sum_range_one, empty_eq]
  | succ n ih =>
    --> ih : ∀ {f g : Fin n → α → I} {S : Fin n → Finset α} (r : ℕ → ℕ) {P Q : Fin n → ℕ → Finset I}, (∀ (p : Fin n), Splits (f p) (g p) (S p) (r ↑p) (P p) (Q p)) → Splits (fun z p => f p (z p)) (fun z p => g p (z p)) (piFinset S) (∏ l ∈ range n, r l) (fun t => piFinset fun p => P p ((t / ∏ l ∈ range ↑p, r l) % r ↑p)) fun t => piFinset fun p => Q p ((t / ∏ l ∈ range ↑p, r l) % r ↑p)
    --> f g : Fin (n + 1) → α → I;  S : Fin (n + 1) → Finset α;  P Q : Fin (n + 1) → ℕ → Finset I
    --> h : ∀ (p : Fin (n + 1)), Splits (f p) (g p) (S p) (r ↑p) (P p) (Q p);  F G : (Fin (n + 1) → I) → ℝ
    --> ⊢ ∑ z ∈ piFinset S, F ((fun z p => f p (z p)) z) * G ((fun z p => g p (z p)) z) = ∑ s ∈ range (∏ l ∈ range (n + 1), r l), (∑ x ∈ … s, F x) * ∑ x ∈ (fun t => …) s, G x
    have e (f : Fin (n + 1) → α → I) a x : (fun p => f p (vecCons a x p)) = vecCons (f 0 a) fun p => f p.succ (x p) := funext (Fin.cases rfl fun _ => rfl)
    simp only [sum_cons, e, fun a b => ih (fun l => r (l + 1)) (h ·.succ) (fun x => F (vecCons a x)) fun x => G (vecCons b x)]
    rw [sum_comm, sum_congr rfl fun t _ => h 0 (fun a => ∑ x ∈ _, F (vecCons a x)) fun a => ∑ x ∈ _, G (vecCons a x), sum_div_mod]
    simp only [Fin.val_succ, prod_range_succ', Fin.val_zero, prod_range_zero, Nat.div_one, Nat.div_div_eq_div_mul, mul_comm (r 0)]

abbrev Kern (α : Type) := ℕ → ℕ → α → α → ℝ

section

variable (q : ℕ) (W : Kern α) (i i' : ℕ)

def arm (p : ℕ) (x0 x1 x : α) : ℝ :=
  if p = 3 + q % 7 / 4 then W (sd_ty q i 0) (sd_ty q i 1) x0 x1 else W (sd_ty q i 0) (sd_ty q i p) x0 x * W (sd_ty q i 1) (sd_ty q i p) x1 x

def ring (x : Fin 4 → α) : ℝ := arm q W i 2 (x 0) (x 1) (x 2) * arm q W i 3 (x 0) (x 1) (x 3)

variable [Zero α]

def link (p : ℕ) (y x : α) : ℝ :=
  W (sd_ty q 2 p) (sd_ty q i p) y x * if q % 4 = 2 then W (sd_ty q 2 p) (sd_ty q i p) y x else W (sd_ty q i p) (sd_ty q 0 (if q = 7 then 3 else p)) x 0

def side (S : Fin 4 → Finset α) (y : Fin 4 → α) : ℝ := ∑ x ∈ piFinset S, ring q W i x * ∏ p : Fin 4, link q W i p (y p) (x p)

def strip (T R S : Fin 4 → Finset α) : ℝ := ∑ y ∈ piFinset T, ring q W 2 y * (side q W i R y * side q W i' S y)

def moment (S : ℕ → Finset α) : ℝ :=
  strip q W ((i + 1) / 2) (i / 2) (S <| sd_ty q 2 ·) (S <| sd_ty q ((i + 1) / 2) ·) (S <| sd_ty q (i / 2) ·)

def trial (x : I → Fin 4 → α) (s : I) : ℝ := √(ring q W i (x s)) * ∏ p : Fin 4, W (sd_ty q i p) (sd_ty q 0 p) (x s p) 0

def cross (y : I → Fin 4 → α) (x : J → Fin 4 → α) : Matrix I J ℝ :=
  of fun s t => √(ring q W 2 (y s)) * (∏ p : Fin 4, W (sd_ty q 2 p) (sd_ty q 1 p) (y s p) (x t p)) * √(ring q W 1 (x t))

def torus (S : ℕ → Finset α) (v w : ℕ) : ℕ → ℕ → ℝ := Zc (S := S v) (T := S w) (W v v · ·) (W v w · ·) (W w w · ·)

structure Model (S : ℕ → Finset α) : Prop where
  pos v w x y : 0 < W v w x y
  symm v w x y : W v w x y = W w v y x
  one v w x y : w = 4 ∨ 2 ≤ v ∧ 2 ≤ w → W v w x y = 1
  mem v : 0 ∈ S v
  edge v : 2 ≤ v → S v = {0}

end

theorem ty_zero (q p : ℕ) : 2 ≤ sd_ty q 0 p := by
  unfold sd_ty
  --> ⊢ 2 ≤ if p = 3 + q % 7 / 4 ∨ 0 = 0 ∧ q % 4 = 2 then 4 else if 0 = 0 then 2 + q % 7 / 4 else (if q % 7 < 4 then 0 + q % 4 / 3 else p / 2) % 2
  split_ifs <;> omega

theorem nc_pos : 0 < sd_nc q j i := ite_pos (pow_pos three_pos _) one_pos

variable [Zero α] {W : Kern α}

theorem strip_split {U V : Kern ℕ} {f g : ℕ → α → ℕ} (hW : ∀ v w x y, W v w x y = U v w (f v x) (f w y) * V v w (g v x) (g w y))
    (h0 : ∀ v ≥ 2, f v 0 = 0 ∧ g v 0 = 0) {S : ℕ → ℕ → Finset α} {P Q : ℕ → ℕ → ℕ → Finset ℕ} (t r s : ℕ)
    (h : ∀ v, ∀ t < sd_nc q (j + 1) v, Splits (f v) (g v) (S v t) (sd_nc q j v) (P v t) (Q v t)) :
    letI Z (U : Kern ℕ) (P : ℕ → ℕ → ℕ → Finset ℕ) t' r' s' :=
      letI P i t t' (p : Fin 4) := P (sd_ty q i p) (sd_digit q (j + 1) i t p) (sd_digit q j i t' p)
      strip q U i i' (P 2 t t') (P i r r') (P i' s s')
    letI S i t (p : Fin 4) := S (sd_ty q i p) (sd_digit q (j + 1) i t p)
    strip q W i i' (S 2 t) (S i r) (S i' s) =
      ∑ t ∈ range (sd_place q j 2 4), ∑ r ∈ range (sd_place q j i 4), ∑ s ∈ range (sd_place q j i' 4), Z U P t r s * Z V Q t r s := by
  replace h i t := Splits.pi (sd_nc q j <| sd_ty q i ·) fun p : Fin 4 => h _ (sd_digit q (j + 1) i t p) (Nat.mod_lt _ nc_pos)
  have hr i x : ring q W i x = ring q U i (fun p => f (sd_ty q i p) (x p)) * ring q V i fun p => g (sd_ty q i p) (x p) := by
    simp only [ring, arm, hW, Fin.coe_ofNat_eq_mod, Nat.reduceMod]
    split_ifs <;> ring
  have hs i t y : side q W i _ y = _ := (sum_congr rfl fun x _ => by
    --> y x : Fin 4 → α;  x✝ : x ∈ piFinset fun p => S (sd_ty q i ↑p) (sd_digit q (j + 1) i t ↑p)
    --> ⊢ ring q W i x * ∏ p, link q W i (↑p) (y p) (x p) = (ring q U i ((fun z p => f (sd_ty q i ↑p) (z p)) x) * ∏ p, link q U i (↑p) (f (sd_ty q 2 ↑p) (y p)) ((fun z p => f (sd_ty q i ↑p) (z p)) x p)) * (ring q V i ((fun z p => g (sd_ty q i ↑p) (z p)) x) * ∏ p, link q V i (↑p) (g (sd_ty q 2 ↑p) (y p)) ((fun z p => g (sd_ty q i ↑p) (z p)) x p))
    rw [hr, mul_mul_mul_comm, ← prod_mul_distrib]
    --> ⊢ ((ring q U i fun p => f (sd_ty q i ↑p) (x p)) * ring q V i fun p => g (sd_ty q i ↑p) (x p)) * ∏ p, link q W i (↑p) (y p) (x p) = … * … * ∏ x_1, link q U i (↑x_1) (f (sd_ty q 2 ↑x_1) (y x_1)) ((fun z p => f (sd_ty q i ↑p) (z p)) x x_1) * link q V i (↑x_1) (g (sd_ty q 2 ↑x_1) (y x_1)) ((fun z p => g (sd_ty q i ↑p) (z p)) x x_1)
    refine congrArg _ (prod_congr rfl fun p _ => ?_)
    --> p : Fin 4;  x✝ : p ∈ univ
    --> ⊢ link q W i (↑p) (y p) (x p) = link q U i (↑p) (f (sd_ty q 2 ↑p) (y p)) ((fun z p => f (sd_ty q i ↑p) (z p)) x p) * link q V i (↑p) (g (sd_ty q 2 ↑p) (y p)) ((fun z p => g (sd_ty q i ↑p) (z p)) x p)
    simp only [link, hW, h0 _ (ty_zero ..)]
    split_ifs <;> ring).trans (h i t (fun x => ring q U i x * ∏ p : Fin 4, link q U i p (f (sd_ty q 2 p) (y p)) (x p))
      fun x => ring q V i x * ∏ p : Fin 4, link q V i p (g (sd_ty q 2 p) (y p)) (x p))
  refine Eq.trans ?_ sum_comm_cycle
  --> ⊢ … = ∑ x ∈ range (sd_place q j i 4), ∑ y ∈ range (sd_place q j i' 4), ∑ z ∈ range (sd_place q j 2 4), … U P z x y * … V Q z x y
  simp only [strip, hs, sum_mul_sum (range _), mul_sum (range _)]
  exact sum_comm_cycle.symm.trans (sum_congr rfl fun _ _ => sum_congr rfl fun _ _ => (sum_congr rfl fun y _ =>
    (congrArg₂ _ (hr ..) (mul_mul_mul_comm ..)).trans (mul_mul_mul_comm ..)).trans
      (h 2 t (fun x => ring q U 2 x * (side q U i _ x * side q U i' _ x)) fun x => ring q V 2 x * (side q V i _ x * side q V i' _ x)))

variable [Fintype I] [Fintype J] {S : ℕ → Finset α} {f : ℕ → ℝ}

theorem sum_three (h : S 4 = {0}) (v) (g : I → α) (hg : ∀ F : _ → ℝ, ∑ z ∈ S v, F z = ∑ s, F (g s)) (F : (Fin 4 → α) → ℝ) :
    ∑ a ∈ S v, ∑ b ∈ S v, ∑ c ∈ S v, ∑ d ∈ S 4, F ![a, b, c, d] = ∑ x : Fin 3 → I, F ![g (x 0), g (x 1), g (x 2), 0] := by
  simp only [h, sum_singleton, sum_fin_cons, Fintype.sum_unique, hg]
  --> ⊢ ∑ s, ∑ s_1, ∑ s_2, F ![g s, g s_1, g s_2, 0] = ∑ x, ∑ x_1, ∑ x_2, F ![g (Fin.cons x (Fin.cons x_1 (Fin.cons x_2 default)) 0), g (Fin.cons x (Fin.cons x_1 (Fin.cons x_2 default)) 1), g (Fin.cons x (Fin.cons x_1 (Fin.cons x_2 default)) 2), 0]
  rfl

/-- The second, fourth or third powers of the singular values sum to at most those of `c` and `e`. -/
def Gap (f : ℕ → ℝ) (c e : ℝ) : Prop :=
  f 1 ≤ c ^ 2 + e ^ 2 ∨ f 2 ≤ c ^ 4 + e ^ 4 ∨ ∃ g, IsPowerSum g ∧ (∀ a, f a = g (2 * a)) ∧ g 3 ≤ c ^ 3 + e ^ 3

theorem temple [DecidableEq I] {H : Matrix I J ℝ} {v w} {c e y z : ℝ} (h : Singular H f) (hv : v ⬝ᵥ v ≤ 1) (hw : w ⬝ᵥ w ≤ 1) (hc : c ≤ v ⬝ᵥ H *ᵥ w)
    (hy : (H *ᵥ w) ⬝ᵥ H *ᵥ w ≤ y) (hz : (Hᵀ *ᵥ v) ⬝ᵥ Hᵀ *ᵥ v ≤ z) (hT : Gap f c e) (e0 : 0 ≤ e) (lt : e < c) (ha : 2 ≤ a) :
    f a ≤ (((y + z) / 2 - e * c) / (c - e)) ^ (2 * a) + e ^ (2 * a) := by
  have c0 := e0.trans lt.le
  --> c0 : 0 ≤ c
  obtain ⟨σ, σ0, hσ⟩ : ∃ σ > 0, σ ^ 2 = exp (rate f) := ⟨_, sqrt_pos.2 (exp_pos _), sq_sqrt (exp_nonneg _)⟩
  have le := Row.dot_sq_le w (Hᵀ *ᵥ v)
  --> le : (w ⬝ᵥ Hᵀ *ᵥ v) ^ 2 ≤ w ⬝ᵥ w * Hᵀ *ᵥ v ⬝ᵥ Hᵀ *ᵥ v
  have := Row.dot_self_nonneg (Hᵀ *ᵥ v)
  --> this : 0 ≤ Hᵀ *ᵥ v ⬝ᵥ Hᵀ *ᵥ v
  grw [hw, h.norm_le, hv, dotProduct_transpose_mulVec, ← hc, ← hσ, one_mul, mul_one] at le
  --> le : c ^ 2 ≤ σ ^ 2
  have ex a : excess f a ≤ ((e / σ) ^ 2) ^ a ↔ f a ≤ σ ^ (2 * a) + e ^ (2 * a) := by
    rw [excess, exp_nat_mul, ← hσ, ← pow_mul, ← pow_mul, sub_le_iff_le_add', div_le_iff₀ (pow_pos σ0 _), one_add_mul, ← mul_pow, div_mul_cancel₀ _ σ0.ne']
  replace le := le_of_sq_le_sq le σ0.le
  --> le : c ≤ σ
  have p := (IsPowerSum.of_trace (posSemidef_self_mul_conjTranspose H) h.eq).excess h.pos
  --> p : IsPowerSum (excess f)
  have g : excess f 2 ≤ ((e / σ) ^ 2) ^ 2 := by
    obtain hT | hT | ⟨g, ⟨k, l, l0, hl⟩, hf, hT⟩ := hT <;> grw [le] at hT
    --> hT : f 1 ≤ σ ^ 2 + e ^ 2
    exacts [p.le_pow (sq_nonneg _) one_pos one_le_two ((ex 1).2 hT), (ex 2).2 hT, by
      --> g : ℕ → ℝ;  k : ℕ;  l : Fin k → ℝ;  l0 : ∀ (i : Fin k), 0 ≤ l i
      --> hl : ∀ (a : ℕ), 0 < a → g a = ∑ i, l i ^ a;  hf : ∀ (a : ℕ), f a = g (2 * a)
      --> hT : g 3 ≤ σ ^ 3 + e ^ 3
      obtain ⟨i, hi, -⟩ := exists_top (l · ^ 2) (fun _ => sq_nonneg _) (fun a ha => by simp only [hf, hl (2 * a) (by omega), pow_mul]) h.pos
      --> i : Fin k;  hi : l i ^ 2 = rexp (rate f)
      rw [ex, hf, ← sub_le_iff_le_add']
      --> ⊢ g (2 * 2) - σ ^ (2 * 2) ≤ e ^ (2 * 2)
      refine (IsPowerSum.of_sum (f := fun a => g a - σ ^ a) (fun j : univ.erase i => l j) (l0 ·) fun a ha => ?_).le_pow e0 three_pos (by decide) (sub_le_iff_le_add'.2 hT)
      --> ha✝ : 2 ≤ a✝;  ha : 0 < a  ⊢ g a - σ ^ a = ∑ i_1, l ↑i_1 ^ a
      rw [sum_coe_sort _ (l · ^ a), sum_erase_eq_sub (mem_univ _), hl a ha, (sq_eq_sq₀ σ0.le (l0 i)).1 (hσ.trans hi.symm)]]
  have t := h.temple ⟨2, two_pos, g⟩ (by positivity) ((div_le_one σ0).2 (lt.le.trans le)) σ0.le hσ v w
  --> t : 2 * (e / σ * σ + σ) * v ⬝ᵥ H *ᵥ w ≤ H *ᵥ w ⬝ᵥ H *ᵥ w + Hᵀ *ᵥ v ⬝ᵥ Hᵀ *ᵥ v + e / σ * σ * σ * (v ⬝ᵥ v + w ⬝ᵥ w)
  grw [div_mul_cancel₀ _ σ0.ne', hv, hw, hy, hz, ← hc] at t
  --> t : 2 * (e + σ) * c ≤ y + z + e * σ * (1 + 1)
  grw [← (le_div_iff₀ (sub_pos.2 lt)).2 (show σ * _ ≤ (y + z) / 2 - e * c by linarith), ← ex]
  --> ⊢ excess f a ≤ ((e / σ) ^ 2) ^ a
  exact p.le_pow (sq_nonneg _) two_pos ha g

def Lists (q i : ℕ) (S : ℕ → Finset α) (x : I → Fin 4 → α) : Prop :=
  ∀ F : _ → ℝ, ∑ y ∈ piFinset fun p : Fin 4 => S (sd_ty q i p), F y = ∑ s, F (x s)

/-- What job `q` certifies. -/
def Job (k b j q : ℕ) (W : Kern α) (S : ℕ → Finset α) : Prop := ∀ i < 3, sd_full q + i % 2 ≠ 0 →
  if q % 4 = 1 then sd_val k b j q i ^ 2 ≤ moment q W i S else moment q W i S ≤ sd_val k b j q i ^ 2

namespace Model

variable (h : Model W S) {y : I → Fin 4 → α} {x : J → Fin 4 → α} {k b : ℕ}
include h

theorem root (q i x) : √(ring q W i x) * √(ring q W i x) = ring q W i x :=
  have this p x0 x1 x : 0 < arm q W i p x0 x1 x := ite_pos (h.pos ..) (mul_pos (h.pos ..) (h.pos ..))
  mul_self_sqrt (mul_pos (this ..) (this ..)).le

theorem moment_eq (q : ℕ) (h7 : q ≠ 7) (hy : Lists q 2 S y) (hx : Lists q 1 S x) :
    letI X (i : ℕ) := if i = 0 then trial q W 2 y else cross q W y x *ᵥ trial q W 1 x
    if q % 4 = 2 then (cross q W y x * (cross q W y x)ᵀ).trace = moment q W 1 S else ∀ i < 3, X (i / 2) ⬝ᵥ X ((i + 1) / 2) = moment q W i S := by
  have one (hq : q % 4 = 2) v p x y := h.one v (sd_ty q 0 p) x y (.inl (if_pos (.inr ⟨rfl, hq⟩)))
  --> one : q % 4 = 2 → ∀ (v p : ℕ) (x y : α), W v (sd_ty q 0 p) x y = 1
  have s0 y : side q W 0 (S <| sd_ty q 0 ·) y = ∏ p : Fin 4, W (sd_ty q 2 p) (sd_ty q 0 p) (y p) 0 := by
    simp +contextual [one, side, ring, arm, link, h.edge, ty_zero, fun p r x y => h.one _ _ x y (.inr ⟨ty_zero q p, ty_zero q r⟩), Fintype.piFinset_singleton]
  simp only [moment, strip, hy _]
  split_ifs with hq
  --> hq : q % 4 = 2
  --> ⊢ … = ∑ s, ring q W 2 (y s) * (side q W ((1 + 1) / 2) (fun x => S (sd_ty q ((1 + 1) / 2) ↑x)) (y s) * side q W (1 / 2) (fun x => S (sd_ty q (1 / 2) ↑x)) (y s))
  · refine sum_congr rfl fun s _ => ?_
    --> s : I;  x✝ : s ∈ univ  ⊢ (cross q W y x * (cross q W y x)ᵀ).diag s = …
    rw [s0, prod_eq_one fun p _ => one hq .., mul_one, side, hx, mul_sum]
    --> ⊢ … = ∑ i, ring q W 2 (y s) * (ring q W ((1 + 1) / 2) (x i) * ∏ p, link q W ((1 + 1) / 2) (↑p) (y s p) (x i p))
    refine sum_congr rfl fun t _ => ?_
    --> t : J;  x✝ : t ∈ univ
    --> ⊢ (fun j => cross q W y x s j) t * (fun j => (cross q W y x)ᵀ j s) t = ring q W 2 (y s) * (ring q W ((1 + 1) / 2) (x t) * ∏ p, link q W ((1 + 1) / 2) (↑p) (y s p) (x t p))
    rw [← h.root, ← h.root q 1]
    --> ⊢ … = √(ring q W 2 (y s)) * √(ring q W 2 (y s)) * (√(ring q W 1 (x t)) * √(ring q W 1 (x t)) * …)
    simp only [cross, link, if_pos hq, prod_mul_distrib, transpose_apply, of_apply]
    --> ⊢ (√(ring q W 2 (y s)) * ∏ p, W (sd_ty q 2 ↑p) (sd_ty q 1 ↑p) (y s p) (x t p)) * √(ring q W 1 (x t)) * ((√(ring q W 2 (y s)) * ∏ p, W (sd_ty q 2 ↑p) (sd_ty q 1 ↑p) (y s p) (x t p)) * √(ring q W 1 (x t))) = … * (… * ((∏ x_1, W (sd_ty q 2 ↑x_1) (sd_ty q ((1 + 1) / 2) ↑x_1) (y s x_1) (x t x_1)) * ∏ x_1, W (sd_ty q 2 ↑x_1) (sd_ty q ((1 + 1) / 2) ↑x_1) (y s x_1) (x t x_1)))
    ring
  --> hq : ¬q % 4 = 2
  --> ⊢ ∀ i < 3, ((if i / 2 = 0 then trial q W 2 y else cross q W y x *ᵥ trial q W 1 x) ⬝ᵥ if (i + 1) / 2 = 0 then trial q W 2 y else cross q W y x *ᵥ trial q W 1 x) = ∑ s, ring q W 2 (y s) * (side q W ((i + 1) / 2) (fun x => S (sd_ty q ((i + 1) / 2) ↑x)) (y s) * side q W (i / 2) (fun x => S (sd_ty q (i / 2) ↑x)) (y s))
  have e s : ∀ i < 2, (if i = 0 then trial q W 2 y else cross q W y x *ᵥ trial q W 1 x) s = √(ring q W 2 (y s)) * side q W i (S <| sd_ty q i ·) (y s)
    | 0, _ => congrArg (_ * ·) (s0 _).symm
    | 1, _ => by
      --> s : I;  x✝ : 1 < 2
      --> ⊢ (if 1 = 0 then trial q W 2 y else cross q W y x *ᵥ trial q W 1 x) s = √(ring q W 2 (y s)) * side q W 1 (fun x => S (sd_ty q 1 ↑x)) (y s)
      rw [side, hx, mul_sum]
      --> ⊢ … = ∑ i, √(ring q W 2 (y s)) * (ring q W 1 (x i) * ∏ p, link q W 1 (↑p) (y s p) (x i p))
      refine sum_congr rfl fun t _ => ?_
      --> t : J;  x✝ : t ∈ univ
      --> ⊢ (fun j => cross q W y x s j) t * trial q W 1 x t = √(ring q W 2 (y s)) * (ring q W 1 (x t) * ∏ p, link q W 1 (↑p) (y s p) (x t p))
      rw [← h.root q 1]
      --> ⊢ … = √(ring q W 2 (y s)) * (√(ring q W 1 (x t)) * √(ring q W 1 (x t)) * …)
      simp only [cross, link, if_neg hq, if_neg h7, prod_mul_distrib, trial, of_apply]
      --> ⊢ (√(ring q W 2 (y s)) * ∏ p, W (sd_ty q 2 ↑p) (sd_ty q 1 ↑p) (y s p) (x t p)) * √(ring q W 1 (x t)) * (√(ring q W 1 (x t)) * ∏ p, W (sd_ty q 1 ↑p) (sd_ty q 0 ↑p) (x t p) 0) = √(ring q W 2 (y s)) * (… * ((∏ p, W (sd_ty q 2 ↑p) (sd_ty q 1 ↑p) (y s p) (x t p)) * ∏ p, W (sd_ty q 1 ↑p) (sd_ty q 0 ↑p) (x t p) 0))
      ring
  --> e : ∀ (s : I), ∀ i < 2, (if i = 0 then trial q W 2 y else cross q W y x *ᵥ trial q W 1 x) s = √(ring q W 2 (y s)) * side q W i (fun x => S (sd_ty q i ↑x)) (y s)
  exact fun i hi => sum_congr rfl fun s _ => by rw [mul_comm, e _ _ (by omega), e _ _ (by omega), mul_mul_mul_comm, h.root]

omit [Fintype I] [Fintype J] in
theorem transpose (hd : d < 2) : (cross (4 * d) W y x)ᵀ = cross (3 + d) W x y := Matrix.ext fun s t => by
  --> ⊢ (cross (4 * d) W y x)ᵀ s t = cross (3 + d) W x y s t
  refine (mul_rotate ..).trans ((congrArg (· * _) ((mul_comm ..).trans (congrArg _ (prod_congr rfl fun _ _ => h.symm ..)))).trans ?_)
  --> ⊢ (√(ring (4 * d) W 1 (x s)) * ∏ x_1, W (sd_ty (4 * d) 1 ↑x_1) (sd_ty (4 * d) 2 ↑x_1) (x s x_1) (y t x_1)) * √(ring (4 * d) W 2 (y t)) = cross (3 + d) W x y s t
  interval_cases d <;> rfl

theorem tube [DecidableEq I] (hd : d < 2) (hy : Lists (4 * d) 2 S y) (hx : Lists (4 * d) 1 S x) (hH : Singular (cross (4 * d) W y x) f)
    (hJ : ∀ q < 7, q / 4 = d → Job k b j q W S) (lt : sd_sing k b j d 1 < sd_sing k b j d 0) (ha : 2 ≤ a)
    (hZ : sd_torus k b = 1 → ∀ {c e}, sd_val k b j 7 2 ^ 2 ≤ c ^ (4 - d) + e ^ (4 - d) → Gap f c e) :
    f a ≤ sd_sing k b j d 2 ^ (2 * a) + sd_sing k b j d 1 ^ (2 * a) := by
  have l : Lists (4 * d + 1) 2 S y ∧ Lists (4 * d + 1) 1 S x ∧ Lists (4 * d + 2) 2 S y ∧ Lists (4 * d + 2) 1 S x ∧ Lists (3 + d) 2 S x ∧ Lists (3 + d) 1 S y := by
    interval_cases d <;> exact ⟨hy, hx, hy, hx, hx, hy⟩
  have m0 := (iff_of_eq (if_neg (by omega))).1 (h.moment_eq _ (by omega) hy hx)
  --> m0 : ∀ i < 3, (fun i => if i = 0 then trial (4 * d) W 2 y else cross (4 * d) W y x *ᵥ trial (4 * d) W 1 x) (i / 2) ⬝ᵥ (fun i => if i = 0 then trial (4 * d) W 2 y else cross (4 * d) W y x *ᵥ trial (4 * d) W 1 x) ((i + 1) / 2) = moment (4 * d) W i S
  have m1 := (iff_of_eq (if_neg (by omega))).1 (h.moment_eq _ (by omega) l.1 l.2.1) 1 (by decide)
  --> m1 : (fun i => if i = 0 then trial (4 * d + 1) W 2 y else cross (4 * d + 1) W y x *ᵥ trial (4 * d + 1) W 1 x) (1 / 2) ⬝ᵥ (fun i => if i = 0 then trial (4 * d + 1) W 2 y else cross (4 * d + 1) W y x *ᵥ trial (4 * d + 1) W 1 x) ((1 + 1) / 2) = moment (4 * d + 1) W 1 S
  have m2 := (iff_of_eq (if_pos (by omega))).1 (h.moment_eq _ (by omega) l.2.2.1 l.2.2.2.1)
  --> m2 : (cross (4 * d + 2) W y x * (cross (4 * d + 2) W y x)ᵀ).trace = moment (4 * d + 2) W 1 S
  have m3 := (iff_of_eq (if_neg (by omega))).1 (h.moment_eq _ (by omega) l.2.2.2.2.1 l.2.2.2.2.2)
  --> m3 : ∀ i < 3, (fun i => if i = 0 then trial (3 + d) W 2 x else cross (3 + d) W x y *ᵥ trial (3 + d) W 1 y) (i / 2) ⬝ᵥ (fun i => if i = 0 then trial (3 + d) W 2 x else cross (3 + d) W x y *ᵥ trial (3 + d) W 1 y) ((i + 1) / 2) = moment (3 + d) W i S
  have up {q i m} (e : m = moment q W i S) (h : q < 7 ∧ q / 4 = d ∧ q % 4 ≠ 1 ∧ i < 3 ∧ 1 - (q + 1) % 4 / 2 + i % 2 ≠ 0) :=
    e.trans_le ((iff_of_eq (if_neg h.2.2.1)).1 (hJ q h.1 h.2.1 i h.2.2.2.1 h.2.2.2.2))
  --> up : ∀ {q i : ℕ} {m : ℝ}, m = moment q W i S → q < 7 ∧ q / 4 = d ∧ q % 4 ≠ 1 ∧ i < 3 ∧ 1 - (q + 1) % 4 / 2 + i % 2 ≠ 0 → m ≤ sd_val k b j q i ^ 2
  have sc {I : Type} [Fintype I] {v : I → ℝ} {y} (n : ℝ) (h : v ⬝ᵥ v ≤ y ^ 2) : (n⁻¹ • v) ⬝ᵥ (n⁻¹ • v) ≤ (y / n) ^ 2 := by
    simp only [smul_dotProduct, dotProduct_smul, smul_eq_mul]
    --> ⊢ n⁻¹ * (n⁻¹ * v ⬝ᵥ v) ≤ (y / n) ^ 2
    linear_combination n⁻¹ ^ 2 * h
  have unit (n : ℝ) : (n / n) ^ 2 ≤ 1 := (div_pow ..).trans_le (div_self_le_one _)
  refine temple hH (v := (sd_val k b j (4 * d) 0)⁻¹ • trial (4 * d) W 2 y) (w := (sd_val k b j (3 + d) 0)⁻¹ • trial (4 * d) W 1 x)
    ((sc _ (up (m0 0 three_pos) (by omega))).trans (unit _)) ((sc _ (le_trans ?_ (up (m3 0 three_pos) (by omega)))).trans (unit _)) ?c ?y ?z
    ?T (exp_nonneg _) lt ha
  case T =>
    --> ⊢ Gap f (sd_val k b j (4 * d + 1) 1 ^ 2 / (sd_val k b j (4 * d) 0 * sd_val k b j (3 + d) 0)) (rexp (log ((if sd_torus k b = 1 then sd_val k b j 7 2 else sd_val k b j (4 * d + 2) 1) ^ 2 - (sd_val k b j (4 * d + 1) 1 ^ 2 / (sd_val k b j (4 * d) 0 * sd_val k b j (3 + d) 0)) ^ if sd_torus k b = 1 then 4 - d else 2) / ↑(if sd_torus k b = 1 then 4 - d else 2)))
    have root {m : ℕ} {T c} (hm : m ≠ 0) : T ≤ c ^ m + exp (log (T - c ^ m) / m) ^ m := by
      grw [← exp_nat_mul, mul_div_cancel₀ _ (mod_cast hm), ← le_exp_log, add_sub_cancel]
    by_cases e : sd_torus k b = 1 <;> simp only [e, reduceIte]
    --> e : sd_torus k b = 1  ⊢ Gap f … (rexp (log (sd_val k b j 7 2 ^ 2 - … ^ (4 - d)) / ↑(4 - d)))
    · exact hZ e (root (by omega))
    --> e : ¬sd_torus k b = 1  ⊢ Gap f … (rexp (log (sd_val k b j (4 * d + 2) 1 ^ 2 - … ^ 2) / ↑2))
    refine .inl (le_trans ?_ ((up m2 (by omega)).trans (root two_ne_zero)))
    --> ⊢ f 1 ≤ (cross (4 * d + 2) W y x * (cross (4 * d + 2) W y x)ᵀ).trace
    rw [hH.eq 1 one_pos, pow_one]; /-> ⊢ (cross (4 * d) W y x * (cross (4 * d) W y x)ᵀ).trace ≤ … -/ interval_cases d <;> exact le_rfl
  --> ⊢ trial (4 * d) W 1 x ⬝ᵥ trial (4 * d) W 1 x ≤ (fun i => if i = 0 then trial (3 + d) W 2 x else cross (3 + d) W x y *ᵥ trial (3 + d) W 1 y) (0 / 2) ⬝ᵥ (fun i => if i = 0 then trial (3 + d) W 2 x else cross (3 + d) W x y *ᵥ trial (3 + d) W 1 y) ((0 + 1) / 2)
  all_goals try simp only [mulVec_smul, h.transpose hd]
  case y => exact sc _ (up (m0 2 (by decide)) (by omega))
  case' z => refine sc _ (le_trans ?_ (up (m3 2 (by decide)) (by omega)))
  case' c =>
    --> ⊢ sd_val k b j (4 * d + 1) 1 ^ 2 / (sd_val k b j (4 * d) 0 * sd_val k b j (3 + d) 0) ≤ (sd_val k b j (4 * d) 0)⁻¹ • trial (4 * d) W 2 y ⬝ᵥ (sd_val k b j (3 + d) 0)⁻¹ • cross (4 * d) W y x *ᵥ trial (4 * d) W 1 x
    refine (div_le_div_of_nonneg_right ((iff_of_eq (if_pos (by omega))).1 (hJ (4 * d + 1) (by omega) (by omega) 1 (by decide) (by omega)))
      (inv_pos.1 (pos_of_mul_pos_right ((exp_nonneg _).trans_lt lt) (sq_nonneg _))).le).trans ?_
    --> ⊢ moment (4 * d + 1) W 1 S / … ≤ …
    rw [← m1, smul_dotProduct, dotProduct_smul, smul_smul, ← mul_inv, div_eq_inv_mul]
  --> ⊢ …⁻¹ * (fun i => if i = 0 then trial (4 * d + 1) W 2 y else cross (4 * d + 1) W y x *ᵥ trial (4 * d + 1) W 1 x) (1 / 2) ⬝ᵥ (fun i => if i = 0 then trial (4 * d + 1) W 2 y else cross (4 * d + 1) W y x *ᵥ trial (4 * d + 1) W 1 x) ((1 + 1) / 2) ≤ (sd_val k b j (4 * d) 0 * sd_val k b j (3 + d) 0)⁻¹ • (trial (4 * d) W 2 y ⬝ᵥ …)
  all_goals interval_cases d <;> exact le_rfl

theorem weights (v w : ℕ) : Row.Weights (S := S v) (T := S w) (W v v · ·) (W v w · ·) (W w w · ·) :=
  ⟨fun _ _ => (h.pos ..).le, fun _ _ => (h.pos ..).le, fun _ _ => (h.pos ..).le, ⟨0, h.mem v⟩, ⟨0, h.mem w⟩, by simp only [h.pos, mul_pos_iff_of_pos_right]⟩

variable [DecidableEq α]

theorem swap (ha : 0 < a) : torus W S 1 0 a n = torus W S 0 1 a n :=
  (((h.weights 1 0).singular n).eq a ha).trans (.symm ((((h.weights 0 1).singular n).transpose.eq a ha).trans (by
    rw [Row.half_transpose, show W 1 0 = flip (W 0 1) from funext₂ (h.symm 1 0)]
    rfl)))

omit [DecidableEq α] in
theorem fold {U : Kern α} {T : ℕ → Finset α} (e : α → α → α) (hT : ∀ v ≠ 1, T v = S v ∧ ∀ w ≠ 1, U v w = W v w)
    (hs : ∀ F : _ → ℝ, ∑ z ∈ T 1, F z = ∑ x ∈ S 1, ∑ y ∈ S 1, F (e x y)) (hU : ∀ x y x' y', U 1 1 (e x y) (e x' y') = W 1 1 x x' * W 1 1 y y')
    (hV : ∀ x y z, U 1 0 (e x y) z = W 1 0 x z * W 1 0 y z) : moment 7 U 2 T = torus W S 1 0 2 3 := by
  have h4 := (hT 4 (by decide)).1.trans (h.edge 4 (by decide))
  --> h4 : T 4 = {0}
  have h0 := hT 0 zero_ne_one
  --> h0 : T 0 = S 0 ∧ ∀ (w : ℕ), w ≠ 1 → U 0 w = W 0 w
  have two {I : Type} [Fintype I] (F : (Fin 2 → I) → ℝ) : ∑ x, F x = ∑ x, ∑ y, F ![x, y] := ((finTwoArrowEquiv I).symm.sum_comp F).symm.trans (Fintype.sum_prod_type _)
  have s y := sum_three h4 0 (fun x : S 0 => x) (fun F => by rw [h0.1, sum_coe_sort]) fun x => ring 7 U 1 x * ∏ p : Fin 4, link 7 U 1 p ((y : Fin 4 → α) p) (x p)
  --> s : ∀ (y : Fin 4 → α), ∑ a ∈ T 0, ∑ b ∈ T 0, ∑ c ∈ T 0, ∑ d ∈ T 4, ring 7 U 1 ![a, b, c, d] * ∏ p, link 7 U 1 (↑p) (y p) (![a, b, c, d] p) = ∑ x, ring 7 U 1 ![↑(x 0), ↑(x 1), ↑(x 2), 0] * ∏ p, link 7 U 1 (↑p) (y p) (![↑(x 0), ↑(x 1), ↑(x 2), 0] p)
  replace s y := Eq.trans (a := side 7 U 1 (T <| sd_ty 7 1 ·) y) (by exact sum_four ..) (s y)
  --> s : ∀ (y : Fin 4 → α), side 7 U 1 (fun x => T (sd_ty 7 1 ↑x)) y = …
  refine Eq.trans (by exact sum_four ..) ((sum_three h4 1 (fun x : Fin 2 → S 1 => e (x 0) (x 1)) (fun F => ?_)
    fun y => ring 7 U 2 y * (side 7 U 1 (T <| sd_ty 7 1 ·) y * side 7 U 1 (T <| sd_ty 7 1 ·) y)).trans (Fintype.sum_equiv (.piComm _) _ _ fun σ => ?_))
  --> F : α → ℝ  ⊢ ∑ z ∈ T 1, F z = ∑ s, F (e ↑(s 0) ↑(s 1))
  · simp only [hs, two, ← sum_coe_sort (S 1), Matrix.cons_val]
  --> σ : Fin 3 → Fin 2 → ↥(S 1)  ⊢ (long)
  rw [s, sum_mul_sum, two]
  refine (mul_sum ..).trans (sum_congr rfl fun x _ => (mul_sum ..).trans (sum_congr rfl fun y _ => ?_))
  --> x : Fin 3 → ↥(S 0);  x✝¹ : x ∈ univ;  y : Fin 3 → ↥(S 0);  x✝ : y ∈ univ  ⊢ (long)
  simp [ring, arm, link, sd_ty, Fin.prod_univ_four, Fin.prod_univ_three, hU, hV, hT, h.one _ 4, Function.swap, h.symm 1 1 (σ 2 _), h.symm 0 0 (x 2), h.symm 0 0 (y 2)]
  ring

theorem torus_le (hd : d < 2) (hJ : ∀ q < 7, q / 4 = d → Job k b j q W S) (lt : sd_sing k b j d 1 < sd_sing k b j d 0) (ha : 2 ≤ a)
    (hZ : sd_torus k b = 1 → IsPowerSum (torus W S 0 1 2) ∧ torus W S 0 1 2 3 ≤ sd_val k b j 7 2 ^ 2) :
    torus W S 0 1 (if d = 0 then a else 2) (if d = 0 then 3 else 2 * a) ≤ sd_sing k b j d 2 ^ (2 * a) + sd_sing k b j d 1 ^ (2 * a) := by
  interval_cases d
  --> hd : 0 < 2;  hJ : ∀ q < 7, q / 4 = 0 → Job k b j q W S;  lt : sd_sing k b j 0 1 < sd_sing k b j 0 0
  --> ⊢ torus W S 0 1 (if 0 = 0 then a else 2) (if 0 = 0 then 3 else 2 * a) ≤ sd_sing k b j 0 2 ^ (2 * a) + sd_sing k b j 0 1 ^ (2 * a)
  · have l v := sum_three (h.edge 4 (by decide)) v (fun x : S v => x) fun F => (sum_coe_sort ..).symm
    --> l : ∀ (v : ℕ) (F : (Fin 4 → α) → ℝ), ∑ a ∈ S v, ∑ b ∈ S v, ∑ c ∈ S v, ∑ d ∈ S 4, F ![a, b, c, d] = ∑ x, F ![↑(x 0), ↑(x 1), ↑(x 2), 0]
    refine h.tube (f := (torus W S 0 1 · 3)) hd (fun F => (sum_four ..).trans (l 0 F)) (fun F => (sum_four ..).trans (l 1 F)) ?_ hJ lt ha
      fun e _ _ h => .inr (.inl ((hZ e).2.trans h))
    --> ⊢ Singular (cross (4 * 0) W (fun s => ![↑(s 0), ↑(s 1), ↑(s 2), 0]) fun s => ![↑(s 0), ↑(s 1), ↑(s 2), 0]) fun x => torus W S 0 1 x 3
    have e v (x : Fin 3 → S v) : Row.loop (S := S v) (W v v · ·) 3 x = W v v (x 0) (x 2) * W v v (x 1) (x 2) * W v v (x 0) (x 1) :=
      (Fin.prod_univ_three _).trans ((mul_rotate ..).trans (congrArg (· * _) ((mul_comm ..).trans (congrArg (· * _) (h.symm ..)))))
    refine (congrArg (Singular · _) (Matrix.ext fun y x => ?_)).mp ((h.weights 0 1).singular 3)
    --> y : Fin 3 → ↥(S 0);  x : Fin 3 → ↥(S 1)
    --> ⊢ Row.half (fun x1 x2 => W 0 0 ↑x1 ↑x2) (fun x1 x2 => W 0 1 ↑x1 ↑x2) (fun x1 x2 => W 1 1 ↑x1 ↑x2) 3 y x = cross (4 * 0) W … (fun s => ![↑(s 0), ↑(s 1), ↑(s 2), 0]) y x
    simp only [Row.half, cross, of_apply, e, ringV, Fin.prod_univ_four, Fin.prod_univ_three, h.one _ (sd_ty (4 * 0) 1 (3 : Fin 4)) _ _ (.inl rfl), mul_one]
    rfl
  --> hd : 1 < 2;  hJ : ∀ q < 7, q / 4 = 1 → Job k b j q W S;  lt : sd_sing k b j 1 1 < sd_sing k b j 1 0
  --> ⊢ torus W S 0 1 (if 1 = 0 then a else 2) (if 1 = 0 then 3 else 2 * a) ≤ sd_sing k b j 1 2 ^ (2 * a) + sd_sing k b j 1 1 ^ (2 * a)
  have l (F : (Fin 4 → α) → ℝ) : ∑ a ∈ S 0, ∑ b ∈ S 0, ∑ c ∈ S 1, ∑ d ∈ S 1, F ![a, b, c, d] =
      ∑ x : (Fin 2 → S 0) × (Fin 2 → S 1), F ![x.1 0, x.1 1, x.2 0, x.2 1] := by
    simp only [Fintype.sum_prod_type, sum_fin_cons, Fintype.sum_unique, ← sum_coe_sort (S _)]
    --> ⊢ ∑ i, ∑ i_1, ∑ i_2, ∑ i_3, F ![↑i, ↑i_1, ↑i_2, ↑i_3] = ∑ x, ∑ x_1, ∑ x_2, ∑ x_3, F ![↑(Fin.cons x (Fin.cons x_1 default) 0), ↑(Fin.cons x (Fin.cons x_1 default) 1), ↑(Fin.cons x_2 (Fin.cons x_3 default) 0), ↑(Fin.cons x_2 (Fin.cons x_3 default) 1)]
    rfl
  refine h.tube (f := (torus W S 0 1 2 <| 2 * ·)) hd (fun F => (sum_four ..).trans (l F)) (fun F => (sum_four ..).trans (l F))
    ⟨((h.weights 0 1).low).elim fun _ h => (exp_pos _).trans_le (h _ _), fun a ha => ?_⟩ hJ lt ha
    fun e _ _ h => .inr (.inr ⟨_, (hZ e).1, fun _ => rfl, (hZ e).2.trans h⟩)
  --> ha✝ : 2 ≤ a✝;  ha : 0 < a
  --> ⊢ torus W S 0 1 2 (2 * a) = (((cross (4 * 1) W (fun s => ![↑(s.1 0), ↑(s.1 1), ↑(s.2 0), ↑(s.2 1)]) fun s => ![↑(s.1 0), ↑(s.1 1), ↑(s.2 0), ↑(s.2 1)]) * (cross (4 * 1) W (fun s => ![↑(s.1 0), ↑(s.1 1), ↑(s.2 0), ↑(s.2 1)]) fun s => ![↑(s.1 0), ↑(s.1 1), ↑(s.2 0), ↑(s.2 1)])ᵀ) ^ a).trace
  rw [torus, Row.Zc_eq_Z1, Z1_eq_trace (fun _ => prod_nonneg fun _ _ => (mul_pos (h.pos ..) (h.pos ..)).le) _ (by omega), pow_mul, sq, h.transpose hd]
  refine congrArg (fun P => trace ((P * P) ^ a)) (Matrix.ext fun y x => ?_)
  --> y x : (Fin 2 → ↥(S 0)) × (Fin 2 → ↥(S 1))
  --> ⊢ transfer (fun x => ∏ i, W 0 1 ↑(x.1 i) ↑(x.2 i) * W 0 1 ↑(x.1 ((finRotate 2) i)) ↑(x.2 i)) (fun p q => ringV (fun x1 x2 => W 0 0 ↑x1 ↑x2) 2 p.1 q.1 * ringV (fun x1 x2 => W 1 1 ↑x1 ↑x2) 2 p.2 q.2) y x = cross (4 * 1) W … … y x
  refine congrArg₂ (· * √·) (congrArg₂ (√· * ·) ?_ ?_) ?_ <;> simp [ring, arm, sd_ty, ringV, Fin.prod_univ_four, -mul_eq_mul_left_iff] <;> ring

end Model

end

end BC.Seed
end

section -- BC.Seed.Chain
/-! The gauged caps of a chain, level by level, and their slabs. -/

namespace BC.Seed

open Real Finset Numerics

noncomputable section

variable (k b q j : ℕ)

def level : Kern ℕ := fun v w x y => if x < sd_size b j v ∧ y < sd_size b j w then sd_W k b j v w x y else 1

def dim (v : ℕ) : ℕ := if v = j % 2 then cp_dim b j 0 else if v < 2 then cp_dim b j 1 else 1

def cls (v x : ℕ) : ℕ := if v = j % 2 then cp_sp b j x else 0

/-- In job 7, a state of type 1 encodes a pair of states. -/
def twice (v : ℕ) (f : ℕ → ℕ) (x : ℕ) : ℕ := if q = 7 ∧ v = 1 then (f x.unpair.1).pair (f x.unpair.2) else f x

def twin (W : Kern ℕ) : Kern ℕ := fun v w x y =>
  letI half e := W v w (sd_part q e v x) (sd_part q e w y)
  if q = 7 ∧ v = 1 then half 0 * half 1 else half 0

def fib (v s : ℕ) : Finset ℕ := {x ∈ range (dim b j v ^ sd_twin q v) | twice q v (cls b j v) x = s}

def pairs (v : ℕ) : Finset (ℕ × ℕ) := {x ∈ range (dim b j v) ×ˢ range (dim b j v) | cls b j v x.2 = cls b j v x.1}

def twins (v : ℕ) : Finset (ℕ × ℕ) :=
  {x ∈ range (dim b j v ^ sd_twin q v) ×ˢ range (dim b j v ^ sd_twin q v) | twice q v (cls b j v) x.2 = twice q v (cls b j v) x.1}

def outer (v x : ℕ) : ℕ := if v = (j + 1) % 2 then x / cp_dim b j 1 else cls b j v x

def inner (v x : ℕ) : ℕ := if v = (j + 1) % 2 then x % cp_dim b j 1 else x

def chain : ℕ → Kern ℕ
  | 0 => level k b 0
  | j + 1 => fun v w x y => level k b (j + 1) v w (outer b j v x) (outer b j w y) * chain j v w (inner b j v x) (inner b j w y)

def double (W : Kern ℕ) : Kern (ℕ × ℕ) := fun v w x y => W v w x.1 y.1 * W v w x.2 y.2

def box (i t : ℕ) (p : Fin 4) : Finset ℕ := fib b q j (sd_ty q i p) (sd_digit q j i t p)

def amp (i i' t r s : ℕ) : ℝ := strip q (twin q (chain k b j)) i i' (box b q j 2 t) (box b q j i r) (box b q j i' s)

variable {k b q j} {i i' v : ℕ}

theorem unpair_eq (z : ℕ) : sd_unpair 0 z = z.unpair.1 ∧ sd_unpair 1 z = z.unpair.2 := by
  have this n : sd_root z n = min n z.sqrt := by
    induction n <;> rw [sd_root] <;> simp only [← Nat.le_sqrt] <;> grind
  simp only [sd_unpair, Nat.unpair, this, min_eq_right z.sqrt_le_self]
  grind

theorem pair_lt {x y n : ℕ} : x.pair y < n ^ 2 ↔ x < n ∧ y < n := max_lt_iff (α := ℕ) |>.symm.trans (b := max x y < n)
  ⟨fun h => (x.pair_lt_max_add_one_sq y).trans_le (Nat.pow_le_pow_left h 2),
    fun h => lt_of_pow_lt_pow_left' 2 (Nat.lt_of_add_right_lt ((x.max_sq_add_min_le_pair y).trans_lt h))⟩ |>.symm

theorem sum_pair (n : ℕ) (F : ℕ → ℝ) : ∑ z ∈ range (n ^ 2), F z = ∑ x ∈ range n, ∑ y ∈ range n, F (x.pair y) :=
  (sum_equiv Nat.pairEquiv (by simp [pair_lt]) fun _ _ => rfl).symm.trans (sum_product ..)

theorem Job.plain {W} (hq : q < 7) (h : Job k b j q (double (twin q W)) (twins b q j)) : Job k b j q (double W) (pairs b j) := by
  unfold twin twins at h
  --> h : Job k b j q (double fun v w x y => if q = 7 ∧ v = 1 then (fun e => W v w (sd_part q e v x) (sd_part q e w y)) 0 * (fun e => W v w (sd_part q e v x) (sd_part q e w y)) 1 else (fun e => W v w (sd_part q e v x) (sd_part q e w y)) 0) fun v => {x ∈ range (dim b j v ^ sd_twin q v) ×ˢ range (dim b j v ^ sd_twin q v) | twice q v (cls b j v) x.2 = twice q v (cls b j v) x.1}
  simp only [sd_part, twice, sd_twin, hq.ne, false_and, reduceIte, pow_one] at h
  --> h : Job k b j q (double fun v w x y => W v w x y) fun v => {x ∈ range (dim b j v) ×ˢ range (dim b j v) | cls b j v x.2 = cls b j v x.1}
  exact h

theorem Job.fold {W} (M : Model (double W) (pairs b j)) (h : Job k b j 7 (double (twin 7 W)) (twins b 7 j)) :
    torus (double W) (pairs b j) 0 1 2 3 ≤ sd_val k b j 7 2 ^ 2 := by
  refine le_trans (Eq.ge ?_) ((iff_of_eq (if_neg (by decide))).1 (h 2 (by decide) (by decide)))
  --> ⊢ moment 7 (double (twin 7 W)) 2 (twins b 7 j) = torus (double W) (pairs b j) 0 1 2 3
  refine (M.fold (fun x y => (x.1.pair y.1, x.2.pair y.2)) (fun v hv => ?_) (fun F => ?s) (fun _ _ _ _ => ?_) fun _ _ _ => ?_).trans (M.swap two_pos)
  case s =>
    --> F : ℕ × ℕ → ℝ
    --> ⊢ ∑ z ∈ twins b 7 j 1, F z = ∑ x ∈ pairs b j 1, ∑ y ∈ pairs b j 1, F (Nat.pair x.1 y.1, Nat.pair x.2 y.2)
    refine (sum_equiv ((Equiv.prodProdProdComm ..).trans (Nat.pairEquiv.prodCongr Nat.pairEquiv)) (fun x => ?_) fun _ _ => rfl).symm.trans (sum_product ..)
    --> x : (ℕ × ℕ) × ℕ × ℕ
    --> ⊢ x ∈ pairs b j 1 ×ˢ pairs b j 1 ↔ ((Equiv.prodProdProdComm ℕ ℕ ℕ ℕ).trans (Nat.pairEquiv.prodCongr Nat.pairEquiv)) x ∈ twins b 7 j 1
    simp [pairs, twins, twice, sd_twin, pair_lt, and_assoc, and_left_comm]
  --> v : ℕ;  hv : v ≠ 1
  --> ⊢ twins b 7 j v = pairs b j v ∧ ∀ (w : ℕ), w ≠ 1 → double (twin 7 W) v w = double W v w
  all_goals unfold double twin; simp only [twins, pairs, twice, sd_twin, sd_part, true_and, reduceIte, unpair_eq, Nat.unpair_pair, zero_ne_one]
  exacts [by simp +contextual [hv], mul_mul_mul_comm .., mul_mul_mul_comm ..]

theorem sum_fib (F : ℕ → ℕ → ℝ) :
    ∑ x ∈ range (dim b j v ^ sd_twin q v), F (twice q v (cls b j v) x) x = ∑ s ∈ range (sd_nc q j v), ∑ x ∈ fib b q j v s, F s x := by
  refine (sum_fiberwise_of_maps_to (g := twice q v (cls b j v)) (fun x _ => mem_range.2 ?_) _).symm.trans
    (sum_congr rfl fun s _ => sum_congr rfl fun x h => by rw [(mem_filter.1 h).2])
  --> x : ℕ;  x✝ : x ∈ range (dim b j v ^ sd_twin q v)  ⊢ twice q v (cls b j v) x < sd_nc q j v
  have lt x : cp_sp b j x < 3 := by unfold cp_sp; /-> ⊢ (if x < cp_dim b j 2 then 0 else if x < cp_dim b j 3 then 1 else 2) < 3 -/ split_ifs <;> decide
  unfold twice cls sd_nc sd_twin
  --> ⊢ (if q = 7 ∧ v = 1 then Nat.pair (if v = j % 2 then cp_sp b j (Nat.unpair x).1 else 0) (if v = j % 2 then cp_sp b j (Nat.unpair x).2 else 0) else if v = j % 2 then cp_sp b j x else 0) < if v = j % 2 then 3 ^ if q = 7 ∧ v = 1 then 2 else 1 else 1
  split_ifs
  --> h✝¹ : q = 7 ∧ v = 1;  h✝ : v = j % 2
  --> ⊢ Nat.pair (cp_sp b j (Nat.unpair x).1) (cp_sp b j (Nat.unpair x).2) < 3 ^ 2
  exacts [pair_lt.2 ⟨lt _, lt _⟩, one_pos, lt _, one_pos]

theorem moment_double : moment q (double (twin q (chain k b j))) i (twins b q j) = ∑ t ∈ range (sd_place q j 2 4), ∑ r ∈ range (sd_place q j ((i + 1) / 2) 4),
    ∑ s ∈ range (sd_place q j (i / 2) 4), amp k b q j ((i + 1) / 2) (i / 2) t r s ^ 2 := by
  simp only [sq]
  --> ⊢ … = ∑ x ∈ range (sd_place q j 2 4), ∑ x_1 ∈ …, ∑ x_2 ∈ range (sd_place q j (i / 2) 4), amp k b q j ((i + 1) / 2) (i / 2) x x_1 x_2 * amp k b q j ((i + 1) / 2) (i / 2) x x_1 x_2
  refine strip_split (f := fun _ => Prod.fst) (g := fun _ => Prod.snd) (S := fun v _ => twins b q j v) (P := fun v _ => fib b q j v) (Q := fun v _ => fib b q j v)
    (fun _ _ _ _ => rfl) (fun _ _ => ⟨rfl, rfl⟩) 0 0 0 fun v _ _ F G => ?_
  --> v : ℕ;  x✝ : x✝¹ < sd_nc q (j + 1) v;  F G : ℕ → ℝ
  --> ⊢ ∑ z ∈ twins b q j v, F z.1 * G z.2 = ∑ s ∈ range (sd_nc q j v), (∑ x ∈ fib b q j v s, F x) * ∑ x ∈ fib b q j v s, G x
  simp only [sum_mul, ← sum_fib]
  --> ⊢ ∑ z ∈ twins b q j v, F z.1 * G z.2 = ∑ x ∈ range (dim b j v ^ sd_twin q v), F x * ∑ x ∈ fib b q j v (twice q v (cls b j v) x), G x
  simp only [twins, fib, mul_sum, sum_filter, sum_product, mul_ite, mul_zero]

theorem dim_succ : cp_dim b (j + 1) v = if v = 1 then cp_dim b j 0 else (if v = 0 then 3 else v - 1) * cp_dim b j 1 := by rw [cp_dim]; /-> ⊢ (if j + 1 = 0 then cp_shape b v else if v = 1 then cp_dim b (j + 1 - 1) 0 else (if v = 0 then 3 else v - 1) * cp_dim b (j + 1 - 1) 1) = … -/ rfl

theorem sp_succ {x : ℕ} (h : x < 3 * cp_dim b j 1) : cp_sp b (j + 1) x = x / cp_dim b j 1 := by
  simp only [cp_sp, dim_succ, Nat.reduceEqDiff, reduceIte, Nat.reduceSub]
  --> ⊢ (if x < 1 * cp_dim b j 1 then 0 else if x < 2 * cp_dim b j 1 then 1 else 2) = x / cp_dim b j 1
  split_ifs <;> exact (Nat.div_eq_of_lt_le (by omega) (by omega)).symm

theorem sum_succ {t : ℕ} (ht : t < if v = (j + 1) % 2 then 3 else 1) (F : ℕ → ℕ → ℝ) :
    ∑ x ∈ range (dim b (j + 1) v) with cls b (j + 1) v x = t, F (outer b j v x) (inner b j v x) = ∑ x ∈ range (dim b j v), F (t + cls b j v x) x := by
  split_ifs at ht with h
  --> h : v = (j + 1) % 2;  ht : t < 3
  · simp only [dim, cls, outer, inner, if_pos h, if_neg (show v ≠ j % 2 by omega), if_pos (show v < 2 by omega), dim_succ, zero_ne_one, reduceIte]
    --> ⊢ ∑ x ∈ range (3 * cp_dim b j 1) with cp_sp b (j + 1) x = t, F (x / cp_dim b j 1) (x % cp_dim b j 1) = ∑ x ∈ range (cp_dim b j 1), F (t + 0) x
    rw [filter_congr fun x h => by rw [sp_succ (mem_range.1 h)], sum_filter, ← sum_div_mod 3 _ fun s x => if s = t then F s x else 0]
    --> ⊢ (∑ x ∈ range 3, ∑ y ∈ range (cp_dim b j 1), if x = t then F x y else 0) = …
    simp [ht]
  --> h : ¬v = (j + 1) % 2;  ht : t < 1
  simp only [Nat.lt_one_iff.1 ht, outer, inner, if_neg h, show ∀ x, cls b (j + 1) v x = 0 from fun _ => if_neg h, filter_true, zero_add]
  --> ⊢ ∑ x ∈ range (dim b (j + 1) v), F (cls b j v x) x = ∑ x ∈ range (dim b j v), F (cls b j v x) x
  congr 2
  --> ⊢ dim b (j + 1) v = dim b j v
  simp only [dim, dim_succ]
  --> ⊢ (if v = (j + 1) % 2 then if 0 = 1 then cp_dim b j 0 else (if True then 3 else 0 - 1) * cp_dim b j 1 else if v < 2 then if True then cp_dim b j 0 else (if 1 = 0 then 3 else 1 - 1) * cp_dim b j 1 else 1) = if v = j % 2 then cp_dim b j 0 else if v < 2 then cp_dim b j 1 else 1
  split_ifs <;> omega

theorem amp_succ (t r s : ℕ) : amp k b q (j + 1) i i' t r s =
    letI P i t t' (p : Fin 4) : Finset ℕ := {sd_digit q (j + 1) i t p + sd_digit q j i t' p}
    ∑ t' ∈ range (sd_place q j 2 4), ∑ r' ∈ range (sd_place q j i 4), ∑ s' ∈ range (sd_place q j i' 4),
      strip q (twin q (level k b (j + 1))) i i' (P 2 t t') (P i r r') (P i' s s') * amp k b q j i i' t' r' s' := by
  refine strip_split (f := fun v => twice q v (outer b j v)) (g := fun v => twice q v (inner b j v)) (S := fib b q (j + 1)) (P := fun _ t s => {t + s})
    (Q := fun v _ => fib b q j v) (fun v w x y => ?_) (fun v hv => ?_) t r s fun v t ht F G => ?_
  --> v w x y : ℕ
  --> ⊢ twin q (chain k b (j + 1)) v w x y = twin q (level k b (j + 1)) v w (twice q v (outer b j v) x) (twice q w (outer b j w) y) * twin q (chain k b j) v w (twice q v (inner b j v) x) (twice q w (inner b j w) y)
  · have this e (h : e < 2) v f x : sd_part q e v (twice q v f x) = f (sd_part q e v x) := by
      unfold sd_part twice
      --> ⊢ (if q = 7 ∧ v = 1 then sd_unpair e (if q = 7 ∧ v = 1 then Nat.pair (f (Nat.unpair x).1) (f (Nat.unpair x).2) else f x) else if q = 7 ∧ v = 1 then Nat.pair (f (Nat.unpair x).1) (f (Nat.unpair x).2) else f x) = f (if q = 7 ∧ v = 1 then sd_unpair e x else x)
      split_ifs <;> interval_cases e <;> simp only [unpair_eq, Nat.unpair_pair]
    simp only [twin, chain, this, Nat.reduceLT]
    split_ifs <;> ring
  --> v : ℕ;  hv : v ≥ 2  ⊢ twice q v (outer b j v) 0 = 0 ∧ twice q v (inner b j v) 0 = 0
  · have ne j : v ≠ j % 2 := by omega
    simp [twice, outer, inner, cls, ne, ne 1]
  --> v : ℕ;  ht : t < sd_nc q (j + 1) v;  F G : ℕ → ℝ
  --> ⊢ ∑ z ∈ fib b q (j + 1) v t, F (twice q v (outer b j v) z) * G (twice q v (inner b j v) z) = ∑ s ∈ range (sd_nc q j v), (∑ x ∈ (fun s => {t + s}) s, F x) * ∑ x ∈ fib b q j v s, G x
  simp only [sum_singleton, mul_sum, ← sum_fib]
  --> ⊢ … = ∑ x ∈ range (dim b j v ^ sd_twin q v), F (t + twice q v (cls b j v) x) * G x
  by_cases h : q = 7 ∧ v = 1 <;> simp only [fib, twice, sd_nc, sd_twin] at ht ⊢
  case neg => simp only [if_neg h, pow_one] at ht ⊢; /-> h : ¬(q = 7 ∧ v = 1);  ht : t < if v = (j + 1) % 2 then 3 else 1  ⊢ ∑ x ∈ range (dim b (j + 1) v) with cls b (j + 1) v x = t, F (outer b j v x) * G (inner b j v x) = ∑ x ∈ range (dim b j v), F (t + cls b j v x) * G x -/ exact sum_succ ht (F · * G ·)
  --> ht : t < if v = (j + 1) % 2 then 3 ^ if q = 7 ∧ v = 1 then 2 else 1 else 1;  h : q = 7 ∧ v = 1
  --> ⊢ (long)
  obtain ⟨r, s, rfl⟩ : ∃ r s, Nat.pair r s = t := ⟨_, _, t.pair_unpair⟩
  rw [if_pos h, ← congrArg (ite _ _) (one_pow 2), ← ite_pow, pair_lt] at ht
  --> ht : (r < if v = (j + 1) % 2 then 3 else 1) ∧ s < if v = (j + 1) % 2 then 3 else 1  ⊢ (long)
  simp only [if_pos h, sum_filter, sum_pair, Nat.unpair_pair, Nat.pair_eq_pair]
  --> ⊢ (∑ x ∈ range (dim b (j + 1) v), ∑ x_1 ∈ range (dim b (j + 1) v), if cls b (j + 1) v x = r ∧ cls b (j + 1) v x_1 = s then F (Nat.pair (outer b j v x) (outer b j v x_1)) * G (Nat.pair (inner b j v x) (inner b j v x_1)) else 0) = ∑ x ∈ range (dim b j v), ∑ x_1 ∈ range (dim b j v), F (Nat.pair r s + Nat.pair (cls b j v x) (cls b j v x_1)) * G (Nat.pair x x_1)
  simp only [ite_and, sum_ite_irrel, sum_const_zero]
  --> ⊢ (∑ x ∈ range (dim b (j + 1) v), if cls b (j + 1) v x = r then ∑ x_1 ∈ range (dim b (j + 1) v), if cls b (j + 1) v x_1 = s then … else 0 else 0) = …
  simp only [← sum_filter, fun x y => sum_succ (b := b) ht.2 fun x' y' => F (.pair x x') * G (.pair y y')]
  --> ⊢ ∑ a ∈ range (dim b (j + 1) v) with cls b (j + 1) v a = r, ∑ x ∈ range (dim b j v), F (Nat.pair (outer b j v a) (s + cls b j v x)) * G (Nat.pair (inner b j v a) x) = …
  refine (sum_succ ht.1 fun x y => ∑ z ∈ _, F (x.pair (s + cls b j v z)) * G (y.pair z)).trans (sum_congr rfl fun x _ => sum_congr rfl fun y _ => congrArg (F · * _) ?_)
  --> x : ℕ;  x✝¹ : x ∈ range (dim b j v);  y : ℕ;  x✝ : y ∈ range (dim b j v)
  --> ⊢ Nat.pair (r + cls b j v x) (s + cls b j v y) = Nat.pair r s + Nat.pair (cls b j v x) (cls b j v y)
  have zero : Nat.pair 0 0 = 0 := rfl
  split_ifs at ht
  --> h✝ : v = (j + 1) % 2;  ht : r < 3 ∧ s < 3
  · simp only [cls, if_neg (show v ≠ j % 2 by omega), zero, add_zero]
  --> h✝ : ¬v = (j + 1) % 2;  ht : r < 1 ∧ s < 1
  · simp only [Nat.lt_one_iff.1 ht.1, Nat.lt_one_iff.1 ht.2, zero, zero_add]

theorem U_pos {w x y : ℕ} : 0 < sd_U k b j v w x y :=
  ite_pos (mul_pos (exp_pos _) (ite_pos (by rw [cp_rec]; exact exp_pos _) (ite_pos (exp_pos _) (exp_pos _)))) (ite_pos (exp_pos _) one_pos)

theorem model (sym : ∀ k w x y, w ≠ 1 → cp_rec k b 0 w x y = cp_rec k b 0 w y x) (pos : ∀ v < 3, 0 < cp_dim b j v) : Model (double (chain k b j)) (pairs b j) := by
  let Ok {α} (W : Kern α) := ∀ v w x y, 0 < W v w x y ∧ W v w x y = W w v y x ∧ (w = 4 ∨ 2 ≤ v ∧ 2 ≤ w → W v w x y = 1)
  have mul {α} {U V : Kern ℕ} (f g : ℕ → α → ℕ) (hU : Ok U) (hV : Ok V) : Ok fun v w x y => U v w (f v x) (f w y) * V v w (g v x) (g w y) := fun v w x y =>
    ⟨mul_pos (hU _ _ _ _).1 (hV _ _ _ _).1, congrArg₂ _ (hU _ _ _ _).2.1 (hV _ _ _ _).2.1,
      fun h => (congrArg₂ _ ((hU _ _ _ _).2.2 h) ((hV _ _ _ _).2.2 h)).trans (mul_one 1)⟩
  have l j : Ok (level k b j) := fun v w x y => by
    --> pos : ∀ v < 3, 0 < cp_dim b j✝ v;  v w x y : ℕ
    --> ⊢ 0 < level k b j v w x y ∧ level k b j v w x y = level k b j w v y x ∧ (w = 4 ∨ 2 ≤ v ∧ 2 ≤ w → level k b j v w x y = 1)
    refine ⟨ite_pos (ite_pos U_pos U_pos) one_pos, if_congr and_comm ?_ rfl, fun h => ite_eq_right_iff.2 fun lt => ?_⟩
    --> ⊢ sd_W k b j v w x y = sd_W k b j w v y x
    · obtain h | rfl | h := lt_trichotomy v w
      --> h : v < w
      · simp only [sd_W, h.le, h.not_ge, reduceIte]
      --> ⊢ sd_W k b j v v x y = sd_W k b j v v y x
      · simp only [sd_W, sd_U, sd_raw, le_refl, reduceIte, sym _ (v + v) x y (by omega), cp_B, cp_H, mul_comm (x : ℝ), add_comm (x : ℝ), add_comm (x ^ 2 : ℝ),
          add_comm (sd_g k b j v v x)]
        split <;> rfl
      --> h : w < v
      · simp only [sd_W, h.le, h.not_ge, reduceIte]
    --> h : w = 4 ∨ 2 ≤ v ∧ 2 ≤ w;  lt : x < sd_size b j v ∧ y < sd_size b j w  ⊢ sd_W k b j v w x y = 1
    obtain rfl | h := h
    --> lt : x < sd_size b j v ∧ y < sd_size b j 4  ⊢ sd_W k b j v 4 x y = 1
    · cases lt.2
    --> h : 2 ≤ v ∧ 2 ≤ w
    · simp only [sd_W, sd_U, h.1.not_gt, h.2.not_gt, reduceIte, ite_self]
  have c : Ok (chain k b j) := j.rec (l 0) fun j => mul (outer b j) (inner b j) (l _)
  have := mul (fun _ => Prod.fst) (fun _ => Prod.snd) c c
  --> this : Ok fun v w x y => chain k b j v w x.1 y.1 * chain k b j v w x.2 y.2
  refine ⟨fun v w x y => (this v w x y).1, fun v w x y => (this v w x y).2.1, fun v w x y => (this v w x y).2.2, fun v => ?_, fun v h => ?_⟩
  --> v : ℕ  ⊢ 0 ∈ pairs b j v
  · have : 0 < dim b j v := ite_pos (pos 0 three_pos) (ite_pos (pos 1 (by decide)) one_pos)
    simpa [pairs]
  --> v : ℕ;  h : 2 ≤ v  ⊢ pairs b j v = {0}
  · simp only [pairs, dim, cls, if_neg (show v ≠ j % 2 by omega), if_neg h.not_gt]
    --> ⊢ {x ∈ range 1 ×ˢ range 1 | True} = {0}
    rfl

def tilt (k j : ℕ) : ℝ := if k / cp_np = j + 1 then cp_t (k % cp_np) / 2 else 0

theorem gauge (h : k / cp_np = 0 ∨ j < k / cp_np) : ∃ P Q : ℕ → ℝ,
    (∀ x < cp_dim b j 0, ∀ y < cp_dim b j 0, chain k b j (j % 2) (j % 2) x y = exp (-P x - P y) * cp_rec (k % cp_np) b j 0 x y) ∧
    (∀ x < cp_dim b j 1, ∀ y < cp_dim b j 1, chain k b j ((j + 1) % 2) ((j + 1) % 2) x y = exp (-Q x - Q y) * cp_rec (k % cp_np) b j 2 x y) ∧
    ∀ x < cp_dim b j 0, ∀ y < cp_dim b j 1, ∀ z, z = chain k b j (j % 2) ((j + 1) % 2) x y ∨ z = chain k b j ((j + 1) % 2) (j % 2) y x →
      z = exp (P x + Q y + tilt k j * cp_sp b j x - (∑ i ∈ range (j + 1), sd_f k b i) / 4) * cp_rec (k % cp_np) b j 1 x y := by
  let g j v x := log (sd_raw k b j (2 * (v % 2)) x x) / 2
  have same j v {x y} (hx : x < sd_size b j (v % 2)) (hy : y < sd_size b j (v % 2)) :
      level k b j (v % 2) (v % 2) x y = exp (-g j v x - g j v y) * sd_raw k b j (v % 2 + v % 2) x y := by
    simp only [level, sd_W, sd_U, sd_g, hx, hy, and_self, le_refl, v.mod_lt two_pos, reduceIte]
    --> ⊢ rexp (-(log (sd_raw k b j (2 * (v % 2)) x x) / 2) + -(log (sd_raw k b j (2 * (v % 2)) y y) / 2)) * sd_raw k b j (v % 2 + v % 2) x y = …
    rfl
  have other j {x y z} (hx : x < sd_size b j (j % 2)) (hy : y < sd_size b j ((j + 1) % 2))
      (hz : z = level k b j (j % 2) ((j + 1) % 2) x y ∨ z = level k b j ((j + 1) % 2) (j % 2) y x) :
      z = exp (g j j x + g j (j + 1) y + tilt k j * (if j = 0 then cp_sp b 0 x else x : ℕ) - sd_f k b j / 4) * sd_raw k b j 1 x y := by
    obtain e | e : j % 2 = 0 ∧ (j + 1) % 2 = 1 ∨ j % 2 = 1 ∧ (j + 1) % 2 = 0 ∧ j ≠ 0 := by omega
    all_goals
      simp only [level, hx, hy] at hz
      simp [sd_W, sd_U, sd_g, e] at hz
      refine hz.trans (congrArg₂ (exp · * ·) ?_ (by simp [sd_raw, e, cp_B, mul_comm]))
      simp [g, tilt, e]
      split_ifs <;> ring
  induction j with
  --> h : k / cp_np = 0 ∨ 0 < k / cp_np  ⊢ (long)
  | zero => exact ⟨g 0 0, g 0 1, fun x hx y => same 0 0 hx, fun x hx y => same 0 1 hx, fun x hx y hy z => sum_range_one (sd_f k b) ▸ other 0 hx hy⟩
  | succ j ih =>
    --> h : k / cp_np = 0 ∨ j + 1 < k / cp_np  ⊢ (long)
    obtain ⟨P, Q, h0, h2, h1⟩ := ih (by omega)
    --> P Q : ℕ → ℝ
    --> h0 : ∀ x < cp_dim b j 0, ∀ y < cp_dim b j 0, chain k b j (j % 2) (j % 2) x y = rexp (-P x - P y) * cp_rec (k % cp_np) b j 0 x y
    --> h2 : ∀ x < cp_dim b j 1, ∀ y < cp_dim b j 1, chain k b j ((j + 1) % 2) ((j + 1) % 2) x y = rexp (-Q x - Q y) * cp_rec (k % cp_np) b j 2 x y
    --> h1 : ∀ x < cp_dim b j 0, ∀ y < cp_dim b j 1, ∀ (z : ℝ), z = chain k b j (j % 2) ((j + 1) % 2) x y ∨ z = chain k b j ((j + 1) % 2) (j % 2) y x → z = rexp (P x + Q y + tilt k j * ↑(cp_sp b j x) - (∑ i ∈ range (j + 1), sd_f k b i) / 4) * cp_rec (k % cp_np) b j 1 x y
    --> ⊢ (long)
    have lt {x} v (h : x < 3) : x < sd_size b (j + 1) (v % 2) := h.trans_eq (if_pos (v.mod_lt two_pos)).symm
    have hd {x} v (h : x < 3 * cp_dim b j 1) := lt v (Nat.div_lt_of_lt_mul (h.trans_eq (mul_comm ..)))
    --> hd : ∀ {x : ℕ} (v : ℕ), x < 3 * cp_dim b j 1 → x / cp_dim b j 1 < sd_size b (j + 1) (v % 2)  ⊢ (long)
    have hm {x} (h : x < 3 * cp_dim b j 1) : x % cp_dim b j 1 < cp_dim b j 1 := Nat.mod_lt _ (by omega)
    have hs x v := lt (x := cp_sp b j x) v (by unfold cp_sp; /-> x v : ℕ  ⊢ (if x < cp_dim b j 2 then 0 else if x < cp_dim b j 3 then 1 else 2) < 3 -/ split_ifs <;> decide)
    --> hs : ∀ (x v : ℕ), cp_sp b j x < sd_size b (j + 1) (v % 2)  ⊢ (long)
    have raw v x y : sd_raw k b (j + 1) (v + v) x y = cp_H (k % cp_np) x y := (if_neg j.succ_ne_zero).trans (if_neg (by omega))
    have mul {u v x y z r s : ℝ} (hu : u = exp x * r) (hv : v = exp y * s) (h : x + y = z) : u * v = exp z * (r * s) := by
      rw [hu, hv, ← h, exp_add, mul_mul_mul_comm]
    refine ⟨fun x => g (j + 1) (j + 1) (x / cp_dim b j 1) + Q (x % cp_dim b j 1), fun x => g (j + 1) j (cp_sp b j x) + P x, ?_⟩
    have e : (j + 1 + 1) % 2 = j % 2 := by omega
    specialize @other (j + 1)
    --> other : ∀ {x y : ℕ} {z : ℝ}, x < sd_size b (j + 1) ((j + 1) % 2) → y < sd_size b (j + 1) ((j + 1 + 1) % 2) → z = level k b (j + 1) ((j + 1) % 2) ((j + 1 + 1) % 2) x y ∨ z = level k b (j + 1) ((j + 1 + 1) % 2) ((j + 1) % 2) y x → z = rexp (g (j + 1) (j + 1) x + g (j + 1) (j + 1 + 1) y + tilt k (j + 1) * ↑(if j + 1 = 0 then cp_sp b 0 x else x) - sd_f k b (j + 1) / 4) * sd_raw k b (j + 1) 1 x y
    --> ⊢ (long)
    simp only [g, e] at other
    --> other : ∀ {x y : ℕ} {z : ℝ}, x < sd_size b (j + 1) ((j + 1) % 2) → y < sd_size b (j + 1) (j % 2) → z = level k b (j + 1) ((j + 1) % 2) (j % 2) x y ∨ z = level k b (j + 1) (j % 2) ((j + 1) % 2) y x → z = rexp (log (sd_raw k b (j + 1) (2 * ((j + 1) % 2)) x x) / 2 + log (sd_raw k b (j + 1) (2 * (j % 2)) y y) / 2 + … - sd_f k b (j + 1) / 4) * sd_raw k b (j + 1) 1 x y
    --> ⊢ (long)
    simp only [cp_rec.eq_1 _ b (j + 1), chain, outer, inner, cls, dim_succ, e, show j % 2 ≠ (j + 1) % 2 by omega, Nat.reduceEqDiff, reduceIte, Nat.add_sub_cancel]
    refine ⟨fun x hx y hy => mul (raw .. ▸ same _ _ (hd _ hx) (hd _ hy)) (h2 _ (hm hx) _ (hm hy)) (by ring),
      fun x hx y hy => mul (raw .. ▸ same _ _ (hs x _) (hs y _)) (h0 x hx y hy) (by ring), fun x hx y hy z => ?_⟩
    --> x : ℕ;  hx : x < 3 * cp_dim b j 1;  y : ℕ;  hy : y < cp_dim b j 0;  z : ℝ  ⊢ (long)
    rintro (rfl | rfl)
    --> ⊢ level k b (j + 1) ((j + 1) % 2) (j % 2) (x / cp_dim b j 1) (cp_sp b j y) * chain k b j ((j + 1) % 2) (j % 2) (x % cp_dim b j 1) y = rexp (g (j + 1) (j + 1) (x / cp_dim b j 1) + Q (x % cp_dim b j 1) + (g (j + 1) j (cp_sp b j y) + P y) + tilt k (j + 1) * ↑(cp_sp b (j + 1) x) - (∑ i ∈ range (j + 1 + 1), sd_f k b i) / 4) * (cp_B (x / cp_dim b j 1) (cp_sp b j y) * cp_rec (k % cp_np) b j 1 y (x % cp_dim b j 1))
    all_goals
      refine mul (other (hd _ hx) (hs y _) (by simp)) (h1 y hy _ (hm hx) _ (by simp)) ?_
      rw [sum_range_succ _ (j + 1), show tilt k j = 0 from if_neg (by omega), sp_succ hx, if_neg j.succ_ne_zero]
      ring

end

end BC.Seed
end

section -- BC.Seed.Eval
/-! `sd_run` bounds the moments. -/

namespace BC.Seed

open Finset Numerics

variable {k b q j e m n v : ℕ} {x y : ℝ}

def Fx (q e n : ℕ) (x : ℝ) : Prop := 0 ≤ x ∧ (q % 4 = 1 → n ≤ x * 268435456 ^ e) ∧ (q % 4 ≠ 1 → x * 268435456 ^ e ≤ n)

namespace Fx

theorem congr (h : Fx q e n x) (h' : x = y) : Fx q e n y := h' ▸ h

theorem mul (hx : Fx q 1 m x) (hy : Fx q 1 n y) : Fx q 2 (m * n) (x * y) := by
  rw [Fx, Nat.cast_mul, pow_add _ 1 1, mul_mul_mul_comm]
  --> ⊢ 0 ≤ x * y ∧ (q % 4 = 1 → ↑m * ↑n ≤ x * 268435456 ^ 1 * (y * 268435456 ^ 1)) ∧ (q % 4 ≠ 1 → x * 268435456 ^ 1 * (y * 268435456 ^ 1) ≤ ↑m * ↑n)
  exact ⟨mul_nonneg hx.1 hy.1, fun h => mul_le_mul (hx.2.1 h) (hy.2.1 h) n.cast_nonneg (m.cast_nonneg.trans (hx.2.1 h)),
    fun h => mul_le_mul (hx.2.2 h) (hy.2.2 h) (mul_nonneg hy.1 (by positivity)) m.cast_nonneg⟩

theorem round (h : Fx q 2 n x) : Fx q 1 (sd_round (sd_up q) n) x := by
  have : (n / 268435456 * 268435456 : ℕ) ≤ (n : ℝ) ∧ (n : ℝ) ≤ ((n / 268435456 + 1) * 268435456 : ℕ) := by simp only [Nat.cast_le]; /-> ⊢ n / 268435456 * 268435456 ≤ n ∧ n ≤ (n / 268435456 + 1) * 268435456 -/ omega
  refine ⟨h.1, fun e => ?_, fun e => ?_⟩ <;> push_cast [sd_round, sd_up, e] at this ⊢
  --> e : q % 4 = 1;  this : ↑(n / 268435456) * 268435456 ≤ ↑n ∧ ↑n ≤ (↑(n / 268435456) + 1) * 268435456
  --> ⊢ ↑(n / 268435456) + 0 ≤ x * 268435456 ^ 1
  exacts [by linarith [h.2.1 e], by linarith [h.2.2 e]]

theorem sum {n : ℕ → ℕ} {x : ℕ → ℝ} (h : ∀ i < m, Fx q e (n i) (x i)) : Fx q e (∑ i ∈ range m, n i) (∑ i ∈ range m, x i) := by
  replace h i hi := h i (mem_range.1 hi)
  --> h : ∀ i ∈ range m, Fx q e (n i) (x i)
  rw [Fx, Nat.cast_sum, sum_mul]
  --> ⊢ 0 ≤ ∑ i ∈ range m, x i ∧ (q % 4 = 1 → ∑ x ∈ range m, ↑(n x) ≤ ∑ i ∈ range m, x i * 268435456 ^ e) ∧ (q % 4 ≠ 1 → ∑ i ∈ range m, x i * 268435456 ^ e ≤ ∑ x ∈ range m, ↑(n x))
  exact ⟨sum_nonneg fun i hi => (h i hi).1, fun e => sum_le_sum fun i hi => (h i hi).2.1 e, fun e => sum_le_sum fun i hi => (h i hi).2.2 e⟩

theorem ite {c : Prop} [Decidable c] (hx : c → Fx q e m x) (hy : Fx q e n y) : Fx q e (if c then m else n) (if c then x else y) := by
  split_ifs with h
  --> h : c  ⊢ Fx q e m x
  exacts [hx h, hy]

theorem floor (h0 : 0 ≤ x) (h : sd_floor 37 (x * 268435456 + 0.5) 0 < 68719476736) : Fx q 1 (sd_floor 37 (x * 268435456 + 0.5) 0 + 2 * sd_up q - 1) x := by
  have spec i (y : ℝ) (m : ℕ) (h : m ≤ y) : sd_floor i y m ≤ y ∧ (y < m + 2 ^ i ∨ sd_floor i y m + 1 < m + 2 ^ i → y < sd_floor i y m + 1) := by
    induction i generalizing m with rw [sd_floor]
    --> ⊢ ↑(if 0 = 0 then m else sd_floor (0 - 1) y (if y < ↑(m + 2 ^ (0 - 1)) then m else m + 2 ^ (0 - 1))) ≤ y ∧ (y < ↑m + 2 ^ 0 ∨ (if 0 = 0 then m else sd_floor (0 - 1) y (if y < ↑(m + 2 ^ (0 - 1)) then m else m + 2 ^ (0 - 1))) + 1 < m + 2 ^ 0 → y < ↑(if 0 = 0 then m else sd_floor (0 - 1) y (if y < ↑(m + 2 ^ (0 - 1)) then m else m + 2 ^ (0 - 1))) + 1)
    | zero => simp [h]
    | succ i ih =>
      --> ih : ∀ (m : ℕ), ↑m ≤ y → ↑(sd_floor i y m) ≤ y ∧ (y < ↑m + 2 ^ i ∨ sd_floor i y m + 1 < m + 2 ^ i → y < ↑(sd_floor i y m) + 1)
      --> ⊢ ↑(if i + 1 = 0 then m else sd_floor (i + 1 - 1) y (if y < ↑(m + 2 ^ (i + 1 - 1)) then m else m + 2 ^ (i + 1 - 1))) ≤ y ∧ (y < ↑m + 2 ^ (i + 1) ∨ (if i + 1 = 0 then m else sd_floor (i + 1 - 1) y (if y < ↑(m + 2 ^ (i + 1 - 1)) then m else m + 2 ^ (i + 1 - 1))) + 1 < m + 2 ^ (i + 1) → y < ↑(if i + 1 = 0 then m else sd_floor (i + 1 - 1) y (if y < ↑(m + 2 ^ (i + 1 - 1)) then m else m + 2 ^ (i + 1 - 1))) + 1)
      rw [if_neg i.succ_ne_zero, Nat.add_sub_cancel]
      --> ⊢ ↑(sd_floor i y (if y < ↑(m + 2 ^ i) then m else m + 2 ^ i)) ≤ y ∧ (y < ↑m + 2 ^ (i + 1) ∨ sd_floor i y (if y < ↑(m + 2 ^ i) then m else m + 2 ^ i) + 1 < m + 2 ^ (i + 1) → y < ↑(sd_floor i y (if y < ↑(m + 2 ^ i) then m else m + 2 ^ i)) + 1)
      split_ifs with c
      --> c : y < ↑(m + 2 ^ i)
      --> ⊢ ↑(sd_floor i y m) ≤ y ∧ (y < ↑m + 2 ^ (i + 1) ∨ sd_floor i y m + 1 < m + 2 ^ (i + 1) → y < ↑(sd_floor i y m) + 1)
      · exact (ih m h).imp_right fun h _ => h (.inl (mod_cast c))
      --> c : ¬y < ↑(m + 2 ^ i)
      --> ⊢ ↑(sd_floor i y (m + 2 ^ i)) ≤ y ∧ (y < ↑m + 2 ^ (i + 1) ∨ sd_floor i y (m + 2 ^ i) + 1 < m + 2 ^ (i + 1) → y < ↑(sd_floor i y (m + 2 ^ i)) + 1)
      · simpa [pow_succ, mul_two, add_assoc] using ih _ (not_lt.1 c)
  obtain ⟨h1, h2⟩ := spec 37 (x * 268435456 + 0.5) 0 (by push_cast; /-> ⊢ 0 ≤ x * 268435456 + 0.5 -/ positivity)
  --> h1 : ↑(sd_floor 37 (x * 268435456 + 0.5) 0) ≤ x * 268435456 + 0.5
  --> h2 : x * 268435456 + 0.5 < ↑0 + 2 ^ 37 ∨ sd_floor 37 (x * 268435456 + 0.5) 0 + 1 < 0 + 2 ^ 37 → x * 268435456 + 0.5 < ↑(sd_floor 37 (x * 268435456 + 0.5) 0) + 1
  generalize sd_floor .. = m at *
  --> m : ℕ;  h : m < 68719476736;  h1 : ↑m ≤ x * 268435456 + 0.5
  --> h2 : x * 268435456 + 0.5 < ↑0 + 2 ^ 37 ∨ m + 1 < 0 + 2 ^ 37 → x * 268435456 + 0.5 < ↑m + 1
  --> ⊢ Fx q 1 (m + 2 * sd_up q - 1) x
  specialize h2 (.inr (by omega))
  --> h2 : x * 268435456 + 0.5 < ↑m + 1
  refine ⟨h0, fun e => ?_, fun e => ?_⟩
  --> e : q % 4 = 1  ⊢ ↑(m + 2 * sd_up q - 1) ≤ x * 268435456 ^ 1
  · cases m <;> push_cast [sd_up, e] at h1 ⊢ <;> linarith only [h0, h1]
  --> e : q % 4 ≠ 1  ⊢ x * 268435456 ^ 1 ≤ ↑(m + 2 * sd_up q - 1)
  · push_cast [sd_up, e]; /-> ⊢ x * 268435456 ^ 1 ≤ ↑m + 1 -/ linarith only [h2]

end Fx

theorem div_eq (h : m < n) : (k * n + m) / n = k := Nat.div_eq_of_lt_le (by omega) (by rw [add_one_mul]; omega)

theorem place_zero : sd_place q j 0 4 = 1 := prod_eq_one fun p _ => if_neg (by have := ty_zero q p; /-> this : 2 ≤ sd_ty q 0 p  ⊢ ¬sd_ty q 0 p = j % 2 -/ omega)

theorem ln_spec (h : cp_dim b 0 2 ≤ cp_dim b 0 3 ∧ cp_dim b 0 3 ≤ cp_dim b 0 0) (q i t : ℕ) (p : Fin 4) : sd_ln b q i t p ≤ sd_max b q (sd_ty q i p) ∧
    sd_lo b q i t p + sd_ln b q i t p ≤ sd_cut b q (sd_ty q i p) 3 ∧ box b q 0 i t p = Ico (sd_lo b q i t p) (sd_lo b q i t p + sd_ln b q i t p) := by
  have : sd_digit q 0 i t p < sd_nc q 0 (sd_ty q i p) := Nat.mod_lt _ nc_pos
  simp only [box, sd_ln, sd_lo, Finset.ext_iff, fib, mem_filter, mem_range, mem_Ico, sd_max, le_max_iff]
  generalize sd_digit .. = s, sd_ty .. = v at *
  --> s v : ℕ;  this : s < sd_nc q 0 v
  --> ⊢ ((sd_len b q v s ≤ 1 ∨ sd_len b q v s ≤ sd_len b q v 0) ∨ sd_len b q v s ≤ sd_len b q v 1 ∨ sd_len b q v s ≤ sd_len b q v 2) ∧ sd_cut b q v s + sd_len b q v s ≤ sd_cut b q v 3 ∧ ∀ (a : ℕ), a < dim b 0 v ^ sd_twin q v ∧ twice q v (cls b 0 v) a = s ↔ sd_cut b q v s ≤ a ∧ a < sd_cut b q v s + sd_len b q v s
  obtain _ | v := v
  --> this : s < sd_nc q 0 0
  --> ⊢ ((sd_len b q 0 s ≤ 1 ∨ sd_len b q 0 s ≤ sd_len b q 0 0) ∨ sd_len b q 0 s ≤ sd_len b q 0 1 ∨ sd_len b q 0 s ≤ sd_len b q 0 2) ∧ sd_cut b q 0 s + sd_len b q 0 s ≤ sd_cut b q 0 3 ∧ ∀ (a : ℕ), a < dim b 0 0 ^ sd_twin q 0 ∧ twice q 0 (cls b 0 0) a = s ↔ sd_cut b q 0 s ≤ a ∧ a < sd_cut b q 0 s + sd_len b q 0 s
  · simp [sd_nc, sd_twin] at this
    --> this : s < 3
    interval_cases s <;> simp [twice, sd_twin, sd_len, sd_cut, dim, cls, cp_sp] <;> grind
  --> this : s < sd_nc q 0 (v + 1)
  --> ⊢ ((sd_len b q (v + 1) s ≤ 1 ∨ sd_len b q (v + 1) s ≤ sd_len b q (v + 1) 0) ∨ sd_len b q (v + 1) s ≤ sd_len b q (v + 1) 1 ∨ sd_len b q (v + 1) s ≤ sd_len b q (v + 1) 2) ∧ sd_cut b q (v + 1) s + sd_len b q (v + 1) s ≤ sd_cut b q (v + 1) 3 ∧ ∀ (a : ℕ), a < dim b 0 (v + 1) ^ sd_twin q (v + 1) ∧ twice q (v + 1) (cls b 0 (v + 1)) a = s ↔ sd_cut b q (v + 1) s ≤ a ∧ a < sd_cut b q (v + 1) s + sd_len b q (v + 1) s
  obtain rfl := Nat.lt_one_iff.1 this
  --> this : 0 < sd_nc q 0 (v + 1)
  --> ⊢ ((sd_len b q (v + 1) 0 ≤ 1 ∨ sd_len b q (v + 1) 0 ≤ sd_len b q (v + 1) 0) ∨ sd_len b q (v + 1) 0 ≤ sd_len b q (v + 1) 1 ∨ sd_len b q (v + 1) 0 ≤ sd_len b q (v + 1) 2) ∧ sd_cut b q (v + 1) 0 + sd_len b q (v + 1) 0 ≤ sd_cut b q (v + 1) 3 ∧ ∀ (a : ℕ), … ∧ twice q (v + 1) (cls b 0 (v + 1)) a = 0 ↔ sd_cut b q (v + 1) 0 ≤ a ∧ a < sd_cut b q (v + 1) 0 + sd_len b q (v + 1) 0
  cases v <;> simp [twice, Nat.pair, sd_len, sd_cut, dim, cls]

attribute [local irreducible] sd_round in
theorem job (hb : cp_dim b 0 2 ≤ cp_dim b 0 3 ∧ cp_dim b 0 3 ≤ cp_dim b 0 0)
    (hW : ∀ {j}, j < sd_J k → ∀ {v w x y}, Fx q 1 (sd_fix k b (sd_up q) j v w x y) (level k b j v w x y)) (h : sd_run k b q = 1) (hq : q < 8) (hj : j < sd_J k) :
    Job k b j q (double (twin q (chain k b j))) (twins b q j) := by
  unfold sd_run at h
  extract_lets -underBinder u A n n2 n3 R nr C _ _ W arm' ring' M L N Q G D dot B H K side' ok at h
  --> u A n n2 n3 R nr C : ℕ;  W : ℕ → ℕ → ℕ → ℕ → ℕ → ℕ;  arm' ring' : ℕ → ℕ → ℕ → ℕ → ℕ → ℕ → ℕ
  --> M : ℕ → ℕ → ℕ → ℕ → ℕ → ℕ;  L N Q G D : ℕ → ℕ;  dot : ℕ → ℕ → ℕ → ℕ → ℕ;  B H : ℕ → ℕ → ℕ → ℕ
  --> K side' : ℕ → ℕ → ℕ → ℕ → ℕ;  ok : ℕ → ℕ → ℕ
  --> h : (if ∀ j < sd_J k, ∀ i < 3, sd_full q + i % 2 = 0 ∨ ok j i = 1 then 1 else 0) = 1
  have L0 := Nat.zero_lt_of_lt hj
  --> L0 : 0 < sd_J k
  replace hW {j} (hj : j < sd_J k) {v w x y} : Fx q 1 (W j v w x y) (twin q (level k b j) v w x y) := .ite (fun _ => ((hW hj).mul (hW hj)).round) (hW hj)
  have hA {j} (hj : j < sd_J k) i p x0 x1 x : Fx q 1 (arm' j i p x0 x1 x) (arm q (twin q (level k b j)) i p x0 x1 x) := .ite (fun _ => hW hj) ((hW hj).mul (hW hj)).round
  have hR {j} (hj : j < sd_J k) i x : Fx q 1 (ring' j i (x 0) (x 1) (x 2) (x 3)) (ring q (twin q (level k b j)) i x) := ((hA hj ..).mul (hA hj ..)).round
  have hM {j} (hj : j < sd_J k) i p y x : Fx q 1 (M j i p y x) (link q (twin q (level k b j)) i p y x) := ((hW hj).mul (.ite (fun _ => hW hj) (hW hj))).round
  have sum i t (F : (Fin 4 → ℕ) → ℝ) := sum_four (box b q 0 i t) F
  --> sum : ∀ (i t : ℕ) (F : (Fin 4 → ℕ) → ℝ), ∑ x ∈ Fintype.piFinset (box b q 0 i t), F x = ∑ a ∈ box b q 0 i t 0, ∑ b_1 ∈ box b q 0 i t 1, ∑ c ∈ box b q 0 i t 2, ∑ d ∈ box b q 0 i t 3, F ![a, b_1, c, d]
  simp only [(ln_spec hb _ _ _ _).2.2, sum_Ico_eq_sum_range, Nat.add_sub_cancel_left, Fin.coe_ofNat_eq_mod, Nat.reduceMod] at sum
  --> sum : ∀ (i t : ℕ) (F : (Fin 4 → ℕ) → ℝ), … = ∑ x ∈ range (sd_ln b q i t 0), ∑ x_1 ∈ range (sd_ln b q i t 1), ∑ x_2 ∈ range (sd_ln b q i t 2), ∑ x_3 ∈ range (sd_ln b q i t 3), F ![sd_lo b q i t 0 + x, sd_lo b q i t 1 + x_1, sd_lo b q i t 2 + x_2, sd_lo b q i t 3 + x_3]
  have ty : (∀ i < 3, ∀ p < 2, sd_ty q i p = sd_ty q i 0) ∧ sd_nc q 0 (sd_ty q 2 3) = 1 ∧ sd_ty q 2 3 ≠ 0 := by clear * - hq; revert q; /-> ⊢ ∀ {q : ℕ}, q < 8 → … -/ decide
  have hG r y0 y1 y2 y3 (hr : r < nr) (h0 : y0 < n) (h1 : y1 < n) (h2 : y2 < n2) (h3 : y3 < n3) (h4 : y2 * n3 + y3 < n2 * n3) :
      Fx q 1 (G (((r * n + y0) * n + y1) * (n2 * n3) + (y2 * n3 + y3))) (side q (twin q (level k b 0)) (min r 1) (box b q 0 (min r 1) (r - 1)) ![y0, y1, y2, y3]) := by
    obtain ⟨g0, g1, g2, g3⟩ : y0 < R ∧ y1 < R ∧ y2 < R ∧ y3 < R := by simp only [R, lt_max_iff, h0, h1, h2, h3, true_or, or_true, and_self]
    have le p (hp : p < 2) : sd_ln b q (min r 1) (r - 1) p ≤ A := by
      refine (ln_spec hb _ _ _ ⟨p, by omega⟩).1.trans ?_
      --> ⊢ sd_max b q (sd_ty q (min r 1) ↑⟨p, ⋯⟩) ≤ A
      rw [ty.1 _ (by omega) p hp]
      --> ⊢ sd_max b q (sd_ty q (min r 1) 0) ≤ A
      cases r <;> simp [A, sd_max, sd_len, sd_cut, (ty_zero q 0).not_gt]
    have hL z y (X : ℕ → ℕ) p (hz : z % nr = r ∧ z / nr = p) (hy : y < R) (hp : p < 2) : ∑ x ∈ range A, L ((z * R + y) * A + x) * X x =
        ∑ x ∈ range (sd_ln b q (min r 1) (r - 1) p), M 0 (min r 1) p y (sd_lo b q (min r 1) (r - 1) p + x) * X x := by
      rw [← inter_eq_right.2 (range_mono (le p hp)), ← sum_ite_mem]
      --> ⊢ … = ∑ i ∈ range A, if i ∈ … then M 0 (min r 1) p y (sd_lo b q (min r 1) (r - 1) p + i) * X i else 0
      refine sum_congr rfl fun x hx => ?_
      --> x : ℕ;  hx : x ∈ range A
      --> ⊢ L ((z * R + y) * A + x) * X x = if x ∈ … then M 0 (min r 1) p y (sd_lo b q (min r 1) (r - 1) p + x) * X x else 0
      simp only [L, div_eq, Nat.mul_add_mod_of_lt, hy, mem_range.1 hx, hz, ite_zero_mul, mem_range]
    have z0 := And.intro (Nat.mod_eq_of_lt hr) (Nat.div_eq_of_lt hr)
    --> z0 : r % nr = r ∧ r / nr = 0
    have z1 : (nr + r) % nr = r ∧ (nr + r) / nr = 1 := by simpa [Nat.add_div_left _ (Nat.zero_lt_of_lt hr)] using z0
    simp only [G, div_eq, Nat.mul_add_mod_of_lt, h0, h1, h4]
    --> ⊢ Fx q 1 (sd_round u (∑ x ∈ range A, L ((r * R + y0) * A + x) * Q (((r * n + y1) * (n2 * n3) + (y2 * n3 + y3)) * A + x))) …
    rw [hL _ _ _ 0 z0 g0 two_pos, side, sum]
    refine .round (.sum fun x0 l0 => ?_)
    --> x0 : ℕ;  l0 : x0 < sd_ln b q (min r 1) (r - 1) 0  ⊢ (long)
    have a0 := l0.trans_le (le 0 two_pos)
    --> a0 : x0 < A  ⊢ (long)
    simp only [Q, div_eq, Nat.mul_add_mod_of_lt, a0, h1, h3, h4, Fin.prod_univ_four, mul_assoc (link ..), mul_left_comm (ring ..), ← mul_sum _ _ (link _ _ _ (0 : Fin 4) ..),
      Matrix.cons_val]
    rw [hL _ _ _ 1 z1 g1 one_lt_two]
    refine (hM L0 ..).mul (.round (.sum fun x1 l1 => ?_))
    --> x1 : ℕ;  l1 : x1 < sd_ln b q (min r 1) (r - 1) 1  ⊢ (long)
    simp only [N, div_eq, Nat.mul_add_mod_of_lt, a0, l1.trans_le (le 1 one_lt_two), g2, g3, z0, z1, l0, l1, and_self, reduceIte]
    refine ((hM L0 ..).mul (.round (.mul (.round (.sum fun _ _ => (hM L0 ..).mul (hA L0 ..))) (.round (.sum fun _ _ => (hM L0 ..).mul (hA L0 ..)))))).congr ?_
    simp only [sum_mul_sum, mul_sum _ _ (link ..)]
    refine sum_congr rfl fun _ _ => sum_congr rfl fun _ _ => congrArg _ ((mul_mul_mul_comm ..).trans ?_)
    --> x✝² : x✝³ ∈ range (sd_ln b q (min r 1) (r - 1) 2);  x✝ : x✝¹ ∈ range (sd_ln b q (min r 1) (r - 1) 3)
    --> ⊢ (long)
    exact mul_assoc .. |>.trans (congrArg _ (mul_comm ..))
  have hB t r s (hr : r < nr) (hs : s ≤ r) (le : s ≤ sd_full q * r ∧ 0 < sd_full q + r) : Fx q 2 (B t r s) (amp k b q 0 (min r 1) (min s 1) t (r - 1) (s - 1)) := by
    rw [amp, strip, sum, show B t r s = _ from if_pos le]
    refine .sum fun y0 h0 => .sum fun y1 h1 => ?_
    --> y0 : ℕ;  h0 : y0 < sd_ln b q 2 t 0;  y1 : ℕ;  h1 : y1 < sd_ln b q 2 t 1  ⊢ (long)
    rw [show sd_ln b q 2 t 3 = n3 by simp [sd_ln, sd_len, sd_digit, ty, Nat.mod_one, n3, sd_cut], sum_div_mod,
      show sd_lo b q 2 t 3 = 0 from if_pos (by rw [sd_digit, ty.2.1, Nat.mod_one])]
    refine .sum fun z hz => ?_
    --> z : ℕ;  hz : z < sd_ln b q 2 t 2 * n3  ⊢ (long)
    have lt p {y} (h : y < _) := (Nat.add_lt_add_left h _).trans_le (ln_spec hb q 2 t p).2.1
    --> lt : ∀ (p : Fin 4) {y : ℕ}, y < sd_ln b q 2 t ↑p → sd_lo b q 2 t ↑p + y < sd_cut b q (sd_ty q 2 ↑p) 3
    --> ⊢ (long)
    have h1 : sd_lo b q 2 t 1 + y1 < n := (lt 1 h1).trans_eq (congrArg (sd_cut b q · 3) (ty.1 2 (by decide) 1 one_lt_two))
    have h2 : sd_lo b q 2 t 2 + z / n3 < n2 := lt 2 (Nat.div_lt_of_lt_mul (hz.trans_eq (mul_comm ..)))
    have h3 := z.mod_lt (Nat.pos_of_lt_mul_left hz)
    --> h3 : z % n3 < n3  ⊢ (long)
    have h4 := (Nat.add_lt_add_left h3 _).trans_le ((Nat.succ_mul ..).symm.trans_le (Nat.mul_le_mul_right n3 h2))
    --> h4 : (sd_lo b q 2 t 2 + z / n3) * n3 + z % n3 < n2 * n3  ⊢ (long)
    have e x : x + sd_lo b q 2 t 2 * n3 + z = x + ((sd_lo b q 2 t 2 + z / n3) * n3 + z % n3) := by simp only [add_mul, add_assoc, Nat.div_add_mod']
    simp only [e, D, div_eq, Nat.mul_add_mod_of_lt, h1, h3, h4, zero_mul, zero_add]
    exact (hR L0 2 ![_, _, _, _]).mul ((hG _ _ _ _ _ hr (lt 0 h0) h1 h2 h3 h4).mul (hG _ _ _ _ _ (hs.trans_lt hr) (lt 0 h0) h1 h2 h3 h4)).round
  intro i hi full
  --> i : ℕ;  hi : i < 3;  full : sd_full q + i % 2 ≠ 0
  --> ⊢ if q % 4 = 1 then sd_val k b j q i ^ 2 ≤ moment q (double (twin q (chain k b j))) i (twins b q j) else moment q (double (twin q (chain k b j))) i (twins b q j) ≤ sd_val k b j q i ^ 2
  replace h := one_ne_zero.ite_eq_left_iff.1 (one_ne_zero.ite_eq_left_iff.1 h j hj i hi |>.resolve_left full)
  have dec {j i r} (hi : i < 2) (h : r < sd_place q j i 4) : min (i + r) 1 = i ∧ i + r - 1 = r ∧ i + r ≤ sd_place q j 1 4 := by
    have := @place_zero q j
    --> this : sd_place q j 0 4 = 1
    interval_cases i <;> omega
  have hi : (i + 1) / 2 < 2 ∧ i / 2 < 2 ∧ (sd_full q = 1 ∨ (i + 1) / 2 = 1 ∧ i / 2 = 0) := by unfold sd_full at full ⊢; /-> full : 1 - (q + 1) % 4 / 2 + i % 2 ≠ 0  ⊢ (i + 1) / 2 < 2 ∧ i / 2 < 2 ∧ (1 - (q + 1) % 4 / 2 = 1 ∨ (i + 1) / 2 = 1 ∧ i / 2 = 0) -/ omega
  rw [moment_double]
  --> ⊢ if q % 4 = 1 then sd_val k b j q i ^ 2 ≤ ∑ t ∈ range (sd_place q j 2 4), ∑ r ∈ range (sd_place q j ((i + 1) / 2) 4), ∑ s ∈ range (sd_place q j (i / 2) 4), amp k b q j ((i + 1) / 2) (i / 2) t r s ^ 2 else ∑ t ∈ range (sd_place q j 2 4), ∑ r ∈ range (sd_place q j ((i + 1) / 2) 4), ∑ s ∈ range (sd_place q j (i / 2) 4), amp k b q j ((i + 1) / 2) (i / 2) t r s ^ 2 ≤ sd_val k b j q i ^ 2
  generalize (i + 1) / 2 = i1, i / 2 = i2 at h hi ⊢
  --> i1 i2 : ℕ
  --> h : if q % 4 = 1 then sd_val k b j q i ^ 2 ≤ ∑ t ∈ range (sd_place q j 2 4), ∑ r ∈ range (sd_place q j i1 4), ∑ s ∈ range (sd_place q j i2 4), (↑(sd_run.X q u B H side' j t (i1 + r) (i2 + s)) / 268435456) ^ 2 else ∑ t ∈ range (sd_place q j 2 4), ∑ r ∈ range (sd_place q j i1 4), ∑ s ∈ range (sd_place q j i2 4), (↑(sd_run.X q u B H side' j t (i1 + r) (i2 + s)) / 268435456) ^ 2 ≤ sd_val k b j q i ^ 2
  --> hi : i1 < 2 ∧ i2 < 2 ∧ (sd_full q = 1 ∨ i1 = 1 ∧ i2 = 0)
  --> ⊢ if q % 4 = 1 then sd_val k b j q i ^ 2 ≤ ∑ t ∈ range (sd_place q j 2 4), ∑ r ∈ range (sd_place q j i1 4), ∑ s ∈ range (sd_place q j i2 4), amp k b q j i1 i2 t r s ^ 2 else ∑ t ∈ range (sd_place q j 2 4), ∑ r ∈ range (sd_place q j i1 4), ∑ s ∈ range (sd_place q j i2 4), amp k b q j i1 i2 t r s ^ 2 ≤ sd_val k b j q i ^ 2
  have X t r s (ht : t < sd_place q j 2 4) (hr : r < sd_place q j i1 4) (hs : s < sd_place q j i2 4) :
      Fx q 1 (sd_run.X q u B H side' j t (i1 + r) (i2 + s)) (amp k b q j i1 i2 t r s) := by
    clear h
    induction j generalizing t r s with (have d1 := dec hi.1 hr; have d2 := dec hi.2.1 hs; rw [sd_run.X, if_pos (by omega)]; refine .round ?_)
    | zero =>
      --> hj : 0 < sd_J k;  ht : t < sd_place q 0 2 4;  hr : r < sd_place q 0 i1 4;  hs : s < sd_place q 0 i2 4
      --> d1 : min (i1 + r) 1 = i1 ∧ i1 + r - 1 = r ∧ i1 + r ≤ sd_place q 0 1 4
      --> d2 : min (i2 + s) 1 = i2 ∧ i2 + s - 1 = s ∧ i2 + s ≤ sd_place q 0 1 4  ⊢ (long)
      have := hB t (max (i1 + r) (i2 + s)) (min (i1 + r) (i2 + s)) (by omega) min_le_max ⟨hi.2.2.elim (by simp [·]) (by omega), by omega⟩
      --> this : Fx q 2 (B t (max (i1 + r) (i2 + s)) (min (i1 + r) (i2 + s))) (amp k b q 0 (min (max (i1 + r) (i2 + s)) 1) (min (min (i1 + r) (i2 + s)) 1) t (max (i1 + r) (i2 + s) - 1) (min (i1 + r) (i2 + s) - 1))
      --> ⊢ (long)
      obtain h | h := le_total (i2 + s) (i1 + r) <;> refine this.congr ?_ <;> simp only [h, max_eq_left, max_eq_right, min_eq_left, min_eq_right, d1, d2]
      --> h : i1 + r ≤ i2 + s  ⊢ amp k b q 0 i2 i1 t s r = amp k b q 0 i1 i2 t r s
      exact sum_congr rfl fun _ _ => congrArg _ (mul_comm ..)
    | succ j ih =>
      --> ih : j < sd_J k → ∀ (t r s : ℕ), t < sd_place q j 2 4 → r < sd_place q j i1 4 → s < sd_place q j i2 4 → Fx q 1 (sd_run.X q u B H side' j t (i1 + r) (i2 + s)) (amp k b q j i1 i2 t r s)
      --> hj : j + 1 < sd_J k;  ht : t < sd_place q (j + 1) 2 4;  hr : r < sd_place q (j + 1) i1 4
      --> hs : s < sd_place q (j + 1) i2 4
      --> d1 : min (i1 + r) 1 = i1 ∧ i1 + r - 1 = r ∧ i1 + r ≤ sd_place q (j + 1) 1 4
      --> d2 : min (i2 + s) 1 = i2 ∧ i2 + s - 1 = s ∧ i2 + s ≤ sd_place q (j + 1) 1 4  ⊢ (long)
      simp only [amp_succ, strip, side, Fintype.piFinset_singleton, sum_singleton, mul_assoc (ring q _ 2 _), mul_assoc (ring q _ i1 _ * _), ← mul_sum]
      have E {i t c} (h : c < sd_place q j i 4) p : sd_digit q (j + 1) i t p + sd_digit q j i c p = sd_spin q j i (t * sd_place q j i 4 + c) p := by
        rw [sd_spin, div_eq h, Nat.mul_add_mod_of_lt h]
      have hK i c e : Fx q 1 (K j i c e) (ring q (twin q (level k b (j + 1))) i (sd_spin q j i e ·) *
          ∏ p : Fin 4, link q (twin q (level k b (j + 1))) i p (sd_spin q j 2 c p) (sd_spin q j i e p)) := by
        simp only [Fin.prod_univ_four, ← mul_assoc]
        --> ⊢ Fx q 1 (K j i c e) (… * link q (twin q (level k b (j + 1))) i (↑0) (sd_spin q j 2 c ↑0) (sd_spin q j i e ↑0) * link q (twin q (level k b (j + 1))) i (↑1) (sd_spin q j 2 c ↑1) (sd_spin q j i e ↑1) * link q (twin q (level k b (j + 1))) i (↑2) (sd_spin q j 2 c ↑2) (sd_spin q j i e ↑2) * link q (twin q (level k b (j + 1))) i (↑3) (sd_spin q j 2 c ↑3) (sd_spin q j i e ↑3))
        iterate 4 refine .round (.mul ?_ (hM hj ..))
        --> ⊢ Fx q 1 (H j i e) (ring q (twin q (level k b (j + 1))) i fun x => sd_spin q j i e ↑x)
        exact hR hj i (sd_spin q j i e ·)
      simp only [side', d1, d2, if_neg j.succ_ne_zero, Nat.add_sub_cancel]
      refine .sum fun c hc => .mul ?_ (.round (.sum fun v hv => .mul ?_ (.round (.sum fun w hw => .mul ?_ (ih (by omega) c v w hc hv hw)))))
      --> c : ℕ;  hc : c < sd_place q j 2 4
      --> ⊢ Fx q 1 (H j 2 (t * sd_place q j 2 4 + c)) (ring q (twin q (level k b (j + 1))) 2 fun i => sd_digit q (j + 1) 2 t ↑i + sd_digit q j 2 c ↑i)
      · simp only [E hc]; /-> ⊢ Fx q 1 (H j 2 (t * sd_place q j 2 4 + c)) (ring q (twin q (level k b (j + 1))) 2 fun i => sd_spin q j 2 (t * sd_place q j 2 4 + c) ↑i) -/ exact hR hj 2 (sd_spin q j 2 _ ·)
      --> c : ℕ;  hc : c < sd_place q j 2 4;  v : ℕ;  hv : v < sd_place q j i1 4
      --> ⊢ Fx q 1 (K j i1 (t * sd_place q j 2 4 + c) (r * sd_place q j i1 4 + v)) ((ring q (twin q (level k b (j + 1))) i1 fun i => sd_digit q (j + 1) i1 r ↑i + sd_digit q j i1 v ↑i) * ∏ x, link q (twin q (level k b (j + 1))) i1 (↑x) (sd_digit q (j + 1) 2 t ↑x + sd_digit q j 2 c ↑x) (sd_digit q (j + 1) i1 r ↑x + sd_digit q j i1 v ↑x))
      · simp only [E hc, E hv, hK]
      --> c : ℕ;  hc : c < sd_place q j 2 4;  v : ℕ;  hv : v < sd_place q j i1 4;  w : ℕ
      --> hw : w < sd_place q j i2 4
      --> ⊢ Fx q 1 (K j i2 (t * sd_place q j 2 4 + c) (s * sd_place q j i2 4 + w)) ((ring q (twin q (level k b (j + 1))) i2 fun i => sd_digit q (j + 1) i2 s ↑i + sd_digit q j i2 w ↑i) * ∏ x, link q (twin q (level k b (j + 1))) i2 (↑x) (sd_digit q (j + 1) 2 t ↑x + sd_digit q j 2 c ↑x) (sd_digit q (j + 1) i2 s ↑x + sd_digit q j i2 w ↑x))
      · simp only [E hc, E hw, hK]
  simp only [← mem_range] at X
  --> X : ∀ (t r s : ℕ), t ∈ range (sd_place q j 2 4) → r ∈ range (sd_place q j i1 4) → s ∈ range (sd_place q j i2 4) → …
  split_ifs at h ⊢ with e
  --> e : q % 4 = 1
  --> h : sd_val k b j q i ^ 2 ≤ ∑ t ∈ range (sd_place q j 2 4), ∑ r ∈ range (sd_place q j i1 4), ∑ s ∈ range (sd_place q j i2 4), (↑(sd_run.X q u B H side' j t (i1 + r) (i2 + s)) / 268435456) ^ 2
  --> ⊢ sd_val k b j q i ^ 2 ≤ ∑ t ∈ range (sd_place q j 2 4), ∑ r ∈ range (sd_place q j i1 4), ∑ s ∈ range (sd_place q j i2 4), amp k b q j i1 i2 t r s ^ 2
  · refine h.trans ?_
    --> ⊢ ∑ t ∈ range (sd_place q j 2 4), ∑ r ∈ range (sd_place q j i1 4), ∑ s ∈ range (sd_place q j i2 4), (↑(sd_run.X q u B H side' j t (i1 + r) (i2 + s)) / 268435456) ^ 2 ≤ …
    gcongr with t ht r hr s hs
    --> t : ℕ;  ht : t ∈ range (sd_place q j 2 4);  r : ℕ;  hr : r ∈ range (sd_place q j i1 4);  s : ℕ
    --> hs : s ∈ range (sd_place q j i2 4)
    --> ⊢ ↑(sd_run.X q u B H side' j t (i1 + r) (i2 + s)) / 268435456 ≤ amp k b q j i1 i2 t r s
    linarith only [(X t r s ht hr hs).2.1 e]
  --> e : ¬q % 4 = 1
  --> h : ∑ t ∈ range (sd_place q j 2 4), ∑ r ∈ range (sd_place q j i1 4), ∑ s ∈ range (sd_place q j i2 4), (↑(sd_run.X q u B H side' j t (i1 + r) (i2 + s)) / 268435456) ^ 2 ≤ sd_val k b j q i ^ 2
  --> ⊢ ∑ t ∈ range (sd_place q j 2 4), ∑ r ∈ range (sd_place q j i1 4), ∑ s ∈ range (sd_place q j i2 4), amp k b q j i1 i2 t r s ^ 2 ≤ sd_val k b j q i ^ 2
  · refine h.trans' (sum_le_sum fun t ht => sum_le_sum fun r hr => sum_le_sum fun s hs => pow_le_pow_left₀ (X t r s ht hr hs).1 ?_ 2)
    --> t : ℕ;  ht : t ∈ range (sd_place q j 2 4);  r : ℕ;  hr : r ∈ range (sd_place q j i1 4);  s : ℕ
    --> hs : s ∈ range (sd_place q j i2 4)
    --> ⊢ amp k b q j i1 i2 t r s ≤ ↑(sd_run.X q u B H side' j t (i1 + r) (i2 + s)) / 268435456
    linarith only [(X t r s ht hr hs).2.2 e]

end BC.Seed
end

section -- BC.Seed.Main
namespace BC.Seed

open Real Finset Numerics
open Mix (cap)

variable {k c d a n u : ℕ}

noncomputable abbrev tilted (k c u : ℕ) := (cap k c).tilt (u * cp_t k)

theorem torus_eq {l : ℕ} (hu : u < 2) (hm : l % cp_np = k) (hl : l / cp_np = u * (c / cp_nb + 1)) :
    torus (double (chain l (c % cp_nb) (c / cp_nb))) (pairs (c % cp_nb) (c / cp_nb)) (c / cp_nb % 2) ((c / cp_nb + 1) % 2) a n =
      (tilted k c u).slab (tilted k c u) a n * exp (-(a * n) * ∑ i ∈ range (c / cp_nb + 1), sd_f l (c % cp_nb) i) := by
  obtain ⟨h, ht⟩ : (l / cp_np = 0 ∨ c / cp_nb < l / cp_np) ∧ tilt l (c / cp_nb) = u * cp_t k / 2 := by interval_cases u <;> simp [tilt, hl, hm]
  obtain ⟨P, Q, h0, h2, h1⟩ := gauge (b := c % cp_nb) h
  --> P Q : ℕ → ℝ
  --> h0 : ∀ x < cp_dim (c % cp_nb) (c / cp_nb) 0, ∀ y < cp_dim (c % cp_nb) (c / cp_nb) 0, chain l (c % cp_nb) (c / cp_nb) (c / cp_nb % 2) (c / cp_nb % 2) x y = rexp (-P x - P y) * cp_rec (l % cp_np) (c % cp_nb) (c / cp_nb) 0 x y
  --> h2 : ∀ x < cp_dim (c % cp_nb) (c / cp_nb) 1, ∀ y < cp_dim (c % cp_nb) (c / cp_nb) 1, chain l (c % cp_nb) (c / cp_nb) ((c / cp_nb + 1) % 2) ((c / cp_nb + 1) % 2) x y = rexp (-Q x - Q y) * cp_rec (l % cp_np) (c % cp_nb) (c / cp_nb) 2 x y
  generalize ∑ i ∈ _, sd_f l _ i = f at *
  --> f : ℝ
  --> h1 : ∀ x < cp_dim (c % cp_nb) (c / cp_nb) 0, ∀ y < cp_dim (c % cp_nb) (c / cp_nb) 1, ∀ (z : ℝ), z = chain l (c % cp_nb) (c / cp_nb) (c / cp_nb % 2) ((c / cp_nb + 1) % 2) x y ∨ z = chain l (c % cp_nb) (c / cp_nb) ((c / cp_nb + 1) % 2) (c / cp_nb % 2) y x → z = rexp (P x + Q y + tilt l (c / cp_nb) * ↑(cp_sp (c % cp_nb) (c / cp_nb) x) - f / 4) * cp_rec (l % cp_np) (c % cp_nb) (c / cp_nb) 1 x y
  --> ⊢ … = … * rexp (-(↑a * ↑n) * f)
  simp only [hm, ht] at h0 h1 h2
  --> h0 : ∀ x < cp_dim (c % cp_nb) (c / cp_nb) 0, ∀ y < cp_dim (c % cp_nb) (c / cp_nb) 0, … = rexp (-P x - P y) * cp_rec k (c % cp_nb) (c / cp_nb) 0 x y
  --> h1 : ∀ x < cp_dim (c % cp_nb) (c / cp_nb) 0, ∀ y < cp_dim (c % cp_nb) (c / cp_nb) 1, ∀ (z : ℝ), … → z = rexp (P x + Q y + ↑u * cp_t k / 2 * ↑(cp_sp (c % cp_nb) (c / cp_nb) x) - f / 4) * cp_rec k (c % cp_nb) (c / cp_nb) 1 x y
  --> h2 : ∀ x < cp_dim (c % cp_nb) (c / cp_nb) 1, ∀ y < cp_dim (c % cp_nb) (c / cp_nb) 1, … = rexp (-Q x - Q y) * cp_rec k (c % cp_nb) (c / cp_nb) 2 x y
  replace h0 (x y : Fin (cp_q c 0)) := h0 x x.2 y y.2
  --> h0 : ∀ (x y : Fin (cp_q c 0)), chain l (c % cp_nb) (c / cp_nb) (c / cp_nb % 2) (c / cp_nb % 2) ↑x ↑y = rexp (-P ↑x - P ↑y) * cp_rec k (c % cp_nb) (c / cp_nb) 0 ↑x ↑y
  replace h1 (x : Fin (cp_q c 0)) (y : Fin (cp_q c 1)) := h1 x x.2 y y.2 _ (.inl rfl)
  --> h1 : ∀ (x : Fin (cp_q c 0)) (y : Fin (cp_q c 1)), chain l (c % cp_nb) (c / cp_nb) (c / cp_nb % 2) ((c / cp_nb + 1) % 2) ↑x ↑y = rexp (P ↑x + Q ↑y + ↑u * cp_t k / 2 * ↑(cp_sp (c % cp_nb) (c / cp_nb) ↑x) - f / 4) * cp_rec k (c % cp_nb) (c / cp_nb) 1 ↑x ↑y
  replace h2 (x y : Fin (cp_q c 1)) := h2 x x.2 y y.2
  --> h2 : ∀ (x y : Fin (cp_q c 1)), chain l (c % cp_nb) (c / cp_nb) ((c / cp_nb + 1) % 2) ((c / cp_nb + 1) % 2) ↑x ↑y = rexp (-Q ↑x - Q ↑y) * cp_rec k (c % cp_nb) (c / cp_nb) 2 ↑x ↑y
  have ne : (c / cp_nb + 1) % 2 ≠ c / cp_nb % 2 ∧ (c / cp_nb + 1) % 2 < 2 := by omega
  have m0 {x y} : (x, y) ∈ pairs (c % cp_nb) (c / cp_nb) (c / cp_nb % 2) ↔ (x < cp_q c 0 ∧ y < cp_q c 0) ∧ cp_spin c y = cp_spin c x := by
    simp only [pairs, dim, cls, reduceIte, mem_filter, mem_product, mem_range]; /-> ⊢ (x < cp_dim (c % cp_nb) (c / cp_nb) 0 ∧ y < cp_dim (c % cp_nb) (c / cp_nb) 0) ∧ cp_sp (c % cp_nb) (c / cp_nb) y = cp_sp (c % cp_nb) (c / cp_nb) x ↔ … -/ rfl
  have m1 {x y} : (x, y) ∈ pairs (c % cp_nb) (c / cp_nb) ((c / cp_nb + 1) % 2) ↔ x < cp_q c 1 ∧ y < cp_q c 1 := by
    simp only [pairs, dim, cls, ne, reduceIte, filter_true, mem_product, mem_range]; /-> ⊢ x < cp_dim (c % cp_nb) (c / cp_nb) 1 ∧ y < cp_dim (c % cp_nb) (c / cp_nb) 1 ↔ x < cp_q c 1 ∧ y < cp_q c 1 -/ rfl
  refine (congrFun₂ (Mix.Zc_embed (e := fun x => ⟨_, m0.2 ⟨⟨x.1.1.2, x.1.2.2⟩, congrArg Fin.val x.2.symm⟩⟩) (f := fun x => ⟨_, m1.2 ⟨x.1.2, x.2.2⟩⟩)
    (I := {x : _ × _ // (tilted k c u).spin x.1 = (tilted k c u).spin x.2}) (J := Fin (cp_q c 1) × Fin (cp_q c 1))
    (fun x y h => Subtype.ext (Fin.val_injective.prodMap Fin.val_injective (Subtype.mk.inj h))) (fun x y h => Fin.val_injective.prodMap Fin.val_injective (Subtype.mk.inj h))
    fun s t h => have s := m0.1 s.2; have t := m1.1 t.2
      (h ⟨⟨⟨(⟨_, s.1.1⟩, ⟨_, s.1.2⟩), Fin.ext s.2.symm⟩, rfl⟩, (⟨_, t.1⟩, ⟨_, t.2⟩), rfl⟩).elim) a n).trans ?_
  let g x := P x + u * cp_t k / 2 * cp_spin c x
  rw [Mix.Cap.slab, ← Row.Zc_gauge (g₀ := fun x => exp (-g x.1.1 - g x.1.2)) (g₁ := fun x => exp (g x.1.1 + g x.1.2 - f / 2))
    (S := {x : _ × _ // (tilted k c u).spin x.1 = (tilted k c u).spin x.2}) (T := Fin _ × Fin _) (g₂ := fun x => exp (-Q x.1 - Q x.2)) (g₃ := fun x => exp (Q x.1 + Q x.2))]
  · congr 1 <;> ext x y <;>
      simp only [double, h0, h1, h2, tilted, cap, Mix.Cap.tilt, cp_Y, g, cp_spin, Nat.reduceEqDiff, reduceIte] <;>
      simp only [exp_add, exp_sub, exp_neg, mul_add, show f / 2 = f / 4 + f / 4 by ring] <;> field
  --> ⊢ ∀ (s : { x // (tilted k c u).spin x.1 = (tilted k c u).spin x.2 }) (t : Fin (cp_q c 1) × Fin (cp_q c 1)), (rexp (-g ↑(↑s).1 - g ↑(↑s).2) * rexp (g ↑(↑s).1 + g ↑(↑s).2 - f / 2) * (rexp (-Q ↑t.1 - Q ↑t.2) * rexp (Q ↑t.1 + Q ↑t.2))) ^ 2 = rexp (-f)
  · exact fun _ _ => by simp only [sq, ← exp_add]; /-> x✝¹ : { x // (tilted k c u).spin x.1 = (tilted k c u).spin x.2 };  x✝ : Fin (cp_q c 1) × Fin (cp_q c 1)  ⊢ rexp (-g ↑(↑x✝¹).1 - g ↑(↑x✝¹).2 + (g ↑(↑x✝¹).1 + g ↑(↑x✝¹).2 - f / 2) + (-Q ↑x✝.1 - Q ↑x✝.2 + (Q ↑x✝.1 + Q ↑x✝.2)) + (-g ↑(↑x✝¹).1 - g ↑(↑x✝¹).2 + (g ↑(↑x✝¹).1 + g ↑(↑x✝¹).2 - f / 2) + (-Q ↑x✝.1 - Q ↑x✝.2 + (Q ↑x✝.1 + Q ↑x✝.2)))) = rexp (-f) -/ exact congrArg exp (by ring)

theorem tilted_zero : tilted k c 0 = cap k c := by simp [tilted, Mix.Cap.tilt]

theorem slab_powerSum (F : Mix.Num.Facts) (hk : k < cp_nn) (hc : c < cp_nc) (f : ℝ) : IsPowerSum fun n => (cap k c).slab (cap k c) a n * exp (-(a * n) * f) := by
  have o v (h : v < 3) : Fin (cp_q c v) := ⟨0, Mix.dim_pos F _ _ v h⟩
  have p w {m n} (x : Fin m) (y : Fin n) := Mix.Y_pos k c w x y
  --> p : ∀ (w : ℕ) {m n : ℕ} (x : Fin m) (y : Fin n), 0 < cp_Y k c w ↑x ↑y
  have s0 := Mix.Y_psd F hk hc two_pos
  --> s0 : (Matrix.of fun x y => cp_Y k c (2 * 0) ↑x ↑y).PosSemidef
  have s1 := Mix.Y_psd F hk hc one_lt_two
  --> s1 : (Matrix.of fun x y => cp_Y k c (2 * 1) ↑x ↑y).PosSemidef
  obtain ⟨m, l, l0, h⟩ := (Mix.Cap.tori (C := cap k c) (D := cap k c) ⟨p 0, p 1, p 2⟩ ⟨p 0, p 1, p 2⟩ (o 0 three_pos) _ rfl (o 1 (by decide), o 1 (by decide)) s0 s0 s1 s1).right a
  --> m : ℕ;  l : Fin m → ℝ;  l0 : ∀ (i : Fin m), 0 ≤ l i
  --> h : ∀ (a_1 : ℕ), 0 < a_1 → (cap k c).slab (cap k c) a a_1 = ∑ i, l i ^ a_1
  refine ⟨m, (l · * exp (-(a * f))), fun i => mul_nonneg (l0 i) (exp_nonneg _), fun n hn => ?_⟩
  --> n : ℕ;  hn : 0 < n  ⊢ (fun n => …) n = ∑ i, (fun x => l x * rexp (-(↑a * f))) i ^ n
  simp only [h n hn, mul_pow, ← sum_mul, ← exp_nat_mul]
  --> ⊢ (∑ i, l i ^ n) * rexp (-(↑a * ↑n) * f) = (∑ i, l i ^ n) * rexp (↑n * -(↑a * f))
  exact congrArg (_ * exp ·) (by ring)

theorem slab_le (F : Mix.Num.Facts) (G : Tube.Num.Facts) (hk : k < cp_np) (hc : c < cp_nc) (hu : u < 2) (up : sd_idle k u = 0 ∨ u = 0 ∧ c / cp_nb < sd_need k cp_ni) {e : ℕ} (he : 2 ≤ e)
    (hd : d = 0 ∧ u = 0 ∧ k < cp_nn ∧ a = e ∧ n = 3 ∨ d = 1 ∧ a = 2 ∧ n = 2 * e) : (tilted k c u).slab (tilted k c u) a n ≤ exp (a * n * sd_tube k c u d e) := by
  rw [sd_tube]
  --> ⊢ … ≤ rexp (↑a * ↑n * (log (sd_sing (k + cp_np * (u * (c / cp_nb + 1))) (c % cp_nb) (c / cp_nb) d 2 ^ (2 * e) + sd_sing (k + cp_np * (u * (c / cp_nb + 1))) (c % cp_nb) (c / cp_nb) d 1 ^ (2 * e)) / ↑((3 + d) * e) + ∑ i ∈ range (c / cp_nb + 1), sd_f (k + cp_np * (u * (c / cp_nb + 1))) (c % cp_nb) i))
  generalize el : k + _ = l
  --> l : ℕ;  el : k + cp_np * (u * (c / cp_nb + 1)) = l
  --> ⊢ … ≤ rexp (↑a * ↑n * (log (sd_sing l (c % cp_nb) (c / cp_nb) d 2 ^ (2 * e) + sd_sing l (c % cp_nb) (c / cp_nb) d 1 ^ (2 * e)) / ↑((3 + d) * e) + ∑ i ∈ range (c / cp_nb + 1), sd_f l (c % cp_nb) i))
  obtain ⟨hl, hm⟩ := (Nat.div_mod_unique hk.pos).2 ⟨el, hk⟩
  --> hl : l / cp_np = u * (c / cp_nb + 1);  hm : l % cp_np = k
  have h a n := torus_eq (a := a) (n := n) hu hm hl
  --> h : ∀ (a n : ℕ), torus (double (chain l (c % cp_nb) (c / cp_nb))) (pairs (c % cp_nb) (c / cp_nb)) (c / cp_nb % 2) ((c / cp_nb + 1) % 2) a n = (tilted k c u).slab (tilted k c u) a n * rexp (-(↑a * ↑n) * ∑ i ∈ range (c / cp_nb + 1), sd_f l (c % cp_nb) i)
  have hj : c / cp_nb < sd_L := Nat.lt_succ_of_le (Nat.div_le_div_right (by omega))
  generalize c / cp_nb = j at *
  --> j : ℕ;  up : sd_idle k u = 0 ∨ u = 0 ∧ j < sd_need k cp_ni;  el : k + cp_np * (u * (j + 1)) = l
  --> hl : l / cp_np = u * (j + 1)
  --> h : ∀ (a n : ℕ), torus (double (chain l (c % cp_nb) j)) (pairs (c % cp_nb) j) (j % 2) ((j + 1) % 2) a n = … * rexp (-(↑a * ↑n) * ∑ i ∈ range (j + 1), sd_f l (c % cp_nb) i)
  --> hj : j < sd_L
  --> ⊢ … ≤ rexp (↑a * ↑n * (log (sd_sing l (c % cp_nb) j d 2 ^ (2 * e) + sd_sing l (c % cp_nb) j d 1 ^ (2 * e)) / ↑((3 + d) * e) + ∑ i ∈ range (j + 1), sd_f l (c % cp_nb) i))
  have hK : l < sd_K := (Nat.lt_mul_div_succ l hk.pos).trans_le (Nat.mul_le_mul_left _ (by interval_cases u <;> omega))
  obtain ⟨hj, hl, node⟩ : j < sd_J l ∧ (u = 0 → l = k) ∧ (l < cp_nn → u = 0) := by
    rw [sd_J, hl, hm, ← el]
    --> ⊢ (j < if k + cp_np * (u * (j + 1)) < cp_nn then sd_need (k + cp_np * (u * (j + 1))) cp_ni else if sd_idle k 1 = 1 then 0 else if u * (j + 1) = 0 then sd_L else u * (j + 1)) ∧ (u = 0 → k + cp_np * (u * (j + 1)) = k) ∧ (k + cp_np * (u * (j + 1)) < cp_nn → u = 0)
    clear * - hu hj up
    have : cp_nn ≤ cp_np * (j + 1) := (Nat.le_add_right ..).trans (Nat.le_mul_of_pos_right cp_np j.succ_pos)
    interval_cases u <;> grind [sd_idle]
  obtain ⟨h1, h2, hN, hq⟩ := (G.1 l hK _ (c.mod_lt F.1.2.2.1)).resolve_left hj.ne_zero
  --> h1 : cp_dim (c % cp_nb) 0 2 ≤ cp_dim (c % cp_nb) 0 3
  --> h2 : cp_dim (c % cp_nb) 0 3 ≤ cp_dim (c % cp_nb) 0 0
  --> hN : ∀ j < sd_J l, ∀ v < 4, ∀ w < 4, ∀ x < sd_size (c % cp_nb) j v, ∀ y < sd_size (c % cp_nb) j w, sd_N l (c % cp_nb) j v w x y < 68719476736
  --> hq : ∀ q < 8, q < 4 ∧ cp_nn ≤ l ∨ q = 7 ∧ sd_torus l (c % cp_nb) = 0 ∨ sd_run l (c % cp_nb) q = 1 ∧ ∀ j < sd_J l, sd_sing l (c % cp_nb) j (q / 4) 1 < sd_sing l (c % cp_nb) j (q / 4) 0
  have M := model (k := l) (fun _ _ _ _ => Mix.rec_symm _ _ _ _ _) (Mix.dim_pos F c j)
  --> M : Model (double (chain l (c % cp_nb) j)) (pairs (c % cp_nb) j)
  replace h a n (ha : 0 < a) := Eq.trans (a := torus (double (chain l (c % cp_nb) j)) (pairs (c % cp_nb) j) 0 1 a n) (by
    --> hd : d = 0 ∧ u = 0 ∧ k < cp_nn ∧ a✝ = e ∧ n✝ = 3 ∨ d = 1 ∧ a✝ = 2 ∧ n✝ = 2 * e;  ha : 0 < a
    --> ⊢ torus (double (chain l (c % cp_nb) j)) (pairs (c % cp_nb) j) 0 1 a n = torus (double (chain l (c % cp_nb) j)) (pairs (c % cp_nb) j) (j % 2) ((j + 1) % 2) a n
    obtain h | h := j.mod_two_eq_zero_or_one <;> rw [← Nat.mod_add_mod, h]
    --> h : j % 2 = 1  ⊢ … = torus (double (chain l (c % cp_nb) j)) (pairs (c % cp_nb) j) 1 ((1 + 1) % 2) a n
    exact (M.swap ha).symm) (h a n)
  --> h : ∀ (a n : ℕ), 0 < a → torus (double (chain l (c % cp_nb) j)) (pairs (c % cp_nb) j) 0 1 a n = …
  have J q (q8 : q < 8) e := job (q := q) ⟨h1, h2⟩ (fun hj v w x y => .ite (fun h => by
    --> he : 2 ≤ e✝;  hd : d = 0 ∧ u = 0 ∧ k < cp_nn ∧ a = e✝ ∧ n = 3 ∨ d = 1 ∧ a = 2 ∧ n = 2 * e✝;  q : ℕ
    --> q8 : q < 8;  e : ¬(q < 4 ∧ cp_nn ≤ l ∨ q = 7 ∧ sd_torus l (c % cp_nb) = 0);  hj : j✝ < sd_J l
    --> v w x y : ℕ;  h : x < sd_size (c % cp_nb) j✝ v ∧ y < sd_size (c % cp_nb) j✝ w
    --> ⊢ Fx q 1 (sd_N l (c % cp_nb) j✝ v w x y + 2 * sd_up q - 1) (sd_W l (c % cp_nb) j✝ v w x y)
    have lt {b j v x} (h : x < sd_size b j v) : v < 4 := by unfold sd_size at h; /-> h : x < if v < 2 then if j = 0 then cp_dim b 0 v else 3 else if v < 4 then 1 else 0 -/ split_ifs at h <;> omega
    replace hN := hN _ hj v (lt h.1) w (lt h.2) x h.1 y h.2
    --> hN : sd_N l (c % cp_nb) j✝ v w x y < 68719476736
    rw [sd_N, if_pos ⟨hj, h⟩] at hN ⊢
    --> hN : sd_floor 37 (sd_W l (c % cp_nb) j✝ v w x y * 268435456 + 0.5) 0 < 68719476736
    --> ⊢ Fx q 1 (sd_floor 37 (sd_W l (c % cp_nb) j✝ v w x y * 268435456 + 0.5) 0 + 2 * sd_up q - 1) (sd_W l (c % cp_nb) j✝ v w x y)
    exact .floor (ite_pos U_pos U_pos).le hN) (by simp [Fx])) ((or_assoc.2 (hq q q8)).resolve_left e).1 q8 hj
  --> J : ∀ q < 8, ¬(q < 4 ∧ cp_nn ≤ l ∨ q = 7 ∧ sd_torus l (c % cp_nb) = 0) → Job l (c % cp_nb) j q (double (twin q (chain l (c % cp_nb) j))) (twins (c % cp_nb) q j)
  have le := M.torus_le (d := d) (by omega) (fun q q7 e => (J q (by omega) (by clear * - q7 e hd hl; grind)).plain q7)
    (Nat.mul_div_cancel d four_pos ▸ ((or_assoc.2 (hq (d * 4) (by omega))).resolve_left (by clear * - hd hl; grind)).2 j hj) he
    fun t => ⟨?_, (J 7 (by decide) (by omega)).fold M⟩
  --> le : torus (double (chain l (c % cp_nb) j)) (pairs (c % cp_nb) j) 0 1 (if d = 0 then e else 2) (if d = 0 then 3 else 2 * e) ≤ sd_sing l (c % cp_nb) j d 2 ^ (2 * e) + sd_sing l (c % cp_nb) j d 1 ^ (2 * e)
  · rw [show ite (d = 0) e 2 = a by split <;> omega, show ite (d = 0) 3 _ = n by split <;> omega] at le
    --> le : torus (double (chain l (c % cp_nb) j)) (pairs (c % cp_nb) j) 0 1 a n ≤ …
    grw [show (3 + d) * e = a * n by grind, mul_add, Nat.cast_mul, mul_div_cancel₀ _ (mod_cast Nat.mul_ne_zero (by omega) (by omega)), exp_add, ← le_exp_log, ← le,
      ← mul_inv_le_iff₀ (exp_pos _), ← exp_neg, ← neg_mul, ← h a n (by omega)]
  --> t : sd_torus l (c % cp_nb) = 1
  --> ⊢ IsPowerSum (torus (double (chain l (c % cp_nb) j)) (pairs (c % cp_nb) j) 0 1 2)
  replace t := (one_ne_zero.ite_eq_left_iff.1 t).1
  --> t : l < cp_nn
  obtain rfl := node t
  --> hu : 0 < 2;  hd : d = 0 ∧ 0 = 0 ∧ k < cp_nn ∧ a = e ∧ n = 3 ∨ d = 1 ∧ a = 2 ∧ n = 2 * e
  --> up : sd_idle k 0 = 0 ∨ 0 = 0 ∧ j < sd_need k cp_ni;  el : k + cp_np * (0 * (j + 1)) = l
  --> hl✝ : l / cp_np = 0 * (j + 1);  hl : 0 = 0 → l = k;  node : l < cp_nn → 0 = 0
  --> h : ∀ (a n : ℕ), 0 < a → … = (tilted k c 0).slab (tilted k c 0) a n * …
  exact (slab_powerSum F (hl rfl ▸ t) hc _).congr fun n _ => by rw [h 2 n two_pos, tilted_zero]

theorem mix (F : Mix.Num.Facts) (G : Tube.Num.Facts) (H : Num.Facts) : Mix.Seeds := fun k hk u hu hn c hc => by
  --> ⊢ ((cap k c).tilt (↑u * cp_t k)).slab ((cap k c).tilt (↑u * cp_t k)) cp_a cp_n ≤ rexp (↑cp_a * ↑cp_n * cp_bound k c u)
  have on : sd_idle k u = 0 := if_pos hn
  have h := (H.2.1 k hk c hc u hu).resolve_left (by omega)
  --> h : sd_tube k c u 1 cp_a ≤ cp_bound k c u
  have p w {x y x' y'} := mul_pos (Mix.Y_pos k c w x y) (Mix.Y_pos k c w x' y')
  --> p : ∀ (w : ℕ) {x y x' y' : ℕ}, 0 < cp_Y k c w x y * cp_Y k c w x' y'
  have q {x y} : 0 < (tilted k c u).Ye x y := mul_pos (exp_pos _) (Mix.Y_pos k c 0 ..)
  have o v (h : v < 3) : Fin (cp_q c v) := ⟨0, Mix.dim_pos F _ _ v h⟩
  have hs : IsPowerSum ((tilted k c u).slab (tilted k c u) · cp_n) := .of_trace (Matrix.posSemidef_self_mul_conjTranspose _) (Row.Weights.singular
    (by exact ⟨fun _ _ => (mul_pos q q).le, fun _ _ => (p 1).le, fun _ _ => (p 2).le, ⟨(o 0 three_pos, _), rfl⟩, (o 1 (by decide), o 1 (by decide)),
      mul_pos (mul_pos (mul_pos (mul_pos q q) (p 2)) (p 1)) (p 1)⟩) _).eq
  obtain ⟨h4, h2, -⟩ := F.1
  --> h4 : 4 ≤ cp_a;  h2 : cp_n = 2 * cp_a
  grw [← h, mul_assoc]
  --> ⊢ … ≤ rexp (↑cp_a * (↑cp_n * sd_tube k c u 1 cp_a))
  exact hs.le_exp two_pos (by omega) ((slab_le F G hk hc hu (.inl on) (by omega) (.inr ⟨rfl, rfl, h2⟩)).trans_eq (congrArg exp (mul_assoc ..)))

theorem stagger (F : Mix.Num.Facts) (G : Rot.Num.Facts) (H : Num.Facts) : Mix.Stagger :=
  have ⟨_, _, _⟩ := F.1
  Rot.stagger G (by omega) (by omega) H.1.1 H.1.2

theorem row (F : Mix.Num.Facts) (G : Tube.Num.Facts) (H : Num.Facts) : Row.Seeds := fun i hi up d hd => by
  --> ⊢ Mix.Zi i (rw_step i d 0) (rw_step i d 1) ≤ rexp (↑(rw_step i d 0) * ↑(rw_step i d 1) * (cp_f i + rw_u i d 1))
  obtain ⟨h0, h1, h2, h⟩ := (H.2.2.1 i hi).neg_resolve_left up d hd
  --> h0 : 2 * d + 1 < rw_step i d d;  h1 : rw_step i d d % (d + 1) = 0;  h2 : rw_step i d (1 - d) = 3 - d
  --> h : ∑ t ∈ range 2, sd_tube (cp_node i) (cp_cap i t) 0 d (rw_step i d d / (d + 1)) ≤ 2 * (cp_f i + rw_u i d 1)
  obtain ⟨hk, hc⟩ := F.2.1 i hi
  --> hk : cp_node i < cp_nn;  hc : ∀ t < 2, cp_cap i t < cp_nc
  have need t (ht : t < 2) n (h : i < n) : cp_cap i t / cp_nb < sd_need (cp_node i) n := by
    clear * - h ht up
    induction n <;> rw [sd_need] <;> interval_cases t <;> grind
  have le t ht := @slab_le _ _ d (rw_step i d 0) (rw_step i d 1) 0 F G (Nat.lt_add_right _ hk) (hc t ht) two_pos (.inr ⟨rfl, need t ht _ hi⟩) (rw_step i d d / (d + 1))
    (by interval_cases d <;> omega) (by interval_cases d <;> simp only [Nat.reduceSub] at h2 <;> omega)
  --> le : ∀ t < 2, (tilted (cp_node i) (cp_cap i t) 0).slab (tilted (cp_node i) (cp_cap i t) 0) (rw_step i d 0) (rw_step i d 1) ≤ rexp (↑(rw_step i d 0) * ↑(rw_step i d 1) * sd_tube (cp_node i) (cp_cap i t) 0 d (rw_step i d d / (d + 1)))
  simp only [tilted_zero] at le
  --> le : ∀ t < 2, (cap (cp_node i) (cp_cap i t)).slab (cap (cp_node i) (cp_cap i t)) (rw_step i d 0) (rw_step i d 1) ≤ …
  refine le_of_sq_le_sq ((Mix.Cap.slab_sq_le ..).trans ((mul_le_mul (le 0 two_pos) (le 1 one_lt_two)
    ((Row.dot_self_nonneg _).trans (Mix.Cap.slab_eq ..).ge) (exp_nonneg _)).trans ?_)) (exp_nonneg _)
  --> ⊢ rexp (↑(rw_step i d 0) * ↑(rw_step i d 1) * sd_tube (cp_node i) (cp_cap i 0) 0 d (rw_step i d d / (d + 1))) * rexp (↑(rw_step i d 0) * ↑(rw_step i d 1) * sd_tube (cp_node i) (cp_cap i 1) 0 d (rw_step i d d / (d + 1))) ≤ … ^ 2
  rw [sum_range_succ, sum_range_one] at h
  --> h : sd_tube (cp_node i) (cp_cap i 0) 0 d (rw_step i d d / (d + 1)) + sd_tube (cp_node i) (cp_cap i 1) 0 d (rw_step i d d / (d + 1)) ≤ 2 * (cp_f i + rw_u i d 1)
  grw [sq, ← exp_add, ← exp_add, ← mul_add, h, two_mul, mul_add]

end BC.Seed
end

section -- BC.Final2.Join
namespace BC.Final2

open Numerics

theorem of_claims (cap : Mix.Num.Facts) (der : Mix.Der.Num.Facts) (boot : Boot.Num.Facts) (rot : Rot.Num.Facts) (tube : Seed.Tube.Num.Facts)
    (seed : Seed.Num.Facts) (row : Row.Num.Facts) (claims : Row.Claims) : dv_side * value ≤ dv_bound := by
  obtain ⟨h12, h48, -⟩ : 12 ≤ cp_a ∧ cp_a ≤ 48 ∧ 0 ≤ rt_eta cp_a := by
    repeat first | exact der.1 | replace der := der.2
  refine Mix.Hyp.bound ⟨cap, der, Seed.mix cap tube seed, Seed.stagger cap rot seed, Row.totals cap row (Seed.row cap tube seed) claims⟩ ?_
  --> ⊢ Rot.Bulk cp_a cp_n (rt_gap cp_a) (rt_eta cp_a) rt_pHi (rt_err cp_a)
  rw [cap.1.2.1]
  --> ⊢ Rot.Bulk cp_a (2 * cp_a) (rt_gap cp_a) (rt_eta cp_a) rt_pHi (rt_err cp_a)
  exact Rot.bulk boot rot h12 h48

theorem upper {s x b : ℝ} (h : s * value ≤ x) (e : s = 1 ∧ x ≤ b) : Upper b := by
  simpa [Upper, e.1] using h.trans e.2

theorem lower {s x b : ℝ} (h : s * value ≤ x) (e : s = -1 ∧ x ≤ -b) : Lower b := by
  simpa [Lower, e.1] using h.trans e.2

end BC.Final2
end

section -- BC.Run.Lift
/-! Turns the local definitions of a numerics program into opaque constants with equations. See Names.lean.
The proofs make the kernel compare only terms whose variables have no values, since substituting those takes exponential time. -/

namespace BC.Run

class Drawn where rn_d : Chance.Draw

class Inst where rn_i : ℕ

class Work where jb : ℕ

class Batch where bt : ℕ

class Copy where cb : ℕ

export Drawn (rn_d)
export Inst (rn_i)
export Work (jb)
export Batch (bt)
export Copy (cb)

namespace Lift

open Lean Meta

theorem ext {α β C : Type} (p : C → α) (m : α → C) (e : ∀ x, p (m x) = x) (f g : α → β) (h : ∀ c, f (p c) = g (p c)) : f = g :=
  funext fun x => e x ▸ h _

theorem check (p : Prop) (_ : Decidable p) (b : ℕ) (e : b = if p then 1 else 0) (h : b = 1) : p := by simpa [e] using h

def owner (n : Name) : Option Name := [(`rn_d, ``Drawn), (`rn_i, ``Inst), (`jb, ``Work), (`bt, ``Batch), (`cb, ``Copy)].lookup n

def binder {α : Type} (n : Name) (t : Expr) (k : Expr → Expr → MetaM α) : MetaM α := match owner n with
  | some c => withLocalDecl (n.appendAfter "_") .instImplicit (mkConst c) fun x => k x (.app (mkConst (c ++ n)) x)
  | none => withLocalDeclD n t fun x => k x x

def eq := mkApp3 (.const ``Eq [1])

def same := mkApp2 (.const ``Eq.refl [1])

def trans := mkApp6 (.const ``Eq.trans [1])

def tidy (e : Expr) : MetaM Expr := Core.transform e fun
  | .letE _ _ v b _ => return .visit (b.instantiate1 v)
  | .mdata _ e => return .visit e
  | e => return if e.isHeadBetaTarget then .visit e.headBeta else .continue

def addThm (name : Name) (xs : Array Expr) (type value : Expr) : MetaM Unit := do
  addDecl (.thmDecl { name, levelParams := [], type := ← mkForallFVars xs type, value := ← mkLambdaFVars xs value })

/-- States `h : c = v` with all its arguments. -/
def equation (name : Name) (xs : Array Expr) (c h : Expr) : ℕ → Expr → MetaM Unit
  | fuel + 1, .lam n t b _ => binder n t fun x y => do equation name (xs.push x) (.app c y) (← mkCongrFun h y) fuel (b.instantiate1 y)
  | _, v => do
    let v := v.replace fun | .app (.const (.str _ "mk") _) (.app (.const ..) x) => some x | _ => none
    addThm (name.appendAfter "_def") xs (← mkEq c v) h
    if name.getString!.startsWith "ok_" || name.getString!.startsWith "rn_ok_" then
      withImplicitBinderInfos xs do
        addThm (name ++ `out) xs (← mkArrow (← mkEq c (mkNatLit 1)) (v.getArg! 1))
          (mkApp4 (mkConst ``check) (v.getArg! 1) (v.getArg! 2) c (mkAppN (mkConst (name.appendAfter "_def")) xs))

/-- An opaque constant `c`, and a proof of `v = c`. -/
def define (n : Name) (v : Expr) (state := true) : MetaM (Expr × Expr) := do
  let (name, t, xs) := (`BC.Run ++ n, ← inferType v, (← sortFVarIds (collectFVars {} v).fvarIds).map mkFVar)
  let p := mkApp2 (.const ``Eq [1]) t v
  let field f := mkApp3 (.const f [1]) t p (mkAppN (mkConst (name ++ `sealed)) xs)
  let c := mkAppN (mkConst name) xs
  unless (← getEnv).contains name do
    addDecl <| .opaqueDecl {
      name := name ++ `sealed, levelParams := [], isUnsafe := false, type := ← mkForallFVars xs (mkApp2 (.const ``Subtype [1]) t p)
      value := ← mkLambdaFVars xs (mkApp4 (.const ``Subtype.mk [1]) t p v (same t v)) }
    addDecl <| .defnDecl { name, levelParams := [], type := ← mkForallFVars xs t, value := ← mkLambdaFVars xs (field ``Subtype.val), hints := .regular 1, safety := .safe }
    setIrreducibleAttribute name
    modifyEnv (addNoncomputable · name)
    enableRealizationsForConst name
    addThm (name ++ `folded) xs (eq t v c) (field ``Subtype.property)
    if state then equation name xs c (mkApp4 (.const ``Eq.symm [1]) t v c (mkAppN (mkConst (name ++ `folded)) xs)) 99 v
  return (c, mkAppN (mkConst (name ++ `folded)) xs)

/-- Lean makes a recursive table a constant, whose first arguments are the locals that it uses. -/
def table (env : Environment) (e : Expr) : Option Name := do
  let .const c@(.str `Numerics.rn_inst s) _ := e.getAppFn | none
  guard (e.getAppNumArgs + 1 == (← env.find? c).type.getForallArity)
  Name.mkSimple s

structure Local where
  (name : Name)
  (x type value equal lifted proof : Expr)

/-- Gives `r`, in which the locals of `e` are constants, and a proof of `e = r`. The lets of the present body are `all[start:]`. -/
def lift (tables : List Name) (path : Name) (all : Array Local) (start : ℕ) : ℕ → Expr → MetaM (Expr × Expr)
  | 0, _ => failure
  | fuel + 1, e => do
    let go path e := lift tables path all all.size fuel e
    let (env, own) := (← getEnv, all.drop start)
    if e.isMData || e.isHeadBetaTarget then return ← lift tables path all start fuel e.consumeMData.headBeta
    if let .letE n t v b _ := e then
      let outer := path ∈ [`rn_inst, `job, `batch]
      if (n.toString false).endsWith "_" || !(outer || t.isForall || path.getRoot ∈ [`X, `grams, `report, `rn_all]) then
        return ← lift tables path all start fuel (b.instantiate1 v)
      let name := if outer then n else path ++ n
      let (g, p) ← go name v
      let (c, q) ← define name g
      return ← withLocalDeclD n t fun x => withLocalDeclD `e (eq t x v) fun ex => withLetDecl `h (eq t x c) (trans t x v c ex (trans t v g c p q)) fun h =>
        lift tables path (all.push ⟨n, x, t, v, ex, c, h⟩) start fuel (b.instantiate1 x)
    if let .lam n t b _ := e then
      return ← binder n t fun x y => do
        let (r, p) ← go path (b.instantiate1 y)
        let (u, p) := (← inferType r, ← mkLambdaFVars #[x] p)
        let some c := owner n | let g ← mkLambdaFVars #[x] r; return (g, mkApp5 (.const ``funext [1, 1]) t (.lam n t u .default) e g p)
        let m := mkConst (c ++ `mk)
        let g ← withLocalDeclD n t fun z => mkLambdaFVars #[z] (r.replace fun s => if s == y then z else if s == x then m.app z else none)
        return (g, mkAppN (mkConst ``ext) #[t, u, mkConst c, y.appFn!, m, .app (.const ``Eq.refl [1]) t, e, g, p])
    let a ← tidy e
    let u ← inferType a
    if own.size > 0 || a != e then
      let (r, p) ← go path a
      let p ← mkLambdaFVars (own.map (·.x) ++ own.map (·.equal) ++ own.map (·.proof)) (mkExpectedPropHint p (eq u e r))
      let lets : LocalContext := own.foldl (fun c l => c.mkLetDecl l.x.fvarId! l.name l.type l.value) {}
      return (r, lets.mkLambda (own.map (·.x)) (mkAppN p (own.map (·.x) ++ own.map fun l => same l.type l.x)))
    if let some l := all.find? (·.x == e) then return (l.lifted, l.proof)
    if let some s := e.find? fun s => s != e && (s.isFVar && all.any (·.x == s) || (table env s).isSome) then
      let ((c, h), t) := (← go path s, ← inferType s)
      let put (y : Expr) := e.replace fun z => if z == s then y else none
      let (r, p) ← go path (put c)
      return (r, trans u e (put c) r (mkApp6 (.const ``congrArg [1, 1]) t u s c (← withLocalDeclD `y t fun y => mkLambdaFVars #[y] (put y)) h) p)
    let some n := table env e | return (e, same u e)
    let (c, q) ← define n e false
    if n ∈ tables && !env.contains (`BC.Run ++ n) then
      let h := mkAppN (mkConst (← getUnfoldEqnFor? e.getAppFn.constName!).get!) e.getAppArgs
      let .forallE x t b _ ← inferType h | failure
      let v := Expr.lam x t b.appArg! .default
      let (g, p) ← go n v
      equation (`BC.Run ++ n) c.getAppArgs c (trans u c e g (mkApp4 (.const ``Eq.symm [1]) u e c q)
        (trans u e v g (mkApp5 (.const ``funext [1, 1]) t (.lam x t u.bindingBody! .default) e v h) p)) 99 g
    return (c, q)

def run (tables : List Name) (n : Name) : MetaM Unit := do
  let c ← getConstInfo (`Numerics ++ n)
  let (g, p) ← lift tables n #[] 0 100000 c.value!
  addThm (`BC.Run ++ n ++ `unfolded) #[] (eq c.type (mkConst c.name) g) (trans c.type (mkConst c.name) c.value! g (same c.type c.value!) p)
  equation (`BC.Run ++ n) #[] (mkConst c.name) (mkConst (`BC.Run ++ n ++ `unfolded)) 99 g

end Lift

end BC.Run
end

section -- BC.Run.Names
/-! Every local `x` of `rn_inst`, `job` and `batch` becomes a constant `BC.Run.x`, with `x_def : x a b = ...`. A function inside `x` is `x.y`.
A check also has `ok_x.out : ok_x a b = 1 → ...`. The variables `rn_d`, `rn_i`, `jb`, `bt` and `cb` come from the classes `Drawn`, `Inst`, `Work`, `Batch` and `Copy`. -/

set_option maxHeartbeats 0 in
set_option maxRecDepth 100000 in
run_meta [`rn_ok_item, `rn_ok_pattern, `rn_inst, `rn_all].forM (BC.Run.Lift.run [`Pos, `Rad, `X, `Out])
end

section -- BC.Run.Defs
/-! What a batch computes, in exact arithmetic. Gram.lean compares this with what the program finds. -/

namespace BC.Run

open Numerics Finset

noncomputable section

variable [Drawn] [Inst] [Work] [Batch] [Copy]

class Data : Prop where ok : ok_data = 1

class Planned : Prop where ok : ok_plan = 1

class Taped : Prop where ok : ok_tape = 1

class Copied : Prop where lt : cb < nc

def seed : Chance.Draw := Chance.part stem (nc * bt + cb)

def mx (o s x k : ℕ) : ℝ := entry o (row o s x) x k

def act (o : ℕ) (v : ℕ → ℕ → ℝ) (s x : ℕ) : ℝ := if o = 37 then 0 else
  ∑ k ∈ range (MK o), if o < 12 then mx o s x k * v s k else coef o (row o s x) k * v (if o < 24 then gather o (group o s) k else s) x

def Solves (val : ℕ → ℕ → ℕ → ℝ) : Prop := ∀ n < len, ∀ s < NS (sp n), ∀ x < NX n, val n s x =
  random n * ((input cb (arg n 0) x s - 2 ^ 61) * rn_two base) + ∑ c ∈ range 2, act (op n c) (fun t => val (arg n c) (t * wide (arg n c))) s x

def product (val : ℕ → ℕ → ℕ → ℝ) (j s a b : ℕ) : ℝ := ∑ x ∈ range nx, weight j a x s * val (out j a) s x * (weight j b x s * val (out j b) s x)

end

end BC.Run
end

section -- BC.Run.Arith
/-! Powers of two, classes of indices, and Winograd's inner product. -/

namespace BC.Run

open Numerics Finset

theorem two_pos (n : ℕ) : 0 < rn_two n := by unfold rn_two; /-> ⊢ 0 < 2 ^ n / 2 ^ 512 -/ positivity

namespace Low

theorem gam_pos (n : ℕ) : 0 < rn_gam n := by unfold rn_gam; /-> ⊢ 0 < (1 / 134217728) ^ n -/ positivity

@[positivity rn_two _, rn_gam _] def evalTwo : Mathlib.Meta.Positivity.PositivityExt where
  eval _ p e := match p with
    | none => pure .none
    | some _ => do
      let .app (.const f _) a ← Lean.Meta.whnfR e | failure
      pure (.positive (Lean.mkApp (.const (if f == ``rn_two then ``two_pos else ``gam_pos) []) a))

/-- The numeral for a power of two. -/
scoped macro:max "₂" n:num : term => return Lean.quote (2 ^ n.getNat)

scoped macro "NAN" : term => return Lean.quote (2 ^ 64 - 1)

scoped macro "ZERO" : term => return Lean.quote (2 ^ 58 + 2 ^ 26)

noncomputable section

variable {a b j k m n x J : ℕ} {f g : ℕ → ℕ}

theorem two_eq : rn_two n = 2 ^ (n - 512 : ℤ) := by rw [rn_two, zpow_sub₀ two_ne_zero, zpow_natCast, zpow_ofNat]

theorem gam_eq : rn_gam n = 2 ^ (-27 * n : ℤ) := by rw [rn_gam, zpow_mul]; /-> ⊢ (1 / 134217728) ^ n = (2 ^ (-27)) ^ ↑n -/ norm_num

theorem two_add : rn_two (a + b) = 2 ^ b * rn_two a := by rw [rn_two, rn_two, add_comm, pow_add, mul_div_assoc]

/-- Compares two products of powers of two. -/
scoped macro "exponents" : tactic => `(tactic| (
  simp only [two_eq, gam_eq, rn_pow, Nat.cast_pow, Nat.cast_ofNat, ← zpow_natCast, ← zpow_add₀ (two_ne_zero' ℝ)]
  first | refine zpow_le_zpow_right₀ one_le_two ?_ | refine congrArg _ ?_
  omega))

scoped macro "omega_with" h:(colGt ident)* : tactic => `(tactic| (clear * - $h*; omega))

/-- Unfolds the locals of the two functions `items`, except `item`. -/
simproc_decl locals ((_ : ℕ)) := fun e => do
  let .const c@(.str _ s) _ := e.getAppFn | return .continue
  unless `items ∈ c.components && s != "item" do return .continue
  let h := Lean.mkAppN (.const (c.appendAfter "_def") []) e.getAppArgs
  let some (_, _, v) := (← Lean.Meta.inferType h).eq? | return .continue
  return .visit { expr := v, proof? := h }

theorem unpack (h : b < m) (a : ℕ) : (m * a + b) / m = a ∧ (m * a + b) % m = b := (Nat.div_mod_unique (by omega)).2 ⟨add_comm .., h⟩

theorem dist_cast : (rn_dist a b : ℝ) = |(a : ℝ) - b| := by
  rw [show rn_dist a b = max a b - min a b by unfold rn_dist; omega, Nat.cast_sub min_le_max, Nat.cast_max, Nat.cast_min, max_sub_min_eq_abs']

theorem exp_le : rn_exp n ≤ 2 ^ (n / 4) := Nat.div_le_of_le_mul (Nat.mul_le_mul_right _ (by omega))

theorem edge_mono : StrictMono rn_edge := strictMono_nat_of_lt_succ fun n => by
  --> ⊢ rn_edge n < rn_edge (n + 1)
  by_cases h : n < 10
  --> h : n < 10
  · interval_cases n <;> decide
  --> h : ¬n < 10
  · simp (disch := omega) only [rn_edge, if_neg]; /-> ⊢ 112 * (n - 8) < 112 * (n + 1 - 8) -/ omega

theorem cls_spec (x : ℕ) : rn_edge (rn_cls x) ≤ x ∧ x < rn_edge (rn_cls x + 1) := by
  by_cases h : x < 224
  --> h : x < 224
  · revert x; /-> ⊢ ∀ x < 224, rn_edge (rn_cls x) ≤ x ∧ x < rn_edge (rn_cls x + 1) -/ decide +kernel
  --> h : ¬x < 224
  · simp (disch := omega) only [rn_cls, rn_edge, if_neg]; /-> ⊢ 112 * (x / 112 + 8 - 8) ≤ x ∧ x < 112 * (x / 112 + 8 + 1 - 8) -/ omega

theorem le_cls : J ≤ rn_cls x ↔ rn_edge J ≤ x :=
  ⟨fun h => (edge_mono.monotone h).trans (cls_spec x).1, fun h => Nat.le_of_lt_succ (edge_mono.lt_iff_lt.1 (h.trans_lt (cls_spec x).2))⟩

theorem cls_lt (h : x < n) : rn_cls x < rn_cls (n - 1) + 1 := Nat.lt_succ_of_le (le_cls.2 ((cls_spec x).1.trans (by omega)))

theorem filter_cls : {x ∈ range n | rn_cls x = J} = Ico (rn_edge J) (min n (rn_edge (J + 1))) := by
  ext x
  --> x : ℕ  ⊢ x ∈ {x ∈ range n | rn_cls x = J} ↔ x ∈ Ico (rn_edge J) (min n (rn_edge (J + 1)))
  have := @le_cls x J
  --> this : J ≤ rn_cls x ↔ rn_edge J ≤ x
  have := @le_cls x (J + 1)
  --> this : J + 1 ≤ rn_cls x ↔ rn_edge (J + 1) ≤ x
  rw [mem_filter, mem_range, mem_Ico]
  --> ⊢ x < n ∧ rn_cls x = J ↔ rn_edge J ≤ x ∧ x < min n (rn_edge (J + 1))
  omega

theorem sum_cls (f : ℕ → ℝ) : ∑ I ∈ range (rn_cls (n - 1) + 1), rn_size n I * f I = ∑ x ∈ range n, f (rn_cls x) := by
  simp [← sum_fiberwise_of_maps_to' (fun x h => mem_range.2 (cls_lt (n := n) (mem_range.1 h))) f, filter_cls, rn_size]

theorem scls_lt [Inst] : scls a x < NC a := by
  have : 0 < NC a := by rw [NC_def]; /-> ⊢ 0 < if a < 14 then hint 0 (9 + a) + 1 else 1 -/ split_ifs <;> omega
  rw [scls_def]
  --> ⊢ (if x < NS a then hint (9 + a) x % NC a else 0) < NC a
  split_ifs
  --> h✝ : x < NS a  ⊢ hint (9 + a) x % NC a < NC a
  exacts [Nat.mod_lt _ this, this]

theorem sum_eq {M : Type} [AddCommMonoid M] {f g : ℕ → M} (h : ∀ k < n, f k = g k) : ∑ k ∈ range n, f k = ∑ k ∈ range n, g k :=
  sum_congr rfl fun k hk => h k (mem_range.1 hk)

theorem sum_le {f g : ℕ → ℝ} (h : ∀ k < n, f k ≤ g k) : ∑ k ∈ range n, f k ≤ ∑ k ∈ range n, g k := sum_le_sum fun k hk => h k (mem_range.1 hk)

theorem abs_sum {f g : ℕ → ℝ} (h : ∀ k < n, |f k| ≤ g k) : |∑ k ∈ range n, f k| ≤ ∑ k ∈ range n, g k := (abs_sum_le_sum_abs ..).trans (sum_le h)

theorem of_sum (h : ∑ k ∈ range n, f k < a) (hk : k < n) : f k < a := (single_le_sum_of_canonicallyOrdered (mem_range.2 hk)).trans_lt h

theorem of_zero (h : ∑ k ∈ range n, f k = 0) (k : ℕ) (hk : k < n) : f k = 0 := sum_eq_zero_iff.1 h k (mem_range.2 hk)

theorem sum_support {s t : Finset ℕ} {f : ℕ → ℝ} (h : ∀ k, ¬(k ∈ s ↔ k ∈ t) → f k = 0) : ∑ k ∈ s, f k = ∑ k ∈ t, f k :=
  sum_congr_of_eq_on_inter (fun k a b => h k (by tauto)) (fun k a b => h k (by tauto)) fun _ _ _ => rfl

theorem sum_sevens {M : Type} [AddCommMonoid M] (f : ℕ → M) : ∑ i ∈ range ((n + 6) / 7), ∑ k ∈ range (min 7 (n - 7 * i)), f (7 * i + k) = ∑ k ∈ range n, f k := by
  suffices ∀ m, ∑ i ∈ range m, ∑ k ∈ range (min 7 (n - 7 * i)), f (7 * i + k) = ∑ k ∈ range (min (7 * m) n), f k by rw [this, min_eq_right (by omega)]
  intro m
  --> m : ℕ
  induction m with
  --> ⊢ ∑ i ∈ range 0, ∑ k ∈ range (min 7 (n - 7 * i)), f (7 * i + k) = ∑ k ∈ range (min (7 * 0) n), f k
  | zero => simp
  | succ m ih =>
    --> ih : ∑ i ∈ range m, ∑ k ∈ range (min 7 (n - 7 * i)), f (7 * i + k) = ∑ k ∈ range (min (7 * m) n), f k
    --> ⊢ ∑ i ∈ range (m + 1), ∑ k ∈ range (min 7 (n - 7 * i)), f (7 * i + k) = ∑ k ∈ range (min (7 * (m + 1)) n), f k
    rw [sum_range_succ, ih, show min (7 * (m + 1)) n = min (7 * m) n + min 7 (n - 7 * m) by omega, sum_range_add]
    --> ⊢ ∑ k ∈ range (min (7 * m) n), f k + ∑ k ∈ range (min 7 (n - 7 * m)), f (7 * m + k) = ∑ x ∈ range (min (7 * m) n), f x + ∑ x ∈ range (min 7 (n - 7 * m)), f (min (7 * m) n + x)
    exact congrArg _ (sum_eq fun k _ => congrArg f (by omega))

theorem sum_blocks {M : Type} [AddCommMonoid M] (f : ℕ → M) : ∑ x ∈ range (n * m), f x = ∑ b ∈ range m, ∑ c ∈ range n, f (n * b + c) := by
  induction m <;> simp [*, mul_add, sum_range_add]

theorem sum_eight (f : ℕ → ℕ) : ∑ u ∈ range 2, ∑ v ∈ range 4, f (4 * u + v) = ∑ t ∈ range 8, f t := by simp [sum_range_succ, add_assoc]

theorem sum_cube (f : ℕ → ℕ) : ∑ u ∈ range 2, ∑ v ∈ range 2, ∑ t ∈ range 2, f (4 * u + 2 * v + t) = ∑ t ∈ range 8, f t := by simp [sum_range_succ, add_assoc]

theorem min_seven : min 7 n % 8 = min 7 n := by omega

theorem sum_listed (h : x % ₂32 = 2048 * a + 8 * m + (m + 6) / 7) (hm : m < 50) (f : ℕ → ℕ) : ∑ i ∈ range (x % 8),
    (let w := x % ₂32 / 8 + 3577 * (i % 8); ∑ k ∈ range (min (w % 256) 7 % 8), f (b + w / 256 + 2 * k)) = ∑ i ∈ range m, f (b + a + 2 * i) := by
  rw [← sum_sevens (n := m), show x % 8 = (m + 6) / 7 by omega, show x % ₂32 / 8 = 256 * a + m by omega]
  --> ⊢ (∑ i ∈ range ((m + 6) / 7), let w := 256 * a + m + 3577 * (i % 8); …) = ∑ i ∈ range ((m + 6) / 7), ∑ k ∈ range (min 7 (m - 7 * i)), f (b + a + 2 * (7 * i + k))
  clear h
  refine sum_eq fun i _ => ?_
  --> i : ℕ;  x✝ : i < (m + 6) / 7  ⊢ (let w := 256 * a + m + 3577 * (i % 8); …) = …
  simp only [show 256 * a + m + 3577 * (i % 8) = 256 * (a + 14 * i) + (m - 7 * i) by omega, unpack (by omega : m - 7 * i < 256), min_comm _ 7, min_seven]
  --> ⊢ ∑ x ∈ range (min 7 (m - 7 * i)), f (b + (a + 14 * i) + 2 * x) = …
  exact sum_eq fun _ _ => congrArg f (by omega)

/-- A word with two lanes of 27 bits. -/
abbrev Small (w : ℕ) : Prop := w < ₂59 ∧ w % ₂32 < ₂27

def Block (f : ℕ → ℕ) (j : ℕ) : Prop := (∀ t < 8, Small (f (j + t))) ∧ f (j + 8) + ∑ t ∈ range 8, rn_pair (ZERO + f (j + t)) = ₂59

/-- Entry `k` of the row (`c = 0`) or vector (`c = 1`) at address `a`. -/
def read (c : ℕ) (f : ℕ → ℕ) (a k : ℕ) : ℝ := (if k % 2 = c then f (a + (k / 2 + k / 16)) % ₂32 else f (a + (k / 2 + k / 16)) / ₂32 : ℕ) - ₂26

theorem read_add : read x f a (16 * n + k) = read x f (a + 9 * n) k := by
  rw [read, read, show (16 * n + k) % 2 = k % 2 by omega, show a + ((16 * n + k) / 2 + (16 * n + k) / 16) = a + 9 * n + (k / 2 + k / 16) by omega]

theorem Block.abs_le (h : Block f a) (hk : k < 16) : |read x f a k| ≤ ₂26 := by
  obtain ⟨_, _⟩ := h.1 (k / 2 + k / 16) (by omega)
  --> left✝ : f (a + (k / 2 + k / 16)) < 576460752303423488
  --> right✝ : f (a + (k / 2 + k / 16)) % 4294967296 < 134217728
  rw [read, abs_sub_le_iff, sub_le_iff_le_add, sub_le_iff_le_add]
  --> ⊢ ↑(if k % 2 = x then f (a + (k / 2 + k / 16)) % 4294967296 else f (a + (k / 2 + k / 16)) / 4294967296) ≤ 67108864 + 67108864 ∧ 67108864 ≤ 67108864 + ↑(if k % 2 = x then f (a + (k / 2 + k / 16)) % 4294967296 else f (a + (k / 2 + k / 16)) / 4294967296)
  norm_cast
  --> ⊢ … ≤ 67108864 + 67108864 ∧ 67108864 ≤ 67108864 + if k % 2 = x then … else …
  split_ifs <;> omega

theorem pair_add (ha : Small a) (hb : Small b) : rn_pair (a + b) = (a / ₂32 + b / ₂32) * (a % ₂32 + b % ₂32) := by
  unfold Small rn_pair at *
  --> ha : a < 576460752303423488 ∧ a % 4294967296 < 134217728
  --> hb : b < 576460752303423488 ∧ b % 4294967296 < 134217728
  --> ⊢ (a + b) / 4294967296 * ((a + b) % 4294967296) = …
  exact congrArg₂ _ (by omega) (by omega)

def pairs (f g : ℕ → ℕ) (a b i : ℕ) : ℕ :=
  ∑ u ∈ range 2, ∑ v ∈ range 2, ∑ t ∈ range 2, rn_pair (f (a + (i + 4 * u + 2 * v + t)) + g (b + (i + 4 * u + 2 * v + t))) + (f (a + (i + 8)) + g (b + (i + 8)))

def dot (f g : ℕ → ℕ) (a b n : ℕ) : ℕ := (∑ k ∈ range (min 7 n % 8), pairs f g a b (9 * k) + ₂57 * (n % 8 + 4)) % ₂60

def long (f g : ℕ → ℕ) (a b n : ℕ) : ℕ := ∑ i ∈ range (min 7 (rn_sevens n) % 8), (let m := min 7 (n - 7 * i)
  let P k t := f (a + (63 * i + 9 * k + t)) + g (b + (63 * i + 9 * k + t))
  (∑ k ∈ range (min 7 m % 8), (∑ u ∈ range 4, (rn_pair (P k (2 * u + 1)) + rn_pair (P k (2 * u))) + P k 8) + ₂57 * (m % 8 + 4)) % ₂60) + ₂59 * (8 - rn_sevens n)

def far (f g : ℕ → ℕ) (a b n : ℕ) : ℕ := long f g a b (min n 49) + (if n < 50 then ₂62 else long f g (441 + a) (441 + b) (n - 49)) - (8646911284551352320 - 0 / n)

theorem Block.pairs_eq (hf : Block f (a + j)) (hg : Block g (b + j)) : pairs f g a b j = 7 * ₂57 + ∑ k ∈ range 16, read 0 f (a + j) k * read 1 g (b + j) k := by
  simp only [pairs, add_assoc j, ← add_assoc _ j]
  --> ⊢ ↑(∑ x ∈ range 2, ∑ x_1 ∈ range 2, ∑ x_2 ∈ range 2, rn_pair (f (a + j + (4 * x + 2 * x_1 + x_2)) + g (b + j + (4 * x + 2 * x_1 + x_2))) + (f (a + j + 8) + g (b + j + 8))) = …
  generalize a + j = a, b + j = b at *
  --> hf : Block f a;  hg : Block g b
  --> ⊢ ↑(∑ x ∈ range 2, ∑ x_1 ∈ range 2, ∑ x_2 ∈ range 2, rn_pair (f (a + (4 * x + 2 * x_1 + x_2)) + g (b + (4 * x + 2 * x_1 + x_2))) + (f (a + 8) + g (b + 8))) = 7 * 144115188075855872 + ∑ k ∈ range 16, read 0 f a k * read 1 g b k
  have e := congrArg (Nat.cast (R := ℝ)) (congrArg₂ (· + ·) hf.2 hg.2)
  --> e : ↑(f (a + 8) + ∑ t ∈ range 8, rn_pair (288230376218820608 + f (a + t)) + (g (b + 8) + ∑ t ∈ range 8, rn_pair (288230376218820608 + g (b + t)))) = ↑(576460752303423488 + 576460752303423488)
  have z {f a} (h : Block f a) t ht := pair_add (a := ZERO) (by decide) (h.1 t ht)
  --> z : ∀ {f : ℕ → ℕ} {a : ℕ}, Block f a → ∀ t < 8, rn_pair (288230376218820608 + f (a + t)) = (288230376218820608 / 4294967296 + f (a + t) / 4294967296) * (288230376218820608 % 4294967296 + f (a + t) % 4294967296)
  have p t ht := pair_add (hf.1 t ht) (hg.1 t ht)
  --> p : ∀ t < 8, rn_pair (f (a + t) + g (b + t)) = (f (a + t) / 4294967296 + g (b + t) / 4294967296) * (f (a + t) % 4294967296 + g (b + t) % 4294967296)
  simp only [sum_range_succ, sum_range_zero, read, Nat.reduceMul, Nat.reduceAdd, Nat.reduceDiv, Nat.reduceMod, Nat.reduceEqDiff, Nat.reduceLT, reduceIte,
    p, z hf, z hg, Nat.cast_add, Nat.cast_mul, Nat.cast_ofNat, Nat.cast_zero] at e ⊢
  linear_combination e

theorem dot_eq (hn : n < 8) (h : ∀ i < n, Block f (a + 9 * i) ∧ Block g (b + 9 * i)) :
    dot f g a b n = ₂59 + ∑ i ∈ range n, ∑ k ∈ range 16, read 0 f (a + 9 * i) k * read 1 g (b + 9 * i) k := by
  have e := sum_eq fun k hk => (h k hk).1.pairs_eq (h k hk).2
  --> e : ∑ k ∈ range n, ↑(pairs f g a b (9 * k)) = ∑ k ∈ range n, (7 * 144115188075855872 + ∑ k_1 ∈ range 16, read 0 f (a + 9 * k) k_1 * read 1 g (b + 9 * k) k_1)
  have l := abs_sum fun i hi => abs_sum fun k hk => (abs_mul ..).trans_le (mul_le_mul ((h i hi).1.abs_le (x := 0) hk) ((h i hi).2.abs_le (x := 1) hk) (abs_nonneg _) (by simp))
  --> l : |∑ k ∈ range n, ∑ k_1 ∈ range 16, read 0 f (a + 9 * k) k_1 * read 1 g (b + 9 * k) k_1| ≤ ∑ k ∈ range n, ∑ k ∈ range 16, 67108864 * 67108864
  simp only [sum_add_distrib, sum_const, card_range, nsmul_eq_mul, ← Nat.cast_sum, abs_le, Nat.cast_ofNat] at e l
  --> e : ↑(∑ x ∈ range n, pairs f g a b (9 * x)) = ↑n * (7 * 144115188075855872) + ∑ x ∈ range n, ∑ k ∈ range 16, read 0 f (a + 9 * x) k * read 1 g (b + 9 * x) k
  --> l : -(↑n * (16 * (67108864 * 67108864))) ≤ … ∧ ∑ k ∈ range n, ∑ k_1 ∈ range 16, read 0 f (a + 9 * k) k_1 * read 1 g (b + 9 * k) k_1 ≤ ↑n * (16 * (67108864 * 67108864))
  rw [dot, min_seven, min_eq_right (by omega)]
  --> ⊢ ↑((∑ k ∈ range n, pairs f g a b (9 * k) + 144115188075855872 * (n % 8 + 4)) % 1152921504606846976) = …
  generalize ∑ k ∈ range n, pairs f g a b (9 * k) = S at e
  --> S : ℕ
  --> e : ↑S = ↑n * (7 * 144115188075855872) + ∑ x ∈ range n, ∑ k ∈ range 16, read 0 f (a + 9 * x) k * read 1 g (b + 9 * x) k
  --> ⊢ ↑((S + 144115188075855872 * (n % 8 + 4)) % 1152921504606846976) = …
  have : 13 * ₂56 * n ≤ S ∧ S ≤ 15 * ₂56 * n := by simp only [← Nat.cast_le (α := ℝ), Nat.cast_mul, Nat.cast_ofNat]; /-> ⊢ 13 * 72057594037927936 * ↑n ≤ ↑S ∧ ↑S ≤ 15 * 72057594037927936 * ↑n -/ constructor <;> linarith
  have : (S + ₂57 * (n % 8 + 4)) % ₂60 + 7 * ₂57 * n = ₂59 + S := by omega
  simp only [← Nat.cast_inj (R := ℝ), Nat.cast_mul, Nat.cast_add, Nat.cast_ofNat] at this
  --> this : ↑(… % 1152921504606846976) + 7 * 144115188075855872 * ↑n = 576460752303423488 + ↑S
  linarith

theorem long_eq (hn : n < 50) (h : ∀ i < n, Block f (a + 9 * i) ∧ Block g (b + 9 * i)) :
    long f g a b n = ₂62 + ∑ i ∈ range n, ∑ k ∈ range 16, read 0 f (a + 9 * i) k * read 1 g (b + 9 * i) k := by
  have s := (by decide : ∀ n < 50, min 7 (rn_sevens n) % 8 = rn_sevens n ∧ rn_sevens n = (n + 6) / 7) n hn
  --> s : min 7 (rn_sevens n) % 8 = rn_sevens n ∧ rn_sevens n = (n + 6) / 7
  have r a i k : a + 63 * i + 9 * k = a + 9 * (7 * i + k) := by omega
  have e (F : ℕ → ℕ) : ∑ u ∈ range 4, (F (2 * u + 1) + F (2 * u)) = _ := Eq.trans (by simp [sum_range_succ]; ring) (sum_cube F).symm
  --> e : ∀ (F : ℕ → ℕ), ∑ u ∈ range 4, (F (2 * u + 1) + F (2 * u)) = ∑ u ∈ range 2, ∑ v ∈ range 2, ∑ t ∈ range 2, F (4 * u + 2 * v + t)
  rw [long, s.1, s.2, sum_eq (g := fun i => dot f g (a + 63 * i) (b + 63 * i) (min 7 (n - 7 * i))) fun i _ => ?_, Nat.cast_add, Nat.cast_sum, ← sum_sevens (n := n),
    sum_eq fun i _ => dot_eq (by omega) fun k _ => by rw [r, r]; exact h _ (by omega), Nat.cast_mul, Nat.cast_sub (by omega)]
  --> ⊢ ∑ k ∈ range ((n + 6) / 7), (576460752303423488 + ∑ i ∈ range (min 7 (n - 7 * k)), ∑ k_1 ∈ range 16, read 0 f (a + 63 * k + 9 * i) k_1 * read 1 g (b + 63 * k + 9 * i) k_1) + ↑576460752303423488 * (↑8 - ↑((n + 6) / 7)) = 4611686018427387904 + ∑ i ∈ range ((n + 6) / 7), ∑ k ∈ range (min 7 (n - 7 * i)), ∑ k_1 ∈ range 16, read 0 f (a + 9 * (7 * i + k)) k_1 * read 1 g (b + 9 * (7 * i + k)) k_1
  · simp [r, sum_add_distrib]; /-> ⊢ ↑((n + 6) / 7) * 576460752303423488 + ∑ x ∈ range ((n + 6) / 7), ∑ x_1 ∈ range (min 7 (n - 7 * x)), ∑ x_2 ∈ range 16, read 0 f (a + 9 * (7 * x + x_1)) x_2 * read 1 g (b + 9 * (7 * x + x_1)) x_2 + 576460752303423488 * (8 - ↑((n + 6) / 7)) = 4611686018427387904 + ∑ x ∈ range ((n + 6) / 7), ∑ x_1 ∈ range (min 7 (n - 7 * x)), ∑ x_2 ∈ range 16, read 0 f (a + 9 * (7 * x + x_1)) x_2 * read 1 g (b + 9 * (7 * x + x_1)) x_2 -/ ring
  --> i : ℕ;  x✝ : i < (n + 6) / 7
  --> ⊢ (have m := min 7 (n - 7 * i); have P := fun k t => f (a + (63 * i + 9 * k + t)) + g (b + (63 * i + 9 * k + t)); (∑ k ∈ range (min 7 m % 8), (∑ u ∈ range 4, (rn_pair (P k (2 * u + 1)) + rn_pair (P k (2 * u))) + P k 8) + 144115188075855872 * (m % 8 + 4)) % 1152921504606846976) = dot f g (a + 63 * i) (b + 63 * i) (min 7 (n - 7 * i))
  simp only [fun y => e fun t => rn_pair (f (a + (y + t)) + g (b + (y + t)))]
  --> ⊢ (∑ x ∈ range (min 7 (min 7 (n - 7 * i)) % 8), (∑ u ∈ range 2, ∑ v ∈ range 2, ∑ t ∈ range 2, rn_pair (f (a + (63 * i + 9 * x + (4 * u + 2 * v + t))) + g (b + (63 * i + 9 * x + (4 * u + 2 * v + t)))) + (f (a + (63 * i + 9 * x + 8)) + g (b + (63 * i + 9 * x + 8)))) + 144115188075855872 * (min 7 (n - 7 * i) % 8 + 4)) % 1152921504606846976 = …
  simp only [dot, pairs, add_assoc]

theorem products (hn : n < 99) (h : ∀ i < n, Block f (a + 9 * i) ∧ Block g (b + 9 * i)) : let y := if n = 0 then ₂59 else if n < 8 then dot f g a b n else far f g a b n
    y ≠ 0 → (y : ℕ) = ₂59 + ∑ k ∈ range (16 * n), read 0 f a k * read 1 g b k := by
  let B i := ∑ k ∈ range 16, read 0 f (a + 9 * i) k * read 1 g (b + 9 * i) k
  refine fun N => Eq.trans (b := ₂59 + ∑ i ∈ range n, B i) ?_ (congrArg _ ?_)
  --> N : (if n = 0 then 576460752303423488 else if n < 8 then dot f g a b n else far f g a b n) ≠ 0
  --> ⊢ ↑(if n = 0 then 576460752303423488 else …) = 576460752303423488 + ∑ i ∈ range n, B i
  · split_ifs at N ⊢ with z z
    --> z : n = 0;  N : 576460752303423488 ≠ 0
    --> ⊢ ↑576460752303423488 = 576460752303423488 + ∑ i ∈ range n, B i
    · simp [z]
    --> z✝ : ¬n = 0;  z : n < 8;  N : dot f g a b n ≠ 0
    --> ⊢ ↑(dot f g a b n) = 576460752303423488 + ∑ i ∈ range n, B i
    · exact dot_eq z h
    --> z✝ : ¬n = 0;  z : ¬n < 8;  N : far f g a b n ≠ 0
    --> ⊢ ↑(far f g a b n) = 576460752303423488 + ∑ i ∈ range n, B i
    have r a i : 441 + a + 9 * i = a + 9 * (49 + i) := by omega
    rw [far, Nat.cast_sub (Nat.lt_of_sub_ne_zero N).le, Nat.cast_add, long_eq (by omega) fun i _ => h i (by omega), Nat.zero_div]
    --> ⊢ 4611686018427387904 + ∑ i ∈ range (min n 49), ∑ k ∈ range 16, read 0 f (a + 9 * i) k * read 1 g (b + 9 * i) k + ↑(if n < 50 then 4611686018427387904 else long f g (441 + a) (441 + b) (n - 49)) - ↑(8646911284551352320 - 0) = …
    split_ifs with c
    --> c : n < 50  ⊢ … + ↑4611686018427387904 - ↑(8646911284551352320 - 0) = …
    · rw [min_eq_left (by omega)]; push_cast; /-> ⊢ 4611686018427387904 + ∑ i ∈ range n, … + 4611686018427387904 - 8646911284551352320 = … -/ ring
    --> c : ¬n < 50  ⊢ … + ↑(long f g (441 + a) (441 + b) (n - 49)) - ↑(8646911284551352320 - 0) = …
    obtain ⟨m, rfl⟩ := exists_add_of_le (by omega : 49 ≤ n)
    --> m : ℕ;  hn : 49 + m < 99;  h : ∀ i < 49 + m, Block f (a + 9 * i) ∧ Block g (b + 9 * i)
    --> z✝ : ¬49 + m = 0;  z : ¬49 + m < 8;  N : far f g a b (49 + m) ≠ 0;  c : ¬49 + m < 50
    --> ⊢ 4611686018427387904 + ∑ i ∈ range (min (49 + m) 49), … + ↑(long f g (441 + a) (441 + b) (49 + m - 49)) - ↑(8646911284551352320 - 0) = 576460752303423488 + ∑ i ∈ range (49 + m), B i
    rw [long_eq (by omega) fun i _ => by rw [r, r]; exact h _ (by omega), min_eq_right (by omega), sum_range_add B]
    --> ⊢ 4611686018427387904 + ∑ i ∈ range 49, … + (4611686018427387904 + ∑ i ∈ range (49 + m - 49), ∑ k ∈ range 16, read 0 f (441 + a + 9 * i) k * read 1 g (441 + b + 9 * i) k) - ↑(8646911284551352320 - 0) = 576460752303423488 + (∑ x ∈ range 49, B x + ∑ x ∈ range m, B (49 + x))
    simp only [r, Nat.add_sub_cancel_left]; push_cast; /-> ⊢ … + (4611686018427387904 + ∑ x ∈ range m, ∑ x_1 ∈ range 16, read 0 f (a + 9 * (49 + x)) x_1 * read 1 g (b + 9 * (49 + x)) x_1) - 8646911284551352320 = … -/ ring
  --> N : (if n = 0 then 576460752303423488 else if n < 8 then dot f g a b n else far f g a b n) ≠ 0
  --> ⊢ ∑ i ∈ range n, B i = ∑ k ∈ range (16 * n), read 0 f a k * read 1 g b k
  clear h N hn
  induction n with
  --> ⊢ ∑ i ∈ range 0, B i = ∑ k ∈ range (16 * 0), read 0 f a k * read 1 g b k
  | zero => simp
  --> ih : ∑ i ∈ range n, B i = ∑ k ∈ range (16 * n), read 0 f a k * read 1 g b k
  --> ⊢ ∑ i ∈ range (n + 1), B i = ∑ k ∈ range (16 * (n + 1)), read 0 f a k * read 1 g b k
  | succ n ih => rw [sum_range_succ, ih, mul_add, sum_range_add]; /-> ⊢ ∑ k ∈ range (16 * n), read 0 f a k * read 1 g b k + B n = ∑ x ∈ range (16 * n), read 0 f a x * read 1 g b x + ∑ x ∈ range (16 * 1), read 0 f a (16 * n + x) * read 1 g b (16 * n + x) -/ simp [B, read_add]

end

end Low

end BC.Run
end

section -- BC.Run.Chain
/-! An entry of a line is a chain of words on the tape, which is then cut into signed digits. -/

namespace BC.Run.Low

open Numerics Finset

noncomputable section

variable {a b c e f g h i j k m n p r s v x L I ph : ℕ} {W : ℕ → ℕ}

def chain (W : ℕ → ℕ) : ℕ → ℕ
  | 0 => W 0
  | L + 1 => W 0 % ₂27 + ₂27 * chain (fun j => W (j + 1)) L

theorem pow_step : 2 ^ (27 * (j + 1)) = ₂27 * 2 ^ (27 * j) := by rw [mul_add, pow_add]; /-> ⊢ 2 ^ (27 * j) * 2 ^ (27 * 1) = 134217728 * 2 ^ (27 * j) -/ omega

theorem chain_div (h : j ≤ L) : chain W L / 2 ^ (27 * j) % ₂27 = W j % ₂27 ∧ (j = L → chain W L / 2 ^ (27 * j) = W j) := by
  induction j generalizing W L with
  --> h : 0 ≤ L
  --> ⊢ chain W L / 2 ^ (27 * 0) % 134217728 = W 0 % 134217728 ∧ (0 = L → chain W L / 2 ^ (27 * 0) = W 0)
  | zero => cases L <;> simp [chain]
  | succ j ih =>
    --> ih : ∀ {L : ℕ} {W : ℕ → ℕ}, j ≤ L → chain W L / 2 ^ (27 * j) % 134217728 = W j % 134217728 ∧ (j = L → chain W L / 2 ^ (27 * j) = W j)
    --> h : j + 1 ≤ L
    --> ⊢ chain W L / 2 ^ (27 * (j + 1)) % 134217728 = W (j + 1) % 134217728 ∧ (j + 1 = L → chain W L / 2 ^ (27 * (j + 1)) = W (j + 1))
    obtain _ | L := L
    --> h : j + 1 ≤ 0
    --> ⊢ chain W 0 / 2 ^ (27 * (j + 1)) % 134217728 = W (j + 1) % 134217728 ∧ (j + 1 = 0 → chain W 0 / 2 ^ (27 * (j + 1)) = W (j + 1))
    · omega
    --> h : j + 1 ≤ L + 1
    --> ⊢ chain W (L + 1) / 2 ^ (27 * (j + 1)) % 134217728 = W (j + 1) % 134217728 ∧ (j + 1 = L + 1 → chain W (L + 1) / 2 ^ (27 * (j + 1)) = W (j + 1))
    rw [pow_step, ← Nat.div_div_eq_div_mul, chain, Nat.add_mul_div_left _ _ (by decide)]
    --> ⊢ (W 0 % 134217728 / 134217728 + chain (fun j => W (j + 1)) L) / 2 ^ (27 * j) % 134217728 = W (j + 1) % 134217728 ∧ (j + 1 = L + 1 → (W 0 % 134217728 / 134217728 + chain (fun j => W (j + 1)) L) / 2 ^ (27 * j) = W (j + 1))
    simpa using ih (Nat.le_of_succ_le_succ h)

theorem chain_lt (h : ∀ j ≤ L, (if j < L then W j % ₂27 else W j) < 2 ^ (m - 27 * j)) : chain W L < 2 ^ m := by
  induction L generalizing W m with
  --> h : ∀ j ≤ 0, (if j < 0 then W j % 134217728 else W j) < 2 ^ (m - 27 * j)  ⊢ chain W 0 < 2 ^ m
  | zero => exact h 0 le_rfl
  | succ L ih =>
    --> ih : ∀ {m : ℕ} {W : ℕ → ℕ}, (∀ j ≤ L, (if j < L then W j % 134217728 else W j) < 2 ^ (m - 27 * j)) → chain W L < 2 ^ m
    --> h : ∀ j ≤ L + 1, (if j < L + 1 then W j % 134217728 else W j) < 2 ^ (m - 27 * j)
    --> ⊢ chain W (L + 1) < 2 ^ m
    have a : W 0 % ₂27 < 2 ^ m := by simpa using h 0
    have b := @ih (m - 27) (fun j => W (j + 1)) fun j hj => by simpa [hj, show m - 27 * (j + 1) = m - 27 - 27 * j by omega] using h (j + 1)
    --> b : chain (fun j => W (j + 1)) L < 2 ^ (m - 27)
    rw [chain]
    --> ⊢ W 0 % 134217728 + 134217728 * chain (fun j => W (j + 1)) L < 2 ^ m
    obtain c | c := le_total m 27
    --> c : m ≤ 27
    · rw [Nat.sub_eq_zero_of_le c] at b; /-> b : chain (fun j => W (j + 1)) L < 2 ^ 0 -/ omega
    --> c : 27 ≤ m
    · have := pow_mul_pow_sub 2 c; /-> this : 2 ^ 27 * 2 ^ (m - 27) = 2 ^ m -/ omega

theorem chain_sum {T : ℕ → ℝ} {c : ℝ} (h : ∀ j ≤ L, W j = T j + (if j = 0 then c else (W (j - 1) / ₂27 : ℕ) - ₂34) + if j < L then ₂61 else 0) :
    chain W L = c + ∑ j ∈ range (L + 1), 2 ^ (27 * j) * T j := by
  induction L generalizing W T c with
  --> h : ∀ j ≤ 0, ↑(W j) = … + if j < 0 then 2305843009213693952 else 0
  --> ⊢ ↑(chain W 0) = c + ∑ j ∈ range (0 + 1), 2 ^ (27 * j) * T j
  | zero => simpa [chain, add_comm] using h 0
  | succ L ih =>
    --> ih : ∀ {W : ℕ → ℕ} {T : ℕ → ℝ} {c : ℝ}, (∀ j ≤ L, ↑(W j) = (T j + if j = 0 then c else ↑(W (j - 1) / 134217728) - 17179869184) + if j < L then 2305843009213693952 else 0) → ↑(chain W L) = c + ∑ j ∈ range (L + 1), 2 ^ (27 * j) * T j
    --> h : ∀ j ≤ L + 1, ↑(W j) = … + if j < L + 1 then 2305843009213693952 else 0
    --> ⊢ ↑(chain W (L + 1)) = c + ∑ j ∈ range (L + 1 + 1), 2 ^ (27 * j) * T j
    have a : W 0 = T 0 + c + ₂61 := by simpa using h 0
    have b := @ih (fun j => W (j + 1)) (fun j => T (j + 1)) ((W 0 / ₂27 : ℕ) - ₂34) fun j hj => by rw [h _ (by omega)]; /-> j : ℕ;  hj : j ≤ L  ⊢ ((T (j + 1) + if j + 1 = 0 then c else ↑(W (j + 1 - 1) / 134217728) - 17179869184) + if j + 1 < L + 1 then 2305843009213693952 else 0) = (T (j + 1) + if j = 0 then ↑(W 0 / 134217728) - 17179869184 else ↑(W (j - 1 + 1) / 134217728) - 17179869184) + if j < L then 2305843009213693952 else 0 -/ cases j <;> simp
    --> b : ↑(chain (fun j => W (j + 1)) L) = ↑(W 0 / 134217728) - 17179869184 + ∑ j ∈ range (L + 1), 2 ^ (27 * j) * T (j + 1)
    have d := congrArg (Nat.cast (R := ℝ)) ((W 0).mod_add_div ₂27)
    --> d : ↑(W 0 % 134217728 + 134217728 * (W 0 / 134217728)) = ↑(W 0)
    rw [chain, sum_range_succ']
    --> ⊢ ↑(W 0 % 134217728 + 134217728 * chain (fun j => W (j + 1)) L) = c + (∑ k ∈ range (L + 1), 2 ^ (27 * (k + 1)) * T (k + 1) + 2 ^ (27 * 0) * T 0)
    push_cast [mul_add, pow_add, mul_right_comm _ (2 ^ 27 : ℝ), ← sum_mul] at d ⊢
    --> d : ↑(W 0 % 134217728) + 134217728 * ↑(W 0 / 134217728) = ↑(W 0)
    --> ⊢ ↑(W 0 % 134217728) + 134217728 * ↑(chain (fun j => W (j + 1)) L) = c + ((∑ i ∈ range (L + 1), 2 ^ (27 * i) * T (i + 1)) * 2 ^ 27 + 2 ^ 0 * T 0)
    linarith

theorem chain_cut (h : j = min (b / 27) (L + 1)) : (if L < j then W L else ₂27 * (W j % ₂27) + if j = 0 then 0 else W (j - 1) % ₂27) / 2 ^ (b - 27 * j) % ₂27 =
    ₂27 * chain W L / 2 ^ b % ₂27 := by
  rw [← pow_mul_pow_sub 2 (by omega : 27 * j ≤ b), ← Nat.div_div_eq_div_mul]
  --> ⊢ … = 134217728 * chain W L / 2 ^ (27 * j) / 2 ^ (b - 27 * j) % 134217728
  have e j : ₂27 * chain W L / 2 ^ (27 * (j + 1)) = chain W L / 2 ^ (27 * j) := by rw [pow_step, Nat.mul_div_mul_left _ _ (by decide)]
  by_cases c : L < j
  --> c : L < j
  · rw [if_pos c, show j = L + 1 by omega, e, (chain_div le_rfl).2 rfl]
  --> c : ¬L < j
  have l (y s : ℕ) (h : s ≤ 27) : y % 2 ^ 54 / 2 ^ s % ₂27 = y / 2 ^ s % ₂27 := by
    rw [← Nat.mod_mul_right_div_self, ← Nat.mod_mul_right_div_self, Nat.mod_mod_of_dvd _ ((mul_dvd_mul_right (pow_dvd_pow 2 h) _).trans (by decide))]
  refine .trans (congrArg (· / _ % _) ?_) (l _ _ (by omega))
  --> ⊢ … = … % 2 ^ 54
  have a := (chain_div (W := W) (not_lt.1 c)).1
  --> a : chain W L / 2 ^ (27 * j) % 134217728 = W j % 134217728
  rw [← e, pow_step, mul_comm ₂27 (2 ^ _), ← Nat.div_div_eq_div_mul] at a
  --> a : 134217728 * chain W L / 2 ^ (27 * j) / 134217728 % 134217728 = W j % 134217728
  rw [if_neg c]
  --> ⊢ (134217728 * (W j % 134217728) + …) = …
  obtain _ | j := j
  --> h : 0 = min (b / 27) (L + 1);  c : ¬L < 0
  --> a : 134217728 * chain W L / 2 ^ (27 * 0) / 134217728 % 134217728 = W 0 % 134217728
  --> ⊢ (134217728 * (W 0 % 134217728) + if 0 = 0 then 0 else W (0 - 1) % 134217728) = 134217728 * chain W L / 2 ^ (27 * 0) % 2 ^ 54
  · rw [if_pos rfl]; /-> ⊢ 134217728 * (W 0 % 134217728) + 0 = 134217728 * chain W L / 2 ^ (27 * 0) % 2 ^ 54 -/ omega
  --> h : j + 1 = min (b / 27) (L + 1);  c : ¬L < j + 1
  --> a : 134217728 * chain W L / 2 ^ (27 * (j + 1)) / 134217728 % 134217728 = W (j + 1) % 134217728
  --> ⊢ (134217728 * (W (j + 1) % 134217728) + if j + 1 = 0 then 0 else W (j + 1 - 1) % 134217728) = 134217728 * chain W L / 2 ^ (27 * (j + 1)) % 2 ^ 54
  have := (chain_div (W := W) (by omega : j ≤ L)).1
  --> this : chain W L / 2 ^ (27 * j) % 134217728 = W j % 134217728
  rw [e] at a
  --> a : chain W L / 2 ^ (27 * j) / 134217728 % 134217728 = W (j + 1) % 134217728
  rw [e, if_neg j.succ_ne_zero, Nat.add_sub_cancel]
  --> ⊢ 134217728 * (W (j + 1) % 134217728) + W j % 134217728 = chain W L / 2 ^ (27 * j) % 2 ^ 54
  omega

variable [Inst] [Work]

def tile (n s x : ℕ) : ℕ := run (2 * n) (scls (sp n) s) (rn_cls x)

def spot [Copy] (n s x j : ℕ) : ℕ := 9 * start cb (2 * n) s + offset (tile n s x) x + j

structure Entry (n s x : ℕ) : Prop where
  line : n < len
  state : s < NS (sp n)
  col : x < NX n

theorem space_even : space (2 * n) = sp n := by simp [space_def]

theorem Entry.lt_nI (E : Entry n s x) : rn_cls x < nI n := nI_def n ▸ cls_lt E.col

theorem Entry.lt_size (E : Entry n s x) : x - rn_edge (rn_cls x) < rn_size (NX n) (rn_cls x) :=
  Nat.sub_lt_sub_right (cls_spec x).1 (lt_min E.col (cls_spec x).2)

def half (r v : ℕ) : ℕ := if present r v = 1 then 2 ^ (bit r v - (vexp r + 27 * v)) else 0

theorem present_iff : present r v = 1 ↔ vexp r + 27 * v ≤ top r ∧ unit r < vexp r + 27 * v + 27 := by simp [present_def]

theorem half_le : half r v ≤ ₂26 := by
  unfold half
  --> ⊢ (if present r v = 1 then 2 ^ (bit r v - (vexp r + 27 * v)) else 0) ≤ 67108864
  split_ifs
  --> h✝ : present r v = 1  ⊢ 2 ^ (bit r v - (vexp r + 27 * v)) ≤ 67108864
  exacts [Nat.pow_le_pow_right (j := 26) Nat.two_pos (by rw [bit_def]; omega), by decide]

theorem half_mul : half r v * rn_two (vexp r + 27 * v) = if present r v = 1 then rn_two (bit r v) else 0 := by
  simp only [half, present_iff, bit_def]
  --> ⊢ ↑(if vexp r + 27 * v ≤ top r ∧ unit r < vexp r + 27 * v + 27 then 2 ^ (min (top r) (vexp r + 27 * v + 26) - (vexp r + 27 * v)) else 0) * rn_two (vexp r + 27 * v) = if vexp r + 27 * v ≤ top r ∧ unit r < vexp r + 27 * v + 27 then rn_two (min (top r) (vexp r + 27 * v + 26)) else 0
  split_ifs
  --> h✝ : vexp r + 27 * v ≤ top r ∧ unit r < vexp r + 27 * v + 27
  --> ⊢ ↑(2 ^ …) * rn_two (vexp r + 27 * v) = …
  · exponents
  --> h✝ : ¬(vexp r + 27 * v ≤ top r ∧ unit r < vexp r + 27 * v + 27)  ⊢ ↑0 * rn_two (vexp r + 27 * v) = 0
  · simp

theorem sum_half : ∑ v ∈ range m, half r v * rn_two (vexp r + 27 * v) ≤ rn_two (min (top r + 1) (vexp r + 27 * m)) := by
  induction m with
  --> ⊢ ∑ v ∈ range 0, ↑(half r v) * rn_two (vexp r + 27 * v) ≤ rn_two (min (top r + 1) (vexp r + 27 * 0))
  | zero => exact (two_pos _).le
  | succ m ih =>
    --> ih : ∑ v ∈ range m, ↑(half r v) * rn_two (vexp r + 27 * v) ≤ rn_two (min (top r + 1) (vexp r + 27 * m))
    --> ⊢ ∑ v ∈ range (m + 1), ↑(half r v) * rn_two (vexp r + 27 * v) ≤ rn_two (min (top r + 1) (vexp r + 27 * (m + 1)))
    grw [sum_range_succ, ih, half_mul]
    --> ⊢ (rn_two (min (top r + 1) (vexp r + 27 * m)) + if present r m = 1 then rn_two (bit r m) else 0) ≤ …
    have := bit_def r m
    --> this : bit r m = min (top r) (vexp r + 27 * m + 26)
    have := @present_iff r m _ _
    --> this : present r m = 1 ↔ vexp r + 27 * m ≤ top r ∧ unit r < vexp r + 27 * m + 27
    split_ifs
    --> h✝ : present r m = 1  ⊢ … + rn_two (bit r m) ≤ …
    · grw [show rn_two _ ≤ rn_two (bit r m) by exponents, ← two_mul, ← pow_one 2]; /-> ⊢ 2 ^ 1 * rn_two (bit r m) ≤ rn_two (min (top r + 1) (vexp r + 27 * (m + 1))) -/ exponents
    --> h✝ : ¬present r m = 1
    --> ⊢ rn_two (min (top r + 1) (vexp r + 27 * m)) + 0 ≤ rn_two (min (top r + 1) (vexp r + 27 * (m + 1)))
    · rw [add_zero]; /-> ⊢ rn_two (min (top r + 1) (vexp r + 27 * m)) ≤ rn_two (min (top r + 1) (vexp r + 27 * (m + 1))) -/ exponents

variable [Planned]

theorem layout : ok_layout = 1 := (ok_plan.out Planned.ok).1

theorem NX_lt : NX n < 6000 := by have := (ok_layout.out layout).1; rw [NX_def]; /-> this : max rank chi < 6000  ⊢ (if line n 4 = 0 then chi else rank) < 6000 -/ split_ifs <;> omega

theorem start_le (h : a ≤ b) (hb : b ≤ 2 * len) : opens a ≤ opens b := by
  induction b, h using Nat.le_induction with
  --> hb : a ≤ 2 * len  ⊢ opens a ≤ opens a
  | base => rfl
  --> ih : b ≤ 2 * len → opens a ≤ opens b;  hb : b + 1 ≤ 2 * len  ⊢ opens a ≤ opens (b + 1)
  | succ b _ ih => exact (ih (by omega)).trans ((ok_layout.out layout).2.2 b hb).1

theorem random_le : random n ≤ 1 := by rw [random_def]; /-> ⊢ (if op n 0 = 37 ∧ op n 1 = 37 then 1 else 0) ≤ 1 -/ split_ifs <;> decide

theorem checked_run (hp : ph < 2 * len) (hI : I < width ph) (s : ℕ) : let S := scls (space ph) s
    ok_run ph S I (At (run ph S 0)) (run ph S I) (if ph % 2 = 0 then last (run ph S I) + 1 else NB (ph / 2)) = 1 := ((ok_layout.out layout).2.2 ph hp).2.2 _ scls_lt I hI

variable [Copy] [Copied]

theorem checked_seg (hp : ph < 2 * len) (hs : s < NS (space ph)) : ok_seg cb ph s (scls (space ph) s) (segment cb ph s) = 1 :=
  ((ok_layout.out layout).2.2 ph hp).2.1 s hs cb Copied.lt

theorem decode (hp : ph < 2 * len) (hs : s < NS (space ph)) (hI : I < width ph) (hr : run ph (scls (space ph) s) I = r)
    (hk : (if ph % 2 = 0 then last r + 1 else NB (ph / 2)) = k) (hj : j < k) (hi : h * k + j < size r)
    (e : ph % 2 = 0 ∧ p = 9 * start cb ph s + Off (r + 16) + (h * k + j) ∨ ph % 2 = 1 ∧ p / 9 = start cb ph s + Off (r + 16) + (h * k + j)) :
    (9 * opens ph ≤ p ∧ p < 9 * opens (ph + 1) ∧ k ≤ 128 ∧ Off (r + 16) + h * k < ₂32) ∧
      X.g p = 2 * segment cb ph s + ph % 2 ∧ X.r p = record ph r I j + ₂16 * h := by
  obtain ⟨s1, s2, ch, -⟩ := ok_seg.out (checked_seg hp hs)
  --> s1 : opens ph ≤ start cb ph s;  s2 : start cb ph s + blocks ph (scls (space ph) s) ≤ opens (ph + 1)
  --> ch : bad_ch (start cb ph s) (4294967296 * (2 * segment cb ph s + ph % 2) + At (run ph (scls (space ph) s) 0)) (9 - ph % 2 * 8) (blocks ph (scls (space ph) s)) = 0
  obtain ⟨-, r1, r2, r3, rc⟩ := ok_run.out (checked_run hp hI s)
  --> r1 : (if ph % 2 = 0 then last (run ph (scls (space ph) s) I) + 1 else NB (ph / 2)) ≤ 128
  --> r2 : At (run ph (scls (space ph) s) 0) + 9 * blocks ph (scls (space ph) s) < 4294967296
  --> r3 : Off (run ph (scls (space ph) s) I + 16) + size (run ph (scls (space ph) s) I) ≤ (9 - ph % 2 * 8) * blocks ph (scls (space ph) s)
  simp only [hr, hk, bad_ch_def, sum_eq_zero_iff, mem_range, ite_eq_left_iff, one_ne_zero, imp_false, not_not, add_assoc (₂32 * _)] at r1 r3 rc ch
  --> r1 : k ≤ 128;  r3 : Off (r + 16) + size r ≤ (9 - ph % 2 * 8) * blocks ph (scls (space ph) s)
  --> rc : ∀ j < size r, Rec (At (run ph (scls (space ph) s) 0) + (Off (r + 16) + j)) = if j < k then record ph r I j else Rec (At (run ph (scls (space ph) s) 0) + (Off (r + 16) + j % k)) + 65536 * (j / k)
  --> ch : ∀ i < blocks ph (scls (space ph) s), Ch (start cb ph s + i) = … + (At (run ph (scls (space ph) s) 0) + (9 - ph % 2 * 8) * i)
  replace rc : Rec (At (run ph (scls (space ph) s) 0) + (Off (r + 16) + (h * k + j))) = record ph r I j + ₂16 * h := by
    have := (rc j (by omega_with hi)).trans (if_pos hj)
    --> this : Rec (At (run ph (scls (space ph) s) 0) + (Off (r + 16) + j)) = record ph r I j
    obtain rfl | z := h.eq_zero_or_pos
    --> hi : 0 * k + j < size r
    --> e : ph % 2 = 0 ∧ p = 9 * start cb ph s + Off (r + 16) + (0 * k + j) ∨ ph % 2 = 1 ∧ p / 9 = start cb ph s + Off (r + 16) + (0 * k + j)
    --> ⊢ Rec (At (run ph (scls (space ph) s) 0) + (Off (r + 16) + (0 * k + j))) = record ph r I j + 65536 * 0
    · rwa [zero_mul, zero_add]
    --> z : h > 0
    rw [rc _ hi, if_neg (le_add_right (Nat.le_mul_of_pos_left k z)).not_gt, mul_comm h, (unpack hj h).1, (unpack hj h).2, this]
  generalize scls (space ph) s = S, hq : p / 9 - start cb ph s = q at *
  --> S q : ℕ;  hq : p / 9 - start cb ph s = q;  hr : run ph S I = r
  --> s2 : start cb ph s + blocks ph S ≤ opens (ph + 1)
  --> r2 : At (run ph S 0) + 9 * blocks ph S < 4294967296
  --> r3 : Off (r + 16) + size r ≤ (9 - ph % 2 * 8) * blocks ph S
  --> ch : ∀ i < blocks ph S, Ch (start cb ph s + i) = … + (At (run ph S 0) + (9 - ph % 2 * 8) * i)
  --> rc : Rec (At (run ph S 0) + (Off (r + 16) + (h * k + j))) = record ph r I j + 65536 * h
  obtain ⟨l, a, b, c, d⟩ : (9 * opens ph ≤ p ∧ p < 9 * opens (ph + 1) ∧ k ≤ 128 ∧ Off (r + 16) + h * k < ₂32) ∧ q < blocks ph S ∧ p / 9 = start cb ph s + q ∧
      At (run ph S 0) + (9 - ph % 2 * 8) * q < ₂32 ∧ (9 - ph % 2 * 8) * q + (if ph % 2 = 0 then p % 9 else 0) = Off (r + 16) + (h * k + j) := by
    obtain ⟨z, e⟩ | ⟨z, e⟩ := e <;> simp only [z, seval] at r3 ⊢ <;> omega_with e hq hi r1 r2 r3 s1 s2
  have g := (unpack (ph.mod_lt Nat.two_pos) (segment cb ph s)).2
  --> g : (2 * segment cb ph s + ph % 2) % 2 = ph % 2
  refine ⟨l, ?_⟩
  --> ⊢ X.g p = 2 * segment cb ph s + ph % 2 ∧ X.r p = record ph r I j + 65536 * h
  simp only [X.place9_def, X.r_def, X.g_def, X.ch_def, b, ch q a, unpack c, g, add_assoc (At _), d, rc, true_and]

namespace Entry

variable (E : Entry n s x)
include E

theorem checked : ok_tile n (scls (sp n) s) (rn_cls x) (tile n s x) = 1 := (ok_lines.out (ok_plan.out Planned.ok).2.1 n E.line).2 _ scls_lt _ E.lt_nI

theorem fields : ok_fields n (scls (sp n) s) (rn_cls x) (tile n s x) = 1 := by have := ok_tile.out E.checked; omega

theorem seg (hc : c < 2) : Seg (2 * segment cb (2 * n) s + c) = seg_field cb n c s := by
  have S := (ok_seg.out (checked_seg (ph := 2 * n) (by simp [E.line]) (space_even ▸ E.state))).2.2.2
  --> S : if 2 * n % 2 = 0 then ∀ c < 2, Seg (2 * segment cb (2 * n) s + c) = seg_field cb (2 * n / 2) c s else if lay (2 * n / 2) / 12 = 1 then ∀ k < PK (2 * n / 2), Lane (Seg (2 * segment cb (2 * n) s + 1) % 4294967296 + k) = state_field cb (2 * n / 2) (Gat (gat (lay (2 * n / 2)) s + k)) else Seg (2 * segment cb (2 * n) s + 1) = state_field cb (2 * n / 2) s
  rw [if_pos (Nat.mul_mod_right ..), Nat.mul_div_cancel_left _ Nat.two_pos] at S
  --> S : ∀ c < 2, Seg (2 * segment cb (2 * n) s + c) = seg_field cb n c s
  exact S c hc

theorem term (hc : c < 2) (h : op n c ≠ 37) : ok_term n c (scls (sp n) s) (rn_cls x) (tile n s x) = 1 :=
  ((ok_tile.out E.checked).2.2.2.2.2.2.2.2.2.1 c hc).resolve_left h

theorem decode (hj : j ≤ last (tile n s x)) : let p := spot n s x j
    (9 * opens (2 * n) ≤ p ∧ p < 9 * opens (2 * n + 1) ∧ last (tile n s x) + 1 ≤ 128 ∧ offset (tile n s x) x < ₂32) ∧
      X.g p = 2 * segment cb (2 * n) s + 2 * n % 2 ∧ X.r p / ₂32 = tile n s x * RS + 3 * j ∧ X.r p % ₂32 / ₂16 = x ∧ X.r p % ₂16 / 16 = stride n ∧
        (X.r p / 4 % 2 = 0 ↔ ¬j < last (tile n s x)) ∧ X.r p % 4 = if j = 0 then 2 * random n else 1 := by
  have ⟨_, hs, hx⟩ := E
  --> line✝ : n < len;  hs : s < NS (sp n);  hx : x < NX n
  refine (Low.decode (I := rn_cls x) (r := tile n s x) (h := x - rn_edge (rn_cls x)) (by omega) (by rwa [space_even]) (by simp [width_def, E.lt_nI])
    (by rw [space_even, tile]) (by simp) (Nat.lt_add_one_of_le hj) ?_ (by rw [spot, offset_def]; omega)).imp (offset_def .. ▸ id) (.imp_right fun e => ?_)
  --> ⊢ (x - rn_edge (rn_cls x)) * (last (tile n s x) + 1) + j < size (tile n s x)
  · grw [(ok_tile.out E.checked).2.2.2.2.2.2.1, ← Nat.add_one_le_of_lt E.lt_size]
    --> ⊢ … < (x - rn_edge (rn_cls x) + 1) * (last (tile n s x) + 1)
    linarith
  --> e : X.r (spot n s x j) = record (2 * n) (tile n s x) (rn_cls x) j + 65536 * (x - rn_edge (rn_cls x))
  --> ⊢ X.r (spot n s x j) / 4294967296 = tile n s x * RS + 3 * j ∧ X.r (spot n s x j) % 4294967296 / 65536 = x ∧ X.r (spot n s x j) % 65536 / 16 = stride n ∧ (X.r (spot n s x j) / 4 % 2 = 0 ↔ ¬j < last (tile n s x)) ∧ X.r (spot n s x j) % 4 = if j = 0 then 2 * random n else 1
  have l := (⟨hx.trans NX_lt, (cls_spec x).1, (ok_fields.out E.fields).1, @random_le n _ _ _⟩ : _ ∧ _ ∧ _ ∧ _)
  --> l : x < 6000 ∧ rn_edge (rn_cls x) ≤ x ∧ stride n < 4096 ∧ random n ≤ 1
  rw [e, record_def, if_pos (Nat.mul_mod_right ..), Nat.mul_div_cancel_left _ Nat.two_pos]
  split_ifs with a <;> omega_with l a

theorem count_lt (hc : c < 2) (hj : j ≤ last (tile n s x)) : count n (tile n s x) c j < 50 := by
  rw [count_def]
  --> ⊢ (if op n c = 37 then 0 else rn_count (pat (tile n s x) c) j) < 50
  split_ifs with h
  --> h : op n c = 37  ⊢ 0 < 50
  · decide
  --> h : ¬op n c = 37  ⊢ rn_count (pat (tile n s x) c) j < 50
  obtain ⟨p, l, -⟩ := ok_term.out (E.term hc h)
  --> p : rn_ok_pattern (pat (tile n s x) c) = 1;  l : rn_len (pat (tile n s x) c) = last (tile n s x)
  exact (rn_ok_pattern.out p j (by omega)).1

end Entry

variable [Drawn] [Batch]

def item (c p f r q : ℕ) : ℕ := if c = 0 then X.word.term0.items.item p f r q else X.word.term1.items.item p f r q

/-- Item `i` of term `c` in word `j`. -/
def piece (n s x c j i : ℕ) : ℕ :=
  item c (spot n s x j) (Seg (2 * segment cb (2 * n) s + c)) (X.r (spot n s x j)) (tile n s x * RS + 3 * j + ahead n (tile n s x) c j % ₂16 + 2 * i)

def total (n s x c j : ℕ) : ℕ := ∑ i ∈ range (count n (tile n s x) c j), piece n s x c j i

/-- The computed value of a term. -/
def found (n s x c : ℕ) : ℝ :=
  ∑ j ∈ range (last (tile n s x) + 1), (total n s x c j - (if op n c = 37 then 0 else rn_bias (pat (tile n s x) c) j : ℕ)) * rn_two (unit (tile n s x) + 27 * j)

def full (n s x : ℕ) : ℕ := chain (fun j => X (spot n s x j)) (last (tile n s x)) * 2 ^ unit (tile n s x)

def raw (n s x v : ℕ) : ℕ := full n s x / 2 ^ (vexp (tile n s x) + 27 * v) % ₂27

def digit (n s x v : ℕ) : ℝ := raw n s x v - half (tile n s x) v

def approx (n s x : ℕ) : ℝ := ∑ v ∈ range (nv n), digit n s x v * rn_two (vexp (tile n s x) + 27 * v)

open X.word in
theorem word_sum (h : w e = word_field n r j 0) (l : ∀ c < 2, count n r c j < 50) :
    t p g e (Seg g) = t0 p g e + ∑ c ∈ range 2, ∑ i ∈ range (count n r c j), item c p (Seg (g + c)) e (e / ₂32 + ahead n r c j % ₂16 + 2 * i) := by
  rw [word_field_def, if_pos rfl] at h
  --> h : w e = 4294967296 * listing n r 1 j + listing n r 0 j
  have s c (hc : c < 2) : listing n r c j < ₂32 := by have := l c hc; rw [listing_def]; /-> this : count n r c j < 50  ⊢ 2048 * (ahead n r c j % 65536) + 8 * count n r c j + (count n r c j + 6) / 7 < 4294967296 -/ omega_with this
  have u := h ▸ unpack (s 0 (by decide)) (listing n r 1 j)
  --> u : w e / 4294967296 = listing n r 1 j ∧ w e % 4294967296 = listing n r 0 j
  rw [t_def, ite_eq_right_iff.2 fun h => by rw [term1_def, h, sum_range_zero], sum_range_succ, sum_range_one, ← sum_listed (u.2.trans (listing_def ..)) (l 0 (by decide)),
    ← sum_listed (x := w e / ₂32) (by rw [u.1, Nat.mod_eq_of_lt (s 1 (by decide)), listing_def]) (l 1 (by decide)), add_assoc]
  simp only [term0_def, term1_def, locals, item, if_true, one_ne_zero, if_false, add_zero]

variable [Taped]

theorem lt_nan (hn : n < len) (l : 9 * opens (2 * n) ≤ p) (u : p < 9 * opens (2 * n + 1)) : X p < NAN := by
  have h := ok_tape.out Taped.ok n hn
  --> h : failures (opens (2 * n)) (opens (2 * n + 1) - opens (2 * n)) = 0
  rw [failures_def] at h
  --> h : (∑ k ∈ range (opens (2 * n + 1) - opens (2 * n)), ∑ u ∈ range 3, ∑ v ∈ range 3, if 18446744073709551615 ≤ X (9 * (opens (2 * n) + k) + (3 * u + v)) then 1 else 0) = 0
  have := of_zero (of_zero (of_zero h (p / 9 - opens (2 * n)) (by omega)) (p % 9 / 3) (by omega)) (p % 9 % 3) (by omega)
  --> this : (if 18446744073709551615 ≤ X (9 * (opens (2 * n) + (p / 9 - opens (2 * n))) + (3 * (p % 9 / 3) + p % 9 % 3)) then 1 else 0) = 0
  rw [Nat.add_sub_cancel' (by omega), Nat.div_add_mod, Nat.div_add_mod] at this
  --> this : (if 18446744073709551615 ≤ X p then 1 else 0) = 0
  simpa using this

namespace Entry

variable (E : Entry n s x)
include E

theorem word (hj : j ≤ last (tile n s x)) : (∀ c < 2, total n s x c j < NAN) ∧
    (if j < last (tile n s x) then X (spot n s x j) % ₂27 else X (spot n s x j)) < word_field n (tile n s x) j 2 ∧ X (spot n s x j) + losses n (tile n s x) j =
      ∑ c ∈ range 2, total n s x c j + random n * input cb (arg n 0) x s + (if j = 0 then 0 else X (spot n s x (j - 1)) / ₂27) + gains n (tile n s x) j := by
  obtain ⟨⟨l, u, -⟩, g, r, hx, -, more, flag⟩ := E.decode hj
  --> l : 9 * opens (2 * n) ≤ spot n s x j;  u : spot n s x j < 9 * opens (2 * n + 1)
  --> g : X.g (spot n s x j) = 2 * segment cb (2 * n) s + 2 * n % 2
  --> r : X.r (spot n s x j) / 4294967296 = tile n s x * RS + 3 * j
  --> hx : X.r (spot n s x j) % 4294967296 / 65536 = x
  --> more : X.r (spot n s x j) / 4 % 2 = 0 ↔ ¬j < last (tile n s x)
  --> flag : X.r (spot n s x j) % 4 = if j = 0 then 2 * random n else 1
  obtain ⟨low, w⟩ := (ok_fields.out E.fields).2.1 j (by omega_with hj)
  --> low : losses n (tile n s x) j ≤ 9223372036854775808
  --> w : ∀ t < 3, D (tile n s x * RS + 3 * j + t) = word_field n (tile n s x) j t
  have e := X_def (spot n s x j)
  --> e : X (spot n s x j) = if X.g (spot n s x j) % 2 = 0 then X.word (spot n s x j) (X.g (spot n s x j)) (X.r (spot n s x j)) (X.f (spot n s x j)) else if X.place9 (spot n s x j) = 8 then X.end (spot n s x j) else if X.k (spot n s x j) < X.r (spot n s x j) / 4294967296 % 65536 then X.pack (spot n s x j) (X.f (spot n s x j)) (X.r (spot n s x j)) (X.k (spot n s x j)) else 288230376218820608
  simp only [X.f_def, g, Nat.mul_mod_right, add_zero, if_true, X.word_def, more, ite_not, X.word.most_def, r, w 2 (by decide)] at e
  replace e := (ite_eq_iff.1 e.symm).resolve_right fun h => (lt_nan E.line l u).ne' h.2
  generalize ht : X.word.t .. = t at e
  --> t : ℕ
  --> ht : X.word.t (spot n s x j) (2 * segment cb (2 * n) s) (X.r (spot n s x j)) (Seg (2 * segment cb (2 * n) s)) = t
  --> e : (t / 4611686018427387904 = 2 ∧ (if j < last (tile n s x) then t % 134217728 else t % 9223372036854775808) < word_field n (tile n s x) j 2) ∧ t % 9223372036854775808 = X (spot n s x j)
  obtain ⟨⟨m, h⟩, e⟩ := e
  --> e : t % 9223372036854775808 = X (spot n s x j);  m : t / 4611686018427387904 = 2
  --> h : (if j < last (tile n s x) then t % 134217728 else t % 9223372036854775808) < word_field n (tile n s x) j 2
  rw [← Nat.mod_mod_of_dvd t (by decide : ₂27 ∣ ₂63), e] at h
  --> h : (if j < last (tile n s x) then X (spot n s x j) % 134217728 else X (spot n s x j)) < word_field n (tile n s x) j 2
  rw [word_sum (by rw [X.word.w_def, r]; exact w 0 (by decide)) fun _ => (E.count_lt · hj), r, sum_eq (g := (total n s x · j)) fun _ _ => by rfl,
    (?_ : X.word.t0 .. = ₂63 + gains n (tile n s x) j - losses n (tile n s x) j + (random n * input cb (arg n 0) x s + if j = 0 then 0 else X (spot n s x (j - 1)) / ₂27))] at ht
  --> ht : 9223372036854775808 + gains n (tile n s x) j - losses n (tile n s x) j + (random n * input cb (arg n 0) x s + if j = 0 then 0 else X (spot n s x (j - 1)) / 134217728) + ∑ k ∈ range 2, total n s x k j = t
  · exact ⟨fun c => of_sum (f := (total n s x · j)) (by omega_with ht m), h, by omega_with ht m e low⟩
  --> ht : X.word.t0 (spot n s x j) (2 * segment cb (2 * n) s) (X.r (spot n s x j)) + ∑ k ∈ range 2, total n s x k j = t
  --> ⊢ X.word.t0 (spot n s x j) (2 * segment cb (2 * n) s) (X.r (spot n s x j)) = 9223372036854775808 + gains n (tile n s x) j - losses n (tile n s x) j + (random n * input cb (arg n 0) x s + …)
  rw [X.word.t0_def, X.word.plus_def, r, w 1 (by decide), word_field_def, if_neg one_ne_zero, if_pos rfl, hx, ← Nat.mod_mod_of_dvd _ (by decide : 2 ∣ 4), flag]
  --> ⊢ (if (if j = 0 then 2 * random n else 1) = 0 then … else 9223372036854775808 + gains n (tile n s x) j - losses n (tile n s x) j + if (if j = 0 then 2 * random n else 1) % 2 = 0 then fetch (2 * segment cb (2 * n) s + 0) x else (if spot n s x j - 1 < spot n s x j then X (spot n s x j - 1) else 0) / 134217728) = 9223372036854775808 + gains n (tile n s x) j - losses n (tile n s x) j + …
  generalize ₂63 + gains .. - _ = y
  --> y : ℕ  ⊢ (if … then y else y + …) = y + …
  by_cases z : random n = 0
  --> z : random n = 0
  · cases j <;> simp [z, spot]
  --> z : ¬random n = 0
  obtain rfl : j = 0 := Nat.le_zero.1 (((ok_tile.out E.checked).2.2.2.2.2.2.2.2.2.2.resolve_left z).1 ▸ hj)
  --> ⊢ (if (if 0 = 0 then 2 * random n else 1) = 0 then y else y + if (if 0 = 0 then 2 * random n else 1) % 2 = 0 then … else (if spot n s x 0 - 1 < spot n s x 0 then X (spot n s x 0 - 1) else 0) / 134217728) = y + (random n * input cb (arg n 0) x s + if 0 = 0 then 0 else X (spot n s x (0 - 1)) / 134217728)
  have o := (ite_ne_right_iff.1 (random_def n ▸ z)).1
  --> o : op n 0 = 37 ∧ op n 1 = 37
  have a := E.seg (c := 0) (by decide)
  --> a : Seg (2 * segment cb (2 * n) s + 0) = seg_field cb n 0 s
  rw [add_zero] at a
  --> a : Seg (2 * segment cb (2 * n) s) = seg_field cb n 0 s
  simp [random_def, o, fetch_def, a, unpack (Copied.lt.trans_le (nc_def ▸ Nat.mod_lt _ (by decide)) : cb < 256), E.seg, seg_field_def]

theorem full_lt : full n s x < 2 ^ (top (tile n s x) + 1) := by
  rw [← pow_sub_mul_pow 2 (Nat.le_succ_of_le (ok_tile.out E.checked).2.2.2.1), full]
  --> ⊢ chain (fun j => X (spot n s x j)) (last (tile n s x)) * 2 ^ unit (tile n s x) < 2 ^ ((top (tile n s x)).succ - unit (tile n s x)) * 2 ^ unit (tile n s x)
  refine Nat.mul_lt_mul_of_pos_right (chain_lt fun j hj => (E.word hj).2.1.trans_le ?_) (by positivity)
  --> j : ℕ;  hj : j ≤ last (tile n s x)
  --> ⊢ word_field n (tile n s x) j 2 ≤ 2 ^ ((top (tile n s x)).succ - unit (tile n s x) - 27 * j)
  simp only [word_field_def, seval]
  --> ⊢ rn_pow (min 63 (top (tile n s x) + 1 - (unit (tile n s x) + 27 * j))) ≤ …
  exact Nat.pow_le_pow_right Nat.two_pos (by omega)

theorem raw_le : raw n s x v ≤ 2 * half (tile n s x) v - 1 := by
  have l := E.full_lt
  --> l : full n s x < 2 ^ (top (tile n s x) + 1)
  have d : 2 ^ unit (tile n s x) ∣ full n s x := dvd_mul_left ..
  simp only [raw, half, present_iff, bit_def, ← Nat.mod_mul_right_div_self, show ₂27 = 2 ^ 27 from rfl, ← pow_add]
  --> ⊢ full n s x % 2 ^ (vexp (tile n s x) + 27 * v + 27) / 2 ^ (vexp (tile n s x) + 27 * v) ≤ (2 * if vexp (tile n s x) + 27 * v ≤ top (tile n s x) ∧ unit (tile n s x) < vexp (tile n s x) + 27 * v + 27 then 2 ^ (min (top (tile n s x)) (vexp (tile n s x) + 27 * v + 26) - (vexp (tile n s x) + 27 * v)) else 0) - 1
  generalize tile n s x = r, full n s x = A at *
  --> r A : ℕ;  l : A < 2 ^ (top r + 1);  d : 2 ^ unit r ∣ A
  --> ⊢ A % 2 ^ (vexp r + 27 * v + 27) / 2 ^ (vexp r + 27 * v) ≤ (2 * if vexp r + 27 * v ≤ top r ∧ unit r < vexp r + 27 * v + 27 then 2 ^ (min (top r) (vexp r + 27 * v + 26) - (vexp r + 27 * v)) else 0) - 1
  generalize vexp r + 27 * v = b
  --> b : ℕ
  --> ⊢ A % 2 ^ (b + 27) / 2 ^ b ≤ (2 * if b ≤ top r ∧ unit r < b + 27 then 2 ^ (min (top r) (b + 26) - b) else 0) - 1
  have m t (h : min (top r + 1) (b + 27) ≤ b + t) : A % 2 ^ (b + 27) / 2 ^ b < 2 ^ t := Nat.div_lt_of_lt_mul <| by
    --> t : ℕ;  h : min (top r + 1) (b + 27) ≤ b + t  ⊢ A % 2 ^ (b + 27) < 2 ^ b * 2 ^ t
    obtain h | h := min_le_iff.1 h <;> grw [← pow_add, ← Nat.pow_le_pow_right Nat.two_pos h]
    --> h : top r + 1 ≤ b + t  ⊢ A % 2 ^ (b + 27) < 2 ^ (top r + 1)
    exacts [(Nat.mod_le ..).trans_lt l, Nat.mod_lt _ (by positivity)]
  split_ifs with c
  --> c : b ≤ top r ∧ unit r < b + 27  ⊢ A % 2 ^ (b + 27) / 2 ^ b ≤ 2 * 2 ^ (min (top r) (b + 26) - b) - 1
  · have := m (min (top r) (b + 26) - b + 1); /-> this : min (top r + 1) (b + 27) ≤ b + (min (top r) (b + 26) - b + 1) → A % 2 ^ (b + 27) / 2 ^ b < 2 ^ (min (top r) (b + 26) - b + 1) -/ omega
  --> c : ¬(b ≤ top r ∧ unit r < b + 27)  ⊢ A % 2 ^ (b + 27) / 2 ^ b ≤ 2 * 0 - 1
  by_cases c' : b ≤ top r
  --> c' : b ≤ top r
  · simp [Nat.mod_eq_zero_of_dvd ((pow_dvd_pow 2 (by omega : b + 27 ≤ unit r)).trans d)]
  --> c' : ¬b ≤ top r
  · have := m 0; /-> this : min (top r + 1) (b + 27) ≤ b + 0 → A % 2 ^ (b + 27) / 2 ^ b < 2 ^ 0 -/ omega

theorem digit_le : |digit n s x v| ≤ half (tile n s x) v := by
  have := E.raw_le (v := v)
  --> this : raw n s x v ≤ 2 * half (tile n s x) v - 1
  rw [digit, abs_sub_le_iff, sub_le_iff_le_add, sub_le_iff_le_add]
  --> ⊢ ↑(raw n s x v) ≤ ↑(half (tile n s x) v) + ↑(half (tile n s x) v) ∧ ↑(half (tile n s x) v) ≤ ↑(half (tile n s x) v) + ↑(raw n s x v)
  norm_cast
  --> ⊢ raw n s x v ≤ half (tile n s x) v + half (tile n s x) v ∧ half (tile n s x) v ≤ half (tile n s x) v + raw n s x v
  omega

theorem approx_le : |approx n s x| ≤ rn_two (top (tile n s x) + 1) :=
  (abs_sum fun v _ => by grw [abs_mul, E.digit_le, abs_of_pos (two_pos _)]).trans (sum_half.trans (by exponents))

theorem full_eq : full n s x * rn_two 0 = random n * ((input cb (arg n 0) x s - 2 ^ 61) * rn_two base) + ∑ c ∈ range 2, found n s x c +
    ∑ v ∈ range (nv n), half (tile n s x) v * rn_two (vexp (tile n s x) + 27 * v) := by
  obtain ⟨-, -, -, u, -, -, -, -, -, -, z⟩ := ok_tile.out E.checked
  --> u : unit (tile n s x) ≤ top (tile n s x)
  --> z : random n = 0 ∨ last (tile n s x) = 0 ∧ unit (tile n s x) = base
  have w j hj := congrArg (Nat.cast (R := ℝ)) (E.word (j := j) hj).2.2
  --> w : ∀ j ≤ last (tile n s x), ↑(X (spot n s x j) + losses n (tile n s x) j) = ↑((∑ c ∈ range 2, total n s x c j + random n * input cb (arg n 0) x s + if j = 0 then 0 else X (spot n s x (j - 1)) / 134217728) + gains n (tile n s x) j)
  simp only [full, found, half_mul, gains_def, losses_def] at w ⊢
  --> ⊢ ↑(chain (fun j => X (spot n s x j)) (last (tile n s x)) * 2 ^ unit (tile n s x)) * rn_two 0 = … + ∑ c ∈ range 2, ∑ j ∈ range (last (tile n s x) + 1), (↑(total n s x c j) - ↑(if op n c = 37 then 0 else rn_bias (pat (tile n s x) c) j)) * rn_two (unit (tile n s x) + 27 * j) + ∑ x_1 ∈ range (nv n), if present (tile n s x) x_1 = 1 then rn_two (bit (tile n s x) x_1) else 0
  generalize tile n s x = r at *
  --> r : ℕ;  u : unit r ≤ top r;  z : random n = 0 ∨ last r = 0 ∧ unit r = base
  --> w : ∀ j ≤ last r, ↑(X (spot n s x j) + ((if j = 0 then 0 else 17179869184) + 2305843009213693952 * random n + ∑ c ∈ range 2, if op n c = 37 then 0 else rn_bias (pat r c) j)) = ↑(… + ((if j < last r then 2305843009213693952 else 0) + ∑ v ∈ range (nv n), if present r v = 1 ∧ min ((bit r v - unit r) / 27) (last r) = j then rn_pow (bit r v - (unit r + 27 * j)) else 0))
  --> ⊢ ↑(chain (fun j => X (spot n s x j)) (last r) * 2 ^ unit r) * rn_two 0 = … + ∑ c ∈ range 2, ∑ j ∈ range (last r + 1), (↑(total n s x c j) - ↑(if op n c = 37 then 0 else rn_bias (pat r c) j)) * rn_two (unit r + 27 * j) + ∑ x ∈ range (nv n), if present r x = 1 then rn_two (bit r x) else 0
  rw [Nat.cast_mul, chain_sum (c := 0) (T := fun j => random n * (input cb (arg n 0) x s - 2 ^ 61) +
    ∑ c ∈ range 2, (total n s x c j - (if op n c = 37 then 0 else rn_bias (pat r c) j : ℕ) : ℝ) +
    ∑ v ∈ range (nv n), if present r v = 1 ∧ min ((bit r v - unit r) / 27) (last r) = j then (rn_pow (bit r v - (unit r + 27 * j)) : ℝ) else 0) fun j hj => ?_]
  · rw [mul_assoc, show (2 ^ unit r : ℕ) * rn_two 0 = rn_two (unit r) by exponents]
    simp only [zero_add, sum_mul, mul_comm (2 ^ _ : ℝ) (_ + _), mul_assoc, ← two_add]
    --> ⊢ ∑ x_1 ∈ range (last r + 1), (↑(random n) * … + ∑ c ∈ range 2, (↑(total n s x c x_1) - ↑(if op n c = 37 then 0 else rn_bias (pat r c) x_1)) + ∑ v ∈ range (nv n), if present r v = 1 ∧ min ((bit r v - unit r) / 27) (last r) = x_1 then ↑(rn_pow (bit r v - (unit r + 27 * x_1))) else 0) * rn_two (unit r + 27 * x_1) = ↑(random n) * ((↑(input cb (arg n 0) x s) - 2 ^ 61) * rn_two base) + … + …
    simp only [add_mul, sum_add_distrib, sum_mul, sum_comm (s := range (last r + 1))]
    --> ⊢ ∑ x_1 ∈ range (last r + 1), … * rn_two (unit r + 27 * x_1) + ∑ y ∈ range 2, ∑ x_1 ∈ range (last r + 1), (↑(total n s x y x_1) - ↑(if op n y = 37 then 0 else rn_bias (pat r y) x_1)) * rn_two (unit r + 27 * x_1) + ∑ y ∈ range (nv n), ∑ x ∈ range (last r + 1), (if present r y = 1 ∧ min ((bit r y - unit r) / 27) (last r) = x then ↑(rn_pow (bit r y - (unit r + 27 * x))) else 0) * rn_two (unit r + 27 * x) = …
    refine congrArg₂ _ (congrArg (· + _) (by obtain z | z := z <;> simp [z, mul_assoc])) (sum_eq fun v _ => ?_)
    --> v : ℕ;  x✝ : v < nv n
    --> ⊢ ∑ x ∈ range (last r + 1), (if present r v = 1 ∧ min ((bit r v - unit r) / 27) (last r) = x then ↑(rn_pow (bit r v - (unit r + 27 * x))) else 0) * rn_two (unit r + 27 * x) = if present r v = 1 then rn_two (bit r v) else 0
    by_cases h : present r v = 1 <;> simp [h]
    --> h : present r v = 1
    --> ⊢ ↑(rn_pow (bit r v - (unit r + 27 * …))) * rn_two (unit r + 27 * min ((bit r v - unit r) / 27) (last r)) = rn_two (bit r v)
    rw [present_iff] at h
    --> h : vexp r + 27 * v ≤ top r ∧ unit r < vexp r + 27 * v + 27
    rw [bit_def]
    --> ⊢ ↑(rn_pow (min (top r) (vexp r + 27 * v + 26) - (unit r + 27 * min ((min (top r) (vexp r + 27 * v + 26) - unit r) / 27) (last r)))) * rn_two (unit r + 27 * min ((min (top r) (vexp r + 27 * v + 26) - unit r) / 27) (last r)) = rn_two (min (top r) (vexp r + 27 * v + 26))
    exponents
  --> j : ℕ;  hj : j ≤ last r
  --> ⊢ ↑(X (spot n s x j)) = ((↑(random n) * … + ∑ c ∈ range 2, … + ∑ v ∈ range (nv n), if present r v = 1 ∧ min ((bit r v - unit r) / 27) (last r) = j then ↑(rn_pow (bit r v - (unit r + 27 * j))) else 0) + if j = 0 then 0 else ↑(X (spot n s x (j - 1)) / 134217728) - 17179869184) + if j < last r then 2305843009213693952 else 0
  have := w j hj
  push_cast at this ⊢
  --> ⊢ ↑(X (spot n s x j)) = ((… + ∑ x_1 ∈ range 2, (↑(total n s x x_1 j) - if op n x_1 = 37 then 0 else ↑(rn_bias (pat r x_1) j)) + …) + …) + …
  rw [sum_sub_distrib]
  --> ⊢ ↑(X (spot n s x j)) = ((… + (∑ x_1 ∈ range 2, ↑(total n s x x_1 j) - ∑ x ∈ range 2, if op n x = 37 then 0 else ↑(rn_bias (pat r x) j)) + …) + …) + …
  split_ifs at this ⊢ <;> linarith

theorem approx_near : |random n * ((input cb (arg n 0) x s - 2 ^ 61) * rn_two base) + ∑ c ∈ range 2, found n s x c - approx n s x| ≤
    if unit (tile n s x) < vexp (tile n s x) then rn_two (vexp (tile n s x)) else 0 := by
  have d : 2 ^ unit (tile n s x) ∣ full n s x := dvd_mul_left ..
  have l := E.full_lt.trans_le (Nat.pow_le_pow_right Nat.two_pos (ok_tile.out E.checked).2.2.2.2.2.1)
  --> l : full n s x < 2 ^ (vexp (tile n s x) + 27 * nv n)
  simp only [← sub_eq_of_eq_add E.full_eq, approx, digit, raw]
  --> ⊢ |↑(full n s x) * rn_two 0 - ∑ v ∈ range (nv n), ↑(half (tile n s x) v) * rn_two (vexp (tile n s x) + 27 * v) - ∑ v ∈ range (nv n), (↑(full n s x / 2 ^ (vexp (tile n s x) + 27 * v) % 134217728) - ↑(half (tile n s x) v)) * rn_two (vexp (tile n s x) + 27 * v)| ≤ …
  generalize tile n s x = r, full n s x = A at *
  --> r A : ℕ;  d : 2 ^ unit r ∣ A;  l : A < 2 ^ (vexp r + 27 * nv n)
  --> ⊢ |↑A * rn_two 0 - ∑ v ∈ range (nv n), ↑(half r v) * rn_two (vexp r + 27 * v) - ∑ v ∈ range (nv n), (↑(A / 2 ^ (vexp r + 27 * v) % 134217728) - ↑(half r v)) * rn_two (vexp r + 27 * v)| ≤ if unit r < vexp r then rn_two (vexp r) else 0
  have t b : rn_two b = 2 ^ b * rn_two 0 := by exponents
  have e m : ∑ v ∈ range m, (A / 2 ^ (vexp r + 27 * v) % ₂27 : ℕ) * rn_two (vexp r + 27 * v) = ((A % 2 ^ (vexp r + 27 * m) : ℕ) - (A % 2 ^ vexp r : ℕ)) * rn_two 0 := by
    induction m with
    --> ⊢ ∑ v ∈ range 0, … = (↑(A % 2 ^ (vexp r + 27 * 0)) - ↑(A % 2 ^ vexp r)) * rn_two 0
    | zero => simp
    --> ih : ∑ v ∈ range m, ↑(A / 2 ^ (vexp r + 27 * v) % 134217728) * rn_two (vexp r + 27 * v) = (↑(A % 2 ^ (vexp r + 27 * m)) - ↑(A % 2 ^ vexp r)) * rn_two 0
    --> ⊢ ∑ v ∈ range (m + 1), … = (↑(A % 2 ^ (vexp r + 27 * (m + 1))) - ↑(A % 2 ^ vexp r)) * rn_two 0
    | succ m ih => rw [sum_range_succ, ih, mul_add, ← add_assoc, pow_add _ (_ + _), Nat.mod_mul, t (_ + _)]; push_cast; /-> ⊢ (↑(A % 2 ^ (vexp r + 27 * m)) - ↑(A % 2 ^ vexp r)) * rn_two 0 + ↑(A / 2 ^ (vexp r + 27 * m) % 134217728) * (2 ^ (vexp r + 27 * m) * rn_two 0) = (↑(A % 2 ^ (vexp r + 27 * m)) + 2 ^ (vexp r + 27 * m) * ↑(A / 2 ^ (vexp r + 27 * m) % 134217728) - ↑(A % 2 ^ vexp r)) * rn_two 0 -/ ring
  simp only [sub_mul, sum_sub_distrib, e, Nat.mod_eq_of_lt l, sub_sub_sub_cancel_right, sub_sub_cancel]
  --> ⊢ |↑(A % 2 ^ vexp r) * rn_two 0| ≤ if unit r < vexp r then rn_two (vexp r) else 0
  rw [abs_of_nonneg (by positivity)]
  --> ⊢ ↑(A % 2 ^ vexp r) * rn_two 0 ≤ if unit r < vexp r then rn_two (vexp r) else 0
  split_ifs with c
  --> c : unit r < vexp r  ⊢ ↑(A % 2 ^ vexp r) * rn_two 0 ≤ rn_two (vexp r)
  · grw [t (vexp r), Nat.mod_lt A (by positivity : 0 < 2 ^ vexp r)]; /-> ⊢ ↑(2 ^ vexp r) * rn_two 0 ≤ 2 ^ vexp r * rn_two 0 -/ simp
  --> c : ¬unit r < vexp r  ⊢ ↑(A % 2 ^ vexp r) * rn_two 0 ≤ 0
  · simp [Nat.mod_eq_zero_of_dvd ((pow_dvd_pow 2 (not_lt.1 c)).trans d)]

open X.pack.digit in
theorem cut (hv : v < nv n) (hp : 9 * opens (2 * n + 1) ≤ p) (he : e / ₂48 = 3 * LM + 2 * v) (hs : X.pack.digit.s g e k = state_field cb n s)
    (hx : (if e % 2 = 0 then k else e % ₂32 / ₂16) = x) : X.pack.digit p g e k = raw n s x v + (₂26 - half (tile n s x) v) := by
  obtain ⟨-, -, f, L⟩ := ok_fields.out E.fields
  --> f : ∀ v < nv n, ∀ t < 2, D (tile n s x * RS + (3 * LM + 2 * v) + t) = digit_field (tile n s x) v t
  --> L : ∀ x_1 < rn_size (NX n) (rn_cls x), Loc (loc n (scls (sp n) s) + (rn_edge (rn_cls x) + x_1)) = 4294967296 * (tile n s x * RS) + (Off (tile n s x + 16) + x_1 * (last (tile n s x) + 1))
  obtain ⟨-, -, l, o⟩ := (E.decode le_rfl).1
  --> l : last (tile n s x) + 1 ≤ 128;  o : offset (tile n s x) x < 4294967296
  specialize L _ E.lt_size
  --> L : Loc (loc n (scls (sp n) s) + (rn_edge (rn_cls x) + (x - rn_edge (rn_cls x)))) = 4294967296 * (tile n s x * RS) + (Off (tile n s x + 16) + (x - rn_edge (rn_cls x)) * (last (tile n s x) + 1))
  rw [← offset_def, Nat.add_sub_cancel' (cls_spec x).1] at L
  --> L : Loc (loc n (scls (sp n) s) + x) = 4294967296 * (tile n s x * RS) + offset (tile n s x) x
  have q {b} (h : b < ₂32) a : (₂32 * a + b) / ₂32 = a ∧ (₂32 * a + b) % ₂32 = b := by omega
  have r j (hj : j ≤ last (tile n s x)) := (X.at_def p _).trans (if_pos ((E.decode hj).1.2.1.trans_le hp))
  --> r : ∀ j ≤ last (tile n s x), X.at p (spot n s x j) = X (spot n s x j)
  simp only [X.pack.digit_def, w_def, ← X.at_def, a_def, j_def, d_def, x_def, hs, hx, he, state_field_def, q o, q (ok_tile.out E.checked).2.2.2.2.2.2.2.1, L, f v hv, ← spot.eq_1, Nat.reduceLT]
  --> ⊢ (if digit_field (tile n s x) v 1 % 2 = 0 then X.at p (spot n s x (digit_field (tile n s x) v 1 % 256 / 2)) else 134217728 * (X.at p (spot n s x (digit_field (tile n s x) v 1 % 256 / 2)) % 134217728) + if digit_field (tile n s x) v 1 % 256 = 1 then 0 else X.at p (spot n s x (digit_field (tile n s x) v 1 % 256 / 2) - 1) % 134217728) / digit_field (tile n s x) v 0 % 134217728 + digit_field (tile n s x) v 1 / 256 = …
  by_cases c : present (tile n s x) v = 1
  swap
  --> c : ¬present (tile n s x) v = 1
  · have : present (tile n s x) v = 0 := by rw [present_def, if_neg (present_iff.not.1 c)]
    simpa [digit_field_def, this, half] using E.raw_le (v := v)
  --> c : present (tile n s x) v = 1
  rw [raw, full, half, if_pos c]
  --> ⊢ … = chain (fun j => X (spot n s x j)) (last (tile n s x)) * 2 ^ unit (tile n s x) / 2 ^ (vexp (tile n s x) + 27 * v) % 134217728 + (67108864 - 2 ^ (bit (tile n s x) v - (vexp (tile n s x) + 27 * v)))
  clear L f q o hs hx
  generalize tile n s x = t at *
  --> t : ℕ;  l : last t + 1 ≤ 128;  r : ∀ j ≤ last t, X.at p (spot n s x j) = X (spot n s x j)
  --> c : present t v = 1  ⊢ (long)
  generalize hb : vexp t + 27 * v + 27 - unit t = b
  --> b : ℕ;  hb : vexp t + 27 * v + 27 - unit t = b  ⊢ (long)
  obtain ⟨j, hj⟩ : ∃ j, j = min (b / 27) (last t + 1) := exists_eq
  have z N : N * 2 ^ unit t / 2 ^ (vexp t + 27 * v) = ₂27 * N / 2 ^ b := by
    rw [← Nat.mul_div_mul_left _ _ (Nat.two_pow_pos 27), ← pow_add, show 27 + (vexp t + 27 * v) = b + unit t by have := present_iff.1 c; /-> this : vexp t + 27 * v ≤ top t ∧ unit t < vexp t + 27 * v + 27 -/ omega,
      pow_add 2 b, ← mul_assoc, Nat.mul_div_mul_right _ _ (by positivity)]
  have d := digit_field_def t v
  --> d : ∀ (t_1 : ℕ), digit_field t v t_1 = if present t v = 0 then 17179869184 * t_1 else if t_1 = 0 then rn_pow (vexp t + 27 * v + 27 - unit t - 27 * min ((vexp t + 27 * v + 27 - unit t) / 27) (last t + 1)) else 256 * (67108864 - rn_pow (bit t v - (vexp t + 27 * v))) + if last t < min ((vexp t + 27 * v + 27 - unit t) / 27) (last t + 1) then 2 * last t else 2 * min ((vexp t + 27 * v + 27 - unit t) / 27) (last t + 1) + 1
  --> ⊢ (long)
  simp only [c, hb, ← hj, one_ne_zero, if_false, rn_pow] at d
  --> d : ∀ (t_1 : ℕ), digit_field t v t_1 = if t_1 = 0 then 2 ^ (b - 27 * j) else 256 * (67108864 - 2 ^ (bit t v - (vexp t + 27 * v))) + if last t < j then 2 * last t else 2 * j + 1
  --> ⊢ (long)
  rw [z, ← chain_cut hj, d 0, if_pos rfl]
  replace d := (d 1).trans (if_neg one_ne_zero)
  --> d : digit_field t v 1 = …  ⊢ (long)
  generalize ₂26 - 2 ^ (bit t v - _) = y at *
  --> y : ℕ;  d : digit_field t v 1 = 256 * y + if last t < j then 2 * last t else 2 * j + 1  ⊢ (long)
  refine congrArg₂ _ (congrArg (· / _ % _) ?_) (by split_ifs at d <;> omega)
  split_ifs at d with c
  --> c : last t < j;  d : digit_field t v 1 = 256 * y + 2 * last t  ⊢ (long)
  · rw [if_pos (by omega), if_pos c, show digit_field t v 1 % 256 / 2 = last t by omega, r _ le_rfl]
  --> c : ¬last t < j;  d : digit_field t v 1 = 256 * y + (2 * j + 1)  ⊢ (long)
  rw [if_neg (by omega), if_neg c, show digit_field t v 1 % 256 / 2 = j by omega, r _ (by omega)]
  --> ⊢ (134217728 * (X (spot n s x j) % 134217728) + if digit_field t v 1 % 256 = 1 then 0 else X.at p (spot n s x j - 1) % 134217728) = 134217728 * (X (spot n s x j) % 134217728) + if j = 0 then 0 else X (spot n s x (j - 1)) % 134217728
  refine congrArg _ (ite_congr (propext (by omega)) (fun _ => rfl) fun _ => ?_)
  --> x✝ : ¬j = 0  ⊢ X.at p (spot n s x j - 1) % 134217728 = X (spot n s x (j - 1)) % 134217728
  rw [← r _ (by omega), spot, spot, Nat.add_sub_assoc (by omega)]

end Entry

/-- Lane `k` of vector `h` in segment `f` of line `n` comes from this state and column. -/
def laneState (n f k : ℕ) : ℕ := if lay n / 12 = 1 then Gat (gat (lay n) f + k) else f

def laneCol (n h k : ℕ) : ℕ := if lay n / 12 = 1 then h else k

theorem packed (hn : n < len) (hf : f < NS (space (2 * n + 1))) (hv : v < nv n) (hr : run (2 * n + 1) (scls (space (2 * n + 1)) f) v = r) (hh : h < 6000) (hb : b < NB n)
    (hi : h * NB n + b < size r) (E : ∀ k < PK n, Entry n (laneState n f k) (laneCol n h k)) (ha : a = 9 * (start cb (2 * n + 1) f + Off (r + 16) + (h * NB n + b)))
    (hW : ∀ q < 9 * opens (2 * n + 1 + 1), W q = X q) : Block W a ∧ ∀ k < PK n, k / 16 = b → read 1 W a (k % 16) = digit n (laneState n f k) (laneCol n h k) v := by
  have o : (2 * n + 1) / 2 = n ∧ (2 * n + 1) % 2 = 1 := by omega
  have hp : 2 * n + 1 < 2 * len := by omega
  have hI : v < width (2 * n + 1) := by simpa [width_def, o]
  have d t (ht : t < 9) := decode (p := a + t) hp hf hI hr (by simp [o]) hb hi (by omega)
  --> d : ∀ t < 9, (9 * opens (2 * n + 1) ≤ a + t ∧ a + t < 9 * opens (2 * n + 1 + 1) ∧ NB n ≤ 128 ∧ Off (r + 16) + h * NB n < 4294967296) ∧ X.g (a + t) = 2 * segment cb (2 * n + 1) f + (2 * n + 1) % 2 ∧ X.r (a + t) = record (2 * n + 1) r v b + 65536 * h
  have P := (d 0 (by decide)).1.2.2.1
  --> P : NB n ≤ 128
  have S := (ok_seg.out (checked_seg hp hf)).2.2.2
  --> S : if (2 * n + 1) % 2 = 0 then ∀ c < 2, Seg (2 * segment cb (2 * n + 1) f + c) = seg_field cb ((2 * n + 1) / 2) c f else if lay ((2 * n + 1) / 2) / 12 = 1 then ∀ k < PK ((2 * n + 1) / 2), Lane (Seg (2 * segment cb (2 * n + 1) f + 1) % 4294967296 + k) = state_field cb ((2 * n + 1) / 2) (Gat (gat (lay ((2 * n + 1) / 2)) f + k)) else Seg (2 * segment cb (2 * n + 1) f + 1) = state_field cb ((2 * n + 1) / 2) f
  simp only [record_def, o, one_ne_zero, if_false] at S d
  --> S : if lay n / 12 = 1 then ∀ k < PK n, … = state_field cb n (Gat (gat (lay n) f + k)) else … = state_field cb n f
  --> d : ∀ t < 9, … ∧ X.g (a + t) = 2 * segment cb (2 * n + 1) f + 1 ∧ X.r (a + t) = 281474976710656 * (3 * LM + 2 * v) + 4294967296 * PK n + 32 * b + across (lay n) + 65536 * h
  generalize hg : 2 * segment cb (2 * n + 1) f + 1 = g, hR : _ + across (lay n) + ₂16 * h = R at S d
  --> g R : ℕ;  hg : 2 * segment cb (2 * n + 1) f + 1 = g
  --> hR : 281474976710656 * (3 * LM + 2 * v) + 4294967296 * PK n + 32 * b + across (lay n) + 65536 * h = R
  --> S : if lay n / 12 = 1 then ∀ k < PK n, Lane (Seg g % 4294967296 + k) = … else Seg g = state_field cb n f
  --> d : ∀ t < 9, … ∧ X.g (a + t) = g ∧ X.r (a + t) = R
  have F : R / ₂48 = 3 * LM + 2 * v ∧ R / ₂32 % ₂16 = PK n ∧ R % ₂32 / ₂16 = h ∧ R % ₂16 / 2 = b * 16 ∧ R % 2 = across (lay n) := by
    have : across (lay n) < 2 := by rw [across_def]; /-> ⊢ (if lay n / 12 = 1 then 1 else 0) < 2 -/ split_ifs <;> decide
    rw [NB_def] at P hb
    --> hb : b < (PK n + 15) / 16;  P : (PK n + 15) / 16 ≤ 128
    have q : R / ₂32 = ₂16 * (3 * LM + 2 * v) + PK n ∧ R % ₂32 = ₂16 * h + 32 * b + across (lay n) := by omega_with hR P hb hh this
    omega_with q P hb hh this
  clear o hp hI hi hf hn hR
  replace hW t ht := hW _ (d t ht).1.2.1
  --> hW : ∀ t < 9, W (a + t) = X (a + t)
  have e t (ht : t < 9) : W (a + t) = if t = 8 then X.end (a + t) else if b * 16 + t * 2 < PK n then X.pack (a + t) (Seg g) R (b * 16 + t * 2) else ZERO := by
    rw [hW t ht, X_def, X.k_def, X.place9_def, (by omega_with ha ht : (a + t) % 9 = t)]
    --> ⊢ (if X.g (a + t) % 2 = 0 then X.word (a + t) (X.g (a + t)) (X.r (a + t)) (X.f (a + t)) else if t = 8 then X.end (a + t) else if X.r (a + t) % 65536 / 2 + t * 2 < X.r (a + t) / 4294967296 % 65536 then X.pack (a + t) (X.f (a + t)) (X.r (a + t)) (X.r (a + t) % 65536 / 2 + t * 2) else 288230376218820608) = …
    simp only [X.f_def, (d t ht).2, F]
    --> ⊢ (if g % 2 = 0 then X.word (a + t) g R (Seg g) else …) = if t = 8 then X.end (a + t) else if b * 16 + t * 2 < PK n then X.pack (a + t) (Seg g) R (b * 16 + t * 2) else 288230376218820608
    rw [if_neg (by omega_with hg)]
  have : ∀ k, ∃ y < ₂27, (k < PK n → (y : ℕ) - ₂26 = digit n (laneState n f k) (laneCol n h k) v) ∧
      ∀ t < 9, (if k < PK n then X.pack.digit (a + t) (Seg g) R k % ₂32 else ₂26) = y := fun k => by
    --> k : ℕ
    --> ⊢ ∃ y < 134217728, (k < PK n → ↑y - 67108864 = …) ∧ ∀ t < 9, (if k < PK n then X.pack.digit (a + t) (Seg g) R k % 4294967296 else 67108864) = y
    by_cases c : k < PK n
    swap
    --> c : ¬k < PK n
    · exact ⟨₂26, by simp [c]⟩
    --> c : k < PK n
    have := (E k c).raw_le (v := v)
    --> this : raw n (laneState n f k) (laneCol n h k) v ≤ 2 * half (tile n (laneState n f k) (laneCol n h k)) v - 1
    have l := half_le (r := tile n (laneState n f k) (laneCol n h k)) (v := v)
    --> l : half (tile n (laneState n f k) (laneCol n h k)) v ≤ 67108864
    refine ⟨_, ?_, fun _ => ?_, fun t ht => (if_pos c).trans ((congrArg (· % _) ((E k c).cut hv (d t ht).1.1 F.1 ?_ ?_)).trans (Nat.mod_eq_of_lt (by omega_with this l)))⟩
    --> ⊢ raw n (laneState n f k) (laneCol n h k) v + (67108864 - half (tile n (laneState n f k) (laneCol n h k)) v) < 134217728
    · omega_with this l
    --> ⊢ ↑(raw n (laneState n f k) (laneCol n h k) v + (67108864 - half (tile n (laneState n f k) (laneCol n h k)) v)) - 67108864 = …
    · rw [Nat.cast_add, Nat.cast_sub l, digit]; /-> ⊢ ↑(raw n (laneState n f k) (laneCol n h k) v) + (↑67108864 - ↑(half … v)) - 67108864 = ↑(raw n (laneState n f k) (laneCol n h k) v) - ↑(half (tile n (laneState n f k) (laneCol n h k)) v) -/ ring
    --> t : ℕ;  ht : t < 9  ⊢ X.pack.digit.s (Seg g) R k = state_field cb n (laneState n f k)
    all_goals split_ifs at S with z <;> simp [X.pack.digit.s_def, S, F, across_def, z, c, laneState, laneCol]
  choose y l q w using this
  --> y : ℕ → ℕ;  l : ∀ (k : ℕ), y k < 134217728
  --> q : ∀ k < PK n, ↑(y k) - 67108864 = digit n (laneState n f k) (laneCol n h k) v
  --> w : ∀ (k t : ℕ), t < 9 → (if k < PK n then X.pack.digit (a + t) (Seg g) R k % 4294967296 else 67108864) = y k
  replace F := F.2.1
  --> F : R / 4294967296 % 65536 = PK n
  clear d S hg ha P hh hb hr
  have x t (ht : t < 8) : W (a + t) = ₂32 * y (b * 16 + t * 2) + y (b * 16 + t * 2 + 1) := by
    simp only [e t (by omega), ht.ne, if_false, X.pack_def, ← w _ t (by omega), F, sum_range_succ, sum_range_zero]
    by_cases c : b * 16 + t * 2 < PK n
    --> c : b * 16 + t * 2 < PK n  ⊢ (long)
    · simp [c, mul_comm ₂32]
    --> c : ¬b * 16 + t * 2 < PK n  ⊢ (long)
    · rw [if_neg c, if_neg c, if_neg (by omega_with c)]
  have s t (ht : t < 8) : Small (W (a + t)) := by
    have := l (b * 16 + t * 2)
    --> this : y (b * 16 + t * 2) < 134217728
    have := l (b * 16 + t * 2 + 1)
    --> this : y (b * 16 + t * 2 + 1) < 134217728
    rw [x t ht]; /-> ⊢ Small (4294967296 * y (b * 16 + t * 2) + y (b * 16 + t * 2 + 1)) -/ constructor <;> omega
  refine ⟨⟨s, ?_⟩, fun k hk z => ?_⟩
  --> ⊢ W (a + 8) + ∑ t ∈ range 8, rn_pair (288230376218820608 + W (a + t)) = 576460752303423488
  · simp only [e 8 (by decide), if_true, X.end_def, X.end.closing_def, X.end.closing.a_def, Nat.add_sub_cancel, ← rn_pair.eq_1, ← X.at_def]
    --> ⊢ 576460752303423488 - ∑ x ∈ range 2, ∑ x_1 ∈ range 2, ∑ x_2 ∈ range 2, rn_pair (288230376218820608 + X.at (a + 8) (a + (4 * x + 2 * x_1 + x_2))) + … = 576460752303423488
    rw [sum_cube fun t => rn_pair (ZERO + X.at _ (a + t)), sum_eq fun t ht => by rw [X.at_def, if_pos (by omega), ← hW t (by omega)]]
    --> ⊢ 576460752303423488 - ∑ k ∈ range 8, rn_pair (288230376218820608 + W (a + k)) + … = 576460752303423488
    refine Nat.sub_add_cancel ((sum_le_card_nsmul _ _ (₂28 * ₂28) fun t ht => ?_).trans (by simp))
    --> t : ℕ;  ht : t ∈ range 8  ⊢ rn_pair (288230376218820608 + W (a + t)) ≤ 268435456 * 268435456
    obtain ⟨_, _⟩ := s t (mem_range.1 ht)
    --> left✝ : W (a + t) < 576460752303423488;  right✝ : W (a + t) % 4294967296 < 134217728
    exact Nat.mul_le_mul (by omega) (by omega)
  --> k : ℕ;  hk : k < PK n;  z : k / 16 = b
  rw [← q k hk, read, x _ (by omega)]
  --> ⊢ ↑(if k % 16 % 2 = 1 then (4294967296 * y (b * 16 + (k % 16 / 2 + k % 16 / 16) * 2) + y (b * 16 + (k % 16 / 2 + k % 16 / 16) * 2 + 1)) % 4294967296 else (4294967296 * y (b * 16 + (k % 16 / 2 + k % 16 / 16) * 2) + y (b * 16 + (k % 16 / 2 + k % 16 / 16) * 2 + 1)) / 4294967296) - 67108864 = ↑(y k) - 67108864
  have := l (k + 1)
  --> this : y (k + 1) < 134217728
  have := l k
  --> this : y k < 134217728
  refine congrArg (fun y : ℕ => (y - ₂26 : ℝ)) ?_
  --> ⊢ (if k % 16 % 2 = 1 then (4294967296 * y (b * 16 + (k % 16 / 2 + k % 16 / 16) * 2) + y (b * 16 + (k % 16 / 2 + k % 16 / 16) * 2 + 1)) % 4294967296 else (4294967296 * y (b * 16 + (k % 16 / 2 + k % 16 / 16) * 2) + y (b * 16 + (k % 16 / 2 + k % 16 / 16) * 2 + 1)) / 4294967296) = y k
  split_ifs
  --> h✝ : k % 16 % 2 = 1
  --> ⊢ (4294967296 * y (b * 16 + (k % 16 / 2 + k % 16 / 16) * 2) + y (b * 16 + (k % 16 / 2 + k % 16 / 16) * 2 + 1)) % 4294967296 = y k
  · rw [(by omega : b * 16 + (k % 16 / 2 + k % 16 / 16) * 2 + 1 = k)]; /-> ⊢ (4294967296 * y (b * 16 + (k % 16 / 2 + k % 16 / 16) * 2) + y k) % 4294967296 = y k -/ omega
  --> h✝ : ¬k % 16 % 2 = 1
  --> ⊢ (4294967296 * y (b * 16 + (k % 16 / 2 + k % 16 / 16) * 2) + y (b * 16 + (k % 16 / 2 + k % 16 / 16) * 2 + 1)) / 4294967296 = y k
  · rw [(by omega : b * 16 + (k % 16 / 2 + k % 16 / 16) * 2 = k)]; /-> ⊢ (4294967296 * y k + y (k + 1)) / 4294967296 = y k -/ omega

end

end BC.Run.Low
end

section -- BC.Run.Ops
/-! What the checks say about the rows of the operators. -/

namespace BC.Run.Low

open Numerics Finset

noncomputable section

variable [Inst] {o a s S x k l J : ℕ}

def dev (o a k : ℕ) : ℝ := lane o a k - ₂26

def addr (o s x l : ℕ) : ℕ := AD (index o l (row o s x))

def limb (o s x l k : ℕ) : ℝ := dev o (addr o s x l) (pos o x + k)

theorem mx_eq : mx o s x k = rn_two (rexp o (row o s x)) * ∑ l ∈ range (nl o), limb o s x l k * rn_gam l := entry_def ..

theorem dev_zero (h : a % 4096 * 16 ≤ k) : dev o a k = 0 := by simp [dev, lane_def, show ¬k / 16 < a % 4096 by omega]

theorem dev_eq (h : k / 16 < a % 4096) : dev o a k = read 0 (mat o) (a / 4096) k := by rw [dev, lane_def, if_pos h, read]

theorem dev_site (h : o < 12) : dev o a k = dev 0 a k := by simp only [dev, lane_def, mat_def, h, Nat.reduceLT]

theorem length_eq : length o a k l = ∑ t ∈ Ico k l, |dev o a t| := by
  rw [sum_support (t := Ico k (min l (a % 4096 * 16))) fun t h => abs_eq_zero.2 (dev_zero (by simp only [mem_Ico] at h; /-> t : ℕ;  h : ¬(k ≤ t ∧ t < l ↔ k ≤ t ∧ t < min l (a % 4096 * 16))  ⊢ a % 4096 * 16 ≤ t -/ omega)),
    sum_Ico_eq_sum_range, length_def, Nat.cast_sum]
  --> ⊢ ∑ x ∈ range (min l (a % 4096 * 16) - k), ↑(length.one o a (k + x)) = ∑ k_1 ∈ range (min l (a % 4096 * 16) - k), |dev o a (k + k_1)|
  refine sum_eq fun t _ => .trans ?_ (dist_cast (b := ₂26))
  --> t : ℕ;  x✝ : t < min l (a % 4096 * 16) - k
  --> ⊢ ↑(length.one o a (k + t)) = ↑(rn_dist (lane o a (k + t)) 67108864)
  simp only [length.one_def, rn_dist, lane_def, mat_def]

structure Stored (o x a : ℕ) : Prop where
  block : ∀ b < a % 4096, Block (mat o) (a / 4096 + 9 * b)
  zero : ∀ k, k < pos o x ∨ pos o x + MK o ≤ k → dev o a k = 0

theorem Stored.of (h : ok_row o x a = 1) : Stored o x a := by
  obtain ⟨h, l, r⟩ := ok_row.out h
  --> h : bad_blocks o a = 0;  l : length o a 0 (pos o x) = 0;  r : length o a (pos o x + MK o) 65536 = 0
  refine ⟨fun b hb => ?_, fun k hk => ?_⟩
  --> b : ℕ;  hb : b < a % 4096  ⊢ Block (mat o) (a / 4096 + 9 * b)
  · have e := of_zero (bad_blocks_def o a ▸ h) b hb
    --> e : bad_blocks.block o (a / 4096 + 9 * b) = 0
    generalize a / 4096 + 9 * b = j at e
    --> j : ℕ;  e : bad_blocks.block o j = 0  ⊢ Block (mat o) j
    rw [bad_blocks.block_def, ← mat_def] at e
    --> e : mat o (j + 8) + ∑ u ∈ range 2, ∑ v ∈ range 4, bad_blocks.pair o (j + 4 * u + v) + 576460752303423488 - 2 * min (mat o (j + 8) + ∑ u ∈ range 2, ∑ v ∈ range 4, bad_blocks.pair o (j + 4 * u + v)) 576460752303423488 = 0
    simp only [add_assoc j, sum_eight fun t => bad_blocks.pair o (j + t)] at e
    --> e : mat o (j + 8) + ∑ t ∈ range 8, bad_blocks.pair o (j + t) + 576460752303423488 - 2 * min (mat o (j + 8) + ∑ t ∈ range 8, bad_blocks.pair o (j + t)) 576460752303423488 = 0
    have s t (ht : t < 8) : Small (mat o (j + t)) := by
      have := of_sum (f := fun t => bad_blocks.pair o (j + t)) (a := ₂60) (by omega) ht
      --> this : bad_blocks.pair o (j + t) < 1152921504606846976
      rw [bad_blocks.pair_def, ← mat_def] at this
      --> this : (if mat o (j + t) < 576460752303423488 ∧ mat o (j + t) % 4294967296 < 134217728 then (288230376218820608 + mat o (j + t)) / 4294967296 * ((288230376218820608 + mat o (j + t)) % 4294967296) else 1152921504606846976) < 1152921504606846976
      exact of_not_not fun c => this.ne (if_neg c)
    rw [sum_eq (g := fun t => rn_pair (ZERO + mat o (j + t))) fun t ht => by rw [bad_blocks.pair_def, ← mat_def, if_pos (s t ht), rn_pair]] at e
    --> e : mat o (j + 8) + ∑ k ∈ range 8, rn_pair (288230376218820608 + mat o (j + k)) + 576460752303423488 - 2 * min (mat o (j + 8) + ∑ k ∈ range 8, rn_pair (288230376218820608 + mat o (j + k))) 576460752303423488 = 0
    exact ⟨s, by omega⟩
  --> k : ℕ;  hk : k < pos o x ∨ pos o x + MK o ≤ k  ⊢ dev o a k = 0
  have z {p q} (h : length o a p q = 0) (hk : p ≤ k ∧ k < q) : dev o a k = 0 :=
    abs_eq_zero.1 ((sum_eq_zero_iff_of_nonneg fun _ _ => abs_nonneg _).1 (length_eq.symm.trans (Nat.cast_eq_zero.2 h)) k (mem_Ico.2 hk))
  by_cases c : k < 65536
  --> c : k < 65536
  · exact hk.elim (fun _ => z l (by omega)) fun _ => z r (by omega)
  --> c : ¬k < 65536
  · exact dev_zero (by omega)

theorem Stored.abs_le (h : Stored o x a) : |dev o a k| ≤ ₂26 := by
  by_cases c : k / 16 < a % 4096
  --> c : k / 16 < a % 4096
  · rw [dev_eq c, ← k.div_add_mod 16, read_add]
    --> ⊢ |read 0 (mat o) (a / 4096 + 9 * (k / 16)) (k % 16)| ≤ 67108864
    exact (h.block _ c).abs_le (by omega)
  --> c : ¬k / 16 < a % 4096
  · rw [dev_zero (by omega)]; /-> ⊢ |0| ≤ 67108864 -/ simp

/-- Operator `o` has an output `(s, x)`, and `s` is in class `S`. -/
structure Gives (o s S x : ℕ) : Prop where
  lt : o < 37
  state : o < 24 → s < NS (osp o) ∧ S = scls (osp o) s
  col : o / 12 ≠ 1 → x < MX o

theorem row_add : row o s x = row o s 0 + if o / 12 = 1 then 0 else x := by rw [row_def, row_def]; split_ifs <;> omega

theorem row_diag (h : 24 ≤ o) : row o s x = x := by simp (disch := omega) only [row_def, if_neg]

theorem MK_diag (h : 24 ≤ o) : MK o = 1 := by simp (disch := omega) only [MK_def, if_neg]

theorem limb_site (h : o < 12) : limb o s x l k = dev 0 (AD (index o l (s * MX o + x))) k := by
  rw [limb, dev_site h, addr, row_def, if_pos h, pos_def, if_pos (by omega), zero_add]

variable [Data]

theorem checked_op (h : 12 ≤ o) (h' : o < 37) : ok_op o = 1 := (ok_ops.out (by have := ok_data.out Data.ok; tauto) o h').resolve_left h.not_gt

theorem checked_sites : ok_sites = 1 := by have := ok_data.out Data.ok; /-> this : ok_states = 1 ∧ ok_weights = 1 ∧ ok_places = 1 ∧ ok_picks = 1 ∧ ok_sites = 1 ∧ ok_ops = 1 ∧ ∀ w < 4 * mirror, ok_mirror w = 1 -/ tauto

namespace Gives

variable (G : Gives o s S x)
include G

theorem grouped (h : o / 12 = 1) : ok_group o s = 1 := (ok_op.out (checked_op (by omega) G.lt)).2.1.resolve_left (by omega) s (G.state (by omega)).1

theorem site (h : o < 12) (hl : l < nl o) : ok_site o s x l (addr o s x l) = 1 := by
  rw [addr, row_def, if_pos h]
  --> ⊢ ok_site o s x l (AD (index o l (s * MX o + x))) = 1
  exact (ok_sites.out checked_sites o h).2.2 s (G.state (by omega)).1 l hl x (G.col (by omega))

theorem own (h : 12 ≤ o) (hl : l < nl o) : ok_own o s x l (addr o s x l) = 1 := by
  have a := (ok_op.out (checked_op h G.lt)).2.2.1
  --> a : ∀ s < NS (osp o), ∀ x < MX o, ∀ l < nl o, ok_own o s x l (AD (index o l (row o s x))) = 1
  by_cases c : o / 12 = 1
  --> c : o / 12 = 1
  · rw [← a s (G.state (by omega)).1 0 (by simp [MX_def, c]) l hl]
    --> ⊢ ok_own o s x l (addr o s x l) = ok_own o s 0 l (AD (index o l (row o s 0)))
    simp only [ok_own_def, addr, @row_add _ o s x, pos_def, norms_def, c, show o < 24 by omega, if_true, add_zero]
  --> c : ¬o / 12 = 1
  have c' : 24 ≤ o := by omega
  rw [← a 0 (by simp (disch := omega) only [osp_def, if_neg]; simp [NS_def]) x (G.col c) l hl]
  --> ⊢ ok_own o s x l (addr o s x l) = ok_own o 0 x l (AD (index o l (row o 0 x)))
  simp only [ok_own_def, addr, row_diag c', band_def, norms_def, c'.not_gt, if_false]

theorem row_lt (h : 12 ≤ o) : row o s x < NR o := (ok_own.out (G.own h (ok_op.out (checked_op h G.lt)).1)).1

theorem pos_row : pos o (row o s x) = pos o x := by simp +contextual only [pos_def, ← ite_not (o < 24), not_lt, row_diag]

theorem stored (hl : l < nl o) : Stored o x (addr o s x l) := by
  obtain h | h := lt_or_ge o 12
  --> h : o < 12
  · exact (ok_site.out (G.site h hl)).elim (fun _ => ⟨by omega, fun _ _ => dev_zero (by omega)⟩) (.of ·.1)
  --> h : 12 ≤ o
  have a := Stored.of (((ok_op.out (checked_op h G.lt)).2.2.2 _ (G.row_lt h)).1 l hl)
  --> a : Stored o (row o s x) (AD (index o l (row o s x)))
  exact ⟨a.1, G.pos_row ▸ a.2⟩

theorem rounded (h : 12 ≤ o) : ∑ k ∈ range (MK o), |coef o (row o s x) k - mx o s x k| ≤ rn_two (rem o) := by
  simpa only [mx, entry_def, G.pos_row] using ((ok_op.out (checked_op h G.lt)).2.2.2 _ (G.row_lt h)).2

theorem rexp_eq : rexp o (row o s x) = mexp o S := by
  by_cases c : o / 12 = 1
  --> c : o / 12 = 1
  · rw [row_add, if_pos c, (G.state (by omega)).2]
    --> ⊢ rexp o (row o s 0 + 0) = mexp o (scls (osp o) s)
    exact (ok_group.out (G.grouped c)).2.2.1
  --> c : ¬o / 12 = 1
  · simp [mexp_def, rexp_def, across_def, c]

theorem band_lt (hk : k < MK o) : band o s k < NJ o ∧ k < 16 * reach o (band o s k) := by
  by_cases c : o / 12 = 1
  --> c : o / 12 = 1
  · have := (ok_group.out (G.grouped c)).2.2.2 k hk
    --> this : Gat (gat o (group o s) + k) = gather o (group o s) k ∧ Gat (gat o (group o s) + k) < NS (isp o) ∧ band o s k < NJ o ∧ k < 16 * reach o (band o s k) ∧ scls (isp o) (Gat (gat o (group o s) + k)) = child o (scls (osp o) s) (band o s k)
    omega
  --> c : ¬o / 12 = 1
  have := cls_lt hk
  --> this : rn_cls k < rn_cls (MK o - 1) + 1
  have := cls_spec k
  --> this : rn_edge (rn_cls k) ≤ k ∧ k < rn_edge (rn_cls k + 1)
  have := @MK_diag _ o
  --> this : 24 ≤ o → MK o = 1
  rw [reach_def, band_def, NJ_def, rn_size]
  split_ifs <;> omega

theorem norm (hl : l < nl o) (hJ : J < NJ o) : ∑ k ∈ range (MK o) with band o s k = J, |limb o s x l k| ≤ rn_exp (rn_hints (norms o S (rn_cls x) l + J)) := by
  rw [show norms o S (rn_cls x) l = norms o (scls (osp o) s) (rn_cls x) l by simp +contextual only [norms_def, fun h => (G.state h).2]]
  --> ⊢ … ≤ ↑(rn_exp (rn_hints (norms o (scls (osp o) s) (rn_cls x) l + J)))
  obtain h | h := le_or_gt 12 o
  --> h : 12 ≤ o
  · have := (Nat.cast_le (α := ℝ)).2 ((ok_own.out (G.own h hl)).2 J hJ)
    --> this : ↑(∑ k ∈ range (MK o), if band o s k = J then rn_dist (lane o (addr o s x l) (pos o x + k)) 67108864 else 0) ≤ ↑(rn_exp (rn_hints (norms o (scls (osp o) s) (rn_cls x) l + J)))
    simpa [sum_filter, dist_cast, limb, dev] using this
  --> h : o < 12
  simp only [band_def, h, if_true, filter_cls, limb, dev_site, pos_def, show o < 24 by omega, zero_add]
  --> ⊢ ∑ x_1 ∈ Ico (rn_edge J) (min (MK o) (rn_edge (J + 1))), |dev 0 (addr o s x l) x_1| ≤ …
  by_cases c : addr o s x l % 4096 * 16 ≤ rn_edge J
  --> c : addr o s x l % 4096 * 16 ≤ rn_edge J
  · exact (sum_eq_zero fun k hk => abs_eq_zero.2 (dev_zero (c.trans (mem_Ico.1 hk).1))).trans_le (by simp)
  --> c : ¬addr o s x l % 4096 * 16 ≤ rn_edge J
  have a := ((ok_site.out (G.site h hl)).resolve_left (by omega)).2.1
  --> a : bad_norms (addr o s x l) (norms o (scls (osp o) s) (rn_cls x) l) (NJ o) = 0
  rw [bad_norms_def] at a
  --> a : ∑ J ∈ range (min (NJ o) (rn_cls (addr o s x l % 4096 * 16 - 1) + 1)), (length 0 (addr o s x l) (rn_edge J) (rn_edge (J + 1)) - rn_exp (rn_hints (norms o (scls (osp o) s) (rn_cls x) l + J))) = 0
  grw [← Nat.sub_eq_zero_iff_le.1 (of_zero a J (lt_min hJ (Nat.lt_succ_of_le (le_cls.2 (by omega))))), length_eq, min_le_right]

theorem gain_eq (hJ : J < NJ o) :
    gain o S (rn_cls x) J = rn_two (rem o) + rn_two (mexp o S) * ∑ l ∈ range (nl o), rn_exp (rn_hints (norms o S (rn_cls x) l + J)) * rn_gam l := by
  have := G.state
  --> this : o < 24 → s < NS (osp o) ∧ S = scls (osp o) s
  have := G.col
  --> this : o / 12 ≠ 1 → x < MX o
  have := cls_spec x
  --> this : rn_edge (rn_cls x) ≤ x ∧ x < rn_edge (rn_cls x + 1)
  have := @scls_lt (osp o) s _
  --> this : scls (osp o) s < NC (osp o)
  rw [gain_def, if_pos (by omega)]

end Gives

theorem twin_spec (h : o < 12) : twin o < 12 ∧ twin (twin o) = o ∧ osp (twin o) = osp o ∧ MX (twin o) = MK o ∧ MK (twin o) = MX o := by
  interval_cases o <;> simp [twin_def, osp_def, MX_def, MK_def]

theorem limb_twin (ho : o < 12) (hs : s < NS (osp o)) (hx : x < MX o) (hk : k < MK o) (hl : l < nl o) :
    limb o s x l k = 0 ∨ limb o s x l k = limb (twin o) s k l x := by
  have a := ok_site.out ((ok_sites.out checked_sites o ho).2.2 s hs l hl x hx)
  --> a : AD (index o l (s * MX o + x)) % 4096 = 0 ∨ ok_row o x (AD (index o l (s * MX o + x))) = 1 ∧ bad_norms (AD (index o l (s * MX o + x))) (norms o (scls (osp o) s) (rn_cls x) l) (NJ o) = 0 ∧ bad_twins (AD (index o l (s * MX o + x))) (index (twin o) l (s * MK o)) x (MK o) = 0
  simp only [limb_site, ho, twin_spec ho, bad_twins_def, bad_twins.one_def, ← mat_def 0, ← lane_def] at a ⊢
  --> a : … ∨ … ∧ … ∧ (∑ x_1 ∈ range (min (MK o) (AD (index o l (s * MX o + x)) % 4096 * 16)), if lane 0 (AD (index o l (s * MX o + x))) x_1 = lane 0 (AD (index (twin o) l (s * MK o) + x_1)) x then 0 else 1) = 0
  --> ⊢ dev 0 (AD (index o l (s * MX o + x))) k = 0 ∨ dev 0 (AD (index o l (s * MX o + x))) k = dev 0 (AD (index (twin o) l (s * MK o + k))) x
  refine (le_or_gt _ _).imp dev_zero fun c => ?_
  --> c : k < AD (index o l (s * MX o + x)) % 4096 * 16
  --> ⊢ dev 0 (AD (index o l (s * MX o + x))) k = dev 0 (AD (index (twin o) l (s * MK o + k))) x
  have := of_zero (a.resolve_left (by omega)).2.2 k (lt_min hk c)
  --> this : (if lane 0 (AD (index o l (s * MX o + x))) k = lane 0 (AD (index (twin o) l (s * MK o) + k)) x then 0 else 1) = 0
  simpa [dev, show index (twin o) l (s * MK o + k) = index (twin o) l (s * MK o) + k by simp only [index_def]; omega] using this

theorem _root_.BC.Run.mx_twin (ho : o < 12) (hs : s < NS (osp o)) (hx : x < MX o) (hk : k < MK o) : mx o s x k = mx (twin o) s k x := by
  obtain ⟨n, e, -⟩ := ok_sites.out checked_sites o ho
  --> n : nl (twin o) = nl o;  e : rexp (twin o) 0 = rexp o 0
  obtain ⟨t, i, a, b, c⟩ := twin_spec ho
  --> t : twin o < 12;  i : twin (twin o) = o;  a : osp (twin o) = osp o;  b : MX (twin o) = MK o
  --> c : MK (twin o) = MX o
  have r o (h : o < 12) x : rexp o x = rexp o 0 := by simp [rexp_def, across_def, Nat.div_eq_of_lt h]
  rw [mx_eq, mx_eq, n, r _ t, e, r _ ho]
  --> ⊢ rn_two (rexp o 0) * ∑ l ∈ range (nl o), limb o s x l k * rn_gam l = rn_two (rexp o 0) * ∑ l ∈ range (nl o), limb (twin o) s k l x * rn_gam l
  refine congrArg _ (sum_eq fun l hl => congrArg (· * _) ?_)
  --> l : ℕ;  hl : l < nl o  ⊢ limb o s x l k = limb (twin o) s k l x
  obtain h | h := limb_twin t (a ▸ hs) (b ▸ hk) (c ▸ hx) (n ▸ hl)
  --> h : limb (twin o) s k l x = 0
  · simpa [h] using limb_twin ho hs hx hk hl
  --> h : limb (twin o) s k l x = limb (twin (twin o)) s x l k
  · rw [h, i]

end

end BC.Run.Low
end

section -- BC.Run.Item
/-! An item multiplies one limb of a row by one digit of the argument. -/

namespace BC.Run.Low

open Numerics Finset

noncomputable section

variable {c e g i j k l m n p q s v x y z A B : ℕ} {d : ℝ}

def Shifted (dv : ℕ) (d : ℝ) (z : ℕ) : Prop := ∃ y : ℕ, y = (if dv = 0 then ₂32 else ₂59 : ℕ) + d ∧ z = if dv = 0 then ₂27 * y else y / dv

theorem Shifted.of (hy : y ≠ 0 → y = ₂59 + d) (N : z < NAN) (hz : z = if y = 0 then NAN else if v = ₂27 then y / ₂27 else if v = 1 then y else if 0 < v then y / v else
    if y < 576460748008456192 then NAN else ₂27 * (y - (576460748008456192 - v))) : Shifted v d z := by
  obtain ⟨h, e⟩ := (ite_eq_iff.1 hz.symm).resolve_left (N.ne' ·.2)
  --> h : ¬y = 0
  --> e : (if v = 134217728 then y / 134217728 else if v = 1 then y else if 0 < v then y / v else if y < 576460748008456192 then 18446744073709551615 else 134217728 * (y - (576460748008456192 - v))) = z
  clear hz
  obtain c | c := v.eq_zero_or_pos
  swap
  --> c : v > 0
  · exact ⟨y, by simp [c.ne', hy h], by rw [← e, if_pos c, if_neg c.ne']; /-> ⊢ (if v = 134217728 then y / 134217728 else if v = 1 then y else y / v) = y / v -/ split_ifs with a a <;> simp [a]⟩
  --> c : v = 0
  generalize hm : 576460748008456192 = m at e
  --> m : ℕ;  hm : 576460748008456192 = m
  --> e : (if v = 134217728 then y / 134217728 else if v = 1 then y else if 0 < v then y / v else if y < m then 18446744073709551615 else 134217728 * (y - (m - v))) = z
  simp only [c, seval, Nat.sub_zero] at e
  --> e : (if y < m then 18446744073709551615 else 134217728 * (y - m)) = z
  obtain ⟨l, e⟩ := (ite_eq_iff.1 e).resolve_left (N.ne' ·.2)
  --> l : ¬y < m;  e : 134217728 * (y - m) = z
  refine ⟨_, ?_, ((if_pos c).trans e).symm⟩
  --> ⊢ ↑(y - m) = ↑(if v = 0 then 4294967296 else 576460752303423488) + d
  rw [Nat.cast_sub (not_lt.1 l), hy h, if_pos c, ← hm]
  --> ⊢ 576460752303423488 + d - ↑576460748008456192 = ↑4294967296 + d
  ring

theorem Shifted.near (h : Shifted (rn_item (2 * q + 1)) d z) (ok : rn_ok_item j q = 1) (u : ℕ) :
    |d * 2 ^ (u + 27 * rn_dig q - 27 * rn_l q - 593 : ℤ) - (z - (₂59 / max 1 (rn_item (2 * q + 1)) : ℕ)) * rn_two (u + 27 * j)| ≤
      if j = 0 then (if 1 < rn_item (2 * q + 1) then 1 else 0 : ℕ) * rn_two u else 0 := by
  obtain ⟨y, e, rfl⟩ := h
  --> y : ℕ;  e : ↑y = ↑(if rn_item (2 * q + 1) = 0 then 4294967296 else 576460752303423488) + d
  --> ⊢ |… - (↑(if rn_item (2 * q + 1) = 0 then 134217728 * y else y / rn_item (2 * q + 1)) - …) * rn_two (u + 27 * j)| ≤ …
  have h := (rn_ok_item.out ok).2.2.2
  --> h : if rn_item (2 * q + 1) = 0 then rn_dig q = rn_l q + j + 4 else rn_dig q ≤ rn_l q + j + 3 ∧ rn_item (2 * q + 1) = rn_pow (27 * (rn_l q + j + 3 - rn_dig q)) ∧ (j = 0 ∨ rn_item (2 * q + 1) = 1)
  generalize rn_item _ = v at *
  --> v : ℕ;  e : ↑y = ↑(if v = 0 then 4294967296 else 576460752303423488) + d
  --> h : if v = 0 then rn_dig q = rn_l q + j + 4 else rn_dig q ≤ rn_l q + j + 3 ∧ v = … ∧ (j = 0 ∨ v = 1)
  --> ⊢ |… - (↑(if v = 0 then 134217728 * y else y / v) - ↑(576460752303423488 / max 1 v)) * rn_two (u + 27 * j)| ≤ if j = 0 then ↑(if 1 < v then 1 else 0) * rn_two u else 0
  rw [← sub_eq_of_eq_add' e]
  --> ⊢ |(↑y - ↑(if v = 0 then 4294967296 else 576460752303423488)) * … - …| ≤ …
  clear e
  by_cases c : v = 0 <;> simp only [c, if_true, if_false] at h ⊢
  --> c : v = 0;  h : rn_dig q = rn_l q + j + 4
  --> ⊢ |(↑y - ↑4294967296) * … - (↑(134217728 * y) - ↑(576460752303423488 / max 1 0)) * rn_two (u + 27 * j)| ≤ if j = 0 then ↑(if 1 < 0 then 1 else 0) * rn_two u else 0
  · rw [show (2 : ℝ) ^ (_ : ℤ) = 2 ^ 27 * rn_two (u + 27 * j) by exponents]
    --> ⊢ |(↑y - ↑4294967296) * (2 ^ 27 * rn_two (u + 27 * j)) - …| ≤ …
    norm_num
    --> ⊢ (↑y - 4294967296) * (134217728 * rn_two (u + 27 * j)) - (134217728 * ↑y - 576460752303423488) * rn_two (u + 27 * j) = 0
    ring
  --> c : ¬v = 0
  --> h : rn_dig q ≤ rn_l q + j + 3 ∧ v = rn_pow (27 * (rn_l q + j + 3 - rn_dig q)) ∧ (j = 0 ∨ v = 1)
  --> ⊢ |(↑y - ↑576460752303423488) * … - (↑(y / v) - ↑(576460752303423488 / max 1 v)) * rn_two (u + 27 * j)| ≤ …
  rw [show rn_two (u + 27 * j) = v * 2 ^ (u + 27 * rn_dig q - 27 * rn_l q - 593 : ℤ) by rw [h.2.1]; /-> ⊢ rn_two (u + 27 * j) = ↑(rn_pow (27 * (rn_l q + j + 3 - rn_dig q))) * … -/ exponents]
  --> ⊢ |… - … * (↑v * 2 ^ (↑u + 27 * ↑(rn_dig q) - 27 * ↑(rn_l q) - 593))| ≤ …
  obtain rfl | ⟨o, rfl⟩ : v = 1 ∨ 1 < v ∧ j = 0 := by omega
  --> ⊢ |… - (↑(y / 1) - ↑(576460752303423488 / max 1 1)) * (↑1 * …)| ≤ if j = 0 then ↑(if 1 < 1 then 1 else 0) * rn_two u else 0
  · simp
  --> ⊢ … ≤ if 0 = 0 then … else 0
  rw [max_eq_right o.le, ← mul_assoc, ← sub_mul, abs_mul, abs_zpow, abs_two, sub_mul, sub_sub_sub_comm]
  --> ⊢ |↑y - ↑(y / v) * ↑v - (↑576460752303423488 - ↑(576460752303423488 / v) * ↑v)| * … ≤ …
  have f (y : ℕ) : (y - (y / v : ℕ) * v : ℝ) = (y % v : ℕ) := sub_eq_of_eq_add (mod_cast (y.mod_add_div' v).symm)
  have g (y : ℕ) := (Nat.cast_le (α := ℝ)).2 (y.mod_lt (pos_of_gt o)).le
  --> g : ∀ (y : ℕ), ↑(y % v) ≤ ↑v
  grw [f, f, abs_sub_le_of_nonneg_of_le (Nat.cast_nonneg _) (g _) (Nat.cast_nonneg _) (g _), if_pos rfl, if_pos o, Nat.cast_one, one_mul, h.2.1]
  --> ⊢ ↑(rn_pow (27 * (rn_l q + 0 + 3 - rn_dig q))) * 2 ^ (↑u + 27 * ↑(rn_dig q) - 27 * ↑(rn_l q) - 593) ≤ rn_two u
  exponents

variable [Inst] [Work] [Data] [Planned]

structure Term (n c s x : ℕ) : Prop extends Entry n s x where
  lt : c < 2
  ne : op n c ≠ 37

/-- The entry of the argument that is multiplied by entry `k` of the row. -/
def fromState (n c s k : ℕ) : ℕ := (if op n c / 12 = 1 then gather (op n c) (group (op n c) s) k else s) * wide (arg n c)

def fromCol (n c x k : ℕ) : ℕ := if op n c < 12 then k else x

def pitch (n c : ℕ) : ℕ := if c = 0 then 0 else stride n

namespace Term

set_option hygiene false

scoped notation "𝐨" => op n c
scoped notation "𝐚" => arg n c
scoped notation "𝐒" => scls (sp n) s
scoped notation "𝐫" => tile n s x

set_option hygiene true

variable (T : Term n c s x)
include T

theorem typed : ok_type n c 𝐨 𝐚 = 1 := ((ok_lines.out (ok_plan.out Planned.ok).2.1 n T.line).1 c T.lt).resolve_left T.ne

theorem gives : Gives 𝐨 s 𝐒 x := by
  obtain ⟨l, -, -, e, -, h⟩ := ok_type.out T.typed
  --> l : 𝐨 < 37;  e : 24 ≤ 𝐨 ∨ sp n = osp 𝐨
  --> h : if 𝐨 / 12 = 1 then lay 𝐚 = 𝐨 ∧ sp 𝐚 = isp 𝐨 else lay 𝐚 = 0 ∧ NX n = MX 𝐨 ∧ (sp 𝐚 = 14 ∨ sp 𝐚 = sp n)
  exact ⟨l, fun c => e.resolve_left c.not_ge ▸ ⟨T.state, rfl⟩, fun c => by rw [if_neg c] at h; /-> T : Term n c✝ s x;  l : op n c✝ < 37;  e : 24 ≤ op n c✝ ∨ sp n = osp (op n c✝);  h : lay (arg n c✝) = 0 ∧ NX n = MX (op n c✝) ∧ (sp (arg n c✝) = 14 ∨ sp (arg n c✝) = sp n);  c : op n c✝ / 12 ≠ 1  ⊢ x < MX (op n c✝) -/ exact h.2.1 ▸ T.col⟩

theorem across (h : 𝐨 / 12 = 1) : pitch n c = 16 * NB 𝐚 ∧ sp n = osp 𝐨 ∧ x < NX 𝐚 ∧ lay 𝐚 = 𝐨 ∧ sp 𝐚 = isp 𝐨 ∧ wide 𝐚 = 1 ∧ 𝐨 < 24 ∧ ¬𝐨 < 12 := by
  have t := ok_type.out T.typed
  --> t : 𝐨 < 37 ∧ min (𝐨 / 12) 1 = c ∧ 𝐚 < n ∧ (24 ≤ 𝐨 ∨ sp n = osp 𝐨) ∧ (NX 𝐚 = if 𝐨 < 12 then MK 𝐨 else NX n) ∧ if 𝐨 / 12 = 1 then lay 𝐚 = 𝐨 ∧ sp 𝐚 = isp 𝐨 else lay 𝐚 = 0 ∧ NX n = MX 𝐨 ∧ (sp 𝐚 = 14 ∨ sp 𝐚 = sp n)
  have := T.col
  --> this : x < NX n
  have : isp 𝐨 < 14 := by rw [isp_def]; clear * -; /-> ⊢ (if 𝐨 / 4 = 3 then (4 - 𝐨 % 4) % 4 / 2 else if 𝐨 / 4 = 4 then 𝐨 % 4 + 2 else 𝐨 % 4 / 2) < 14 -/ split_ifs <;> omega
  rw [if_neg (by omega), if_pos h] at t
  --> t : 𝐨 < 37 ∧ min (𝐨 / 12) 1 = c ∧ 𝐚 < n ∧ (24 ≤ 𝐨 ∨ sp n = osp 𝐨) ∧ NX 𝐚 = NX n ∧ lay 𝐚 = 𝐨 ∧ sp 𝐚 = isp 𝐨
  obtain rfl : c = 1 := by omega
  --> ⊢ pitch n 1 = 16 * NB (arg n 1) ∧ sp n = osp (op n 1) ∧ x < NX (arg n 1) ∧ lay (arg n 1) = op n 1 ∧ sp (arg n 1) = isp (op n 1) ∧ wide (arg n 1) = 1 ∧ op n 1 < 24 ∧ ¬op n 1 < 12
  rw [pitch, if_neg one_ne_zero, stride_def, if_pos, wide_def, if_neg] <;> omega

theorem along (h : 𝐨 / 12 ≠ 1) : (lay 𝐚 = 0 ∧ s * wide 𝐚 < NS (sp 𝐚) ∧ scls (sp 𝐚) (s * wide 𝐚) = 𝐒 * wide 𝐚) ∧
    (𝐨 < 12 ∧ 𝐨 < 24 ∧ pitch n c = 0 ∧ NX 𝐚 = MK 𝐨 ∨ ¬𝐨 < 12 ∧ ¬𝐨 < 24 ∧ pitch n c = 1 ∧ x < NX 𝐚 ∧ MK 𝐨 = 1) := by
  obtain ⟨-, l, -, -, e, t⟩ := ok_type.out T.typed
  --> l : min (𝐨 / 12) 1 = c;  e : NX 𝐚 = if 𝐨 < 12 then MK 𝐨 else NX n
  --> t : if 𝐨 / 12 = 1 then lay 𝐚 = 𝐨 ∧ sp 𝐚 = isp 𝐨 else lay 𝐚 = 0 ∧ NX n = MX 𝐨 ∧ (sp 𝐚 = 14 ∨ sp 𝐚 = sp n)
  rw [if_neg h] at t
  --> t : lay 𝐚 = 0 ∧ NX n = MX 𝐨 ∧ (sp 𝐚 = 14 ∨ sp 𝐚 = sp n)
  refine ⟨⟨t.1, ?_⟩, ?_⟩
  --> ⊢ s * wide 𝐚 < NS (sp 𝐚) ∧ scls (sp 𝐚) (s * wide 𝐚) = 𝐒 * wide 𝐚
  · rw [wide_def]
    --> ⊢ (s * if sp 𝐚 = 14 then 0 else 1) < NS (sp 𝐚) ∧ scls (sp 𝐚) (s * if sp 𝐚 = 14 then 0 else 1) = 𝐒 * if sp 𝐚 = 14 then 0 else 1
    split_ifs with z
    --> z : sp 𝐚 = 14  ⊢ s * 0 < NS (sp 𝐚) ∧ scls (sp 𝐚) (s * 0) = 𝐒 * 0
    · simp [z, NS_def, scls_def, NC_def, Nat.mod_one]
    --> z : ¬sp 𝐚 = 14  ⊢ s * 1 < NS (sp 𝐚) ∧ scls (sp 𝐚) (s * 1) = 𝐒 * 1
    · simp [t.2.2.resolve_left z, T.state]
  --> ⊢ 𝐨 < 12 ∧ 𝐨 < 24 ∧ pitch n c = 0 ∧ NX 𝐚 = MK 𝐨 ∨ ¬𝐨 < 12 ∧ ¬𝐨 < 24 ∧ pitch n c = 1 ∧ x < NX 𝐚 ∧ MK 𝐨 = 1
  obtain ⟨rfl, h⟩ | ⟨rfl, h⟩ : c = 0 ∧ 𝐨 < 12 ∧ 𝐨 < 24 ∨ c = 1 ∧ ¬𝐨 < 12 ∧ ¬𝐨 < 24 ∧ 24 ≤ 𝐨 := by omega_with l h
  --> ⊢ op n 0 < 12 ∧ op n 0 < 24 ∧ pitch n 0 = 0 ∧ NX (arg n 0) = MK (op n 0) ∨ ¬op n 0 < 12 ∧ ¬op n 0 < 24 ∧ pitch n 0 = 1 ∧ x < NX (arg n 0) ∧ MK (op n 0) = 1
  all_goals simp [pitch, stride_def, e, h, T.col, MK_diag]

theorem src (hk : k < MK 𝐨) : Entry 𝐚 (fromState n c s k) (fromCol n c x k) ∧ tile 𝐚 (fromState n c s k) (fromCol n c x k) = source n c 𝐒 (rn_cls x) (band 𝐨 s k) := by
  refine and_assoc.2 ?_ |>.imp_left (And.elim (.mk ((ok_type.out T.typed).2.2.1.trans T.line)))
  --> ⊢ fromState n c s k < NS (sp 𝐚) ∧ fromCol n c x k < NX 𝐚 ∧ …
  rw [tile, source_def, fromState, fromCol]
  --> ⊢ (if 𝐨 / 12 = 1 then gather 𝐨 (group 𝐨 s) k else s) * wide 𝐚 < NS (sp 𝐚) ∧ (if 𝐨 < 12 then k else x) < NX 𝐚 ∧ run (2 * 𝐚) (scls (sp 𝐚) ((if 𝐨 / 12 = 1 then gather 𝐨 (group 𝐨 s) k else s) * wide 𝐚)) (rn_cls (if 𝐨 < 12 then k else x)) = run (2 * 𝐚) (if 𝐨 / 12 = 1 then child 𝐨 𝐒 (band 𝐨 s k) else 𝐒 * wide 𝐚) (if 𝐨 < 12 then band 𝐨 s k else rn_cls x)
  by_cases h : 𝐨 / 12 = 1
  --> h : 𝐨 / 12 = 1
  · obtain ⟨e, g⟩ := (ok_group.out (T.gives.grouped h)).2.2.2 k hk
    --> e : Gat (gat 𝐨 (group 𝐨 s) + k) = gather 𝐨 (group 𝐨 s) k
    --> g : Gat (gat 𝐨 (group 𝐨 s) + k) < NS (isp 𝐨) ∧ band 𝐨 s k < NJ 𝐨 ∧ k < 16 * reach 𝐨 (band 𝐨 s k) ∧ scls (isp 𝐨) (Gat (gat 𝐨 (group 𝐨 s) + k)) = child 𝐨 (scls (osp 𝐨) s) (band 𝐨 s k)
    simp [h, T.across h, ← e, g]
  --> h : ¬𝐨 / 12 = 1
  · obtain ⟨a, b | b⟩ := T.along h <;> simp [h, a, b, hk, band_def]

theorem planed : fibre n c s < NS (space (2 * 𝐚 + 1)) ∧ ∀ v, run (2 * 𝐚 + 1) (scls (space (2 * 𝐚 + 1)) (fibre n c s)) v = planes n c 𝐒 + v := by
  simp only [fibre_def, planes_def, run_def, space_def, unpack Nat.one_lt_two]
  --> ⊢ (if 𝐨 / 12 = 1 then group 𝐨 s else s * wide 𝐚) < NS (if True ∧ lay 𝐚 / 12 = 1 then gsp (lay 𝐚) else sp 𝐚) ∧ ∀ (v : ℕ), run0 (2 * 𝐚 + 1) + scls (if True ∧ lay 𝐚 / 12 = 1 then gsp (lay 𝐚) else sp 𝐚) (if 𝐨 / 12 = 1 then group 𝐨 s else s * wide 𝐚) * width (2 * 𝐚 + 1) + v = run0 (2 * 𝐚 + 1) + (if 𝐨 / 12 = 1 then parent 𝐨 𝐒 else 𝐒 * wide 𝐚) * width (2 * 𝐚 + 1) + 0 + v
  by_cases h : 𝐨 / 12 = 1
  --> h : 𝐨 / 12 = 1
  · simp [h, T.across h, ok_group.out (T.gives.grouped h)]
  --> h : ¬𝐨 / 12 = 1
  · simp [h, (T.along h).1]

theorem lanes : ∃ h b, (h < 6000 ∧ x * pitch n c / 16 = h * NB 𝐚 + b ∧ b + (MK 𝐨 + 15) / 16 ≤ NB 𝐚) ∧ (∀ k < PK 𝐚, Entry 𝐚 (laneState 𝐚 (fibre n c s) k) (laneCol 𝐚 h k)) ∧
    ∀ k < MK 𝐨, let K := 16 * b + pos 𝐨 x + k; K < PK 𝐚 ∧ laneState 𝐚 (fibre n c s) K = fromState n c s k ∧ laneCol 𝐚 h K = fromCol n c x k := by
  have E {s x} := @Entry.mk _ _ _ s x ((ok_type.out T.typed).2.2.1.trans T.line)
  --> E : ∀ {s x : ℕ}, s < NS (sp 𝐚) → x < NX 𝐚 → Entry 𝐚 s x
  simp only [laneState, laneCol, fromState, fromCol, fibre_def, pos_def, PK_def]
  by_cases h : 𝐨 / 12 = 1
  --> h : 𝐨 / 12 = 1  ⊢ (long)
  · have g := (ok_group.out (T.gives.grouped h)).2.2.2
    --> g : ∀ k < MK 𝐨, Gat (gat 𝐨 (group 𝐨 s) + k) = gather 𝐨 (group 𝐨 s) k ∧ Gat (gat 𝐨 (group 𝐨 s) + k) < NS (isp 𝐨) ∧ band 𝐨 s k < NJ 𝐨 ∧ k < 16 * reach 𝐨 (band 𝐨 s k) ∧ scls (isp 𝐨) (Gat (gat 𝐨 (group 𝐨 s) + k)) = child 𝐨 (scls (osp 𝐨) s) (band 𝐨 s k)
    --> ⊢ (long)
    have a := T.across h
    --> a : pitch n c = 16 * NB 𝐚 ∧ sp n = osp 𝐨 ∧ x < NX 𝐚 ∧ lay 𝐚 = 𝐨 ∧ sp 𝐚 = isp 𝐨 ∧ wide 𝐚 = 1 ∧ 𝐨 < 24 ∧ ¬𝐨 < 12
    --> ⊢ (long)
    refine ⟨x, 0, ⟨T.col.trans NX_lt, ?_⟩, ?_⟩ <;> simp [h, a, mul_left_comm x, NB_def, PK_def]
    --> ⊢ (∀ k < MK 𝐨, Entry 𝐚 (Gat (gat 𝐨 (group 𝐨 s) + k)) x) ∧ ∀ k < MK 𝐨, k < MK 𝐨 ∧ Gat (gat 𝐨 (group 𝐨 s) + k) = gather 𝐨 (group 𝐨 s) k
    exact ⟨fun k hk => E (a.2.2.2.2.1 ▸ (g k hk).2.1) a.2.2.1, fun k hk => ⟨hk, (g k hk).1⟩⟩
  --> h : ¬𝐨 / 12 = 1  ⊢ (long)
  obtain ⟨a, b | b⟩ := T.along h
  --> a : lay 𝐚 = 0 ∧ s * wide 𝐚 < NS (sp 𝐚) ∧ scls (sp 𝐚) (s * wide 𝐚) = 𝐒 * wide 𝐚
  --> b : 𝐨 < 12 ∧ 𝐨 < 24 ∧ pitch n c = 0 ∧ NX 𝐚 = MK 𝐨  ⊢ (long)
  · exact ⟨0, 0, by simp +contextual [h, a, b, NB_def, PK_def, E]⟩
  --> a : lay 𝐚 = 0 ∧ s * wide 𝐚 < NS (sp 𝐚) ∧ scls (sp 𝐚) (s * wide 𝐚) = 𝐒 * wide 𝐚
  --> b : ¬𝐨 < 12 ∧ ¬𝐨 < 24 ∧ pitch n c = 1 ∧ x < NX 𝐚 ∧ MK 𝐨 = 1  ⊢ (long)
  · exact ⟨0, x / 16, by simp +contextual [h, a, b, NB_def, PK_def, E, Nat.div_add_mod]; /-> ⊢ x / 16 < (NX 𝐚 + 15) / 16 -/ omega⟩

theorem pos_div (hk : k < MK 𝐨) : (pos 𝐨 x + k) / 16 = k / 16 := by
  have := @MK_diag _ 𝐨
  --> this : 24 ≤ 𝐨 → MK 𝐨 = 1
  rw [pos_def]
  --> ⊢ ((if 𝐨 < 24 then 0 else x % 16) + k) / 16 = k / 16
  split_ifs <;> omega

theorem row_eq (hv : v < nv 𝐚) : row 𝐨 s x = row 𝐨 s 0 + if pitch n c < 2 then x else 0 := by
  have := (ok_type.out T.typed).2.2.1.trans T.line
  --> this : 𝐚 < len
  have p := (ok_run.out (checked_run (ph := 2 * 𝐚 + 1) (I := v) (by omega) (by simpa [width_def, unpack Nat.one_lt_two]) 0)).1
  --> p : 0 < if (2 * 𝐚 + 1) % 2 = 0 then last (run (2 * 𝐚 + 1) (scls (space (2 * 𝐚 + 1)) 0) v) + 1 else NB ((2 * 𝐚 + 1) / 2)
  simp only [unpack Nat.one_lt_two, one_ne_zero, if_false] at p
  --> p : 0 < NB 𝐚
  rw [row_add]
  --> ⊢ (row 𝐨 s 0 + if 𝐨 / 12 = 1 then 0 else x) = row 𝐨 s 0 + if pitch n c < 2 then x else 0
  by_cases h : 𝐨 / 12 = 1
  --> h : 𝐨 / 12 = 1
  · simp [h, T.across h]; /-> ⊢ 16 * NB 𝐚 ≤ 1 → x = 0 -/ omega
  --> h : ¬𝐨 / 12 = 1
  · obtain ⟨-, b | b⟩ := T.along h <;> simp [h, b]

variable [Drawn] [Batch] [Copy] [Taped] [Copied]

theorem vector (hv : v < nv 𝐚) (hp : 9 * opens (2 * n) ≤ p) (hi : i < (MK 𝐨 + 15) / 16) (hs : x * pitch n c / 16 + i < size (planes n c 𝐒 + v))
    (hB : 9 * (start cb (2 * 𝐚 + 1) (fibre n c s) + x * pitch n c / 16 + Off (planes n c 𝐒 + v + 16)) = B) :
    Block (X.at p) (B + 9 * i) ∧ ∀ k < MK 𝐨, k / 16 = i → read 1 (X.at p) B (pos 𝐨 x + k) = digit 𝐚 (fromState n c s k) (fromCol n c x k) v := by
  obtain ⟨h, b, ⟨hh, e, hb⟩, E, L⟩ := T.lanes
  --> h b : ℕ;  hh : h < 6000;  e : x * pitch n c / 16 = h * NB 𝐚 + b;  hb : b + (MK 𝐨 + 15) / 16 ≤ NB 𝐚
  --> E : ∀ k < PK 𝐚, Entry 𝐚 (laneState 𝐚 (fibre n c s) k) (laneCol 𝐚 h k)
  --> L : ∀ k < MK 𝐨, have K := 16 * b + pos 𝐨 x + k; K < PK 𝐚 ∧ laneState 𝐚 (fibre n c s) K = fromState n c s k ∧ laneCol 𝐚 h K = fromCol n c x k
  have l := (ok_type.out T.typed).2.2.1
  --> l : 𝐚 < n
  have := start_le (a := 2 * 𝐚 + 1 + 1) (b := 2 * n) (by omega) (by simp [T.line.le])
  --> this : opens (2 * 𝐚 + 1 + 1) ≤ opens (2 * n)
  rw [e] at hs hB
  --> hB : 9 * (start cb (2 * 𝐚 + 1) (fibre n c s) + (h * NB 𝐚 + b) + Off (planes n c 𝐒 + v + 16)) = B
  --> hs : h * NB 𝐚 + b + i < size (planes n c 𝐒 + v)
  refine (packed (b := b + i) (l.trans T.line) T.planed.1 hv (T.planed.2 v) hh (by omega) (by omega) E (by omega) fun q _ =>
    (X.at_def ..).trans (if_pos (by omega))).imp_right fun P k hk z => ?_
  --> P : ∀ k < PK 𝐚, k / 16 = b + i → read 1 (fun q => X.at p q) (B + 9 * i) (k % 16) = digit 𝐚 (laneState 𝐚 (fibre n c s) k) (laneCol 𝐚 h k) v
  --> k : ℕ;  hk : k < MK 𝐨;  z : k / 16 = i
  obtain ⟨K, e1, e2⟩ := L k hk
  --> K : 16 * b + pos 𝐨 x + k < PK 𝐚
  --> e1 : laneState 𝐚 (fibre n c s) (16 * b + pos 𝐨 x + k) = fromState n c s k
  --> e2 : laneCol 𝐚 h (16 * b + pos 𝐨 x + k) = fromCol n c x k
  rw [← T.pos_div hk] at z
  --> z : (pos 𝐨 x + k) / 16 = i
  rw [← e1, ← e2, ← P _ K (by omega_with z), ← read_add]
  --> ⊢ read 1 (X.at p) B (pos 𝐨 x + k) = read 1 (fun q => X.at p q) B (16 * i + (16 * b + pos 𝐨 x + k) % 16)
  exact congrArg _ (by omega_with z)

end Term

variable [Drawn] [Batch] [Copy] [Taped] [Copied]

theorem item_eq (hc : min (l / 12) 1 = c) (hx : e % ₂32 / ₂16 = x) (hy : (if c = 0 then 0 else e % ₂16 / 16) = y) (ha : AD (g / ₂32 + (if y < 2 then x else 0) + D q / ₂32) = A)
    (hb : 9 * (g % ₂32 + x * y / 16) + D q % ₂32 / 256 = B) (hm : D q % 256 = m) (P : m < 99) (hz : item c p g e q = z)
    (H : ∀ i < min (A % 4096) m, Block (mat l) (A / 4096 + 9 * i) ∧ Block (X.at p) (B + 9 * i)) (N : z < NAN) :
    Shifted (D (q + 1)) (∑ k ∈ range (16 * min (A % 4096) m), read 0 (mat l) (A / 4096) k * read 1 (X.at p) B k) z := by
  refine .of (products (min_lt_of_right_lt P) H) N (hz.symm.trans ?_)
  subst hx hy ha hb hm
  --> P : D q % 256 < 99  ⊢ (long)
  obtain ⟨rfl, h⟩ | ⟨rfl, h⟩ : c = 0 ∧ l < 12 ∨ c = 1 ∧ ¬l < 12 := by omega_with hc
  all_goals open X.word in simp only [item, term0.items.item_def, term1.items.item_def, locals, far, long, dot, pairs, rn_pair, rn_sevens, mat_def, X.at_def, h,
    ↓reduceIte, one_ne_zero, add_zero]

def cell (n c s x k l v : ℕ) : ℝ := rn_two (mexp (op n c) (scls (sp n) s)) * (limb (op n c) s x l k * rn_gam l) *
  (digit (arg n c) (fromState n c s k) (fromCol n c x k) v * rn_two (vexp (source n c (scls (sp n) s) (rn_cls x) (band (op n c) s k)) + 27 * v))

/-- Whether item `q` includes the product of entry `k` of limb `l` with digit `d`. -/
def hit (q k l d : ℕ) : ℕ := if (rn_l q = l ∧ rn_dig q = d) ∧ k / 16 < rn_cap q then 1 else 0

namespace Term

variable (T : Term n c s x)
include T

theorem shifted (P : rn_cap q < 99) (hj : j ≤ last 𝐫) (R : ok_read n c (rn_cls x) (planes n c 𝐒) (shift 𝐫 c) q e = 1) (hv : shift 𝐫 c + rn_dig q = v + 16)
    (hz : item c (spot n s x j) (Seg (2 * segment cb (2 * n) s + c)) (X.r (spot n s x j)) e = z) (N : z < NAN) : Shifted (rn_item (2 * q + 1))
      (∑ k ∈ range (MK 𝐨), if k / 16 < rn_cap q then limb 𝐨 s x (rn_l q) k * digit 𝐚 (fromState n c s k) (fromCol n c x k) v else 0) z := by
  obtain ⟨hl, -, l, cap, sz, off, w⟩ := ok_read.out R
  --> hl : rn_l q < nl 𝐨;  l : shift 𝐫 c + rn_dig q < nv 𝐚 + 16;  cap : rn_cap q ≤ (MK 𝐨 + 15) / 16
  --> sz : c * ((rn_edge (rn_cls x) + rn_size (NX n) (rn_cls x) - 1) * stride n / 16) + rn_cap q ≤ size (planes n c 𝐒 + (shift 𝐫 c + rn_dig q - 16))
  --> off : Off (planes n c 𝐒 + shift 𝐫 c + rn_dig q) < 1048576
  --> w : ∀ t < 2, D (e + t) = item_field n c (planes n c 𝐒 + shift 𝐫 c) q t
  simp only [hv, add_lt_add_iff_right, Nat.add_sub_cancel] at l sz
  --> l : v < nv 𝐚;  sz : … ≤ size (planes n c 𝐒 + v)
  obtain ⟨⟨hp, -⟩, -, -, hx, hy, -⟩ := T.decode hj
  --> hp : 9 * opens (2 * n) ≤ spot n s x j;  hx : X.r (spot n s x j) % 4294967296 / 65536 = x
  --> hy : X.r (spot n s x j) % 65536 / 16 = stride n
  generalize spot n s x j = p at *
  --> p : ℕ;  hz : item c p (Seg (2 * segment cb (2 * n) s + c)) (X.r p) e = z;  hp : 9 * opens (2 * n) ≤ p
  --> hx : X.r p % 4294967296 / 65536 = x;  hy : X.r p % 65536 / 16 = stride n
  have F : x * pitch n c / 16 = c * (x * stride n / 16) := by have := T.lt; /-> this : c < 2 -/ interval_cases c <;> simp [pitch]
  have Z : D e / ₂32 = rn_l q * NR 𝐨 ∧ D e % ₂32 / 256 = 9 * Off (planes n c 𝐒 + (v + 16)) ∧ D e % 256 = rn_cap q := by
    have := ((w 0 (by decide)).trans (item_field_def ..)).trans (if_pos rfl)
    --> this : D (e + 0) = 4294967296 * (rn_l q * NR 𝐨) + 2304 * Off (planes n c 𝐒 + shift 𝐫 c + rn_dig q) + rn_cap q
    simp only [add_assoc (planes ..), hv, add_zero] at this off
    --> this : D e = 4294967296 * (rn_l q * NR 𝐨) + 2304 * Off (planes n c 𝐒 + (v + 16)) + rn_cap q
    --> off : Off (planes n c 𝐒 + (v + 16)) < 1048576
    omega_with this off P
  grw [← show x ≤ rn_edge (rn_cls x) + rn_size (NX n) (rn_cls x) - 1 by have := T.lt_size; omega_with this, ← F] at sz
  --> sz : x * pitch n c / 16 + rn_cap q ≤ size (planes n c 𝐒 + v)
  have V i (hi : i < rn_cap q) := T.vector l hp (hi.trans_le cap) (by omega_with hi sz) rfl
  --> V : ∀ i < rn_cap q, Block (X.at p) (9 * (start cb (2 * 𝐚 + 1) (fibre n c s) + x * pitch n c / 16 + Off (planes n c 𝐒 + v + 16)) + 9 * i) ∧ ∀ k < MK 𝐨, k / 16 = i → read 1 (X.at p) (9 * (start cb (2 * 𝐚 + 1) (fibre n c s) + x * pitch n c / 16 + Off (planes n c 𝐒 + v + 16))) (pos 𝐨 x + k) = digit 𝐚 (fromState n c s k) (fromCol n c x k) v
  have ph : 2 * 𝐚 + 1 < 2 * len := by have := (ok_type.out T.typed).2.2.1.trans T.line; /-> this : 𝐚 < len -/ omega_with this
  have U := unpack (((le_of_add_le_left (ok_seg.out (checked_seg ph T.planed.1)).2.1).trans (start_le ph le_rfl)).trans_lt (ok_layout.out layout).2.1)
  --> U : ∀ (a : ℕ), (4294967296 * a + start cb (2 * 𝐚 + 1) (fibre n c s)) / 4294967296 = a ∧ (4294967296 * a + start cb (2 * 𝐚 + 1) (fibre n c s)) % 4294967296 = start cb (2 * 𝐚 + 1) (fibre n c s)
  have S := ((T.seg T.lt).trans (seg_field_def ..)).trans (if_neg T.ne)
  --> S : Seg (2 * segment cb (2 * n) s + c) = 4294967296 * index 𝐨 0 (row 𝐨 s 0) + start cb (2 * 𝐚 + 1) (fibre n c s)
  have M := T.gives.stored hl
  --> M : Stored 𝐨 x (addr 𝐨 s x (rn_l q))
  have h := item_eq (A := addr 𝐨 s x (rn_l q)) (y := pitch n c) (ok_type.out T.typed).2.1 hx (by rw [hy, pitch])
    (by simp only [S, U, Z, addr, index_def, T.row_eq l, add_assoc, zero_mul, zero_add]) (by simp only [S, U, Z, add_assoc, mul_add 9]) Z.2.2 P (z := z) hz
    (fun i hi => ⟨M.block i (lt_min_iff.1 hi).1, (V i (lt_min_iff.1 hi).2).1⟩) N
  --> h : Shifted (D (e + 1)) (∑ k ∈ range (16 * min (addr 𝐨 s x (rn_l q) % 4096) (rn_cap q)), read 0 (mat 𝐨) (addr 𝐨 s x (rn_l q) / 4096) k * read 1 (X.at p) (9 * (start cb (2 * 𝐚 + 1) (fibre n c s) + x * pitch n c / 16 + Off (planes n c 𝐒 + v + 16))) k) z
  rw [w 1 (by decide), item_field_def, if_neg one_ne_zero] at h
  --> h : Shifted (rn_item (2 * q + 1)) … z
  refine (congrArg (Shifted _ · z) ?_).mp h
  --> ⊢ ∑ k ∈ range (16 * min (addr 𝐨 s x (rn_l q) % 4096) (rn_cap q)), read 0 (mat 𝐨) (addr 𝐨 s x (rn_l q) / 4096) k * read 1 (X.at p) (9 * (start cb (2 * 𝐚 + 1) (fibre n c s) + x * pitch n c / 16 + Off (planes n c 𝐒 + v + 16))) k = ∑ k ∈ range (MK 𝐨), …
  clear h S U ph F sz cap hz N hv hp hx hy Z off w P
  trans ∑ k ∈ range (16 * rn_cap q), dev 𝐨 (addr 𝐨 s x (rn_l q)) k * read 1 (X.at p) ?B k
  --> ⊢ … = ∑ k ∈ range (16 * rn_cap q), dev 𝐨 (addr 𝐨 s x (rn_l q)) k * read 1 (X.at p) ?B k
  · refine (sum_eq fun k _ => by rw [← dev_eq (by omega)]).trans (sum_support fun k h => mul_eq_zero_of_left (dev_zero ?_) _)
    --> k : ℕ
    --> h : ¬(k ∈ range (16 * min (addr 𝐨 s x (rn_l q) % 4096) (rn_cap q)) ↔ k ∈ range (16 * rn_cap q))
    --> ⊢ addr 𝐨 s x (rn_l q) % 4096 * 16 ≤ k
    simp only [mem_range] at h; /-> h : ¬(k < 16 * min (addr 𝐨 s x (rn_l q) % 4096) (rn_cap q) ↔ k < 16 * rn_cap q) -/ omega
  --> ⊢ ∑ k ∈ range (16 * rn_cap q), dev 𝐨 (addr 𝐨 s x (rn_l q)) k * … = …
  rw [sum_support (t := {k ∈ Ico (pos 𝐨 x) (pos 𝐨 x + MK 𝐨) | k / 16 < rn_cap q}) fun k h => mul_eq_zero_of_left (M.zero k ?_) _,
    sum_filter, sum_Ico_eq_sum_range, Nat.add_sub_cancel_left]
  --> ⊢ (∑ k ∈ range (MK 𝐨), if (pos 𝐨 x + k) / 16 < rn_cap q then dev 𝐨 (addr 𝐨 s x (rn_l q)) (pos 𝐨 x + k) * read 1 (X.at p) … (pos 𝐨 x + k) else 0) = …
  · exact sum_eq fun k hk => ite_congr (by rw [T.pos_div hk]) (fun h => congrArg _ ((V _ h).2 k hk rfl)) fun _ => rfl
  --> k : ℕ
  --> h : ¬(k ∈ range (16 * rn_cap q) ↔ k ∈ {k ∈ Ico (pos 𝐨 x) (pos 𝐨 x + MK 𝐨) | k / 16 < rn_cap q})
  --> ⊢ k < pos 𝐨 x ∨ pos 𝐨 x + MK 𝐨 ≤ k
  · simp only [mem_range, mem_filter, mem_Ico] at h; /-> h : ¬(k < 16 * rn_cap q ↔ (pos 𝐨 x ≤ k ∧ k < pos 𝐨 x + MK 𝐨) ∧ k / 16 < rn_cap q) -/ omega

theorem piece_near (hj : j < last 𝐫 + 1) (hi : i < rn_count (pat 𝐫 c) j) (hq : rn_from (pat 𝐫 c) j + i = q) :
    |∑ k ∈ range (MK 𝐨), ∑ l ∈ range (nl 𝐨), ∑ v ∈ range (nv 𝐚), hit q k l (v + 16 - shift 𝐫 c) * cell n c s x k l v -
      (piece n s x c j i - (₂59 / max 1 (rn_item (2 * q + 1)) : ℕ)) * rn_two (unit 𝐫 + 27 * j)| ≤
      if j = 0 then (if 1 < rn_item (2 * q + 1) then 1 else 0 : ℕ) * rn_two (unit 𝐫) else 0 := by
  obtain ⟨P, e, G, R⟩ := ok_term.out (T.term T.lt T.ne)
  --> P : rn_ok_pattern (pat 𝐫 c) = 1;  e : rn_len (pat 𝐫 c) = last 𝐫
  --> G : ∀ J < NJ 𝐨, source n c 𝐒 (rn_cls x) J < 𝐫 ∧ mexp 𝐨 𝐒 + vexp (source n c 𝐒 (rn_cls x) J) + 27 * shift 𝐫 c = 863 + unit 𝐫
  --> R : ∀ j < last 𝐫 + 1, ∀ i < rn_count (pat 𝐫 c) j, ok_read n c (rn_cls x) (planes n c 𝐒) (shift 𝐫 c) (rn_from (pat 𝐫 c) j + i) (𝐫 * RS + 3 * j + ahead n 𝐫 c j % 65536 + 2 * i) = 1
  replace R := hq ▸ R j hj i hi
  --> R : ok_read n c (rn_cls x) (planes n c 𝐒) (shift 𝐫 c) q (𝐫 * RS + 3 * j + ahead n 𝐫 c j % 65536 + 2 * i) = 1
  replace P := hq ▸ (rn_ok_pattern.out P j (e ▸ hj)).2 i hi
  --> P : rn_ok_item j q = 1
  rw [Nat.lt_succ_iff] at hj
  --> hj : j ≤ last 𝐫
  obtain ⟨hl, a, b, -⟩ := ok_read.out R
  --> hl : rn_l q < nl 𝐨;  a : 16 ≤ shift 𝐫 c + rn_dig q;  b : shift 𝐫 c + rn_dig q < nv 𝐚 + 16
  obtain ⟨v, hv⟩ := Nat.exists_eq_add_of_le' a
  --> v : ℕ;  hv : shift 𝐫 c + rn_dig q = v + 16
  refine le_of_eq_of_le (congrArg (|· - _|) ?_) ((T.shifted (z := piece n s x c j i) (rn_ok_item.out P).2.2.1 hj R hv rfl
    (of_sum ((T.word hj).1 c T.lt) (by rwa [count_def, if_neg T.ne]))).near P _)
  --> ⊢ … = (∑ k ∈ range (MK 𝐨), if k / 16 < rn_cap q then limb 𝐨 s x (rn_l q) k * digit 𝐚 (fromState n c s k) (fromCol n c x k) v else 0) * 2 ^ (↑(unit 𝐫) + 27 * ↑(rn_dig q) - 27 * ↑(rn_l q) - 593)
  have u w : rn_dig q = w + 16 - shift 𝐫 c ↔ v = w := by have := (rn_ok_item.out P).1; /-> this : 0 < rn_dig q -/ omega_with this hv
  rw [hv, add_lt_add_iff_right] at b
  --> b : v < nv 𝐚
  refine (sum_eq fun k hk => ?_).trans (sum_mul ..).symm
  --> k : ℕ;  hk : k < MK 𝐨  ⊢ … = (if k / 16 < rn_cap q then … else 0) * …
  by_cases h : k / 16 < rn_cap q <;> simp [hit, h, u, ite_and, hl, b, cell]
  --> h : k / 16 < rn_cap q
  --> ⊢ rn_two (mexp 𝐨 𝐒) * (limb 𝐨 s x (rn_l q) k * rn_gam (rn_l q)) * (… * rn_two (vexp (source n c 𝐒 (rn_cls x) (band 𝐨 s k)) + 27 * v)) = limb 𝐨 s x (rn_l q) k * digit 𝐚 (fromState n c s k) (fromCol n c x k) v * …
  replace G := (G _ (T.gives.band_lt hk).1).2
  --> G : mexp 𝐨 𝐒 + vexp (source n c 𝐒 (rn_cls x) (band 𝐨 s k)) + 27 * shift 𝐫 c = 863 + unit 𝐫
  generalize source .. = a at *
  --> a : ℕ;  G : mexp 𝐨 𝐒 + vexp a + 27 * shift 𝐫 c = 863 + unit 𝐫
  --> ⊢ … * (… * rn_two (vexp a + 27 * v)) = …
  rw [show (2 : ℝ) ^ (_ : ℤ) = rn_two (mexp 𝐨 𝐒) * rn_gam (rn_l q) * rn_two (vexp a + 27 * v) by exponents]
  --> ⊢ … = … * (rn_two (mexp 𝐨 𝐒) * rn_gam (rn_l q) * rn_two (vexp a + 27 * v))
  ring

end Term

end

end BC.Run.Low
end

section -- BC.Run.Line
/-! Every entry of every line is within `Rad` of the truth. -/

namespace BC.Run.Low

open Numerics Finset Term

noncomputable section

variable {c d k l n p s x P R : ℕ} {val : ℕ → ℕ → ℕ → ℝ}

/-- How often pattern `P` includes a product, and how far that can be from once. -/
def times (P k l d : ℕ) : ℕ := ∑ j ∈ range (rn_len P + 1), ∑ i ∈ range (rn_count P j), hit (rn_from P j + i) k l d

def miss (P R l d : ℕ) : ℕ := let C := if d < 24 then rn_cover P l d else 0; if 256 + R ≤ C ∧ C < 512 then 0 else max 1 (C / 256)

theorem times_near (ok : rn_ok_pattern P = 1) (h : k < 16 * R) : |(1 : ℝ) - times P k l d| ≤ miss P R l d := by
  let Q (m C : ℕ) := 256 * m ≤ C ∧ (C = 0 ∨ 256 ≤ C) ∧ (0 < m ∨ C < 256 + R ∨ 512 ≤ C) ∧ (m = 0 ∨ d < 24)
  have s {n} {f g : ℕ → ℕ} (h : ∀ i < n, Q (f i) (g i)) : Q (∑ i ∈ range n, f i) (∑ i ∈ range n, g i) := by
    induction n with
    --> h : ∀ i < 0, Q (f i) (g i)  ⊢ Q (∑ i ∈ range 0, f i) (∑ i ∈ range 0, g i)
    | zero => simp [Q]
    | succ n ih =>
      --> ih : (∀ i < n, Q (f i) (g i)) → Q (∑ i ∈ range n, f i) (∑ i ∈ range n, g i)
      --> h : ∀ i < n + 1, Q (f i) (g i)  ⊢ Q (∑ i ∈ range (n + 1), f i) (∑ i ∈ range (n + 1), g i)
      have a := (Nat.forall_lt_succ_right.1 h).imp_left ih
      --> a : Q (∑ i ∈ range n, f i) (∑ i ∈ range n, g i) ∧ Q (f n) (g n)
      simp only [Q, sum_range_succ] at a ⊢
      --> a : (256 * ∑ i ∈ range n, f i ≤ ∑ i ∈ range n, g i ∧ (∑ i ∈ range n, g i = 0 ∨ 256 ≤ ∑ i ∈ range n, g i) ∧ (0 < ∑ i ∈ range n, f i ∨ ∑ i ∈ range n, g i < 256 + R ∨ 512 ≤ ∑ i ∈ range n, g i) ∧ (∑ i ∈ range n, f i = 0 ∨ d < 24)) ∧ 256 * f n ≤ g n ∧ (g n = 0 ∨ 256 ≤ g n) ∧ (0 < f n ∨ g n < 256 + R ∨ 512 ≤ g n) ∧ (f n = 0 ∨ d < 24)
      --> ⊢ 256 * (∑ i ∈ range n, f i + f n) ≤ ∑ i ∈ range n, g i + g n ∧ (∑ i ∈ range n, g i + g n = 0 ∨ 256 ≤ ∑ i ∈ range n, g i + g n) ∧ (0 < ∑ i ∈ range n, f i + f n ∨ ∑ i ∈ range n, g i + g n < 256 + R ∨ 512 ≤ ∑ i ∈ range n, g i + g n) ∧ (∑ i ∈ range n, f i + f n = 0 ∨ d < 24)
      omega
  have : Q (times P k l d) (rn_cover P l d) := s fun j hj => s fun i hi => by
    --> j : ℕ;  hj : j < rn_len P + 1;  i : ℕ;  hi : i < rn_count P j
    --> ⊢ Q (hit (rn_from P j + i) k l d) (if rn_l (rn_from P j + i) = l ∧ rn_dig (rn_from P j + i) = d then 256 + rn_cap (rn_from P j + i) else 0)
    have := (rn_ok_item.out ((rn_ok_pattern.out ok j hj).2 i hi)).2.1
    --> this : rn_dig (rn_from P j + i) < 24
    simp only [Q, hit, ite_and _ (_ < _)]
    split_ifs <;> omega
  rw [← Nat.cast_one, ← dist_cast, Nat.cast_le, miss, rn_dist]
  --> ⊢ 1 + times P k l d - 2 * min 1 (times P k l d) ≤ if (256 + R ≤ if d < 24 then rn_cover P l d else 0) ∧ (if d < 24 then rn_cover P l d else 0) < 512 then 0 else max 1 ((if d < 24 then rn_cover P l d else 0) / 256)
  unfold Q at this
  --> this : 256 * times P k l d ≤ rn_cover P l d ∧ (rn_cover P l d = 0 ∨ 256 ≤ rn_cover P l d) ∧ (0 < times P k l d ∨ rn_cover P l d < 256 + R ∨ 512 ≤ rn_cover P l d) ∧ (times P k l d = 0 ∨ d < 24)
  split_ifs <;> omega

variable [Inst] [Work] [Data] [Planned]

theorem Rad_nonneg (p : ℕ) : 0 ≤ Rad p := by
  induction p using Nat.strong_induction_on with | _ p ih
  --> ih : ∀ m < p, 0 ≤ Rad m
  obtain ⟨f, e⟩ : ∃ f : ℕ → NNReal, ∀ t, Rad.back p t = f t := ⟨fun t => ⟨Rad.back p t, by rw [Rad.back_def]; split_ifs <;> simp [*]⟩, fun _ => rfl⟩
  simp only [Rad_def p, Rad.inherit_def, gain_def, e]
  positivity

theorem Gives.banded {o S : ℕ} (G : Gives o s S x) (w : ℕ → ℕ → ℝ) (h : ∀ J l, 0 ≤ w J l) : ∑ k ∈ range (MK o), ∑ l ∈ range (nl o), |limb o s x l k| * w (band o s k) l ≤
    ∑ J ∈ range (NJ o), ∑ l ∈ range (nl o), rn_exp (rn_hints (norms o S (rn_cls x) l + J)) * w J l := by
  rw [← sum_fiberwise_of_maps_to fun k hk => mem_range.2 (G.band_lt (mem_range.1 hk)).1]
  --> ⊢ ∑ j ∈ range (NJ o), ∑ i ∈ range (MK o) with band o s i = j, ∑ l ∈ range (nl o), |limb o s x l i| * w (band o s i) l ≤ …
  refine sum_le fun J hJ => sum_comm.trans_le (sum_le fun l hl => le_of_eq_of_le ?_ (mul_le_mul_of_nonneg_right (G.norm hl hJ) (h J l)))
  --> J : ℕ;  hJ : J < NJ o;  l : ℕ;  hl : l < nl o
  --> ⊢ ∑ x_1 ∈ range (MK o) with band o s x_1 = J, |limb o s x l x_1| * w (band o s x_1) l = (∑ k ∈ range (MK o) with band o s k = J, |limb o s x l k|) * w J l
  simp +contextual [sum_mul, sum_filter]

variable [Drawn] [Batch] [Copy] [Taped] [Copied]

namespace Term

variable (T : Term n c s x)
include T

theorem found_near : |∑ k ∈ range (MK 𝐨), ∑ l ∈ range (nl 𝐨), ∑ v ∈ range (nv 𝐚), times (pat 𝐫 c) k l (v + 16 - shift 𝐫 c) * cell n c s x k l v - found n s x c| ≤
    rn_low (pat 𝐫 c) * rn_two (unit 𝐫) := by
  refine le_of_eq_of_le (congrArg _ ?_) ((abs_sum fun j hj => abs_sum fun i hi => T.piece_near hj hi rfl).trans_eq ?_)
  --> ⊢ … = ∑ k ∈ range (last 𝐫 + 1), ∑ k_1 ∈ range (rn_count (pat 𝐫 c) k), (∑ k_2 ∈ range (MK 𝐨), ∑ l ∈ range (nl 𝐨), ∑ v ∈ range (nv 𝐚), ↑(hit (rn_from (pat 𝐫 c) k + k_1) k_2 l (v + 16 - shift 𝐫 c)) * cell n c s x k_2 l v - (↑(piece n s x c k k_1) - ↑(576460752303423488 / max 1 (rn_item (2 * (rn_from (pat 𝐫 c) k + k_1) + 1)))) * rn_two (unit 𝐫 + 27 * k))
  · simp only [found, total, count_def, T.ne, if_false, rn_bias, times, (ok_term.out (T.term T.lt T.ne)).2.1, Nat.cast_sum, sub_mul, sum_mul, sum_sub_distrib,
      sum_comm (t := range (MK _)), sum_comm (s := range (rn_count ..)), sum_comm (s := range (_ + 1)) (t := range (nl _)), sum_comm (s := range (_ + 1)) (t := range (nv _))]
  --> ⊢ (∑ k ∈ range (last 𝐫 + 1), ∑ k_1 ∈ range (rn_count (pat 𝐫 c) k), if k = 0 then ↑(if 1 < rn_item (2 * (rn_from (pat 𝐫 c) k + k_1) + 1) then 1 else 0) * rn_two (unit 𝐫) else 0) = …
  · simp only [sum_ite_irrel, sum_const_zero, sum_ite_eq', mem_range, Nat.succ_pos, if_true, rn_low, Nat.cast_sum, sum_mul]

theorem spilled : |∑ k ∈ range (MK 𝐨), mx 𝐨 s x k * approx 𝐚 (fromState n c s k) (fromCol n c x k) - found n s x c| ≤
    rn_low (pat 𝐫 c) * rn_two (unit 𝐫) + (∑ J ∈ range (NJ 𝐨), spill n c 𝐒 (rn_cls x) J : ℕ) * rn_two (fine 𝐫) := by
  refine (abs_sub_le ..).trans ((add_le_add ?_ T.found_near).trans_eq (add_comm ..))
  --> ⊢ |… - ∑ k ∈ range (MK 𝐨), ∑ l ∈ range (nl 𝐨), ∑ v ∈ range (nv 𝐚), ↑(times (pat 𝐫 c) k l (v + 16 - shift 𝐫 c)) * cell n c s x k l v| ≤ …
  rw [← sum_sub_distrib, Nat.cast_sum, sum_mul]
  --> ⊢ |∑ x_1 ∈ range (MK 𝐨), (mx 𝐨 s x x_1 * approx 𝐚 (fromState n c s x_1) (fromCol n c x x_1) - ∑ l ∈ range (nl 𝐨), ∑ v ∈ range (nv 𝐚), ↑(times (pat 𝐫 c) x_1 l (v + 16 - shift 𝐫 c)) * cell n c s x x_1 l v)| ≤ ∑ i ∈ range (NJ 𝐨), ↑(spill n c 𝐒 (rn_cls x) i) * rn_two (fine 𝐫)
  refine (abs_sum fun k hk => ?_).trans ((T.gives.banded (fun J l => ∑ v ∈ range (nv 𝐚), miss (pat 𝐫 c) (reach 𝐨 J) l (v + 16 - shift 𝐫 c) *
    (rn_two (mexp 𝐨 𝐒) * rn_gam l * (half (source n c 𝐒 (rn_cls x) J) v * rn_two (vexp (source n c 𝐒 (rn_cls x) J) + 27 * v)))) fun _ _ => by positivity).trans
    (sum_le fun J _ => ?_))
  --> k : ℕ;  hk : k < MK 𝐨  ⊢ (long)
  · rw [mx_eq, T.gives.rexp_eq, approx, (T.src hk).2, mul_sum _ _ (rn_two _), sum_mul_sum]
    simp only [← sum_sub_distrib, mul_sum, cell, ← one_sub_mul]
    refine abs_sum fun l _ => abs_sum fun v _ => ?_
    --> l : ℕ;  x✝¹ : l < nl 𝐨;  v : ℕ;  x✝ : v < nv 𝐚  ⊢ (long)
    simp only [abs_mul, abs_of_pos (two_pos _), abs_of_pos (gam_pos _)]
    grw [times_near (ok_term.out (T.term T.lt T.ne)).1 (T.gives.band_lt hk).2, (T.src hk).1.digit_le, (T.src hk).2]
    exact le_of_eq (by ring)
  --> J : ℕ;  x✝ : J < NJ 𝐨
  --> ⊢ ∑ l ∈ range (nl 𝐨), ↑(rn_exp (rn_hints (norms 𝐨 𝐒 (rn_cls x) l + J))) * ∑ v ∈ range (nv 𝐚), ↑(miss (pat 𝐫 c) (reach 𝐨 J) l (v + 16 - shift 𝐫 c)) * (rn_two (mexp 𝐨 𝐒) * rn_gam l * (↑(half (source n c 𝐒 (rn_cls x) J) v) * rn_two (vexp (source n c 𝐒 (rn_cls x) J) + 27 * v))) ≤ ↑(spill n c 𝐒 (rn_cls x) J) * rn_two (fine 𝐫)
  rw [spill_def, Nat.cast_sum, sum_mul]
  --> ⊢ … ≤ ∑ i ∈ range (nl 𝐨), ↑(spill.limb n c 𝐒 (rn_cls x) J i (rn_hints (norms 𝐨 𝐒 (rn_cls x) i + J))) * rn_two (fine 𝐫)
  refine sum_le fun l _ => ?_
  --> l : ℕ;  x✝ : l < nl 𝐨
  --> ⊢ … ≤ ↑(spill.limb n c 𝐒 (rn_cls x) J l (rn_hints (norms 𝐨 𝐒 (rn_cls x) l + J))) * rn_two (fine 𝐫)
  generalize rn_hints _ = z
  --> z : ℕ  ⊢ ↑(rn_exp z) * … ≤ ↑(spill.limb n c 𝐒 (rn_cls x) J l z) * rn_two (fine 𝐫)
  rw [spill.limb_def]
  --> ⊢ … ≤ ↑(if z = 0 then 0 else ∑ v ∈ range (nv 𝐚), if present (source n c 𝐒 (rn_cls x) J) v = 1 then spill.lost n c 𝐒 (rn_cls x) J l z v else 0) * rn_two (fine 𝐫)
  split_ifs with h
  --> h : z = 0  ⊢ … ≤ ↑0 * rn_two (fine 𝐫)
  · simp [h, rn_exp]
  --> h : ¬z = 0  ⊢ … ≤ ↑(∑ v ∈ range (nv 𝐚), …) * rn_two (fine 𝐫)
  rw [mul_sum, Nat.cast_sum, sum_mul]
  --> ⊢ ∑ i ∈ range (nv 𝐚), ↑(rn_exp z) * (↑(miss (pat 𝐫 c) (reach 𝐨 J) l (i + 16 - shift 𝐫 c)) * (rn_two (mexp 𝐨 𝐒) * rn_gam l * (↑(half (source n c 𝐒 (rn_cls x) J) i) * rn_two (vexp (source n c 𝐒 (rn_cls x) J) + 27 * i)))) ≤ ∑ i ∈ range (nv 𝐚), ↑(if present (source n c 𝐒 (rn_cls x) J) i = 1 then spill.lost n c 𝐒 (rn_cls x) J l z i else 0) * rn_two (fine 𝐫)
  refine sum_le fun v _ => ?_
  --> v : ℕ;  x✝ : v < nv 𝐚
  --> ⊢ ↑(rn_exp z) * (↑(miss (pat 𝐫 c) (reach 𝐨 J) l (v + 16 - shift 𝐫 c)) * (rn_two (mexp 𝐨 𝐒) * rn_gam l * (↑(half (source n c 𝐒 (rn_cls x) J) v) * rn_two (vexp (source n c 𝐒 (rn_cls x) J) + 27 * v)))) ≤ ↑(if present (source n c 𝐒 (rn_cls x) J) v = 1 then spill.lost n c 𝐒 (rn_cls x) J l z v else 0) * rn_two (fine 𝐫)
  grw [exp_le, half_mul]
  --> ⊢ ↑(2 ^ (z / 4)) * (… * (rn_two (mexp 𝐨 𝐒) * rn_gam l * if … then rn_two (bit (source n c 𝐒 (rn_cls x) J) v) else 0)) ≤ ↑(if present (source n c 𝐒 (rn_cls x) J) v = 1 then spill.lost n c 𝐒 (rn_cls x) J l z v else 0) * rn_two (fine 𝐫)
  split_ifs
  swap; /-> h✝ : ¬present (source n c 𝐒 (rn_cls x) J) v = 1  ⊢ ↑(2 ^ (z / 4)) * (… * (rn_two (mexp 𝐨 𝐒) * rn_gam l * 0)) ≤ ↑0 * rn_two (fine 𝐫) -/ simp
  --> h✝ : present (source n c 𝐒 (rn_cls x) J) v = 1
  --> ⊢ ↑(2 ^ (z / 4)) * (… * (rn_two (mexp 𝐨 𝐒) * rn_gam l * …)) ≤ ↑(spill.lost n c 𝐒 (rn_cls x) J l z v) * rn_two (fine 𝐫)
  rw [spill.lost_def, ← tile, ← zero_mul (rn_pow _ : ℕ), ← ite_mul, zero_mul, Nat.cast_mul, mul_left_comm, mul_assoc (Nat.cast _)]
  exact mul_le_mul_of_nonneg_left (by exponents) (Nat.cast_nonneg _)

theorem near (ih : ∀ s x, Entry 𝐚 s x → |val 𝐚 s x - approx 𝐚 s x| ≤ Rad (tile 𝐚 s x)) :
    |act 𝐨 (fun t => val 𝐚 (t * wide 𝐚)) s x - ∑ k ∈ range (MK 𝐨), mx 𝐨 s x k * approx 𝐚 (fromState n c s k) (fromCol n c x k)| ≤
      ∑ J ∈ range (NJ 𝐨), Rad.inherit 𝐫 𝐨 J (source n c 𝐒 (rn_cls x) J) := by
  obtain ⟨M, r, e⟩ : ∃ M : ℕ → ℝ, ∑ k ∈ range (MK 𝐨), |M k - mx 𝐨 s x k| ≤ rn_two (rem 𝐨) ∧
      act 𝐨 (fun t => val 𝐚 (t * wide 𝐚)) s x = ∑ k ∈ range (MK 𝐨), M k * val 𝐚 (fromState n c s k) (fromCol n c x k) := by
    by_cases h : 𝐨 < 12
    --> h : 𝐨 < 12
    · exact ⟨mx 𝐨 s x, by simp [(two_pos _).le, act, T.ne, fromState, fromCol, h, Nat.div_eq_of_lt]⟩
    --> h : ¬𝐨 < 12
    · exact ⟨_, T.gives.rounded (not_lt.1 h), by simp only [act, T.ne, fromState, fromCol, h, if_false, show 𝐨 < 24 ↔ 𝐨 / 12 = 1 by omega]⟩
  obtain ⟨-, S, I, -⟩ := ok_tile.out T.checked
  --> S : runS 𝐫 = 𝐒;  I : runI 𝐫 = rn_cls x
  rw [sum_eq (n := NJ _) fun J hJ => by rw [Rad.inherit_def, S, I, T.gives.gain_eq hJ, Rad.back_def, if_pos ((ok_term.out (T.term T.lt T.ne)).2.2.1 J hJ).1]]
  --> ⊢ … ≤ ∑ k ∈ range (NJ 𝐨), ((rn_two (rem 𝐨) + rn_two (mexp 𝐨 𝐒) * ∑ l ∈ range (nl 𝐨), ↑(rn_exp (rn_hints (norms 𝐨 𝐒 (rn_cls x) l + k))) * rn_gam l) * Rad (source n c 𝐒 (rn_cls x) k) + rn_two (rem 𝐨 + top (source n c 𝐒 (rn_cls x) k) - 511))
  replace S {k} := T.src (k := k)
  --> S : ∀ {k : ℕ}, k < MK 𝐨 → Entry 𝐚 (fromState n c s k) (fromCol n c x k) ∧ tile 𝐚 (fromState n c s k) (fromCol n c x k) = source n c 𝐒 (rn_cls x) (band 𝐨 s k)
  generalize source n c 𝐒 (rn_cls x) = a at *
  --> a : ℕ → ℕ;  S : ∀ {k : ℕ}, k < MK 𝐨 → … ∧ … = a (band 𝐨 s k)
  --> ⊢ … ≤ ∑ k ∈ range (NJ 𝐨), (… * Rad (a k) + rn_two (rem 𝐨 + top (a k) - 511))
  have p := Rad_nonneg
  --> p : ∀ (p : ℕ), 0 ≤ Rad p
  let f J := Rad (a J) + rn_two (top (a J) + 1)
  have f0 J (_ : J ∈ range (NJ 𝐨)) : 0 ≤ f J := add_nonneg (p _) (two_pos _).le
  have B := add_le_add (T.gives.banded (fun J l => rn_two (mexp 𝐨 𝐒) * rn_gam l * Rad (a J)) fun _ _ => mul_nonneg (by positivity) (p _))
    (mul_le_mul_of_nonneg_right r (sum_nonneg f0))
  --> B : ∑ k ∈ range (MK 𝐨), ∑ l ∈ range (nl 𝐨), |limb 𝐨 s x l k| * (rn_two (mexp 𝐨 𝐒) * rn_gam l * Rad (a (band 𝐨 s k))) + (∑ k ∈ range (MK 𝐨), |M k - mx 𝐨 s x k|) * ∑ i ∈ range (NJ 𝐨), f i ≤ ∑ J ∈ range (NJ 𝐨), ∑ l ∈ range (nl 𝐨), ↑(rn_exp (rn_hints (norms 𝐨 𝐒 (rn_cls x) l + J))) * (rn_two (mexp 𝐨 𝐒) * rn_gam l * Rad (a J)) + rn_two (rem 𝐨) * ∑ i ∈ range (NJ 𝐨), f i
  rw [sum_mul, mul_sum _ f, ← sum_add_distrib, ← sum_add_distrib] at B
  --> B : ∑ x_1 ∈ range (MK 𝐨), (∑ l ∈ range (nl 𝐨), |limb 𝐨 s x l x_1| * (rn_two (mexp 𝐨 𝐒) * rn_gam l * Rad (a (band 𝐨 s x_1))) + |M x_1 - mx 𝐨 s x x_1| * ∑ i ∈ range (NJ 𝐨), f i) ≤ ∑ x_1 ∈ range (NJ 𝐨), (∑ l ∈ range (nl 𝐨), ↑(rn_exp (rn_hints (norms 𝐨 𝐒 (rn_cls x) l + x_1))) * (rn_two (mexp 𝐨 𝐒) * rn_gam l * Rad (a x_1)) + rn_two (rem 𝐨) * f x_1)
  rw [e, ← sum_sub_distrib]
  --> ⊢ |∑ x_1 ∈ range (MK 𝐨), (M x_1 * val 𝐚 (fromState n c s x_1) (fromCol n c x x_1) - mx 𝐨 s x x_1 * approx 𝐚 (fromState n c s x_1) (fromCol n c x x_1))| ≤ …
  have t (y : ℕ → ℝ) u v : ∑ l ∈ range (nl 𝐨), y l * (u * rn_gam l * v) = (u * ∑ l ∈ range (nl 𝐨), y l * rn_gam l) * v := by
    simp only [mul_sum, sum_mul, mul_assoc, mul_left_comm u]
  refine (abs_sum fun k hk => ?_).trans (B.trans (sum_le fun J _ => ?_)) <;> rw [t]
  swap
  --> J : ℕ;  x✝ : J < NJ 𝐨
  --> ⊢ (rn_two (mexp 𝐨 𝐒) * ∑ l ∈ range (nl 𝐨), ↑(rn_exp (rn_hints (norms 𝐨 𝐒 (rn_cls x) l + J))) * rn_gam l) * Rad (a J) + rn_two (rem 𝐨) * f J ≤ (rn_two (rem 𝐨) + rn_two (mexp 𝐨 𝐒) * ∑ l ∈ range (nl 𝐨), ↑(rn_exp (rn_hints (norms 𝐨 𝐒 (rn_cls x) l + J))) * rn_gam l) * Rad (a J) + rn_two (rem 𝐨 + top (a J) - 511)
  · have : rn_two (rem 𝐨) * rn_two (top (a J) + 1) ≤ rn_two (rem 𝐨 + top (a J) - 511) := by exponents
    linear_combination this
  --> k : ℕ;  hk : k < MK 𝐨
  --> ⊢ |M k * val 𝐚 (fromState n c s k) (fromCol n c x k) - mx 𝐨 s x k * approx 𝐚 (fromState n c s k) (fromCol n c x k)| ≤ (rn_two (mexp 𝐨 𝐒) * ∑ l ∈ range (nl 𝐨), |limb 𝐨 s x l k| * rn_gam l) * Rad (a (band 𝐨 s k)) + |M k - mx 𝐨 s x k| * ∑ i ∈ range (NJ 𝐨), f i
  obtain ⟨E, e⟩ := S hk
  --> E : Entry 𝐚 (fromState n c s k) (fromCol n c x k)
  --> e : tile 𝐚 (fromState n c s k) (fromCol n c x k) = a (band 𝐨 s k)
  have l := ih _ _ E
  --> l : |val 𝐚 (fromState n c s k) (fromCol n c x k) - approx 𝐚 (fromState n c s k) (fromCol n c x k)| ≤ Rad (tile 𝐚 (fromState n c s k) (fromCol n c x k))
  have u := E.approx_le
  --> u : |approx 𝐚 (fromState n c s k) (fromCol n c x k)| ≤ rn_two (top (tile 𝐚 (fromState n c s k) (fromCol n c x k)) + 1)
  grw [← single_le_sum f0 (mem_range.2 (T.gives.band_lt hk).1)]
  --> ⊢ … ≤ … + |M k - mx 𝐨 s x k| * f (band 𝐨 s k)
  generalize val .. = y, approx .. = z at l u ⊢
  --> y z : ℝ;  l : |y - z| ≤ Rad (tile 𝐚 (fromState n c s k) (fromCol n c x k))
  --> u : |z| ≤ rn_two (top (tile 𝐚 (fromState n c s k) (fromCol n c x k)) + 1)
  --> ⊢ |M k * y - mx 𝐨 s x k * z| ≤ …
  rw [show M k * y - mx 𝐨 s x k * z = mx 𝐨 s x k * (y - z) + (M k - mx 𝐨 s x k) * (y - z + z) by ring]
  --> ⊢ |mx 𝐨 s x k * (y - z) + (M k - mx 𝐨 s x k) * (y - z + z)| ≤ …
  grw [abs_add_le, abs_mul, abs_mul, abs_add_le, l, u, e]
  --> ⊢ |mx 𝐨 s x k| * Rad (a (band 𝐨 s k)) + |M k - mx 𝐨 s x k| * (Rad (a (band 𝐨 s k)) + rn_two (top (a (band 𝐨 s k)) + 1)) ≤ …
  refine add_le_add (mul_le_mul_of_nonneg_right ?_ (p _)) le_rfl
  --> ⊢ |mx 𝐨 s x k| ≤ rn_two (mexp 𝐨 𝐒) * ∑ l ∈ range (nl 𝐨), |limb 𝐨 s x l k| * rn_gam l
  grw [mx_eq, abs_mul, abs_sum_le_sum_abs]
  --> ⊢ |rn_two (rexp 𝐨 (row 𝐨 s x))| * ∑ i ∈ range (nl 𝐨), |limb 𝐨 s x i k * rn_gam i| ≤ …
  simp [abs_of_pos, two_pos, gam_pos, T.gives.rexp_eq]

end Term

theorem Entry.sound (V : Solves val) (E : Entry n s x) : |val n s x - approx n s x| ≤ Rad 𝐫 := by
  induction n using Nat.strong_induction_on generalizing s x with | _ n ih
  --> ih : ∀ m < n, ∀ {s x : ℕ}, Entry m s x → |val m s x - approx m s x| ≤ Rad (tile m s x)
  obtain ⟨p, S, I, -⟩ := ok_tile.out E.checked
  --> p : phase 𝐫 = 2 * n;  S : runS 𝐫 = 𝐒;  I : runI 𝐫 = rn_cls x
  rw [Rad_def, p, S, I, if_neg (by simp), Nat.mul_div_cancel_left _ Nat.two_pos, add_comm, V n E.line s E.state x E.col]
  --> ⊢ |↑(random n) * ((↑(input cb (arg n 0) x s) - 2 ^ 61) * rn_two base) + ∑ c ∈ range 2, act 𝐨 (fun t => val 𝐚 (t * wide 𝐚)) s x - approx n s x| ≤ (∑ c ∈ range 2, if 𝐨 = 37 then 0 else ↑(rn_low (pat 𝐫 c)) * rn_two (unit 𝐫) + ↑(∑ J ∈ range (NJ 𝐨), spill n c 𝐒 (rn_cls x) J) * rn_two (fine 𝐫) + ∑ J ∈ range (NJ 𝐨), Rad.inherit 𝐫 𝐨 J (source n c 𝐒 (rn_cls x) J)) + if unit 𝐫 < vexp 𝐫 then rn_two (vexp 𝐫) else 0
  refine (abs_sub_le ..).trans (add_le_add ?_ E.approx_near)
  --> ⊢ |… - (↑(random n) * ((↑(input cb (arg n 0) x s) - 2 ^ 61) * rn_two base) + ∑ c ∈ range 2, found n s x c)| ≤ ∑ c ∈ range 2, …
  rw [add_sub_add_left_eq_sub, ← sum_sub_distrib]
  --> ⊢ |∑ x_1 ∈ range 2, (act (op n x_1) (fun t => val (arg n x_1) (t * wide (arg n x_1))) s x - found n s x x_1)| ≤ …
  refine abs_sum fun c hc => ?_
  --> c : ℕ;  hc : c < 2  ⊢ |act 𝐨 (fun t => val 𝐚 (t * wide 𝐚)) s x - found n s x c| ≤ …
  split_ifs with h
  --> h : 𝐨 = 37  ⊢ |act 𝐨 (fun t => val 𝐚 (t * wide 𝐚)) s x - found n s x c| ≤ 0
  · simp [act, found, total, count_def, h]
  --> h : ¬𝐨 = 37
  --> ⊢ |act 𝐨 (fun t => val 𝐚 (t * wide 𝐚)) s x - found n s x c| ≤ ↑(rn_low (pat 𝐫 c)) * rn_two (unit 𝐫) + ↑(∑ J ∈ range (NJ 𝐨), spill n c 𝐒 (rn_cls x) J) * rn_two (fine 𝐫) + ∑ J ∈ range (NJ 𝐨), Rad.inherit 𝐫 𝐨 J (source n c 𝐒 (rn_cls x) J)
  have T : Term n c s x := ⟨E, hc, h⟩
  exact (abs_sub_le ..).trans ((add_le_add (T.near fun _ _ => ih _ (ok_type.out T.typed).2.2.1) T.spilled).trans_eq (add_comm ..))

end

end BC.Run.Low
end

section -- BC.Run.Gram
/-! The inner products of the outputs, and of the rows of `e`, at one state. -/

namespace BC.Run

open Numerics Finset grams

noncomputable section

variable {a b j m n q s u x W : ℕ} {val : ℕ → ℕ → ℕ → ℝ}

namespace Low

theorem fro_gram_le (e : ℕ → ℕ → ℝ) (r : ℕ → ℕ → ℕ) {t : ℝ} (hm : m ≤ n) (h : ∀ a < n, ∀ b < n, |∑ k ∈ range x, e a k * e b k| ≤ r a b * t ^ 2) :
    ∑ a ∈ range n, ∑ b ∈ range n, (∑ k ∈ range x, e a k * e b k) ^ 2 ≤
      (∑ a ∈ range m, ∑ b ∈ range n, (if b < m then 1 else 2) * r a b ^ 2 + (∑ a ∈ range n, if a < m then 0 else r a a) ^ 2 : ℕ) * t ^ 4 := by
  let G a b := ∑ k ∈ range x, e a k * e b k
  trans ∑ a ∈ range m, ∑ b ∈ range n, (if b < m then 1 else 2) * G a b ^ 2 + (∑ a ∈ range n, if a < m then 0 else |G a a|) ^ 2
  --> ⊢ … ≤ ∑ a ∈ range m, ∑ b ∈ range n, (if b < m then 1 else 2) * G a b ^ 2 + (∑ a ∈ range n, if a < m then 0 else |G a a|) ^ 2
  · obtain ⟨n, rfl⟩ := exists_add_of_le hm
    --> hm : m ≤ m + n;  h : ∀ a < m + n, ∀ b < m + n, |∑ k ∈ range x, e a k * e b k| ≤ ↑(r a b) * t ^ 2
    --> ⊢ ∑ a ∈ range (m + n), ∑ b ∈ range (m + n), (∑ k ∈ range x, e a k * e b k) ^ 2 ≤ ∑ a ∈ range m, ∑ b ∈ range (m + n), … + (∑ a ∈ range (m + n), if a < m then 0 else |G a a|) ^ 2
    simp +contextual only [show ∀ a b, ∑ k ∈ range x, e a k * e b k = G a b from fun _ _ => rfl, sum_range_add, sum_add_distrib, (m.le_add_right _).not_gt, if_false]
    simp +contextual only [← mem_range, if_true, one_mul, sum_const_zero, zero_add, ← mul_sum]
    --> ⊢ ∑ x ∈ range m, ∑ x_1 ∈ range m, G x x_1 ^ 2 + ∑ x ∈ range n, ∑ x_1 ∈ range m, G (m + x) x_1 ^ 2 + (∑ x ∈ range m, ∑ x_1 ∈ range n, G x (m + x_1) ^ 2 + ∑ x ∈ range n, ∑ x_1 ∈ range n, G (m + x) (m + x_1) ^ 2) ≤ ∑ x ∈ range m, ∑ x_1 ∈ range m, G x x_1 ^ 2 + 2 * ∑ i ∈ range m, ∑ i_1 ∈ range n, G i (m + i_1) ^ 2 + (∑ x ∈ range n, |G (m + x) (m + x)|) ^ 2
    grw [sum_comm (s := range n), sq (∑ _ ∈ _, _), sum_mul_sum, two_mul, ← add_assoc, ← add_assoc]
    --> ⊢ … + ∑ y ∈ range m, ∑ x ∈ range n, G (m + x) y ^ 2 + … + … ≤ … + … + ∑ i ∈ range m, ∑ i_1 ∈ range n, G i (m + i_1) ^ 2 + ∑ i ∈ range n, ∑ j ∈ range n, |G (m + i) (m + i)| * |G (m + j) (m + j)|
    refine add_le_add ?_ (sum_le fun a _ => sum_le fun b _ => ?_)
    --> ⊢ ∑ x ∈ range m, ∑ x_1 ∈ range m, G x x_1 ^ 2 + ∑ y ∈ range m, ∑ x ∈ range n, G (m + x) y ^ 2 + ∑ x ∈ range m, ∑ x_1 ∈ range n, G x (m + x_1) ^ 2 ≤ ∑ x ∈ range m, ∑ x_1 ∈ range m, G x x_1 ^ 2 + ∑ i ∈ range m, ∑ i_1 ∈ range n, G i (m + i_1) ^ 2 + ∑ i ∈ range m, ∑ i_1 ∈ range n, G i (m + i_1) ^ 2
    · simp only [G, mul_comm, le_rfl]
    --> a : ℕ;  x✝¹ : a < n;  b : ℕ;  x✝ : b < n
    --> ⊢ G (m + a) (m + b) ^ 2 ≤ |G (m + a) (m + a)| * |G (m + b) (m + b)|
    · grw [← abs_mul, ← le_abs_self]; /-> ⊢ G (m + a) (m + b) ^ 2 ≤ G (m + a) (m + a) * G (m + b) (m + b) -/ simp only [G, ← sq, sum_mul_sq_le_sq_mul_sq]
  --> ⊢ ∑ a ∈ range m, ∑ b ∈ range n, (if b < m then 1 else 2) * G a b ^ 2 + (∑ a ∈ range n, if a < m then 0 else |G a a|) ^ 2 ≤ …
  push_cast [add_mul, pow_mul t 2 2, ← mul_pow, sum_mul, mul_assoc, ← sq_abs (G ..)]
  --> ⊢ ∑ x ∈ range m, ∑ x_1 ∈ range n, (if x_1 < m then 1 else 2) * |G x x_1| ^ 2 + … ≤ ∑ x ∈ range m, ∑ x_1 ∈ range n, (if x_1 < m then 1 else 2) * (↑(r x x_1) * t ^ 2) ^ 2 + (∑ i ∈ range n, (if i < m then 0 else ↑(r i i)) * t ^ 2) ^ 2
  gcongr with a ha b hb a ha <;> simp only [mem_range] at *
  --> a b : ℕ;  ha : a < m;  hb : b < n  ⊢ |G a b| ≤ ↑(r a b) * t ^ 2
  · exact h a (by omega) b hb
  --> a : ℕ;  ha : a < n  ⊢ (if a < m then 0 else |G a a|) ≤ (if a < m then 0 else ↑(r a a)) * t ^ 2
  · split_ifs
    --> h✝ : a < m  ⊢ 0 ≤ 0 * t ^ 2
    exacts [by simp, h a ha a ha]

theorem geometric {f : ℕ → ℝ} (hn : 2 ≤ n) (h : ∀ l < n, |f l| ≤ ₂26) : |∑ l ∈ range n, f l * rn_gam l - (f 0 + f 1 / ₂27)| ≤ 1 / ₂27 - ₂27 * rn_gam n := by
  induction n, hn using Nat.le_induction with
  --> h : ∀ l < 2, |f l| ≤ 67108864
  --> ⊢ |∑ l ∈ range 2, f l * rn_gam l - (f 0 + f 1 / 134217728)| ≤ 1 / 134217728 - 134217728 * rn_gam 2
  | base => norm_num [sum_range_succ, rn_gam, div_eq_mul_inv]
  | succ n _ ih =>
    --> ih : (∀ l < n, |f l| ≤ 67108864) → |∑ l ∈ range n, f l * rn_gam l - (f 0 + f 1 / 134217728)| ≤ 1 / 134217728 - 134217728 * rn_gam n
    --> h : ∀ l < n + 1, |f l| ≤ 67108864
    --> ⊢ |∑ l ∈ range (n + 1), f l * rn_gam l - (f 0 + f 1 / 134217728)| ≤ 1 / 134217728 - 134217728 * rn_gam (n + 1)
    rw [Nat.forall_lt_succ_right] at h
    --> h : (∀ m < n, |f m| ≤ 67108864) ∧ |f n| ≤ 67108864
    grw [sum_range_succ, add_sub_right_comm, abs_add_le, ih h.1, abs_mul, h.2, abs_of_pos (gam_pos _), rn_gam.eq_1 (n + 1), pow_succ, ← rn_gam]
    --> ⊢ 1 / 134217728 - 134217728 * rn_gam n + 67108864 * rn_gam n ≤ 1 / 134217728 - 134217728 * (rn_gam n * (1 / 134217728))
    linarith [gam_pos n]

theorem mul_near {a b x y p q : ℝ} (h : |a - x| ≤ p) (k : |b - y| ≤ q) : |a * b - x * y| ≤ (|x| + p) * q + p * |y| := by
  have := (abs_nonneg _).trans h
  --> this : 0 ≤ p
  grw [show a * b - x * y = (x + (a - x)) * (b - y) + (a - x) * y by ring, abs_add_le, abs_mul, abs_mul, abs_add_le, h, k]

variable [Inst] [Data] [Work] [Planned] [Drawn] [Batch] [Copy] [Taped] [Copied]

def win (j s q x : ℕ) : ℝ := Win j s (q * nx + x) - centre

theorem distance_eq : distance j s (a * nx) (b * nx) = ∑ x ∈ range nx, (win j s a x - win j s b x) ^ 2 := by
  have e (f : ℕ → ℕ) : ∑ k ∈ range (nx / 8), ∑ u ∈ range 2, ∑ v ∈ range 4, f (8 * k + (4 * u + v)) + ∑ t ∈ range (nx % 8), f (8 * (nx / 8) + t) = ∑ x ∈ range nx, f x := by
    conv_rhs => rw [← nx.div_add_mod 8, sum_range_add, sum_blocks]
    --> ⊢ … = ∑ b ∈ range (nx / 8), ∑ c ∈ range 8, f (8 * b + c) + ∑ x ∈ range (nx % 8), f (8 * (nx / 8) + x)
    simp only [← sum_eight]
  have := e fun x => rn_dist (Win j s (a * nx + x)) (Win j s (b * nx + x)) ^ 2
  --> this : ∑ k ∈ range (nx / 8), ∑ u ∈ range 2, ∑ v ∈ range 4, rn_dist (Win j s (a * nx + (8 * k + (4 * u + v)))) (Win j s (b * nx + (8 * k + (4 * u + v)))) ^ 2 + ∑ t ∈ range (nx % 8), rn_dist (Win j s (a * nx + (8 * (nx / 8) + t))) (Win j s (b * nx + (8 * (nx / 8) + t))) ^ 2 = ∑ x ∈ range nx, rn_dist (Win j s (a * nx + x)) (Win j s (b * nx + x)) ^ 2
  simp only [← add_assoc (_ * nx), sq] at this
  simp only [distance_def, ← rn_dist.eq_1, ← Nat.mod_def, this]
  --> ⊢ ↑(∑ x ∈ range nx, rn_dist (Win j s (a * nx + x)) (Win j s (b * nx + x)) * rn_dist (Win j s (a * nx + x)) (Win j s (b * nx + x))) = …
  simp [dist_cast, win, sq]

theorem Sq_eq : Sq j s a = ∑ x ∈ range nx, win j s a x ^ 2 := by
  rw [Sq_def, distance_eq]
  --> ⊢ ∑ x ∈ range nx, (win j s a x - win j s (rows * nd) x) ^ 2 = ∑ x ∈ range nx, win j s a x ^ 2
  refine sum_eq fun x hx => congrArg (· ^ 2) (sub_eq_self.2 ?_)
  --> x : ℕ;  hx : x < nx  ⊢ win j s (rows * nd) x = 0
  simp [win, Win_def, Win.q_def, mul_comm _ nx, unpack hx]

theorem polar : (Sq j s a + Sq j s b : ℕ) - distance j s (a * nx) (b * nx) = 2 * ∑ x ∈ range nx, win j s a x * win j s b x := by
  simp only [Nat.cast_add, Sq_eq, distance_eq, ← sum_add_distrib, ← sum_sub_distrib, mul_sum]
  --> ⊢ ∑ x ∈ range nx, (win j s a x ^ 2 + win j s b x ^ 2 - (win j s a x - win j s b x) ^ 2) = ∑ i ∈ range nx, 2 * (win j s a i * win j s b i)
  exact sum_eq fun _ _ => by ring

theorem apart : (if a = b then 0 else Apart j s (min a b) (max a b)) = distance j s (a * nx) (b * nx) := by
  have z {a x} (hx : x ∈ range nx) (h : Sq j s a = 0) : win j s a x = 0 :=
    sq_eq_zero_iff.1 ((sum_eq_zero_iff_of_nonneg fun _ _ => sq_nonneg _).1 (Sq_eq.symm.trans (Nat.cast_eq_zero.2 h)) x hx)
  have e {a b} (h : a < b) : Apart j s a b = distance j s (a * nx) (b * nx) := by
    rw [Apart_def, if_neg h.not_ge, ite_eq_right_iff]
    --> ⊢ Sq j s a = 0 ∨ Sq j s b = 0 → Sq j s a + Sq j s b = distance j s (a * nx) (b * nx)
    intro h
    --> h : Sq j s a = 0 ∨ Sq j s b = 0
    rw [← Nat.cast_inj (R := ℝ), ← sub_eq_zero, polar, sum_eq_zero fun x hx => mul_eq_zero.2 (h.imp (z hx) (z hx)), mul_zero]
  rw [← Nat.cast_inj (R := ℝ)]
  --> ⊢ ↑(if a = b then 0 else Apart j s (min a b) (max a b)) = ↑(distance j s (a * nx) (b * nx))
  obtain h | h | h := lt_trichotomy a b
  --> h : a < b
  · simp [h.ne, h.le, e h]
  --> h : a = b
  · simp [h, distance_eq]
  --> h : b < a
  · simp [h.ne', h.le, e h, distance_eq, sub_sq_comm]

theorem outs : ok_outs = 1 := (ok_plan.out Planned.ok).2.2

variable (hs : s < NS home)
include hs

theorem out_entry (h : ok_out n = 1) (hx : x < nx) : Entry n s x := by
  obtain ⟨l, -, a, b, -⟩ := ok_out.out h
  --> l : n < len;  a : sp n = home;  b : NX n = nx
  exact ⟨l, a ▸ hs, b ▸ hx⟩

theorem win_out (k : kind ≠ 5) (h : ok_out n = 1) (e : out j a = n) (ha : a < right + cols) (hx : x < nx) (hu : u < nd) :
    win j s (a * nd + u) x = weight j a x s * if u < nv n then digit n s x u else 0 := by
  obtain ⟨l, y, p, w, -, z⟩ := ok_out.out h
  --> l : n < len;  y : lay n = 0;  p : sp n = home;  w : NX n = nx
  --> z : ∀ S < NC home, ∀ v < nv n, size (run (2 * n + 1) S v) = NB n
  have r : nd * a + u < grams.rows * nd := by grw [rows_def, if_neg k, ← Nat.add_one_le_of_lt ha]; /-> ⊢ nd * a + u < (a + 1) * nd -/ linarith
  have t : weight j a x s ≤ 2 := by rw [weight_def, light_def]; /-> ⊢ (if kind = 2 ∨ kind = 1 ∧ j = 1 then if x < heavy mask s then 0 else 1 else if (kind = 6 ∨ kind = 7) ∧ a = 1 then 1 + if x < heavy mask s then 0 else 1 else 1) ≤ 2 -/ split_ifs <;> decide
  simp only [win, Win_def, Win.q_def, Win.x_def, mul_comm _ nx, mul_comm a, unpack hx, unpack hu, r, if_true, Win.window_def, k, if_false, false_or,
    Win.window.w_def, Win.window.k_def, From_def, From.plane_def, Nat.mul_div_cancel_left _ Nat.two_pos, e, S_def]
  rw [Nat.cast_add, Nat.cast_mul, Nat.cast_mul, Nat.cast_sub t, centre_def, if_neg k]
  by_cases c : u < nv n
  swap
  --> c : ¬u < nv n  ⊢ (long)
  · simp [c]; /-> ⊢ ↑(weight j a x s) * 67108864 + 67108864 * (2 - ↑(weight j a x s)) - 134217728 = 0 -/ ring
  --> c : u < nv n  ⊢ (long)
  have S : space (2 * n + 1) = home := by simp [space_def, unpack Nat.one_lt_two, y, p]
  have P : PK n = nx := by simp [PK_def, y, w]
  have b : x / 16 < NB n := by rw [NB_def, P]; /-> ⊢ x / 16 < (nx + 15) / 16 -/ omega_with hx
  have := (packed (h := 0) l (S ▸ hs) c rfl (by decide) b (by simpa [S, z _ scls_lt u c]) (by simpa [P, laneState, laneCol, y] using fun _ => out_entry hs h)
    rfl fun _ _ => rfl).2 x (P ▸ hx) rfl
  --> this : read 1 X (9 * (start cb (2 * n + 1) s + Off (run (2 * n + 1) (scls (space (2 * n + 1)) s) u + 16) + (0 * NB n + x / 16))) (x % 16) = digit n (laneState n s x) (laneCol n 0 x) u
  --> ⊢ (long)
  rw [mul_add, ← read_add, zero_mul, zero_add, Nat.div_add_mod] at this
  --> this : read 1 X (9 * (start cb (2 * n + 1) s + …)) x = …  ⊢ (long)
  simp only [laneState, laneCol, y, seval, read, S] at this
  --> this : ↑(if x % 2 = 1 then X (9 * (start cb (2 * n + 1) s + Off (run (2 * n + 1) (scls home s) u + 16)) + (x / 2 + x / 16)) % 4294967296 else X (9 * (start cb (2 * n + 1) s + Off (run (2 * n + 1) (scls home s) u + 16)) + (x / 2 + x / 16)) / 4294967296) - 67108864 = digit n s x u
  --> ⊢ (long)
  simp only [c, if_true, Nat.succ_ne_zero, if_false, Nat.add_sub_cancel, ← this, ← Nat.mod_two_not_eq_one, ite_not]
  ring

theorem gram_eq (k : kind ≠ 5) (h : ok_pair (out j a) (out j b) = 1) (ha : a < right + cols) (hb : b < right + cols) : gram j s a b = product approx j s a b := by
  have e {a x} (h : ok_out (out j a) = 1) (ha : a < right + cols) (hx : x < nx) :
      weight j a x s * approx (out j a) s x = ∑ u ∈ range nd, win j s (a * nd + u) x * rn_two (vexp (run (2 * out j a) (scls home s) (rn_cls x)) + 27 * u) := by
    obtain ⟨-, -, p, -, l, -⟩ := ok_out.out h
    --> p : sp (out j a) = home;  l : nv (out j a) ≤ nd
    rw [approx, mul_sum, tile, p]
    --> ⊢ ∑ i ∈ range (nv (out j a)), ↑(weight j a x s) * (digit (out j a) s x i * rn_two (… + 27 * i)) = ∑ u ∈ range nd, win j s (a * nd + u) x * rn_two (vexp (run (2 * out j a) (scls home s) (rn_cls x)) + 27 * u)
    refine sum_subset_zero_on_sdiff (range_mono l) (fun u hu => ?_) fun u hu => ?_
    --> u : ℕ;  hu : u ∈ range nd \ range (nv (out j a))
    --> ⊢ win j s (a * nd + u) x * rn_two (vexp (run (2 * out j a) (scls home s) (rn_cls x)) + 27 * u) = 0
    · rw [mem_sdiff, mem_range, mem_range] at hu; /-> hu : u < nd ∧ ¬u < nv (out j a) -/ rw [win_out hs k h rfl ha hx hu.1, if_neg hu.2, mul_zero, zero_mul]
    --> u : ℕ;  hu : u ∈ range (nv (out j a))
    --> ⊢ ↑(weight j a x s) * (digit (out j a) s x u * …) = win j s (a * nd + u) x * rn_two (vexp (run (2 * out j a) (scls home s) (rn_cls x)) + 27 * u)
    · rw [mem_range] at hu; /-> hu : u < nv (out j a) -/ rw [win_out hs k h rfl ha hx (hu.trans_le l), if_pos hu, mul_assoc]
  obtain ⟨A, B, g⟩ := ok_pair.out h
  --> A : ok_out (out j a) = 1;  B : ok_out (out j b) = 1
  --> g : ∀ S < NC home, ∀ I < nI (out j a), gexp (out j a) (out j b) S I = gexp (out j a) (out j b) S 0
  simp only [gram_def, polar, mul_sum, sum_mul, sum_comm (s := range nd) (t := range nx), S_def, gexp_def] at g ⊢
  --> g : ∀ S < NC home, ∀ I < nI (out j a), vexp (run (2 * out j a) S I) + vexp (run (2 * out j b) S I) = vexp (run (2 * out j a) S 0) + vexp (run (2 * out j b) S 0)
  --> ⊢ ∑ x ∈ range nx, ∑ x_1 ∈ range nd, ∑ i ∈ range nd, 2 * (win j s (a * nd + x_1) x * win j s (b * nd + i) x) * rn_two (511 + 27 * (x_1 + i)) * (rn_two (vexp (run (2 * out j a) (scls home s) 0)) * rn_two (vexp (run (2 * out j b) (scls home s) 0))) = product approx j s a b
  refine sum_eq fun x hx => ?_
  --> x : ℕ;  hx : x < nx
  --> ⊢ … = ↑(weight j a x s) * approx (out j a) s x * (↑(weight j b x s) * approx (out j b) s x)
  specialize g (scls home s) scls_lt _ (out_entry hs A hx).lt_nI
  --> g : vexp (run (2 * out j a) (scls home s) (rn_cls x)) + vexp (run (2 * out j b) (scls home s) (rn_cls x)) = vexp (run (2 * out j a) (scls home s) 0) + vexp (run (2 * out j b) (scls home s) 0)
  rw [e A ha hx, e B hb hx, sum_mul_sum]
  --> ⊢ … = ∑ i ∈ range nd, ∑ j_1 ∈ range nd, win j s (a * nd + i) x * rn_two (vexp (run (2 * out j a) (scls home s) (rn_cls x)) + 27 * i) * (win j s (b * nd + j_1) x * rn_two (vexp (run (2 * out j b) (scls home s) (rn_cls x)) + 27 * j_1))
  refine sum_eq fun u _ => sum_eq fun v _ => ?_
  --> u : ℕ;  x✝¹ : u < nd;  v : ℕ;  x✝ : v < nd
  --> ⊢ 2 * (win j s (a * nd + u) x * win j s (b * nd + v) x) * rn_two (511 + 27 * (u + v)) * … = win j s (a * nd + u) x * rn_two (… + 27 * u) * (win j s (b * nd + v) x * rn_two (… + 27 * v))
  rw [mul_mul_mul_comm (win ..), mul_assoc, mul_comm (2 : ℝ), mul_assoc, ← pow_one (2 : ℝ)]
  --> ⊢ win j s (a * nd + u) x * win j s (b * nd + v) x * (2 ^ 1 * (rn_two (511 + 27 * (u + v)) * …)) = win j s (a * nd + u) x * win j s (b * nd + v) x * (… * …)
  exact congrArg _ (by exponents)

theorem Err_eq (hj : j < stats) (ha : a < cols) (hb : b < cols) :
    Err j a b (scls home s) = ∑ x ∈ range nx, slop (tile (out j a) s x) (tile (out j (right + b)) s x) := by
  obtain ⟨A, B, -⟩ := ok_pair.out ((ok_outs.out outs).2 j hj a ha b hb)
  --> A : ok_out (out j a) = 1;  B : ok_out (out j (right + b)) = 1
  simp only [Err_def, sum_cls, tile, (ok_out.out A).2.2.1, (ok_out.out B).2.2.1]

theorem product_near (V : Solves val) (k : kind ≠ 5 ∧ right ≠ 0 ∧ j < stats ∧ a < cols ∧ b < cols ∧ right + b = q ∧ ∀ x, weight j a x s * weight j q x s ≤ W) :
    |product val j s a q - gram j s a q| ≤ W * Err j a b (scls home s) := by
  obtain ⟨k, r, hj, ha, hb, rfl, w⟩ := k
  --> k : kind ≠ 5;  r : right ≠ 0;  hj : j < stats;  ha : a < cols;  hb : b < cols
  --> w : ∀ (x : ℕ), weight j a x s * weight j (right + b) x s ≤ W
  --> ⊢ |product val j s a (right + b) - gram j s a (right + b)| ≤ ↑W * Err j a b (scls home s)
  have P := (ok_outs.out outs).2 j hj a ha b hb
  --> P : ok_pair (out j a) (out j (right + b)) = 1
  rw [gram_eq hs k P (by omega) (by omega), Err_eq hs hj ha hb, product, product, ← sum_sub_distrib, mul_sum]
  --> ⊢ |∑ x ∈ range nx, (↑(weight j a x s) * val (out j a) s x * (↑(weight j (right + b) x s) * val (out j (right + b)) s x) - ↑(weight j a x s) * approx (out j a) s x * (↑(weight j (right + b) x s) * approx (out j (right + b)) s x))| ≤ ∑ i ∈ range nx, ↑W * slop (tile (out j a) s i) (tile (out j (right + b)) s i)
  refine abs_sum fun x hx => ?_
  --> x : ℕ;  hx : x < nx  ⊢ |… - …| ≤ ↑W * slop (tile (out j a) s x) (tile (out j (right + b)) s x)
  have A := out_entry hs (ok_pair.out P).1 hx
  --> A : Entry (out j a) s x
  have B := out_entry hs (ok_pair.out P).2.1 hx
  --> B : Entry (out j (right + b)) s x
  rw [mul_mul_mul_comm, mul_mul_mul_comm _ (approx ..), ← mul_sub, abs_mul, ← Nat.cast_mul, Nat.abs_cast, slop_def, if_neg r]
  --> ⊢ ↑(weight j a x s * weight j (right + b) x s) * |val (out j a) s x * val (out j (right + b)) s x - approx (out j a) s x * approx (out j (right + b)) s x| ≤ ↑W * ((rn_two (top (tile (out j a) s x) + 1) + Rad (tile (out j a) s x)) * Rad (tile (out j (right + b)) s x) + Rad (tile (out j a) s x) * rn_two (top (tile (out j (right + b)) s x) + 1))
  grw [w, mul_near (A.sound V) (B.sound V), A.approx_le, B.approx_le] <;> apply Rad_nonneg

theorem win_row (k : kind = 5) (ha : a < rank) (hx : x < nx) : |mx ww s a x / (dv * rn_two (rexp ww 0) / ₂27) - win j s a x| ≤ 2 := by
  obtain ⟨l, w⟩ := (ok_outs.out outs).1.neg_resolve_left k
  --> l : 2 ≤ nl ww;  w : ww < 4
  have w' : ww < 12 ∧ ww < 20 ∧ ww / 4 = 0 ∧ ww % 4 = ww ∧ ww / 12 = 0 := by omega
  have G : Gives ww s (scls (osp ww) s) a := ⟨by omega, fun _ => by simpa [osp_def, home_def, k, w'] using hs, by simpa [MX_def, w']⟩
  have g := geometric (f := (limb ww s a · x)) l fun _ h => (G.stored h).abs_le
  --> g : |∑ l ∈ range (nl ww), limb ww s a l x * rn_gam l - (limb ww s a 0 x + limb ww s a 1 x / 134217728)| ≤ 1 / 134217728 - 134217728 * rn_gam (nl ww)
  have e : Win j s (a * nx + x) = (₂27 * lane 0 (AD (index ww 0 (s * MX ww + a))) x + lane 0 (AD (index ww 1 (s * MX ww + a))) x) / dv := by
    simp only [Win_def, Win.q_def, Win.x_def, mul_comm _ nx, unpack hx, rows_def, nd_def, k, mul_one, ha, seval, Win.window_def, Win.window.b_def, From_def,
      unpack Nat.one_lt_two, Nat.mul_mod_right, Nat.mul_div_cancel_left _ Nat.two_pos, lane_def, mat_def, MX_def, w', true_or]
  rw [win, e, centre_def, if_pos k, mx_eq, show rexp ww _ = rexp ww 0 by simp [rexp_def, across_def, w'], div_div_eq_mul_div, mul_rotate, mul_div_mul_right _ _ (two_pos _).ne']
  --> ⊢ |(∑ l ∈ range (nl ww), limb ww s a l x * rn_gam l) * 134217728 / ↑dv - (↑((134217728 * lane 0 (AD (index ww 0 (s * MX ww + a))) x + lane 0 (AD (index ww 1 (s * MX ww + a))) x) / dv) - ↑(9007199321849856 / dv))| ≤ 2
  generalize ∑ l ∈ range (nl ww), limb ww s a l x * rn_gam l = y at g ⊢
  --> y : ℝ
  --> g : |y - (limb ww s a 0 x + limb ww s a 1 x / 134217728)| ≤ 1 / 134217728 - 134217728 * rn_gam (nl ww)
  --> ⊢ |y * 134217728 / ↑dv - …| ≤ 2
  simp only [limb_site w'.1, dev, abs_le] at g
  --> g : -(1 / 134217728 - 134217728 * rn_gam (nl ww)) ≤ y - (↑(lane 0 (AD (index ww 0 (s * MX ww + a))) x) - 67108864 + (↑(lane 0 (AD (index ww 1 (s * MX ww + a))) x) - 67108864) / 134217728) ∧ y - (↑(lane 0 (AD (index ww 0 (s * MX ww + a))) x) - 67108864 + (↑(lane 0 (AD (index ww 1 (s * MX ww + a))) x) - 67108864) / 134217728) ≤ …
  generalize lane 0 (AD (index ww 0 _)) x = p, lane 0 (AD (index ww 1 _)) x = q at g ⊢
  --> p q : ℕ
  --> g : … ≤ y - (↑p - 67108864 + (↑q - 67108864) / 134217728) ∧ y - (↑p - 67108864 + (↑q - 67108864) / 134217728) ≤ …
  --> ⊢ |y * 134217728 / ↑dv - (↑((134217728 * p + q) / dv) - ↑(9007199321849856 / dv))| ≤ 2
  have d : (1 : ℝ) ≤ dv := Nat.one_le_cast.2 (dv_def ▸ Nat.one_le_two_pow)
  have f (n : ℕ) : ((n / dv : ℕ) * dv : ℝ) ≤ n ∧ (n : ℝ) < (n / dv : ℕ) * dv + dv := mod_cast ⟨n.div_mul_le_self _, Nat.lt_div_mul_add (Nat.one_le_cast.1 d)⟩
  have u := f (₂27 * p + q)
  --> u : ↑((134217728 * p + q) / dv) * ↑dv ≤ ↑(134217728 * p + q) ∧ ↑(134217728 * p + q) < ↑((134217728 * p + q) / dv) * ↑dv + ↑dv
  have v := f 9007199321849856
  --> v : ↑(9007199321849856 / dv) * ↑dv ≤ ↑9007199321849856 ∧ ↑9007199321849856 < ↑(9007199321849856 / dv) * ↑dv + ↑dv
  rw [abs_sub_le_iff, sub_le_iff_le_add, sub_le_comm, div_le_iff₀ (by positivity), le_div_iff₀ (by positivity)]
  --> ⊢ y * 134217728 ≤ (2 + …) * ↑dv ∧ (↑((134217728 * p + q) / dv) - ↑(9007199321849856 / dv) - 2) * ↑dv ≤ y * 134217728
  push_cast at u v
  --> v : ↑(9007199321849856 / dv) * ↑dv ≤ 9007199321849856 ∧ 9007199321849856 < ↑(9007199321849856 / dv) * ↑dv + ↑dv
  --> u : ↑((134217728 * p + q) / dv) * ↑dv ≤ 134217728 * ↑p + ↑q ∧ 134217728 * ↑p + ↑q < …
  constructor <;> linarith only [g.1, g.2, u.1, u.2, v.1, v.2, d, gam_pos (nl ww)]

theorem le_rough (k : kind = 5) (ha : a < rank) (hb : b < rank) : |∑ x ∈ range nx, mx ww s a x * mx ww s b x| ≤ rough j s a b * (dv * rn_two (rexp ww 0) / 2048) ^ 2 := by
  have N x hx := mul_near (win_row (j := j) (x := x) hs k ha hx) (win_row (j := j) hs k hb hx)
  --> N : ∀ x < nx, |mx ww s a x / (↑dv * rn_two (rexp ww 0) / 134217728) * (mx ww s b x / (↑dv * rn_two (rexp ww 0) / 134217728)) - win j s a x * win j s b x| ≤ (|win j s a x| + 2) * 2 + 2 * |win j s b x|
  have t0 : 0 < dv * rn_two (rexp ww 0) := by rw [dv_def, rn_pow]; /-> ⊢ 0 < ↑(2 ^ (rn_jobs 7 rn_i jb % 27)) * rn_two (rexp ww 0) -/ positivity
  generalize dv * rn_two (rexp ww 0) = t at *
  --> t : ℝ
  --> N : ∀ x < nx, |mx ww s a x / (t / 134217728) * (mx ww s b x / (t / 134217728)) - win j s a x * win j s b x| ≤ …
  --> t0 : 0 < t  ⊢ |∑ x ∈ range nx, mx ww s a x * mx ww s b x| ≤ ↑(rough j s a b) * (t / 2048) ^ 2
  have r : ₂19 * rn_dist (Sq j s a + Sq j s b) (distance j s (a * nx) (b * nx)) + (Sq j s a + Sq j s b) + ₂42 * nx ≤ ₂52 * rough j s a b := by
    rw [rough_def, apart]
    --> ⊢ … ≤ 4503599627370496 * ((rn_dist (Sq j s a + Sq j s b) (distance j s (a * nx) (b * nx)) + (Sq j s a + Sq j s b) / 524288 + 8388608 * nx) / 8589934592 + 1)
    omega_with
  rw [← Nat.cast_le (α := ℝ), Nat.cast_add, Nat.cast_add, Nat.cast_mul, dist_cast, polar] at r
  --> r : ↑524288 * |2 * ∑ x ∈ range nx, win j s a x * win j s b x| + ↑(Sq j s a + Sq j s b) + ↑(4398046511104 * nx) ≤ ↑(4503599627370496 * rough j s a b)
  have l (x y : ℝ) : (|x| + 2) * 2 + 2 * |y| ≤ (x ^ 2 + y ^ 2) / ₂20 + ₂22 := by linarith [sq_nonneg (|x| - ₂20), sq_nonneg (|y| - ₂20), sq_abs x, sq_abs y]
  have e := (abs_sum fun x hx => (N x hx).trans (l ..))
  --> e : |∑ k ∈ range nx, (mx ww s a k / (t / 134217728) * (mx ww s b k / (t / 134217728)) - win j s a k * win j s b k)| ≤ ∑ k ∈ range nx, ((win j s a k ^ 2 + win j s b k ^ 2) / 1048576 + 4194304)
  grw [sum_sub_distrib, ← abs_sub_abs_le_abs_sub] at e
  --> e : |∑ x ∈ range nx, mx ww s a x / (t / 134217728) * (mx ww s b x / (t / 134217728))| - |∑ x ∈ range nx, win j s a x * win j s b x| ≤ …
  push_cast [div_mul_div_comm (mx ..), ← sum_div, sum_add_distrib, sum_const, card_range, nsmul_eq_mul, Sq_eq, abs_mul (2 : ℝ), abs_two, abs_div, abs_mul_self] at e r
  --> e : |∑ i ∈ range nx, mx ww s a i * mx ww s b i| / (t / 134217728 * (t / 134217728)) - … ≤ (∑ x ∈ range nx, win j s a x ^ 2 + ∑ x ∈ range nx, win j s b x ^ 2) / 1048576 + ↑nx * 4194304
  --> r : 524288 * (2 * |…|) + (∑ x ∈ range nx, win j s a x ^ 2 + ∑ x ∈ range nx, win j s b x ^ 2) + 4398046511104 * ↑nx ≤ 4503599627370496 * ↑(rough j s a b)
  rw [sub_le_iff_le_add, div_le_iff₀ (by positivity)] at e
  --> e : … ≤ (… + |∑ x ∈ range nx, win j s a x * win j s b x|) * (t / 134217728 * (t / 134217728))
  linear_combination e + t ^ 2 / ₂74 * r

end Low

open Low

variable [Inst] [Data] [Work] [Planned] [Drawn] [Batch] [Copy] [Taped] [Copied]

theorem Nu_spread (hs : s < NS home) (k : kind = 5) : ∑ a ∈ range rank, ∑ b ∈ range rank, (∑ k ∈ range chi, mx ww s a k * mx ww s b k) ^ 2 ≤ Nu cb j s := by
  rw [Nu_def, grams_def, if_pos k, ← nx_def.trans (if_pos k)]
  --> ⊢ ∑ a ∈ range rank, ∑ b ∈ range rank, (∑ k ∈ range nx, mx ww s a k * mx ww s b k) ^ 2 ≤ ↑(∑ a ∈ range (grams.full s), ∑ b ∈ range rank, (if b < grams.full s then 1 else 2) * rough j s a b ^ 2 + (∑ a ∈ range rank, if a < grams.full s then 0 else rough j s a a) ^ 2) * (↑dv * rn_two (rexp ww 0) / 2048) ^ 4
  exact fro_gram_le _ _ (by simp [full_def]) fun a ha b => le_rough hs k ha

theorem Nu_norm (V : Solves val) (hj : j < stats) (hs : s < NS home) (k : kind < 5) : product val j s 0 0 ≤ Nu cb j s := by
  have c : 0 < cols := by simp [cols_def, k.ne]
  have r : right = 0 := by rw [right_def, if_neg (by omega)]
  have P := (ok_outs.out outs).2 j hj 0 c 0 c
  --> P : ok_pair (out j 0) (out j (right + 0)) = 1
  rw [r, add_zero] at P
  --> P : ok_pair (out j 0) (out j 0) = 1
  rw [Nu_def, grams_def, if_neg k.ne, if_pos (by omega), S_def, gram_eq hs k.ne P (by omega) (by omega), Err_eq hs hj c c]
  --> ⊢ product val j s 0 0 ≤ 1.025 * product approx j s 0 0 + ∑ x ∈ range nx, slop (tile (out j 0) s x) (tile (out j (right + 0)) s x)
  simp only [product, mul_sum, ← sum_add_distrib, slop_def, r, seval]
  --> ⊢ ∑ x ∈ range nx, ↑(weight j 0 x s) * val (out j 0) s x * (↑(weight j 0 x s) * val (out j 0) s x) ≤ ∑ x ∈ range nx, (1.025 * (↑(weight j 0 x s) * approx (out j 0) s x * (↑(weight j 0 x s) * approx (out j 0) s x)) + 41 * Rad (tile (out j 0) s x) ^ 2)
  refine sum_le fun x hx => ?_
  --> x : ℕ;  hx : x < nx  ⊢ … ≤ … + 41 * Rad (tile (out j 0) s x) ^ 2
  have w : weight j 0 x s ≤ 1 := by rw [weight_def, light_def]; /-> ⊢ (if kind = 2 ∨ kind = 1 ∧ j = 1 then if x < heavy mask s then 0 else 1 else if (kind = 6 ∨ kind = 7) ∧ 0 = 1 then 1 + if x < heavy mask s then 0 else 1 else 1) ≤ 1 -/ split_ifs <;> omega
  grw [← (out_entry hs (ok_pair.out P).1 hx).sound V, sq_abs]
  --> ⊢ … ≤ … + 41 * (val (out j 0) s x - approx (out j 0) s x) ^ 2
  generalize val .. = y, approx .. = z
  --> y z : ℝ
  --> ⊢ ↑(weight j 0 x s) * y * (↑(weight j 0 x s) * y) ≤ 1.025 * (↑(weight j 0 x s) * z * (↑(weight j 0 x s) * z)) + 41 * (y - z) ^ 2
  interval_cases weight j 0 x s <;> push_cast <;> linarith [sq_nonneg (y - z), sq_nonneg (40 * y - 41 * z)]

theorem Nu_trace (V : Solves val) (hs : s < NS home) (k : 6 ≤ kind) : |product val 0 s 0 1 - Nu cb 0 s| ≤ 2 * Err 0 0 0 (scls home s) := by
  have h : ¬kind < 6 ∧ ∀ n < 6, kind ≠ n := ⟨k.not_gt, fun n _ => by omega⟩
  simp only [Nu_def, grams_def, h, seval]
  --> ⊢ |product val 0 s 0 1 - gram 0 s 0 1| ≤ 2 * Err 0 0 0 (scls home s)
  refine product_near (W := 2) hs V ?_
  --> ⊢ kind ≠ 5 ∧ right ≠ 0 ∧ 0 < stats ∧ 0 < cols ∧ 0 < cols ∧ right + 0 = 1 ∧ ∀ (x : ℕ), weight 0 0 x s * weight 0 1 x s ≤ 2
  simp [right_def, cols_def, stats_def, weight_def, light_def, h, k, apply_ite (1 + ·), apply_ite (· ≤ 2)]

end

end BC.Run
end

section -- BC.Top.Bonds
/-! The engine's states are the live pairs, and the two stages of a bond multiply to its weight. -/

namespace BC.Run.Top

open Real Finset Numerics

theorem sum_by_count {n m : ℕ} {p c : ℕ → ℕ} (h : ∀ y < m, (∑ k ∈ range n, if p k = y then 1 else 0) = c y) (f : ℕ → ℝ) :
    (∑ k ∈ range n, if p k < m then f (p k) else 0) = ∑ y ∈ range m, c y * f y := by
  rw [sum_congr (s₁ := range m) rfl fun y hy => by rw [← h y (mem_range.1 hy), Nat.cast_sum, sum_mul], sum_comm]
  --> ⊢ … = ∑ y ∈ range n, ∑ x ∈ range m, ↑(if p y = x then 1 else 0) * f x
  simp

theorem digits_eq {r n : ℕ} (h : r < n) (q : ℕ) : (q * n + r) / n = q ∧ (q * n + r) % n = r := (Nat.div_mod_unique h.pos).2 ⟨by ring, h⟩

variable [Inst] {u v w s x y : ℕ}

class Good : Prop extends Data where
  facts : Mix.Num.Facts
  lt : rn_i < cp_ni

noncomputable def Bw (w s t : ℕ) : ℝ := Yw 0 w (st (w / 2) s 0) (st ((4 - w) % 4 / 2) t 0) * Yw 1 w (st (w / 2) s 1) (st ((4 - w) % 4 / 2) t 1)

/-- A stage, with its coefficients raised to the power `e + 1`. -/
noncomputable def stage (e o x : ℕ) (f : ℕ → ℝ) (s : ℕ) : ℝ := ∑ k ∈ range (MK o), coef o (row o s x) k ^ (e + 1) * f (gather o (group o s) k)

variable [g : Good]

theorem st_lt (hs : s < nq v) (u : ℕ) (h : u < 2 ∧ v < 2 := by omega) : st v s u < dim u v := ((ok_states.out (ok_data.out g.ok).1 v h.2).1 s hs).1 u h.1

theorem sum_states (hv : v < 2) (hu : u < 2) (f : ℕ → ℕ → ℕ → ℝ) : ∑ t ∈ range (nq v), f (st v t u) (st v t (1 - u)) t =
    ∑ y ∈ range (dim (1 - u) v), ∑ x ∈ range (dim u v), if spin u v x = spin (1 - u) v y then f x y (if u = 0 then idx v x y else idx v y x) else 0 := by
  obtain ⟨a, b⟩ := ok_states.out (ok_data.out g.ok).1 v hv
  --> a : ∀ s < nq v, (∀ u < 2, st v s u < dim u v) ∧ spin 0 v (st v s 0) = spin 1 v (st v s 1) ∧ idx v (st v s 0) (st v s 1) = s
  --> b : ∀ x < dim 0 v, ∀ y < dim 1 v, spin 0 v x ≠ spin 1 v y ∨ idx v x y < nq v ∧ st v (idx v x y) 0 = x ∧ st v (idx v x y) 1 = y
  have (f : ℕ → ℕ → ℕ → ℝ) : ∑ t ∈ range (nq v), f (st v t 0) (st v t 1) t =
      ∑ p ∈ range (dim 0 v) ×ˢ range (dim 1 v) with spin 0 v p.1 = spin 1 v p.2, f p.1 p.2 (idx v p.1 p.2) := by
    apply sum_nbij' (fun t => (st v t 0, st v t 1)) fun p => idx v p.1 p.2
    --> ⊢ ∀ a ∈ range (nq v), (st v a 0, st v a 1) ∈ {p ∈ range (dim 0 v) ×ˢ range (dim 1 v) | spin 0 v p.1 = spin 1 v p.2}
    all_goals simp only [← imp_iff_not_or] at b; simp +contextual [a, b]
  interval_cases u
  --> hu : 0 < 2
  --> ⊢ ∑ t ∈ range (nq v), f (st v t 0) (st v t (1 - 0)) t = ∑ y ∈ range (dim (1 - 0) v), ∑ x ∈ range (dim 0 v), if spin 0 v x = spin (1 - 0) v y then f x y (if 0 = 0 then idx v x y else idx v y x) else 0
  · simpa [sum_filter, sum_product_right] using this f
  --> hu : 1 < 2
  --> ⊢ ∑ t ∈ range (nq v), f (st v t 1) (st v t (1 - 1)) t = ∑ y ∈ range (dim (1 - 1) v), ∑ x ∈ range (dim 1 v), if spin 1 v x = spin (1 - 1) v y then f x y (if 1 = 0 then idx v x y else idx v y x) else 0
  · simpa [sum_filter, sum_product, eq_comm (a := spin 1 _ _)] using this fun x y => f y x

theorem Yw_eq (hu : u < 2) (hy : y < dim u (w / 2)) : 0 < fold u w ∧
    ∀ x < dim u ((4 - w) % 4 / 2), Yw u w y x = Y2 u w (y / fold u w) (spin u ((4 - w) % 4 / 2) x) * Y1 u w (y % fold u w) x := by
  by_cases d : depth u w = 0
  --> d : depth u w = 0
  · simp [Y1_def, Y2_def, fold_def, d, Nat.mod_eq_of_lt hy, hy.pos]
  --> d : ¬depth u w = 0
  obtain rfl : w = 0 := (ite_ne_right_iff.1 (depth_def u w ▸ d)).1
  --> ⊢ 0 < fold u 0 ∧ ∀ x < dim u ((4 - 0) % 4 / 2), Yw u 0 y x = Y2 u 0 (y / fold u 0) (spin u ((4 - 0) % 4 / 2) x) * Y1 u 0 (y % fold u 0) x
  have e : cp_cap rn_i u / cp_nb = depth u 0 := (depth_def u 0).symm
  have q := (fold_def u 0).trans (if_neg d)
  --> q : fold u 0 = cp_dim (cp_cap rn_i u % cp_nb) (depth u 0 - 1) 1
  have q0 := q ▸ Mix.dim_pos g.facts _ _ 1 (by decide)
  --> q0 : 0 < fold u 0
  refine ⟨q0, fun x hx => ?_⟩
  --> x : ℕ;  hx : x < dim u ((4 - 0) % 4 / 2)
  have : spin u 0 x = x / fold u 0 := by
    have l n := Nat.div_lt_iff_lt_mul (x := x) (y := n) q0
    --> l : ∀ (n : ℕ), x / fold u 0 < n ↔ x < n * fold u 0
    simp only [spin_def, dim_def, cp_q, cp_spin, cp_sp, e, cp_dim.eq_def _ (depth u 0), d, ← q, reduceIte] at hx ⊢
    --> hx : x < if (4 - 0) % 4 / 2 = 1 then cp_dim (cp_cap rn_i u % cp_nb) (depth u 0 - 1) 0 else 3 * fold u 0
    --> ⊢ (if x < if 2 = 1 then cp_dim (cp_cap rn_i u % cp_nb) (depth u 0 - 1) 0 else (if 2 = 0 then 3 else 2 - 1) * fold u 0 then 0 else if x < if 3 = 1 then cp_dim (cp_cap rn_i u % cp_nb) (depth u 0 - 1) 0 else (if 3 = 0 then 3 else 3 - 1) * fold u 0 then 1 else 2) = x / fold u 0
    have := l 1; have := l 2; have := l 3
    --> this✝¹ : x / fold u 0 < 1 ↔ x < 1 * fold u 0;  this✝ : x / fold u 0 < 2 ↔ x < 2 * fold u 0
    --> this : x / fold u 0 < 3 ↔ x < 3 * fold u 0
    generalize x / fold u 0 = z at *
    --> z : ℕ;  l : ∀ (n : ℕ), z < n ↔ x < n * fold u 0;  this✝¹ : z < 1 ↔ x < 1 * fold u 0
    --> this✝ : z < 2 ↔ x < 2 * fold u 0;  this : z < 3 ↔ x < 3 * fold u 0
    --> ⊢ (if x < if 2 = 1 then cp_dim (cp_cap rn_i u % cp_nb) (depth u 0 - 1) 0 else (if 2 = 0 then 3 else 2 - 1) * fold u 0 then 0 else if x < if 3 = 1 then cp_dim (cp_cap rn_i u % cp_nb) (depth u 0 - 1) 0 else (if 3 = 0 then 3 else 3 - 1) * fold u 0 then 1 else 2) = z
    simp at hx ⊢
    --> hx : x < 3 * fold u 0  ⊢ (if x < fold u 0 then 0 else if x < 2 * fold u 0 then 1 else 2) = z
    split_ifs <;> omega
  simp [Yw_def, G_def, along_def, Y1_def, Y2_def, cp_Y, e, cp_rec.eq_def _ _ (depth u 0), d, ← q, this, hx, hy, hx.not_ge, hy.not_ge,
    (Nat.lt_add_right cp_d (g.facts.2.1 _ g.lt).1).not_gt]
  ring

theorem stage_stage (hw : w < 4) (hs : s < nq (w / 2)) (hQ : s < QM) (e x : ℕ) (f : ℕ → ℝ) :
    stage e (16 + w) x (stage e (12 + w) x f) s = ∑ t ∈ range (nq ((4 - w) % 4 / 2)), Bw w s t ^ (e + 1) * f t := by
  have hu : side w < 2 := side_def w ▸ Nat.mod_lt _ Nat.two_pos
  obtain ⟨p, q⟩ := ok_picks.out (ok_data.out g.ok).2.2.2.1 w hw
  --> p : ∀ y < other w, (∑ k ∈ range (other w), if perm w k = y then 1 else 0) = 1
  --> q : ∀ t < 3, ∀ y < dim (side w) ((4 - w) % 4 / 2), (∑ k ∈ range (MK (12 + w)), if pick w t k = y then 1 else 0) = if spin (side w) ((4 - w) % 4 / 2) y = t then 1 else 0
  obtain ⟨P, Y⟩ := Yw_eq hu (st_lt hs (side w))
  --> P : 0 < fold (side w) w
  --> Y : ∀ x < dim (side w) ((4 - w) % 4 / 2), Yw (side w) w (st (w / 2) s (side w)) x = Y2 (side w) w (st (w / 2) s (side w) / fold (side w) w) (spin (side w) ((4 - w) % 4 / 2) x) * Y1 (side w) w (st (w / 2) s (side w) % fold (side w) w) x
  refine .trans ?_ ((sum_states (v := (4 - w) % 4 / 2) (by omega) hu fun x y t =>
    (Yw (side w) w (st (w / 2) s (side w)) x * Yw (1 - side w) w (st (w / 2) s (1 - side w)) y) ^ (e + 1) * f t).symm.trans ?_)
  swap
  --> ⊢ ∑ t ∈ range (nq ((4 - w) % 4 / 2)), (Yw (side w) w (st (w / 2) s (side w)) (st ((4 - w) % 4 / 2) t (side w)) * Yw (1 - side w) w (st (w / 2) s (1 - side w)) (st ((4 - w) % 4 / 2) t (1 - side w))) ^ (e + 1) * f t = …
  · interval_cases side w <;> simp [Bw, mul_comm]
  --> ⊢ … = ∑ y ∈ range (dim (1 - side w) ((4 - w) % 4 / 2)), ∑ x ∈ range (dim (side w) ((4 - w) % 4 / 2)), if spin (side w) ((4 - w) % 4 / 2) x = spin (1 - side w) ((4 - w) % 4 / 2) y then (Yw (side w) w (st (w / 2) s (side w)) x * Yw (1 - side w) w (st (w / 2) s (1 - side w)) y) ^ (e + 1) * f (if side w = 0 then idx ((4 - w) % 4 / 2) x y else idx ((4 - w) % 4 / 2) y x) else 0
  have t u v x : spin u v x < 3 := by rw [spin_def]; split_ifs; /-> h✝ : v = 0  ⊢ cp_spin (cp_cap rn_i u) x < 3 -/ exacts [Mix.sp_lt .., three_pos]
  have l k : perm w k < other w := perm_def w k ▸ Nat.mod_lt _ (by rw [other_def, dim_def]; /-> k : ℕ  ⊢ 0 < cp_q (cp_cap rn_i (1 - side w)) ((4 - w) % 4 / 2) -/ exact Mix.dim_pos g.facts _ _ _ (by omega))
  rw [← other_def]
  --> ⊢ … = ∑ y ∈ range (other w), …
  refine .trans ?_ ((sum_by_count p _).trans (sum_congr rfl fun _ _ => by rw [Nat.cast_one, one_mul]))
  --> ⊢ … = ∑ k ∈ range (other w), if perm w k < other w then ∑ x ∈ …, if spin (side w) ((4 - w) % 4 / 2) x = spin (1 - side w) ((4 - w) % 4 / 2) (perm w k) then (… * Yw (1 - side w) w (st (w / 2) s (1 - side w)) (perm w k)) ^ (e + 1) * f (if side w = 0 then idx ((4 - w) % 4 / 2) x (perm w k) else idx ((4 - w) % 4 / 2) (perm w k) x) else 0 else 0
  have o : (16 + w) / 4 = 4 ∧ (16 + w) % 4 = w ∧ (12 + w) / 4 = 3 ∧ (12 + w) % 4 = w ∧ ¬ 16 + w < 12 := by omega
  refine sum_congr (by simp [MK_def, o]) fun a _ => ?_
  --> a : ℕ;  x✝ : a ∈ range (other w)  ⊢ (long)
  rw [if_pos (l a), stage, mul_sum]
  refine (sum_congr rfl fun b hb => ?_).trans ((sum_by_count (q _ (t (1 - side w) ((4 - w) % 4 / 2) (perm w a))) _).trans
    (sum_congr rfl fun _ _ => by rw [Nat.cast_ite, Nat.cast_one, Nat.cast_zero, boole_mul]))
  --> b : ℕ;  hb : b ∈ range (MK (12 + w))  ⊢ (long)
  simp [coef_def, row_def, gather_def, group_def, period_def, o, hQ, digits_eq (Nat.mod_lt _ P), digits_eq (st_lt hs (1 - side w))]
  refine if_ctx_congr .rfl (fun h => ?_) fun _ => rfl
  --> h : pick w (spin (1 - side w) ((4 - w) % 4 / 2) (perm w a)) b < dim (side w) ((4 - w) % 4 / 2)
  --> ⊢ (long)
  rw [Nat.mod_eq_of_lt h, Y _ h, not_not.1 fun c => one_ne_zero ((if_pos rfl).symm.trans (sum_eq_zero_iff.1 ((q _ (t (1 - side w) ((4 - w) % 4 / 2) (perm w a)) _ h).trans (if_neg c)) b hb))]
  ring

end BC.Run.Top
end

section -- BC.Top.Model
/-! The trial state of an instance. It vanishes on the states `s ≥ nq v`, which pad the smaller column. -/

namespace BC.Run.Top

noncomputable section

open Real Matrix Finset Numerics Row

theorem bar_val : ∀ w : Fin 4, (4 - w.1) % 4 = bar w := by decide

@[simp] theorem turn_half : ∀ w, (turn w).1 / 2 = w.1 / 2 := by decide

variable [Inst] (w : Fin 4)

def blk (o : ℕ) {n k : ℕ} (s : Fin QM) : Matrix (Fin n) (Fin k) ℝ := of fun x y => if s < nq (w / 2) then mx (4 * o + w) s x y else 0

def T : Trial (Fin QM) (Fin rank) (Fin chi) :=
  ⟨fun w s t => if s < nq (w / 2) ∧ t < nq (bar w / 2) then Bw w s t else 0, (blk · 0), (blk · 2), fun w a => cw (w / 2) a⟩

def lights (t : ℕ) (a : Fin rank × Fin QM) : ℝ := light t a.1 a.2

def corner : Fin 4 := ⟨rn_corner rn_i, by unfold rn_corner; /-> ⊢ 1 + rn_hints (rn_dir rn_i 0 + 8) % 2 * 2 < 4 -/ omega⟩

def P : Plan (Fin QM) (Fin rank) (Fin chi) :=
  plan rn_i ⟨finProdFinEquiv.toEmbedding.trans Fin.valEmbedding, ⟨(QM * ·), fun _ _ => by simp [QM_def, nq_def, Fin.val_inj]⟩,
    (pw · ·), (hw · ·), fun w => lights (w / 2), lights 2, corner⟩

def pair (v : ℕ) (s : Fin QM) : ℕ × ℕ := if s < nq v then (st v s 0, st v s 1) else (dim 0 v, 0)

def gauge (s : Fin QM) : ℝ := if s < nq (w / 2) then G 0 w (st (w / 2) s 0) * G 1 w (st (w / 2) s 1) else exp (-cp_f rn_i / 8)

theorem nq_le : nq (w / 2) ≤ QM := by fin_cases w <;> simp [QM_def]

@[simp] theorem NS_half : NS (w / 2) = nq (w / 2) := (NS_def _).trans (if_pos (by omega))

theorem sum_pad (f : ℕ → ℝ) : ∑ s ∈ range (nq (w / 2)), f s = ∑ s : Fin QM, if s < nq (w / 2) then f s else 0 := by
  rw [← sum_range fun s => if s < _ then f s else 0, ← sum_filter]
  --> ⊢ ∑ s ∈ range (nq (↑w / 2)), f s = ∑ a ∈ range QM with a < nq (↑w / 2), f a
  exact sum_congr (by have := nq_le w; grind) fun _ _ => rfl

variable [g : Good]

theorem sum_B (e x : ℕ) (f : ℕ → ℝ) (s : Fin QM) :
    ∑ t, T.B w s t ^ (e + 1) * f t = if s < nq (w / 2) then stage e (16 + w) x (stage e (12 + w) x f) s else 0 := by
  split_ifs with h <;> simp [T, h, stage_stage, bar_val, sum_pad]

theorem live_pair {v} (hv : v < 2) (s) : Mix.Live rn_i v (pair v s) ↔ s < nq v := by
  have := (ok_states.out (ok_data.out g.ok).1 v hv).1 s
  --> this : ↑s < nq v → (∀ u < 2, st v (↑s) u < dim u v) ∧ spin 0 v (st v (↑s) 0) = spin 1 v (st v (↑s) 1) ∧ idx v (st v (↑s) 0) (st v (↑s) 1) = ↑s
  by_cases h : s < nq v <;> simp +contextual [Mix.Live, pair, h, ← dim_def, spin_def] at this ⊢
  --> h : ↑s < nq v
  --> this : (∀ u ≤ 1, st v (↑s) u < dim u v) ∧ ((if v = 0 then cp_spin (cp_cap rn_i 0) (st 0 (↑s) 0) else 0) = if v = 0 then cp_spin (cp_cap rn_i 1) (st 0 (↑s) 1) else 0) ∧ …
  --> ⊢ st v (↑s) 0 < dim 0 v ∧ st v (↑s) 1 < dim 1 v ∧ (v = 0 → cp_spin (cp_cap rn_i 0) (if ↑s < nq 0 then (st 0 (↑s) 0, st 0 (↑s) 1) else (dim 0 0, 0)).1 = cp_spin (cp_cap rn_i 1) (if ↑s < nq 0 then (st 0 (↑s) 0, st 0 (↑s) 1) else (dim 0 0, 0)).2)
  exact ⟨this.1 0 zero_le_one, this.1 1 le_rfl, fun e => by subst e; /-> hv : 0 < 2;  h : ↑s < nq 0;  this : (∀ u ≤ 1, st 0 (↑s) u < dim u 0) ∧ ((if 0 = 0 then … else 0) = if 0 = 0 then … else 0) ∧ idx 0 (st 0 (↑s) 0) (st 0 (↑s) 1) = ↑s  ⊢ cp_spin (cp_cap rn_i 0) (if ↑s < nq 0 then (st 0 (↑s) 0, st 0 (↑s) 1) else (dim 0 0, 0)).1 = cp_spin (cp_cap rn_i 1) (if ↑s < nq 0 then (st 0 (↑s) 0, st 0 (↑s) 1) else (dim 0 0, 0)).2 -/ simpa [h] using this.2.1⟩

theorem pair_unique {v} (hv : v < 2) (x) (h : Mix.Live rn_i v x) : ∃! s, pair v s = x := by
  obtain ⟨a, b⟩ := ok_states.out (ok_data.out g.ok).1 v hv
  --> a : ∀ s < nq v, (∀ u < 2, st v s u < dim u v) ∧ spin 0 v (st v s 0) = spin 1 v (st v s 1) ∧ idx v (st v s 0) (st v s 1) = s
  --> b : ∀ x < dim 0 v, ∀ y < dim 1 v, spin 0 v x ≠ spin 1 v y ∨ idx v x y < nq v ∧ st v (idx v x y) 0 = x ∧ st v (idx v x y) 1 = y
  have c := (b _ (dim_def .. ▸ h.1) _ (dim_def .. ▸ h.2.1)).neg_resolve_left (by simp +contextual only [spin_def, h.2.2])
  --> c : idx v x.1 x.2 < nq v ∧ st v (idx v x.1 x.2) 0 = x.1 ∧ st v (idx v x.1 x.2) 1 = x.2
  refine ⟨⟨_, c.1.trans_le (by interval_cases v; exacts [nq_le 0, nq_le 2])⟩, by simp [pair, c], ?_⟩
  --> ⊢ ∀ (y : Fin QM), (fun s => pair v s = x) y → y = ⟨idx v x.1 x.2, ⋯⟩
  rintro s rfl
  --> s : Fin QM;  h : Mix.Live rn_i v (pair v s)
  --> c : idx v (pair v s).1 (pair v s).2 < nq v ∧ st v (idx v (pair v s).1 (pair v s).2) 0 = (pair v s).1 ∧ st v (idx v (pair v s).1 (pair v s).2) 1 = (pair v s).2
  --> ⊢ s = ⟨idx v (pair v s).1 (pair v s).2, ⋯⟩
  simp [pair, (live_pair hv s).1 h, a]

theorem B_gauge : T.B w = fun s t => gauge w s * Mix.bond rn_i w (pair (w / 2) s) (pair (bar w / 2) t) * gauge (bar w) t := by
  ext s t
  --> s t : Fin QM
  --> ⊢ T.B w s t = gauge w s * Mix.bond rn_i (↑w) (pair (↑w / 2) s) (pair (↑(bar w) / 2) t) * gauge (bar w) t
  simp (disch := omega) only [T, Mix.bond, bar_val, live_pair]
  --> ⊢ (if ↑s < nq (↑w / 2) ∧ ↑t < nq (↑(bar w) / 2) then Bw ↑w ↑s ↑t else 0) = (gauge w s * if ↑s < nq (↑w / 2) ∧ ↑t < nq (↑(bar w) / 2) then cp_Y (cp_node rn_i) (cp_cap rn_i 0) (↑w) (pair (↑w / 2) s).1 (pair (↑(bar w) / 2) t).1 * cp_Y (cp_node rn_i) (cp_cap rn_i 1) (↑w) (pair (↑w / 2) s).2 (pair (↑(bar w) / 2) t).2 else 0) * gauge (bar w) t
  split_ifs with h
  --> h : ↑s < nq (↑w / 2) ∧ ↑t < nq (↑(bar w) / 2)  ⊢ Bw ↑w ↑s ↑t = gauge w s * (… * …) * gauge (bar w) t
  · simp only [Bw, Yw_def, bar_val, gauge, pair, h, st_lt h.1 0, st_lt h.1 1, st_lt h.2 0, st_lt h.2 1, and_self, reduceIte]
    ring
  --> h : ¬(↑s < nq (↑w / 2) ∧ ↑t < nq (↑(bar w) / 2))  ⊢ 0 = gauge w s * 0 * gauge (bar w) t
  · simp

theorem G_pos {s} (h : s < nq (w / 2)) (u) (hu : u < 2 := by omega) : 0 < G u w (st (w / 2) s u) :=
  ((ok_weights.out (ok_data.out g.ok).2.1).2.2.2 u hu w w.2 _ (st_lt h u)).1

theorem Yw_pos {s t} (h : s < nq (w / 2) ∧ t < nq (bar w / 2)) (u) (hu : u < 2 := by omega) : 0 < Yw u w (st (w / 2) s u) (st ((4 - w) % 4 / 2) t u) := by
  rw [Yw_def, bar_val, if_pos ⟨st_lt h.1 u, st_lt h.2 u⟩]
  --> ⊢ 0 < G u (↑w) (st (↑w / 2) s u) * cp_Y (cp_node rn_i) (cp_cap rn_i u) (↑w) (st (↑w / 2) s u) (st (↑(bar w) / 2) t u) * G u (↑(bar w)) (st (↑(bar w) / 2) t u)
  exact mul_pos (mul_pos (G_pos _ h.1 u) (Mix.Y_pos ..)) (G_pos _ h.2 u)

theorem blk_transpose (s) : (T.e w s)ᵀ = blk w 1 s ∧ (T.a w s)ᵀ = T.a (turn w) s := by
  constructor <;> refine Matrix.ext fun x y => if_ctx_congr (by simp) (fun h => (mx_twin ?_ ?_ ?_ ?_).trans (congrArg (mx · s x y) ?_)) fun _ => rfl
  --> x : Fin chi;  y : Fin rank;  h : ↑s < nq (↑w / 2)  ⊢ 4 * 0 + ↑w < 12
  all_goals fin_cases w <;> simp_all [osp_def, NS_def, MX_def, MK_def, twin_def, turn]

theorem valid : T.Valid where
  B_nonneg w s t := dite_nonneg (fun h => (mul_pos (Yw_pos w h 0) (Yw_pos w h 1)).le) fun _ => le_rfl
  B_pos := have n v : 0 < nq v := by simp [nq_def]
    ⟨⟨0, (n 0).trans_le (nq_le 0)⟩, fun w => have h := And.intro (n _) (n _); (mul_pos (Yw_pos w h 0) (Yw_pos w h 1)).trans_eq (if_pos h).symm⟩
  B_bar w := funext₂ fun s t => by simp only [flip, T, Bw, Yw_def, Mix.Y_flip w.2, bar_val, bar_bar, and_comm, mul_comm, mul_left_comm]
  c_pos w a := (ok_weights.out (ok_data.out g.ok).2.1).2.1 _ (by omega) _ a.2
  c_turn w := by simp [T]
  a_turn w s := (blk_transpose w s).2

theorem fits : T.Fits P where
  p_pos w s := by simp [P, plan, pw_def, pf_def, -Nat.cast_add]
  p_le w s t := by
    --> ⊢ T.B w s t ≤ (P.p w s * P.p (bar w) t) ^ 2
    obtain ⟨-, -, p, y⟩ := ok_weights.out (ok_data.out g.ok).2.1
    --> p : ∀ w < 4, ∀ s < nq (w / 2), pu 0 w (st (w / 2) s 0) * pu 1 w (st (w / 2) s 1) ≤ 16384 * pf w s
    --> y : ∀ u < 2, ∀ w < 4, ∀ x < dim u (w / 2), 0 < G u w x ∧ ∀ y < dim u ((4 - w) % 4 / 2), Yw u w x y ≤ (↑(pu u w x * pu u ((4 - w) % 4) y) / 16777216) ^ 2
    simp only [T, P, plan]
    --> ⊢ (if ↑s < nq (↑w / 2) ∧ ↑t < nq (↑(bar w) / 2) then Bw ↑w ↑s ↑t else 0) ≤ (pw ↑w ↑s * pw ↑(bar w) ↑t) ^ 2
    split_ifs with h
    swap; /-> h : ¬(↑s < nq (↑w / 2) ∧ ↑t < nq (↑(bar w) / 2))  ⊢ 0 ≤ (pw ↑w ↑s * pw ↑(bar w) ↑t) ^ 2 -/ positivity
    --> h : ↑s < nq (↑w / 2) ∧ ↑t < nq (↑(bar w) / 2)  ⊢ Bw ↑w ↑s ↑t ≤ (pw ↑w ↑s * pw ↑(bar w) ↑t) ^ 2
    have l u hu := (y u hu w w.2 _ (st_lt h.1 u)).2 (st ((4 - w) % 4 / 2) t u) (bar_val w ▸ st_lt h.2 u)
    --> l : ∀ u < 2, Yw u (↑w) (st (↑w / 2) (↑s) u) (st ((4 - ↑w) % 4 / 2) (↑t) u) ≤ (↑(pu u (↑w) (st (↑w / 2) (↑s) u) * pu u ((4 - ↑w) % 4) (st ((4 - ↑w) % 4 / 2) (↑t) u)) / 16777216) ^ 2
    have e w s : pw w s = (16384 * pf w s : ℕ) / 2 ^ 24 := by push_cast [pw_def]; /-> ⊢ ↑(pf w s) / 1024 = 16384 * ↑(pf w s) / 2 ^ 24 -/ ring
    have := Yw_pos w h 1
    --> this : 0 < Yw 1 (↑w) (st (↑w / 2) (↑s) 1) (st ((4 - ↑w) % 4 / 2) (↑t) 1)
    grw [Bw, l 0 Nat.two_pos, l 1 one_lt_two, e, e, ← p w w.2 s h.1, ← p _ (bar w).2 t h.2, bar_val]
    --> ⊢ (↑(pu 0 (↑w) (st (↑w / 2) (↑s) 0) * pu 0 (↑(bar w)) (st (↑(bar w) / 2) (↑t) 0)) / 16777216) ^ 2 * (↑(pu 1 (↑w) (st (↑w / 2) (↑s) 1) * pu 1 (↑(bar w)) (st (↑(bar w) / 2) (↑t) 1)) / 16777216) ^ 2 ≤ (↑(pu 0 (↑w) (st (↑w / 2) (↑s) 0) * pu 1 (↑w) (st (↑w / 2) (↑s) 1)) / 2 ^ 24 * (↑(pu 0 (↑(bar w)) (st (↑(bar w) / 2) (↑t) 0) * pu 1 (↑(bar w)) (st (↑(bar w) / 2) (↑t) 1)) / 2 ^ 24)) ^ 2
    exact le_of_eq (by push_cast; /-> ⊢ (↑(pu 0 (↑w) (st (↑w / 2) (↑s) 0)) * ↑(pu 0 (↑(bar w)) (st (↑(bar w) / 2) (↑t) 0)) / 16777216) ^ 2 * (↑(pu 1 (↑w) (st (↑w / 2) (↑s) 1)) * ↑(pu 1 (↑(bar w)) (st (↑(bar w) / 2) (↑t) 1)) / 16777216) ^ 2 = (↑(pu 0 (↑w) (st (↑w / 2) (↑s) 0)) * ↑(pu 1 (↑w) (st (↑w / 2) (↑s) 1)) / 2 ^ 24 * (↑(pu 0 (↑(bar w)) (st (↑(bar w) / 2) (↑t) 0)) * ↑(pu 1 (↑(bar w)) (st (↑(bar w) / 2) (↑t) 1)) / 2 ^ 24)) ^ 2 -/ ring)
  h_le w a := by
    --> ⊢ 1 ≤ P.h w a * P.h (turn w) a * T.c w a
    have c : 0 < cw (w / 2) a := valid.c_pos w a
    have h : 0 < hv (w / 2) a := by rw [hv_def, rn_float, rn_two]; /-> ⊢ 0 < ↑(hint 4 (2 * (↑w / 2) * chi + ↑a) + 1) * (2 ^ hint 4 ((2 * (↑w / 2) + 1) * chi + ↑a) / 2 ^ 512) -/ positivity
    simp only [P, plan, T, hw_def, turn_half, (by decide : ∀ w, (turn w).1 % 2 = 0 ↔ ¬ w.1 % 2 = 0)]
    --> ⊢ 1 ≤ ((if ↑w % 2 = 0 then hv (↑w / 2) ↑a else 1 / (hv (↑w / 2) ↑a * cw (↑w / 2) ↑a)) * if ¬↑w % 2 = 0 then hv (↑w / 2) ↑a else 1 / (hv (↑w / 2) ↑a * cw (↑w / 2) ↑a)) * cw (↑w / 2) ↑a
    split_ifs <;> exact le_of_eq (by field_simp)
  mask w a := by simp [P, plan, lights, light_def, lt_or_ge]
  nested a := by simp [P, plan, lights, light_def, heavy_def, corner, show rn_corner rn_i / 2 < 2 from Nat.div_lt_of_lt_mul corner.2]; /-> ⊢ ↑a.1 < hint 6 (2 * QM + ↑a.2) + hint 6 (rn_corner rn_i / 2 * QM + ↑a.2) ∨ hint 6 (2 * QM + ↑a.2) + hint 6 (rn_corner rn_i / 2 * QM + ↑a.2) ≤ ↑a.1 ∧ hint 6 (rn_corner rn_i / 2 * QM + ↑a.2) ≤ ↑a.1 -/ omega
  odd := by simp [P, plan, corner, Fin.ext_iff, rn_corner]; /-> ⊢ rn_hints (rn_dir rn_i 0 + 8) % 2 = 0 ∨ 1 + rn_hints (rn_dir rn_i 0 + 8) % 2 * 2 = 3 -/ omega

theorem model (a b : ℕ) : T.Z a b = Mix.Zi rn_i a b * exp (-(a * b) * cp_f rn_i) := by
  simp only [Trial.Z, B_gauge, Mix.Zi_eq _ _ (pair_unique Nat.two_pos) (pair_unique one_lt_two)]
  have e w s : gauge w s * gauge (turn w) s = exp (-cp_f rn_i / 8) ^ 2 := by
    simp only [gauge, turn_half]
    --> ⊢ ((if ↑s < nq (↑w / 2) then G 0 (↑w) (st (↑w / 2) (↑s) 0) * G 1 (↑w) (st (↑w / 2) (↑s) 1) else rexp (-cp_f rn_i / 8)) * if ↑s < nq (↑w / 2) then G 0 (↑(turn w)) (st (↑w / 2) (↑s) 0) * G 1 (↑(turn w)) (st (↑w / 2) (↑s) 1) else rexp (-cp_f rn_i / 8)) = rexp (-cp_f rn_i / 8) ^ 2
    split_ifs with h
    swap; /-> h : ¬↑s < nq (↑w / 2)  ⊢ rexp (-cp_f rn_i / 8) * rexp (-cp_f rn_i / 8) = rexp (-cp_f rn_i / 8) ^ 2 -/ ring
    --> h : ↑s < nq (↑w / 2)  ⊢ … * (… * …) = rexp (-cp_f rn_i / 8) ^ 2
    have e u (hu : u < 2) : G u w (st (w / 2) s u) * G u (turn w) (st (w / 2) s u) = exp (-cp_f rn_i / 8) := by
      have := (G_pos w h u).ne'
      --> this : G u (↑w) (st (↑w / 2) (↑s) u) ≠ 0
      simp only [G_def, turn_half, (st_lt h u).not_ge] at this ⊢
      --> this : (if False then 1 else if ↑w % 2 = 0 then along u (↑w) (st (↑w / 2) (↑s) u) else rexp (-cp_f rn_i / 8) / along u (↑w - 1) (st (↑w / 2) (↑s) u)) ≠ 0
      --> ⊢ ((if False then 1 else if ↑w % 2 = 0 then along u (↑w) (st (↑w / 2) (↑s) u) else rexp (-cp_f rn_i / 8) / along u (↑w - 1) (st (↑w / 2) (↑s) u)) * if False then 1 else if ↑(turn w) % 2 = 0 then along u (↑(turn w)) (st (↑w / 2) (↑s) u) else rexp (-cp_f rn_i / 8) / along u (↑(turn w) - 1) (st (↑w / 2) (↑s) u)) = rexp (-cp_f rn_i / 8)
      fin_cases w <;> simp_all [turn, mul_div_cancel₀]
    rw [mul_mul_mul_comm, e 0 Nat.two_pos, e 1 one_lt_two, sq]
  refine Zc_gauge _ _ _ (fun s t => ?_) a b
  --> s t : Fin QM  ⊢ (gauge 0 s * gauge 1 s * (gauge 2 t * gauge (bar 1) t)) ^ 2 = rexp (-cp_f rn_i)
  erw [e 0, e 2, ← pow_add, ← pow_mul, ← exp_nat_mul, mul_div_cancel₀ _ (by norm_num)]

theorem psd (h : bar w = w) : (of (T.B w)).PosSemidef := by
  convert psd_bond (v := w / 2) g.facts g.lt (by omega) (pair (w / 2)) (gauge w)
  --> x✝¹ x✝ : Fin QM
  --> ⊢ T.B w x✝¹ x✝ = gauge w x✝¹ * Mix.bond rn_i (2 * (↑w / 2)) (pair (↑w / 2) x✝¹) (pair (↑w / 2) x✝) * gauge w x✝
  rw [B_gauge, h, (by decide : ∀ w, bar w = w → 2 * (w.1 / 2) = w) w h]

end

end BC.Run.Top
end

section -- BC.Top.Mirror
/-! A heavy row and its mirror image add the same to a trace. -/

namespace BC.Run.Top

open Matrix Finset Numerics Row

/-- A signed involution. -/
structure Flip (α : Type) where
  map : α → α
  inv : map.Involutive
  sign : α → ℕ

section

variable {α β γ : Type} {a : Flip α} {b : Flip β} {c : Flip γ} {M M' : Matrix α β ℝ} {N : Matrix β γ ℝ} {D m : α → ℝ}

def Mirrored (a : Flip α) (b : Flip β) (M : Matrix α β ℝ) : Prop := ∀ x y, M (a.map x) (b.map y) = (-1) ^ (a.sign x + b.sign y) * M x y

namespace Mirrored

theorem mul [Fintype β] (h : Mirrored a b M) (h' : Mirrored b c N) : Mirrored a c (M * N) := fun x z => by
  --> ⊢ (M * N) (a.map x) (c.map z) = (-1) ^ (a.sign x + c.sign z) * (M * N) x z
  rw [mul_apply, ← b.inv.bijective.sum_comp, mul_apply, Finset.mul_sum]
  --> ⊢ ∑ i, M (a.map x) (b.map i) * N (b.map i) (c.map z) = ∑ i, (-1) ^ (a.sign x + c.sign z) * (M x i * N i z)
  refine sum_congr rfl fun y _ => ?_
  --> y : β;  x✝ : y ∈ univ
  --> ⊢ M (a.map x) (b.map y) * N (b.map y) (c.map z) = (-1) ^ (a.sign x + c.sign z) * (M x y * N y z)
  obtain e | e := neg_one_pow_eq_or ℝ (b.sign y) <;> simp only [h _, h' _, pow_add, e] <;> ring

theorem transpose (h : Mirrored a b M) : Mirrored b a Mᵀ := fun x y => add_comm (a.sign y) _ ▸ h y x

theorem sub (h : Mirrored a b M) (h' : Mirrored a b M') : Mirrored a b (M - M') := fun x y => by simp [h _, h' _, mul_sub]

theorem diagonal [DecidableEq α] (h : ∀ x, D (a.map x) = D x) : Mirrored a a (diagonal D) := fun x y => by
  --> ⊢ Matrix.diagonal D (a.map x) (a.map y) = (-1) ^ (a.sign x + a.sign y) * Matrix.diagonal D x y
  by_cases e : x = y <;> simp [a.inv.injective.eq_iff, e, h]

theorem heavy [Fintype α] [DecidableEq α] {L R} (l : Mirrored a a L) (r : Mirrored a a R) (h : ∀ x, D (a.map x) = D x ∧ m (a.map x) + m x = 2) :
    Trial.heavy D L R = Trial.heavy D L (R * .diagonal m) := by
  have e (f : α → ℝ) := (a.inv.bijective.sum_comp f).symm
  --> e : ∀ (f : α → ℝ), ∑ i, f i = ∑ i, f (a.map i)
  refine mul_left_cancel₀ two_ne_zero (.trans ?_ ((congrArg (· + _) (e _)).symm.trans (two_mul _).symm))
  --> ⊢ 2 * Trial.heavy D L R = ∑ i, (1 - D (a.map i)) * ∑ a_1, L a_1 (a.map i) * ((1 + D a_1) * (R * Matrix.diagonal m) a_1 (a.map i)) + ∑ i, (1 - D i) * ∑ a, L a i * ((1 + D a) * (R * Matrix.diagonal m) a i)
  simp only [Trial.heavy, Finset.mul_sum _ _ (2 : ℝ), ← sum_add_distrib]
  --> ⊢ ∑ i, 2 * ((1 - D i) * ∑ a, L a i * ((1 + D a) * R a i)) = ∑ x, ((1 - D (a.map x)) * ∑ a_1, L a_1 (a.map x) * ((1 + D a_1) * (R * Matrix.diagonal m) a_1 (a.map x)) + (1 - D x) * ∑ a, L a x * ((1 + D a) * (R * Matrix.diagonal m) a x))
  refine sum_congr rfl fun y _ => .symm ?_
  --> y : α;  x✝ : y ∈ univ
  --> ⊢ (1 - D (a.map y)) * ∑ a_1, L a_1 (a.map y) * ((1 + D a_1) * (R * Matrix.diagonal m) a_1 (a.map y)) + (1 - D y) * ∑ a, L a y * ((1 + D a) * (R * Matrix.diagonal m) a y) = 2 * ((1 - D y) * ∑ a, L a y * ((1 + D a) * R a y))
  rw [e]
  --> ⊢ (1 - D (a.map y)) * ∑ i, L (a.map i) (a.map y) * ((1 + D (a.map i)) * (R * Matrix.diagonal m) (a.map i) (a.map y)) + … = …
  simp only [mul_diagonal, l _, r _, h, Finset.mul_sum, ← sum_add_distrib]
  --> ⊢ ∑ x, ((1 - D y) * ((-1) ^ (a.sign x + a.sign y) * L x y * ((1 + D x) * ((-1) ^ (a.sign x + a.sign y) * R x y * m (a.map y)))) + (1 - D y) * (L x y * ((1 + D x) * (R x y * m y)))) = ∑ i, 2 * ((1 - D y) * (L i y * ((1 + D i) * R i y)))
  refine sum_congr rfl fun x _ => ?_
  --> x : α;  x✝ : x ∈ univ  ⊢ … + … = 2 * ((1 - D y) * (L x y * ((1 + D x) * R x y)))
  obtain e | e := neg_one_pow_eq_or ℝ (a.sign x + a.sign y) <;> rw [e, ← (h y).2] <;> ring

end Mirrored

end

variable [Inst] (w : Fin 4) {s : ℕ}

noncomputable def twist (s : Fin QM) : Fin QM := ⟨mate (w / 2) s, by rw [mate_def]; split_ifs; /-> h✝ : mirror = 1 ∧ ↑s < nq (↑w / 2)  ⊢ idx (↑w / 2) (st (↑w / 2) (↑s) 1) (st (↑w / 2) (↑s) 0) % QM < QM -/ exacts [Nat.mod_lt _ s.pos, s.2]⟩

theorem entry_mate {o a b r p k} (h : ok_mate o a b r p = 1) (ho : o < 12) (hk : k < MK o) (x) : entry o b x k = (-1) ^ (r + rn_hints (p + k)) * entry o a x k := by
  have z x : pos o x = 0 := (pos_def ..).trans (if_pos (by omega))
  obtain h | h := ok_mate.out h
  swap
  --> h : ∀ k < MK o, entry o b 0 k = (-1) ^ (r + rn_hints (p + k)) * entry o a 0 k
  · simpa only [entry_def, z] using h k hk
  --> h : ∀ l < nl o, bad_mates (AD (index o l a)) (AD (index o l b)) r p (MK o) = 0
  simp only [entry_def, show rexp o b = rexp o a by simp [rexp_def, across_def, Nat.div_eq_of_lt ho], z, zero_add,
    ← Low.dev.eq_1, Low.dev_site ho, mul_left_comm (_ ^ _), Finset.mul_sum _ _ (_ ^ _), mul_comm _ (rn_gam _)]
  --> ⊢ rn_two (rexp o a) * ∑ x ∈ range (nl o), rn_gam x * Low.dev 0 (AD (index o x b)) k = rn_two (rexp o a) * ∑ x ∈ range (nl o), rn_gam x * ((-1) ^ (r + rn_hints (p + k)) * Low.dev 0 (AD (index o x a)) k)
  refine congrArg (rn_two _ * ·) (sum_congr rfl fun l hl => congrArg _ ?_)
  --> l : ℕ;  hl : l ∈ range (nl o)
  --> ⊢ Low.dev 0 (AD (index o l b)) k = (-1) ^ (r + rn_hints (p + k)) * Low.dev 0 (AD (index o l a)) k
  specialize h l (mem_range.1 hl)
  --> h : bad_mates (AD (index o l a)) (AD (index o l b)) r p (MK o) = 0
  generalize AD (index o l a) = a, AD (index o l b) = b at h
  --> h✝ : ok_mate o a✝ b✝ r p = 1;  h : bad_mates a b r p (MK o) = 0
  --> ⊢ Low.dev 0 b k = (-1) ^ (r + rn_hints (p + k)) * Low.dev 0 a k
  by_cases c : k < 16 * max (a % 4096) (b % 4096)
  swap
  --> c : ¬k < 16 * max (a % 4096) (b % 4096)
  · simp (disch := omega) [Low.dev_zero]
  --> c : k < 16 * max (a % 4096) (b % 4096)
  have := sum_eq_zero_iff.1 (bad_mates_def .. ▸ h) k (mem_range.2 (by omega))
  --> this : bad_mates.one a b r p k = 0
  simp only [bad_mates.one_def, ← mat_def 0, ← lane_def] at this
  --> this : (if (if (r + rn_hints (p + k)) % 2 = 0 then lane 0 b k else 2 * lane 0 a k + lane 0 b k) = lane 0 a k + 134217728 * ((r + rn_hints (p + k)) % 2) then 0 else 1) = 0
  rw [neg_one_pow_eq_pow_mod_two]
  --> ⊢ Low.dev 0 b k = (-1) ^ ((r + rn_hints (p + k)) % 2) * Low.dev 0 a k
  obtain e | e := (r + rn_hints (p + k)).mod_two_eq_zero_or_one <;> simp [e, Low.dev] at this ⊢ <;> rify at this ⊢ <;> linarith

variable [g : Good]

theorem checked (h : mirror = 1) : ok_mirror w = 1 := (ok_data.out g.ok).2.2.2.2.2.2 w (h ▸ w.2)

theorem mate_eq : (mate (w / 2) s < nq (w / 2) ↔ s < nq (w / 2)) ∧ mate (w / 2) (mate (w / 2) s) = s ∧ pf w (mate (w / 2) s) = pf w s ∧
    heavy (w / 2) (mate (w / 2) s) = heavy (w / 2) s ∧ (w ≠ rn_corner rn_i ∨ heavy 2 (mate (w / 2) s) = heavy 2 s) := by
  by_cases h : mirror = 1 ∧ s < nq (w / 2)
  --> h : mirror = 1 ∧ s < nq (↑w / 2)
  · exact (ok_image.out ((ok_mirror.out (checked w h.1)).2 s h.2)).1.imp_left (iff_of_true · h.2)
  --> h : ¬(mirror = 1 ∧ s < nq (↑w / 2))
  · simp [(mate_def ..).trans (if_neg h)]

theorem B_mate (s t) : T.B w (twist w s) (twist (bar w) t) = T.B w s t := by
  by_cases m : mirror = 1
  swap
  --> m : ¬mirror = 1
  · simp [twist, mate_def, m]
  --> m : mirror = 1
  have c w := ok_mirror.out (checked w m)
  --> c : ∀ (w : Fin 4), cp_cap rn_i 1 = cp_cap rn_i 0 ∧ ∀ s < nq (↑w / 2), ok_image (↑w) s (mate (↑w / 2) s) = 1
  have e w s h := (ok_image.out ((c w).2 s h)).2.1
  --> e : ∀ (w : Fin 4), ∀ s < nq (↑w / 2), ∀ u < 2, st (↑w / 2) (mate (↑w / 2) s) u = st (↑w / 2) s (1 - u)
  have Y w x y : Yw 1 w x y = Yw 0 w x y := by simp only [Yw_def, G_def, along_def, outer_def, gn_g_def, fold_def, depth_def, dim_def, (c 0).1, m, Nat.reduceSub]
  exact if_ctx_congr (by simp only [twist, mate_eq]) (fun h => by simp [Bw, twist, bar_val, e, h, Y, mul_comm]) fun _ => rfl

noncomputable def rowFlip : Flip (Fin rank × Fin QM) :=
  ⟨fun a => (a.1, twist w a.2), fun a => by simp [twist, mate_eq], fun a => if mirror = 1 then rn_hints (signs w a.2 + a.1) else 0⟩

noncomputable def colFlip : Flip (Fin chi) := ⟨id, fun _ => rfl, fun k => if mirror = 1 then rn_hints (signs 4 0 + k) else 0⟩

theorem blk_mate (c : ℕ) {n} (a : Fin rank × Fin QM) (k : Fin n) (hc : c = 0 ∧ n = chi ∨ c = 1 ∧ n = rank) : blk w (2 * c) (twist w a.2) a.1 k =
    (-1) ^ ((rowFlip w).sign a + if mirror = 1 then rn_hints ((if c = 0 then signs 4 0 else signs (turn w) a.2) + k) else 0) * blk w (2 * c) a.2 a.1 k := by
  by_cases h : mirror = 1 ∧ a.2 < nq (w / 2)
  swap
  --> h : ¬(mirror = 1 ∧ ↑a.2 < nq (↑w / 2))
  · obtain h | h := not_and_or.1 h <;> simp [twist, mate_def, rowFlip, blk, h]
  --> h : mirror = 1 ∧ ↑a.2 < nq (↑w / 2)
  have : MX (8 * c + w) = rank ∧ MK (8 * c + w) = n ∧ 8 * c + w < 12 := by clear h; obtain h | h := hc <;> fin_cases w <;> simp [h, MX_def, MK_def]
  simpa only [blk, of_apply, twist, rowFlip, mate_eq, h, reduceIte, mx, row_def, ← mul_assoc 4, Nat.reduceMul, this, (by decide : ∀ w : Fin 4, (5 - w.1) % 4 = turn w)] using
    entry_mate ((ok_image.out ((ok_mirror.out (checked w h.1)).2 _ h.2)).2.2 c (by omega) _ a.1.2) this.2.2 (k.2.trans_eq this.2.1.symm) a.1

theorem mirrored_e : Mirrored (rowFlip w) colFlip (stack (T.e w)) := fun a k => blk_mate w 0 a k (by simp)

theorem mirrored_A : Mirrored (rowFlip w) (rowFlip (turn w)) (T.A w) := fun (x, s) (y, t) => by
  --> ⊢ T.A w ((rowFlip w).map (x, s)) ((rowFlip (turn w)).map (y, t)) = (-1) ^ ((rowFlip w).sign (x, s) + (rowFlip (turn w)).sign (y, t)) * T.A w (x, s) (y, t)
  have e : twist (turn w) = twist w := by ext; /-> ⊢ ↑(twist (turn w) x✝) = ↑(twist w x✝) -/ simp [twist]
  have i : (twist w).Involutive := fun _ => by simp [twist, mate_eq]
  by_cases h : s = t <;> simp only [Trial.A, blockDiagonal_apply, rowFlip, e, i.injective.eq_iff, h, reduceIte, mul_zero]
  --> h : s = t
  --> ⊢ T.a w (twist w t) x y = (-1) ^ ((if mirror = 1 then rn_hints (signs ↑w ↑t + ↑x) else 0) + if mirror = 1 then rn_hints (signs ↑(turn w) ↑t + ↑y) else 0) * T.a w t x y
  exact blk_mate w 1 (x, t) y (by simp)

theorem mirrored_K : Mirrored (rowFlip w) (rowFlip (bar w)) (T.K w) := fun a b =>
  (congrArg₂ (· * ·) (B_mate w a.2 b.2) ((mirrored_e w).mul (mirrored_e _).transpose a b)).trans (mul_left_comm ..)

theorem mirrored_Q : Mirrored (rowFlip w) (rowFlip (turn (bar w))) (T.Q w) := (mirrored_K w).mul (mirrored_A _)

theorem heavy_mate (odd : w = 1 ∨ w = 3) : (w = rn_corner rn_i → Trial.heavy P.D (T.V w) (T.A w * T.Q (turn w)) =
      Trial.heavy (lights 2) (T.V w) (T.A w * T.Q (turn w) * diagonal fun a => (copies 2 a.2.1 : ℝ))) ∧
    T.gram P w = Trial.heavy (lights (w / 2)) (T.Nr P w) (T.Nr P w * diagonal fun a => (copies (w / 2) a.2.1 : ℝ)) := by
  have x w := (mirrored_A w).mul (mirrored_e _)
  --> x : ∀ (w : Fin 4), Mirrored (rowFlip w) colFlip (T.A w * stack (T.e (turn w)))
  have V : Mirrored (rowFlip w) (rowFlip w) (T.V w) := by
    obtain rfl | rfl := odd <;> exact ((mirrored_Q _).mul ((mirrored_Q _).mul (mirrored_K _))).sub ((x _).mul (x _).transpose)
  have p : Mirrored (rowFlip w) (rowFlip w) (byRow (P.p (turn w))) := .diagonal fun a => by
    --> a : Fin rank × Fin QM  ⊢ P.p (turn w) ((rowFlip w).map a).2 = P.p (turn w) a.2
    simpa [P, plan, pw_def, rowFlip, twist] using (mate_eq (turn w)).2.2.1
  have c t (h : t = w.1 / 2 ∨ t = 2 ∧ w = rn_corner rn_i) a : lights t ((rowFlip w).map a) = lights t a ∧ (copies t ((rowFlip w).map a).2 + copies t a.2 : ℝ) = 2 := by
    have := mate_eq w (s := a.2)
    --> this : (mate (↑w / 2) ↑a.2 < nq (↑w / 2) ↔ ↑a.2 < nq (↑w / 2)) ∧ mate (↑w / 2) (mate (↑w / 2) ↑a.2) = ↑a.2 ∧ pf (↑w) (mate (↑w / 2) ↑a.2) = pf ↑w ↑a.2 ∧ heavy (↑w / 2) (mate (↑w / 2) ↑a.2) = heavy (↑w / 2) ↑a.2 ∧ (↑w ≠ rn_corner rn_i ∨ heavy 2 (mate (↑w / 2) ↑a.2) = heavy 2 ↑a.2)
    simp only [lights, light_def, copies_def, rowFlip, twist, show ite (t < 2) t (rn_corner rn_i / 2) = w / 2 by split_ifs <;> omega]
    --> ⊢ ↑(if ↑a.1 < heavy t (mate (↑w / 2) ↑a.2) then 0 else 1) = ↑(if ↑a.1 < heavy t ↑a.2 then 0 else 1) ∧ ↑(min 2 (mate (↑w / 2) (mate (↑w / 2) ↑a.2) + 1 - mate (↑w / 2) ↑a.2)) + ↑(min 2 (mate (↑w / 2) ↑a.2 + 1 - ↑a.2)) = 2
    norm_cast
    --> ⊢ (… = if ↑a.1 < heavy t ↑a.2 then 0 else 1) ∧ min 2 … + min 2 (mate (↑w / 2) ↑a.2 + 1 - ↑a.2) = 2
    exact ⟨by grind only, by omega⟩
  have R := (mirrored_A w).mul (mirrored_Q _)
  --> R : Mirrored (rowFlip w) (rowFlip (turn (bar (turn w)))) (T.A w * T.Q (turn w))
  simp only [Trial.gram, Trial.Nr, Trial.Valid.odd_eq odd, turn_turn] at R ⊢
  --> R : Mirrored (rowFlip w) (rowFlip w) (T.A w * T.Q (turn w))
  --> ⊢ … ∧ Trial.heavy (P.E w) (byRow (P.p (turn w)) * T.V w * byRow (P.p (turn w))) (byRow (P.p (turn w)) * T.V w * byRow (P.p (turn w))) = Trial.heavy (lights (↑w / 2)) (byRow (P.p (turn w)) * T.V w * byRow (P.p (turn w))) (byRow (P.p (turn w)) * T.V w * byRow (P.p (turn w)) * …)
  exact ⟨fun h => V.heavy R (c 2 (.inr ⟨rfl, h⟩)), ((p.mul V).mul p).heavy ((p.mul V).mul p) (c _ (.inl rfl))⟩

end BC.Run.Top
end

section -- BC.Top.Lines
/-! The meaning of a program. A proof of `Has p z` builds a pattern `p`, and any line that matches it has the value `z`. -/

namespace BC.Run.Top

noncomputable section

open Real Matrix Finset Numerics Row

/-- A test of a program, a part (term 0, term 1 or their sum) and a line. -/
abbrev Pat := (ℕ → ℕ → ℕ) → ℕ → ℕ → Bool

/-- Such a line vanishes on the padding. -/
abbrev Solid (l : ℕ → ℕ) := l 5 < 2 ∧ ¬ (l 0 = 37 ∧ l 1 = 37)

def node (o : ℕ) (p : Pat) : Pat := fun L m n =>
  let c := min (o / 12) 1; let a := L n (2 + c)
  (m = c ∨ m = 2 ∧ L n (1 - c) = 37) ∧ L n c = o ∧ o ≠ 37 ∧ p L 2 a ∧ (20 ≤ o → (o < 24 ∨ Solid (L n) → Solid (L a)) ∧ (24 ≤ o → L a 5 = L n 5))

section

variable {S I X : Type} [Fintype S] [Fintype I] [Fintype X] [DecidableEq S] (v : I × S → ℝ) (s : S)

def cur (x : I) : ℝ := v (x, s)

theorem cur_blockDiagonal (P : S → Matrix X I ℝ) : cur (blockDiagonal P *ᵥ v) s = P s *ᵥ cur v s :=
  funext fun x => blockDiagonal_mul_apply P (replicateCol Unit v) (x, s) ()

theorem cur_blocks (B : S → S → ℝ) (H : S → S → Matrix I I ℝ) : cur (Row.blocks B H *ᵥ v) s = ∑ t, B s t • H s t *ᵥ cur v t := by
  ext
  --> x✝ : I  ⊢ cur (Row.blocks B H *ᵥ v) s x✝ = (∑ t, B s t • H s t *ᵥ cur v t) x✝
  simp [cur, mulVec, dotProduct, Row.blocks, Fintype.sum_prod_type_right, Finset.mul_sum, mul_assoc]

theorem transpose_mulVec_eq (G : Matrix (I × S) X ℝ) : Gᵀ *ᵥ v = ∑ t, (rows G t)ᵀ *ᵥ cur v t :=
  funext fun _ => (Fintype.sum_prod_type_right _).trans (Finset.sum_apply _ _ fun t => (rows G t)ᵀ *ᵥ cur v t).symm

end

variable [Inst] [Work] [Drawn] [Batch] [Copy] {N N' m n o : ℕ} {p q : Pat} {y z : Fin QM → Fin N → ℝ}

def inp (c : ℕ) (a : ℕ × ℕ) : ℝ := (input cb c a.1 a.2 - 2 ^ 61) * rn_two base

def val (n s x : ℕ) : ℝ :=
  random n * inp (arg n 0) (x, s) + ∑ c ∈ range 2, act (op n c) (fun t y => if arg n c < n then val (arg n c) (t * wide (arg n c)) y else 0) s x

def piece (m n : ℕ) : ℕ → ℕ → ℝ := if m = 2 then val n else act (op n m) fun t => val (arg n m) (t * wide (arg n m))

def Is (n : ℕ) (f : ℕ → ℕ → ℝ) (z : Fin QM → Fin N → ℝ) : Prop :=
  ∀ (s : Fin QM) (x : Fin N), (s.1 * wide n < NS (sp n) → f (s * wide n) x.1 = z s x) ∧ (Solid (line n) → ¬ s < NS (sp n) → z s x = 0)

structure Has (p : Pat) (z : Fin QM → Fin N → ℝ) : Prop where
  is : ∀ {m n}, n < len → p line m n → NX n = N → Is n (piece m n) z

theorem wide_eq (h : sp n ≠ 14) : wide n = 1 := (wide_def n).trans (if_neg h)

theorem Is.eq {f} (h : Is n f z) (c : Solid (line n)) (s x) : z s x = if s < NS (sp n) then f s x else 0 := by
  have := h s x
  --> this : (↑s * wide n < NS (sp n) → f (↑s * wide n) ↑x = z s x) ∧ (Solid (line n) → ¬↑s < NS (sp n) → z s x = 0)
  rw [wide_eq (by rw [sp_def]; omega), mul_one] at this
  --> this : (↑s < NS (sp n) → f ↑s ↑x = z s x) ∧ (Solid (line n) → ¬↑s < NS (sp n) → z s x = 0)
  split_ifs with l
  --> l : ↑s < NS (sp n)  ⊢ z s x = f ↑s ↑x
  exacts [(this.1 l).symm, this.2 c l]

variable [g : Good] [pl : Planned]

theorem typed (hn : n < len) (hm : m < 2) (h : op n m ≠ 37) : ok_type n m (op n m) (arg n m) = 1 :=
  ((ok_lines.out (ok_plan.out pl.ok).2.1 n hn).1 m hm).resolve_left h

theorem val_eq (hn : n < len) (s x) :
    val n s x = random n * inp (arg n 0) (x, s) + ∑ c ∈ range 2, act (op n c) (fun t => val (arg n c) (t * wide (arg n c))) s x := by
  rw [val, add_right_inj]
  --> ⊢ ∑ c ∈ range 2, act (op n c) (fun t y => if arg n c < n then val (arg n c) (t * wide (arg n c)) y else 0) s x = …
  refine sum_congr rfl fun c hc => if_ctx_congr .rfl (fun _ => rfl) fun h => ?_
  --> c : ℕ;  hc : c ∈ range 2;  h : ¬op n c = 37  ⊢ (long)
  simp only [(ok_type.out (typed hn (mem_range.1 hc) h)).2.2.1, reduceIte]

theorem solves : Solves val := fun _ hn _ _ _ _ => val_eq hn ..

theorem of_node (hn : n < len) (h : node o p line m n) : ∃ a < len, p line 2 a ∧
    (piece m n = act o fun t => val a (t * wide a)) ∧ NX a = (if o < 12 then MK o else NX n) ∧ (o < 24 → sp n = osp o) ∧
    (if o / 12 = 1 then sp a = isp o else sp a = 14 ∨ sp a = sp n) ∧ (20 ≤ o → (o < 24 ∨ Solid (line n) → Solid (line a)) ∧ (24 ≤ o → sp a = sp n)) := by
  obtain ⟨hm, e, ho, hp, hs⟩ := of_decide_eq_true h
  --> hm : m = min (o / 12) 1 ∨ m = 2 ∧ line n (1 - min (o / 12) 1) = 37;  e : line n (min (o / 12) 1) = o
  --> ho : o ≠ 37;  hp : p line 2 (line n (2 + min (o / 12) 1)) = true
  --> hs : 20 ≤ o → (o < 24 ∨ Solid (line n) → Solid (line (line n (2 + min (o / 12) 1)))) ∧ (24 ≤ o → line (line n (2 + min (o / 12) 1)) 5 = line n 5)
  have hc : min (o / 12) 1 < 2 := by omega
  generalize min (o / 12) 1 = c at *
  --> c : ℕ;  hm : m = c ∨ m = 2 ∧ line n (1 - c) = 37;  e : line n c = o
  --> hp : p line 2 (line n (2 + c)) = true
  --> hs : 20 ≤ o → (o < 24 ∨ Solid (line n) → Solid (line (line n (2 + c)))) ∧ (24 ≤ o → line (line n (2 + c)) 5 = line n 5)
  --> hc : c < 2
  rw [← op_def] at e hm
  --> hm : m = c ∨ m = 2 ∧ op n (1 - c) = 37;  e : op n c = o
  subst e
  --> h : node (op n c) p line m n = true;  ho : op n c ≠ 37
  --> hs : 20 ≤ op n c → (op n c < 24 ∨ Solid (line n) → Solid (line (line n (2 + c)))) ∧ (24 ≤ op n c → line (line n (2 + c)) 5 = line n 5)
  --> ⊢ ∃ a < len, p line 2 a = true ∧ (piece m n = act (op n c) fun t => val a (t * wide a)) ∧ (NX a = if op n c < 12 then MK (op n c) else NX n) ∧ (op n c < 24 → sp n = osp (op n c)) ∧ (if op n c / 12 = 1 then sp a = isp (op n c) else sp a = 14 ∨ sp a = sp n) ∧ (20 ≤ op n c → (op n c < 24 ∨ Solid (line n) → Solid (line a)) ∧ (24 ≤ op n c → sp a = sp n))
  obtain ⟨-, -, l, s, x, t⟩ := ok_type.out (typed hn hc ho)
  --> l : arg n c < n;  s : 24 ≤ op n c ∨ sp n = osp (op n c)
  --> x : NX (arg n c) = if op n c < 12 then MK (op n c) else NX n
  --> t : if op n c / 12 = 1 then lay (arg n c) = op n c ∧ sp (arg n c) = isp (op n c) else lay (arg n c) = 0 ∧ NX n = MX (op n c) ∧ (sp (arg n c) = 14 ∨ sp (arg n c) = sp n)
  rw [← arg_def] at hp hs
  --> hp : p line 2 (arg n c) = true
  --> hs : 20 ≤ op n c → (op n c < 24 ∨ Solid (line n) → Solid (line (arg n c))) ∧ (24 ≤ op n c → line (arg n c) 5 = line n 5)
  refine ⟨_, l.trans hn, hp, ?_, x, by omega, by split_ifs at t ⊢ <;> simp only [t], by simpa only [sp_def] using hs⟩
  --> ⊢ piece m n = act (op n c) fun t => val (arg n c) (t * wide (arg n c))
  ext s x
  --> s x : ℕ  ⊢ piece m n s x = act (op n c) (fun t => val (arg n c) (t * wide (arg n c))) s x
  obtain rfl | ⟨rfl, e⟩ := hm
  --> hp : p line 2 (arg n m) = true;  hc : m < 2;  h : node (op n m) p line m n = true;  ho : op n m ≠ 37
  --> hs : 20 ≤ op n m → (op n m < 24 ∨ Solid (line n) → Solid (line (arg n m))) ∧ (24 ≤ op n m → line (arg n m) 5 = line n 5)
  --> l : arg n m < n;  s : 24 ≤ op n m ∨ sp n = osp (op n m)
  --> x : NX (arg n m) = if op n m < 12 then MK (op n m) else NX n
  --> t : if op n m / 12 = 1 then lay (arg n m) = op n m ∧ sp (arg n m) = isp (op n m) else lay (arg n m) = 0 ∧ NX n = MX (op n m) ∧ (sp (arg n m) = 14 ∨ sp (arg n m) = sp n)
  --> ⊢ piece m n s✝ x✝ = act (op n m) (fun t => val (arg n m) (t * wide (arg n m))) s✝ x✝
  · rw [piece, if_neg hc.ne]
  --> e : op n (1 - c) = 37;  h : node (op n c) p line 2 n = true
  --> ⊢ piece 2 n s x = act (op n c) (fun t => val (arg n c) (t * wide (arg n c))) s x
  · interval_cases c <;> simp at e <;> simp [piece, val_eq hn, sum_range_succ, random_def, ho, e, act]

theorem has_inp (c k : ℕ) : Has (fun L m n => m = 2 ∧ L n 0 = 37 ∧ L n 1 = 37 ∧ L n 2 = c ∧ (if L n 5 = 14 then 0 else 1) = k)
    fun s (x : Fin N) => inp c (x, s * k) := ⟨fun hn h _ s x => by
  --> ⊢ (↑s * wide n✝ < NS (sp n✝) → piece m✝ n✝ (↑s * wide n✝) ↑x = inp c (↑x, ↑s * k)) ∧ (Solid (line n✝) → ¬↑s < NS (sp n✝) → inp c (↑x, ↑s * k) = 0)
  simp [piece, val_eq hn, sum_range_succ, random_def, op_def, arg_def, wide_def, sp_def, act, of_decide_eq_true h]⟩

def rowIn (a : Fin rank × Fin QM) : ℕ × ℕ := (a.1, a.2)

def colIn (x : Fin chi) : ℕ × ℕ := (x, 0)

theorem Has.cast (h : Has p y) (e : ∀ s, y s = z s) : Has p z := funext e ▸ h

/-- Lean will infer the pattern in the statement of a definition, but not of a theorem. -/
macro "rule " n:ident bs:bracketedBinder* " : " z:term " := " h:term : command => `(def $n $bs* := ($h : Has _ $z))

rule gR (c : ℕ) : cur (inp c ∘ rowIn) := (has_inp c 1).cast fun s => by rw [mul_one]; /-> ⊢ (fun x => inp c (↑x, ↑s)) = cur (inp c ∘ rowIn) s -/ rfl

rule gC (c : ℕ) : fun _ => inp c ∘ colIn := (has_inp c 0).cast fun _ => by rfl

def H (w : Fin 4) (a : Fin chi) : ℝ := hv (w / 2) a

def common (w : Fin 4) := ∑ t, P.p (bar w) t ^ ((bar w).1 % 2 * 2) • ((rows (T.x (turn (bar w))) t)ᵀ * rows (T.x (turn (bar w))) t)

def Nd (w : Fin 4) (G : Fin 4 → Fin QM → Matrix (Fin chi) (Fin chi) ℝ) (s : Fin QM) :=
  (G (turn w) s * (T.cinv w * diagonal (H w)⁻¹))ᵀ * T.cinv w * ((T.Y w s - T.F w s) * diagonal (H w))

omit [Drawn] [Batch] [Copy] pl in
theorem Nd_eq {w} (h : w.1 % 2 = 0) : T.Nd P w T.F = Nd w T.F ∧ ∀ s, T.Nd P w (T.Ybar P) s = P.p (turn w) s ^ 2 • Nd w (fun w _ => common w) s := by
  have o := (by decide : ∀ w, w.1 % 2 = 0 → (turn w).1 % 2 = 1 ∧ (bar (turn w)).1 % 2 = 1) w h
  --> o : ↑(turn w) % 2 = 1 ∧ ↑(bar (turn w)) % 2 = 1
  have : T.Nd P w = Nd w := funext₂ fun G s => by simp [Trial.Nd, Nd, P, plan, hw_def, h, o, Trial.cinv]; /-> G : Fin 4 → Fin QM → Matrix (Fin chi) (Fin chi) ℝ;  s : Fin QM  ⊢ ((diagonal fun x2 => (cw (↑w / 2) ↑x2)⁻¹ * (hv (↑w / 2) ↑x2)⁻¹) * (G (turn w) s)ᵀ * diagonal fun a => (T.c w a)⁻¹) * ((T.Y w s - T.F w s) * diagonal fun x2 => hv (↑w / 2) ↑x2) = ((diagonal fun i => (T.c w i)⁻¹ * (H w i)⁻¹) * (G (turn w) s)ᵀ * diagonal fun a => (T.c w a)⁻¹) * ((T.Y w s - T.F w s) * diagonal (H w)) -/ rfl
  simp [this, Nd, Trial.Ybar, common, o]

omit [Drawn] [Batch] [Copy] pl in
theorem cinv_c (w) : (T.cinv w)ᵀ = T.cinv w ∧ ∀ M : Matrix _ (Fin chi) ℝ, T.cinv w * (diagonal (T.c w) * M) = M ∧ diagonal (T.c w) * (T.cinv w * M) = M := by
  simp [Trial.cinv, ← mul_assoc, (valid.c_pos w _).ne']

namespace Has

variable (w : Fin 4)

theorem site (h : Has p z) (o : ℕ) (c : o < 3 ∧ (if o = 0 then chi else rank) = N := by simp) :
    Has (node (4 * o + w) p) fun s => blk w o (n := N') s *ᵥ z s := ⟨fun {m n} hn hp _ s x => by
  --> ⊢ (↑s * wide n < NS (sp n) → piece m n (↑s * wide n) ↑x = (blk w o s *ᵥ z s) x) ∧ (Solid (line n) → ¬↑s < NS (sp n) → (blk w o s *ᵥ z s) x = 0)
  have : 4 * o + w < 12 ∧ (4 * o + w) / 4 = o ∧ (4 * o + w) % 4 = w ∧ (4 * o + w) / 12 = 0 ∧ 4 * o + w < 20 ∧ 4 * o + w < 24 ∧ 4 * o + w ≠ 37 := by omega
  have k : MK (4 * o + w) = N := by simp only [MK_def, this, reduceIte, c]
  obtain ⟨a, ha, hp, e, hx, hs, t, -⟩ := of_node hn hp
  --> a : ℕ;  ha : a < len;  hp : p line 2 a = true
  --> e : piece m n = act (4 * o + ↑w) fun t => val a (t * wide a)
  --> hx : NX a = if 4 * o + ↑w < 12 then MK (4 * o + ↑w) else NX n
  --> hs : 4 * o + ↑w < 24 → sp n = osp (4 * o + ↑w)
  --> t : if (4 * o + ↑w) / 12 = 1 then sp a = isp (4 * o + ↑w) else sp a = 14 ∨ sp a = sp n
  simp only [osp_def, this, k, reduceIte, c.1.ne, forall_const, zero_ne_one] at hx hs t
  --> hx : NX a = N;  hs : sp n = ↑w / 2;  t : sp a = 14 ∨ sp a = sp n
  simp +contextual [e, act, wide_eq (n := n) (by omega), hs, this, k, sum_range, mulVec, dotProduct, blk, -not_lt]
  --> ⊢ ↑s < nq (↑w / 2) → ∑ i, mx (4 * o + ↑w) ↑s ↑x ↑i * val a (↑s * wide a) ↑i = ∑ x_1, mx (4 * o + ↑w) ↑s ↑x ↑x_1 * z s x_1
  refine fun l => sum_congr rfl fun k _ => congrArg _ ((h.is ha hp hx s k).1 ?_)
  --> l : ↑s < nq (↑w / 2);  k : Fin N;  x✝ : k ∈ univ  ⊢ ↑s * wide a < NS (sp a)
  obtain t | t := t
  --> t : sp a = 14
  exacts [by simp [wide_def, t, NS_def], by simpa [wide_eq (n := a) (by omega), t, hs]]⟩

theorem bond (h : Has p z) : Has (node (16 + w) (node (12 + w) p)) fun s => ∑ t, T.B w s t • z t := ⟨fun {m n} hn hp hx s x => by
  --> ⊢ (↑s * wide n < NS (sp n) → piece m n (↑s * wide n) ↑x = (∑ t, T.B w s t • z t) x) ∧ (Solid (line n) → ¬↑s < NS (sp n) → (∑ t, T.B w s t • z t) x = 0)
  have o : (16 + w.1) / 4 = 4 ∧ (16 + w.1) % 4 = w ∧ (12 + w.1) / 4 = 3 ∧ (12 + w.1) % 4 = w := by omega
  obtain ⟨b, hb, hp, e, xb, sn, sb, -⟩ := of_node hn hp
  --> b : ℕ;  hb : b < len;  hp : node (12 + ↑w) p line 2 b = true
  --> e : piece m n = act (16 + ↑w) fun t => val b (t * wide b)
  --> xb : NX b = if 16 + ↑w < 12 then MK (16 + ↑w) else NX n;  sn : 16 + ↑w < 24 → sp n = osp (16 + ↑w)
  --> sb : if (16 + ↑w) / 12 = 1 then sp b = isp (16 + ↑w) else sp b = 14 ∨ sp b = sp n
  obtain ⟨a, ha, hp, e' : val b = _, xa, -, sa, -⟩ := of_node hb hp
  --> a : ℕ;  ha : a < len;  hp : p line 2 a = true;  e' : val b = act (12 + ↑w) fun t => val a (t * wide a)
  --> xa : NX a = if 12 + ↑w < 12 then MK (12 + ↑w) else NX b
  --> sa : if (12 + ↑w) / 12 = 1 then sp a = isp (12 + ↑w) else sp a = 14 ∨ sp a = sp b
  specialize sn (by omega)
  --> sn : sp n = osp (16 + ↑w)
  simp (disch := omega) only [osp_def, isp_def, o, if_pos, if_neg, bar_val, reduceIte] at xb sn sb xa sa
  --> xb : NX b = NX n;  sn : sp n = ↑w / 2;  sb : sp b = ↑w + 2;  xa : NX a = NX b
  --> sa : sp a = ↑(bar w) / 2
  have l : wide n = 1 ∧ wide b = 1 ∧ wide a = 1 := by and_intros <;> exact wide_eq (by omega)
  have : (∑ t, T.B w s t • z t) x = ∑ t, T.B w s t ^ (0 + 1) * val a t x := (Finset.sum_apply ..).trans <| sum_congr rfl fun t _ => by
    --> t : Fin QM;  x✝ : t ∈ univ  ⊢ (T.B w s t • z t) x = T.B w s t ^ (0 + 1) * val a ↑t ↑x
    have := (h.is ha hp (by omega) t x).1
    --> this : ↑t * wide a < NS (sp a) → piece 2 a (↑t * wide a) ↑x = z t x
    simp [l, sa, piece] at this
    --> this : ↑t < nq (↑(bar w) / 2) → val a ↑t ↑x = z t x
    simp +contextual [T, this]
  rw [sum_B w 0 x (val a · x)] at this
  --> this : (∑ t, T.B w s t • z t) x = if ↑s < nq (↑w / 2) then stage 0 (16 + ↑w) (↑x) (stage 0 (12 + ↑w) ↑x fun x_1 => val a x_1 ↑x) ↑s else 0
  simp +contextual only [this, l, sn, NS_half, mul_one]
  --> ⊢ (↑s < nq (↑w / 2) → piece m n ↑s ↑x = if True then stage 0 (16 + ↑w) (↑x) (stage 0 (12 + ↑w) ↑x fun x_1 => val a x_1 ↑x) ↑s else 0) ∧ (Solid (line n) → ¬↑s < nq (↑w / 2) → (if False then stage 0 (16 + ↑w) (↑x) (stage 0 (12 + ↑w) ↑x fun x_1 => val a x_1 ↑x) ↑s else 0) = 0)
  simp (disch := omega) [e, e', act, l, if_pos, if_neg, stage]⟩

theorem sum (h : Has p z) : Has (node (20 + w) p) fun _ => ∑ t, P.p w t ^ (w.1 % 2 * 2) • z t := ⟨fun {m n} hn hp hx s x => by
  --> ⊢ (↑s * wide n < NS (sp n) → piece m n (↑s * wide n) ↑x = (∑ t, P.p w t ^ (↑w % 2 * 2) • z t) x) ∧ (Solid (line n) → ¬↑s < NS (sp n) → (∑ t, P.p w t ^ (↑w % 2 * 2) • z t) x = 0)
  obtain ⟨a, ha, hp, e, xa, sn, sa, c⟩ := of_node hn hp
  --> a : ℕ;  ha : a < len;  hp : p line 2 a = true
  --> e : piece m n = act (20 + ↑w) fun t => val a (t * wide a)
  --> xa : NX a = if 20 + ↑w < 12 then MK (20 + ↑w) else NX n;  sn : 20 + ↑w < 24 → sp n = osp (20 + ↑w)
  --> sa : if (20 + ↑w) / 12 = 1 then sp a = isp (20 + ↑w) else sp a = 14 ∨ sp a = sp n
  --> c : 20 ≤ 20 + ↑w → (20 + ↑w < 24 ∨ Solid (line n) → Solid (line a)) ∧ (24 ≤ 20 + ↑w → sp a = sp n)
  have o : (20 + w.1) / 4 = 5 ∧ (20 + w.1) % 4 = w ∧ (20 + w.1) / 12 = 1 ∧ 20 + w.1 < 24 ∧ ¬ 20 + w.1 < 12 ∧ 20 + w.1 ≠ 37 := by omega
  replace c := (c (by omega)).1 (.inl (by omega))
  --> c : Solid (line a)
  simp [osp_def, isp_def, o] at xa sn sa
  --> xa : NX a = NX n;  sn : sp n = 14;  sa : sp a = ↑w / 2
  simp [e, act, (h.is ha hp (xa.trans hx)).eq c, ← sp_def, sn, sa, o, MK_def, coef_def, gather_def, sum_pad, P, plan, wide_eq (n := a) (by omega), piece.eq_1 2]⟩

theorem diag (h : Has p z) (o : ℕ) (d : Fin N → ℝ) (hd : 24 ≤ o ∧ o ≠ 37 ∧ ∀ x, coef o x.1 0 = d x) :
    Has (node o p) fun s => diagonal d *ᵥ z s := ⟨fun {m n} hn hp hx s x => by
  --> ⊢ (↑s * wide n < NS (sp n) → piece m n (↑s * wide n) ↑x = (diagonal d *ᵥ z s) x) ∧ (Solid (line n) → ¬↑s < NS (sp n) → (diagonal d *ᵥ z s) x = 0)
  obtain ⟨a, ha, hp, e, xa, -, -, c⟩ := of_node hn hp
  --> a : ℕ;  ha : a < len;  hp : p line 2 a = true;  e : piece m n = act o fun t => val a (t * wide a)
  --> xa : NX a = if o < 12 then MK o else NX n
  --> c : 20 ≤ o → (o < 24 ∨ Solid (line n) → Solid (line a)) ∧ (24 ≤ o → sp a = sp n)
  obtain ⟨l, ho, hd⟩ := hd
  --> l : 24 ≤ o;  ho : o ≠ 37;  hd : ∀ (x : Fin N), coef o (↑x) 0 = d x
  have := h.is ha hp (by rw [xa, if_neg (by omega), hx]) s x
  --> this : (↑s * wide a < NS (sp a) → piece 2 a (↑s * wide a) ↑x = z s x) ∧ (Solid (line a) → ¬↑s < NS (sp a) → z s x = 0)
  specialize c (by omega)
  --> c : (o < 24 ∨ Solid (line n) → Solid (line a)) ∧ (24 ≤ o → sp a = sp n)
  simp only [wide_def a, c.2 l, ← wide_def n, piece.eq_1 2, reduceIte] at this e
  --> this : (↑s * wide n < NS (sp n) → val a (↑s * wide n) ↑x = z s x) ∧ (Solid (line a) → ¬↑s < NS (sp n) → z s x = 0)
  --> e : piece m n = act o fun t => val a (t * wide n)
  simp (disch := omega) only [e, act, MK_def, row_def, if_neg, sum_range_one, hd, mulVec_diagonal, mul_assoc s.1,
    show wide n * wide n = wide n by rw [wide_def]; /-> ⊢ ((if sp n = 14 then 0 else 1) * if sp n = 14 then 0 else 1) = if sp n = 14 then 0 else 1 -/ split_ifs <;> rfl]
  --> ⊢ (↑s * wide n < NS (sp n) → d x * val a (↑s * wide n) ↑x = d x * z s x) ∧ (Solid (line n) → ¬↑s < NS (sp n) → d x * z s x = 0)
  exact ⟨fun h => by rw [this.1 h], fun h h' => by rw [this.2 (c.1 (.inr h)) h', mul_zero]⟩⟩

theorem add (h : Has p y) (h' : Has q z) : Has (fun L m n => m = 2 ∧ L n 0 ≠ 37 ∧ p L 0 n ∧ q L 1 n) fun s => y s + z s := ⟨fun {m n} hn c hx s x => by
  --> ⊢ (↑s * wide n < NS (sp n) → piece m n (↑s * wide n) ↑x = (y s + z s) x) ∧ (Solid (line n) → ¬↑s < NS (sp n) → (y s + z s) x = 0)
  obtain ⟨rfl, r, hp, hq⟩ := of_decide_eq_true c
  --> c : decide (2 = 2 ∧ line n 0 ≠ 37 ∧ p line 0 n = true ∧ q line 1 n = true) = true;  r : line n 0 ≠ 37
  --> hp : p line 0 n = true;  hq : q line 1 n = true
  --> ⊢ (↑s * wide n < NS (sp n) → piece 2 n (↑s * wide n) ↑x = (y s + z s) x) ∧ …
  have e s x : piece 2 n s x = piece 0 n s x + piece 1 n s x := by simp [piece, val_eq hn, sum_range_succ, random_def, op_def, r]
  have a := h.is hn hp hx s x
  --> a : (↑s * wide n < NS (sp n) → piece 0 n (↑s * wide n) ↑x = y s x) ∧ (Solid (line n) → ¬↑s < NS (sp n) → y s x = 0)
  have b := h'.is hn hq hx s x
  --> b : (↑s * wide n < NS (sp n) → piece 1 n (↑s * wide n) ↑x = z s x) ∧ (Solid (line n) → ¬↑s < NS (sp n) → z s x = 0)
  exact ⟨fun h => by simp [e, a.1 h, b.1 h], fun h h' => by simp [a.2 h h', b.2 h h']⟩⟩

variable {u v : Fin rank × Fin QM → ℝ} {r : Fin chi → ℝ} {f : Fin QM → Fin chi → ℝ}

theorem blk_eq (s) : blk w 0 s = T.e w s ∧ blk w 1 s = (T.e w s)ᵀ ∧ blk w 2 s = T.a w s ∧ rows (T.x w) s = T.a w s * T.e (turn w) s :=
  ⟨rfl, (blk_transpose w s).1.symm, rfl, congrArg (rows · s) (blockDiagonal_mul_stack ..)⟩

macro "algebra" "[" ts:Lean.Parser.Tactic.simpLemma,* "]" : tactic => `(tactic| simp [$ts,*, blk_eq, Matrix.mul_assoc, mulVec_sum, sum_mulVec, mulVec_smul,
  smul_mulVec, sub_mulVec, mulVec_sub, Matrix.mul_sub, Matrix.sub_mul, valid.a_turn, valid.A_transpose, valid.K_transpose])

rule A (h : Has p (cur v)) : cur (T.A w *ᵥ v) := (h.site w 2).cast fun s => (cur_blockDiagonal v s (T.a w)).symm

rule K (h : Has p (cur v)) : cur (T.K w *ᵥ v) := (((h.site (N' := chi) (bar w) 1).bond w).site w 0).cast (by algebra [Trial.K, Trial.H, cur_blocks])

rule Q (h : Has p (cur v)) : cur (T.Q w *ᵥ v) := ((h.A (bar w)).K w).cast (by simp [Trial.Q])

rule x (h : Has p fun _ => r) : cur (T.x w *ᵥ r) := (A (v := stack (T.e (turn w)) *ᵥ r) w (h.site (turn w) 0)).cast (by simp [Trial.x])

rule xs (h : Has p (cur v)) : fun s => (rows (T.x w) s)ᵀ *ᵥ cur v s := ((h.site (N' := rank) (turn w) 2).site (turn w) 1).cast (by algebra [blk_eq])

rule xT (h : Has p (cur v)) : fun _ => (T.x w)ᵀ *ᵥ v := ((h.xs w).sum ⟨w / 2 * 2, by omega⟩).cast (by simp [transpose_mulVec_eq])

rule sub (h : Has p (cur u)) (h' : Has q (cur v)) : cur (u - v) :=
  (h.add (h'.diag 36 (-1) (by simp [coef_def]))).cast fun s => by ext; /-> x✝ : Fin rank  ⊢ (cur u s + diagonal (-1) *ᵥ cur v s) x✝ = cur (u - v) s x✝ -/ simp [mulVec_diagonal, cur, sub_eq_add_neg]

rule inv (h : Has p f) : fun s => T.cinv w *ᵥ f s := h.diag (32 + w / 2 * 2) _ (by fin_cases w <;> simp [coef_def, T])

rule c (h : Has p f) : fun s => diagonal (T.c w) *ᵥ f s := h.diag (28 + w / 2 * 2) _ (by fin_cases w <;> simp [coef_def, T])

rule h (h : Has p f) : fun s => diagonal (H w) *ᵥ f s := h.diag (24 + w / 2 * 2) _ (by fin_cases w <;> simp [coef_def, H])

rule h' (h : Has p f) : fun s => diagonal (H w)⁻¹ *ᵥ f s := h.diag (25 + w / 2 * 2) _ (by fin_cases w <;> simp [coef_def, H])

rule hc (h : Has p f) : fun s => diagonal (H w) *ᵥ diagonal (T.c w) *ᵥ f s :=
  (h.diag (29 + w / 2 * 2) (fun a => H w a * T.c w a) (by fin_cases w <;> simp [coef_def, H, T])).cast (by simp)

rule xx (h : Has p fun _ => r) : fun s => ((rows (T.x w) s)ᵀ * rows (T.x w) s) *ᵥ r := ((h.x w).xs w).cast fun _ => mulVec_mulVec ..

rule δ (h : Has p fun _ => r) : fun s => -((T.cinv w * (T.Y w s - T.F w s)) *ᵥ r) :=
  ((((h.c w).site (N' := rank) (turn w) 0).site (turn w) 1).add
    (((h.xx (turn (bar w))).bond w).diag (33 + w / 2 * 2) (fun a => -(T.c w a)⁻¹) (by fin_cases w <;> norm_num [coef_def, T, neg_div]))).cast fun s => by
    --> ⊢ blk (turn w) 1 s *ᵥ blk (turn w) 0 s *ᵥ diagonal (T.c w) *ᵥ r + (diagonal fun a => -(T.c w a)⁻¹) *ᵥ ∑ t, T.B w s t • ((rows (T.x (turn (bar w))) t)ᵀ * rows (T.x (turn (bar w))) t) *ᵥ r = -((T.cinv w * (T.Y w s - T.F w s)) *ᵥ r)
    rw [← diagonal_neg, ← Trial.cinv, neg_mulVec, ← sub_eq_add_neg]
    --> ⊢ … - T.cinv w *ᵥ … = …
    algebra [Trial.F, Trial.Y, cinv_c, Finset.mul_sum]

rule Te (h : Has p fun _ => r) : cur (-(stack (Nd w T.F) *ᵥ r)) :=
  ((((((h.h w).δ w).c w).site (N' := rank) w 0).site w 1).h' w).cast fun s => .trans (b := -(Nd w T.F s *ᵥ r))
    (by algebra [Nd, Trial.F, valid.c_turn, cinv_c, mulVec_neg, ↓cinv_c]) rfl

rule Ty (h : Has p fun _ => r) : cur (-(stack (fun s => (Nd w (fun w _ => common w) s)ᵀ) *ᵥ r)) :=
  (((((((h.h' w).inv w).xx (turn (bar (turn w)))).sum (bar (turn w))).inv w).δ w).hc w).cast fun s => .trans (b := -((Nd w (fun w _ => common w) s)ᵀ *ᵥ r)) (by
    --> ⊢ diagonal (H w) *ᵥ diagonal (T.c w) *ᵥ -((T.cinv w * (T.Y w s - T.F w s)) *ᵥ (diagonal fun a => (T.c w a)⁻¹) *ᵥ ∑ t, P.p (bar (turn w)) t ^ (↑(bar (turn w)) % 2 * 2) • ((rows (T.x (turn (bar (turn w)))) t)ᵀ * rows (T.x (turn (bar (turn w)))) t) *ᵥ (diagonal fun a => (T.c w a)⁻¹) *ᵥ diagonal (H w)⁻¹ *ᵥ r) = -((Nd w (fun w x => common w) s)ᵀ *ᵥ r)
    have : (T.Y w s - T.F w s)ᵀ = T.Y w s - T.F w s := by simp [Trial.Y, Trial.F, transpose_sum, Matrix.mul_assoc]
    simp only [← smul_mulVec, ← sum_mulVec, ← common.eq_1, ← Trial.cinv.eq_1]
    --> ⊢ diagonal (H w) *ᵥ diagonal (T.c w) *ᵥ -((T.cinv w * (T.Y w s - T.F w s)) *ᵥ T.cinv w *ᵥ common (turn w) *ᵥ T.cinv w *ᵥ diagonal (H w)⁻¹ *ᵥ r) = …
    simp [Nd, this, cinv_c, mul_assoc, mulVec_neg, -transpose_sub]) rfl

rule M (h : Has p (cur v)) : cur (T.M w *ᵥ v) := ((h.K (turn (bar w))).Q w).cast (by simp [Trial.M])

rule U (h : Has p (cur v)) : cur (T.U w *ᵥ v) :=
  ((h.M (turn (bar w))).sub (((h.xT (turn (bar (turn w)))).inv w).x (turn (bar w)))).cast (by algebra [Trial.U, Trial.R, Trial.cinv])

rule V (h : Has p (cur v)) : cur (T.V w *ᵥ v) := (((h.M (turn (bar w))).Q w).sub ((h.xT (turn (bar (turn w)))).x w)).cast (by algebra [Trial.V])

rule Nl (h : Has p (cur v)) : cur (T.Nl w *ᵥ v) :=
  ((h.A w).sub ((((h.site (turn w) 1).c w).site w 0).cast (by algebra [↓cur_blockDiagonal]))).cast fun s => congrArg (cur · s) (sub_mulVec ..).symm

end Has

end

end BC.Run.Top
end

section -- BC.Top.Stats
/-! A batch bounds the statistics of Row/Spec.lean. -/

namespace BC.Run.Top

noncomputable section

open Real Matrix Finset Numerics Row Plane Chance

def dir (j : ℕ) : Fin 4 := .ofNat 4 (rn_w j)

theorem w_eq : ∀ j < 32, rn_w j = dir j := by decide

abbrev Ends (p : Pat) (j t : ℕ) : Prop :=
  p (rn_line j) 2 (rn_out j t) ∧ Solid (rn_line j (rn_out j t)) ∧ (rn_line j (rn_out j t) 4 = 0 ↔ 12 ≤ rn_kind j)

theorem centred {x c f B : ℕ} (h : c * f ≤ B) : ((x * f + (B - c * f) : ℕ) : ℝ) = (x - c) * f + B := by push_cast [h]; /-> ⊢ ↑x * ↑f + (↑B - ↑c * ↑f) = (↑x - ↑c) * ↑f + ↑B -/ ring

variable [Inst] [Work] {N j t t' κ : ℕ} {y z : Fin QM → Fin N → ℝ} {M M' : Matrix (Fin rank × Fin QM) (Fin rank × Fin QM) ℝ}

local notation "W" => dir jb

def before (a : ℕ × ℕ) : ℝ := factor a.1 a.2 / 1024 ^ weighted

def after (j a : ℕ) (r : Fin N × Fin QM) : ℝ := scale j r.2 * weight j a r.1 r.2

theorem sum_home (h : home < 2) (f : ℕ → ℝ) : ∑ s ∈ range (NS home), f s = ∑ s : Fin QM, if s < NS home then f s else 0 := by
  rw [NS_def, if_pos h]
  --> ⊢ ∑ s ∈ range (nq home), f s = ∑ s, if ↑s < nq home then f ↑s else 0
  interval_cases home
  --> h : 0 < 2  ⊢ ∑ s ∈ range (nq 0), f s = ∑ s, if ↑s < nq 0 then f ↑s else 0
  exacts [sum_pad 0 f, sum_pad 2 f]

variable [Drawn] [Batch] [Copy]

class Running : Prop extends Planned where
  taped : Taped
  copied : Copied
  lt : jb < 32

attribute [instance] Running.taped Running.copied

/-- Output `t` of the job is `z`. -/
def Gives (t : ℕ) (z : Fin QM → Fin N → ℝ) : Prop := ∃ p, Has p z ∧ Ends p jb t

variable [g : Good] [r : Running]

theorem gives {p : Fin 4 → Pat} {z : Fin 4 → Fin QM → Fin N → ℝ} (k : kind = κ) (t : ℕ) (h : ∀ w, Has (p w) (z w))
    (c : ∀ j < 32, rn_kind j = κ → Ends (p (dir j)) j t := by decide +kernel) : Gives t (z W) := ⟨_, h _, c _ r.lt (kind_def ▸ k)⟩

theorem ww_eq : ww = W := ww_def.trans (w_eq _ r.lt)

omit [Drawn] [Batch] [Copy] r in
theorem pw_eq (w : Fin 4) (s : Fin QM) :
    pw ((5 - w) % 4) s = P.p (turn w) s ∧ pw ((w + 1) % 4) s = P.p (turn (bar w)) s ∧ pf ((w + 3) % 4) s / 1024 = P.p (bar (turn w)) s := by
  rw [← pw_def]
  --> ⊢ … ∧ … ∧ pw ((↑w + 3) % 4) ↑s = P.p (bar (turn w)) s
  and_intros <;> exact congrArg (pw · s) (by clear s; revert w; decide)

set_option exponentiation.threshold 512 in
theorem inp_eq (c : ℕ) (a : ℕ × ℕ) : inp c a = before a * if kind < 6 then ((rw_g (part seed c) (a.2 + QM * a.1) : ℝ) - 6138) / 1024 else
    if dealt jb a.1 a.2 = nc * bt + cb then times c a.2 * (((Coin (min (rn_v jb) 1) (2 * (place jb a.1 a.2 / nb) + c) : ℝ) - 2 ^ 48) / 2 ^ 44) else 0 := by
  have : factor a.1 a.2 ≤ 4096 * if kind < 6 then 256 else 1 := by
    have l : light mask a.1 a.2 ≤ 1 := by rw [light_def]; /-> ⊢ (if a.1 < heavy mask a.2 then 0 else 1) ≤ 1 -/ split_ifs <;> decide
    have := Nat.mul_le_mul (ok_weights.out (ok_data.out g.ok).2.1).1 l
    --> this : rw_boost rn_i * light mask a.1 a.2 ≤ 255 * 1
    rw [factor_def, pf_def]
    --> ⊢ ((if weighted = 0 then 1 else pu 0 ((ww + 3) % 4) (st ((ww + 3) % 4 / 2) a.2 0) * pu 1 ((ww + 3) % 4) (st ((ww + 3) % 4 / 2) a.2 1) / 16384 % 4095 + 1) * if kind = 2 then light mask a.1 a.2 else if kind = 1 then 1 + rw_boost rn_i * light mask a.1 a.2 else 1) ≤ 4096 * if kind < 6 then 256 else 1
    gcongr <;> split_ifs <;> omega
  have t : if kind < 6 then times c a.2 = 1 else times c a.2 ≤ 2 := by rw [times_def, copies_def]; /-> ⊢ if kind < 6 then (if c = 0 ∧ (kind = 6 ∨ kind = 7) then min 2 (mate (if mask < 2 then mask else rn_corner rn_i / 2) a.2 + 1 - a.2) else 1) = 1 else (if c = 0 ∧ (kind = 6 ∨ kind = 7) then min 2 (mate (if mask < 2 then mask else rn_corner rn_i / 2) a.2 + 1 - a.2) else 1) ≤ 2 -/ split_ifs <;> omega
  rw [inp, input_def, seed, base_def, before, weighted_def]
  split_ifs at this t ⊢ <;> (first | rw [t] | have := Nat.mul_le_mul this t) <;> (try rw [centred (by omega), Nat.cast_mul]) <;>
    simp only [rn_two, Nat.reduceMul, Nat.reduceSub] <;> ring

theorem Gives.eq (h : Gives t z) (o : ok_out (rn_out jb t) = 1) (hN : (if 12 ≤ kind then chi else rank) = N) :
    home < 2 ∧ nx = N ∧ ∀ s x, z s x = if s < NS home then val (rn_out jb t) s x else 0 := by
  obtain ⟨p, h, e⟩ := h
  --> p : Pat;  h : Has p z;  e : Ends p jb t
  obtain ⟨l, -, s, x, -⟩ := ok_out.out o
  --> l : rn_out jb t < len;  s : sp (rn_out jb t) = home;  x : NX (rn_out jb t) = nx
  rw [Ends, ← show line = rn_line jb from funext₂ line_def, ← kind_def] at e
  --> e : p line 2 (rn_out jb t) = true ∧ Solid (line (rn_out jb t)) ∧ (line (rn_out jb t) 4 = 0 ↔ 12 ≤ kind)
  simp only [← e.2.2, ← NX_def] at hN
  --> hN : NX (rn_out jb t) = N
  exact s ▸ ⟨sp_def _ ▸ e.2.1.1, x ▸ hN, (h.is l e.1 hN).eq e.2.1⟩

theorem Gives.product (hy : Gives t y) (hz : Gives t' z) (hj : j < stats) (a b : ℕ)
    (c : a < cols ∧ b < cols ∧ out j a = rn_out jb t ∧ out j (right + b) = rn_out jb t' ∧ (if 12 ≤ kind then chi else rank) = N) : home < 2 ∧
    ∀ s : Fin QM, ∑ x : Fin N, weight j a x s * y s x * (weight j (right + b) x s * z s x) = if s < NS home then product val j s a (right + b) else 0 := by
  obtain ⟨o, o', -⟩ := ok_pair.out ((ok_outs.out (ok_plan.out r.toPlanned.ok).2.2).2 j hj a c.1 b c.2.1)
  --> o : ok_out (out j a) = 1;  o' : ok_out (out j (right + b)) = 1
  simp only [Run.product, c] at o o' ⊢
  --> o : ok_out (rn_out jb t) = 1;  o' : ok_out (rn_out jb t') = 1
  --> ⊢ home < 2 ∧ ∀ (s : Fin QM), … = if ↑s < NS home then ∑ x ∈ range nx, ↑(weight j a x ↑s) * val (rn_out jb t) (↑s) x * (↑(weight j (right + b) x ↑s) * val (rn_out jb t') (↑s) x) else 0
  obtain ⟨l, rfl, e⟩ := hy.eq o c.2.2.2.2
  --> l : home < 2;  y z : Fin QM → Fin nx → ℝ
  --> c : a < cols ∧ b < cols ∧ out j a = rn_out jb t ∧ out j (right + b) = rn_out jb t' ∧ (if 12 ≤ kind then chi else rank) = nx
  --> e : ∀ (s : Fin QM) (x : Fin nx), y s x = if ↑s < NS home then val (rn_out jb t) ↑s ↑x else 0
  exact ⟨l, fun s => by split_ifs with h <;> simp [e, hz.eq o' c.2.2.2.2, h, sum_range]⟩

theorem Gives.norm (h : Gives j z) (hj : j < stats) (k : kind < 5) (hN : rank = N) (s : Fin QM) :
    ∑ x : Fin N, (weight j 0 x s * z s x) ^ 2 ≤ if s < NS home then Nu cb j s else 0 := by
  have e : right = 0 := right_def.trans (if_neg (by omega))
  have := (h.product h hj 0 0 (by simp [e, cols_def, out_def, k.ne, hN]; omega)).2 s
  --> this : ∑ x, ↑(weight j 0 ↑x ↑s) * z s x * (↑(weight j (right + 0) ↑x ↑s) * z s x) = if ↑s < NS home then Run.product val j (↑s) 0 (right + 0) else 0
  simp only [e, add_zero, ← sq] at this
  --> this : ∑ x, (↑(weight j 0 ↑x ↑s) * z s x) ^ 2 = if ↑s < NS home then Run.product val j (↑s) 0 0 else 0
  exact this.trans_le (by split_ifs with l; /-> l : ↑s < NS home  ⊢ Run.product val j (↑s) 0 0 ≤ Nu cb j ↑s -/ exacts [Nu_norm solves hj l k, le_rfl])

theorem home_eq (k : kind < 6) : home = W / 2 := by simp [home_def, k, ww_eq]

theorem probed (k : kind < 6) (f : Fin rank × Fin QM → ℝ) (a c) : (diagonal f * M * diagonal (before ∘ rowIn) * probe P.row 0 1 seed) a c = f a * (M *ᵥ (inp 0 ∘ rowIn)) a := by
  rw [mul_apply]
  --> ⊢ ∑ j, (diagonal f * M * diagonal (before ∘ rowIn)) a j * probe P.row 0 1 seed j c = f a * (M *ᵥ inp 0 ∘ rowIn) a
  simp [mulVec, dotProduct, Finset.mul_sum, mul_assoc, inp_eq, k, probe, noise, P, plan, rowIn]

theorem Gives.linear {z} (h : Gives j (cur z)) (hj : j < stats) (M) (e : z = M *ᵥ (inp 0 ∘ rowIn) ∧ M' = diagonal (after j 0) * M * diagonal (before ∘ rowIn))
    (k : kind < 5 ∧ ¬ (kind = 0 ∧ j = 1) := by omega) : linear M' P.row seed ≤ stat cb j := by
  rw [stat_def, if_neg k.1.ne, if_neg k.2, sum_home (by rw [home_eq] <;> omega), Row.linear, fro, Fintype.sum_prod_type_right]
  --> ⊢ ∑ y, ∑ x, ∑ b, (M' * probe P.row 0 1 seed) (x, y) b ^ 2 ≤ ∑ s, if ↑s < NS home then scale j ↑s ^ 2 * Nu cb j ↑s else 0
  gcongr with s
  --> s : Fin QM;  a✝ : s ∈ univ
  --> ⊢ ∑ x, ∑ b, (M' * probe P.row 0 1 seed) (x, s) b ^ 2 ≤ if ↑s < NS home then scale j ↑s ^ 2 * Nu cb j ↑s else 0
  grw [← mul_ite_zero, ← h.norm hj k.1 rfl]
  --> ⊢ … ≤ scale j ↑s ^ 2 * ∑ x, (↑(weight j 0 ↑x ↑s) * cur z s x) ^ 2
  simp only [e, probed (Nat.lt_succ_of_lt k.1)]
  --> ⊢ ∑ x, ∑ x_1, (after j 0 (x, s) * (M *ᵥ inp 0 ∘ rowIn) (x, s)) ^ 2 ≤ scale j ↑s ^ 2 * ∑ x, (↑(weight j 0 ↑x ↑s) * cur (M *ᵥ inp 0 ∘ rowIn) s x) ^ 2
  simp [after, cur, Finset.mul_sum, mul_pow, mul_assoc]

theorem bonded_eq (k : kind < 6) (e : ℕ) : bonded cb e = ∑ s : Fin QM, (fun y => if e = 0 then (P.p (turn W) s ^ 2 * y) ^ 2 else Nu cb 0 s * y) (∑ t, T.B W s t ^ (e + 1) * Nu cb (1 - e) t) := by
  have l (c o s : ℕ) (f f' : ℕ → ℝ) (ho : c < 2 ∧ 12 + 4 * c + W = o) (hs : s < NS (osp o)) (h : ∀ t < NS (isp o), f t = f' t) :
      ∑ k ∈ range (MK o), bonded.Co e c (row o s 0) k * f (Gat (gat o (group o s) + k)) = stage e o 0 f' s := sum_congr rfl fun k hk => by
    --> c o s : ℕ;  f f' : ℕ → ℝ;  ho : c < 2 ∧ 12 + 4 * c + ↑W = o;  hs : s < NS (osp o)
    --> h : ∀ t < NS (isp o), f t = f' t;  k : ℕ;  hk : k ∈ range (MK o)
    --> ⊢ bonded.Co e c (row o s 0) k * f (Gat (gat o (group o s) + k)) = coef o (row o s 0) k ^ (e + 1) * f' (gather o (group o s) k)
    obtain ⟨n, a, b, -⟩ := ok_op.out ((ok_ops.out (ok_data.out g.ok).2.2.2.2.2.1 o (by omega)).resolve_left (by omega))
    --> n : 0 < nl o;  a : 24 ≤ o ∨ ∀ s < NS (osp o), ok_group o s = 1
    --> b : ∀ s < NS (osp o), ∀ x < MX o, ∀ l < nl o, ok_own o s x l (AD (index o l (row o s x))) = 1
    obtain ⟨x, y, -⟩ := (ok_group.out (a.resolve_left (by omega) s hs)).2.2.2 k (mem_range.1 hk)
    --> x : Gat (gat o (group o s) + k) = gather o (group o s) k
    --> y : Gat (gat o (group o s) + k) < NS (isp o)
    rw [h _ y, x, bonded.Co_def, ww_eq, ho.2, if_pos ⟨(ok_own.out (b s hs 0 (by rw [MX_def, if_pos] <;> omega) 0 n)).1, mem_range.1 hk⟩]
  have o (w : Fin 4) : osp (16 + w) = w / 2 ∧ isp (16 + w) = osp (12 + w) := by fin_cases w <;> simp [osp_def, isp_def]
  simp only [bonded_def, home_eq k, NS_half, sum_pad, sum_B _ e 0, bonded.stage2_def, ww_eq, pw_eq]
  refine sum_congr rfl fun s _ => ?_
  --> s : Fin QM;  x✝ : s ∈ univ  ⊢ (long)
  by_cases h : s < nq (W / 2)
  --> h : ↑s < nq (↑W / 2)  ⊢ (long)
  · rw [if_pos h, if_pos h, l 1 _ _ _ _ (by omega) (by simpa [o]) fun t ht => ?_]
    --> t : ℕ;  ht : t < NS (isp (16 + ↑W))  ⊢ bonded.Mid e t = stage e (12 + ↑W) 0 (Nu cb (1 - e)) t
    rw [bonded.Mid_def, bonded.stage1_def, ww_eq, l 0 _ _ _ _ (by omega) ((o _).2 ▸ ht) fun _ _ => rfl]
  --> h : ¬↑s < nq (↑W / 2)  ⊢ (long)
  · simp [h]

theorem spread_le (k : kind = 5) : T.spread W ≤ stat cb 0 := by
  have e := (by decide : ∀ j < 32, rn_kind j = 5 → bar (dir j) = dir j) _ r.lt (kind_def ▸ k)
  --> e : bar W = W
  have l s (h : s.1 < nq (W / 2)) : fro (T.H W s s) ≤ Nu cb 0 s :=
    (Nu_spread (by rwa [home_eq (by omega), NS_half]) k).trans' (by simp [fro, Trial.H, e, T, blk, mul_apply, h, sum_range, ww_eq])
  simp only [stat_def, k, bonded_eq (k.trans_lt (by decide)), Trial.spread, reduceIte, one_ne_zero, Finset.mul_sum, mul_left_comm (Nu ..)]
  --> ⊢ ∑ s, ∑ t, T.B W s t ^ 2 * (fro (T.H W s s) * fro (T.H W t t)) ≤ ∑ x, ∑ x_1, T.B W x x_1 ^ (1 + 1) * (Nu cb 0 ↑x * Nu cb (1 - 1) ↑x_1)
  gcongr 2 with s _ t
  --> s : Fin QM;  a✝¹ : s ∈ univ;  t : Fin QM;  a✝ : t ∈ univ
  --> ⊢ T.B W s t ^ 2 * (fro (T.H W s s) * fro (T.H W t t)) ≤ T.B W s t ^ (1 + 1) * (Nu cb 0 ↑s * Nu cb (1 - 1) ↑t)
  by_cases h : s < nq (W / 2) ∧ t < nq (W / 2)
  --> h : ↑s < nq (↑W / 2) ∧ ↑t < nq (↑W / 2)
  · gcongr _ * ?_
    --> ⊢ fro (T.H W s s) * fro (T.H W t t) ≤ Nu cb 0 ↑s * Nu cb (1 - 1) ↑t
    exact mul_le_mul (l s h.1) (l t h.2) (fro_nonneg _) ((fro_nonneg _).trans (l s h.1))
  --> h : ¬(↑s < nq (↑W / 2) ∧ ↑t < nq (↑W / 2))
  · simp [T, e, h]

macro "weights" "[" ts:Lean.Parser.Tactic.simpLemma,* "]" : tactic => `(tactic| simp +unfoldPartialApp [$ts,*, after, before, scale_def, weight_def,
  factor_def, times_def, weighted_def, ww_eq, pw_eq, byRow, rowIn, Function.comp_def, mul_div_right_comm, Matrix.mul_assoc, mask_def, rn_mask, ← kind_def, ← ww_def])

theorem even_le (k : kind = 0) : linear (T.Nb P W) P.row seed ≤ stat cb 0 ∧ linear (T.Nf P W) P.row seed ≤ stat cb 2 ∧
    Row.bonded (fun s t => P.p (turn W) s ^ 2 * T.B W s t) (T.Nu P W) P.row seed ≤ stat cb 1 := by
  have := stats_def.trans (if_pos k)
  --> this : stats = 3
  refine ⟨(gives k 0 fun w => ((gR 0).U w).Q w).linear (by omega) (T.Q W * T.U W) (by weights [k, Trial.Nb]),
    (gives k 2 fun w => ((gR 0).U w).A (bar w)).linear (by omega) (T.A (bar W) * T.U W) (by weights [k, Trial.Nf, Trial.Nu]), ?_⟩
  --> ⊢ Row.bonded (fun s t => P.p (turn W) s ^ 2 * T.B W s t) (T.Nu P W) P.row seed ≤ stat cb 1
  have l := (gives k 1 fun w => (gR 0).U w).norm (by omega) (by omega) rfl
  --> l : ∀ (s : Fin QM), ∑ x, (↑(weight 1 0 ↑x ↑s) * cur (T.U W *ᵥ inp 0 ∘ rowIn) s x) ^ 2 ≤ if ↑s < NS home then Nu cb 1 ↑s else 0
  have k6 : kind < 6 := by omega
  have : T.Nu P W = diagonal 1 * T.U W * diagonal (before ∘ rowIn) := by weights [k, Trial.Nu]
  simp [stat_def, k, bonded_eq k6, Row.bonded, mul_assoc, ← Finset.mul_sum]
  --> ⊢ √(∑ x, (P.p (turn W) x ^ 2 * ∑ i, T.B W x i * fro (rows (T.Nu P W * probe P.row 0 1 seed) i)) ^ 2) ≤ √(∑ x, (P.p (turn W) x ^ 2 * ∑ x_1, T.B W x x_1 * Nu cb 1 ↑x_1) ^ 2)
  gcongr √(∑ s, (_ * ∑ t, ?_) ^ 2) with s _ t
  --> s : Fin QM;  a✝ : s ∈ univ
  --> ⊢ 0 ≤ P.p (turn W) s ^ 2 * ∑ t, T.B W s t * fro (rows (T.Nu P W * probe P.row 0 1 seed) t)
  · exact mul_nonneg (sq_nonneg _) (sum_nonneg fun t _ => mul_nonneg (valid.B_nonneg ..) (fro_nonneg _))
  --> s : Fin QM;  a✝¹ : s ∈ univ;  t : Fin QM;  a✝ : t ∈ univ
  --> ⊢ T.B W s t * fro (rows (T.Nu P W * probe P.row 0 1 seed) t) ≤ T.B W s t * Nu cb 1 ↑t
  refine (mul_le_mul_of_nonneg_left ((l t).trans' ?_) (valid.B_nonneg ..)).trans ?_
  --> ⊢ … ≤ ∑ x, (↑(weight 1 0 ↑x ↑t) * cur (T.U W *ᵥ inp 0 ∘ rowIn) t x) ^ 2
  · simp only [this, fro, rows, of_apply, probed k6]
    --> ⊢ ∑ x, ∑ x_1, (1 (x, t) * (T.U W *ᵥ inp 0 ∘ rowIn) (x, t)) ^ 2 ≤ …
    simp [weight_def, k, cur]
  --> ⊢ (T.B W s t * if ↑t < NS home then Nu cb 1 ↑t else 0) ≤ T.B W s t * Nu cb 1 ↑t
  · by_cases h : t < nq (W / 2) <;> simp [home_eq k6, h, T, (by decide : ∀ j < 32, rn_kind j = 0 → bar (dir j) = dir j) _ r.lt (kind_def ▸ k)]

theorem masks : (∀ w a, P.E w a = light (w / 2) a.1 a.2) ∧ (∀ a, P.D a = light 2 a.1 a.2) ∧ P.boost = rw_boost rn_i := ⟨fun _ _ => rfl, fun _ => rfl, rfl⟩

theorem odd_le (k : kind = 1) (h : 1 < stats) : linear (T.boosted P W) P.row seed ≤ stat cb 0 ∧ linear (diagonal (P.E W) * T.boosted P W) P.row seed ≤ stat cb 1 := by
  refine ⟨(gives k 0 fun w => (gR 0).V w).linear (by omega) (T.V W) ?_, (gives k 1 fun w => (gR 0).V w).linear h (T.V W) ?_⟩
  --> ⊢ T.V W *ᵥ inp 0 ∘ rowIn = T.V W *ᵥ inp 0 ∘ rowIn ∧ T.boosted P W = diagonal (after 0 0) * T.V W * diagonal (before ∘ rowIn)
  all_goals weights [k, Trial.boosted, Trial.Nr, masks]
  --> ⊢ diagonal (P.E W) * ((diagonal fun r => P.p (turn W) r.2) * (T.V W * diagonal fun i => P.p (bar (turn W)) i.2 * (1 + ↑(rw_boost rn_i) * ↑(light (↑W / 2) ↑i.1 ↑i.2)))) = (diagonal fun r => P.p (turn W) r.2 * ↑(light (↑W / 2) ↑r.1 ↑r.2)) * (T.V W * diagonal fun x => P.p (bar (turn W)) x.2 * (1 + ↑(rw_boost rn_i) * ↑(light (↑W / 2) ↑x.1 ↑x.2)))
  simp [← mul_assoc, masks, mul_comm]

theorem light_le (k : kind = 2) (h : 0 < stats) : linear (T.Ng P W) P.row seed ≤ stat cb 0 := by
  refine (gives k 0 fun w => ((gR 0).xT w).x w).linear h (T.x W * (T.x W)ᵀ) ⟨by simp, Matrix.ext fun a b => ?_⟩
  --> a b : Fin rank × Fin QM
  --> ⊢ T.Ng P W a b = (diagonal (after 0 0) * (T.x W * (T.x W)ᵀ) * diagonal (before ∘ rowIn)) a b
  simp only [Trial.Ng, Trial.masked, byRow, of_apply, mul_diagonal, diagonal_mul]
  --> ⊢ P.D a * (P.p (turn W) a.2 * (T.x W * (T.x W)ᵀ) a b * P.p (bar (turn W)) b.2) * P.D b = after 0 0 a * (T.x W * (T.x W)ᵀ) a b * (before ∘ rowIn) b
  weights [k, masks]
  --> ⊢ ↑(light 2 ↑a.1 ↑a.2) * … * ↑(light 2 ↑b.1 ↑b.2) = P.p (turn W) a.2 * ↑(light 2 ↑a.1 ↑a.2) * (T.x W * (T.x W)ᵀ) a b * (P.p (bar (turn W)) b.2 * ↑(light 2 ↑b.1 ↑b.2))
  ring

theorem Nl_le (k : kind = 4) (h : 0 < stats) : linear (T.Nl W) P.row seed ≤ stat cb 0 := (gives k 0 fun w => (gR 0).Nl w).linear h (T.Nl W) (by weights [k])

end

end BC.Run.Top
end

section -- BC.Top.Jobs
/-! A job passes a norm test, or estimates a trace. -/

namespace BC.Run.Top

noncomputable section

open Real Matrix Finset Numerics Row Plane Chance

scoped notation "BIG" => (1000000000000000000000000000000 : ℝ)

theorem of_lt {c : Prop} {α} [Preorder α] [Decidable c] {x y B : α} (e : x = if c then y else B) (h : x < B) : c ∧ x = y := by split_ifs at e <;> simp_all

theorem count_lt {f c : ℕ → ℕ} (h : ∀ p, f (p + 1) = f p + c p) {o p q : ℕ} (a : o ≤ p) (b : p < q) (e : c p = 1) : f p - f o < f q - f o := by
  have m : Monotone f := monotone_nat_of_le_succ (by simp [h])
  have := m a; have := h p ▸ m b
  --> this✝ : f o ≤ f p;  this : f p + c p ≤ f q
  omega

/-- On `Q`, `x` is within `e` of an estimate of `v` that uses the coins of part `i`. -/
def Near (Q : Set Draw) (m i : ℕ) (x : Draw → ℝ) (v e : ℝ) : Prop := ∃ F, Estimates m F v ∧ ∀ d ∈ Q, |F (part (part d i) 11) - x d| ≤ e

variable [Inst] [g : Good] [Work] {j : ℕ} {J : Type} [Fintype J] {v : ℝ}

local notation "W" => dir jb

theorem batch_eq [Drawn] [Batch] (h : Out bt < BIG) : ok_tape = 1 ∧ Out bt = if kind < 6 then report 0 else pooled 0 :=
  of_lt ((of_lt ((Out_def _).trans (ite_not ..).symm) h).2.trans batch_def) h

theorem mean [Drawn] (h : job jb < BIG) (c : jb < 32 ∧ kind < 6 ∧ j < stats) {y} (hy : ∀ [Batch] [Copy] [Running], y seed ≤ stat cb j) :
    Mean y fewest (limit j) (part (part rn_d rn_i) (rn_family jb)) := by
  obtain ⟨p, o⟩ := (of_lt job_def h).1
  --> p : ok_plan = 1;  o : ok_job = 1
  obtain ⟨f, l, o⟩ := ok_job.out o
  --> f : fewest ≤ nc * done;  l : ∀ p < done, Out p < 1000000000000000000000000000000
  --> o : if kind < 6 then (∀ p < done, Out p = ↑(whole (Out p))) ∧ ∀ j < stats, 0 < limit j ∧ ∑ p ∈ range done, whole (Out p) / rn_pow (21 * j) % 2097152 ≤ 1024 * (nc * done) else nb = nc * done ∧ ∑ s ∈ range (NS home), scale 0 s ^ 2 * (2 * Err 0 0 0 (scls home s)) ≤ rn_tol rn_i jb
  obtain ⟨w, t⟩ := (if_pos c.2.1).mp o
  --> w : ∀ p < done, Out p = ↑(whole (Out p))
  --> t : ∀ j < stats, 0 < limit j ∧ ∑ p ∈ range done, whole (Out p) / rn_pow (21 * j) % 2097152 ≤ 1024 * (nc * done)
  obtain ⟨t, s⟩ := t j c.2.2
  --> t : 0 < limit j;  s : ∑ p ∈ range done, whole (Out p) / rn_pow (21 * j) % 2097152 ≤ 1024 * (nc * done)
  refine ⟨nc * done, f, le_of_mul_le_mul_left (a := 1024) ?_ (by simp)⟩
  --> ⊢ 1024 * ∑ b ∈ range (nc * done), y (part … b) ≤ 1024 * (↑(nc * done) * limit j)
  grw [← mul_assoc, ← Nat.cast_ofNat, ← Nat.cast_mul, ← s, Nat.cast_sum, Finset.sum_mul, Low.sum_blocks, Finset.mul_sum]
  --> ⊢ ∑ i ∈ range done, ↑1024 * ∑ c ∈ range nc, y (part … (nc * i + c)) ≤ ∑ i ∈ range done, ↑(whole (Out i) / rn_pow (21 * j) % 2097152) * limit j
  gcongr 1 with b hb
  --> b : ℕ;  hb : b ∈ range done
  --> ⊢ ↑1024 * ∑ c ∈ range nc, y (part … (nc * b + c)) ≤ ↑(whole (Out b) / rn_pow (21 * j) % 2097152) * limit j
  let _ : Batch := ⟨b⟩
  rw [mem_range] at hb
  --> hb : b < done
  obtain ⟨t, e⟩ := batch_eq (l b hb)
  --> t : ok_tape = 1;  e : Out bt = if kind < 6 then report 0 else pooled 0
  obtain ⟨o, e⟩ := of_lt ((e.trans (if_pos c.2.1)).trans (report_def 0)) (l b hb)
  --> o : report.ok_report = 1;  e : Out bt = ↑report.code
  grw [Nat.cast_injective ((w b hb).symm.trans e), ← report.ok_report.out o j c.2.2, pooled_def, Nat.cast_ofNat]
  --> ⊢ 1024 * … ≤ 1024 * ∑ b ∈ range nc, stat b j
  gcongr with a ha
  --> a : ℕ;  ha : a ∈ range nc  ⊢ y (part (part (part rn_d rn_i) (rn_family jb)) (nc * b + a)) ≤ stat a j
  let _ : Copy := ⟨a⟩
  have : Running := {ok := p, taped := ⟨t⟩, copied := ⟨mem_range.1 ha⟩, lt := c.1}
  exact stem_def ▸ hy

def Traced (v : ℝ) : Prop := Near {d | @job ⟨d⟩ _ jb < BIG} (fr_m (rn_test rn_i (rn_v jb))) (if rn_v jb = 0 then cp_ni else rn_i)
  (fun d => @job ⟨d⟩ _ jb) v (rn_runs rn_i jb * rn_tol rn_i jb)

theorem dealt_lt (x s) : dealt jb x s < nb ↔ (kind < 8 → starts mask x s = 1) := by
  have := Nat.mod_lt (place jb x s) (show 0 < rn_runs rn_i jb from Nat.succ_pos _)
  --> this : place jb x s % rn_runs rn_i jb < rn_runs rn_i jb
  rw [dealt_def, nb_def, kind_def, mask_def, starts_def]
  --> ⊢ (if rn_kind jb < 8 ∧ (if x < heavy (rn_mask jb) s ∧ 0 < copies (rn_mask jb) s then 1 else 0) = 0 then rn_runs rn_i jb else place jb x s % rn_runs rn_i jb) < rn_runs rn_i jb ↔ rn_kind jb < 8 → (if x < heavy (rn_mask jb) s ∧ 0 < copies (rn_mask jb) s then 1 else 0) = 1
  grind only

theorem place_lt (k : kind < 8) (a : Fin rank × Fin QM) (h : dealt jb a.1 a.2 < nb) {x s} (l : a.2 + QM * a.1 < s + QM * x) : place jb a.1 a.2 < place jb x s := by
  simp only [place_def, ← kind_def, ← mask_def, k, reduceIte]
  --> ⊢ Pos (↑a.2 + QM * (↑a.1 + rank * mask)) - Pos (QM * (rank * mask)) < Pos (s + QM * (x + rank * mask)) - Pos (QM * (rank * mask))
  refine count_lt (fun p => (Pos_def _).trans (if_neg p.succ_ne_zero)) (by nlinarith) (by linarith) ?_
  --> ⊢ starts ((↑a.2 + QM * (↑a.1 + rank * mask) + 1 - 1) / QM / rank) ((↑a.2 + QM * (↑a.1 + rank * mask) + 1 - 1) / QM % rank) ((↑a.2 + QM * (↑a.1 + rank * mask) + 1 - 1) % QM) = 1
  simp [Nat.add_mul_div_left, a.1.pos, a.2.pos, Nat.div_eq_of_lt, Nat.mod_eq_of_lt, (dealt_lt ..).1 h k]

variable (hj : jb < 32) (need : rn_needed rn_i jb ≠ 0)
include hj need

theorem traced {N} (k : 6 ≤ kind ∧ (if 12 ≤ kind then chi else rank) = N) (e : J → ℕ × ℕ) (L R : Matrix (Fin N × Fin QM) J ℝ)
    (h : ∀ [Drawn] [Batch] [Copy] [Running], ∃ y z, Gives 0 (cur y) ∧ Gives 1 (cur z) ∧ y = L *ᵥ (inp 1 ∘ e) ∧ z = R *ᵥ (inp 0 ∘ e))
    (fit : ∀ a, dealt jb (e a).1 (e a).2 < nb → place jb (e a).1 (e a).2 < place jb (if kind < 9 then rank else chi) 0 ∧
      ∀ b, dealt jb (e b).1 (e b).2 < nb → place jb (e a).1 (e a).2 = place jb (e b).1 (e b).2 → a ≠ b → ∀ c, L c a = 0 ∨ R c b = 0)
    (hv : v = ∑ b, if dealt jb (e b).1 (e b).2 < nb then ∑ c, after 0 0 c * L c b * before (e b) * (after 0 1 c * R c b * before (e b) * times 0 (e b).2) else 0) : Traced v := by
  obtain ⟨k, hN⟩ := k
  --> k : 6 ≤ kind;  hN : (if 12 ≤ kind then chi else rank) = N
  let wrap a (L : Matrix (Fin N × _) J ℝ) := of fun c b => after 0 a c * L c b * before (e b) * times (1 - a) (e b).2
  replace hv : v = ∑ b, if dealt jb (e b).1 (e b).2 < nb then ((wrap 0 L)ᵀ * wrap 1 R) b b else 0 := by simp [hv, wrap, mul_apply, times_def 1]
  have c := (by decide : ∀ j < 32, 6 ≤ rn_kind j → ¬ j < 10 ∧ rn_v j < 5) _ hj (kind_def ▸ k)
  --> c : ¬jb < 10 ∧ rn_v jb < 5
  have l := ((ok_places.out (ok_data.out g.ok).2.2.1 _ hj).resolve_left c.1).resolve_left need
  --> l : place jb (if rn_kind jb < 9 then rank else chi) 0 ≤ rn_runs rn_i jb * fr_m (rn_test rn_i (rn_v jb))
  rw [← kind_def, ← nb_def] at l
  --> l : place jb (if kind < 9 then rank else chi) 0 ≤ nb * fr_m (rn_test rn_i (rn_v jb))
  replace l a h := Nat.div_lt_of_lt_mul ((fit a h).1.trans_le l)
  --> l : ∀ (a : J), dealt jb (e a).1 (e a).2 < nb → place jb (e a).1 (e a).2 / nb < fr_m (rn_test rn_i (rn_v jb))
  refine hv ▸ ⟨_, Estimates.trace ((wrap 0 L)ᵀ * wrap 1 R) l fun a b ha eb es n => sum_eq_zero fun c _ => ?_, fun d hd => ?_⟩
  --> a b : J;  ha : dealt jb (e a).1 (e a).2 < nb
  --> eb : dealt jb (e a).1 (e a).2 = dealt jb (e b).1 (e b).2
  --> es : place jb (e a).1 (e a).2 / nb = place jb (e b).1 (e b).2 / nb;  n : a ≠ b;  c : Fin N × Fin QM
  --> x✝ : c ∈ univ  ⊢ (fun j => (wrap 0 L)ᵀ a j) c * (fun j => wrap 1 R j b) c = 0
  · have m {x s} (h : dealt jb x s < nb) := (of_lt (nb_def ▸ (dealt_def ..).trans (ite_not ..).symm) h).2
    --> m : ∀ {x s : ℕ}, dealt jb x s < nb → dealt jb x s = place jb x s % nb
    obtain z | z := (fit a ha).2 b (eb ▸ ha) (Nat.ext_div_mod es (by rw [← m ha, eb, m (eb ▸ ha)])) n c <;> simp [wrap, z]
  --> d : Draw;  hd : d ∈ {d | job jb < 1000000000000000000000000000000}
  --> ⊢ |ip (deal nb (fun b => dealt jb (e b).1 (e b).2) (fun j => place jb (e j).1 (e j).2 / nb) 1 (part (part d (if rn_v jb = 0 then cp_ni else rn_i)) 11)) ((wrap 0 L)ᵀ * wrap 1 R * deal nb (fun b => dealt jb (e b).1 (e b).2) (fun j => place jb (e j).1 (e j).2 / nb) 0 (part (part d (if rn_v jb = 0 then cp_ni else rn_i)) 11)) - (fun d => job jb) d| ≤ ↑(rn_runs rn_i jb) * rn_tol rn_i jb
  let _ : Drawn := ⟨d⟩
  obtain ⟨⟨p, o⟩, e⟩ := of_lt job_def hd
  --> h : ∀ [inst : Drawn] [inst_1 : Batch] [inst_2 : Copy] [Running], ∃ y z, Gives 0 (cur y) ∧ Gives 1 (cur z) ∧ y = L *ᵥ inp 1 ∘ e✝ ∧ z = R *ᵥ inp 0 ∘ e✝
  --> fit : ∀ (a : J), dealt jb (e✝ a).1 (e✝ a).2 < nb → place jb (e✝ a).1 (e✝ a).2 < … ∧ ∀ (b : J), dealt jb (e✝ b).1 (e✝ b).2 < nb → place jb (e✝ a).1 (e✝ a).2 = place jb (e✝ b).1 (e✝ b).2 → …
  --> hv : v = ∑ b, if dealt jb (e✝ b).1 (e✝ b).2 < nb then ((wrap 0 L)ᵀ * wrap 1 R) b b else 0
  --> l : ∀ (a : J), dealt jb (e✝ a).1 (e✝ a).2 < nb → place jb (e✝ a).1 (e✝ a).2 / nb < fr_m (rn_test rn_i (rn_v jb))
  --> e : job jb = if kind < 6 then 0 else ∑ p ∈ range done, Out p;  p : ok_plan = 1;  o : ok_job = 1
  --> ⊢ |ip (deal nb (fun b => dealt jb (e✝ b).1 (e✝ b).2) (fun j => place jb (e✝ j).1 (e✝ j).2 / nb) 1 …) ((wrap 0 L)ᵀ * wrap 1 R * deal nb (fun b => dealt jb (e✝ b).1 (e✝ b).2) (fun j => place jb (e✝ j).1 (e✝ j).2 / nb) 0 …) - (fun d => job jb) d| ≤ ↑(rn_runs rn_i jb) * rn_tol rn_i jb
  obtain ⟨-, b, t⟩ := ok_job.out o
  --> b : ∀ p < done, Out p < 1000000000000000000000000000000
  --> t : if kind < 6 then (∀ p < done, Out p = ↑(whole (Out p))) ∧ ∀ j < stats, 0 < limit j ∧ ∑ p ∈ range done, whole (Out p) / rn_pow (21 * j) % 2097152 ≤ 1024 * (nc * done) else nb = nc * done ∧ ∑ s ∈ range (NS home), scale 0 s ^ 2 * (2 * Err 0 0 0 (scls home s)) ≤ rn_tol rn_i jb
  rw [if_neg (by omega)] at e t
  --> e : job jb = ∑ p ∈ range done, Out p
  --> t : nb = nc * done ∧ ∑ s ∈ range (NS home), scale 0 s ^ 2 * (2 * Err 0 0 0 (scls home s)) ≤ rn_tol rn_i jb
  obtain ⟨f, t⟩ := t
  --> f : nb = nc * done
  --> t : ∑ s ∈ range (NS home), scale 0 s ^ 2 * (2 * Err 0 0 0 (scls home s)) ≤ rn_tol rn_i jb
  replace b n h := @batch_eq _ _ _ _ ⟨n⟩ (b n h)
  --> b : ∀ n < done, ok_tape = 1 ∧ Out bt = if kind < 6 then report 0 else pooled 0
  replace e : job jb = ∑ n ∈ range nb, @stat _ _ _ ⟨n / nc⟩ (n % nc) 0 := by
    rw [e, f, Low.sum_blocks]
    --> ⊢ ∑ p ∈ range done, Out p = ∑ b ∈ range done, ∑ c ∈ range nc, stat ((nc * b + c) % nc) 0
    refine Low.sum_eq fun n h => (b n h).2.trans ?_
    --> n : ℕ;  h : n < done
    --> ⊢ (if kind < 6 then report 0 else pooled 0) = ∑ c ∈ range nc, stat ((nc * n + c) % nc) 0
    rw [if_neg (by omega), @pooled_def _ _ _ ⟨n⟩]
    --> ⊢ ∑ b ∈ range nc, stat b 0 = ∑ c ∈ range nc, stat ((nc * n + c) % nc) 0
    exact Low.sum_eq fun _ h => by rw [(Low.unpack h n).1, (Low.unpack h n).2]
  --> e : job jb = ∑ n ∈ range nb, stat (n % nc) 0
  beta_reduce
  --> ⊢ |… - job jb| ≤ ↑(rn_runs rn_i jb) * rn_tol rn_i jb
  grw [e, Matrix.mul_assoc, ip_mul_left, transpose_transpose, ip, sum_comm, sum_range, ← sum_sub_distrib, abs_sum_le_sum_abs, ← nb_def, ← nsmul_eq_mul, ← Fin.sum_const, ← t]
  --> ⊢ ∑ i, |∑ x, (wrap 0 L * deal nb … … 1 …) x i * (wrap 1 R * …) x i - stat (↑i % nc) 0| ≤ ∑ _i, ∑ s ∈ range (NS home), scale 0 s ^ 2 * (2 * Err 0 0 0 (scls home s))
  gcongr with n
  --> n : Fin nb;  a✝ : n ∈ univ  ⊢ |∑ x, … x n * … x n - stat (↑n % nc) 0| ≤ …
  let _ : Batch := ⟨n / nc⟩
  let _ : Copy := ⟨n % nc⟩
  have : Running := {ok := p, taped := ⟨(b _ (Nat.div_lt_of_lt_mul (n.2.trans_eq f))).1⟩, copied := ⟨Nat.mod_lt _ (by simp [nc_def])⟩, lt := hj}
  have o : stat (n % nc) 0 = _ := stat_def 0
  --> o : stat (↑n % nc) 0 = if kind = 5 then bonded cb 1 else if kind = 0 ∧ 0 = 1 then √(bonded cb 0) else ∑ s ∈ range (NS home), scale 0 s ^ 2 * Nu cb 0 s
  obtain ⟨_, _, y, z, rfl, rfl⟩ := h
  --> y : Gives 0 (cur (L *ᵥ inp 1 ∘ e✝));  z : Gives 1 (cur (R *ᵥ inp 0 ∘ e✝))
  have r : right = 1 ∧ cols = 1 ∧ stats = 1 := by grind only [right_def, cols_def, stats_def]
  obtain ⟨s, p⟩ := y.product (j := 0) z (by omega) 0 0 (by simp [r, out_def, hN])
  --> s : home < 2
  --> p : ∀ (s : Fin QM), ∑ x, ↑(weight 0 0 ↑x ↑s) * cur (L *ᵥ inp 1 ∘ e✝) s x * (↑(weight 0 (right + 0) ↑x ↑s) * cur (R *ᵥ inp 0 ∘ e✝) s x) = if ↑s < NS home then product val 0 (↑s) 0 (right + 0) else 0
  simp (disch := omega) only [if_neg] at o
  --> o : stat (↑n % nc) 0 = ∑ s ∈ range (NS home), scale 0 s ^ 2 * Nu cb 0 s
  grw [← sum_le_sum fun s hs => mul_le_mul_of_nonneg_left (Nu_trace solves (mem_range.1 hs) k) (sq_nonneg (scale 0 s))]
  --> ⊢ … ≤ ∑ i ∈ range (NS home), scale 0 i ^ 2 * |product val 0 i 0 1 - Nu cb 0 i|
  simp only [← show ∀ a b : ℝ, |a ^ 2 * b| = a ^ 2 * |b| by simp, mul_sub]
  --> ⊢ … ≤ ∑ x ∈ range (NS home), |scale 0 x ^ 2 * product val 0 x 0 1 - scale 0 x ^ 2 * Nu cb 0 x|
  grw [← abs_sum_le_sum_abs, sum_sub_distrib, ← o, sum_home s, Fintype.sum_prod_type_right]
  --> ⊢ |∑ y, ∑ x, … (x, y) n * … (x, y) n - stat (↑n % nc) 0| ≤ |(∑ s, if ↑s < NS home then scale 0 ↑s ^ 2 * product val 0 (↑s) 0 1 else 0) - stat (↑n % nc) 0|
  refine le_of_eq (congrArg (|· - _|) (sum_congr rfl fun s _ => ?_))
  --> s : Fin QM;  x✝ : s ∈ univ  ⊢ ∑ x, … (x, s) n * … (x, s) n = …
  rw [r.1] at p
  --> p : ∀ (s : Fin QM), ∑ x, … * (↑(weight 0 (1 + 0) ↑x ↑s) * cur (R *ᵥ inp 0 ∘ e✝) s x) = if ↑s < NS home then product val 0 (↑s) 0 (1 + 0) else 0
  rw [← mul_ite_zero, ← p, Finset.mul_sum]
  --> ⊢ … = ∑ i, scale 0 ↑s ^ 2 * (↑(weight 0 0 ↑i ↑s) * cur (L *ᵥ inp 1 ∘ e✝) s i * (↑(weight 0 (1 + 0) ↑i ↑s) * cur (R *ᵥ inp 0 ∘ e✝) s i))
  refine sum_congr rfl fun x _ => ?_
  --> x : Fin N;  x✝ : x ∈ univ
  --> ⊢ … = scale 0 ↑s ^ 2 * (↑(weight 0 0 ↑x ↑s) * cur (L *ᵥ inp 1 ∘ e✝) s x * (↑(weight 0 (1 + 0) ↑x ↑s) * cur (R *ᵥ inp 0 ∘ e✝) s x))
  rw [sq, mul_mul_mul_comm]
  --> ⊢ … = scale 0 ↑s * (↑(weight 0 0 ↑x ↑s) * cur (L *ᵥ inp 1 ∘ e✝) s x) * (scale 0 ↑s * …)
  have coins {p o} (h : p < fr_m (rn_test rn_i (rn_v jb))) (ho : o < 2) :=
    (Coin_def (min (rn_v jb) 1) (2 * p + o)).trans (if_pos (sum_pos_iff.2 ⟨_, mem_range.2 c.2, by rw [show _ * rn_v jb = rn_v jb by cases rn_v jb <;> simp]; /-> p o : ℕ;  h : p < fr_m (rn_test rn_i (rn_v jb));  ho : o < 2  ⊢ 0 < 2 * fr_m (rn_test rn_i (rn_v jb)) - (2 * p + o) -/ omega⟩))
  --> coins : ∀ {p o : ℕ}, p < fr_m (rn_test rn_i (rn_v jb)) → o < 2 → Coin (min (rn_v jb) 1) (2 * p + o) = rw_coin (part (part rn_d (if min (rn_v jb) 1 = 0 then cp_ni else rn_i)) 11) (2 * p + o)
  congr 1
  --> ⊢ (wrap 0 L * deal nb (fun b => dealt jb (e✝ b).1 (e✝ b).2) (fun j => place jb (e✝ j).1 (e✝ j).2 / nb) 1 (part (part d (if rn_v jb = 0 then cp_ni else rn_i)) 11)) (x, s) n = scale 0 ↑s * (↑(weight 0 0 ↑x ↑s) * cur (L *ᵥ inp 1 ∘ e✝) s x)
  all_goals
    simp only [mul_apply, cur, mulVec, dotProduct, Finset.mul_sum, Function.comp, inp_eq, show nc * bt + cb = n from Nat.div_add_mod .., k.not_gt, reduceIte, wrap, after, deal, of_apply, mul_assoc, mul_ite_zero _ (times _ _ : ℝ)]
    congr! 6 with b _ h
    rw [coins (l b (h ▸ n.2)) (by decide)]
    simp; exact .inl rfl

theorem traced_cols {N} (k : 9 ≤ kind ∧ (if 12 ≤ kind then chi else rank) = N) (L R : Matrix (Fin N × Fin QM) (Fin chi) ℝ) (hv : v = if kind = 13 then ∑ s, ip (P.p (turn W) s ^ 2 • rows L s) (P.p (turn W) s ^ 2 • rows R s) else ip L R)
    (h : ∀ [Drawn] [Batch] [Copy] [Running], ∃ y z, Gives 0 (cur y) ∧ Gives 1 (cur z) ∧ y = L *ᵥ (inp 1 ∘ colIn) ∧ z = R *ᵥ (inp 0 ∘ colIn)) : Traced v := by
  refine traced hj need (k.imp_left (by omega)) colIn L R h ?_ (hv.trans ?_)
  --> ⊢ ∀ (a : Fin chi), dealt jb (colIn a).1 (colIn a).2 < nb → place jb (colIn a).1 (colIn a).2 < place jb (if kind < 9 then rank else chi) 0 ∧ ∀ (b : Fin chi), dealt jb (colIn b).1 (colIn b).2 < nb → place jb (colIn a).1 (colIn a).2 = place jb (colIn b).1 (colIn b).2 → a ≠ b → ∀ (c : Fin N × Fin QM), L c a = 0 ∨ R c b = 0
  all_goals simp (disch := omega) only [place_def, ← kind_def, after, before, times_def, scale_def, factor_def, weight_def, weighted_def, if_neg, dealt_lt, if_pos]
  --> ⊢ ∀ (a : Fin chi), (kind < 8 → starts mask (colIn a).1 (colIn a).2 = 1) → (colIn a).1 < chi ∧ ∀ (b : Fin chi), (kind < 8 → starts mask (colIn b).1 (colIn b).2 = 1) → (colIn a).1 = (colIn b).1 → …
  · simp +contextual [colIn, Fin.val_inj]
  rw [sum_comm]
  split_ifs <;> simp [ip, Fintype.sum_prod_type_right, rows, ww_def, w_eq _ hj, pw_eq]

theorem traced_heavy (k : kind = 6 ∨ kind = 7) (L R : Matrix (Fin rank × Fin QM) (Fin rank × Fin QM) ℝ)
    (hv : v = Function.onFun (fun L R => Trial.heavy (lights mask) L (R * diagonal fun a => (copies mask a.2.1 : ℝ)))
      (byRow (fun s : Fin QM => scale 0 s) * · * diagonal (before ∘ rowIn)) L R)
    (h : ∀ [Drawn] [Batch] [Copy] [Running], ∃ y z, Gives 0 (cur y) ∧ Gives 1 (cur z) ∧ y = L *ᵥ (inp 1 ∘ rowIn) ∧ z = R *ᵥ (inp 0 ∘ rowIn)) : Traced v := by
  have l := @place_lt _ _ _ (by omega)
  --> l : ∀ (a : Fin rank × Fin QM), dealt jb ↑a.1 ↑a.2 < nb → ∀ {x s : ℕ}, ↑a.2 + QM * ↑a.1 < s + QM * x → place jb ↑a.1 ↑a.2 < place jb x s
  refine traced hj need ⟨by omega, if_neg (by omega)⟩ rowIn L R h (fun a ha => ⟨l a ha ?_, fun b hb e n => ?_⟩) (hv.trans (sum_congr rfl fun b _ => ?_))
  --> a : Fin rank × Fin QM;  ha : dealt jb (rowIn a).1 (rowIn a).2 < nb
  --> ⊢ ↑a.2 + QM * ↑a.1 < 0 + QM * if kind < 9 then rank else chi
  · rw [if_pos (by omega), mul_comm _ rank, zero_add]
    --> ⊢ ↑a.2 + QM * ↑a.1 < rank * QM
    exact (finProdFinEquiv a).2
  --> a : Fin rank × Fin QM;  ha : dealt jb (rowIn a).1 (rowIn a).2 < nb;  b : Fin rank × Fin QM
  --> hb : dealt jb (rowIn b).1 (rowIn b).2 < nb
  --> e : place jb (rowIn a).1 (rowIn a).2 = place jb (rowIn b).1 (rowIn b).2;  n : a ≠ b
  --> ⊢ ∀ (c : Fin rank × Fin QM), L c a = 0 ∨ R c b = 0
  · exact (P.row.injective.ne n).lt_or_gt.elim (l a ha · |>.ne e |>.elim) (l b hb · |>.ne' e |>.elim)
  --> b : Fin rank × Fin QM;  x✝ : b ∈ univ
  --> ⊢ (1 - lights mask b) * ∑ a, (fun x => (byRow fun s => scale 0 ↑s) * x * diagonal (before ∘ rowIn)) L a b * ((1 + lights mask a) * ((fun x => (byRow fun s => scale 0 ↑s) * x * diagonal (before ∘ rowIn)) R * diagonal fun a => ↑(copies mask ↑a.2)) a b) = if dealt jb (rowIn b).1 (rowIn b).2 < nb then ∑ c, after 0 0 c * L c b * before (rowIn b) * (after 0 1 c * R c b * before (rowIn b) * ↑(times 0 (rowIn b).2)) else 0
  · obtain k | k := k <;> by_cases c : b.1 < heavy mask b.2 <;> by_cases z : copies mask b.2 = 0 <;>
      simp [dealt_lt, starts_def, times_def, Nat.pos_iff_ne_zero, z, k, lights, light_def _ b.1, c, rowIn, after, weight_def, byRow]
    --> k : kind = 6;  c : ↑b.1 < heavy mask ↑b.2;  z : ¬copies mask ↑b.2 = 0
    --> ⊢ ∑ x, scale 0 ↑x.2 * L x b * before (↑b.1, ↑b.2) * ((1 + ↑(light mask ↑x.1 ↑x.2)) * (scale 0 ↑x.2 * R x b * before (↑b.1, ↑b.2) * ↑(copies mask ↑b.2))) = ∑ x, scale 0 ↑x.2 * L x b * before (↑b.1, ↑b.2) * (scale 0 ↑x.2 * (1 + ↑(light mask ↑x.1 ↑x.2)) * R x b * before (↑b.1, ↑b.2) * ↑(copies mask ↑b.2))
    all_goals exact sum_congr rfl fun _ _ => by ring

/-- What a job estimates. -/
def term (κ : ℕ) (w : Fin 4) : ℝ := match κ with
  | 6 => Trial.heavy P.D (T.V w) (T.A w * T.Q (turn w))
  | 7 => T.gram P w
  | 8 => T.site w
  | 9 => T.bond w
  | 10 => T.head 1 - T.bond 1
  | 11 => T.head 3 - T.cross
  | 12 => fro (stack (T.Nd P w T.F))
  | _ => fro (stack (T.Nd P w (T.Ybar P)))

theorem traced_term (l : 6 ≤ kind) : Traced (term kind W) := by
  obtain ⟨_, even⟩ := kind_def ▸ (by decide : ∀ j < 32, rn_kind j < 14 ∧ (12 ≤ rn_kind j → (dir j).1 % 2 = 0)) _ hj
  --> left✝ : kind < 14;  even : 12 ≤ kind → ↑W % 2 = 0
  have odd := kind_def ▸ (by decide : ∀ j < 32, rn_kind j / 2 = 3 → dir j = 1 ∨ dir j = 3) _ hj
  --> odd : kind / 2 = 3 → W = 1 ∨ W = 3
  have ip_eq (L R : Matrix (Fin rank × Fin QM) (Fin chi) ℝ) : ip L R = (Lᵀ * R).trace := sum_comm
  have bond w : T.bond w = ip (T.A w * T.x (turn w)) (T.Q w * T.x (turn (bar w))) := by
    rw [valid.bond_eq, ip_mul_right, ip_comm, Matrix.mul_assoc, ip_mul_left, valid.A_transpose, turn_turn, transpose_transpose]
  interval_cases k : kind
  --> k : kind = 6;  l : 6 ≤ 6;  left✝ : 6 < 14;  even : 12 ≤ 6 → ↑W % 2 = 0
  --> odd : 6 / 2 = 3 → W = 1 ∨ W = 3  ⊢ Traced (term 6 W)
  · refine traced_heavy hj need (.inl k) (T.V W) (T.A W * T.Q (turn W)) ?_
      ⟨_, _, gives k 0 fun w => (gR 1).V w, gives k 1 fun w => ((gR 0).Q (turn w)).A w, by simp⟩
    --> ⊢ term 6 W = Function.onFun (fun L R => Trial.heavy (lights mask) L (R * diagonal fun a => ↑(copies mask ↑a.2))) (fun x => (byRow fun s => scale 0 ↑s) * x * diagonal (before ∘ rowIn)) (T.V W) (T.A W * T.Q (turn W))
    refine ((heavy_mate W (odd rfl)).1 (by grind only [rn_needed, w_eq, kind_def])).trans ?_
    --> ⊢ Trial.heavy (lights 2) (T.V W) (T.A W * T.Q (turn W) * diagonal fun a => ↑(copies 2 ↑a.2)) = …
    weights [k, Function.onFun]
  --> k : kind = 7;  l : 6 ≤ 7;  left✝ : 7 < 14;  even : 12 ≤ 7 → ↑W % 2 = 0
  --> odd : 7 / 2 = 3 → W = 1 ∨ W = 3  ⊢ Traced (term 7 W)
  · refine traced_heavy hj need (.inr k) (T.V W) (T.V W) ?_ ⟨_, _, gives k 0 fun w => (gR 1).V w, gives k 1 fun w => (gR 0).V w, rfl, rfl⟩
    --> ⊢ term 7 W = Function.onFun (fun L R => Trial.heavy (lights mask) L (R * diagonal fun a => ↑(copies mask ↑a.2))) (fun x => (byRow fun s => scale 0 ↑s) * x * diagonal (before ∘ rowIn)) (T.V W) (T.V W)
    refine (heavy_mate W (odd rfl)).2.trans ?_
    --> ⊢ Trial.heavy (lights (↑W / 2)) (T.Nr P W) (T.Nr P W * diagonal fun a => ↑(copies (↑W / 2) ↑a.2)) = …
    weights [k, Trial.Nr, Function.onFun]
    simp only [ww_def, w_eq _ hj, pw_eq]
  --> k : kind = 8;  l : 6 ≤ 8;  left✝ : 8 < 14;  even : 12 ≤ 8 → ↑W % 2 = 0
  --> odd : 8 / 2 = 3 → W = 1 ∨ W = 3  ⊢ Traced (term 8 W)
  · refine traced hj need ⟨by omega, if_neg (by omega)⟩ rowIn (T.A W * T.A (turn W)) (T.A W * T.A (turn W))
      ⟨_, _, gives k 0 fun w => ((gR 1).A (turn w)).A w, gives k 1 fun w => ((gR 0).A (turn w)).A w, by simp⟩ ?_ ?_
    --> ⊢ ∀ (a : Fin rank × Fin QM), dealt jb (rowIn a).1 (rowIn a).2 < nb → place jb (rowIn a).1 (rowIn a).2 < place jb (if kind < 9 then rank else chi) 0 ∧ ∀ (b : Fin rank × Fin QM), dealt jb (rowIn b).1 (rowIn b).2 < nb → place jb (rowIn a).1 (rowIn a).2 = place jb (rowIn b).1 (rowIn b).2 → a ≠ b → ∀ (c : Fin rank × Fin QM), (T.A W * T.A (turn W)) c a = 0 ∨ (T.A W * T.A (turn W)) c b = 0
    · simp only [place_def, ← kind_def, k, rowIn, Trial.A, ← blockDiagonal_mul, blockDiagonal_apply]
      grind
    --> ⊢ term 8 W = ∑ b, if dealt jb (rowIn b).1 (rowIn b).2 < nb then ∑ c, after 0 0 c * (T.A W * T.A (turn W)) c b * before (rowIn b) * (after 0 1 c * (T.A W * T.A (turn W)) c b * before (rowIn b) * ↑(times 0 (rowIn b).2)) else 0
    · weights [k, dealt_lt, term, Trial.site, fro_eq, valid.A_transpose]; /-> ⊢ ip (T.A W * T.A (turn W)) (T.A W * T.A (turn W)) = ∑ x, ∑ x_1, (T.A W * T.A (turn W)) x_1 x * (T.A W * T.A (turn W)) x_1 x -/ exact sum_comm
  --> k : kind = 9;  l : 6 ≤ 9;  left✝ : 9 < 14;  even : 12 ≤ 9 → ↑W % 2 = 0
  --> odd : 9 / 2 = 3 → W = 1 ∨ W = 3  ⊢ Traced (term 9 W)
  · exact traced_cols hj need ⟨k.ge, if_neg (by omega)⟩ _ _ ((bond _).trans (if_neg (by omega)).symm)
      ⟨_, _, gives k 0 fun w => ((gC 1).x (turn w)).A w, gives k 1 fun w => ((gC 0).x (turn (bar w))).Q w, by simp⟩
  --> k : kind = 10;  l : 6 ≤ 10;  left✝ : 10 < 14;  even : 12 ≤ 10 → ↑W % 2 = 0
  --> odd : 10 / 2 = 3 → W = 1 ∨ W = 3  ⊢ Traced (term 10 W)
  · refine traced_cols hj need ⟨by omega, if_neg (by omega)⟩ (T.Q 3 * T.x 0) (T.A 3 * (T.Q 2 * T.x 3 * T.cinv 2 - T.x 2)) ?_
      ⟨_, _, gives k 0 fun _ => ((gC 1).x 0).Q 3, gives k 1 fun _ => (((((gC 0).inv 2).x 3).Q 2).sub ((gC 0).x 2)).A 3, by algebra [Trial.cinv]⟩
    --> ⊢ term 10 W = if kind = 13 then ∑ s, ip (P.p (turn W) s ^ 2 • rows (T.Q 3 * T.x 0) s) (P.p (turn W) s ^ 2 • rows (T.A 3 * (T.Q 2 * T.x 3 * T.cinv 2 - T.x 2)) s) else ip (T.Q 3 * T.x 0) (T.A 3 * (T.Q 2 * T.x 3 * T.cinv 2 - T.x 2))
    simp only [term, Trial.head, Matrix.mul_assoc, trace_mul_comm (T.cinv _)]
    --> ⊢ ((T.x (1 - 1))ᵀ * (T.A (1 - 1) * (T.Q 1 * (T.Q (1 + 1) * (T.x (1 + 2) * T.cinv (1 + 1)))))).trace - T.bond 1 = if kind = 13 then ∑ x, ip (P.p (turn W) x ^ 2 • rows (T.Q 3 * T.x 0) x) (P.p (turn W) x ^ 2 • rows (T.A 3 * (T.Q 2 * (T.x 3 * T.cinv 2) - T.x 2)) x) else ip (T.Q 3 * T.x 0) (T.A 3 * (T.Q 2 * (T.x 3 * T.cinv 2) - T.x 2))
    algebra [k, bond, ip_eq, Trial.Q]; /-> ⊢ ((T.x 0)ᵀ * (T.A 0 * (T.K 1 * (T.A (bar 1) * (T.K 2 * (T.A (bar 2) * (T.x 3 * T.cinv 2))))))).trace - ((T.x (turn 1))ᵀ * (T.A (turn 1) * (T.K 1 * (T.A (bar 1) * T.x (turn (bar 1)))))).trace = ((T.x 0)ᵀ * (T.A (turn (bar 3)) * (T.K (bar 3) * (T.A 3 * (T.K 2 * (T.A (bar 2) * (T.x 3 * T.cinv 2))))))).trace - ((T.x 0)ᵀ * (T.A (turn (bar 3)) * (T.K (bar 3) * (T.A 3 * T.x 2)))).trace -/ rfl
  --> k : kind = 11;  l : 6 ≤ 11;  left✝ : 11 < 14;  even : 12 ≤ 11 → ↑W % 2 = 0
  --> odd : 11 / 2 = 3 → W = 1 ∨ W = 3  ⊢ Traced (term 11 W)
  · refine traced_cols hj need ⟨by omega, if_neg (by omega)⟩ (T.A 3 * T.x 2 * T.cinv 0) (T.U 2 * T.A 0 * T.x 1) ?_
      ⟨_, _, gives k 0 fun _ => (((gC 1).inv 0).x 2).A 3, gives k 1 fun _ => (((gC 0).x 1).A 0).U 2, by algebra [Trial.cinv]⟩
    --> ⊢ term 11 W = if kind = 13 then ∑ s, ip (P.p (turn W) s ^ 2 • rows (T.A 3 * T.x 2 * T.cinv 0) s) (P.p (turn W) s ^ 2 • rows (T.U 2 * T.A 0 * T.x 1) s) else ip (T.A 3 * T.x 2 * T.cinv 0) (T.U 2 * T.A 0 * T.x 1)
    have := trace_mul_comm (T.cinv 2 * (T.x 0)ᵀ * T.A 0 * T.x 1) (T.cinv 0 * (T.x 2)ᵀ * T.A 2 * T.x 3)
    --> this : (T.cinv 2 * (T.x 0)ᵀ * T.A 0 * T.x 1 * (T.cinv 0 * (T.x 2)ᵀ * T.A 2 * T.x 3)).trace = (T.cinv 0 * (T.x 2)ᵀ * T.A 2 * T.x 3 * (T.cinv 2 * (T.x 0)ᵀ * T.A 0 * T.x 1)).trace
    simp only [Matrix.mul_assoc] at this
    --> this : (T.cinv 2 * ((T.x 0)ᵀ * (T.A 0 * (T.x 1 * (T.cinv 0 * ((T.x 2)ᵀ * (T.A 2 * T.x 3))))))).trace = (T.cinv 0 * ((T.x 2)ᵀ * (T.A 2 * (T.x 3 * (T.cinv 2 * ((T.x 0)ᵀ * (T.A 0 * T.x 1))))))).trace
    algebra [k, term, Trial.head, Trial.cross, this, ip_eq, Trial.U, Trial.M, Trial.R, Trial.Q, (cinv_c 0).1]; rfl
  --> k : kind = 12;  l : 6 ≤ 12;  left✝ : 12 < 14;  even : 12 ≤ 12 → ↑W % 2 = 0
  --> odd : 12 / 2 = 3 → W = 1 ∨ W = 3  ⊢ Traced (term 12 W)
  · refine traced_cols hj need ⟨by omega, if_pos (by omega)⟩ _ _ ?_ ⟨_, _, gives k 0 fun w => (gC 1).Te w, gives k 1 fun w => (gC 0).Te w, (neg_mulVec ..).symm, (neg_mulVec ..).symm⟩
    --> ⊢ term 12 W = if kind = 13 then ∑ s, ip (P.p (turn W) s ^ 2 • rows (-stack (Nd W T.F)) s) (P.p (turn W) s ^ 2 • rows (-stack (Nd W T.F)) s) else ip (-stack (Nd W T.F)) (-stack (Nd W T.F))
    simp [k, term, Nd_eq (even le_rfl), fro_eq, ip]
  --> k : kind = 13;  l : 6 ≤ 13;  left✝ : 13 < 14;  even : 12 ≤ 13 → ↑W % 2 = 0
  --> odd : 13 / 2 = 3 → W = 1 ∨ W = 3  ⊢ Traced (term 13 W)
  · refine traced_cols hj need ⟨by omega, if_pos (by omega)⟩ _ _ ?_ ⟨_, _, gives k 0 fun w => (gC 1).Ty w, gives k 1 fun w => (gC 0).Ty w, (neg_mulVec ..).symm, (neg_mulVec ..).symm⟩
    --> ⊢ term 13 W = if kind = 13 then ∑ s, ip (P.p (turn W) s ^ 2 • rows (-stack fun s => (Nd W (fun w x => common w) s)ᵀ) s) (P.p (turn W) s ^ 2 • rows (-stack fun s => (Nd W (fun w x => common w) s)ᵀ) s) else ip (-stack fun s => (Nd W (fun w x => common w) s)ᵀ) (-stack fun s => (Nd W (fun w x => common w) s)ᵀ)
    simp only [k, term, Nd_eq (even (by decide)), fro_stack, reduceIte]
    --> ⊢ ∑ x, fro (P.p (turn W) x ^ 2 • Nd W (fun w x => common w) x) = …
    refine sum_congr rfl fun s _ => ?_
    --> s : Fin QM;  x✝ : s ∈ univ  ⊢ fro (P.p (turn W) s ^ 2 • Nd W (fun w x => common w) s) = …
    rw [← fro_transpose]
    --> ⊢ fro (P.p (turn W) s ^ 2 • Nd W (fun w x => common w) s)ᵀ = ip (P.p (turn W) s ^ 2 • rows (-stack fun s => (Nd W (fun w x => common w) s)ᵀ) s) (P.p (turn W) s ^ 2 • rows (-stack fun s => (Nd W (fun w x => common w) s)ᵀ) s)
    simp [fro_eq, ip, rows, stack]

end

end BC.Run.Top
end

section -- BC.Top.Main
/-! The engine proves `Row.Claims`. -/

namespace BC.Run.Top

open Real Finset Numerics Row Chance

variable {Q Q' : Set Draw} {m i n f j : ℕ} {x y : Draw → ℝ} {v e t : ℝ}

theorem Near.mono (h : Near Q m i x v e) (c : ∀ d ∈ Q', d ∈ Q ∧ y d = x d) : Near Q' m i y v e :=
  h.imp fun _ h => ⟨h.1, fun d hd => (c d hd).2 ▸ h.2 d (c d hd).1⟩

theorem Near.sum {x : ℕ → Draw → ℝ} {c v e : ℕ → ℝ} (h : ∀ j < n, c j ≠ 0 → Near Q m i (x j) (v j) (e j)) :
    Near Q m i (fun d => ∑ j ∈ range n, c j * x j d) (∑ j ∈ range n, c j * v j) (∑ j ∈ range n, |c j| * e j) := by
  have this j (hj : j ∈ range n) : Near Q m i (c j * x j ·) (c j * v j) (|c j| * e j) := by
    by_cases z : c j = 0
    --> z : c j = 0
    · exact ⟨_, by simpa [z] using Estimates.zero, by simp [z]⟩
    --> z : ¬c j = 0
    obtain ⟨F, a, b⟩ := h j (mem_range.1 hj) z
    --> F : Draw → ℝ;  a : Estimates m F (v j);  b : ∀ d ∈ Q, |F (part (part d i) 11) - x j d| ≤ e j
    exact ⟨_, a.mul _, fun d hd => by grw [← mul_sub, abs_mul, b d hd]⟩
  choose! F a b using this
  --> F : ℕ → Draw → ℝ;  a : ∀ j ∈ range n, Estimates m (F j) (c j * v j)
  --> b : ∀ j ∈ range n, ∀ d ∈ Q, |F j (part (part d i) 11) - (fun x_1 => c j * x j x_1) d| ≤ |c j| * e j
  exact ⟨_, .sum a, fun d hd => by grw [← sum_sub_distrib, abs_sum_le_sum_abs, sum_le_sum (b · · d hd)]⟩

theorem Near.tested (h : Near Q m i x v e) (hm : m ≤ 1600) (hf : fr_m f ≤ 1600) (c : ∀ d ∈ Q, |x d - rn_form (part (part d i) 11) f| + e ≤ t) :
    Tested ((part · i) '' Q) t (v - rn_trace f) := by
  obtain ⟨F, a, b⟩ := h
  --> F : Draw → ℝ;  a : Estimates m F v;  b : ∀ d ∈ Q, |F (part (part d i) 11) - x d| ≤ e
  refine ⟨_, le_rfl, _, (a.mono hm).sub (G := (rn_form · f)) (.mono ⟨fr_K f, rfl, fun d => ?_⟩ hf), Set.forall_mem_image.2 fun d hd => ?_⟩
  --> d : Draw
  --> ⊢ (fun x => rn_form x f) d = ∑ i ∈ range (fr_m f), ∑ j ∈ range (fr_m f), fr_K f i j * (coin d (2 * i + 1) * coin d (2 * j))
  · simp only [rn_form, coin, sum_mul]
    --> ⊢ ∑ x ∈ range (fr_m f), ∑ i ∈ range (fr_m f), fr_K f x i * ((↑(rw_coin d (2 * i)) - 281474976710656) / 17592186044416) * ((↑(rw_coin d (2 * x + 1)) - 281474976710656) / 17592186044416) = ∑ i ∈ range (fr_m f), ∑ j ∈ range (fr_m f), fr_K f i j * ((↑(rw_coin d (2 * i + 1)) - 2 ^ 48) / 2 ^ 44 * ((↑(rw_coin d (2 * j)) - 2 ^ 48) / 2 ^ 44))
    exact sum_congr rfl fun _ _ => sum_congr rfl fun _ _ => by ring
  --> d : Draw;  hd : d ∈ Q  ⊢ |F (part (part d i) 11) - rn_form (part (part d i) 11) f| ≤ t
  · grw [abs_sub_le _ (x d), b d hd, add_comm, c d hd]

section

variable [Inst]

def Done [Drawn] : Prop := ∀ u < 32, ok_inst (rn_task rn_i u) = 1

theorem Job_eq [Drawn] (o : Done) (hj : j < 32) (h : rn_needed rn_i j ≠ 0) : job j < BIG ∧ Job (rn_task rn_i (rn_unit j)) j = job j :=
  have e := (Job_def _ j).trans (if_neg (not_or_intro h (· rfl)))
  ⟨e ▸ (ok_inst.out (o _ ((by decide : ∀ j < 32, rn_unit j < 32) j hj))).1 j hj, e⟩

open Lean in
dsimproc_decl lookup ((_ : ℕ)) := fun e => do
  let .app (.const f _) j := e | return .continue
  unless f ∈ [``rn_v, ``rn_w, ``rn_kind, ``rn_optional] && j.nat?.isSome do return .continue
  return .done (mkNatLit (← ofExceptKernelException (Kernel.whnf (← getEnv) {} e)).rawNatLit?.get!)

variable [g : Good]

theorem test [Drawn] (o : Done) (j κ : ℕ) (w) {y} (hy : ∀ [Work] [Batch] [Copy] [Running], dir jb = w → kind = κ → n < stats → y seed ≤ stat cb n)
    (c : j < 32 ∧ rn_needed rn_i j ≠ 0 ∧ rn_kind j = κ ∧ dir j = w ∧ rn_family j = f ∧ κ < 5 ∧ n < if κ = 0 then 3 else if κ = 1 then 1 + rw_up rn_i else 1) :
    P.Test (part rn_d rn_i) f n y := by
  let _ : Work := ⟨j⟩
  obtain ⟨l, need, k, rfl, rfl, c, s⟩ := c
  --> l : j < 32;  need : rn_needed rn_i j ≠ 0;  k : rn_kind j = κ
  --> hy : ∀ [inst : Work] [inst_1 : Batch] [inst_2 : Copy] [Running], dir jb = dir j → …;  c : κ < 5
  --> s : n < if κ = 0 then 3 else if κ = 1 then 1 + rw_up rn_i else 1
  --> ⊢ P.Test (part rn_d rn_i) (rn_family j) n y
  obtain rfl := kind_def.trans k
  --> k : rn_kind j = kind
  --> hy : ∀ [inst : Work] [inst_1 : Batch] [inst_2 : Copy] [Running], dir jb = dir j → kind = kind → n < stats → y seed ≤ stat cb n
  --> c : kind < 5;  s : n < if kind = 0 then 3 else if kind = 1 then 1 + rw_up rn_i else 1
  rw [← stats_def] at s
  --> s : n < stats
  have := mean (Job_eq o l need).1 ⟨l, by omega, s⟩ (hy rfl rfl s)
  --> this : Mean y fewest (limit n) (part (part rn_d rn_i) (rn_family jb))
  rwa [fewest_def, limit_def, if_neg c.ne, if_neg c.ne, if_pos (by omega)] at this

theorem tests [Drawn] (o : Done) : T.Tests P (part rn_d rn_i) := by
  constructor
  --> ⊢ ∀ (w : Fin 4), bar w = w → P.up → P.Test (part rn_d rn_i) (↑w) 0 (linear (T.Nb P w) P.row)
  case' b => refine fun w h u => test o w 0 w (fun e k _ => e ▸ (even_le k).1) ?_
  case' c => refine fun w h u => test o w 0 w (fun e k _ => e ▸ (even_le k).2.2) ?_
  case' f => refine fun w h u => test o w 0 w (fun e k _ => e ▸ (even_le k).2.1) ?_
  case' r => refine fun w h (u : 0 < _) => test o w 1 w (fun e k _ => e ▸ (odd_le k (by simp [stats_def, k, rw_up, u])).1) ?_
  case' s => refine fun w h u => test o w 1 w (fun e k s => e ▸ (odd_le k s).2) ?_
  case' g => refine test o (6 + corner / 2) 2 corner (fun (e : _ = P.corner) k s => e ▸ light_le k s) ?_
  case' l => refine fun w h => test o (4 + w / 2) 4 w (fun e k s => e ▸ Nl_le k s) ?_
  --> w : Fin 4;  h : bar w = w
  --> ⊢ 4 + ↑w / 2 < 32 ∧ rn_needed rn_i (4 + ↑w / 2) ≠ 0 ∧ rn_kind (4 + ↑w / 2) = 4 ∧ dir (4 + ↑w / 2) = w ∧ rn_family (4 + ↑w / 2) = 8 + ↑w ∧ 4 < 5 ∧ 0 < if 4 = 0 then 3 else if 4 = 1 then 1 + rw_up rn_i else 1
  all_goals
    simp only [rn_needed, rw_up, show rn_corner rn_i = corner from rfl]
    have odd : corner = _ ∨ corner = _ := fits.odd
    generalize corner = c at *
    by_cases u' : 0 < cp_weight rn_i <;> first | exact (u' u).elim | simp only [u', reduceIte]; revert c; (try revert w); decide +kernel

theorem spread [Drawn] (o : Done) (w) (h : bar w = w) : T.spread w ≤ rw_v rn_i 4 := by
  obtain ⟨j, l, need, k, rfl⟩ : ∃ j < 32, rn_needed rn_i j ≠ 0 ∧ rn_kind j = 5 ∧ dir j = w := ⟨8 + w / 2, by fin_cases w <;> cases h <;> simp +decide [rn_needed, lookup]⟩
  --> ⊢ T.spread (dir j) ≤ rw_v rn_i 4
  let _ : Work := ⟨j⟩
  replace k := kind_def.trans k
  --> k : kind = 5
  obtain ⟨n, a, b⟩ := mean (y := fun _ => _) (Job_eq o l need).1 ⟨l, by simp [k, stats_def]⟩ (spread_le k)
  --> n : ℕ;  a : n ≥ fewest
  --> b : ∑ b ∈ range n, (fun x => T.spread (dir jb)) (part (part (part rn_d rn_i) (rn_family jb)) b) ≤ ↑n * limit 0
  simp [fewest_def, limit_def, k] at a b
  --> a : 1 ≤ n;  b : ↑n * T.spread (dir jb) ≤ ↑n * rw_v rn_i 4
  exact le_of_mul_le_mul_left b (by positivity)

theorem estimates (o : ∀ d ∈ Q, @Done _ ⟨d⟩) (v : ℕ) (hv : v < 4 + rw_up rn_i ∨ v = 5) :
    Near Q (fr_m (rn_test rn_i (v % 5))) (if v % 5 = 0 then cp_ni else rn_i) (fun d => @estimate ⟨d⟩ _ (rn_task rn_i (v % 5)) v)
      ([T.estimate P (rw_gram rn_i) + T.squares P (rw_gram rn_i), T.site 0, T.site 2, T.bond 1, T.rough].getD v (T.squares P (rw_gram rn_i))) (rn_error rn_i v) := by
  have l : v < 6 := by rw [rw_up] at hv; /-> hv : (v < 4 + if 0 < cp_weight rn_i then 1 else 0) ∨ v = 5 -/ split_ifs at hv <;> omega
  simp only [estimate_def, rn_error]
  --> ⊢ Near Q (fr_m (rn_test rn_i (v % 5))) (if v % 5 = 0 then cp_ni else rn_i) (fun d => ∑ j ∈ range 32, rn_share rn_i v j * Job (rn_task rn_i (v % 5)) j) … (∑ j ∈ range 32, |rn_share rn_i v j| * (↑(rn_runs rn_i j) * rn_tol rn_i j))
  convert Near.sum (v := fun j => term (rn_kind j) (dir j)) fun j hj c => ?_ using 1
  --> ⊢ … v (T.squares P (rw_gram rn_i)) = ∑ j ∈ range 32, rn_share rn_i v j * term (rn_kind j) (dir j)
  · have c : P.corner = 1 ∧ rn_corner rn_i = 1 ∨ P.corner = 3 ∧ rn_corner rn_i = 3 := by simpa [Fin.ext_iff, P, plan, corner] using fits.odd
    have u (h : v = 4) : rw_up rn_i ≠ 0 := by omega
    have z w x (h : w = 1 ∨ 2 < w) : (if rw_up rn_i = 0 then 0 else rw_gram rn_i w * x) = rw_gram rn_i w * x := by
      by_cases u : 0 < cp_weight rn_i <;> simp [rw_up, rw_gram, rw_slope, rw_square, rw_coef, u]; /-> u : ¬0 < cp_weight rn_i  ⊢ w % 2 = 0 → w < 4 → (rw_z rn_i = 0 ∨ 1.06 = 0 ∨ 1.02 = 0 ∨ rw_gamma rn_i + 5e-2 = 0) ∨ x = 0 -/ omega
    interval_cases v <;> simp only [sum_range_succ, rn_share, lookup, ne_eq, Nat.reduceMod, Nat.reduceEqDiff, not_false_eq_true, true_or, ↓reduceIte, zero_mul]
    --> hv : 0 < 4 + rw_up rn_i ∨ 0 = 5;  l : 0 < 6;  u : 0 = 4 → rw_up rn_i ≠ 0  ⊢ (long)
    all_goals
      simp only [rn_needed, rn_coef, lookup, dir, Nat.reduceEqDiff, ↓reduceIte, Fin.reduceOfNat, term]
      obtain c | c := c <;> simp [c, u, z, hv, Trial.estimate, Trial.peeled, Trial.rest, Trial.rough, Trial.squares, Trial.square, turn] <;> ring
  --> j : ℕ;  hj : j < 32;  c : rn_share rn_i v j ≠ 0
  --> ⊢ Near Q (fr_m (rn_test rn_i (v % 5))) (if v % 5 = 0 then cp_ni else rn_i) (fun d => Job (rn_task rn_i (v % 5)) j) (term (rn_kind j) (dir j)) (↑(rn_runs rn_i j) * rn_tol rn_i j)
  obtain ⟨e, -, need⟩ := not_or.1 (ite_ne_left_iff.1 c).1 |>.imp not_not.1 not_or.1
  --> e : rn_v j = v % 5;  need : ¬rn_needed rn_i j = 0
  rw [← congrArg (rn_task rn_i) ((if_pos (by omega)).trans e (a := rn_unit j))]
  --> ⊢ Near Q (fr_m (rn_test rn_i (v % 5))) (if v % 5 = 0 then cp_ni else rn_i) (fun d => Job (rn_task rn_i (rn_unit j)) j) (term (rn_kind j) (dir j)) (↑(rn_runs rn_i j) * rn_tol rn_i j)
  rw [← e]
  --> ⊢ Near Q (fr_m (rn_test rn_i (rn_v j))) (if rn_v j = 0 then cp_ni else rn_i) … (term (rn_kind j) (dir j)) (↑(rn_runs rn_i j) * rn_tol rn_i j)
  let _ : Work := ⟨j⟩
  have := traced_term hj need
  --> this : 6 ≤ kind → Traced (term kind (dir jb))
  rw [kind_def] at this
  --> this : 6 ≤ rn_kind jb → Traced (term (rn_kind jb) (dir jb))
  exact (this ((by decide : ∀ j < 32, rn_v j < 5 → 6 ≤ rn_kind j) j hj (by omega))).mono fun d hd => @Job_eq _ _ ⟨d⟩ (o d hd) hj need

theorem certifies (F : Num.Facts) (o : ∀ d ∈ Q, @Done _ ⟨d⟩) {d} (hd : d ∈ Q) : Certifies ((part · rn_i) '' Q) ((part · cp_ni) '' Q) rn_i
    (T.estimate P (rw_gram rn_i) + T.squares P (rw_gram rn_i)) := by
  have l := F.1.2 _ g.lt
  --> l : ∀ v < 6, fr_m (rn_test rn_i v) ≤ 1600
  have t d hd v (h : v < 5) := (@ok_inst.out ⟨d⟩ _ _ (o d hd v (by omega))).2
  --> t : ∀ d ∈ Q, ∀ v < 5, (∀ v_1 < 4 + rw_up rn_i, v_1 = 0 ∨ misfit (rn_task rn_i v) v_1 rn_i ≤ rw_t rn_i 11 (v_1 / 4)) ∧ misfit (rn_task rn_i v) 5 cp_ni ≤ 3e-23
  have m d v i := (@misfit_def ⟨d⟩ _ _ v i).trans (if_pos rfl)
  --> m : ∀ (d : Draw) (v i : ℕ), misfit (rn_task rn_i (v % 5)) v i = |estimate (rn_task rn_i (v % 5)) v - rn_form (part (part rn_d i) 11) (rn_test rn_i v)| + rn_error rn_i v
  have c v (z : v ≠ 0 ∧ v < 5) (hv : v < 4 + rw_up rn_i) : Close _ rn_i (v / 4) _ _ := ⟨_, ((F.2.1 _ g.lt).1 v hv).resolve_left z.1,
    (if_neg (by omega : v % 5 ≠ 0) (α := ℕ) ▸ estimates o v (.inl hv)).tested (l _ (by omega)) (l _ z.2.step) fun d hd =>
      (m d v _).ge.trans (by rw [Nat.mod_eq_of_lt z.2]; /-> hd✝ : d✝ ∈ Q;  v : ℕ;  z : v ≠ 0 ∧ v < 5;  hv : v < 4 + rw_up rn_i  ⊢ misfit (rn_task rn_i v) v rn_i ≤ rw_t rn_i 11 (v / 4) -/ exact ((t d hd v z.2).1 v hv).resolve_left z.1)⟩
  --> c : ∀ (v : ℕ), v ≠ 0 ∧ v < 5 → v < 4 + rw_up rn_i → Close ((fun x => part x rn_i) '' Q) rn_i (v / 4) ([T.estimate P (rw_gram rn_i) + T.squares P (rw_gram rn_i), T.site 0, T.site 2, T.bond 1, T.rough].getD v (T.squares P (rw_gram rn_i))) (if v < 4 then rw_z rn_i else 0)
  refine ⟨T, P.toLayout, valid, fits, model, (psd ·), rfl, ⟨_, (F.2.1 _ g.lt).2, (estimates o 5 (.inr rfl)).tested (l _ (by decide)) (l _ (by decide)) fun d hd => (m d 5 _).ge.trans (t d hd 0 (by decide)).2⟩,
    @spread _ _ ⟨d⟩ (o d hd), fun w h => ?_, c 3 (by decide) (by omega),
    fun u => c 4 (by decide) (by simp [rw_up, u]), Set.forall_mem_image.2 fun d hd => @tests _ _ ⟨d⟩ (o d hd)⟩
  --> w : Fin 4;  h : bar w = w  ⊢ Close ((fun x => part x rn_i) '' Q) rn_i 0 (T.site w) (rw_z rn_i)
  fin_cases w <;> cases h
  --> ⊢ Close ((fun x => part x rn_i) '' Q) rn_i 0 (T.site ((fun i => i) ⟨0, ⋯⟩)) (rw_z rn_i)
  exacts [c 1 (by decide) (by omega), c 2 (by decide) (by omega)]

end

theorem claims (M : Mix.Num.Facts) (F : Num.Facts) : Claims := by
  have all d (h : Num.Passes d) := @rn_all.ok_all.out ⟨d⟩ ((@rn_all_def ⟨d⟩).symm.trans h.1)
  --> all : ∀ (d : Draw), Num.Passes d → (∀ i < cp_ni, ∀ u < 32, rn_order (rn_task i u) 0 = i ∧ rn_all.result (rn_task i u) < 1000000000000000000000000000000) ∧ ∀ g < cp_ng, |∑ i ∈ range cp_ni, rn_all.share i g * rn_all.result (rn_task i 0) - rn_form (part (part rn_d cp_ni) 11) g| + ∑ i ∈ range cp_ni, |rn_all.share i g| * rn_error i 0 ≤ rw_sums g 3
  have inst i (hi : i < cp_ni) d (h : Num.Passes d) u (hu : u < 32) : let t := rn_task i u
      ((rn_task i 5 ≠ t ∨ @ok_data ⟨i⟩ = 1) ∧ @ok_inst ⟨d⟩ ⟨i⟩ t = 1) ∧ @rn_all.result ⟨d⟩ t = @estimate ⟨d⟩ ⟨i⟩ t 0 := by
    obtain ⟨e, l⟩ := (all d h).1 i hi u hu
    --> e : rn_order (rn_task i u) 0 = i;  l : rn_all.result (rn_task i u) < 1000000000000000000000000000000
    refine of_lt (.trans ?_ (@rn_inst_def ⟨d⟩ ⟨i⟩ _)) l
    --> ⊢ rn_all.result (rn_task i u) = rn_inst rn_d rn_i (rn_task i u)
    simp only [rn_all.result_def, rn_all.alone_def, e] at l ⊢
    --> l : (if rn_task i u < rn_order 0 2 then rn_inst d i (rn_task i u) else if rn_task i u < rn_order 0 1 then rn_inst d i (rn_task i u) else 1000000000000000000000000000000) < 1000000000000000000000000000000
    --> ⊢ (if rn_task i u < rn_order 0 2 then rn_inst d i (rn_task i u) else if rn_task i u < rn_order 0 1 then rn_inst d i (rn_task i u) else 1000000000000000000000000000000) = rn_inst d i (rn_task i u)
    split_ifs at l ⊢
    --> h✝ : rn_task i u < rn_order 0 2;  l : rn_inst d i (rn_task i u) < 1000000000000000000000000000000
    --> ⊢ rn_inst d i (rn_task i u) = rn_inst d i (rn_task i u)
    exacts [rfl, rfl, l.false.elim]
  obtain ⟨d, hd⟩ := MeasureTheory.nonempty_of_measureReal_ne_zero (lt_trans (by norm_num) F.2.2.1).ne'
  --> d : Draw;  hd : d ∈ {d | Num.Passes d}
  have g i hi : @Good ⟨i⟩ := let _ : Inst := ⟨i⟩; {facts := M, lt := hi, ok := (inst i hi d hd 5 (by decide)).1.1.neg_resolve_left rfl}
  refine ⟨_, _, F.2.2.1, fun i hi => @certifies _ ⟨i⟩ (g i hi) F (inst i hi · · · · |>.1.2) d hd, fun n hn => ⟨_, (F.1.1 n hn).1, ?_⟩⟩
  --> n : ℕ;  hn : n < cp_ng
  --> ⊢ Tested ((fun x => part x cp_ni) '' {d | Num.Passes d}) (rw_sums n 3) (∑ i ∈ range cp_ni with cp_group i = n, cp_weight i / rw_z i * (T.estimate P (rw_gram rn_i) + T.squares P (rw_gram rn_i)) - rn_trace n)
  simp only [sum_filter, ← ite_zero_mul, ← rn_all.share_def]
  --> ⊢ Tested … (rw_sums n 3) (∑ x ∈ range cp_ni, rn_all.share x n * (T.estimate P (rw_gram x) + T.squares P (rw_gram x)) - rn_trace n)
  refine (Near.sum fun i hi c => ?_).tested (F.1.1 n hn).2 (F.1.1 n hn).2 fun d hd => (all d hd).2 n hn
  --> i : ℕ;  hi : i < cp_ni;  c : rn_all.share i n ≠ 0
  --> ⊢ Near {d | Num.Passes d} (fr_m n) cp_ni (fun d => rn_all.result (rn_task i 0)) (T.estimate P (rw_gram i) + T.squares P (rw_gram i)) (rn_error i 0)
  obtain rfl := (ite_ne_right_iff.1 (rn_all.share_def .. ▸ c)).1
  --> hn : cp_group i < cp_ng;  c : rn_all.share i (cp_group i) ≠ 0
  --> ⊢ Near {d | Num.Passes d} (fr_m (cp_group i)) cp_ni … … (rn_error i 0)
  exact (@estimates {d | Num.Passes d} ⟨i⟩ (g i hi) (inst i hi · · · · |>.1.2) 0 (by omega)).mono fun d hd => ⟨hd, (inst i hi d hd 0 (by decide)).2⟩

end BC.Run.Top
end

section -- BC.Final2.Main
namespace BC.Final2

open Numerics

theorem bound (cap : Mix.Num.Facts) (der : Mix.Der.Num.Facts) (boot : Boot.Num.Facts) (rot : Rot.Num.Facts) (tube : Seed.Tube.Num.Facts)
    (seed : Seed.Num.Facts) (row : Row.Num.Facts) (run : Run.Num.Facts) : dv_side * value ≤ dv_bound :=
  of_claims cap der boot rot tube seed row (Run.Top.claims cap run)

end BC.Final2
end

section -- BC.Hat.Block
/-! Operator norms of the blocks of a site tensor, in terms of the Gram kernels of its legs. -/

namespace BC.Hat

open Finset

variable {S I : Type*} [Fintype S] [Fintype I] {C C' K : S → S → ℝ} {w F : S → ℝ} {r γ γ' : ℝ}

def sq2 (x : S → ℝ) : ℝ := ∑ s, x s ^ 2

def bil (C : S → S → ℝ) (x y : S → ℝ) : ℝ := ∑ s, x s * ∑ t, C s t * y t

abbrev Psd (C : S → S → ℝ) : Prop := (Matrix.of C).PosSemidef

theorem sq2_nonneg (x : S → ℝ) : 0 ≤ sq2 x := sum_nonneg fun _ _ => sq_nonneg _

theorem bil_gram (U : I → S → ℝ) (h : ∀ s t, C s t = ∑ i, U i s * U i t) (x y : S → ℝ) :
    bil C x y = ∑ i, (∑ s, U i s * x s) * ∑ s, U i s * y s := by
  simp only [sum_mul_sum]
  --> ⊢ bil C x y = ∑ x_1, ∑ i, ∑ j, U x_1 i * x i * (U x_1 j * y j)
  simp only [bil, h, sum_mul, mul_sum]
  --> ⊢ ∑ x_1, ∑ x_2, ∑ i, x x_1 * (U i x_1 * U i x_2 * y x_2) = ∑ x_1, ∑ i, ∑ j, U x_1 i * x i * (U x_1 j * y j)
  rw [sum_comm_cycle]
  --> ⊢ ∑ z, ∑ x_1, ∑ y_1, x x_1 * (U z x_1 * U z y_1 * y y_1) = ∑ x_1, ∑ i, ∑ j, U x_1 i * x i * (U x_1 j * y j)
  exact sum_congr rfl fun _ _ => sum_congr rfl fun _ _ => sum_congr rfl fun _ _ => by ring

theorem bil_nonneg (h : Psd C) (x : S → ℝ) : 0 ≤ bil C x x := h.dotProduct_mulVec_nonneg x

theorem bil_comm (h : Psd C) (x y : S → ℝ) : bil C x y = bil C y x := by
  obtain ⟨U, hU⟩ := gram_of_psd h
  --> U : S → S → ℝ;  hU : ∀ (s t : S), C s t = ∑ k, U k s * U k t
  simp only [bil_gram U hU, mul_comm]

theorem bil_comb (c : I → ℝ) (x : I → S → ℝ) :
    bil C (fun s => ∑ i, c i * x i s) (fun s => ∑ i, c i * x i s) = bil (fun i j => bil C (x i) (x j)) c c := by
  have e : (fun s => ∑ i, c i * x i s) = ∑ i, c i • x i := by ext; /-> x✝ : S  ⊢ ∑ i, c i * x i x✝ = (∑ i, c i • x i) x✝ -/ simp
  rw [e]
  --> ⊢ bil C (∑ i, c i • x i) (∑ i, c i • x i) = bil (fun i j => bil C (x i) (x j)) c c
  change _ ⬝ᵥ (Matrix.of C).mulVec _ = ∑ i, c i * ∑ j, x i ⬝ᵥ (Matrix.of C).mulVec (x j) * c j
  --> ⊢ (∑ i, c i • x i) ⬝ᵥ (Matrix.of C).mulVec (∑ i, c i • x i) = ∑ i, c i * ∑ j, x i ⬝ᵥ (Matrix.of C).mulVec (x j) * c j
  rw [sum_dotProduct]
  --> ⊢ ∑ i, c i • x i ⬝ᵥ … = …
  simp only [smul_dotProduct, smul_eq_mul]
  --> ⊢ ∑ x_1, c x_1 * x x_1 ⬝ᵥ … = …
  simp only [Matrix.mulVec_sum, Matrix.mulVec_smul, dotProduct_sum, dotProduct_smul, smul_eq_mul, mul_comm]

/-- Schur's test. -/
theorem schur {v l c : S → ℝ} (hv : ∀ s, 0 < v s) (row : ∀ s, c s ≠ 0 → ∑ t, |C s t| * v t ≤ l s * v s)
    (col : ∀ s, c s ≠ 0 → ∑ t, |C t s| * v t ≤ l s * v s) : bil C c c ≤ ∑ s, l s * c s ^ 2 := by
  obtain ⟨x, rfl⟩ : ∃ x : S → ℝ, c = fun s => x s * v s := ⟨c / v, funext fun s => (div_mul_cancel₀ _ (hv s).ne').symm⟩
  --> ⊢ (bil C (fun s => x s * v s) fun s => x s * v s) ≤ ∑ s, l s * (fun s => x s * v s) s ^ 2
  have key {A : S → S → ℝ} (h : ∀ s, x s * v s ≠ 0 → ∑ t, A s t * v t ≤ l s * v s) :
      ∑ s, ∑ t, x s ^ 2 * v s * (A s t * v t) ≤ ∑ s, l s * (x s * v s) ^ 2 := sum_le_sum fun s _ => by
    --> A : S → S → ℝ;  h : ∀ (s : S), x s * v s ≠ 0 → ∑ t, A s t * v t ≤ l s * v s;  s : S;  x✝ : s ∈ univ
    --> ⊢ ∑ t, x s ^ 2 * v s * (A s t * v t) ≤ l s * (x s * v s) ^ 2
    by_cases hs : x s = 0
    --> hs : x s = 0
    · simp [hs]
    --> hs : ¬x s = 0
    rw [← mul_sum]
    --> ⊢ x s ^ 2 * v s * ∑ i, A s i * v i ≤ l s * (x s * v s) ^ 2
    exact (mul_le_mul_of_nonneg_left (h s (mul_ne_zero hs (hv s).ne')) (mul_nonneg (sq_nonneg _) (hv s).le)).trans_eq (by ring)
  refine le_of_mul_le_mul_left (le_trans ?_ ((add_le_add (key row) (sum_comm.trans_le (key col))).trans_eq (two_mul _).symm)) two_pos
  --> ⊢ (2 * bil C (fun s => x s * v s) fun s => x s * v s) ≤ ∑ s, ∑ t, x s ^ 2 * v s * (|C s t| * v t) + ∑ x_1, ∑ y, x y ^ 2 * v y * (|C x_1 y| * v x_1)
  simp only [bil, mul_sum, ← sum_add_distrib]
  --> ⊢ ∑ x_1, ∑ i, 2 * (x x_1 * v x_1 * (C x_1 i * (x i * v i))) ≤ ∑ x_1, ∑ x_2, (x x_1 ^ 2 * v x_1 * (|C x_1 x_2| * v x_2) + x x_2 ^ 2 * v x_2 * (|C x_1 x_2| * v x_1))
  refine sum_le_sum fun s _ => sum_le_sum fun t _ => ?_
  --> s : S;  x✝¹ : s ∈ univ;  t : S;  x✝ : t ∈ univ
  --> ⊢ 2 * (x s * v s * (C s t * (x t * v t))) ≤ x s ^ 2 * v s * (|C s t| * v t) + x t ^ 2 * v t * (|C s t| * v s)
  have p := (mul_pos (hv s) (hv t)).le
  --> p : 0 ≤ v s * v t
  linarith [mul_le_mul_of_nonneg_left (le_abs_self (C s t)) (mul_nonneg p (sq_nonneg (x s + x t))),
    mul_le_mul_of_nonneg_left (neg_abs_le (C s t)) (mul_nonneg p (sq_nonneg (x s - x t)))]

/-- A weighted Gershgorin bound. -/
def Gersh (G : I → I → ℝ) (l : ℝ) : Prop := ∃ v : I → ℝ, ∀ i, 0 < v i ∧ ∑ j, |G i j| * v j ≤ l * v i

theorem Gersh.le {x : I → S → ℝ} (h : Gersh (fun i j => bil C (x i) (x j)) γ) (hC : Psd C) (c : I → ℝ) :
    bil C (fun s => ∑ i, c i * x i s) (fun s => ∑ i, c i * x i s) ≤ γ * sq2 c := by
  obtain ⟨v, h⟩ := h
  --> v : I → ℝ;  h : ∀ (i : I), 0 < v i ∧ ∑ j, |(fun i j => bil C (x i) (x j)) i j| * v j ≤ γ * v i
  rw [bil_comb, sq2, mul_sum]
  --> ⊢ bil (fun i j => bil C (x i) (x j)) c c ≤ ∑ i, γ * c i ^ 2
  exact schur (fun i => (h i).1) (fun i _ => (h i).2) fun i _ => by simpa only [bil_comm hC (x i)] using (h i).2

/-- In the space with reproducing kernel `C`, the squared norm of `F` is at most `r`. -/
def Dom (C : S → S → ℝ) (F : S → ℝ) (r : ℝ) : Prop := 0 ≤ r ∧ ∀ x : S → ℝ, (∑ s, x s * F s) ^ 2 ≤ r * bil C x x

theorem dom_gram (U : I → S → ℝ) (h : ∀ s t, C s t = ∑ i, U i s * U i t) (c : I → ℝ) : Dom C (fun s => ∑ i, c i * U i s) (sq2 c) := by
  refine ⟨sq2_nonneg c, fun x => ?_⟩
  --> x : S → ℝ  ⊢ (∑ s, x s * (fun s => ∑ i, c i * U i s) s) ^ 2 ≤ sq2 c * bil C x x
  simp only [bil_gram U h, ← sq]
  --> ⊢ (∑ x_1, x x_1 * ∑ i, c i * U i x_1) ^ 2 ≤ sq2 c * ∑ x_1, (∑ s, U x_1 s * x s) ^ 2
  refine le_trans (le_of_eq ?_) (sum_mul_sq_le_sq_mul_sq _ _ _)
  --> ⊢ (∑ x_1, x x_1 * ∑ i, c i * U i x_1) ^ 2 = (∑ i, c i * ∑ s, U i s * x s) ^ 2
  simp only [mul_sum, mul_comm (x _) (_ * _), mul_assoc]
  --> ⊢ (∑ x_1, ∑ x_2, c x_2 * (U x_2 x_1 * x x_1)) ^ 2 = (∑ x_1, ∑ i, c x_1 * (U x_1 i * x i)) ^ 2
  rw [sum_comm]

theorem dom_apply (h : Psd C) (y : S → ℝ) : Dom C (fun s => ∑ t, C s t * y t) (bil C y y) := by
  obtain ⟨U, hU⟩ := gram_of_psd h
  --> U : S → S → ℝ;  hU : ∀ (s t : S), C s t = ∑ k, U k s * U k t
  refine ⟨bil_nonneg h y, fun x => ?_⟩
  --> x : S → ℝ  ⊢ (∑ s, x s * (fun s => ∑ t, C s t * y t) s) ^ 2 ≤ bil C y y * bil C x x
  rw [← bil, mul_comm]
  --> ⊢ bil C x y ^ 2 ≤ bil C x x * bil C y y
  simpa only [bil_gram U hU, ← sq] using sum_mul_sq_le_sq_mul_sq _ _ _

theorem le_of_sq_le_mul {x y : ℝ} (hy : 0 ≤ y) (h : x ^ 2 ≤ y * x) : x ≤ y :=
  not_lt.1 fun h' => (mul_lt_mul_of_pos_right h' (hy.trans_lt h')).not_ge (sq x ▸ h)

/-- Bessel's inequality. -/
theorem Dom.bessel (hF : Dom C F r) (hC : Psd C) {x : I → S → ℝ} (h : Gersh (fun i j => bil C (x i) (x j)) γ) (hγ : 0 ≤ γ) :
    sq2 (fun i => ∑ s, x i s * F s) ≤ γ * r := by
  refine le_of_sq_le_mul (mul_nonneg hγ hF.1) (le_trans (le_of_eq (congrArg (· ^ 2) ?_))
    (((hF.2 _).trans (mul_le_mul_of_nonneg_left (h.le hC fun i => ∑ s, x i s * F s) hF.1)).trans_eq (by ring)))
  --> ⊢ (sq2 fun i => ∑ s, x i s * F s) = ∑ s, (∑ i, (∑ s, x i s * F s) * x i s) * F s
  simp only [sum_mul _ _ (F _)]
  --> ⊢ (sq2 fun i => ∑ s, x i s * F s) = ∑ x_1, ∑ i, (∑ s, x i s * F s) * x i x_1 * F x_1
  rw [sum_comm]
  --> ⊢ (sq2 fun i => ∑ s, x i s * F s) = ∑ y, ∑ x_1, (∑ s, x y s * F s) * x y x_1 * F x_1
  simp only [mul_assoc, ← mul_sum, sq2, sq]

/-- The matrix `∑ s, w s * Φ α s * Ψ β s` has squared norm at most `γ`, if `Φ` and `Ψ` have the Gram kernels `C` and `C'`. -/
def Block (w : S → ℝ) (C C' : S → S → ℝ) (γ : ℝ) : Prop := ∀ F r, Dom C F r → bil C' (w * F) (w * F) ≤ γ * r

theorem Block.symm (h : Block w C C' γ) (hC : Psd C) (hγ : 0 ≤ γ) : Block w C' C γ := fun F r hF => by
  --> ⊢ bil C (w * F) (w * F) ≤ γ * r
  refine le_of_sq_le_mul (mul_nonneg hγ hF.1) (le_trans (le_of_eq (congrArg (· ^ 2) ?_))
    (((hF.2 _).trans (mul_le_mul_of_nonneg_left (h _ _ (dom_apply hC (w * F))) hF.1)).trans_eq (by ring)))
  --> ⊢ bil C (w * F) (w * F) = ∑ s, (w * fun s => ∑ t, C s t * (w * F) t) s * F s
  exact sum_congr rfl fun s _ => mul_right_comm ..

theorem block_frobenius (hC : Psd C') (h : bil (C * C') w w ≤ γ) : Block w C C' γ := fun F r hF => by
  --> ⊢ bil C' (w * F) (w * F) ≤ γ * r
  obtain ⟨U, hU⟩ := gram_of_psd hC
  --> U : S → S → ℝ;  hU : ∀ (s t : S), C' s t = ∑ k, U k s * U k t
  simp only [bil_gram U hU, ← sq, Pi.mul_apply, ← mul_assoc]
  --> ⊢ ∑ x, (∑ x_1, U x x_1 * w x_1 * F x_1) ^ 2 ≤ γ * r
  refine (sum_le_sum fun i _ => hF.2 _).trans (le_trans (le_of_eq ?_) (mul_le_mul_of_nonneg_right h hF.1))
  --> ⊢ (∑ i, r * bil C (fun x => U i x * w x) fun x => U i x * w x) = bil (C * C') w w * r
  simp only [bil, Pi.mul_apply, hU, mul_sum, sum_mul]
  --> ⊢ ∑ x, ∑ x_1, ∑ i, r * (U x x_1 * w x_1 * (C x_1 i * (U x i * w i))) = ∑ x, ∑ x_1, ∑ i, w x * (C x x_1 * (U i x * U i x_1) * w x_1) * r
  rw [← sum_comm_cycle]
  --> ⊢ ∑ x, ∑ y, ∑ z, r * (U z x * w x * (C x y * (U z y * w y))) = …
  exact sum_congr rfl fun _ _ => sum_congr rfl fun _ _ => sum_congr rfl fun _ _ => by ring

theorem block_deflate (hC : Psd C) (z : I → S → ℝ) (hK : Psd fun s t => K s t - ∑ i, z i s * z i t)
    (h : Gersh (fun i j => bil C (w * z i) (w * z j)) γ') (hγ : 0 ≤ γ')
    (hs : γ' + bil (C * K) w w - ∑ i, bil C (w * z i) (w * z i) ≤ γ) : Block w C K γ := fun F r hF => by
  --> ⊢ bil K (w * F) (w * F) ≤ γ * r
  have sub (A A' : S → S → ℝ) (x) : bil (fun s t => A s t - A' s t) x x = bil A x x - bil A' x x := by
    simp only [bil, sub_mul, mul_sub, sum_sub_distrib]
  have e : bil (fun s t => C s t * ∑ i, z i s * z i t) w w = ∑ i, bil C (w * z i) (w * z i) := by
    simp only [bil, Pi.mul_apply, mul_sum, sum_mul]
    --> ⊢ ∑ x, ∑ x_1, ∑ i, w x * (C x x_1 * (z i x * z i x_1) * w x_1) = ∑ i, ∑ x, ∑ i_1, w x * z i x * (C x i_1 * (w i_1 * z i i_1))
    rw [sum_comm_cycle]
    --> ⊢ ∑ z_1, ∑ x, ∑ y, w x * (C x y * (z z_1 x * z z_1 y) * w y) = …
    exact sum_congr rfl fun _ _ => sum_congr rfl fun _ _ => sum_congr rfl fun _ _ => by ring
  have h1 := block_frobenius (w := w) (γ := γ - γ') hK (by simp only [Pi.mul_def, mul_sub, sub, e] at hs ⊢; linarith) F r hF
  --> h1 : bil (fun s t => K s t - ∑ i, z i s * z i t) (w * F) (w * F) ≤ (γ - γ') * r
  have h2 := hF.bessel hC h hγ
  --> h2 : (sq2 fun i => ∑ s, (w * z i) s * F s) ≤ γ' * r
  rw [sub, bil_gram z fun _ _ => rfl] at h1
  --> h1 : bil K (w * F) (w * F) - ∑ i, (∑ s, z i s * (w * F) s) * ∑ s, z i s * (w * F) s ≤ (γ - γ') * r
  simp only [sq2, Pi.mul_apply, mul_comm (w _) (z _ _), mul_assoc, sq] at h1 h2
  --> h1 : bil K (w * F) (w * F) - ∑ x, (∑ x_1, z x x_1 * (w x_1 * F x_1)) * ∑ x_1, z x x_1 * (w x_1 * F x_1) ≤ (γ - γ') * r
  --> h2 : ∑ x, (∑ x_1, z x x_1 * (w x_1 * F x_1)) * ∑ x_1, z x x_1 * (w x_1 * F x_1) ≤ γ' * r
  linarith

theorem block_schur (hC : Psd C) (hw : ∀ s, 0 < w s) {v : S → ℝ} (h : ∀ s, 0 < v s ∧ ∑ t, |C s t| * (w t * v t) ≤ γ * v s) :
    Block w C C (γ ^ 2) := fun F r hF => by
  --> ⊢ bil C (w * F) (w * F) ≤ γ ^ 2 * r
  have row (s) : ∑ t, |C s t| * (w t * v t) ≤ γ / w s * (w s * v s) := (h s).2.trans_eq (by field [(hw s).ne'])
  have sym (s t) : C t s = C s t := hC.1.apply s t
  have h1 : bil C (w * F) (w * F) ≤ γ * ∑ s, (w * F) s * F s := by
    rw [mul_sum]
    --> ⊢ bil C (w * F) (w * F) ≤ ∑ i, γ * ((w * F) i * F i)
    exact (schur (fun s => mul_pos (hw s) (h s).1) (fun s _ => row s) fun s _ => by simpa only [sym s] using row s).trans_eq
      (sum_congr rfl fun s _ => by rw [Pi.mul_apply]; /-> s : S;  x✝ : s ∈ univ  ⊢ γ / w s * (w s * F s) ^ 2 = γ * (w s * F s * F s) -/ field [(hw s).ne'])
  refine le_of_sq_le_mul (mul_nonneg (sq_nonneg _) hF.1) ((pow_le_pow_left₀ (bil_nonneg hC _) h1 2).trans ?_)
  --> ⊢ (γ * ∑ s, (w * F) s * F s) ^ 2 ≤ γ ^ 2 * r * bil C (w * F) (w * F)
  rw [mul_pow, mul_assoc]
  --> ⊢ γ ^ 2 * (∑ s, (w * F) s * F s) ^ 2 ≤ γ ^ 2 * (r * bil C (w * F) (w * F))
  exact mul_le_mul_of_nonneg_left (hF.2 _) (sq_nonneg _)

/-- A partial Cholesky decomposition. -/
theorem psd_partial (hC : Psd C) {x f : I → S → ℝ} (hf : ∀ i s, f i s = ∑ t, C s t * x i t)
    (h : Gersh (fun i j => ∑ s, x i s * f j s) 1) : Psd fun s t => C s t - ∑ i, f i s * f i t := by
  refine .of_dotProduct_mulVec_nonneg (Matrix.ext fun s t => congrArg₂ (· - ·) (hC.1.apply s t) (by simp only [mul_comm])) fun y => ?_
  --> y : S → ℝ  ⊢ 0 ≤ star y ⬝ᵥ (Matrix.of fun s t => C s t - ∑ i, f i s * f i t).mulVec y
  simp only [hf] at h
  --> h : Gersh (fun i j => ∑ x_1, x i x_1 * ∑ t, C x_1 t * x j t) 1
  have h1 : ∑ i, bil C (x i) y ^ 2 ≤ _ := (dom_apply hC y).bessel hC h zero_le_one
  --> h1 : ∑ i, bil C (x i) y ^ 2 ≤ 1 * bil C y y
  have h2 := bil_gram f (fun _ _ => rfl) y y
  --> h2 : bil (fun x x_1 => ∑ i, f i x * f i x_1) y y = ∑ i, (∑ s, f i s * y s) * ∑ s, f i s * y s
  simp only [bil_comm hC (x _)] at h1
  --> h1 : ∑ x_1, bil C y (x x_1) ^ 2 ≤ 1 * bil C y y
  simp only [bil, ← hf, mul_comm (f _ _) (y _), sq] at h1 h2
  --> h1 : ∑ x, (∑ x_1, y x_1 * f x x_1) * ∑ x_1, y x_1 * f x x_1 ≤ 1 * ∑ s, y s * ∑ t, C s t * y t
  --> h2 : ∑ x, y x * ∑ x_1, (∑ i, f i x * f i x_1) * y x_1 = ∑ x, (∑ x_1, y x_1 * f x x_1) * ∑ x_1, y x_1 * f x x_1
  simp only [dotProduct, Matrix.mulVec, Matrix.of_apply, star_trivial, sub_mul, mul_sub, sum_sub_distrib]
  --> ⊢ 0 ≤ ∑ x, y x * ∑ x_1, C x x_1 * y x_1 - ∑ x, y x * ∑ x_1, (∑ i, f i x * f i x_1) * y x_1
  linarith

theorem psd_pow (hK : Psd K) (a : ℕ) : Psd (K ^ a) := by
  simpa [Psd, Pi.pow_def] using psd_prod (range a) fun _ => hK

/-- Bounds for the blocks with `a` excited legs coming in and `b` going out, when the bond weights are `1 + K`. -/
structure Blocks (w : S → ℝ) (K : S → S → ℝ) (h : ℕ → ℕ → ℝ) : Prop where
  psd : Psd K
  block : ∀ a < 3, ∀ b < 3, Block w (K ^ a) (K ^ b) (h a b ^ 2)

theorem blocks_of {h : ℕ → ℕ → ℝ} (hh : ∀ a b, h a b = h b a) (hw : ∀ s, 0 < w s) (z : I → S → ℝ) (v : S → ℝ) (l : ℕ → ℝ)
    (hK : Psd fun s t => K s t - ∑ i, z i s * z i t) (h0 : ∀ a < 3, bil (K ^ a) w w ≤ h a 0 ^ 2)
    (h1 : ∀ a < 2, Gersh (fun i j => bil (K ^ (a + 1)) (w * z i) (w * z j)) (l a) ∧ 0 ≤ l a ∧
      l a + bil (K ^ (a + 2)) w w - ∑ i, bil (K ^ (a + 1)) (w * z i) (w * z i) ≤ h (a + 1) 1 ^ 2)
    (h2 : ∀ s, 0 < v s ∧ ∑ t, K s t ^ 2 * (w t * v t) ≤ h 2 2 * v s) : Blocks w K h := by
  have psd : Psd K := by
    convert! hK.add (psd_of_gram z fun _ _ => rfl)
    --> ⊢ Matrix.of K = (Matrix.of fun s t => K s t - ∑ i, z i s * z i t) + Matrix.of fun x x_1 => ∑ k, z k x * z k x_1
    ext s t
    --> s t : S  ⊢ Matrix.of K s t = (… + …) s t
    exact (sub_add_cancel _ _).symm
  have key (a b) (ha : a < 3) (hb : b ≤ a) : Block w (K ^ a) (K ^ b) (h a b ^ 2) := by
    obtain rfl | rfl | ⟨rfl, rfl⟩ : b = 0 ∨ b = 1 ∨ a = 2 ∧ b = 2 := by omega
    --> ⊢ Block w (K ^ a) (K ^ 0) (h a 0 ^ 2)
    · exact block_frobenius (psd_pow psd 0) (by simpa using h0 a ha)
    --> ⊢ Block w (K ^ a) (K ^ 1) (h a 1 ^ 2)
    · obtain ⟨a, rfl⟩ := Nat.exists_eq_add_one.2 hb
      --> ha : a + 1 < 3;  hb : 1 ≤ a + 1  ⊢ Block w (K ^ (a + 1)) (K ^ 1) (h (a + 1) 1 ^ 2)
      obtain ⟨g, l0, l1⟩ := h1 a (by omega)
      --> g : Gersh (fun i j => bil (K ^ (a + 1)) (w * z i) (w * z j)) (l a);  l0 : 0 ≤ l a
      --> l1 : l a + bil (K ^ (a + 2)) w w - ∑ i, bil (K ^ (a + 1)) (w * z i) (w * z i) ≤ h (a + 1) 1 ^ 2
      rw [pow_one]
      --> ⊢ Block w (K ^ (a + 1)) K (h (a + 1) 1 ^ 2)
      exact block_deflate (psd_pow psd _) z hK g l0 (by rwa [← pow_succ])
    --> ⊢ Block w (K ^ 2) (K ^ 2) (h 2 2 ^ 2)
    · exact block_schur (psd_pow psd 2) hw (v := v) (by simpa using h2)
  exact ⟨psd, fun a ha b hb => (le_total b a).elim (key a b ha) fun hab => hh b a ▸ (key b a hb hab).symm (psd_pow psd b) (sq_nonneg _)⟩

end BC.Hat
end

section -- BC.Hat.Ring
/-! Gluing the block norms of a site tensor around a ring. -/

namespace BC.Hat

open Finset Matrix

variable {S D : Type*} [Fintype S] [Fintype D] [DecidableEq S] {n : ℕ}

/-- As a map from the left and lower legs to the right and upper ones, the tensor has norm at most `h`. -/
def Bnd (A : D → D → Matrix S S ℝ) (h : ℝ) : Prop := ∀ x : D → S → ℝ, ∑ u, sq2 (∑ d, x d ᵥ* A d u) ≤ h ^ 2 * ∑ d, sq2 (x d)

theorem sum_fin_cons {M : Type*} [AddCommMonoid M] (g : (Fin (n + 1) → D) → M) : ∑ d, g d = ∑ a, ∑ d, g (Fin.cons a d) :=
  ((Fin.consEquiv fun _ => D).sum_comp g).symm.trans (Fintype.sum_prod_type _)

theorem bnd_chain {A : Fin n → D → D → Matrix S S ℝ} {h : Fin n → ℝ} (hA : ∀ i, Bnd (A i) (h i)) :
    Bnd (fun d u : Fin n → D => (List.ofFn fun i => A i (d i) (u i)).prod) (∏ i, h i) := by
  induction n with
  --> A : Fin 0 → D → D → Matrix S S ℝ;  h : Fin 0 → ℝ;  hA : ∀ (i : Fin 0), Bnd (A i) (h i)
  | zero => simp [Bnd]
  | succ n ih =>
    --> ih : ∀ {A : Fin n → D → D → Matrix S S ℝ} {h : Fin n → ℝ}, (∀ (i : Fin n), Bnd (A i) (h i)) → Bnd (fun d u => (List.ofFn fun i => A i (d i) (u i)).prod) (∏ i, h i)
    --> A : Fin (n + 1) → D → D → Matrix S S ℝ;  h : Fin (n + 1) → ℝ
    --> hA : ∀ (i : Fin (n + 1)), Bnd (A i) (h i)
    intro x
    --> x : (Fin (n + 1) → D) → S → ℝ  ⊢ ∑ u, sq2 (∑ d, x d ᵥ* … d u) ≤ (∏ i, h i) ^ 2 * ∑ d, sq2 (x d)
    simp only [sum_fin_cons, List.ofFn_succ, List.prod_cons, Fin.cons_zero, Fin.cons_succ, ← vecMul_vecMul, Fin.prod_univ_succ]
    --> ⊢ ∑ x_1, ∑ x_2, sq2 (∑ x_3, ∑ x_4, x (Fin.cons x_3 x_4) ᵥ* A 0 x_3 x_1 ᵥ* (List.ofFn fun i => A i.succ (x_4 i) (x_2 i)).prod) ≤ (h 0 * ∏ i, h i.succ) ^ 2 * ∑ a, ∑ d, sq2 (x (Fin.cons a d))
    refine (sum_le_sum fun u _ => le_trans (le_of_eq (sum_congr rfl fun v _ => ?_))
      (ih (fun i => hA i.succ) fun d => ∑ a, x (Fin.cons a d) ᵥ* A 0 a u)).trans ?_
    --> u : D;  x✝¹ : u ∈ univ;  v : Fin n → D;  x✝ : v ∈ univ
    --> ⊢ sq2 (∑ x_1, ∑ x_2, x (Fin.cons x_1 x_2) ᵥ* A 0 x_1 u ᵥ* (List.ofFn fun i => A i.succ (x_2 i) (v i)).prod) = sq2 (∑ d, (∑ a, x (Fin.cons a d) ᵥ* A 0 a u) ᵥ* (fun d u => (List.ofFn fun i => A i.succ (d i) (u i)).prod) d v)
    · rw [sum_comm]
      --> ⊢ sq2 (∑ y, ∑ x_1, x (Fin.cons x_1 y) ᵥ* A 0 x_1 u ᵥ* (List.ofFn fun i => A i.succ (y i) (v i)).prod) = …
      simp only [sum_vecMul]
    --> ⊢ ∑ i, (∏ i, h i.succ) ^ 2 * ∑ d, sq2 (∑ a, x (Fin.cons a d) ᵥ* A 0 a i) ≤ …
    rw [← mul_sum, sum_comm, mul_comm (h 0), mul_pow, mul_assoc]
    --> ⊢ (∏ i, h i.succ) ^ 2 * ∑ y, ∑ x_1, sq2 (∑ a, x (Fin.cons a y) ᵥ* A 0 a x_1) ≤ (∏ i, h i.succ) ^ 2 * (h 0 ^ 2 * ∑ a, ∑ d, sq2 (x (Fin.cons a d)))
    refine mul_le_mul_of_nonneg_left ((sum_le_sum fun d _ => hA 0 _).trans_eq ?_) (sq_nonneg _)
    --> ⊢ ∑ i, h 0 ^ 2 * ∑ d, sq2 (x (Fin.cons d i)) = h 0 ^ 2 * ∑ a, ∑ d, sq2 (x (Fin.cons a d))
    rw [← mul_sum, sum_comm]

theorem Bnd.entry {A : D → D → Matrix S S ℝ} {h : ℝ} (hA : Bnd A h) (h0 : 0 ≤ h) (x y : D → ℝ) (α : S) :
    ∑ u, (∑ d, x d * A d u α α) * y u ≤ h * (√(sq2 x) * √(sq2 y)) := by
  rw [← mul_assoc]
  --> ⊢ ∑ u, (∑ d, x d * A d u α α) * y u ≤ h * √(sq2 x) * √(sq2 y)
  refine (Real.sum_mul_le_sqrt_mul_sqrt _ _ _).trans (mul_le_mul_of_nonneg_right (Real.sqrt_le_iff.2 ⟨by positivity, ?_⟩) (by positivity))
  --> ⊢ ∑ i, (∑ d, x d * A d i α α) ^ 2 ≤ (h * √(sq2 x)) ^ 2
  rw [mul_pow, Real.sq_sqrt (sq2_nonneg x)]
  --> ⊢ ∑ i, (∑ d, x d * A d i α α) ^ 2 ≤ h ^ 2 * sq2 x
  refine le_trans (sum_le_sum fun u _ => le_trans (le_of_eq ?_) (single_le_sum (fun _ _ => sq_nonneg _) (mem_univ α)))
    ((hA fun d => Pi.single α (x d)).trans_eq ?_)
  --> u : D;  x✝ : u ∈ univ  ⊢ (∑ d, x d * A d u α α) ^ 2 = (∑ d, Pi.single α (x d) ᵥ* A d u) α ^ 2
  · simp
  --> ⊢ h ^ 2 * ∑ d, sq2 (Pi.single α (x d)) = h ^ 2 * sq2 x
  · simp [sq2, Pi.single_apply]

def ringForm (A : Fin n → D → D → Matrix S S ℝ) (x y : (Fin n → D) → ℝ) : ℝ :=
  ∑ u, (∑ d, x d * ∑ a : Fin n → S, ∏ i, A i (d i) (u i) (a i) (a (finRotate n i))) * y u

theorem sum_perm (e : Fin n ≃ Fin n) (g : (Fin n → D) → ℝ) : ∑ d : Fin n → D, g (d ∘ e) = ∑ d, g d :=
  (e.symm.arrowCongr (.refl D)).sum_comp g

/-- Closing the ring costs the dimension of any one bond. -/
theorem ringForm_le {A : Fin (n + 1) → D → D → Matrix S S ℝ} {h : Fin (n + 1) → ℝ} (hA : ∀ i, Bnd (A i) (h i)) (h0 : ∀ i, 0 ≤ h i)
    (j : Fin (n + 1)) (I : Finset S) (hI : ∀ α ∉ I, ∀ d u β, A j d u α β = 0) (x y) :
    ringForm A x y ≤ #I * ((∏ i, h i) * (√(sq2 x) * √(sq2 y))) := by
  wlog hj : j = 0 generalizing A h j x y
  --> this : ∀ {A : Fin (n + 1) → D → D → Matrix S S ℝ} {h : Fin (n + 1) → ℝ}, (∀ (i : Fin (n + 1)), Bnd (A i) (h i)) → (∀ (i : Fin (n + 1)), 0 ≤ h i) → ∀ (j : Fin (n + 1)), (∀ α ∉ I, ∀ (d u : D) (β : S), A j d u α β = 0) → ∀ (x y : (Fin (n + 1) → D) → ℝ), j = 0 → ringForm A x y ≤ ↑(#I) * ((∏ i, h i) * (√(sq2 x) * √(sq2 y)))
  --> hj : ¬j = 0
  · have := this (fun i => hA (j + i)) (fun i => h0 _) 0 (by rwa [add_zero]) (fun d => x (d ∘ (Equiv.addLeft j).symm))
      (fun d => y (d ∘ (Equiv.addLeft j).symm)) rfl
    --> this : (ringForm (fun i => A (j + i)) (fun d => x (d ∘ ⇑(Equiv.symm (Equiv.addLeft j)))) fun d => y (d ∘ ⇑(Equiv.symm (Equiv.addLeft j)))) ≤ ↑(#I) * ((∏ i, h (j + i)) * (√(sq2 fun d => x (d ∘ ⇑(Equiv.symm (Equiv.addLeft j)))) * √(sq2 fun d => y (d ∘ ⇑(Equiv.symm (Equiv.addLeft j))))))
    rw [sq2, sq2, sum_perm _ (x · ^ 2), sum_perm _ (y · ^ 2), show ∏ i, h (j + i) = _ from Equiv.prod_comp (.addLeft j) h] at this
    --> this : … ≤ ↑(#I) * ((∏ i, h i) * (√(∑ d, x d ^ 2) * √(∑ d, y d ^ 2)))
    refine le_trans (le_of_eq ?_) this
    --> ⊢ ringForm A x y = ringForm (fun i => A (j + i)) (fun d => x (d ∘ ⇑(Equiv.symm (Equiv.addLeft j)))) fun d => y (d ∘ ⇑(Equiv.symm (Equiv.addLeft j)))
    refine (sum_perm (Equiv.addLeft j).symm _).symm.trans (sum_congr rfl fun u _ => congrArg (· * _) ?_)
    --> u : Fin (n + 1) → D;  x✝ : u ∈ univ
    --> ⊢ ∑ d, x d * ∑ a, ∏ i, A i (d i) ((u ∘ ⇑(Equiv.symm (Equiv.addLeft j))) i) (a i) (a ((finRotate (n + 1)) i)) = ∑ d, … d * ∑ a, ∏ i, (fun i => A (j + i)) i (d i) (u i) (a i) (a ((finRotate (n + 1)) i))
    refine (sum_perm (Equiv.addLeft j).symm _).symm.trans (sum_congr rfl fun d _ => congrArg (_ * ·) ?_)
    --> d : Fin (n + 1) → D;  x✝ : d ∈ univ
    --> ⊢ ∑ a, ∏ i, A i (… i) ((u ∘ ⇑(Equiv.symm (Equiv.addLeft j))) i) (a i) (a ((finRotate (n + 1)) i)) = …
    refine (sum_perm (Equiv.addLeft j).symm _).symm.trans (sum_congr rfl fun a _ => ?_)
    --> a : Fin (n + 1) → S;  x✝ : a ∈ univ
    --> ⊢ ∏ i, A i … … ((a ∘ ⇑(Equiv.symm (Equiv.addLeft j))) i) ((a ∘ ⇑(Equiv.symm (Equiv.addLeft j))) ((finRotate (n + 1)) i)) = …
    exact (Fintype.prod_equiv (.addLeft j) _ _ fun i => by simp [add_assoc]).symm
  --> hj : j = 0
  subst hj
  --> hI : ∀ α ∉ I, ∀ (d u : D) (β : S), A 0 d u α β = 0
  simp only [ringForm, ← trace_ofFn_prod _ n.succ_pos]
  --> ⊢ ∑ x_1, (∑ x_2, x x_2 * (List.ofFn fun i => A i (x_2 i) (x_1 i)).prod.trace) * y x_1 ≤ …
  refine le_trans (le_of_eq ?_) ((sum_le_card_nsmul I _ _ fun α _ => (bnd_chain hA).entry (prod_nonneg fun i _ => h0 i) x y α).trans_eq
    (nsmul_eq_mul ..))
  --> ⊢ … = ∑ α ∈ I, ∑ u, (∑ d, x d * (List.ofFn fun i => A i (d i) (u i)).prod α α) * y u
  simp only [sum_comm (s := I), ← sum_mul, ← mul_sum]
  --> ⊢ … = ∑ x_1, (∑ x_2, x x_2 * ∑ i ∈ I, (List.ofFn fun i => A i (x_2 i) (x_1 i)).prod i i) * y x_1
  refine sum_congr rfl fun u _ => congrArg (· * _) (sum_congr rfl fun d _ => congrArg (_ * ·) (sum_subset I.subset_univ fun α _ hα => ?_).symm)
  --> u : Fin (n + 1) → D;  x✝² : u ∈ univ;  d : Fin (n + 1) → D;  x✝¹ : d ∈ univ;  α : S;  x✝ : α ∈ univ
  --> hα : α ∉ I  ⊢ (List.ofFn fun i => A i (d i) (u i)).prod.diag α = 0
  simp [mul_apply, hI α hα]

variable {w : S → ℝ} {K : S → S → ℝ} {h : ℕ → ℕ → ℝ} {q θ : ℝ}

/-- The transfer matrix of the block norms. A ring of excited bonds has the extra factor `1 + q`. -/
def hatT (h : ℕ → ℕ → ℝ) (q : ℝ) (X Y : Fin n → Fin 2) : ℝ :=
  ∑ H : Fin n → Fin 2, (1 + if H = 1 then q else 0) * ∏ i, h (H i + X i) (H (finRotate n i) + Y i)

def feat (Φ : Fin 2 → S → S → ℝ) (X : Fin n → Fin 2) (d σ : Fin n → S) : ℝ := ∏ i, Φ (X i) (d i) (σ i)

def siteT (w : S → ℝ) (Φ : Fin 2 → S → S → ℝ) (l x r y : Fin 2) (d u : S) : Matrix S S ℝ :=
  of fun α β => ∑ s, w s * (Φ l α s * Φ r β s) * Φ x d s * Φ y u s

variable {Φ : Fin 2 → S → S → ℝ}

omit [DecidableEq S] in
theorem bnd_site (hB : Blocks w K h) (hΦ : ∀ (b : Fin 2) s t, K s t ^ b.val = ∑ α, Φ b α s * Φ b α t) (l x r y : Fin 2) :
    Bnd (siteT w Φ l x r y) (h (l + x) (r + y)) := fun c => by
  --> ⊢ ∑ u, sq2 (∑ d, c d ᵥ* siteT w Φ l x r y d u) ≤ h (↑l + ↑x) (↑r + ↑y) ^ 2 * ∑ d, sq2 (c d)
  have gram (a b : Fin 2) (s t) : (K ^ (a.val + b)) s t = ∑ p : S × S, Φ b p.1 s * Φ a p.2 s * (Φ b p.1 t * Φ a p.2 t) := by
    simp only [Pi.pow_apply, add_comm a.val]
    --> ⊢ K s t ^ (↑b + ↑a) = ∑ p, Φ b p.1 s * Φ a p.2 s * (Φ b p.1 t * Φ a p.2 t)
    simp only [pow_add, hΦ, sum_mul_sum, Fintype.sum_prod_type, mul_mul_mul_comm]
  have := hB.block (l + x) (by omega) (r + y) (by omega) _ _ (dom_gram _ (gram l x) fun p => c p.1 p.2)
  --> this : bil (K ^ (↑r + ↑y)) (w * fun s => ∑ i, c i.1 i.2 * (Φ x i.1 s * Φ l i.2 s)) (w * fun s => ∑ i, c i.1 i.2 * (Φ x i.1 s * Φ l i.2 s)) ≤ h (↑l + ↑x) (↑r + ↑y) ^ 2 * sq2 fun p => c p.1 p.2
  simp only [bil_gram _ (gram r y), ← sq, sq2, Fintype.sum_prod_type] at this
  --> this : ∑ x_1, ∑ x_2, (∑ x_3, Φ y x_1 x_3 * Φ r x_2 x_3 * (w * fun s => ∑ x_4, ∑ x_5, c x_4 x_5 * (Φ x x_4 s * Φ l x_5 s)) x_3) ^ 2 ≤ h (↑l + ↑x) (↑r + ↑y) ^ 2 * ∑ x, ∑ x_1, c x x_1 ^ 2
  refine le_trans (le_of_eq (sum_congr rfl fun u _ => sum_congr rfl fun β _ => congrArg (· ^ 2) ?_)) this
  --> u : S;  x✝¹ : u ∈ univ;  β : S;  x✝ : β ∈ univ
  --> ⊢ (∑ d, c d ᵥ* siteT w Φ l x r y d u) β = ∑ x_1, Φ y u x_1 * Φ r β x_1 * (w * fun s => ∑ x_2, ∑ x_3, c x_2 x_3 * (Φ x x_2 s * Φ l x_3 s)) x_1
  simp only [Finset.sum_apply, vecMul, dotProduct, siteT, of_apply, Pi.mul_apply, mul_sum]
  --> ⊢ ∑ c_1, ∑ i, ∑ i_1, c c_1 i * (w i_1 * (Φ l i i_1 * Φ r β i_1) * Φ x c_1 i_1 * Φ y u i_1) = ∑ x_1, ∑ x_2, ∑ i, Φ y u x_1 * Φ r β x_1 * (w x_1 * (c x_2 i * (Φ x x_2 x_1 * Φ l i x_1)))
  rw [sum_comm_cycle]
  --> ⊢ ∑ z, ∑ x_1, ∑ y_1, c x_1 y_1 * (w z * (Φ l y_1 z * Φ r β z) * Φ x x_1 z * Φ y u z) = …
  exact sum_congr rfl fun _ _ => sum_congr rfl fun _ _ => sum_congr rfl fun _ _ => by ring

omit [DecidableEq S] in
theorem ringW_expand (hΦ : ∀ (b : Fin 2) s t, K s t ^ b.val = ∑ α, Φ b α s * Φ b α t) (σ : Fin n → S) :
    ringW w (1 + K) n σ = ∑ H : Fin n → Fin 2, ∑ a : Fin n → S,
      ∏ i, w (σ i) * (Φ (H i) (a i) (σ i) * Φ (H (finRotate n i)) (a (finRotate n i)) (σ i)) := by
  have e (s t) : (1 + K) s t = ∑ b : Fin 2, K s t ^ b.val := by simp
  simp only [ringW, e, hΦ, mul_sum, Fintype.prod_sum]
  --> ⊢ ∑ x, ∑ x_1, ∏ i, w (σ i) * (Φ (x i) (x_1 i) (σ i) * Φ (x i) (x_1 i) (σ ((finRotate n) i))) = …
  refine (sum_perm (finRotate n) _).symm.trans (sum_congr rfl fun H _ => (sum_perm (finRotate n) _).symm.trans (sum_congr rfl fun a _ => ?_))
  --> H : Fin n → Fin 2;  x✝¹ : H ∈ univ;  a : Fin n → S;  x✝ : a ∈ univ
  --> ⊢ ∏ i, w (σ i) * (Φ ((H ∘ ⇑(finRotate n)) i) ((a ∘ ⇑(finRotate n)) i) (σ i) * Φ ((H ∘ ⇑(finRotate n)) i) ((a ∘ ⇑(finRotate n)) i) (σ ((finRotate n) i))) = …
  simp only [prod_mul_distrib, Function.comp_apply, Equiv.prod_comp (finRotate n) fun i => Φ (H i) (a i) (σ i)]
  --> ⊢ (∏ x, w (σ x)) * ((∏ x, Φ (H ((finRotate n) x)) (a ((finRotate n) x)) (σ x)) * ∏ i, Φ (H i) (a i) (σ i)) = (∏ x, w (σ x)) * ((∏ i, Φ (H i) (a i) (σ i)) * ∏ x, Φ (H ((finRotate n) x)) (a ((finRotate n) x)) (σ x))
  ring

theorem pattern_le (hB : Blocks w K h) (h0 : ∀ a b, 0 ≤ h a b) (hΦ : ∀ (b : Fin 2) s t, K s t ^ b.val = ∑ α, Φ b α s * Φ b α t)
    {o : S} (ho : ∀ α ≠ o, Φ 0 α = 0) (hq : Fintype.card S ≤ q) (X Y : Fin (n + 1) → Fin 2) (x y : (Fin (n + 1) → S) → ℝ) :
    ∑ σ, ringW w (1 + K) (n + 1) σ * ((∑ d, x d * feat Φ X d σ) * ∑ u, y u * feat Φ Y u σ) ≤ hatT h q X Y * (√(sq2 x) * √(sq2 y)) := by
  trans ∑ H : Fin (n + 1) → Fin 2, ringForm (fun i => siteT w Φ (H i) (X i) (H (finRotate _ i)) (Y i)) x y
  --> ⊢ … ≤ ∑ H, ringForm (fun i => siteT w Φ (H i) (X i) (H ((finRotate (n + 1)) i)) (Y i)) x y
  · simp only [ringW_expand hΦ, sum_mul _ _ (_ * _)]
    --> ⊢ ∑ x_1, ∑ x_2, ∑ i, (∏ i_1, w (x_1 i_1) * (Φ (x_2 i_1) (i i_1) (x_1 i_1) * Φ (x_2 ((finRotate (n + 1)) i_1)) (i ((finRotate (n + 1)) i_1)) (x_1 i_1))) * ((∑ d, x d * feat Φ X d x_1) * ∑ u, y u * feat Φ Y u x_1) ≤ …
    refine (sum_comm.trans (sum_congr rfl fun H _ => ?_)).le
    --> H : Fin (n + 1) → Fin 2;  x✝ : H ∈ univ
    --> ⊢ ∑ x_1, ∑ i, (∏ i_1, w (x_1 i_1) * (Φ (H i_1) (i i_1) (x_1 i_1) * Φ (H ((finRotate (n + 1)) i_1)) (i ((finRotate (n + 1)) i_1)) (x_1 i_1))) * … = …
    simp only [ringForm, siteT, of_apply, Fintype.prod_sum, mul_sum _ (y · * _)]
    --> ⊢ ∑ x_1, ∑ x_2, (∏ i, w (x_1 i) * (Φ (H i) (x_2 i) (x_1 i) * Φ (H ((finRotate (n + 1)) i)) (x_2 ((finRotate (n + 1)) i)) (x_1 i))) * ∑ i, (∑ d, x d * feat Φ X d x_1) * (y i * feat Φ Y i x_1) = ∑ x_1, (∑ x_2, x x_2 * ∑ a, ∑ x, ∏ i, w (x i) * (Φ (H i) (a i) (x i) * Φ (H ((finRotate (n + 1)) i)) (a ((finRotate (n + 1)) i)) (x i)) * Φ (X i) (x_2 i) (x i) * Φ (Y i) (x_1 i) (x i)) * y x_1
    simp only [mul_sum, sum_mul]
    --> ⊢ ∑ x_1, ∑ x_2, ∑ x_3, ∑ i, … * (x i * feat Φ X i x_1 * (y x_3 * feat Φ Y x_3 x_1)) = ∑ x_1, ∑ x_2, ∑ x_3, ∑ i, (x x_2 * ∏ i_1, w (i i_1) * (Φ (H i_1) (x_3 i_1) (i i_1) * Φ (H ((finRotate (n + 1)) i_1)) (x_3 ((finRotate (n + 1)) i_1)) (i i_1)) * Φ (X i_1) (x_2 i_1) (i i_1) * Φ (Y i_1) (x_1 i_1) (i i_1)) * y x_1
    refine sum_comm_cycle.trans (sum_congr rfl fun u _ => sum_comm_cycle.trans (sum_congr rfl fun d _ =>
      sum_comm.trans (sum_congr rfl fun a _ => sum_congr rfl fun σ _ => ?_)))
    --> u : Fin (n + 1) → S;  x✝³ : u ∈ univ;  d : Fin (n + 1) → S;  x✝² : d ∈ univ;  a : Fin (n + 1) → S
    --> x✝¹ : a ∈ univ;  σ : Fin (n + 1) → S;  x✝ : σ ∈ univ
    --> ⊢ (∏ i, w (σ i) * (Φ (H i) (a i) (σ i) * Φ (H ((finRotate (n + 1)) i)) (a ((finRotate (n + 1)) i)) (σ i))) * (x d * feat Φ X d σ * (y u * feat Φ Y u σ)) = (x d * ∏ i, w (σ i) * (Φ (H i) (a i) (σ i) * Φ (H ((finRotate (n + 1)) i)) (a ((finRotate (n + 1)) i)) (σ i)) * Φ (X i) (d i) (σ i) * Φ (Y i) (u i) (σ i)) * y u
    simp only [prod_mul_distrib, feat]
    --> ⊢ (∏ x, w (σ x)) * ((∏ x, Φ (H x) (a x) (σ x)) * ∏ x, Φ (H ((finRotate (n + 1)) x)) (a ((finRotate (n + 1)) x)) (σ x)) * ((x d * ∏ i, Φ (X i) (d i) (σ i)) * (y u * ∏ i, Φ (Y i) (u i) (σ i))) = x d * (((∏ x, w (σ x)) * ((∏ x, Φ (H x) (a x) (σ x)) * ∏ x, Φ (H ((finRotate (n + 1)) x)) (a ((finRotate (n + 1)) x)) (σ x)) * ∏ i, Φ (X i) (d i) (σ i)) * ∏ i, Φ (Y i) (u i) (σ i)) * y u
    ring
  --> ⊢ ∑ H, ringForm (fun i => siteT w Φ (H i) (X i) (H ((finRotate (n + 1)) i)) (Y i)) x y ≤ …
  rw [hatT, sum_mul]
  --> ⊢ … ≤ ∑ i, ((1 + if i = 1 then q else 0) * ∏ i_1, h (↑(i i_1) + ↑(X i_1)) (↑(i ((finRotate (n + 1)) i_1)) + ↑(Y i_1))) * (√(sq2 x) * √(sq2 y))
  refine sum_le_sum fun H _ => ?_
  --> H : Fin (n + 1) → Fin 2;  x✝ : H ∈ univ
  --> ⊢ … ≤ ((1 + if H = 1 then q else 0) * ∏ i, h (↑(H i) + ↑(X i)) (↑(H ((finRotate (n + 1)) i)) + ↑(Y i))) * (√(sq2 x) * √(sq2 y))
  have key := ringForm_le (fun i => bnd_site hB hΦ (H i) (X i) (H (finRotate _ i)) (Y i)) fun _ => h0 _ _
  --> key : ∀ (j : Fin (n + 1)) (I : Finset S), (∀ α ∉ I, ∀ (d u β : S), siteT w Φ (H j) (X j) (H ((finRotate (n + 1)) j)) (Y j) d u α β = 0) → ∀ (x y : (Fin (n + 1) → S) → ℝ), ringForm (fun i => siteT w Φ (H i) (X i) (H ((finRotate (n + 1)) i)) (Y i)) x y ≤ ↑(#I) * ((∏ i, h (↑(H i) + ↑(X i)) (↑(H ((finRotate (n + 1)) i)) + ↑(Y i))) * (√(sq2 x) * √(sq2 y)))
  have pos := mul_nonneg (prod_nonneg (s := univ) fun i _ => h0 (H i + X i) (H (finRotate _ i) + Y i))
    (show 0 ≤ √(sq2 x) * √(sq2 y) by positivity)
  --> pos : 0 ≤ (∏ i, h (↑(H i) + ↑(X i)) (↑(H ((finRotate (n + 1)) i)) + ↑(Y i))) * (√(sq2 x) * √(sq2 y))
  rw [mul_assoc]
  --> ⊢ … ≤ (1 + if H = 1 then q else 0) * ((∏ i, …) * (√(sq2 x) * √(sq2 y)))
  split_ifs with hH
  --> hH : H = 1
  --> ⊢ ringForm (fun i => siteT w Φ (H i) (X i) (H ((finRotate (n + 1)) i)) (Y i)) x y ≤ (1 + q) * ((∏ i, h (↑(H i) + ↑(X i)) (↑(H ((finRotate (n + 1)) i)) + ↑(Y i))) * (√(sq2 x) * √(sq2 y)))
  · exact (key 0 univ (by simp) x y).trans (mul_le_mul_of_nonneg_right (hq.trans (by simp)) pos)
  --> hH : ¬H = 1
  --> ⊢ ringForm (fun i => siteT w Φ (H i) (X i) (H ((finRotate (n + 1)) i)) (Y i)) x y ≤ (1 + 0) * ((∏ i, h (↑(H i) + ↑(X i)) (↑(H ((finRotate (n + 1)) i)) + ↑(Y i))) * (√(sq2 x) * √(sq2 y)))
  obtain ⟨j, hj⟩ := Function.ne_iff.1 hH
  --> j : Fin (n + 1);  hj : H j ≠ 1 j
  have hj : H j = 0 := by rw [Pi.one_apply] at hj; /-> hj : H j ≠ 1 -/ omega
  exact (key j {o} (fun α hα => by simp [siteT, hj, ho α (notMem_singleton.1 hα)]) x y).trans_eq (by simp)

/-- The bound on the excited part of `hatT`. -/
def HatGap (h : ℕ → ℕ → ℝ) (q : ℝ) (n : ℕ) (θ : ℝ) : Prop :=
  0 ≤ θ ∧ (∀ a b, 0 ≤ h a b) ∧ ∀ c : (Fin n → Fin 2) → ℝ, c 0 = 0 → bil (hatT h q) c c ≤ θ * sq2 c

theorem ring_gap [Nonempty S] (hB : Blocks w K h) (hW : ∀ σ, 0 ≤ ringW w (1 + K) (n + 1) σ) (hq : Fintype.card S ≤ q)
    (hθ : HatGap h q (n + 1) θ) (v) (hv : (v ⬝ᵥ fun σ => √(ringW w (1 + K) (n + 1) σ)) = 0) :
    v ⬝ᵥ transfer (ringW w (1 + K) (n + 1)) (ringV (1 + K) (n + 1)) *ᵥ v ≤ θ * (v ⬝ᵥ v) := by
  obtain ⟨o⟩ := ‹Nonempty S›
  --> o : S
  obtain ⟨Φ, hΦ, h0⟩ : ∃ Φ : Fin 2 → S → S → ℝ, (∀ (b : Fin 2) s t, K s t ^ b.val = ∑ α, Φ b α s * Φ b α t) ∧
      Φ 0 = fun α _ => if α = o then 1 else 0 := by
    obtain ⟨U, hU⟩ := gram_of_psd hB.psd
    --> U : S → S → ℝ;  hU : ∀ (s t : S), K s t = ∑ k, U k s * U k t
    exact ⟨![fun α _ => if α = o then 1 else 0, U], by simp [← hU], rfl⟩
  --> Φ : Fin 2 → S → S → ℝ;  hΦ : ∀ (b : Fin 2) (s t : S), K s t ^ ↑b = ∑ α, Φ b α s * Φ b α t
  --> h0 : Φ 0 = fun α x => if α = o then 1 else 0
  set W := ringW w (1 + K) (n + 1)
  --> ⊢ v ⬝ᵥ transfer W (ringV (1 + K) (n + 1)) *ᵥ v ≤ θ * v ⬝ᵥ v
  obtain ⟨x, hx⟩ : ∃ x : (Fin (n + 1) → Fin 2) → (Fin (n + 1) → S) → ℝ, ∀ X d, ∑ σ, feat Φ X d σ * (v σ * √(W σ)) = x X d := ⟨_, fun _ _ => rfl⟩
  have e1 : v ⬝ᵥ transfer W (ringV (1 + K) (n + 1)) *ᵥ v = ∑ X, sq2 (x X) := by
    have e (s t) : (1 + K) s t = ∑ b : Fin 2, K s t ^ b.val := by simp
    have := bil_gram (C := ringV (1 + K) (n + 1)) (fun p : _ × _ => feat Φ p.1 p.2)
      (by simp only [ringV, e, hΦ, Fintype.prod_sum, Fintype.sum_prod_type, feat, prod_mul_distrib, implies_true])
      (fun σ => v σ * √(W σ)) fun σ => v σ * √(W σ)
    --> this : (bil (ringV (1 + K) (n + 1)) (fun σ => v σ * √(W σ)) fun σ => v σ * √(W σ)) = ∑ i, (∑ s, feat Φ i.1 i.2 s * (v s * √(W s))) * ∑ s, feat Φ i.1 i.2 s * (v s * √(W s))
    simp only [hx, Fintype.sum_prod_type, ← sq] at this
    --> this : (bil (ringV (1 + K) (n + 1)) (fun σ => v σ * √(W σ)) fun σ => v σ * √(W σ)) = ∑ x_1, ∑ x_2, x x_1 x_2 ^ 2
    refine Eq.trans ?_ this
    --> ⊢ … = bil (ringV (1 + K) (n + 1)) (fun σ => v σ * √(W σ)) fun σ => v σ * √(W σ)
    simp only [bil, dotProduct, mulVec, transfer, of_apply, mul_sum]
    --> ⊢ ∑ i, ∑ i_1, v i * (√(W i) * ringV (1 + K) (n + 1) i i_1 * √(W i_1) * v i_1) = ∑ x, ∑ i, v x * √(W x) * (ringV (1 + K) (n + 1) x i * (v i * √(W i)))
    exact sum_congr rfl fun _ _ => sum_congr rfl fun _ _ => by ring
  have e2 : ∑ σ, √(W σ) * (∑ X, ∑ d, x X d * feat Φ X d σ) * v σ = ∑ X, sq2 (x X) := by
    simp only [mul_sum, sum_mul]
    --> ⊢ ∑ x_1, ∑ x_2, ∑ i, √(W x_1) * (x x_2 i * feat Φ x_2 i x_1) * v x_1 = ∑ X, sq2 (x X)
    refine sum_comm_cycle.symm.trans (sum_congr rfl fun X _ => sum_congr rfl fun d _ => ?_)
    --> X : Fin (n + 1) → Fin 2;  x✝¹ : X ∈ univ;  d : Fin (n + 1) → S;  x✝ : d ∈ univ
    --> ⊢ ∑ z, √(W z) * (x X d * feat Φ X d z) * v z = x X d ^ 2
    rw [sq, ← congrArg (x X d * ·) (hx X d), mul_sum]
    --> ⊢ ∑ z, √(W z) * (x X d * feat Φ X d z) * v z = ∑ i, x X d * (feat Φ X d i * (v i * √(W i)))
    exact sum_congr rfl fun _ _ => by ring
  have x0 (d) : x 0 d = 0 := by
    simp only [← hx, feat, Pi.zero_apply, h0, ← mul_sum]
    --> ⊢ (∏ x, if d x = o then 1 else 0) * ∑ i, v i * √(W i) = 0
    exact mul_eq_zero_of_right _ hv
  have e3 : ∑ σ, (√(W σ) * ∑ X, ∑ d, x X d * feat Φ X d σ) ^ 2 ≤ θ * ∑ X, sq2 (x X) := by
    refine le_trans ?_ ((hθ.2.2 (fun X => √(sq2 (x X))) (by simp [sq2, x0])).trans_eq
      (congrArg _ (sum_congr rfl fun _ _ => Real.sq_sqrt (sq2_nonneg _))))
    --> ⊢ … ≤ bil (hatT h q) (fun X => √(sq2 (x X))) fun X => √(sq2 (x X))
    simp only [mul_pow, Real.sq_sqrt (hW _)]
    --> ⊢ ∑ x_1, W x_1 * (∑ X, ∑ d, x X d * feat Φ X d x_1) ^ 2 ≤ …
    simp only [sq, sum_mul_sum (ι := Fin (n + 1) → Fin 2)]
    --> ⊢ ∑ x_1, W x_1 * ∑ i, ∑ j, (∑ d, x i d * feat Φ i d x_1) * ∑ d, x j d * feat Φ j d x_1 ≤ …
    simp only [bil, mul_sum (ι := Fin (n + 1) → Fin 2)]
    --> ⊢ ∑ x_1, ∑ x_2, ∑ i, W x_1 * ((∑ d, x x_2 d * feat Φ x_2 d x_1) * ∑ d, x i d * feat Φ i d x_1) ≤ ∑ x_1, ∑ i, √(sq2 (x x_1)) * (hatT h q x_1 i * √(sq2 (x i)))
    rw [← sum_comm_cycle]
    --> ⊢ ∑ x_1, ∑ y, ∑ z, W z * ((∑ d, x x_1 d * feat Φ x_1 d z) * ∑ d, x y d * feat Φ y d z) ≤ …
    exact sum_le_sum fun X _ => sum_le_sum fun Y _ =>
      (pattern_le hB hθ.2.1 hΦ (o := o) (fun α hα => by simp [h0, hα, Pi.zero_def]) hq X Y _ _).trans_eq (mul_left_comm ..)
  have cs := (sum_mul_sq_le_sq_mul_sq _ _ v).trans (mul_le_mul_of_nonneg_right e3 (sq2_nonneg v))
  --> cs : (∑ i, (√(W i) * ∑ X, ∑ d, x X d * feat Φ X d i) * v i) ^ 2 ≤ (θ * ∑ X, sq2 (x X)) * ∑ i, v i ^ 2
  rw [e2, mul_right_comm] at cs
  --> cs : (∑ X, sq2 (x X)) ^ 2 ≤ (θ * ∑ i, v i ^ 2) * ∑ X, sq2 (x X)
  rw [e1, show v ⬝ᵥ v = sq2 v by simp only [sq2, sq, dotProduct]]
  --> ⊢ ∑ X, sq2 (x X) ≤ θ * sq2 v
  exact le_of_sq_le_mul (mul_nonneg hθ.1 (sq2_nonneg v)) cs

end BC.Hat
end

section -- BC.Hat.Gap
/-! The gap of the block norms' transfer matrix. -/

namespace BC.Hat

open Finset Matrix Numerics

variable {k q n a b : ℕ} {θ : ℝ}

theorem hat_h_nonneg (c a b : ℕ) : 0 ≤ hat_h c a b := by unfold hat_h; /-> ⊢ 0 ≤ ↑(1 - (a + b)) + ↑((c / 1000 ^ if a * b = 1 then 5 else a + b) % 1000) / ↑(if a + b < 2 then 100000 else 1000) -/ positivity

theorem hat_h_comm (c a b : ℕ) : hat_h c a b = hat_h c b a := by rw [hat_h, hat_h, add_comm a, mul_comm a]

theorem hat_M_nonneg (c d l r : ℕ) : 0 ≤ hat_M c d l r := by unfold hat_M hat_h; /-> ⊢ 0 ≤ (∑ u ∈ range 2, (↑(1 - (l + d + (r + u))) + ↑((c / 1000 ^ if (l + d) * (r + u) = 1 then 5 else l + d + (r + u)) % 1000) / ↑(if l + d + (r + u) < 2 then 100000 else 1000)) * 0.56 ^ u) / 0.56 ^ d -/ positivity

noncomputable def matM (k q : ℕ) (d : Fin 2) : Matrix (Fin 2) (Fin 2) ℝ := of fun l r => hat_M (hat_code k q) d l r

theorem prod_le_Q (k q : ℕ) (L : List (Fin 2)) : ∃ d : Fin 2, ∀ l r, ((L.map (matM k q)).prod * matM k q 1) l r ≤ hat_Q k q L.length d l r := by
  induction L with
  --> ⊢ ∃ d, ∀ (l r : Fin 2), ((List.map (matM k q) []).prod * matM k q 1) l r ≤ hat_Q k q [].length ↑d ↑l ↑r
  | nil => exact ⟨1, fun l r => by rw [hat_Q]; /-> l r : Fin 2  ⊢ … ≤ if [].length = 0 then ↑↑1 * hat_M (hat_code k q) 1 ↑l ↑r else max (∑ m ∈ range 2, hat_M (hat_code k q) (↑1) (↑l) m * hat_Q k q ([].length - 1) 0 m ↑r) (∑ m ∈ range 2, hat_M (hat_code k q) (↑1) (↑l) m * hat_Q k q ([].length - 1) 1 m ↑r) -/ simp [matM]⟩
  | cons d L ih =>
    --> d : Fin 2
    --> ih : ∃ d, ∀ (l r : Fin 2), ((List.map (matM k q) L).prod * matM k q 1) l r ≤ hat_Q k q L.length ↑d ↑l ↑r
    --> ⊢ ∃ d_1, ∀ (l r : Fin 2), ((List.map (matM k q) (d :: L)).prod * matM k q 1) l r ≤ hat_Q k q (d :: L).length ↑d_1 ↑l ↑r
    obtain ⟨e, he⟩ := ih
    --> e : Fin 2
    --> he : ∀ (l r : Fin 2), ((List.map (matM k q) L).prod * matM k q 1) l r ≤ hat_Q k q L.length ↑e ↑l ↑r
    refine ⟨d, fun l r => ?_⟩
    --> l r : Fin 2
    --> ⊢ ((List.map (matM k q) (d :: L)).prod * matM k q 1) l r ≤ hat_Q k q (d :: L).length ↑d ↑l ↑r
    rw [List.map_cons, List.prod_cons, mul_assoc, mul_apply, hat_Q, if_neg (by simp), sum_range, sum_range]
    --> ⊢ ∑ j, matM k q d l j * ((List.map (matM k q) L).prod * matM k q 1) j r ≤ max (∑ i, hat_M (hat_code k q) ↑d ↑l ↑i * hat_Q k q ((d :: L).length - 1) 0 ↑i ↑r) (∑ i, hat_M (hat_code k q) ↑d ↑l ↑i * hat_Q k q ((d :: L).length - 1) 1 ↑i ↑r)
    refine (sum_le_sum fun m _ => mul_le_mul_of_nonneg_left (he m r) (hat_M_nonneg ..)).trans ?_
    --> ⊢ ∑ i, hat_M (hat_code k q) ↑d ↑l ↑i * hat_Q k q L.length ↑e ↑i ↑r ≤ …
    fin_cases e
    --> he : ∀ (l r : Fin 2), … ≤ hat_Q k q L.length ↑((fun i => i) ⟨0, ⋯⟩) ↑l ↑r
    --> ⊢ ∑ i, hat_M (hat_code k q) ↑d ↑l ↑i * hat_Q k q L.length ↑((fun i => i) ⟨0, ⋯⟩) ↑i ↑r ≤ …
    exacts [le_max_left _ _, le_max_right _ _]

theorem list_le_theta (k q : ℕ) (L : List (Fin 2)) (h : 1 ∈ L) :
    (L.map (matM k q)).prod.trace + 3000 * (L.map (matM k q · 1 1)).prod ≤ hat_theta k q L.length := by
  refine add_le_add ?_ (mul_le_mul_of_nonneg_left ((List.prod_map_le_prod_map₀ _ (fun _ => max (hat_M (hat_code k q) 0 1 1) (hat_M (hat_code k q) 1 1 1))
    (fun _ _ => hat_M_nonneg ..) (by simp)).trans_eq (by simp)) (by norm_num))
  --> ⊢ (List.map (matM k q) L).prod.trace ≤ max (∑ l ∈ range 2, hat_Q k q (L.length - 1) 0 l l) (∑ l ∈ range 2, hat_Q k q (L.length - 1) 1 l l)
  obtain ⟨s, t, rfl⟩ := List.append_of_mem h
  --> s t : List (Fin 2);  h : 1 ∈ s ++ 1 :: t
  --> ⊢ (List.map (matM k q) (s ++ 1 :: t)).prod.trace ≤ max (∑ l ∈ range 2, hat_Q k q ((s ++ 1 :: t).length - 1) 0 l l) (∑ l ∈ range 2, hat_Q k q ((s ++ 1 :: t).length - 1) 1 l l)
  obtain ⟨d, hd⟩ := prod_le_Q k q (t ++ s)
  --> d : Fin 2
  --> hd : ∀ (l r : Fin 2), ((List.map (matM k q) (t ++ s)).prod * matM k q 1) l r ≤ hat_Q k q (t ++ s).length ↑d ↑l ↑r
  rw [show (s ++ 1 :: t).length - 1 = (t ++ s).length by simp; omega, sum_range, sum_range]
  --> ⊢ … ≤ max (∑ i, hat_Q k q (t ++ s).length 0 ↑i ↑i) (∑ i, hat_Q k q (t ++ s).length 1 ↑i ↑i)
  simp only [List.map_append, List.prod_append, List.map_cons, List.prod_cons] at hd ⊢
  --> hd : ∀ (l r : Fin 2), ((List.map (matM k q) t).prod * (List.map (matM k q) s).prod * matM k q 1) l r ≤ hat_Q k q (t ++ s).length ↑d ↑l ↑r
  --> ⊢ ((List.map (matM k q) s).prod * (matM k q 1 * (List.map (matM k q) t).prod)).trace ≤ …
  rw [← mul_assoc, trace_mul_cycle]
  --> ⊢ ((List.map (matM k q) t).prod * (List.map (matM k q) s).prod * matM k q 1).trace ≤ …
  refine (sum_le_sum fun l _ => hd l l).trans ?_
  --> ⊢ ∑ i, hat_Q k q (t ++ s).length ↑d ↑i ↑i ≤ …
  fin_cases d
  --> hd : ∀ (l r : Fin 2), … ≤ hat_Q k q (t ++ s).length ↑((fun i => i) ⟨0, ⋯⟩) ↑l ↑r
  --> ⊢ ∑ i, hat_Q k q (t ++ s).length ↑((fun i => i) ⟨0, ⋯⟩) ↑i ↑i ≤ …
  exacts [le_max_left _ _, le_max_right _ _]

theorem weighted_row (g : Fin 2 → Fin 2 → Fin 2 → Fin 2 → ℝ) (M : Fin 2 → Matrix (Fin 2) (Fin 2) ℝ) (q y : ℝ)
    (h : ∀ l d r, ∑ u : Fin 2, g l d r u * y ^ u.val = M d l r * y ^ d.val) (X : Fin (n + 1) → Fin 2) :
    ∑ Y : Fin (n + 1) → Fin 2, (∑ H : Fin (n + 1) → Fin 2, (1 + if H = 1 then q else 0) * ∏ i, g (H i) (X i) (H (finRotate _ i)) (Y i)) *
      ∏ i, y ^ (Y i).val = (((List.ofFn X).map M).prod.trace + q * ((List.ofFn X).map (M · 1 1)).prod) * ∏ i, y ^ (X i).val := by
  trans (∑ H : Fin (n + 1) → Fin 2, (1 + if H = 1 then q else 0) * ∏ i, M (X i) (H i) (H (finRotate _ i))) * ∏ i, y ^ (X i).val
  --> ⊢ … = (∑ H, (1 + if H = 1 then q else 0) * ∏ i, M (X i) (H i) (H ((finRotate (n + 1)) i))) * ∏ i, y ^ ↑(X i)
  · simp only [sum_mul, mul_assoc, ← prod_mul_distrib, ← h, Fintype.prod_sum, mul_sum]
    --> ⊢ ∑ x, ∑ x_1, (1 + if x_1 = 1 then q else 0) * ∏ x_2, g (x_1 x_2) (X x_2) (x_1 ((finRotate (n + 1)) x_2)) (x x_2) * y ^ ↑(x x_2) = ∑ x, ∑ i, (1 + if x = 1 then q else 0) * ∏ i_1, g (x i_1) (X i_1) (x ((finRotate (n + 1)) i_1)) (i i_1) * y ^ ↑(i i_1)
    exact sum_comm
  --> ⊢ (∑ H, (1 + if H = 1 then q else 0) * ∏ i, M (X i) (H i) (H ((finRotate (n + 1)) i))) * ∏ i, y ^ ↑(X i) = …
  rw [List.map_ofFn, List.map_ofFn, trace_ofFn_prod _ n.succ_pos, List.prod_ofFn]
  --> ⊢ … = (∑ σ, ∏ i, (M ∘ X) i (σ i) (σ ((finRotate n.succ) i)) + q * ∏ i, ((fun x => M x 1 1) ∘ X) i) * ∏ i, y ^ ↑(X i)
  simp only [add_mul (1 : ℝ), one_mul, ite_mul, zero_mul, sum_add_distrib, Fintype.sum_ite_eq', Function.comp_apply, Pi.one_apply]

theorem hatGap (k q n : ℕ) : HatGap (hat_h (hat_code k q)) 3000 (n + 1) (hat_theta k q (n + 1)) := by
  have t0 (X Y : Fin (n + 1) → Fin 2) : |hatT (hat_h (hat_code k q)) 3000 X Y| = hatT (hat_h (hat_code k q)) 3000 X Y :=
    abs_of_nonneg (sum_nonneg fun _ _ => mul_nonneg (by positivity) (prod_nonneg fun _ _ => hat_h_nonneg _ _ _))
  have v0 (X : Fin (n + 1) → Fin 2) : (0 : ℝ) < ∏ i, 0.56 ^ (X i).val := by positivity
  have hM (l d r : Fin 2) : ∑ u : Fin 2, hat_h (hat_code k q) (l + d) (r + u) * 0.56 ^ u.val = matM k q d l r * 0.56 ^ d.val := by
    rw [matM, of_apply, hat_M, sum_range, div_mul_cancel₀ _ (by positivity)]
  have mem {X : Fin (n + 1) → Fin 2} (hX : X ≠ 0) : 1 ∈ List.ofFn X := List.mem_ofFn.2 ((Function.ne_iff.1 hX).imp fun i => Fin.eq_one_of_ne_zero _)
  have row (X : Fin (n + 1) → Fin 2) (hX : X ≠ 0) :
      ∑ Y, |hatT (hat_h (hat_code k q)) 3000 X Y| * ∏ i, 0.56 ^ (Y i).val ≤ hat_theta k q (n + 1) * ∏ i, 0.56 ^ (X i).val := by
    simp only [t0]
    --> ⊢ ∑ x, hatT (hat_h (hat_code k q)) 3000 X x * ∏ i, 0.56 ^ ↑(x i) ≤ hat_theta k q (n + 1) * ∏ i, 0.56 ^ ↑(X i)
    refine (weighted_row _ (matM k q) _ _ hM X).trans_le (mul_le_mul_of_nonneg_right ?_ (v0 X).le)
    --> ⊢ (List.map (matM k q) (List.ofFn X)).prod.trace + 3000 * (List.map (fun x => matM k q x 1 1) (List.ofFn X)).prod ≤ hat_theta k q (n + 1)
    simpa only [List.length_ofFn] using list_le_theta k q _ (mem hX)
  refine ⟨nonneg_of_mul_nonneg_left (le_trans (by positivity) (row 1 (Function.ne_iff.2 ⟨0, by simp⟩))) (v0 1), hat_h_nonneg _, fun c hc => ?_⟩
  --> c : (Fin (n + 1) → Fin 2) → ℝ;  hc : c 0 = 0
  --> ⊢ bil (hatT (hat_h (hat_code k q)) 3000) c c ≤ hat_theta k q (n + 1) * sq2 c
  rw [sq2, mul_sum]
  --> ⊢ bil (hatT (hat_h (hat_code k q)) 3000) c c ≤ ∑ i, hat_theta k q (n + 1) * c i ^ 2
  refine schur v0 (fun X hX => row X (ne_of_apply_ne c (hc ▸ hX))) fun X hX => ?_
  --> X : Fin (n + 1) → Fin 2;  hX : c X ≠ 0
  --> ⊢ ∑ t, |hatT (hat_h (hat_code k q)) 3000 t X| * ∏ i, 0.56 ^ ↑(t i) ≤ hat_theta k q (n + 1) * ∏ i, 0.56 ^ ↑(X i)
  simp only [t0]
  --> ⊢ ∑ x, hatT (hat_h (hat_code k q)) 3000 x X * ∏ i, 0.56 ^ ↑(x i) ≤ hat_theta k q (n + 1) * ∏ i, 0.56 ^ ↑(X i)
  refine (weighted_row (fun l d r u => hat_h (hat_code k q) (l + u) (r + d)) (fun d => (matM k q d)ᵀ) _ _
    (fun l d r => by simp only [hat_h_comm _ (l + _), hM, transpose_apply]) X).trans_le (mul_le_mul_of_nonneg_right ?_ (v0 X).le)
  --> ⊢ (List.map (fun d => (matM k q d)ᵀ) (List.ofFn X)).prod.trace + 3000 * (List.map (fun x => (matM k q x)ᵀ 1 1) (List.ofFn X)).prod ≤ hat_theta k q (n + 1)
  rw [← trace_transpose, transpose_list_prod, List.map_map]
  --> ⊢ (List.map (transpose ∘ fun d => (matM k q d)ᵀ) (List.ofFn X)).reverse.prod.trace + … ≤ hat_theta k q (n + 1)
  have := list_le_theta k q _ (List.mem_reverse.2 (mem (ne_of_apply_ne c (hc ▸ hX))))
  --> this : (List.map (matM k q) (List.ofFn X).reverse).prod.trace + 3000 * (List.map (fun x => matM k q x 1 1) (List.ofFn X).reverse).prod ≤ hat_theta k q (List.ofFn X).reverse.length
  rwa [List.length_reverse, List.length_ofFn, List.map_reverse, List.map_reverse, List.prod_reverse (α := ℝ)] at this

variable {S : Type*} [Fintype S] [DecidableEq S]

/-- If `T ≤ θ` on a hyperplane, then its traces are dominated by one eigenvalue. -/
theorem excess_trace_le {T : Matrix S S ℝ} (hT : T.PosSemidef) {f : ℕ → ℝ} {t : ℝ} (hf : ∀ a, 0 < a → f a = Real.exp (a * t) * (T ^ a).trace)
    {u : S → ℝ} (θ0 : 0 ≤ θ) (hθ : ∀ v, v ⬝ᵥ u = 0 → v ⬝ᵥ T *ᵥ v ≤ θ * (v ⬝ᵥ v)) (h1 : ∀ a : ℕ, 0 < a → Real.exp (a * t) ≤ f a)
    (ha : 0 < a) (hb : a ≤ b) : excess f b ≤ θ ^ (b - a) * excess f a := by
  obtain ⟨E⟩ := exists_eigen_of_psd hT
  --> E : Eigen T
  have l0 (i) := mul_nonneg (Real.exp_nonneg t) (E.lam_nonneg hT i)
  --> l0 : ∀ (i : S), 0 ≤ Real.exp t * E.lam i
  have pos {a} (ha : 0 < a) := (Real.exp_pos _).trans_le (h1 a ha)
  --> pos : ∀ {a : ℕ}, 0 < a → 0 < f a
  simp only [E.trace_pow, Real.exp_nat_mul, mul_sum, ← mul_pow] at hf
  --> hf : ∀ (a : ℕ), 0 < a → f a = ∑ x, (Real.exp t * E.lam x) ^ a
  obtain ⟨j, hj, hmax⟩ := exists_top _ l0 hf (pos one_pos)
  --> j : S;  hj : Real.exp t * E.lam j = Real.exp (rate f)
  --> hmax : ∀ (i : S), Real.exp t * E.lam i ≤ Real.exp t * E.lam j
  have l1 : t ≤ rate f := ge_of_tendsto ((IsPowerSum.of_sum _ l0 hf).tendsto (pos one_pos))
    ((Filter.eventually_gt_atTop 0).mono fun a ha => (le_div_iff₀' (by positivity)).2 ((Real.le_log_iff_exp_le (pos ha)).2 (h1 a ha)))
  have gap (i) (hi : i ≠ j) : E.lam i ≤ θ := by
    by_cases h : E.vec i ⬝ᵥ u = 0
    --> h : E.vec i ⬝ᵥ u = 0
    · simpa [E.eig, E.orth] using hθ _ h
    --> h : ¬E.vec i ⬝ᵥ u = 0
    have := hθ (E.vec j - (E.vec j ⬝ᵥ u / E.vec i ⬝ᵥ u) • E.vec i) (by simp [h])
    --> this : (E.vec j - (E.vec j ⬝ᵥ u / E.vec i ⬝ᵥ u) • E.vec i) ⬝ᵥ T *ᵥ (E.vec j - (E.vec j ⬝ᵥ u / E.vec i ⬝ᵥ u) • E.vec i) ≤ θ * (E.vec j - (E.vec j ⬝ᵥ u / E.vec i ⬝ᵥ u) • E.vec i) ⬝ᵥ (E.vec j - (E.vec j ⬝ᵥ u / E.vec i ⬝ᵥ u) • E.vec i)
    generalize E.vec j ⬝ᵥ u / E.vec i ⬝ᵥ u = c at this
    --> c : ℝ
    --> this : (E.vec j - c • E.vec i) ⬝ᵥ T *ᵥ (E.vec j - c • E.vec i) ≤ θ * (E.vec j - c • E.vec i) ⬝ᵥ (E.vec j - c • E.vec i)
    simp only [mulVec_sub, mulVec_smul, E.eig, sub_dotProduct, dotProduct_sub, smul_dotProduct, dotProduct_smul, smul_eq_mul, E.orth,
      hi, hi.symm, if_true, if_false] at this
    --> this : E.lam j * (1 - c * 0) - c * (E.lam i * (0 - c * 1)) ≤ θ * (1 - c * 0 - c * (0 - c * 1))
    exact le_of_mul_le_mul_right (a := 1 + c ^ 2) (by linarith [le_of_mul_le_mul_left (hmax i) (Real.exp_pos t)]) (by positivity)
  simp only [excess, hf a ha, hf b (ha.trans_le hb), Real.exp_nat_mul, sum_div, ← div_pow]
  --> ⊢ ∑ x, (Real.exp t * E.lam x / Real.exp (rate f)) ^ b - 1 ≤ θ ^ (b - a) * (∑ x, (Real.exp t * E.lam x / Real.exp (rate f)) ^ a - 1)
  simp only [Fintype.sum_eq_add_sum_compl j, hj, div_self (Real.exp_ne_zero _), one_pow, add_sub_cancel_left, mul_sum]
  --> ⊢ ∑ x ∈ {j}ᶜ, … ≤ ∑ i ∈ {j}ᶜ, θ ^ (b - a) * (Real.exp t * E.lam i / Real.exp (rate f)) ^ a
  refine sum_le_sum fun i hi => ?_
  --> i : S;  hi : i ∈ {j}ᶜ
  --> ⊢ (Real.exp t * E.lam i / Real.exp (rate f)) ^ b ≤ θ ^ (b - a) * (Real.exp t * E.lam i / Real.exp (rate f)) ^ a
  have x0 := div_nonneg (l0 i) (Real.exp_nonneg (rate f))
  --> x0 : 0 ≤ Real.exp t * E.lam i / Real.exp (rate f)
  rw [← pow_sub_mul_pow _ hb]
  --> ⊢ … ^ (b - a) * … ≤ θ ^ (b - a) * (Real.exp t * E.lam i / Real.exp (rate f)) ^ a
  refine mul_le_mul_of_nonneg_right (pow_le_pow_left₀ x0 ?_ _) (pow_nonneg x0 a)
  --> ⊢ Real.exp t * E.lam i / Real.exp (rate f) ≤ θ
  grw [div_le_iff₀' (Real.exp_pos _), gap i (by simpa using hi), l1]

theorem excess_of_blocks [Nonempty S] {w m : S → ℝ} {B : S → S → ℝ} {lo : ℝ} (rp : RP w B) (hm : ∀ s, 0 < m s)
    (hB : Blocks (fun s => w s * m s ^ 4 / Real.exp lo) (fun s t => B s t / (m s * m t) - 1) (hat_h (hat_code k q))) (hq : Fintype.card S ≤ 3000)
    (hlo : ∀ a : ℕ, 0 < a → Real.exp (a * (n * lo)) ≤ Z2 w B n a) (ha : 0 < a) (hb : a ≤ b) (hn : 0 < n) :
    excess (Z2 w B n) b ≤ hat_theta k q n ^ (b - a) * excess (Z2 w B n) a := by
  set p := fun s => w s * m s ^ 4 / Real.exp lo
  set K := fun s t => B s t / (m s * m t) - 1
  have eK (s t) : (1 + K) s t = B s t / (m s * m t) := add_sub_cancel _ _
  have rp' : RP p (1 + K) := ⟨fun s => div_pos (mul_pos (rp.w_pos s) (pow_pos (hm s) 4)) (Real.exp_pos _),
    fun s t => eK s t ▸ div_pos (rp.B_pos s t) (mul_pos (hm s) (hm t)), (psd_pow hB.psd 0).add hB.psd⟩
  have eZ (a : ℕ) : Z2 w B n a = Real.exp (a * (n * lo)) * Z2 p (1 + K) a n := by
    have := Z2_scale p (1 + K) (Real.exp lo) 1 a n
    --> this : Z2 (fun s => Real.exp lo * p s) (fun s t => 1 * (1 + K) s t) a n = (Real.exp lo * 1 ^ 2) ^ (a * n) * Z2 p (1 + K) a n
    simp only [one_pow, mul_one, one_mul, ← Real.exp_nat_mul, Nat.cast_mul] at this
    --> this : Z2 (fun s => Real.exp lo * p s) (fun s t => (1 + K) s t) a n = Real.exp (↑a * ↑n * lo) * Z2 p (1 + K) a n
    rw [← mul_assoc, ← this, Z2_comm]
    --> ⊢ Z2 w B a n = Z2 (fun s => Real.exp lo * p s) (fun s t => (1 + K) s t) a n
    simp only [p, mul_div_cancel₀ _ (Real.exp_ne_zero _), ← Z2_gauge, eK]
    --> ⊢ Z2 w B a n = Z2 w (fun s t => m s * (B s t / (m s * m t)) * m t) a n
    congr with s t
    --> s t : S  ⊢ B s t = m s * (B s t / (m s * m t)) * m t
    field [(hm s).ne', (hm t).ne']
  obtain ⟨n, rfl⟩ := Nat.exists_eq_add_one.2 hn
  --> hlo : ∀ (a : ℕ), 0 < a → Real.exp (↑a * (↑(n + 1) * lo)) ≤ Z2 w B (n + 1) a;  hn : 0 < n + 1
  --> eZ : ∀ (a : ℕ), Z2 w B (n + 1) a = Real.exp (↑a * (↑(n + 1) * lo)) * Z2 p (1 + K) a (n + 1)
  --> ⊢ excess (Z2 w B (n + 1)) b ≤ hat_theta k q (n + 1) ^ (b - a) * excess (Z2 w B (n + 1)) a
  have w0 (σ) := ((rp'.ring (n + 1)).w_pos σ).le
  --> w0 : ∀ (σ : Fin (n + 1) → S), 0 ≤ ringW p (1 + K) (n + 1) σ
  exact excess_trace_le (transfer_psd _ (rp'.ring _).psd) (fun a ha => (eZ a).trans (congrArg _ (Z1_eq_trace w0 _ ha))) (hatGap k q n).1
    (ring_gap hB w0 (mod_cast hq) (hatGap k q n)) hlo ha hb

end BC.Hat
end

section -- BC.Hat.Main
/-! The row transfer matrix of a slab has the gap ratio `hat_gap`. -/

namespace BC.Hat

open Finset Numerics

variable {k q n d nq nv a b : ℕ}

theorem kron_sum (hq : nq = n * d) (hB : ∀ s t, cap_B k q s t = cap_Al k (cap_j k q - 1) (s / d) (t / d) * hat_B2 k q (s % d) (t % d))
    (p s : ℕ) (x : ℕ → ℝ) : ∑ t ∈ range n, cap_Al k (cap_j k q - 1) (s / d) t ^ p * ∑ u ∈ range d, hat_B2 k q (s % d) u ^ p * x (t * d + u) =
      ∑ t : Fin nq, cap_B k q s t ^ p * x t := by
  subst hq
  simp only [sum_range, mul_sum, ← Fintype.sum_prod_type']
  --> ⊢ ∑ x_1, cap_Al k (cap_j k q - 1) (s / d) ↑x_1.1 ^ p * (hat_B2 k q (s % d) ↑x_1.2 ^ p * x (↑x_1.1 * d + ↑x_1.2)) = ∑ t, cap_B k q s ↑t ^ p * x ↑t
  refine (Fintype.sum_equiv finProdFinEquiv.symm _ _ fun t => ?_).symm
  --> t : Fin (n * d)
  --> ⊢ cap_B k q s ↑t ^ p * x ↑t = cap_Al k (cap_j k q - 1) (s / d) ↑(finProdFinEquiv.symm t).1 ^ p * (hat_B2 k q (s % d) ↑(finProdFinEquiv.symm t).2 ^ p * x (↑(finProdFinEquiv.symm t).1 * d + ↑(finProdFinEquiv.symm t).2))
  simp only [finProdFinEquiv_symm_apply, Fin.coe_divNat, Fin.coe_modNat, Nat.div_add_mod', hB, mul_pow, mul_assoc]

theorem blocks_of_ok (hq : nq = n * d) (hB : ∀ s t, cap_B k q s t = cap_Al k (cap_j k q - 1) (s / d) (t / d) * hat_B2 k q (s % d) (t % d))
    (rp : RP (fun s : Fin nq => cap_w k q s) fun s t => cap_B k q s t) {code : ℕ} (h0 : code ≠ 0) (h : code = hat_ok k q n d nq nv) :
    ∃ m : Fin nq → ℝ, (∀ s, 0 < m s) ∧
      Blocks (fun s : Fin nq => cap_w k q s * m s ^ 4 / Real.exp (cap_lo k q)) (fun s t => cap_B k q s t / (m s * m t) - 1) (hat_h code) := by
  unfold hat_ok at h
  extract_lets -merge A1 A2 w0 x0 x1 x2 f1 f w y0 y1 y z p0 p1 p2 Kz G rest c lam at h
  --> A1 A2 : ℕ → ℕ → ℕ → ℝ;  w0 : ℕ → ℝ;  x0 : ℕ → ℕ → ℝ;  x1 : ℕ → ℕ → ℕ → ℝ;  x2 : ℕ → ℕ → ℝ
  --> f1 : ℕ → ℕ → ℕ → ℝ;  f : ℕ → ℕ → ℝ;  w : ℕ → ℝ;  y0 : ℕ → ℕ → ℝ;  y1 : ℕ → ℕ → ℕ → ℝ;  y : ℕ → ℝ
  --> z : ℕ → ℕ → ℝ;  p0 : ℕ → ℕ → ℕ → ℝ;  p1 : ℕ → ℕ → ℕ → ℕ → ℝ;  p2 Kz G : ℕ → ℕ → ℕ → ℝ;  rest : ℕ → ℝ
  --> c : ℕ;  lam : ℕ → ℝ
  --> h : code = if (∀ s < nq, 0 < f 0 s ∧ 0 < z 1 s ∧ Kz 2 1 s ≤ hat_h c 2 2 * z 1 s) ∧ (∀ i < nv + 1, ∑ j ∈ range (nv + 1), |∑ s ∈ range nq, hat_ok.x nq x0 x2 i s * f j s| ≤ 1) ∧ (∀ a < 3, G a 0 0 ≤ hat_h c a 0 ^ 2) ∧ ∀ a < 2, 0 ≤ lam a ∧ ∀ i < nv, 0 < hat_ok.v nv G 30 a i ∧ ∑ j ∈ range nv, |G (a + 1) (i + 2) (j + 2)| * hat_ok.v nv G 30 a j ≤ lam a * hat_ok.v nv G 30 a i then c else 0
  have hc := (ite_ne_right_iff.1 (h ▸ h0)).1
  --> hc : (∀ s < nq, 0 < f 0 s ∧ 0 < z 1 s ∧ Kz 2 1 s ≤ hat_h c 2 2 * z 1 s) ∧ (∀ i < nv + 1, ∑ j ∈ range (nv + 1), |∑ s ∈ range nq, hat_ok.x nq x0 x2 i s * f j s| ≤ 1) ∧ (∀ a < 3, G a 0 0 ≤ hat_h c a 0 ^ 2) ∧ ∀ a < 2, 0 ≤ lam a ∧ ∀ i < nv, 0 < hat_ok.v nv G 30 a i ∧ ∑ j ∈ range nv, |G (a + 1) (i + 2) (j + 2)| * hat_ok.v nv G 30 a j ≤ lam a * hat_ok.v nv G 30 a i
  rw [h.trans (if_pos hc)]
  --> ⊢ ∃ m, (∀ (s : Fin nq), 0 < m s) ∧ Blocks … … (hat_h c)
  obtain ⟨c1, c2, c3, c4⟩ := hc
  --> c1 : ∀ s < nq, 0 < f 0 s ∧ 0 < z 1 s ∧ Kz 2 1 s ≤ hat_h c 2 2 * z 1 s
  --> c2 : ∀ i < nv + 1, ∑ j ∈ range (nv + 1), |∑ s ∈ range nq, hat_ok.x nq x0 x2 i s * f j s| ≤ 1
  --> c3 : ∀ a < 3, G a 0 0 ≤ hat_h c a 0 ^ 2
  --> c4 : ∀ a < 2, 0 ≤ lam a ∧ ∀ i < nv, 0 < hat_ok.v nv G 30 a i ∧ ∑ j ∈ range nv, |G (a + 1) (i + 2) (j + 2)| * hat_ok.v nv G 30 a j ≤ lam a * hat_ok.v nv G 30 a i
  clear h
  have m0 (s : Fin nq) := (c1 s s.2).1
  --> m0 : ∀ (s : Fin nq), 0 < f 0 ↑s
  refine ⟨fun s => f 0 s, m0, ?_⟩
  --> ⊢ Blocks (fun s => cap_w k q ↑s * (fun s => f 0 ↑s) s ^ 4 / Real.exp (cap_lo k q)) (fun s t => cap_B k q ↑s ↑t / ((fun s => f 0 ↑s) s * (fun s => f 0 ↑s) t) - 1) (hat_h c)
  have psd := psd_partial (I := Fin (nv + 1)) (f := fun i s => f i s) (x := fun i s => hat_ok.x nq x0 x2 i s) rp.psd
    (fun i s => (kron_sum hq hB 1 s _).trans (by simp only [pow_one]))
    ⟨1, fun i => ⟨one_pos, by simpa only [sum_range, Pi.one_apply, mul_one] using c2 i i.2⟩⟩
  --> psd : Psd fun s t => cap_B k q ↑s ↑t - ∑ i, f ↑i ↑s * f ↑i ↑t
  set K : Fin nq → Fin nq → ℝ := fun s t => cap_B k q s t / (f 0 s * f 0 t) - 1
  --> ⊢ Blocks (fun s => cap_w k q ↑s * (fun s => f 0 ↑s) s ^ 4 / Real.exp (cap_lo k q)) K (hat_h c)
  have eK (b i) (s : Fin nq) : Kz b i s = ∑ t, K s t ^ b * (w t * z i t) := by
    have e (p) : p2 p i s = _ := congrArg (· / f 0 s ^ p) (kron_sum hq hB p s (p0 p i))
    --> e : ∀ (p : ℕ), p2 p i ↑s = (∑ t, cap_B k q ↑s ↑t ^ p * p0 p i ↑t) / f 0 ↑s ^ p
    simp only [Kz, e, K, sub_eq_add_neg, add_pow, sum_mul, sum_div, p0]
    --> ⊢ ∑ x ∈ range (b + 1), ∑ i_1, cap_B k q ↑s ↑i_1 ^ x * (w ↑i_1 * z i ↑i_1 / f 0 ↑i_1 ^ x) / f 0 ↑s ^ x * (-1) ^ (b - x) * ↑(b.choose x) = ∑ x, ∑ i_1 ∈ range (b + 1), (cap_B k q ↑s ↑x / (f 0 ↑s * f 0 ↑x)) ^ i_1 * (-1) ^ (b - i_1) * ↑(b.choose i_1) * (w ↑x * z i ↑x)
    exact sum_comm.trans (sum_congr rfl fun _ _ => sum_congr rfl fun _ _ => by ring)
  have eG (b i j) : G b i j = bil (K ^ b) (fun s => w s * z i s) fun s => w s * z j s :=
    (sum_range _).trans (sum_congr rfl fun s _ => congrArg _ (eK b j s))
  refine blocks_of (hat_h_comm c) (fun s => div_pos (mul_pos (rp.w_pos s) (pow_pos (m0 s) 4)) (Real.exp_pos _))
    (fun (i : Fin nv) s => z (i + 2) s) (fun s => z 1 s) lam ?_ (fun a ha => (c3 a ha).trans_eq' ?_) (fun a ha => ⟨?_, (c4 a ha).1, ?_⟩)
    fun s => eK 2 1 s ▸ (c1 s s.2).2
  --> ⊢ Psd fun s t => K s t - ∑ i, z (↑i + 2) ↑s * z (↑i + 2) ↑t
  · refine (congrArg Psd (funext₂ fun s t => ?_)).mpr (psd_mul psd (psd_of_gram (fun (_ : Unit) s => (f 0 s)⁻¹) fun _ _ => rfl))
    --> s t : Fin nq  ⊢ … = (cap_B k q ↑s ↑t - ∑ i, f ↑i ↑s * f ↑i ↑t) * ∑ k, (f 0 ↑s)⁻¹ * (f 0 ↑t)⁻¹
    have e (i s) : z (i + 2) s = f (i + 1) s / f 0 s := rfl
    simp only [e, Fin.sum_univ_succ, Fin.val_zero, Fin.val_succ, div_mul_div_comm, ← sum_div, K, Fintype.sum_unique]
    --> ⊢ cap_B k q ↑s ↑t / (f 0 ↑s * f 0 ↑t) - 1 - (∑ i, f (↑i + 1) ↑s * f (↑i + 1) ↑t) / (f 0 ↑s * f 0 ↑t) = (cap_B k q ↑s ↑t - (f 0 ↑s * f 0 ↑t + ∑ x, f (↑x + 1) ↑s * f (↑x + 1) ↑t)) * ((f 0 ↑s)⁻¹ * (f 0 ↑t)⁻¹)
    field [(m0 s).ne', (m0 t).ne']
  --> a : ℕ;  ha : a < 3
  --> ⊢ G a 0 0 = bil (K ^ a) … fun s => cap_w k q ↑s * (fun s => f 0 ↑s) s ^ 4 / Real.exp (cap_lo k q)
  · simp only [eG, z, if_true, mul_one, w, w0]
  --> a : ℕ;  ha : a < 2
  --> ⊢ Gersh (fun i j => bil (K ^ (a + 1)) (… * fun s => z (↑i + 2) ↑s) ((fun s => cap_w k q ↑s * (fun s => f 0 ↑s) s ^ 4 / Real.exp (cap_lo k q)) * fun s => z (↑j + 2) ↑s)) (lam a)
  · have := (c4 a ha).2
    --> this : ∀ i < nv, 0 < hat_ok.v nv G 30 a i ∧ ∑ j ∈ range nv, |G (a + 1) (i + 2) (j + 2)| * hat_ok.v nv G 30 a j ≤ lam a * hat_ok.v nv G 30 a i
    generalize hat_ok.v nv G 30 a = v at this
    --> v : ℕ → ℝ;  this : ∀ i < nv, 0 < v i ∧ ∑ j ∈ range nv, |G (a + 1) (i + 2) (j + 2)| * v j ≤ lam a * v i
    simp only [sum_range, eG] at this
    --> this : ∀ i < nv, 0 < v i ∧ ∑ i_1, |bil (K ^ (a + 1)) (fun s => w ↑s * z (i + 2) ↑s) fun s => w ↑s * z (↑i_1 + 2) ↑s| * v ↑i_1 ≤ lam a * v i
    exact ⟨fun i => v i, fun i => this i i.2⟩
  --> a : ℕ;  ha : a < 2
  --> ⊢ (lam a + bil (K ^ (a + 2)) … fun s => cap_w k q ↑s * (fun s => f 0 ↑s) s ^ 4 / Real.exp (cap_lo k q)) - ∑ i, bil (K ^ (a + 1)) ((fun s => cap_w k q ↑s * (fun s => f 0 ↑s) s ^ 4 / Real.exp (cap_lo k q)) * fun s => z (↑i + 2) ↑s) ((fun s => cap_w k q ↑s * (fun s => f 0 ↑s) s ^ 4 / Real.exp (cap_lo k q)) * fun s => z (↑i + 2) ↑s) ≤ hat_h c (a + 1) 1 ^ 2
  · simp only [lam, rest, sum_range, eG, Pi.mul_def, show ∀ s, z 0 s = 1 from fun _ => rfl, mul_one, w]
    exact le_of_eq (by ring)

theorem cap_B_split (k q : ℕ) : cap_q k q = cap_R * 3 ^ (cap_j k q - 1) * hat_d k q ∧ ∀ s t,
    cap_B k q s t = cap_Al k (cap_j k q - 1) (s / hat_d k q) (t / hat_d k q) * hat_B2 k q (s % hat_d k q) (t % hat_d k q) := by
  unfold cap_q cap_B hat_d hat_B2
  cases cap_j k q with
  | zero => simp
  --> j : ℕ  ⊢ (long)
  | succ j => exact ⟨by simp; ring, by simp [Slab.Al_succ, Nat.div_div_eq_div_mul, Nat.mod_mul_right_div_self, mul_assoc]⟩

/-- The partition function of slab `(k, q)` on the `a × b` torus. -/
noncomputable abbrev slabZ (k q : ℕ) : ℕ → ℕ → ℝ := Z2 (fun s : Fin (cap_q k q) => cap_w k q s) fun s t => cap_B k q s t

theorem excess_le (FC : Cap.Num.Facts) (hk : k < cap_n) (hlo : ∀ a : ℕ, 0 < a → Real.exp (a * (n * cap_lo k q)) ≤ slabZ k q n a)
    (h : hat_gap k q n < 1) (ha : 0 < a) (hb : a ≤ b) : excess (slabZ k q n) b ≤ hat_gap k q n ^ (b - a) * excess (slabZ k q n) a := by
  have h1 := (ite_ne_right_iff.1 h.ne).1
  --> h1 : hat_code k q ≠ 0 ∧ 0 < n ∧ n ≤ 64
  obtain ⟨h2, h3⟩ := ite_ne_right_iff.1 h1.1
  --> h2 : cap_q k q ≤ 3000 ∧ 2 ≤ cap_use k q ∧ |cap_s k| < 501e-4
  --> h3 : hat_ok k q (cap_R * 3 ^ (cap_j k q - 1)) (hat_d k q) (cap_q k q) (hat_nv k q) ≠ 0
  have rp := Slab.rp FC hk q
  --> rp : RP (fun s => cap_w k q ↑s) fun s t => cap_B k q ↑s ↑t
  obtain ⟨m, hm, hB⟩ := blocks_of_ok (cap_B_split k q).1 (cap_B_split k q).2 rp h1.1 (if_pos h2)
  --> m : Fin (cap_q k q) → ℝ;  hm : ∀ (s : Fin (cap_q k q)), 0 < m s
  --> hB : Blocks (fun s => cap_w k q ↑s * m s ^ 4 / Real.exp (cap_lo k q)) (fun s t => cap_B k q ↑s ↑t / (m s * m t) - 1) (hat_h (hat_code k q))
  have : Nonempty (Fin (cap_q k q)) := (nonempty_of_sum_ne_zero (Slab.Z_pos FC k q 1).ne').to_type.map (· 0 0)
  rw [hat_gap, if_pos h1]
  --> ⊢ excess (slabZ k q n) b ≤ hat_theta k q n ^ (b - a) * excess (slabZ k q n) a
  exact excess_of_blocks rp hm hB (by simpa using h2.1) hlo ha hb h1.2.1

end BC.Hat
end
```
